# Survival probability of the contact process on the square lattice: bounds proved in Lean

## Problem

In the contact process on the square lattice, each infected site recovers at rate 1, and infects each of its four neighbours at rate 1. At first only the origin is infected. The number is the probability that the infection never dies out, which is also the density of the upper stationary law.

## Result

The exact value is between 0.725005898868554287 and 0.72500589886855547. The gap is 1.6e-15 of its size. This result is probabilistic: some of the numerical facts use random numbers, and the proof shows that the chance of a false bound passing is at most 10⁻⁹.

## The claim in Lean 4

```lean
import Mathlib

namespace Problem

noncomputable section

abbrev Site := ℤ × ℤ

def neighbours (x : Site) : Finset Site := {x + (1, 0), x - (1, 0), x + (0, 1), x - (0, 1)}

/-- The probability that some site is infected after `n` more events, if the sites of `A` are now.
Each infected site has five equally likely events: its recovery, and four infections. -/
def alive : ℕ → Finset Site → ℝ
  | 0, A => if A = ∅ then 0 else 1
  | n + 1, A =>
    if A = ∅ then 0 else
      (∑ x ∈ A, (alive n (A.erase x) + ∑ y ∈ neighbours x, alive n (insert y A))) / (5 * A.card)

end

end Problem

noncomputable def value : ℝ :=
  ⨅ n : ℕ, Problem.alive n {(0, 0)}

def Lower (b : ℝ) : Prop := b ≤ value

def Upper (b : ℝ) : Prop := value ≤ b
```

## Numerical facts for the lower bound

The proof assumes some finite numerical facts, as the proposition `Facts`, with their definitions in the namespace `Numerics`. They were checked in ball arithmetic by a generated program, which isn't shown.

Some assertions are random. `Passes d` says that those hold for a draw `d` of independent uniform numbers, whose law is `Chance.law`. Of them, `Facts` says only that they hold with probability above 10⁻⁹.

## Proof for the lower bound

Comments that start with `-->` or `/->` are Lean's own output: what is new in the first goal and its hypotheses before the next tactic, apart from very long entries. In them, … is a subterm that hasn't changed since that goal or hypothesis was last shown.

```lean
section -- Gen.Lower.NumDefs


/-! Written by src/perf/opt.py. -/

open Lean Elab Term in
/-- The given proof, leaving it to the kernel to check that its type is the expected one. -/
elab "by_kernel% " t:term : term <= expected => do
  let e ← withSynthesize (elabTerm t none)
  return mkApp2 (mkConst ``id [Level.zero]) expected (← instantiateMVars e)

structure Numerics.zzClaim where
  holds : Prop
  test : Decidable holds

section
open Lean Meta Elab

def Numerics.zzAmong (names : String) (c : Name) := names.contains s!" {c.updatePrefix .anonymous} "

def Numerics.zzFunctions (e : Expr) := (e.getUsedConstants.filter fun c => c.getPrefix == `Numerics && !zzAmong " zz zzClaim cTail hSteep hReach hUnit hTrend zOmega side crK crC crV cBlocks cLift eEndEven eEndOdd eLimit eNarrow eCount eWide eWords cPhi mUnit1 mUnit2 mUnit3 mUnit4 eFamilies eOdd eOne " c).toList

/-- A function, its type, and what to replace it by.  If there is a theorem `c.same`, then `c` stands for its left side. -/
def Numerics.zzAtom (c : Name) : MetaM (Expr × Expr × Option Expr) := do
  let some same := (← getEnv).findConstVal? (c ++ `same) | return (mkConst c, (← getConstVal c).type, none)
  return (same.type.getArg! 1, same.type.getArg! 0, same.type.appArg!)

def Numerics.zzOver (cs : List Name) (e : Expr) : MetaM Expr := do
  let vars := cs.map fun c => (c, Expr.fvar ⟨c⟩)
  cs.foldrM (fun c e => return .lam `f (← zzAtom c).2.1 e .default) ((e.replace (·.constName?.bind (vars.lookup ·))).abstract (vars.map (·.2)).toArray)

/-- Names the guarded tests and the lifted loops. -/
partial def Numerics.zzMark (env : Environment) (e : Expr) : Expr :=
  let atom (s : String) (args : Array Expr) := mkAppN (mkConst (.str `Numerics s)) (args.map (zzMark env))
  let loop (kind : String) (x : Expr) : Option Expr := do
    let .const (.str `Numerics s) _ := x.getAppFn | none
    let (k, args) ← if s.startsWith "zzSum" then some (toString (← (← x.getAppArgs[0]?).nat?), x.getAppArgs.drop 1)
      else if s.startsWith "zzPair" then some (toString (s.drop 6), x.getAppArgs) else none
    if env.contains (.str `Numerics (kind ++ k) ++ `same) then atom (kind ++ k) args else none
  e.replace fun x => match x.getAppFn with
    | .const ``Eq _ => (x.getAppArgs[1]? >>= loop "zzEvery").map (.app (mkConst ``zzClaim.holds))
    | .const ``instDecidableEqNat _ => (x.getAppArgs[0]? >>= loop "zzEvery").map (.app (mkConst ``zzClaim.test))
    | .const ``ite _ => do
      let #[α, test, i, a, b] := x.getAppArgs | none
      let_expr And guard c := test | none
      let_expr GE.ge _ _ m n := guard | none
      if m == n then atom "zzAtIf" #[α, n, c, i.appArg!, a, b] else none
    | _ => loop "zzEach" x

/-- Writes `e : α` as a term without functions, applied to the functions, and does the same inside those to unfold.  Also proves that `e` equals it. -/
partial def Numerics.zzUnfold (own : Name) (e α : Expr) : StateRefT (NameMap (Expr × Expr)) MetaM (Expr × Expr) := do
  let marked := e.getUsedConstants.any fun c => c == ``GE.ge || c.getString!.startsWith "zzSum" || c.getString!.startsWith "zzPair"
  let e ← if marked then pure (zzMark (← getEnv) e) else pure e
  let level (cs : List Name) : Level := if cs.contains `Numerics.zzAtIf || α.isForall && α.bindingDomain!.isSort then 2 else 1
  let f ← zzOver (zzFunctions e) e
  let mut (cs, a, b) := (zzFunctions e, f, f)
  let mut t ← cs.foldrM (fun c t => return .forallE `f (← zzAtom c).2.1 t .default) α
  let mut h := mkApp2 (.const ``Eq.refl [level cs]) t f
  for c in cs do
    let (u, x, type, same) := (level [c], ← zzAtom c)
    let refl := mkApp2 (.const ``Eq.refl [u]) type x
    if !(← get).contains c && (same.isSome || c == own || zzAmong " cAbs cAcross cAddress cAt cBox cClip cColumn cCount cExp cFalls cField cFilled cFollow cHeard cHeld cIndex cInside cItem cKernel cLaneLeaf cLeaf cPenalty cProduct cScale cSeat cSquare cVal cValue cWeighed cWord crude eAbs eAdd eAdj eAlone eByte eCell eClaim eCode eColumn eDoubled eField eFind eFree eGet0 eGet1 eGet2 eGet3 eGetEven eGetOdd eInfo eInside eJob eLane eLeader eLocate eMix eNet eNext eOffset eOrder ePage ePair ePattern ePick eQuarter eRadix eRelax eRelaxWide eResult eScale eShare eShort eSide eSign eSigned eSize eTe … (5799 more characters)
      let value ← same.getDM ((·.value!) <$> getConstInfo c)
      let (v, p) ← zzUnfold own value type
      modify (·.insert c (v, mkApp6 (.const ``Eq.trans [u]) type x value v (if same.isSome then mkConst (c ++ `same) else refl) p))
    let (v, p) := (← get).getD c (x, refl)
    (cs, t) := (cs.tail, t.bindingBody!)
    (a, b, h) := (a.app x, b.app v, mkApp8 (.const ``congr [u, level cs]) type t a b x v h p)
  return (b, h)

/-- The same, but the kernel compares the types with variables for all functions, so that it can't start evaluating them. -/
elab "by_unfolding% " own:ident t:term : term <= expected => do
  let e ← instantiateMVars (← Term.withSynthesize (Term.elabTerm t none))
  let (type, goal, P) := (← instantiateMVars (← inferType e), ← instantiateMVars expected, Expr.sort 0)
  let ((a, p), b, q) ← (Prod.mk <$> Numerics.zzUnfold own.getId type P <*> Numerics.zzUnfold own.getId goal P).run' ∅
  let cs := Numerics.zzFunctions (a.app b)
  let same ← Numerics.zzOver cs (mkApp2 (.const ``id [0]) (.forallE `h a b .default) (.lam `h a (.bvar 0) .default))
  return mkApp4 (.const ``Eq.mpr [0]) goal b q ((mkAppN same (cs.map mkConst).toArray).app (mkApp4 (.const ``Eq.mp [0]) type a p e))

elab "test_of% " f:ident : term => do
  let rec go : Expr → Expr
    | .lam x t e i => .lam x t (go e) i
    | .letE x t v e i => .letE x t v (go e) i
    | .mdata _ e => go e
    | e => mkApp2 (mkConst ``Numerics.zzClaim.mk) (e.getArg! 1) (e.getArg! 2)
  return go (← getConstInfo (`Numerics ++ f.getId)).value!
end

def Numerics.zzAtIf (α : Type) (n : ℕ) (c : Prop) (_ : Decidable c) (a b : α) : α := if n ≥ n ∧ c then a else b

theorem Numerics.zzAtIf.same : zzAtIf = fun α _ c i a b => @ite α c i a b := by
  funext α n c i a b
  --> α : Type;  n : ℕ;  c : Prop;  i : Decidable c;  a b : α  ⊢ zzAtIf α n c i a b = if c then a else b
  simp [zzAtIf]

theorem Numerics.zzMerged (T A : ℕ → ℕ) (n o z : ℕ) (h : ∀ x, o ≤ x → x < o + n → A x = T (x - o)) (_ : o + n < 18446744073709551615) (i : ℕ) :
    (if i < n then A (18446744073709551615 - (18446744073709551615 - i - o)) else T (i - (0 - z))) = T i := by
  split
  --> h✝ : i < n  ⊢ A (18446744073709551615 - (18446744073709551615 - i - o)) = T i
  · exact (h _ (by omega) (by omega)).trans (congrArg T (by omega))
  --> h✝ : ¬i < n  ⊢ T (i - (0 - z)) = T i
  · exact congrArg T (by omega)

theorem Numerics.zzPadded {f g : ℕ → ℕ} (h : ∀ i, f i = g i) : (fun i _ _ _ _ _ _ _ _ _ _ _ _ _ _ _ _ _ _ _ _ _ _ _ _ _ _ _ _ _ _ _ _ _ _ _ _ _ _ _ _ _ _ _ _ _ _ _ _ _ _ _ _ _ _ _ _ _ _ _ _ _ _ _ _ _ _ _ _ _ _ _ _ _ _ _ _ _ _ _ _ _ _ _ _ _ _ _ _ _ _ _ _ _ _ _ _ _ _ _ _ _ _ _ _ _ _ _ _ _ _  : ℕ => f i) = fun i _ _ _ _ _ _ _ _ _ _ _ _ _ _ _ _ _ _ _ _ _ _ _ _ _ _ _ _ _ _ _ _ _ _ _ _ _ _ _ _ _ _ _ _ _ _ _ _ _ _ _ _ _ _ _ _ _ _ _ _ _ _ _ _ _ _ _ _ _ _ _ _ _ _ _ _ _ _ _ _ _ _ _ _ _ _ _ _ _ _ _ _ _ _ _ _ _ _ _ _ _ _ _ _ _ _ _ _ _ _  : ℕ => g i := by rw [funext h]

theorem Numerics.zzGone {α : Type} {x a b : α} (h : x = if (1 : ℕ) = 0 then a else b) : x = b := h

theorem Numerics.zzTwo {α : Type} [AddCommMonoid α] (f : ℕ → α) : f 0 + f 1 = ∑ i ∈ Finset.range 2, f i := by simp [Finset.sum_range_succ]

theorem Numerics.zzSteps {α : Type} [AddCommMonoid α] (s f : ℕ → α) (h : ∀ n, s n = if n = 0 then 0 else s (n - 1) + f (n - 1)) (n : ℕ) :
    s n = ∑ i ∈ Finset.range n, f i := by
  induction n <;> rw [h] <;> simp_all [-h, Finset.sum_range_succ]

theorem Numerics.zzClaim.ext {P Q i j} (h : P ↔ Q) : mk P i = mk Q j := by congr!

theorem Numerics.zzFalse.one (n) : zzFalse n = 1 := by rw [zzFalse, if_neg (by omega)]

theorem Numerics.zzCount {s n : ℕ} (P : ℕ → zzClaim) {i j} (h : s = ∑ i ∈ Finset.range n, @ite ℕ (P i).1 (P i).2 0 (zzFalse zz)) :
    zzClaim.mk (s = 0) i = .mk (∀ i, i < n → (P i).1) j := zzClaim.ext (by simp [h, zzFalse.one])

theorem Numerics.zzTimesL.same : zzTimesL = fun a b _ _ _ _ _ _ _ _ _ _ _ _ => a * b := by
  ext
  --> x✝¹³ x✝¹² x✝¹¹ x✝¹⁰ x✝⁹ x✝⁸ x✝⁷ x✝⁶ x✝⁵ x✝⁴ x✝³ x✝² x✝¹ x✝ : ℕ
  --> ⊢ zzTimesL x✝¹³ x✝¹² x✝¹¹ x✝¹⁰ x✝⁹ x✝⁸ x✝⁷ x✝⁶ x✝⁵ x✝⁴ x✝³ x✝² x✝¹ x✝ = x✝¹³ * x✝¹²
  simp +contextual [zzTimesL, zzFalse.one]

theorem Numerics.zzTimesR.same : zzTimesR = fun a b _ _ _ _ _ _ _ _ _ _ _ _ => a * b := by
  ext
  --> x✝¹³ x✝¹² x✝¹¹ x✝¹⁰ x✝⁹ x✝⁸ x✝⁷ x✝⁶ x✝⁵ x✝⁴ x✝³ x✝² x✝¹ x✝ : ℕ
  --> ⊢ zzTimesR x✝¹³ x✝¹² x✝¹¹ x✝¹⁰ x✝⁹ x✝⁸ x✝⁷ x✝⁶ x✝⁵ x✝⁴ x✝³ x✝² x✝¹ x✝ = x✝¹³ * x✝¹²
  simp +contextual [zzTimesR, zzFalse.one]

theorem Numerics.zzPlus.same : zzPlus = fun a b => a + b := by
  funext a b
  --> a b : ℕ  ⊢ zzPlus a b = a + b
  simp only [zzPlus, wadd, wsub, zzAdd2, zzAdd1, zzFalse.one]
  split_ifs <;> omega

theorem Numerics.zzBelow.same : zzBelow = fun a _ => a := by
  ext
  --> x✝¹ x✝ : ℕ  ⊢ zzBelow x✝¹ x✝ = x✝¹
  simp [zzBelow, zzFalse.one]

def Numerics.zzScaled (x c v : ℕ) := x * c < 2 ^ 64 → v = x * c

theorem Numerics.zzScaled.one (x) : zzScaled x 1 x := fun _ => by omega

theorem Numerics.zzScaled.two {x c v} (h : zzScaled x c v) : zzScaled x (c * 2) (zzDouble v) := by
  simp only [zzScaled, zzDouble, wadd, wsub, zzAdd2, zzAdd1, ← mul_assoc] at *
  --> h : x * c < 2 ^ 64 → v = x * c
  --> ⊢ x * c * 2 < 2 ^ 64 → 18446744073709551615 - (18446744073709551615 - if v ≤ 18446744073709551615 - (18446744073709551615 - (18446744073709551615 - v)) then 18446744073709551615 - (18446744073709551615 - (18446744073709551615 - (18446744073709551615 - v)) - v) else v - (18446744073709551615 - (18446744073709551615 - (18446744073709551615 - v))) - 1) = x * c * 2
  split_ifs <;> omega

theorem Numerics.zzScaled.guard {x c v m p} (h : zzScaled x c v) (e : p = x * c ∧ (x ≤ m → p < 2 ^ 64)) : (if m < x then p * zzFalse zz else v) = p := by
  rw [zzFalse.one, zzScaled] at *
  --> h : x * c < 2 ^ 64 → v = x * c  ⊢ (if m < x then p * 1 else v) = p
  split <;> omega

theorem Numerics.zzShiftL2.same : zzShiftL2 = fun zzx => 2 * zzx :=
  funext fun x => (zzShiftL2.eq_def x).trans ((zzScaled.one x).two.guard (by omega))

theorem Numerics.zzShiftR2.same : zzShiftR2 = fun zzx => zzx * 2 :=
  funext fun x => (zzShiftR2.eq_def x).trans ((zzScaled.one x).two.guard (by omega))

theorem Numerics.zzShiftL4.same : zzShiftL4 = fun zzx => 4 * zzx :=
  funext fun x => (zzShiftL4.eq_def x).trans ((zzScaled.one x).two.two.guard (by omega))

theorem Numerics.zzShiftR4.same : zzShiftR4 = fun zzx => zzx * 4 :=
  funext fun x => (zzShiftR4.eq_def x).trans ((zzScaled.one x).two.two.guard (by omega))

theorem Numerics.zzShiftL8.same : zzShiftL8 = fun zzx => 8 * zzx :=
  funext fun x => (zzShiftL8.eq_def x).trans ((zzScaled.one x).two.two.two.guard (by omega))

theorem Numerics.zzShiftR8.same : zzShiftR8 = fun zzx => zzx * 8 :=
  funext fun x => (zzShiftR8.eq_def x).trans ((zzScaled.one x).two.two.two.guard (by omega))

theorem Numerics.zzShiftL16.same : zzShiftL16 = fun zzx => 16 * zzx :=
  funext fun x => (zzShiftL16.eq_def x).trans ((zzScaled.one x).two.two.two.two.guard (by omega))

theorem Numerics.zzShiftR16.same : zzShiftR16 = fun zzx => zzx * 16 := …  -- left out, as it's much like another proof

theorem Numerics.zzShiftL32.same : zzShiftL32 = fun zzx => 32 * zzx :=
  funext fun x => (zzShiftL32.eq_def x).trans ((zzScaled.one x).two.two.two.two.two.guard (by omega))

theorem Numerics.zzShiftR32.same : zzShiftR32 = fun zzx => zzx * 32 := …  -- left out, as it's much like another proof

theorem Numerics.zzShiftL64.same : zzShiftL64 = fun zzx => 64 * zzx :=
  funext fun x => (zzShiftL64.eq_def x).trans ((zzScaled.one x).two.two.two.two.two.two.guard (by omega))

theorem Numerics.zzShiftR64.same : zzShiftR64 = fun zzx => zzx * 64 := …  -- left out, as it's much like another proof

theorem Numerics.zzShiftR128.same : zzShiftR128 = fun zzx => zzx * 128 := …  -- left out, as it's much like another proof

theorem Numerics.zzShiftL256.same : zzShiftL256 = fun zzx => 256 * zzx :=
  funext fun x => (zzShiftL256.eq_def x).trans ((zzScaled.one x).two.two.two.two.two.two.two.two.guard (by omega))

-- Left out here: 16 repetitive declarations (same, same, same, …, same).

theorem Numerics.zzSum1.sum (k n zzNat0 zzNat1 zzNat2 zzNat3) : zzSum1 k n zzNat0 zzNat1 zzNat2 zzNat3 = ∑ i ∈ Finset.range n, zzCase1 k i zzNat0 zzNat1 zzNat2 zzNat3 :=
  by_kernel% zzSteps (zzSum1 k · zzNat0 zzNat1 zzNat2 zzNat3) (zzCase1 k · zzNat0 zzNat1 zzNat2 zzNat3) (fun n => by_unfolding% none zzSum1.eq_def k n zzNat0 zzNat1 zzNat2 zzNat3) n

-- Left out here: 6 repetitive declarations (same, same, same, …, same).

noncomputable def Numerics.zzEvery41Test := test_of% zzTerm41

-- Left out here: 26 repetitive declarations (same, same, same, …, same).

theorem Numerics.zzSum2.sum (k n zzNat0 zzNat1 zzNat2) : zzSum2 k n zzNat0 zzNat1 zzNat2 = ∑ i ∈ Finset.range n, zzCase2 k i zzNat0 zzNat1 zzNat2 :=
  by_kernel% zzSteps (zzSum2 k · zzNat0 zzNat1 zzNat2) (zzCase2 k · zzNat0 zzNat1 zzNat2) (fun n => by_unfolding% none zzSum2.eq_def k n zzNat0 zzNat1 zzNat2) n

-- Left out here: 13 repetitive declarations (same, same, zzEvery31Test, …, same).

theorem Numerics.zzAtcPlus.same : zzAtcPlus = fun i _ _ _ _ _ _ _ _ _ _ _ _ _ _ _ _ _ _ _ _ _ _ _ _ _ _ _ _ _ _ _ _ _ _ _ _ _ _ _ _ _ _ _ _ _ _ _ _ _ _ _ _ _ _ _ _ _ _ _ _ _ _ _ _ _ _ _ _ _ _ _ _ _ _ _ _ _ _ _ _ _ _ _ _ _ _ _ _ _ _ _ _ _ _ _ _ _ _ _ _ _ _ _ _ _ _ _ _ _ _ => cPlus i :=
  by_kernel% zzPadded (zzMerged cPlus zzAll0 512 6 (zzFalse zz) (fun x _ _ => by rewrite [zzAll0.eq_def, if_pos (by omega), if_pos (by omega), if_pos (by omega), if_pos (by omega)]; exact Eq.refl _) (by decide))

theorem Numerics.zzReadcPlus.same : zzReadcPlus = fun i => cPlus i :=
  by_kernel% funext (zzMerged cPlus zzAll0 512 6 (zzFalse zz) (fun x _ _ => by rewrite [zzAll0.eq_def, if_pos (by omega), if_pos (by omega), if_pos (by omega), if_pos (by omega)]; exact Eq.refl _) (by decide))

theorem Numerics.zzAtcSlope.same : zzAtcSlope = fun i _ _ _ _ _ _ _ _ _ _ _ _ _ _ _ _ _ _ _ _ _ _ _ _ _ _ _ _ _ _ _ _ _ _ _ _ _ _ _ _ _ _ _ _ _ _ _ _ _ _ _ _ _ _ _ _ _ _ _ _ _ _ _ _ _ _ _ _ _ _ _ _ _ _ _ _ _ _ _ _ _ _ _ _ _ _ _ _ _ _ _ _ _ _ _ _ _ _ _ _ _ _ _ _ _ _ _ _ _ _ => cSlope i :=
  by_kernel% zzPadded (zzMerged cSlope zzAll0 512 622 (zzFalse zz) (fun x _ _ => by rewrite [zzAll0.eq_def, if_pos (by omega), if_pos (by omega), if_pos (by omega), if_neg (by omega)]; exact Eq.refl _) (by decide))

theorem Numerics.zzReadcSlope.same : zzReadcSlope = fun i => cSlope i :=
  by_kernel% funext (zzMerged cSlope zzAll0 512 622 (zzFalse zz) (fun x _ _ => by rewrite [zzAll0.eq_def, if_pos (by omega), if_pos (by omega), if_pos (by omega), if_neg (by omega)]; exact Eq.refl _) (by decide))

theorem Numerics.zzAtwExp.same : zzAtwExp = fun i _ _ _ _ _ _ _ _ _ _ _ _ _ _ _ _ _ _ _ _ _ _ _ _ _ _ _ _ _ _ _ _ _ _ _ _ _ _ _ _ _ _ _ _ _ _ _ _ _ _ _ _ _ _ _ _ _ _ _ _ _ _ _ _ _ _ _ _ _ _ _ _ _ _ _ _ _ _ _ _ _ _ _ _ _ _ _ _ _ _ _ _ _ _ _ _ _ _ _ _ _ _ _ _ _ _ _ _ _ _ => wExp i :=
  by_kernel% zzPadded (zzMerged wExp zzAll0 4096 1238 (zzFalse zz) (fun x _ _ => by rewrite [zzAll0.eq_def, if_pos (by omega), if_pos (by omega), if_neg (by omega), if_pos (by omega)]; exact Eq.refl _) (by decide))

theorem Numerics.zzReadwExp.same : zzReadwExp = fun i => wExp i :=
  by_kernel% funext (zzMerged wExp zzAll0 4096 1238 (zzFalse zz) (fun x _ _ => by rewrite [zzAll0.eq_def, if_pos (by omega), if_pos (by omega), if_neg (by omega), if_pos (by omega)]; exact Eq.refl _) (by decide))

theorem Numerics.zzAtwsPower.same : zzAtwsPower = fun i _ _ _ _ _ _ _ _ _ _ _ _ _ _ _ _ _ _ _ _ _ _ _ _ _ _ _ _ _ _ _ _ _ _ _ _ _ _ _ _ _ _ _ _ _ _ _ _ _ _ _ _ _ _ _ _ _ _ _ _ _ _ _ _ _ _ _ _ _ _ _ _ _ _ _ _ _ _ _ _ _ _ _ _ _ _ _ _ _ _ _ _ _ _ _ _ _ _ _ _ _ _ _ _ _ _ _ _ _ _ => wsPower i :=
  by_kernel% zzPadded (zzMerged wsPower zzAll0 64 5438 (zzFalse zz) (fun x _ _ => by rewrite [zzAll0.eq_def, if_pos (by omega), if_pos (by omega), if_neg (by omega), if_neg (by omega), if_pos (by omega)]; exact Eq.refl _) (by decide))

theorem Numerics.zzReadwsPower.same : zzReadwsPower = fun i => wsPower i :=
  by_kernel% funext (zzMerged wsPower zzAll0 64 5438 (zzFalse zz) (fun x _ _ => by rewrite [zzAll0.eq_def, if_pos (by omega), if_pos (by omega), if_neg (by omega), if_neg (by omega), if_pos (by omega)]; exact Eq.refl _) (by decide))

theorem Numerics.zzAtfHint.same : zzAtfHint = fun i _ _ _ _ _ _ _ _ _ _ _ _ _ _ _ _ _ _ _ _ _ _ _ _ _ _ _ _ _ _ _ _ _ _ _ _ _ _ _ _ _ _ _ _ _ _ _ _ _ _ _ _ _ _ _ _ _ _ _ _ _ _ _ _ _ _ _ _ _ _ _ _ _ _ _ _ _ _ _ _ _ _ _ _ _ _ _ _ _ _ _ _ _ _ _ _ _ _ _ _ _ _ _ _ _ _ _ _ _ _ => fHint i :=
  by_kernel% zzPadded (zzMerged fHint zzAll0 37138 7758 (zzFalse zz) (fun x _ _ => by rewrite [zzAll0.eq_def, if_pos (by omega), if_neg (by omega), if_pos (by omega), if_pos (by omega)]; exact Eq.refl _) (by decide))

theorem Numerics.zzAtfGroup.same : zzAtfGroup = fun i _ _ _ _ _ _ _ _ _ _ _ _ _ _ _ _ _ _ _ _ _ _ _ _ _ _ _ _ _ _ _ _ _ _ _ _ _ _ _ _ _ _ _ _ _ _ _ _ _ _ _ _ _ _ _ _ _ _ _ _ _ _ _ _ _ _ _ _ _ _ _ _ _ _ _ _ _ _ _ _ _ _ _ _ _ _ _ _ _ _ _ _ _ _ _ _ _ _ _ _ _ _ _ _ _ _ _ _ _ _ => fGroup i :=
  by_kernel% zzPadded (zzMerged fGroup zzAll0 722392 45006 (zzFalse zz) (fun x _ _ => by rewrite [zzAll0.eq_def, if_pos (by omega), if_neg (by omega), if_pos (by omega), if_neg (by omega)]; exact Eq.refl _) (by decide))

theorem Numerics.zzAtfPair.same : zzAtfPair = fun i _ _ _ _ _ _ _ _ _ _ _ _ _ _ _ _ _ _ _ _ _ _ _ _ _ _ _ _ _ _ _ _ _ _ _ _ _ _ _ _ _ _ _ _ _ _ _ _ _ _ _ _ _ _ _ _ _ _ _ _ _ _ _ _ _ _ _ _ _ _ _ _ _ _ _ _ _ _ _ _ _ _ _ _ _ _ _ _ _ _ _ _ _ _ _ _ _ _ _ _ _ _ _ _ _ _ _ _ _ _ => fPair i := …  -- left out, as it's much like another proof

theorem Numerics.zzAtfKernel.same : zzAtfKernel = fun i _ _ _ _ _ _ _ _ _ _ _ _ _ _ _ _ _ _ _ _ _ _ _ _ _ _ _ _ _ _ _ _ _ _ _ _ _ _ _ _ _ _ _ _ _ _ _ _ _ _ _ _ _ _ _ _ _ _ _ _ _ _ _ _ _ _ _ _ _ _ _ _ _ _ _ _ _ _ _ _ _ _ _ _ _ _ _ _ _ _ _ _ _ _ _ _ _ _ _ _ _ _ _ _ _ _ _ _ _ _ => fKernel i :=
  by_kernel% zzPadded (zzMerged fKernel zzAll0 15600 833142 (zzFalse zz) (fun x _ _ => by rewrite [zzAll0.eq_def, if_pos (by omega), if_neg (by omega), if_neg (by omega), if_neg (by omega), if_pos (by omega)]; exact Eq.refl _) (by decide))

theorem Numerics.zzAtfLeft.same : zzAtfLeft = fun i _ _ _ _ _ _ _ _ _ _ _ _ _ _ _ _ _ _ _ _ _ _ _ _ _ _ _ _ _ _ _ _ _ _ _ _ _ _ _ _ _ _ _ _ _ _ _ _ _ _ _ _ _ _ _ _ _ _ _ _ _ _ _ _ _ _ _ _ _ _ _ _ _ _ _ _ _ _ _ _ _ _ _ _ _ _ _ _ _ _ _ _ _ _ _ _ _ _ _ _ _ _ _ _ _ _ _ _ _ _ => fLeft i :=
  by_kernel% zzPadded (zzMerged fLeft zzAll0 24 848846 (zzFalse zz) (fun x _ _ => by rewrite [zzAll0.eq_def, if_pos (by omega), if_neg (by omega), if_neg (by omega), if_neg (by omega), if_neg (by omega)]; exact Eq.refl _) (by decide))

theorem Numerics.zzAtfRight.same : zzAtfRight = fun i _ _ _ _ _ _ _ _ _ _ _ _ _ _ _ _ _ _ _ _ _ _ _ _ _ _ _ _ _ _ _ _ _ _ _ _ _ _ _ _ _ _ _ _ _ _ _ _ _ _ _ _ _ _ _ _ _ _ _ _ _ _ _ _ _ _ _ _ _ _ _ _ _ _ _ _ _ _ _ _ _ _ _ _ _ _ _ _ _ _ _ _ _ _ _ _ _ _ _ _ _ _ _ _ _ _ _ _ _ _ => fRight i :=
  by_kernel% zzPadded (zzMerged fRight zzAll0 24 848974 (zzFalse zz) (fun x _ _ => by rewrite [zzAll0.eq_def, if_neg (by omega), if_pos (by omega), if_pos (by omega), if_pos (by omega)]; exact Eq.refl _) (by decide))

theorem Numerics.zzAtfRate.same : zzAtfRate = fun i _ _ _ _ _ _ _ _ _ _ _ _ _ _ _ _ _ _ _ _ _ _ _ _ _ _ _ _ _ _ _ _ _ _ _ _ _ _ _ _ _ _ _ _ _ _ _ _ _ _ _ _ _ _ _ _ _ _ _ _ _ _ _ _ _ _ _ _ _ _ _ _ _ _ _ _ _ _ _ _ _ _ _ _ _ _ _ _ _ _ _ _ _ _ _ _ _ _ _ _ _ _ _ _ _ _ _ _ _ _ => fRate i :=
  by_kernel% zzPadded (zzMerged fRate zzAll0 128 849102 (zzFalse zz) (fun x _ _ => by rewrite [zzAll0.eq_def, if_neg (by omega), if_pos (by omega), if_pos (by omega), if_neg (by omega)]; exact Eq.refl _) (by decide))

theorem Numerics.zzAtfCap.same : zzAtfCap = fun i _ _ _ _ _ _ _ _ _ _ _ _ _ _ _ _ _ _ _ _ _ _ _ _ _ _ _ _ _ _ _ _ _ _ _ _ _ _ _ _ _ _ _ _ _ _ _ _ _ _ _ _ _ _ _ _ _ _ _ _ _ _ _ _ _ _ _ _ _ _ _ _ _ _ _ _ _ _ _ _ _ _ _ _ _ _ _ _ _ _ _ _ _ _ _ _ _ _ _ _ _ _ _ _ _ _ _ _ _ _ => fCap i :=
  by_kernel% zzPadded (zzMerged fCap zzAll0 128 849334 (zzFalse zz) (fun x _ _ => by rewrite [zzAll0.eq_def, if_neg (by omega), if_pos (by omega), if_neg (by omega), if_pos (by omega)]; exact Eq.refl _) (by decide))

theorem Numerics.zzAtfDeltas.same : zzAtfDeltas = fun i _ _ _ _ _ _ _ _ _ _ _ _ _ _ _ _ _ _ _ _ _ _ _ _ _ _ _ _ _ _ _ _ _ _ _ _ _ _ _ _ _ _ _ _ _ _ _ _ _ _ _ _ _ _ _ _ _ _ _ _ _ _ _ _ _ _ _ _ _ _ _ _ _ _ _ _ _ _ _ _ _ _ _ _ _ _ _ _ _ _ _ _ _ _ _ _ _ _ _ _ _ _ _ _ _ _ _ _ _ _ => fDeltas i :=
  by_kernel% zzPadded (zzMerged fDeltas zzAll0 1024 849566 (zzFalse zz) (fun x _ _ => by rewrite [zzAll0.eq_def, if_neg (by omega), if_pos (by omega), if_neg (by omega), if_neg (by omega), if_pos (by omega)]; exact Eq.refl _) (by decide))

theorem Numerics.zzAtfLimit.same : zzAtfLimit = fun i _ _ _ _ _ _ _ _ _ _ _ _ _ _ _ _ _ _ _ _ _ _ _ _ _ _ _ _ _ _ _ _ _ _ _ _ _ _ _ _ _ _ _ _ _ _ _ _ _ _ _ _ _ _ _ _ _ _ _ _ _ _ _ _ _ _ _ _ _ _ _ _ _ _ _ _ _ _ _ _ _ _ _ _ _ _ _ _ _ _ _ _ _ _ _ _ _ _ _ _ _ _ _ _ _ _ _ _ _ _ => fLimit i :=
  by_kernel% zzPadded (zzMerged fLimit zzAll0 256 850694 (zzFalse zz) (fun x _ _ => by rewrite [zzAll0.eq_def, if_neg (by omega), if_pos (by omega), if_neg (by omega), if_neg (by omega), if_neg (by omega)]; exact Eq.refl _) (by decide))

theorem Numerics.zzAtfPop.same : zzAtfPop = fun i _ _ _ _ _ _ _ _ _ _ _ _ _ _ _ _ _ _ _ _ _ _ _ _ _ _ _ _ _ _ _ _ _ _ _ _ _ _ _ _ _ _ _ _ _ _ _ _ _ _ _ _ _ _ _ _ _ _ _ _ _ _ _ _ _ _ _ _ _ _ _ _ _ _ _ _ _ _ _ _ _ _ _ _ _ _ _ _ _ _ _ _ _ _ _ _ _ _ _ _ _ _ _ _ _ _ _ _ _ _ => fPop i :=
  by_kernel% zzPadded (zzMerged fPop zzAll0 256 851054 (zzFalse zz) (fun x _ _ => by rewrite [zzAll0.eq_def, if_neg (by omega), if_neg (by omega), if_pos (by omega), if_pos (by omega)]; exact Eq.refl _) (by decide))

theorem Numerics.zzReadfPop.same : zzReadfPop = fun i => fPop i :=
  by_kernel% funext (zzMerged fPop zzAll0 256 851054 (zzFalse zz) (fun x _ _ => by rewrite [zzAll0.eq_def, if_neg (by omega), if_neg (by omega), if_pos (by omega), if_pos (by omega)]; exact Eq.refl _) (by decide))

theorem Numerics.zzAtfLift.same : zzAtfLift = fun i _ _ _ _ _ _ _ _ _ _ _ _ _ _ _ _ _ _ _ _ _ _ _ _ _ _ _ _ _ _ _ _ _ _ _ _ _ _ _ _ _ _ _ _ _ _ _ _ _ _ _ _ _ _ _ _ _ _ _ _ _ _ _ _ _ _ _ _ _ _ _ _ _ _ _ _ _ _ _ _ _ _ _ _ _ _ _ _ _ _ _ _ _ _ _ _ _ _ _ _ _ _ _ _ _ _ _ _ _ _ => fLift i :=
  by_kernel% zzPadded (zzMerged fLift zzAll0 2048 851414 (zzFalse zz) (fun x _ _ => by rewrite [zzAll0.eq_def, if_neg (by omega), if_neg (by omega), if_pos (by omega), if_neg (by omega), if_pos (by omega)]; exact Eq.refl _) (by decide))

theorem Numerics.zzAtfRows.same : zzAtfRows = fun i _ _ _ _ _ _ _ _ _ _ _ _ _ _ _ _ _ _ _ _ _ _ _ _ _ _ _ _ _ _ _ _ _ _ _ _ _ _ _ _ _ _ _ _ _ _ _ _ _ _ _ _ _ _ _ _ _ _ _ _ _ _ _ _ _ _ _ _ _ _ _ _ _ _ _ _ _ _ _ _ _ _ _ _ _ _ _ _ _ _ _ _ _ _ _ _ _ _ _ _ _ _ _ _ _ _ _ _ _ _ => fRows i :=
  by_kernel% zzPadded (zzMerged fRows zzAll0 4608 853566 (zzFalse zz) (fun x _ _ => by rewrite [zzAll0.eq_def, if_neg (by omega), if_neg (by omega), if_pos (by omega), if_neg (by omega), if_neg (by omega)]; exact Eq.refl _) (by decide))

theorem Numerics.zzReadfRows.same : zzReadfRows = fun i => fRows i := …  -- left out, as it's much like another proof

theorem Numerics.zzAtfSlot.same : zzAtfSlot = fun i _ _ _ _ _ _ _ _ _ _ _ _ _ _ _ _ _ _ _ _ _ _ _ _ _ _ _ _ _ _ _ _ _ _ _ _ _ _ _ _ _ _ _ _ _ _ _ _ _ _ _ _ _ _ _ _ _ _ _ _ _ _ _ _ _ _ _ _ _ _ _ _ _ _ _ _ _ _ _ _ _ _ _ _ _ _ _ _ _ _ _ _ _ _ _ _ _ _ _ _ _ _ _ _ _ _ _ _ _ _ => fSlot i :=
  by_kernel% zzPadded (zzMerged fSlot zzAll0 64 858278 (zzFalse zz) (fun x _ _ => by rewrite [zzAll0.eq_def, if_neg (by omega), if_neg (by omega), if_neg (by omega), if_pos (by omega)]; exact Eq.refl _) (by decide))

theorem Numerics.zzReadfSlot.same : zzReadfSlot = fun i => fSlot i :=
  by_kernel% funext (zzMerged fSlot zzAll0 64 858278 (zzFalse zz) (fun x _ _ => by rewrite [zzAll0.eq_def, if_neg (by omega), if_neg (by omega), if_neg (by omega), if_pos (by omega)]; exact Eq.refl _) (by decide))

theorem Numerics.zzAtfStep.same : zzAtfStep = fun i _ _ _ _ _ _ _ _ _ _ _ _ _ _ _ _ _ _ _ _ _ _ _ _ _ _ _ _ _ _ _ _ _ _ _ _ _ _ _ _ _ _ _ _ _ _ _ _ _ _ _ _ _ _ _ _ _ _ _ _ _ _ _ _ _ _ _ _ _ _ _ _ _ _ _ _ _ _ _ _ _ _ _ _ _ _ _ _ _ _ _ _ _ _ _ _ _ _ _ _ _ _ _ _ _ _ _ _ _ _ => fStep i :=
  by_kernel% zzPadded (zzMerged fStep zzAll0 8 858446 (zzFalse zz) (fun x _ _ => by rewrite [zzAll0.eq_def, if_neg (by omega), if_neg (by omega), if_neg (by omega), if_neg (by omega), if_pos (by omega)]; exact Eq.refl _) (by decide))

theorem Numerics.zzAtfCovers.same : zzAtfCovers = fun i _ _ _ _ _ _ _ _ _ _ _ _ _ _ _ _ _ _ _ _ _ _ _ _ _ _ _ _ _ _ _ _ _ _ _ _ _ _ _ _ _ _ _ _ _ _ _ _ _ _ _ _ _ _ _ _ _ _ _ _ _ _ _ _ _ _ _ _ _ _ _ _ _ _ _ _ _ _ _ _ _ _ _ _ _ _ _ _ _ _ _ _ _ _ _ _ _ _ _ _ _ _ _ _ _ _ _ _ _ _ => fCovers i :=
  by_kernel% zzPadded (zzMerged fCovers zzAll0 128 858558 (zzFalse zz) (fun x _ _ => by rewrite [zzAll0.eq_def, if_neg (by omega), if_neg (by omega), if_neg (by omega), if_neg (by omega), if_neg (by omega)]; exact Eq.refl _) (by decide))

theorem Numerics.zzSum3.sum (k n zzNat0 zzNat1) : zzSum3 k n zzNat0 zzNat1 = ∑ i ∈ Finset.range n, zzCase3 k i zzNat0 zzNat1 :=
  by_kernel% zzSteps (zzSum3 k · zzNat0 zzNat1) (zzCase3 k · zzNat0 zzNat1) (fun n => by_unfolding% none zzSum3.eq_def k n zzNat0 zzNat1) n

theorem Numerics.zzEach6.same : (fun «zzn» : Nat => fun «zzNat0» : Nat => fun «zzNat1» : Nat => zzSum3 6 «zzn» «zzNat0» «zzNat1») = fun «zzn» : Nat => fun «zzNat0» : Nat => fun «zzNat1» : Nat => ∑ zzi ∈ Finset.range zzn, zzTerm6 zzi «zzNat0» «zzNat1» := …  -- left out, as it's much like another proof

noncomputable def Numerics.zzEvery32Test := test_of% zzTerm32

theorem Numerics.zzEvery32.same : (fun «zzn» : Nat => fun «zzNat0» : Nat => fun «zzNat1» : Nat => zzClaim.mk (zzSum3 32 «zzn» «zzNat0» «zzNat1» = 0) (instDecidableEqNat _ _)) =
    fun «zzn» : Nat => fun «zzNat0» : Nat => fun «zzNat1» : Nat => .mk (∀ zzi, zzi < zzn → (zzEvery32Test zzi «zzNat0» «zzNat1»).1) (@Nat.decidableBallLT zzn (fun zzi _ => (zzEvery32Test zzi «zzNat0» «zzNat1»).1) fun zzi _ => (zzEvery32Test zzi «zzNat0» «zzNat1»).2) := …  -- left out, as it's much like another proof

noncomputable def Numerics.zzEvery86Test := test_of% zzTerm86

theorem Numerics.zzEvery86.same : (fun «zzn» : Nat => fun «zzNat0» : Nat => fun «zzNat1» : Nat => zzClaim.mk (zzSum3 86 «zzn» «zzNat0» «zzNat1» = 0) (instDecidableEqNat _ _)) =
    fun «zzn» : Nat => fun «zzNat0» : Nat => fun «zzNat1» : Nat => .mk (∀ zzi, zzi < zzn → (zzEvery86Test zzi ).1) (@Nat.decidableBallLT zzn (fun zzi _ => (zzEvery86Test zzi ).1) fun zzi _ => (zzEvery86Test zzi ).2) := …  -- left out, as it's much like another proof

theorem Numerics.zzAtiPower.same : zzAtiPower = fun i _ _ _ _ _ _ _ _ _ _ _ _ _ _ _ _ _ _ _ _ _ _ _ _ _ _ _ _ _ _ _ _ _ _ _ _ _ _ _ _ _ _ _ _ _ _ _ _ _ _ _ _ _ _ _ _ _ _ _ _ _ _ _ _ _ _ _ _ _ _ _ _ _ _ _ _ _ _ _ _ _ _ _ _ _ _ _ _ _ _ _ _ _ _ _ _ _ _ _ _ _ _ _ _ _ _ _ _ _ _ => iPower i :=
  by_kernel% zzPadded (zzMerged iPower zzAll21 65792 6 (zzFalse zz) (fun x _ _ => by rewrite [zzAll21.eq_def, if_pos (by omega), if_pos (by omega)]; exact Eq.refl _) (by decide))

theorem Numerics.zzAthBound.same : zzAthBound = fun i _ _ _ _ _ _ _ _ _ _ _ _ _ _ _ _ _ _ _ _ _ _ _ _ _ _ _ _ _ _ _ _ _ _ _ _ _ _ _ _ _ _ _ _ _ _ _ _ _ _ _ _ _ _ _ _ _ _ _ _ _ _ _ _ _ _ _ _ _ _ _ _ _ _ _ _ _ _ _ _ _ _ _ _ _ _ _ _ _ _ _ _ _ _ _ _ _ _ _ _ _ _ _ _ _ _ _ _ _ _ => hBound i :=
  by_kernel% zzPadded (zzMerged hBound zzAll21 524288 65902 (zzFalse zz) (fun x _ _ => by rewrite [zzAll21.eq_def, if_pos (by omega), if_neg (by omega)]; exact Eq.refl _) (by decide))

theorem Numerics.zzAthTilt.same : zzAthTilt = fun i _ _ _ _ _ _ _ _ _ _ _ _ _ _ _ _ _ _ _ _ _ _ _ _ _ _ _ _ _ _ _ _ _ _ _ _ _ _ _ _ _ _ _ _ _ _ _ _ _ _ _ _ _ _ _ _ _ _ _ _ _ _ _ _ _ _ _ _ _ _ _ _ _ _ _ _ _ _ _ _ _ _ _ _ _ _ _ _ _ _ _ _ _ _ _ _ _ _ _ _ _ _ _ _ _ _ _ _ _ _ => hTilt i :=
  by_kernel% zzPadded (zzMerged hTilt zzAll21 65536 590294 (zzFalse zz) (fun x _ _ => by rewrite [zzAll21.eq_def, if_neg (by omega), if_pos (by omega)]; exact Eq.refl _) (by decide))

theorem Numerics.zzAthMiddle.same : zzAthMiddle = fun i _ _ _ _ _ _ _ _ _ _ _ _ _ _ _ _ _ _ _ _ _ _ _ _ _ _ _ _ _ _ _ _ _ _ _ _ _ _ _ _ _ _ _ _ _ _ _ _ _ _ _ _ _ _ _ _ _ _ _ _ _ _ _ _ _ _ _ _ _ _ _ _ _ _ _ _ _ _ _ _ _ _ _ _ _ _ _ _ _ _ _ _ _ _ _ _ _ _ _ _ _ _ _ _ _ _ _ _ _ _ => hMiddle i :=
  by_kernel% zzPadded (zzMerged hMiddle zzAll21 33554432 655934 (zzFalse zz) (fun x _ _ => by rewrite [zzAll21.eq_def, if_neg (by omega), if_neg (by omega)]; exact Eq.refl _) (by decide))

theorem Numerics.zzSum4.sum (k n zzNat0 zzNat1 zzNat2 zzNat3 zzReal0) : zzSum4 k n zzNat0 zzNat1 zzNat2 zzNat3 zzReal0 = ∑ i ∈ Finset.range n, zzCase4 k i zzNat0 zzNat1 zzNat2 zzNat3 zzReal0 :=
  by_kernel% zzSteps (zzSum4 k · zzNat0 zzNat1 zzNat2 zzNat3 zzReal0) (zzCase4 k · zzNat0 zzNat1 zzNat2 zzNat3 zzReal0) (fun n => by_unfolding% none zzSum4.eq_def k n zzNat0 zzNat1 zzNat2 zzNat3 zzReal0) n

-- Left out here: 8 repetitive declarations (same, same, same, …, same).

theorem Numerics.zzSum5.sum (k n zzNat0 zzNat1 zzNat2 zzNat3 zzNat4) : zzSum5 k n zzNat0 zzNat1 zzNat2 zzNat3 zzNat4 = ∑ i ∈ Finset.range n, zzCase5 k i zzNat0 zzNat1 zzNat2 zzNat3 zzNat4 :=
  by_kernel% Eq.refl (zzSum5 k n zzNat0 zzNat1 zzNat2 zzNat3 zzNat4)

-- Left out here: 69 repetitive declarations (zzEvery9Test, same, zzEvery10Test, …, same).

theorem Numerics.zzSum6.sum (k n zzNat0) : zzSum6 k n zzNat0 = ∑ i ∈ Finset.range n, zzCase6 k i zzNat0 :=
  by_kernel% Eq.refl (zzSum6 k n zzNat0)

-- Left out here: 18 repetitive declarations (zzEvery11Test, same, zzEvery47Test, …, same).

theorem Numerics.zzSum7.sum (k n zzNat0 zzNat1 zzNat2 zzNat3 zzNat4 zzNat5 zzNat6 zzNat7 zzNat8 zzNat9 zzNat10 zzNat11 zzNat12 zzNat13) : zzSum7 k n zzNat0 zzNat1 zzNat2 zzNat3 zzNat4 zzNat5 zzNat6 zzNat7 zzNat8 zzNat9 zzNat10 zzNat11 zzNat12 zzNat13 = ∑ i ∈ Finset.range n, zzCase7 k i zzNat0 zzNat1 zzNat2 zzNat3 zzNat4 zzNat5 zzNat6 zzNat7 zzNat8 zzNat9 zzNat10 zzNat11 zzNat12 zzNat13 :=
  by_kernel% zzSteps (zzSum7 k · zzNat0 zzNat1 zzNat2 zzNat3 zzNat4 zzNat5 zzNat6 zzNat7 zzNat8 zzNat9 zzNat10 zzNat11 zzNat12 zzNat13) (zzCase7 k · zzNat0 zzNat1 zzNat2 zzNat3 zzNat4 zzNat5 zzNat6 zzNat7 zzNat8 zzNat9 zzNat10 zzNat11 zzNat12 zzNat13) (fun n => by_unfolding% none zzSum7.eq_def k n zzNat0 zzNat1 zzNat2 zzNat3 zzNat4 zzNat5 zzNat6 zzNat7 zzNat8 zzNat9 zzNat10 zzNat11 zzNat12 zzNat13) n

-- Left out here: 27 repetitive declarations (same, zzEvery13Test, same, …, same).

theorem Numerics.zzSum8.sum (k n ) : zzSum8 k n  = ∑ i ∈ Finset.range n, zzCase8 k i  :=
  by_kernel% Eq.refl (zzSum8 k n )

noncomputable def Numerics.zzEvery26Test := test_of% zzTerm26

theorem Numerics.zzEvery26.same : (fun «zzn» : Nat => zzClaim.mk (zzSum8 26 «zzn» = 0) (instDecidableEqNat _ _)) =
    fun «zzn» : Nat => .mk (∀ zzi, zzi < zzn → (zzEvery26Test zzi ).1) (@Nat.decidableBallLT zzn (fun zzi _ => (zzEvery26Test zzi ).1) fun zzi _ => (zzEvery26Test zzi ).2) :=
  funext fun «zzn» => zzCount (fun zzi => (zzEvery26Test zzi )) (by_kernel% show zzSum8 26 «zzn» = ∑ zzi ∈ Finset.range zzn, zzTerm26 zzi  from (zzSum8.sum ..).trans (congrArg _ (funext fun _ => by rewrite [zzCase8.eq_def, if_pos (by decide)]; /-> ⊢ zzTerm26 x✝ = zzTerm26 x✝ -/ exact Eq.refl _)))

noncomputable def Numerics.zzEvery77Test := test_of% zzTerm77

theorem Numerics.zzEvery77.same : (fun «zzn» : Nat => zzClaim.mk (zzSum8 77 «zzn» = 0) (instDecidableEqNat _ _)) =
    fun «zzn» : Nat => .mk (∀ zzi, zzi < zzn → (zzEvery77Test zzi ).1) (@Nat.decidableBallLT zzn (fun zzi _ => (zzEvery77Test zzi ).1) fun zzi _ => (zzEvery77Test zzi ).2) := …  -- left out, as it's much like another proof

theorem Numerics.zzSum9.sum (k n zzNat0 zzNat1 zzNat2 zzReal0) : zzSum9 k n zzNat0 zzNat1 zzNat2 zzReal0 = ∑ i ∈ Finset.range n, zzCase9 k i zzNat0 zzNat1 zzNat2 zzReal0 :=
  by_kernel% zzSteps (zzSum9 k · zzNat0 zzNat1 zzNat2 zzReal0) (zzCase9 k · zzNat0 zzNat1 zzNat2 zzReal0) (fun n => by_unfolding% none zzSum9.eq_def k n zzNat0 zzNat1 zzNat2 zzReal0) n

theorem Numerics.zzEach27.same : (fun «zzn» : Nat => fun «zzNat0» : Nat => fun «zzNat1» : Nat => fun «zzNat2» : Nat => fun «zzReal0» : Real => zzSum9 27 «zzn» «zzNat0» «zzNat1» «zzNat2» «zzReal0») = fun «zzn» : Nat => fun «zzNat0» : Nat => fun «zzNat1» : Nat => fun «zzNat2» : Nat => fun «zzReal0» : Real => ∑ zzi ∈ Finset.range zzn, zzTerm27 zzi «zzNat0» := …  -- left out, as it's much like another proof

theorem Numerics.zzEach35.same : (fun «zzn» : Nat => fun «zzNat0» : Nat => fun «zzNat1» : Nat => fun «zzNat2» : Nat => fun «zzReal0» : Real => zzSum9 35 «zzn» «zzNat0» «zzNat1» «zzNat2» «zzReal0») = fun «zzn» : Nat => fun «zzNat0» : Nat => fun «zzNat1» : Nat => fun «zzNat2» : Nat => fun «zzReal0» : Real => ∑ zzi ∈ Finset.range zzn, zzTerm35 zzi «zzNat0» «zzNat1» «zzNat2» := …  -- left out, as it's much like another proof

theorem Numerics.zzEach62.same : (fun «zzn» : Nat => fun «zzNat0» : Nat => fun «zzNat1» : Nat => fun «zzNat2» : Nat => fun «zzReal0» : Real => zzSum9 62 «zzn» «zzNat0» «zzNat1» «zzNat2» «zzReal0») = fun «zzn» : Nat => fun «zzNat0» : Nat => fun «zzNat1» : Nat => fun «zzNat2» : Nat => fun «zzReal0» : Real => ∑ zzi ∈ Finset.range zzn, zzTerm62 zzi «zzNat0» «zzNat1» «zzNat2» «zzReal0» := …  -- left out, as it's much like another proof

theorem Numerics.zzSum10.sum (k n zzNat0 zzNat1) : zzSum10 k n zzNat0 zzNat1 = ∑ i ∈ Finset.range n, zzCase10 k i zzNat0 zzNat1 :=
  by_kernel% Eq.refl (zzSum10 k n zzNat0 zzNat1)

-- Left out here: 34 repetitive declarations (zzEvery28Test, same, zzEvery69Test, …, same).

theorem Numerics.zzSum13.sum (k n zzNat0) : zzSum13 k n zzNat0 = ∑ i ∈ Finset.range n, zzCase13 k i zzNat0 :=
  by_kernel% zzSteps (zzSum13 k · zzNat0) (zzCase13 k · zzNat0) (fun n => by_unfolding% none zzSum13.eq_def k n zzNat0) n

-- Left out here: 11 repetitive declarations (zzEvery40Test, same, sum, …, same).

theorem Numerics.zzSum15.sum (k n zzNat0 zzNat1 zzNat2 zzNat3 zzNat4 zzNat5 zzNat6 zzNat7) : zzSum15 k n zzNat0 zzNat1 zzNat2 zzNat3 zzNat4 zzNat5 zzNat6 zzNat7 = ∑ i ∈ Finset.range n, zzCase15 k i zzNat0 zzNat1 zzNat2 zzNat3 zzNat4 zzNat5 zzNat6 zzNat7 :=
  by_kernel% zzSteps (zzSum15 k · zzNat0 zzNat1 zzNat2 zzNat3 zzNat4 zzNat5 zzNat6 zzNat7) (zzCase15 k · zzNat0 zzNat1 zzNat2 zzNat3 zzNat4 zzNat5 zzNat6 zzNat7) (fun n => by_unfolding% none zzSum15.eq_def k n zzNat0 zzNat1 zzNat2 zzNat3 zzNat4 zzNat5 zzNat6 zzNat7) n

theorem Numerics.zzEach54.same : (fun «zzn» : Nat => fun «zzNat0» : Nat => fun «zzNat1» : Nat => fun «zzNat2» : Nat => fun «zzNat3» : Nat => fun «zzNat4» : Nat => fun «zzNat5» : Nat => fun «zzNat6» : Nat => fun «zzNat7» : Nat => zzSum15 54 «zzn» «zzNat0» «zzNat1» «zzNat2» «zzNat3» «zzNat4» «zzNat5» … (the rest restates the numerics in Lean)

theorem Numerics.zzSum16.sum (k n zzNat0 zzNat1 zzNat2 zzNat3 zzNat4 zzNat5 zzNat6) : zzSum16 k n zzNat0 zzNat1 zzNat2 zzNat3 zzNat4 zzNat5 zzNat6 = ∑ i ∈ Finset.range n, zzCase16 k i zzNat0 zzNat1 zzNat2 zzNat3 zzNat4 zzNat5 zzNat6 :=
  by_kernel% zzSteps (zzSum16 k · zzNat0 zzNat1 zzNat2 zzNat3 zzNat4 zzNat5 zzNat6) (zzCase16 k · zzNat0 zzNat1 zzNat2 zzNat3 zzNat4 zzNat5 zzNat6) (fun n => by_unfolding% none zzSum16.eq_def k n zzNat0 zzNat1 zzNat2 zzNat3 zzNat4 zzNat5 zzNat6) n

noncomputable def Numerics.zzEvery55Test := test_of% zzTerm55

theorem Numerics.zzEvery55.same : (fun «zzn» : Nat => fun «zzNat0» : Nat => fun «zzNat1» : Nat => fun «zzNat2» : Nat => fun «zzNat3» : Nat => fun «zzNat4» : Nat => fun «zzNat5» : Nat => fun «zzNat6» : Nat => zzClaim.mk (zzSum16 55 «zzn» «zzNat0» «zzNat1» «zzNat2» «zzNat3» «zzNat4» «zzNat5» «zzNat6» … (the rest restates the numerics in Lean)

theorem Numerics.zzSum17.sum (k n zzNat0 zzNat1 zzNat2 zzNat3 zzNat4 zzNat5) : zzSum17 k n zzNat0 zzNat1 zzNat2 zzNat3 zzNat4 zzNat5 = ∑ i ∈ Finset.range n, zzCase17 k i zzNat0 zzNat1 zzNat2 zzNat3 zzNat4 zzNat5 :=
  by_kernel% zzSteps (zzSum17 k · zzNat0 zzNat1 zzNat2 zzNat3 zzNat4 zzNat5) (zzCase17 k · zzNat0 zzNat1 zzNat2 zzNat3 zzNat4 zzNat5) (fun n => by_unfolding% none zzSum17.eq_def k n zzNat0 zzNat1 zzNat2 zzNat3 zzNat4 zzNat5) n

-- Left out here: 15 repetitive declarations (zzEvery56Test, same, sum, …, same).

theorem Numerics.zzSum22.sum (k n zzNat0 zzNat1 zzReal0 zzReal1 zzReal2 zzReal3 zzReal4) : zzSum22 k n zzNat0 zzNat1 zzReal0 zzReal1 zzReal2 zzReal3 zzReal4 = ∑ i ∈ Finset.range n, zzCase22 k i zzNat0 zzNat1 zzReal0 zzReal1 zzReal2 zzReal3 zzReal4 :=
  by_kernel% zzSteps (zzSum22 k · zzNat0 zzNat1 zzReal0 zzReal1 zzReal2 zzReal3 zzReal4) (zzCase22 k · zzNat0 zzNat1 zzReal0 zzReal1 zzReal2 zzReal3 zzReal4) (fun n => by_unfolding% none zzSum22.eq_def k n zzNat0 zzNat1 zzReal0 zzReal1 zzReal2 zzReal3 zzReal4) n

-- Left out here: 22 repetitive declarations (zzEvery98Test, same, zzEvery102Test, …, wmul_def).

theorem Numerics.zBound_def : Numerics.«zBound» = (0.725005898868554287 : ℝ) :=
  by_kernel% Eq.refl (Numerics.«zBound»)

theorem Numerics.side_def : Numerics.«side» = (1 : ℕ) :=
  by_kernel% Eq.refl (Numerics.«side»)

-- Left out here: 358 repetitive declarations (crF_def, crLit_def, crPack_def, …, hFind_def).

theorem Numerics.hUnit_def : Numerics.«hUnit» = (68 : ℕ) :=
  by_kernel% Eq.refl (Numerics.«hUnit»)

theorem Numerics.hTrend_def : Numerics.«hTrend» = (7456 : ℕ) :=
  by_kernel% Eq.refl (Numerics.«hTrend»)

-- Left out here: 161 repetitive declarations (hShare, hShare_def, hBias, …, zVerdict_def).

theorem Facts.crEps (h : Facts) : ((0.000000000000000000000000001 : ℝ) ≤ Numerics.«crEps») :=
  by_unfolding% none h.1

-- Left out here: 11 repetitive declarations (crChecked, cTables, cStats, …, cColumn).

theorem Facts.cLift (h : Facts) : (Numerics.«cLift» < (16777216 : ℕ)) :=
  by_unfolding% none h.2.2.2.2.2.2.2.2.2.2.2.2.1

-- Left out here: 24 repetitive declarations (cLevel, cLower, cUpper, …, eParameters).

theorem Facts.zPositive (h : Facts) : (((0 : ℕ) < Numerics.«zOmega») ∧ ((0 : ℝ) < Numerics.«betC»)) :=
  by_unfolding% none h.2.2.2.2.2.2.2.2.2.2.2.2.2.2.2.2.2.2.2.2.2.2.2.2.2.2.2.2.2.2.2.2.2.2.2.2.2.1

theorem Facts.passes (h : Facts) : (1 : ℝ) / 10 ^ 9 < Chance.law.real {d | Passes d} :=
  by_unfolding% none h.2.2.2.2.2.2.2.2.2.2.2.2.2.2.2.2.2.2.2.2.2.2.2.2.2.2.2.2.2.2.2.2.2.2.2.2.2.2.1

namespace Numerics
theorem sadd_eq (a b : ℕ) : sadd a b = min (a + b) (2 ^ 64 - 1) := by simp only [sadd_def]; /-> ⊢ 18446744073709551615 - (18446744073709551615 - a - b) = min (a + b) (2 ^ 64 - 1) -/ omega
theorem wsub_lt (a b : ℕ) : wsub a b < 2 ^ 64 := by simp only [wsub_def]; /-> ⊢ 18446744073709551615 - zzAdd2 (18446744073709551615 - a) b < 2 ^ 64 -/ omega
theorem wadd_lt (a b : ℕ) : wadd a b < 2 ^ 64 := by simp only [wadd_def]; /-> ⊢ 18446744073709551615 - wsub (18446744073709551615 - a) b < 2 ^ 64 -/ omega
theorem wsub_eq {a b : ℕ} (ha : a < 2 ^ 64) (hb : b < 2 ^ 64) : wsub a b = (a + 2 ^ 64 - b) % 2 ^ 64 := by
  simp only [wsub_def, zzAdd2_def, zzAdd1_def]; /-> ⊢ (18446744073709551615 - if b ≤ 18446744073709551615 - (18446744073709551615 - a) then 18446744073709551615 - (18446744073709551615 - (18446744073709551615 - a) - b) else b - (18446744073709551615 - (18446744073709551615 - a)) - 1) = (a + 2 ^ 64 - b) % 2 ^ 64 -/ split_ifs <;> omega
theorem wadd_eq {a b : ℕ} (ha : a < 2 ^ 64) (hb : b < 2 ^ 64) : wadd a b = (a + b) % 2 ^ 64 := by
  simp only [wadd_def]; /-> ⊢ 18446744073709551615 - wsub (18446744073709551615 - a) b = (a + b) % 2 ^ 64 -/ rw [wsub_eq] <;> omega
theorem wadd_of_lt {a b : ℕ} (h : a + b < 2 ^ 64) : wadd a b = a + b := by rw [wadd_eq] <;> omega
theorem wsub_of_le {a b : ℕ} (h : b ≤ a) (ha : a < 2 ^ 64) : wsub a b = a - b := by rw [wsub_eq] <;> omega
theorem wadd_val (a b : ZMod (2 ^ 64)) : wadd a.val b.val = (a + b).val := by rw [wadd_eq a.val_lt b.val_lt, ZMod.val_add]
theorem wsub_val (a b : ZMod (2 ^ 64)) : wsub a.val b.val = (a - b).val := by
  have := sub_add_cancel a b ▸ ZMod.val_add (a - b) b
  --> this : a.val = ((a - b).val + b.val) % 2 ^ 64
  have := (a - b).val_lt
  --> this : (a - b).val < 2 ^ 64
  have := b.val_lt
  --> this : b.val < 2 ^ 64
  rw [wsub_eq] <;> omega
end Numerics

namespace Numerics
theorem wmul_lt (a b : ℕ) : wmul a b < 2 ^ 64 := by
  rw [wmul_def, zzMul_def]; exact wadd_lt _ _
theorem zzSplit (a : ZMod (2 ^ 64)) : ∃ h l : ZMod (2 ^ 64), a.val / wadd 0 4294967296 = h.val ∧ a.val % 4294967296 = l.val ∧
    h.val < 4294967296 ∧ l.val < 4294967296 ∧ a = 4294967296 * h + l := by
  have := a.val_lt
  --> this : a.val < 2 ^ 64
  refine ⟨(a.val / 4294967296 : ℕ), (a.val % 4294967296 : ℕ), ?_⟩
  --> ⊢ a.val / wadd 0 4294967296 = (↑(a.val / 4294967296)).val ∧ a.val % 4294967296 = (↑(a.val % 4294967296)).val ∧ (↑(a.val / 4294967296)).val < 4294967296 ∧ (↑(a.val % 4294967296)).val < 4294967296 ∧ a = 4294967296 * ↑(a.val / 4294967296) + ↑(a.val % 4294967296)
  rw [wadd_of_lt (by omega), ZMod.val_natCast, ZMod.val_natCast, zero_add]
  --> ⊢ a.val / 4294967296 = a.val / 4294967296 % 2 ^ 64 ∧ a.val % 4294967296 = a.val % 4294967296 % 2 ^ 64 ∧ a.val / 4294967296 % 2 ^ 64 < 4294967296 ∧ a.val % 4294967296 % 2 ^ 64 < 4294967296 ∧ …
  refine ⟨by omega, by omega, by omega, by omega, ?_⟩
  --> ⊢ a = 4294967296 * ↑(a.val / 4294967296) + ↑(a.val % 4294967296)
  rw [← Nat.cast_ofNat (R := ZMod _), ← Nat.cast_mul, ← Nat.cast_add, Nat.div_add_mod, ZMod.natCast_zmod_val]
theorem zzTwice_val (p y : ZMod (2 ^ 64)) (d : ℕ) : zzTwice p.val (y + y).val y.val 0 d d d d d d d d d d d d d d d d d d d d = (2 * p).val := by
  simp only [zzTwice_def, Nat.zero_mod, wadd_of_lt (a := y.val) (b := 0) y.val_lt, add_zero, wadd_val, wsub_val]
  --> ⊢ (y + y - (y + y) + (p + (y + y) - (y + y)) + (p + (y + y) - (y + y))).val = (2 * p).val
  exact congrArg _ (by ring)
theorem zzHalf_val (a b : ZMod (2 ^ 64)) (hb : b.val < 4294967296) (d : ℕ) : zzHalf a.val b.val d d d d d d d d d d = (b * a).val := by
  obtain ⟨h, l, eh, el, hh, hl, e⟩ := zzSplit a
  --> h l : ZMod (2 ^ 64);  eh : a.val / wadd 0 4294967296 = h.val;  el : a.val % 4294967296 = l.val
  --> hh : h.val < 4294967296;  hl : l.val < 4294967296;  e : a = 4294967296 * h + l
  have m {x : ZMod (2 ^ 64)} (hx : x.val < 4294967296) : zzLow x.val b.val = (x * b).val := by
    simp only [zzLow_def, Nat.mod_eq_of_lt hx, Nat.mod_eq_of_lt hb]
    --> ⊢ x.val * b.val = (x * b).val
    exact (ZMod.val_mul_of_lt (by have := Nat.mul_lt_mul'' hx hb; omega)).symm
  rw [zzHalf_def]
  simp only [zzTwice_val, Nat.zero_mod, Nat.zero_div, wadd_of_lt (a := b.val) (b := 0) b.val_lt, add_zero, Nat.mod_eq_of_lt hb, eh, el, m hh, m hl, wadd_val, wsub_val, add_sub_cancel_right, sub_self, zero_add]
  --> ⊢ (2 * (2 * (2 * (2 * (2 * (2 * (2 * (2 * (2 * (2 * (2 * (2 * (2 * (2 * (2 * (2 * (2 * (2 * (2 * (2 * (2 * (2 * (2 * (2 * (2 * (2 * (2 * (2 * (2 * (2 * (2 * (2 * (h * b)))))))))))))))))))))))))))))))) + l * b).val = (b * a).val
  rw [e]; /-> ⊢ … = (b * (4294967296 * h + l)).val -/ exact congrArg _ (by ring)
theorem wmul_val (a b : ZMod (2 ^ 64)) : wmul a.val b.val = (a * b).val := by
  obtain ⟨h, l, eh, el, hh, hl, e⟩ := zzSplit a
  --> h l : ZMod (2 ^ 64);  eh : a.val / wadd 0 4294967296 = h.val;  el : a.val % 4294967296 = l.val
  --> hh : h.val < 4294967296;  hl : l.val < 4294967296;  e : a = 4294967296 * h + l
  rw [wmul_def, zzMul_def]
  simp only [zzTwice_val, Nat.zero_mod, Nat.zero_div, wadd_of_lt (a := b.val) (b := 0) b.val_lt, add_zero, eh, el, zzHalf_val _ _ hh, zzHalf_val _ _ hl, wadd_val, wsub_val, add_sub_cancel_right, sub_self, zero_add]
  --> ⊢ (2 * (2 * (2 * (2 * (2 * (2 * (2 * (2 * (2 * (2 * (2 * (2 * (2 * (2 * (2 * (2 * (2 * (2 * (2 * (2 * (2 * (2 * (2 * (2 * (2 * (2 * (2 * (2 * (2 * (2 * (2 * (2 * (h * b)))))))))))))))))))))))))))))))) + l * b).val = (a * b).val
  rw [e]; /-> ⊢ … = ((4294967296 * h + l) * b).val -/ exact congrArg _ (by ring)
theorem wmul_eq {a b : ℕ} (ha : a < 2 ^ 64) (hb : b < 2 ^ 64) : wmul a b = a * b % 2 ^ 64 := by
  simpa only [ZMod.val_mul, ZMod.val_cast_of_lt ha, ZMod.val_cast_of_lt hb] using wmul_val a b
end Numerics

end

section -- CP.Defs


/-! Shared definitions.  Keep this file tiny and stable: everything imports it. -/

namespace CP
open Problem

/-- Generator of the contact process acting on functions of finite sets. -/
noncomputable def gen (f : Finset Site → ℝ) (A : Finset Site) : ℝ :=
  ∑ x ∈ A, ((f (A.erase x) - f A) + ∑ y ∈ neighbours x, (f (insert y A) - f A))

/-- Extinction probability. -/
noncomputable def ext (A : Finset Site) : ℝ := 1 - ⨅ n : ℕ, alive n A

/-- Generator of the `q`-thinned process (each particle deleted with probability `q`).
All rates are nonnegative for `0 ≤ q ≤ 1/4`, and `genQ 0 = gen`. -/
noncomputable def genQ (q : ℝ) (f : Finset Site → ℝ) (B : Finset Site) : ℝ :=
  ∑ x ∈ B, ((1 - 4 * q) * (f (B.erase x) - f B) + ∑ y ∈ neighbours x,
    if y ∈ B then
      (q * (2 - 3 * q) / (1 - q)) * (f (B.erase x) - f B)
        + (q ^ 2 / (1 - q)) * (f ((B.erase x).erase y) - f B)
    else
      (1 - q) * (f (insert y B) - f B) + q * (f (insert y (B.erase x)) - f B))

/-- Average of `f` over the `q`-thinnings of `A`.  `gen (thin q f) = thin q (genQ q f)`. -/
noncomputable def thin (q : ℝ) (f : Finset Site → ℝ) (A : Finset Site) : ℝ :=
  ∑ B ∈ A.powerset, q ^ (A.card - B.card) * (1 - q) ^ B.card * f B

/-- Extinction probability of the thinned process: `thin q (extQ q) = ext`. -/
noncomputable def extQ (q : ℝ) : Finset Site → ℝ := thin (-q / (1 - q)) ext

/-- Invariance under translations and the eight symmetries of the square. -/
structure Invariant (u : Finset Site → ℝ) : Prop where
  shift : ∀ (A : Finset Site) (v : Site), u (A.image (· + v)) = u A
  swap : ∀ A : Finset Site, u (A.image Prod.swap) = u A
  flip : ∀ A : Finset Site, u (A.image fun p => (-p.1, p.2)) = u A

end CP

end

section -- CP.Core


/-! Basic facts about the generators `gen`, `genQ` and the extinction probability `ext`. -/

namespace CP
open Problem Finset Filter Topology

namespace Core

/-! ### Neighbours and lattice symmetries -/

theorem mem_neighbours {x y : Site} : y ∈ neighbours x ↔
    (y.1 = x.1 + 1 ∧ y.2 = x.2) ∨ (y.1 = x.1 - 1 ∧ y.2 = x.2) ∨
      (y.1 = x.1 ∧ y.2 = x.2 + 1) ∨ (y.1 = x.1 ∧ y.2 = x.2 - 1) := by
  simp [neighbours, Prod.ext_iff]

theorem neighbours_comm {x y : Site} : y ∈ neighbours x ↔ x ∈ neighbours y := by
  rw [mem_neighbours, mem_neighbours]
  --> ⊢ y.1 = x.1 + 1 ∧ y.2 = x.2 ∨ y.1 = x.1 - 1 ∧ y.2 = x.2 ∨ y.1 = x.1 ∧ y.2 = x.2 + 1 ∨ y.1 = x.1 ∧ y.2 = x.2 - 1 ↔ x.1 = y.1 + 1 ∧ x.2 = y.2 ∨ x.1 = y.1 - 1 ∧ x.2 = y.2 ∨ x.1 = y.1 ∧ x.2 = y.2 + 1 ∨ x.1 = y.1 ∧ x.2 = y.2 - 1
  constructor <;> rintro (⟨h, k⟩ | ⟨h, k⟩ | ⟨h, k⟩ | ⟨h, k⟩) <;> simp [h, k]

theorem ne_of_mem_neighbours {x y : Site} (h : y ∈ neighbours x) : y ≠ x := by
  rintro rfl
  --> h : y ∈ neighbours y  ⊢ False
  rw [mem_neighbours] at h
  --> h : y.1 = y.1 + 1 ∧ y.2 = y.2 ∨ y.1 = y.1 - 1 ∧ y.2 = y.2 ∨ y.1 = y.1 ∧ y.2 = y.2 + 1 ∨ y.1 = y.1 ∧ y.2 = y.2 - 1
  omega

theorem sum_neighbours {M : Type*} [AddCommMonoid M] (x : Site) (g : Site → M) :
    ∑ y ∈ neighbours x, g y
      = g (x + (1, 0)) + g (x - (1, 0)) + g (x + (0, 1)) + g (x - (0, 1)) := by
  rw [neighbours, sum_insert, sum_insert, sum_insert, sum_singleton, add_assoc, add_assoc] <;>
    simp [sub_eq_add_neg]

theorem card_neighbours (x : Site) : (neighbours x).card = 4 := by
  rw [card_eq_sum_ones, sum_neighbours]

/-- Automorphisms of the lattice. -/
structure IsAut (e : Site → Site) : Prop where
  inj : Function.Injective e
  adj : ∀ x y, y ∈ neighbours x → e y ∈ neighbours (e x)

theorem IsAut.neighbours_eq {e : Site → Site} (he : IsAut e) (x : Site) :
    neighbours (e x) = (neighbours x).image e := by
  refine (eq_of_subset_of_card_le (image_subset_iff.2 (he.adj x)) ?_).symm
  --> ⊢ #(neighbours (e x)) ≤ #(image e (neighbours x))
  rw [card_image_of_injective _ he.inj, card_neighbours, card_neighbours]

theorem isAut_shift (v : Site) : IsAut (· + v) := by
  refine ⟨add_left_injective v, fun x y => ?_⟩
  --> x y : Site  ⊢ y ∈ neighbours x → y + v ∈ neighbours (x + v)
  rw [mem_neighbours, mem_neighbours]
  --> ⊢ y.1 = x.1 + 1 ∧ y.2 = x.2 ∨ y.1 = x.1 - 1 ∧ y.2 = x.2 ∨ y.1 = x.1 ∧ y.2 = x.2 + 1 ∨ y.1 = x.1 ∧ y.2 = x.2 - 1 → (y + v).1 = (x + v).1 + 1 ∧ (y + v).2 = (x + v).2 ∨ (y + v).1 = (x + v).1 - 1 ∧ (y + v).2 = (x + v).2 ∨ (y + v).1 = (x + v).1 ∧ (y + v).2 = (x + v).2 + 1 ∨ (y + v).1 = (x + v).1 ∧ (y + v).2 = (x + v).2 - 1
  rintro (⟨h, k⟩ | ⟨h, k⟩ | ⟨h, k⟩ | ⟨h, k⟩) <;> simp [h, k, add_right_comm, sub_add_eq_add_sub]

theorem isAut_swap : IsAut Prod.swap := by
  refine ⟨Prod.swap_injective, fun x y => ?_⟩
  --> x y : Site  ⊢ y ∈ neighbours x → Prod.swap y ∈ neighbours (Prod.swap x)
  rw [mem_neighbours, mem_neighbours]
  --> ⊢ y.1 = x.1 + 1 ∧ y.2 = x.2 ∨ y.1 = x.1 - 1 ∧ y.2 = x.2 ∨ y.1 = x.1 ∧ y.2 = x.2 + 1 ∨ y.1 = x.1 ∧ y.2 = x.2 - 1 → (Prod.swap y).1 = (Prod.swap x).1 + 1 ∧ (Prod.swap y).2 = (Prod.swap x).2 ∨ (Prod.swap y).1 = (Prod.swap x).1 - 1 ∧ (Prod.swap y).2 = (Prod.swap x).2 ∨ (Prod.swap y).1 = (Prod.swap x).1 ∧ (Prod.swap y).2 = (Prod.swap x).2 + 1 ∨ (Prod.swap y).1 = (Prod.swap x).1 ∧ (Prod.swap y).2 = (Prod.swap x).2 - 1
  rintro (⟨h, k⟩ | ⟨h, k⟩ | ⟨h, k⟩ | ⟨h, k⟩) <;> simp [h, k]

theorem isAut_flip : IsAut fun p => (-p.1, p.2) := by
  refine ⟨fun x y h => by simpa [Prod.ext_iff] using h, fun x y => ?_⟩
  --> x y : Site  ⊢ y ∈ neighbours x → (-y.1, y.2) ∈ neighbours (-x.1, x.2)
  rw [mem_neighbours, mem_neighbours]
  --> ⊢ y.1 = x.1 + 1 ∧ y.2 = x.2 ∨ y.1 = x.1 - 1 ∧ y.2 = x.2 ∨ y.1 = x.1 ∧ y.2 = x.2 + 1 ∨ y.1 = x.1 ∧ y.2 = x.2 - 1 → (-y.1, y.2).1 = (-x.1, x.2).1 + 1 ∧ (-y.1, y.2).2 = (-x.1, x.2).2 ∨ (-y.1, y.2).1 = (-x.1, x.2).1 - 1 ∧ (-y.1, y.2).2 = (-x.1, x.2).2 ∨ (-y.1, y.2).1 = (-x.1, x.2).1 ∧ (-y.1, y.2).2 = (-x.1, x.2).2 + 1 ∨ (-y.1, y.2).1 = (-x.1, x.2).1 ∧ (-y.1, y.2).2 = (-x.1, x.2).2 - 1
  rintro (⟨h, k⟩ | ⟨h, k⟩ | ⟨h, k⟩ | ⟨h, k⟩) <;> simp [h, k, sub_eq_add_neg, add_comm]

theorem invariant_of_isAut {u : Finset Site → ℝ}
    (h : ∀ e, IsAut e → ∀ A : Finset Site, u (A.image e) = u A) : Invariant u :=
  ⟨fun A v => h _ (isAut_shift v) A, h _ isAut_swap, h _ isAut_flip⟩

/-! ### The generators -/

variable {q : ℝ} {f g : Finset Site → ℝ}

theorem genQ_zero : genQ 0 = gen := by
  funext f A
  --> f : Finset Site → ℝ;  A : Finset Site  ⊢ genQ 0 f A = gen f A
  refine sum_congr rfl fun x _ => congrArg₂ _ (by ring) (sum_congr rfl fun y _ => ?_)
  --> x : Site;  x✝¹ : x ∈ A;  y : Site;  x✝ : y ∈ neighbours x
  --> ⊢ (if y ∈ A then 0 * (2 - 3 * 0) / (1 - 0) * (f (A.erase x) - f A) + 0 ^ 2 / (1 - 0) * (f ((A.erase x).erase y) - f A) else (1 - 0) * (f (insert y A) - f A) + 0 * (f (insert y (A.erase x)) - f A)) = f (insert y A) - f A
  split_ifs with h <;> simp [h]

theorem genQ_empty (q : ℝ) (f : Finset Site → ℝ) : genQ q f ∅ = 0 := sum_empty

theorem genQ_const (q c : ℝ) (A : Finset Site) : genQ q (fun _ => c) A = 0 := by
  simp [genQ]

theorem genQ_add (q : ℝ) (f g : Finset Site → ℝ) (A : Finset Site) :
    genQ q (fun B => f B + g B) A = genQ q f A + genQ q g A := by
  simp only [genQ, ← sum_add_distrib]
  refine sum_congr rfl fun x _ => ?_
  --> x : Site;  x✝ : x ∈ A  ⊢ (long)
  rw [add_add_add_comm, ← sum_add_distrib]
  refine congrArg₂ _ (by ring) (sum_congr rfl fun y _ => ?_)
  --> y : Site;  x✝ : y ∈ neighbours x  ⊢ (long)
  split_ifs <;> ring

theorem genQ_mul (q c : ℝ) (f : Finset Site → ℝ) (A : Finset Site) :
    genQ q (fun B => c * f B) A = c * genQ q f A := by
  simp only [genQ, mul_sum, mul_add, mul_ite, ← mul_sub, mul_left_comm _ c]

theorem genQ_sub (q : ℝ) (f g : Finset Site → ℝ) (A : Finset Site) :
    genQ q (fun B => f B - g B) A = genQ q f A - genQ q g A := by
  simp only [eq_sub_iff_add_eq, ← genQ_add, sub_add_cancel]

theorem genQ_image {e : Site → Site} (he : IsAut e) (q : ℝ) (f : Finset Site → ℝ)
    (A : Finset Site) : genQ q f (A.image e) = genQ q (fun B => f (B.image e)) A := by
  simp only [genQ, sum_image he.inj.injOn, he.neighbours_eq, image_erase he.inj, image_insert,
    he.inj.mem_finset_image]

theorem invariant_genQ (q : ℝ) (hf : Invariant f) : Invariant (genQ q f) :=
  ⟨fun A v => by simp only [genQ_image (isAut_shift v), hf.shift],
    fun A => by simp only [genQ_image isAut_swap, hf.swap],
    fun A => by simp only [genQ_image isAut_flip, hf.flip]⟩

theorem tendsto_genQ {v : ℕ → Finset Site → ℝ} (h : ∀ B, Tendsto (v · B) atTop (𝓝 (f B)))
    (q : ℝ) (A : Finset Site) : Tendsto (fun n => genQ q (v n) A) atTop (𝓝 (genQ q f A)) := by
  have k (c : ℝ) (B : Finset Site) := ((h B).sub (h A)).const_mul c
  --> k : ∀ (c : ℝ) (B : Finset Site), Tendsto (fun x => c * (v x B - v x A)) atTop (𝓝 (c * (f B - f A)))
  refine tendsto_finsetSum _ fun x _ => (k _ _).add (tendsto_finsetSum _ fun y _ => ?_)
  --> x : Site;  x✝¹ : x ∈ A;  y : Site;  x✝ : y ∈ neighbours x  ⊢ (long)
  split_ifs <;> exact (k _ _).add (k _ _)

/-- The rates are nonnegative and add up to at most `5 |A|`. -/
theorem genQ_add_nonneg (h0 : 0 ≤ q) (h1 : q ≤ 1 / 4) (hf : ∀ B, 0 ≤ f B) (A : Finset Site) :
    0 ≤ genQ q f A + 5 * A.card * f A := by
  have k {c : ℝ} (hc : 0 ≤ c) (B : Finset Site) : c * -f A ≤ c * (f B - f A) :=
    mul_le_mul_of_nonneg_left (by linarith [hf B]) hc
  have hq : 0 < 1 - q := by linarith
  have hA := mul_nonneg h0 (hf A)
  --> hA : 0 ≤ q * f A
  have hA' := mul_le_mul_of_nonneg_right h1 (hf A)
  --> hA' : q * f A ≤ 1 / 4 * f A
  have : ∑ x ∈ A, (-f A + ∑ y ∈ neighbours x, -f A) ≤ genQ q f A := by
    refine sum_le_sum fun x _ => add_le_add (le_trans (by linarith) (k (by linarith) _))
      (sum_le_sum fun y _ => ?_)
    --> x : Site;  x✝¹ : x ∈ A;  y : Site;  x✝ : y ∈ neighbours x
    --> ⊢ -f A ≤ if y ∈ A then q * (2 - 3 * q) / (1 - q) * (f (A.erase x) - f A) + q ^ 2 / (1 - q) * (f ((A.erase x).erase y) - f A) else (1 - q) * (f (insert y A) - f A) + q * (f (insert y (A.erase x)) - f A)
    split_ifs
    --> h✝ : y ∈ A
    --> ⊢ -f A ≤ q * (2 - 3 * q) / (1 - q) * (f (A.erase x) - f A) + q ^ 2 / (1 - q) * (f ((A.erase x).erase y) - f A)
    · refine le_trans ?_ (add_le_add (k (div_nonneg (mul_nonneg h0 (by linarith)) hq.le) _)
        (k (by positivity) _))
      --> ⊢ -f A ≤ q * (2 - 3 * q) / (1 - q) * -f A + q ^ 2 / (1 - q) * -f A
      rw [← add_mul, ← add_div, show q * (2 - 3 * q) + q ^ 2 = 2 * q * (1 - q) by ring,
        mul_div_cancel_right₀ _ hq.ne']
      --> ⊢ -f A ≤ 2 * q * -f A
      linarith
    --> h✝ : y ∉ A  ⊢ -f A ≤ (1 - q) * (f (insert y A) - f A) + q * (f (insert y (A.erase x)) - f A)
    · exact le_trans (by linarith) (add_le_add (k hq.le _) (k h0 _))
  simp only [sum_const, card_neighbours, nsmul_eq_mul, Nat.cast_ofNat] at this
  --> this : ↑(#A) * (-f A + 4 * -f A) ≤ genQ q f A
  linarith

theorem genQ_mono (h0 : 0 ≤ q) (h1 : q ≤ 1 / 4) (h : ∀ B, f B ≤ g B) (A : Finset Site) :
    genQ q f A + 5 * A.card * f A ≤ genQ q g A + 5 * A.card * g A := by
  have := genQ_add_nonneg h0 h1 (fun B => sub_nonneg.2 (h B)) A
  --> this : 0 ≤ genQ q (fun B => g B - f B) A + 5 * ↑(#A) * (g A - f A)
  rw [genQ_sub] at this
  --> this : 0 ≤ genQ q g A - genQ q f A + 5 * ↑(#A) * (g A - f A)
  linarith

/-- Maximum principle: if `g` touches `f` from above at `A`. -/
theorem genQ_touch (h0 : 0 ≤ q) (h1 : q ≤ 1 / 4) (h : ∀ B, f B ≤ g B) {A : Finset Site}
    (hA : f A = g A) : genQ q f A ≤ genQ q g A := by
  simpa [hA] using genQ_mono h0 h1 h A

theorem gen_empty (f : Finset Site → ℝ) : gen f ∅ = 0 := sum_empty

theorem gen_const (c : ℝ) (A : Finset Site) : gen (fun _ => c) A = 0 := genQ_zero ▸ genQ_const ..

theorem gen_add (f g : Finset Site → ℝ) (A : Finset Site) :
    gen (fun B => f B + g B) A = gen f A + gen g A := genQ_zero ▸ genQ_add ..

theorem gen_sub (f g : Finset Site → ℝ) (A : Finset Site) :
    gen (fun B => f B - g B) A = gen f A - gen g A := genQ_zero ▸ genQ_sub ..

theorem gen_mul (c : ℝ) (f : Finset Site → ℝ) (A : Finset Site) :
    gen (fun B => c * f B) A = c * gen f A := genQ_zero ▸ genQ_mul ..

theorem gen_mono (h : ∀ B, f B ≤ g B) (A : Finset Site) :
    gen f A + 5 * A.card * f A ≤ gen g A + 5 * A.card * g A :=
  genQ_zero ▸ genQ_mono le_rfl (by norm_num) h A

theorem gen_touch (h : ∀ B, f B ≤ g B) {A : Finset Site} (hA : f A = g A) : gen f A ≤ gen g A :=
  genQ_zero ▸ genQ_touch le_rfl (by norm_num) h hA

theorem gen_eq (f : Finset Site → ℝ) (A : Finset Site) : gen f A
    = ∑ x ∈ A, (f (A.erase x) + ∑ y ∈ neighbours x, f (insert y A)) - 5 * A.card * f A := by
  simp only [gen, sum_add_distrib, sum_sub_distrib, sum_const, card_neighbours, nsmul_eq_mul]
  --> ⊢ ∑ x ∈ A, f (A.erase x) - ↑(#A) * f A + (∑ x ∈ A, ∑ x ∈ neighbours x, f (insert x A) - ↑(#A) * (↑4 * f A)) = ∑ x ∈ A, f (A.erase x) + ∑ x ∈ A, ∑ x ∈ neighbours x, f (insert x A) - 5 * ↑(#A) * f A
  ring

theorem rate_pos {A : Finset Site} (h : A.Nonempty) : (0 : ℝ) < 5 * A.card := by
  have := h.card_pos
  --> this : 0 < #A
  positivity

/-! ### `alive` -/

theorem alive_empty (n : ℕ) : alive n ∅ = 0 := by
  cases n <;> simp [alive]

theorem alive_zero {A : Finset Site} (h : A.Nonempty) : alive 0 A = 1 := if_neg h.ne_empty

theorem alive_succ (n : ℕ) {A : Finset Site} (h : A.Nonempty) :
    alive (n + 1) A = (gen (alive n) A + 5 * A.card * alive n A) / (5 * A.card) := by
  rw [gen_eq, sub_add_cancel, alive, if_neg h.ne_empty]

theorem le_alive (h1 : ∀ A, f A ≤ 1) (he : f ∅ ≤ 0) (hg : ∀ A, A.Nonempty → 0 ≤ gen f A) (n : ℕ)
    (A : Finset Site) : f A ≤ alive n A := by
  induction n generalizing A <;> rcases A.eq_empty_or_nonempty with rfl | h
  --> ⊢ f ∅ ≤ alive 0 ∅
  · rwa [alive_empty]
  --> h : A.Nonempty  ⊢ f A ≤ alive 0 A
  · exact alive_zero h ▸ h1 A
  --> a✝ : ∀ (A : Finset Site), f A ≤ alive n✝ A  ⊢ f ∅ ≤ alive (n✝ + 1) ∅
  · rwa [alive_empty]
  --> a✝ : ∀ (A : Finset Site), f A ≤ alive n✝ A;  h : A.Nonempty  ⊢ f A ≤ alive (n✝ + 1) A
  · rename_i n ih
    --> ih : ∀ (A : Finset Site), f A ≤ alive n A  ⊢ f A ≤ alive (n + 1) A
    rw [alive_succ n h, le_div_iff₀ (rate_pos h)]
    --> ⊢ f A * (5 * ↑(#A)) ≤ gen (alive n) A + 5 * ↑(#A) * alive n A
    linarith [gen_mono ih A, hg A h]

theorem alive_nonneg (n : ℕ) (A : Finset Site) : 0 ≤ alive n A :=
  le_alive (f := fun _ => 0) (fun _ => zero_le_one) le_rfl (fun A _ => (gen_const 0 A).ge) n A

theorem alive_zero_le (A : Finset Site) : alive 0 A ≤ 1 := by
  rw [alive]
  --> ⊢ (if A = ∅ then 0 else 1) ≤ 1
  split_ifs <;> norm_num

theorem alive_succ_le (n : ℕ) (A : Finset Site) : alive (n + 1) A ≤ alive n A := by
  induction n generalizing A <;> rcases A.eq_empty_or_nonempty with rfl | h
  --> ⊢ alive (0 + 1) ∅ ≤ alive 0 ∅
  · rw [alive_empty, alive_empty]
  --> h : A.Nonempty  ⊢ alive (0 + 1) A ≤ alive 0 A
  · rw [alive_succ 0 h, div_le_iff₀ (rate_pos h)]
    --> ⊢ gen (alive 0) A + 5 * ↑(#A) * alive 0 A ≤ alive 0 A * (5 * ↑(#A))
    refine (gen_mono alive_zero_le A).trans_eq ?_
    --> ⊢ gen (fun B => 1) A + 5 * ↑(#A) * 1 = alive 0 A * (5 * ↑(#A))
    rw [gen_const, alive_zero h]
    --> ⊢ 0 + 5 * ↑(#A) * 1 = 1 * (5 * ↑(#A))
    ring
  --> a✝ : ∀ (A : Finset Site), alive (n✝ + 1) A ≤ alive n✝ A  ⊢ alive (n✝ + 1 + 1) ∅ ≤ alive (n✝ + 1) ∅
  · rw [alive_empty, alive_empty]
  --> a✝ : ∀ (A : Finset Site), alive (n✝ + 1) A ≤ alive n✝ A;  h : A.Nonempty
  --> ⊢ alive (n✝ + 1 + 1) A ≤ alive (n✝ + 1) A
  · rename_i n ih
    --> ih : ∀ (A : Finset Site), alive (n + 1) A ≤ alive n A  ⊢ alive (n + 1 + 1) A ≤ alive (n + 1) A
    rw [alive_succ (n + 1) h]
    --> ⊢ (gen (alive (n + 1)) A + 5 * ↑(#A) * alive (n + 1) A) / (5 * ↑(#A)) ≤ alive (n + 1) A
    exact (div_le_div_of_nonneg_right (gen_mono ih A) (rate_pos h).le).trans (alive_succ n h).ge

theorem alive_image {e : Site → Site} (he : IsAut e) (n : ℕ) (A : Finset Site) :
    alive n (A.image e) = alive n A := by
  induction n generalizing A with
  --> ⊢ alive 0 (image e A) = alive 0 A
  | zero => simp [alive]
  | succ n ih =>
    --> ih : ∀ (A : Finset Site), alive n (image e A) = alive n A
    --> ⊢ alive (n + 1) (image e A) = alive (n + 1) A
    rcases A.eq_empty_or_nonempty with rfl | h
    --> ⊢ alive (n + 1) (image e ∅) = alive (n + 1) ∅
    · rfl
    --> h : A.Nonempty
    simp only [alive_succ n h, alive_succ n (h.image e), ← genQ_zero, genQ_image he, ih,
      card_image_of_injective _ he.inj]

theorem tendsto_alive (A : Finset Site) : Tendsto (fun n => 1 - alive n A) atTop (𝓝 (ext A)) :=
  (tendsto_atTop_ciInf (antitone_nat_of_succ_le fun n => alive_succ_le n A)
    ⟨0, Set.forall_mem_range.2 fun n => alive_nonneg n A⟩).const_sub 1

theorem one_sub_alive_le_ext (n : ℕ) (A : Finset Site) : 1 - alive n A ≤ ext A :=
  sub_le_sub_left (ciInf_le ⟨0, Set.forall_mem_range.2 fun n => alive_nonneg n A⟩ n) 1

end Core

open CP.Core

/-! ### The extinction probability -/

theorem value_eq_ext : value = 1 - ext {(0, 0)} := (sub_sub_cancel ..).symm

theorem ext_nonneg (A : Finset Site) : 0 ≤ ext A :=
  (sub_nonneg.2 (alive_zero_le A)).trans (one_sub_alive_le_ext 0 A)

theorem ext_le_one (A : Finset Site) : ext A ≤ 1 :=
  sub_le_self _ (le_ciInf fun n => alive_nonneg n A)

theorem ext_empty : ext ∅ = 1 := by simp [CP.ext, alive_empty]

theorem gen_ext (A : Finset Site) : gen ext A = 0 := by
  rcases A.eq_empty_or_nonempty with rfl | h
  --> ⊢ gen ext ∅ = 0
  · exact gen_empty _
  --> h : A.Nonempty
  have h1 := tendsto_genQ tendsto_alive 0 A
  --> h1 : Tendsto (fun n => genQ 0 (fun B => 1 - alive n B) A) atTop (𝓝 (genQ 0 ext A))
  have h2 := (((tendsto_alive A).comp (tendsto_add_atTop_nat 1)).sub (tendsto_alive A)).mul_const
    (5 * A.card : ℝ)
  --> h2 : Tendsto (fun x => (((fun n => 1 - alive n A) ∘ fun a => a + 1) x - (1 - alive x A)) * (5 * ↑(#A))) atTop (𝓝 ((ext A - ext A) * (5 * ↑(#A))))
  rw [genQ_zero] at h1
  --> h1 : Tendsto (fun n => gen (fun B => 1 - alive n B) A) atTop (𝓝 (gen ext A))
  rw [sub_self, zero_mul] at h2
  --> h2 : Tendsto (fun x => (((fun n => 1 - alive n A) ∘ fun a => a + 1) x - (1 - alive x A)) * (5 * ↑(#A))) atTop (𝓝 0)
  refine tendsto_nhds_unique h1 (h2.congr fun n => ?_)
  --> n : ℕ
  --> ⊢ (((fun n => 1 - alive n A) ∘ fun a => a + 1) n - (1 - alive n A)) * (5 * ↑(#A)) = gen (fun B => 1 - alive n B) A
  have := (eq_div_iff (rate_pos h).ne').1 (alive_succ n h)
  --> this : alive (n + 1) A * (5 * ↑(#A)) = gen (alive n) A + 5 * ↑(#A) * alive n A
  rw [gen_sub, gen_const, Function.comp_apply]
  --> ⊢ (1 - alive (n + 1) A - (1 - alive n A)) * (5 * ↑(#A)) = 0 - gen (alive n) A
  linarith

theorem invariant_ext : Invariant ext :=
  invariant_of_isAut fun e he A => by simp only [CP.ext, alive_image he]

/-- `ext` is the least nonnegative supersolution. -/
theorem ext_le {f : Finset Site → ℝ} (h0 : ∀ A, 0 ≤ f A) (he : 1 ≤ f ∅)
    (hg : ∀ A, A.Nonempty → gen f A ≤ 0) (A : Finset Site) : ext A ≤ f A := by
  refine le_of_tendsto' (tendsto_alive A) fun n => sub_le_comm.1 ?_
  --> n : ℕ  ⊢ 1 - f A ≤ alive n A
  refine le_alive (f := fun B => 1 - f B) (fun B => sub_le_self _ (h0 B)) (sub_nonpos.2 he)
    (fun B hB => ?_) n A
  --> B : Finset Site;  hB : B.Nonempty  ⊢ 0 ≤ gen (fun B => 1 - f B) B
  rw [gen_sub, gen_const]
  --> ⊢ 0 ≤ 0 - gen f B
  exact sub_nonneg.2 (hg B hB)

theorem ext_antitone : Antitone CP.ext := by
  let g (A : Finset Site) : ℝ := A.powerset.inf' A.powerset_nonempty CP.ext
  have le {A B : Finset Site} (h : B ⊆ A) : g A ≤ ext B := inf'_le _ (mem_powerset.2 h)
  refine fun B A h => le_trans (ext_le (fun A => le_inf' _ _ fun B _ => ext_nonneg B)
    (by simp [ext_empty]) (fun A _ => ?_) A) (le h)
  --> B A✝ : Finset Site;  h : B ⊆ A✝;  A : Finset Site;  x✝ : A.Nonempty
  --> ⊢ gen (fun A => A.powerset.inf' ⋯ ext) A ≤ 0
  obtain ⟨B, hB, (e : g A = _)⟩ := exists_mem_eq_inf' A.powerset_nonempty CP.ext
  --> h : B✝ ⊆ A✝;  hB : B ∈ A.powerset;  e : g A = ext B
  rw [mem_powerset] at hB
  --> hB : B ⊆ A
  change gen g A ≤ 0
  rw [← gen_ext B, gen, ← sum_sdiff hB, e]
  --> ⊢ ∑ x ∈ A \ B, (g (A.erase x) - ext B + ∑ y ∈ neighbours x, (g (insert y A) - ext B)) + ∑ x ∈ B, (g (A.erase x) - ext B + ∑ y ∈ neighbours x, (g (insert y A) - ext B)) ≤ gen ext B
  refine add_le_of_nonpos_of_le (sum_nonpos fun x hx => ?_) (sum_le_sum fun x _ => ?_)
  --> x : Site;  hx : x ∈ A \ B  ⊢ g (A.erase x) - ext B + ∑ y ∈ neighbours x, (g (insert y A) - ext B) ≤ 0
  · exact add_nonpos (sub_nonpos.2 (le (subset_erase.2 ⟨hB, (mem_sdiff.1 hx).2⟩)))
      (sum_nonpos fun y _ => sub_nonpos.2 (le (hB.trans (subset_insert y A))))
  --> x : Site;  x✝ : x ∈ B
  --> ⊢ g (A.erase x) - ext B + … ≤ ext (B.erase x) - ext B + ∑ y ∈ neighbours x, (ext (insert y B) - ext B)
  · exact add_le_add (sub_le_sub_right (le (erase_subset_erase x hB)) _)
      (sum_le_sum fun y _ => sub_le_sub_right (le (insert_subset_insert y hB)) _)

theorem pow_le_ext (A : Finset Site) : (1 / 5) ^ A.card ≤ ext A := by
  induction A using Finset.eraseInduction with | _ A ih
  --> ih : ∀ s ∈ A, (1 / 5) ^ #(A.erase s) ≤ ext (A.erase s)
  rcases A.eq_empty_or_nonempty with rfl | h
  --> ih : ∀ s ∈ ∅, (1 / 5) ^ #(∅.erase s) ≤ ext (∅.erase s)  ⊢ (1 / 5) ^ #∅ ≤ ext ∅
  · simp [ext_empty]
  --> h : A.Nonempty
  have e := gen_ext A
  --> e : gen ext A = 0
  rw [gen_eq, sub_eq_zero] at e
  --> e : ∑ x ∈ A, (ext (A.erase x) + ∑ y ∈ neighbours x, ext (insert y A)) = 5 * ↑(#A) * ext A
  refine le_of_mul_le_mul_left (le_trans ?_ ((card_nsmul_le_sum _ _ (5 * (1 / 5) ^ A.card)
    fun x hx => ?_).trans e.le)) (rate_pos h)
  --> ⊢ 5 * ↑(#A) * (1 / 5) ^ #A ≤ #A • (5 * (1 / 5) ^ #A)
  · rw [nsmul_eq_mul]
    --> ⊢ 5 * ↑(#A) * (1 / 5) ^ #A ≤ ↑(#A) * (5 * (1 / 5) ^ #A)
    linarith
  --> x : Site;  hx : x ∈ A  ⊢ 5 * (1 / 5) ^ #A ≤ ext (A.erase x) + ∑ y ∈ neighbours x, ext (insert y A)
  · refine le_add_of_le_of_nonneg (le_trans ?_ (ih x hx)) (sum_nonneg fun _ _ => ext_nonneg _)
    --> ⊢ 5 * (1 / 5) ^ #A ≤ (1 / 5) ^ #(A.erase x)
    rw [← card_erase_add_one hx, pow_succ]
    --> ⊢ 5 * ((1 / 5) ^ #(A.erase x) * (1 / 5)) ≤ (1 / 5) ^ #(A.erase x)
    linarith

/-- A subsolution that is small on large sets lies below `ext`. -/
theorem le_ext {f : Finset Site → ℝ} (h1 : ∀ A, f A ≤ 1) (hg : ∀ A, A.Nonempty → 0 ≤ gen f A)
    (hs : ∀ δ > 0, ∃ K : ℕ, ∀ A : Finset Site, K ≤ A.card → f A ≤ δ) (A : Finset Site) :
    f A ≤ ext A := by
  by_contra! hA
  --> hA : ext A < f A  ⊢ False
  obtain ⟨s, le, least⟩ : ∃ s, (∀ B, f B - ext B ≤ s) ∧ ∀ t, (∀ B, f B - ext B ≤ t) → s ≤ t :=
    ⟨⨆ B, f B - ext B, le_ciSup ⟨1, Set.forall_mem_range.2 fun B =>
      (sub_le_self _ (ext_nonneg B)).trans (h1 B)⟩, fun _ => ciSup_le⟩
  have s0 : 0 < s := (sub_pos.2 hA).trans_le (le A)
  have key := ext_le (f := fun B => s⁻¹ * (s - (f B - ext B)))
    (fun B => mul_nonneg (inv_nonneg.2 s0.le) (sub_nonneg.2 (le B)))
    (by rw [le_inv_mul_iff₀ s0, ext_empty]; linarith [h1 ∅]) fun B hB => by
      --> B : Finset Site;  hB : B.Nonempty  ⊢ gen (fun B => s⁻¹ * (s - (f B - ext B))) B ≤ 0
      rw [gen_mul, gen_sub, gen_sub, gen_const, gen_ext, inv_mul_le_iff₀ s0]
      --> ⊢ 0 - (gen f B - 0) ≤ s * 0
      linarith [hg B hB]
  --> key : ∀ (A : Finset Site), ext A ≤ s⁻¹ * (s - (f A - ext A))
  obtain ⟨K, hK⟩ := hs (s / 2) (half_pos s0)
  --> K : ℕ;  hK : ∀ (A : Finset Site), K ≤ #A → f A ≤ s / 2
  refine (least (max (s / 2) (s - s * (1 / 5) ^ K)) fun B => ?_).not_gt
    (max_lt (half_lt_self s0) (sub_lt_self _ (by positivity)))
  --> B : Finset Site  ⊢ f B - ext B ≤ max (s / 2) (s - s * (1 / 5) ^ K)
  rcases le_total K B.card with h | h
  --> h : K ≤ #B
  · exact le_max_of_le_left ((sub_le_self _ (ext_nonneg B)).trans (hK B h))
  --> h : #B ≤ K
  · have := ((pow_le_pow_of_le_one (by norm_num) (by norm_num) h).trans (pow_le_ext B)).trans (key B)
    --> this : (1 / 5) ^ K ≤ s⁻¹ * (s - (f B - ext B))
    exact le_max_of_le_right (le_sub_comm.1 ((le_inv_mul_iff₀ s0).1 this))

end CP

end

section -- CP.Local


/-! Sums of local functions over the lattice: flows, flips, and the isoperimetric inequality. -/

namespace CP.Local
open Problem Finset CP.Core

variable {A : Finset Site} {L : List Site} {z : Site}

def chi (A : Finset Site) (z : Site) : ℕ := if z ∈ A then 1 else 0

theorem chi_lt (A : Finset Site) (z : Site) : chi A z < 2 := by
  unfold chi
  --> ⊢ (if z ∈ A then 1 else 0) < 2
  split_ifs <;> omega

def pack (c : Site → ℕ) : List Site → ℕ
  | [] => 0
  | p :: L => c p + 2 * pack c L

/-- The pattern of `A` in the window `z + L`, with the first cell as the lowest bit. -/
def code (A : Finset Site) (L : List Site) (z : Site) : ℕ := pack (fun p => chi A (z + p)) L

/-- The positions at which the window meets `A`. -/
def anchors (A : Finset Site) (L : List Site) : Finset Site := image₂ (· - ·) A L.toFinset

theorem mem_anchors : z ∈ anchors A L ↔ ∃ p ∈ L, z + p ∈ A := by
  simp only [anchors, mem_image₂, List.mem_toFinset, sub_eq_iff_eq_add]
  --> ⊢ (∃ a ∈ A, ∃ b ∈ L, a = z + b) ↔ ∃ p ∈ L, z + p ∈ A
  exact ⟨fun ⟨_, a, p, h, e⟩ => ⟨p, h, e ▸ a⟩, fun ⟨p, h, a⟩ => ⟨_, a, p, h, rfl⟩⟩

theorem code_eq_zero : code A L z = 0 ↔ z ∉ anchors A L := by
  rw [mem_anchors, code]
  --> ⊢ pack (fun p => chi A (z + p)) L = 0 ↔ ¬∃ p ∈ L, z + p ∈ A
  induction L with
  --> ⊢ pack (fun p => chi A (z + p)) [] = 0 ↔ ¬∃ p ∈ [], z + p ∈ A
  | nil => simp [pack]
  | cons p L ih =>
    --> p : Site;  ih : pack (fun p => chi A (z + p)) L = 0 ↔ ¬∃ p ∈ L, z + p ∈ A
    --> ⊢ pack (fun p => chi A (z + p)) (p :: L) = 0 ↔ ¬∃ p_1 ∈ p :: L, z + p_1 ∈ A
    rw [pack, Nat.add_eq_zero_iff, mul_eq_zero, ih]
    --> ⊢ chi A (z + p) = 0 ∧ (2 = 0 ∨ ¬∃ p ∈ L, z + p ∈ A) ↔ ¬∃ p_1 ∈ p :: L, z + p_1 ∈ A
    simp [chi]

theorem code_shift (e : Site) : code A (L.map (· - e)) z = code A L (z - e) := by
  unfold code
  --> ⊢ pack (fun p => chi A (z + p)) (List.map (fun x => x - e) L) = pack (fun p => chi A (z - e + p)) L
  induction L with
  --> ⊢ pack (fun p => chi A (z + p)) (List.map (fun x => x - e) []) = pack (fun p => chi A (z - e + p)) []
  | nil => rfl
  --> p : Site
  --> ih : pack (fun p => chi A (z + p)) (List.map (fun x => x - e) L) = pack (fun p => chi A (z - e + p)) L
  --> ⊢ pack (fun p => chi A (z + p)) (List.map (fun x => x - e) (p :: L)) = pack (fun p => chi A (z - e + p)) (p :: L)
  | cons p L ih => rw [List.map_cons, pack, pack, ih, add_sub, add_sub_right_comm]

/-- The sum of a table over all positions of a window. -/
def total (T : ℕ → ℕ) (L : List Site) (A : Finset Site) : ℕ := ∑ z ∈ anchors A L, T (code A L z)

theorem total_empty (T : ℕ → ℕ) : total T L ∅ = 0 := by simp [total, anchors]

theorem total_eq_sum {T : ℕ → ℕ} (h : T 0 = 0) {S : Finset Site} (hS : anchors A L ⊆ S) :
    total T L A = ∑ z ∈ S, T (code A L z) :=
  sum_subset hS fun _ _ hz => by rw [code_eq_zero.2 hz, h]

theorem hasSum_code (g : ℕ → ℝ) (h : g 0 = 0) (L : List Site) (A : Finset Site) :
    HasSum (fun z => g (code A L z)) (∑ z ∈ anchors A L, g (code A L z)) :=
  hasSum_sum_of_ne_finset_zero fun _ hz => by rw [code_eq_zero.2 hz, h]

theorem hasSum_total {T : ℕ → ℕ} (h : T 0 = 0) (L : List Site) (A : Finset Site) :
    HasSum (fun z => (T (code A L z) : ℝ)) (total T L A) := by
  simpa [total] using hasSum_code (fun s => T s) (by simp [h]) L A

theorem hasSum_shift {f : Site → ℝ} {a : ℝ} (h : HasSum f a) (e : Site) :
    HasSum (fun z => f (z - e)) a := (Equiv.subRight e).hasSum_iff.2 h

theorem hasSum_flow (g : ℕ → ℝ) (L : List Site) (e : Site) (A : Finset Site) :
    HasSum (fun z => g (code A L z) - g (code A (L.map (· - e)) z)) 0 := by
  have h := hasSum_code (g · - g 0) (sub_self _) L A
  --> h : HasSum (fun z => g (code A L z) - g 0) (∑ z ∈ anchors A L, (g (code A L z) - g 0))
  simpa only [code_shift, sub_self, sub_sub_sub_cancel_right] using h.sub (hasSum_shift h e)

def toggle (A : Finset Site) (z : Site) : Finset Site := if z ∈ A then A.erase z else insert z A

def rate (c : Site → ℕ) : ℕ :=
  c (0, 0) + (1 - c (0, 0)) * (c (1, 0) + c (-1, 0) + c (0, 1) + c (0, -1))

theorem hasSum_gen (f : Finset Site → ℝ) (A : Finset Site) :
    HasSum (fun z => rate (fun p => chi A (z + p)) * (f (toggle A z) - f A)) (gen f A) := by
  have h (g : Site → ℝ) : HasSum (fun z => chi A z * g z) (∑ x ∈ A, g x) := by
    rw [sum_congr rfl (g := fun z => chi A z * g z) fun _ h => by simp [chi, h]]
    --> ⊢ HasSum (fun z => ↑(chi A z) * g z) (∑ z ∈ A, ↑(chi A z) * g z)
    exact hasSum_sum_of_ne_finset_zero fun _ h => by simp [chi, h]
  have b (e : Site) := hasSum_shift (h fun x => f (insert (x + e) A) - f A) e
  --> b : ∀ (e : Site), HasSum (fun z => ↑(chi A (z - e)) * (f (insert (z - e + e) A) - f A)) (∑ x ∈ A, (f (insert (x + e) A) - f A))
  have s := (h fun x => f (A.erase x) - f A).add
    ((((b (1, 0)).add (b (-(1, 0)))).add (b (0, 1))).add (b (-(0, 1))))
  simp only [sub_add_cancel, ← sum_add_distrib] at s
  simp only [gen, sum_neighbours]
  --> ⊢ HasSum … (∑ x ∈ A, (f (A.erase x) - f A + (f (insert (x + (1, 0)) A) - f A + (f (insert (x - (1, 0)) A) - f A) + (f (insert (x + (0, 1)) A) - f A) + (f (insert (x - (0, 1)) A) - f A))))
  refine s.congr_fun fun z => ?_
  --> z : Site
  --> ⊢ … = ↑(chi A z) * (f (A.erase z) - f A) + (↑(chi A (z - (1, 0))) * (f (insert z A) - f A) + ↑(chi A (z - -(1, 0))) * (f (insert z A) - f A) + ↑(chi A (z - (0, 1))) * (f (insert z A) - f A) + ↑(chi A (z - -(0, 1))) * (f (insert z A) - f A))
  have c : chi A z = _ := chi.eq_1 A z
  --> c : chi A z = if z ∈ A then 1 else 0
  simp only [rate, Prod.mk_zero_zero, add_zero, toggle, c]
  --> ⊢ ↑((if z ∈ A then 1 else 0) + (1 - if z ∈ A then 1 else 0) * (chi A (z + (1, 0)) + chi A (z + (-1, 0)) + chi A (z + (0, 1)) + chi A (z + (0, -1)))) * (f (if z ∈ A then A.erase z else insert z A) - f A) = ↑(if z ∈ A then 1 else 0) * (f (A.erase z) - f A) + …
  split_ifs with m <;> simp [sub_eq_add_neg, m]
  --> m : z ∉ A
  --> ⊢ (↑(chi A (z + (1, 0))) + ↑(chi A (z + (-1, 0))) + ↑(chi A (z + (0, 1))) + ↑(chi A (z + (0, -1)))) * (f (insert z A) + -f A) = ↑(chi A (z + (-1, 0))) * (f (insert z A) + -f A) + ↑(chi A (z + (1, 0))) * (f (insert z A) + -f A) + ↑(chi A (z + (0, -1))) * (f (insert z A) + -f A) + ↑(chi A (z + (0, 1))) * (f (insert z A) + -f A)
  ring

/-- The part of `total` from the windows that contain the origin. -/
def near (T : ℕ → ℕ) (L : List Site) (c : Site → ℕ) : ℕ :=
  (L.map fun p => T (pack c (L.map (· - p)))).sum

def toggled (c : Site → ℕ) (p : Site) : ℕ := if p = (0, 0) then 1 - c p else c p

theorem toggled_chi : toggled (fun p => chi A (z + p)) = fun p => chi (toggle A z) (z + p) := by
  ext p
  --> p : Site  ⊢ toggled (fun p => chi A (z + p)) p = chi (toggle A z) (z + p)
  by_cases h : z ∈ A <;> by_cases e : p = 0 <;> simp [toggled, toggle, chi, Prod.mk_zero_zero, h, e]

theorem total_toggle {T : ℕ → ℕ} (h : T 0 = 0) (hL : L.Nodup) (A : Finset Site) (z : Site) :
    (total T L (toggle A z) : ℝ) = total T L A
      + (near T L (toggled fun p => chi A (z + p)) - near T L fun p => chi A (z + p)) := by
  have n (B) : near T L (fun p => chi B (z + p)) = ∑ y ∈ L.toFinset.image (z - ·), T (code B L y) := by
    rw [sum_image sub_right_injective.injOn, List.sum_toFinset _ hL]
    --> ⊢ (near T L fun p => chi B (z + p)) = (List.map (fun x => T (code B L (z - x))) L).sum
    simp only [← code_shift]
    --> ⊢ (near T L fun p => chi B (z + p)) = (List.map (fun x => T (code B (List.map (fun x_1 => x_1 - x) L) z)) L).sum
    rfl
  rw [← sub_eq_iff_eq_add', toggled_chi, n, n, Nat.cast_sum, Nat.cast_sum, ← sum_sub_distrib]
  --> ⊢ ↑(total T L (toggle A z)) - ↑(total T L A) = ∑ x ∈ image (fun x => z - x) L.toFinset, (↑(T (code (toggle A z) L x)) - ↑(T (code A L x)))
  refine ((hasSum_total h L _).sub (hasSum_total h L A)).unique
    (hasSum_sum_of_ne_finset_zero fun y hy => ?_)
  --> y : Site;  hy : y ∉ image (fun x => z - x) L.toFinset
  --> ⊢ ↑(T (code (toggle A z) L y)) - ↑(T (code A L y)) = 0
  suffices ∀ M : List Site, (∀ p ∈ M, y + p ≠ z) → code (toggle A z) M y = code A M y by
    --> this : ∀ (M : List Site), (∀ p ∈ M, y + p ≠ z) → code (toggle A z) M y = code A M y
    rw [this L fun p hp e => hy (mem_image.2 ⟨p, by simpa, by simp [← e]⟩), sub_self]
  intro M hM
  --> M : List Site;  hM : ∀ p ∈ M, y + p ≠ z
  unfold code
  --> ⊢ pack (fun p => chi (toggle A z) (y + p)) M = pack (fun p => chi A (y + p)) M
  induction M with
  --> hM : ∀ p ∈ [], y + p ≠ z
  --> ⊢ pack (fun p => chi (toggle A z) (y + p)) [] = pack (fun p => chi A (y + p)) []
  | nil => rfl
  | cons p M ih =>
    --> p : Site
    --> ih : (∀ p ∈ M, y + p ≠ z) → pack (fun p => chi (toggle A z) (y + p)) M = pack (fun p => chi A (y + p)) M
    --> hM : ∀ p_1 ∈ p :: M, y + p_1 ≠ z
    --> ⊢ pack (fun p => chi (toggle A z) (y + p)) (p :: M) = pack (fun p => chi A (y + p)) (p :: M)
    rw [List.forall_mem_cons] at hM
    --> hM : y + p ≠ z ∧ ∀ x ∈ M, y + x ≠ z
    rw [pack, pack, ih hM.2, toggle]
    --> ⊢ chi (if z ∈ A then A.erase z else insert z A) (y + p) + 2 * pack (fun p => chi A (y + p)) M = chi A (y + p) + 2 * pack (fun p => chi A (y + p)) M
    split_ifs <;> simp [chi, hM.1]

theorem hasSum_ends (S S' : List Site) (A : Finset Site) :
    HasSum (fun z => if code A S z ≠ 0 ∧ code A S' z = 0 then (1 : ℝ) else 0)
      #(anchors A S \ anchors A S') := by
  simp only [Ne, code_eq_zero, not_not, ← mem_sdiff]
  --> ⊢ HasSum (fun z => if z ∈ anchors A S \ anchors A S' then 1 else 0) ↑(#(anchors A S \ anchors A S'))
  generalize anchors A S \ anchors A S' = s
  --> s : Finset Site  ⊢ HasSum (fun z => if z ∈ s then 1 else 0) ↑(#s)
  simpa using (hasSum_sum_of_ne_finset_zero (s := s) (by simp) :
    HasSum (fun z => if z ∈ s then (1 : ℝ) else 0) _)

/-- Each line in direction `e` on which `Q` meets `A` has a first position where `S` does. -/
theorem lines_le {Q S S' : List Site} (π ρ : Site →+ ℤ) (e : Site) (t : ℤ)
    (h : π e = 0 ∧ 0 < ρ e ∧ (∀ p ∈ Q, ∃ r ∈ S, π r + t = π p) ∧ ∀ p ∈ S', p + e ∈ S)
    (A : Finset Site) : (#((anchors A Q).image π) : ℝ) ≤ #(anchors A S \ anchors A S') := by
  obtain ⟨h1, h2, h3, h4⟩ := h
  --> h1 : π e = 0;  h2 : 0 < ρ e;  h3 : ∀ p ∈ Q, ∃ r ∈ S, π r + t = π p;  h4 : ∀ p ∈ S', p + e ∈ S
  refine Nat.cast_le.2 (le_trans (card_le_card (image_subset_iff.2 fun z hz => ?_))
    (card_image_le (f := (π · - t))))
  --> z : Site;  hz : z ∈ anchors A Q  ⊢ π z ∈ image (fun x => π x - t) (anchors A S \ anchors A S')
  obtain ⟨p, hp, a⟩ := mem_anchors.1 hz
  --> p : Site;  hp : p ∈ Q;  a : z + p ∈ A
  obtain ⟨r, hr, b⟩ := h3 p hp
  --> r : Site;  hr : r ∈ S;  b : π r + t = π p
  obtain ⟨y, hy, m⟩ := exists_min_image {y ∈ anchors A S | π y - t = π z} ρ
    ⟨z + p - r, mem_filter.2 ⟨mem_anchors.2 ⟨r, hr, by simpa⟩, by rw [map_sub, map_add]; /-> ⊢ π z + π p - π r - t = π z -/ omega⟩⟩
  --> y : Site;  hy : y ∈ {y ∈ anchors A S | π y - t = π z}
  --> m : ∀ x' ∈ {y ∈ anchors A S | π y - t = π z}, ρ y ≤ ρ x'
  rw [mem_filter] at hy
  --> hy : y ∈ anchors A S ∧ π y - t = π z
  refine mem_image.2 ⟨y, mem_sdiff.2 ⟨hy.1, fun c => ?_⟩, hy.2⟩
  --> c : y ∈ anchors A S'  ⊢ False
  obtain ⟨s, hs, a⟩ := mem_anchors.1 c
  --> s : Site;  hs : s ∈ S';  a : y + s ∈ A
  have := m (y - e) (mem_filter.2 ⟨mem_anchors.2 ⟨_, h4 s hs, by simpa⟩, by rw [map_sub]; /-> ⊢ π y - π e - t = π z -/ omega⟩)
  --> this : ρ y ≤ ρ (y - e)
  rw [map_sub] at this
  --> this : ρ y ≤ ρ y - ρ e
  omega

theorem card_le_lines (E : Finset Site) :
    (#E : ℝ) ≤ #(E.image (AddMonoidHom.fst ℤ ℤ)) * #(E.image (AddMonoidHom.snd ℤ ℤ)) := by
  rw [← Nat.cast_mul, ← card_product]
  --> ⊢ ↑(#E) ≤ ↑(#(image (⇑(AddMonoidHom.fst ℤ ℤ)) E ×ˢ image (⇑(AddMonoidHom.snd ℤ ℤ)) E))
  exact Nat.cast_le.2 (card_le_card subset_product)

/-- Collects the rewards `μ c` of patterns that are known to occur somewhere. -/
theorem sum_le_of_occurs {f : Site → ℝ} {a : ℝ} (h : HasSum f a) {n : ℕ} {μ : ℕ → ℝ}
    {w : ℕ → Site → ℕ} (h0 : ∀ c < n, 0 ≤ μ c) (hw : ∀ c, ∃ z, w c z = 1)
    (hf : ∀ z, ∑ c ∈ range n, μ c * w c z ≤ f z) : ∑ c ∈ range n, μ c ≤ a := by
  choose y hy using hw
  --> y : ℕ → Site;  hy : ∀ (c : ℕ), w c (y c) = 1
  have p (z c) (hc : c ∈ range n) : 0 ≤ μ c * w c z :=
    mul_nonneg (h0 c (mem_range.1 hc)) (Nat.cast_nonneg _)
  refine le_trans ?_ ((sum_le_sum fun z _ => hf z).trans
    (sum_le_hasSum ((range n).image y) (fun z _ => (sum_nonneg (p z)).trans (hf z)) h))
  --> ⊢ ∑ c ∈ range n, μ c ≤ ∑ i ∈ image y (range n), ∑ c ∈ range n, μ c * ↑(w c i)
  rw [sum_comm]
  --> ⊢ ∑ c ∈ range n, μ c ≤ ∑ y_1 ∈ range n, ∑ x ∈ image y (range n), μ y_1 * ↑(w y_1 x)
  exact sum_le_sum fun c hc => le_trans (by simp [hy])
    (single_le_sum (f := fun z => μ c * w c z) (fun z _ => p z c hc) (mem_image_of_mem y hc))

theorem gen_sum {ι : Type*} (s : Finset ι) (f : ι → Finset Site → ℝ) (A : Finset Site) :
    gen (fun B => ∑ k ∈ s, f k B) A = ∑ k ∈ s, gen (f k) A := by
  induction s using cons_induction with
  --> ⊢ gen (fun B => ∑ k ∈ ∅, f k B) A = ∑ k ∈ ∅, gen (f k) A
  | empty => simp [gen_const]
  --> k : ι;  h : k ∉ s;  ih : gen (fun B => ∑ k ∈ s, f k B) A = ∑ k ∈ s, gen (f k) A
  --> ⊢ gen (fun B => ∑ k ∈ cons k s h, f k B) A = ∑ k ∈ cons k s h, gen (f k) A
  | cons k s h ih => simp only [sum_cons, gen_add, ih]

theorem mul_exp_le {θ u v : ℝ} (h0 : 0 ≤ u) (h1 : 1 ≤ θ * u) (h : u ≤ v) :
    v * Real.exp (-θ * v) ≤ u * Real.exp (-θ * u) := by
  rw [show -θ * u = θ * (v - u) + -θ * v by ring, Real.exp_add, ← mul_assoc]
  --> ⊢ v * Real.exp (-θ * v) ≤ u * Real.exp (θ * (v - u)) * Real.exp (-θ * v)
  gcongr
  --> ⊢ v ≤ u * Real.exp (θ * (v - u))
  nlinarith [Real.add_one_le_exp (θ * (v - u))]

end CP.Local

end

section -- CP.Bet


/-! A program logic for randomised computations, which hides all measure theory.

`Bet S c X Q` says: `X d` reads finitely many numbers `randint d j _` and parts `part d j` with
`j ∈ S`, and a gambler who starts with capital `c` and makes fair bets on them can make sure that
`Q (X d) c'` holds for his final capital `c'`.  (A program must not use one `j` for both a
`randint` and a `part`.)  `Bet.sound` is Ville's inequality. -/

namespace CP
open Chance Finset MeasureTheory ProbabilityTheory

variable {α β : Type} {Q : α → ℝ → Prop} {R : β → ℝ → Prop} {X : Draw → α} {c c' : ℝ}

namespace Prob

abbrev Key := List ℕ × ℕ

def slot (k : Key) : ℕ := k.1.headD k.2

noncomputable def rand (d : Draw) (k : Key) (n : ℕ) : ℕ := ⌊(n : ℝ) * d k⌋₊ % n

variable {S T : Set Key}

theorem measurable_rand {k : Key} (h : k ∈ S) (n r : ℕ) :
    MeasurableSet[cylinderEvents S] {d : Draw | rand d k n = r} :=
  ((measurable_from_nat (f := … (left out)
    (measurable_cylinderEvent_apply (X := fun _ => unitInterval) h) (measurableSet_singleton r)

theorem law_rand (k : Key) {n r : ℕ} (h : r < n) : law.real {d | rand d k n = r} = 1 / n := by
  obtain ⟨l, j⟩ := k
  --> l : List ℕ;  j : ℕ  ⊢ law.real {d | rand d (l, j) n = r} = 1 / ↑n
  induction l with
  --> ⊢ law.real {d | rand d ([], j) n = r} = 1 / ↑n
  | nil => exact law_randint j h
  | cons i l ih =>
    --> i : ℕ;  ih : law.real {d | rand d (l, j) n = r} = 1 / ↑n
    --> ⊢ law.real {d | rand d (i :: l, j) n = r} = 1 / ↑n
    exact ((law_part i).measureReal_preimage
      (cylinderEvents_le_pi _ (measurable_rand (Set.mem_univ (l, j)) n r)).nullMeasurableSet).trans ih

inductive Game (Q : α → ℝ → Prop) : Set Key → ℝ → (Draw → α) → Prop
  | ret {S a c c'} : Q a c' → c' ≤ c → Game Q S c fun _ => a
  | draw {S k c} {n : ℕ} (X : ℕ → Draw → α) (c' : ℕ → ℝ) : k ∈ S → 0 < n → ∑ r ∈ range n, c' r ≤ n * c →
      (∀ r < n, Game Q (S \ {k}) (c' r) (X r)) → Game Q S c fun d => X (rand d k n) d

theorem Game.mono (h : Game Q S c X) (hS : S ⊆ T) (hc : c ≤ c') : Game Q T c' X := by
  induction h generalizing T c' with
  --> a✝ : α;  q : Q a✝ c'✝;  le : c'✝ ≤ c✝;  hS : S✝ ⊆ T;  hc : c✝ ≤ c'  ⊢ Game Q T c' fun x => a✝
  | ret q le => exact .ret q (le.trans hc)
  | draw X e hk hn le _ ih =>
    --> k✝ : Key;  n✝ : ℕ;  X : ℕ → Draw → α;  e : ℕ → ℝ;  hk : k✝ ∈ S✝;  hn : 0 < n✝
    --> le : ∑ r ∈ range n✝, e r ≤ ↑n✝ * c✝;  a✝ : ∀ r < n✝, Game Q (S✝ \ {k✝}) (e r) (X r)
    --> ih : ∀ r < n✝, ∀ {c' : ℝ} {T : Set Key}, S✝ \ {k✝} ⊆ T → e r ≤ c' → Game Q T c' (X r);  hS : S✝ ⊆ T
    --> hc : c✝ ≤ c'  ⊢ Game Q T c' fun d => X (rand d k✝ n✝) d
    exact .draw X e (hS hk) hn (le.trans (by gcongr)) fun r hr =>
      ih r hr (fun _ m => ⟨hS m.1, m.2⟩) le_rfl

theorem Game.bind (h : Game Q S c X) (Y : α → Draw → β) {a : ℝ} (ha : 0 ≤ a) (b : ℝ) (hS : S ⊆ T)
    (hY : ∀ x c, Q x c → Game R (T \ S) (a * c + b) (Y x)) :
    Game R T (a * c + b) fun d => Y (X d) d := by
  induction h generalizing T with
  --> a✝ : α;  q : Q a✝ c'✝;  le : c'✝ ≤ c✝;  hS : S✝ ⊆ T
  --> hY : ∀ (x : α) (c : ℝ), Q x c → Game R (T \ S✝) (a * c + b) (Y x)
  --> ⊢ Game R T (a * c✝ + b) fun d => Y ((fun x => a✝) d) d
  | ret q le => exact (hY _ _ q).mono (fun _ m => m.1) (by gcongr)
  | draw X e hk hn le _ ih =>
    --> k✝ : Key;  n✝ : ℕ;  X : ℕ → Draw → α;  e : ℕ → ℝ;  hk : k✝ ∈ S✝;  hn : 0 < n✝
    --> le : ∑ r ∈ range n✝, e r ≤ ↑n✝ * c✝;  a✝ : ∀ r < n✝, Game Q (S✝ \ {k✝}) (e r) (X r)
    --> ih : ∀ r < n✝, ∀ {T : Set Key}, S✝ \ {k✝} ⊆ T → (∀ (x : α) (c : ℝ), Q x c → Game R (T \ (S✝ \ {k✝})) (a * c + b) (Y x)) → Game R T (a * e r + b) fun d => Y (X r d) d
    --> hS : S✝ ⊆ T;  hY : ∀ (x : α) (c : ℝ), Q x c → Game R (T \ S✝) (a * c + b) (Y x)
    --> ⊢ Game R T (a * c✝ + b) fun d => Y ((fun d => X (rand d k✝ n✝) d) d) d
    refine .draw (fun r d => Y (X r d) d) (fun r => a * e r + b) (hS hk) hn ?_ fun r hr =>
      ih r hr (fun _ m => ⟨hS m.1, m.2⟩) fun x c q => (hY x c q).mono ?_ le_rfl
    --> ⊢ ∑ r ∈ range n✝, (a * e r + b) ≤ ↑n✝ * (a * c✝ + b)
    · rw [sum_add_distrib, ← mul_sum, sum_const, card_range, nsmul_eq_mul]
      --> ⊢ a * ∑ i ∈ range n✝, e i + ↑n✝ * b ≤ ↑n✝ * (a * c✝ + b)
      linarith [mul_le_mul_of_nonneg_left le ha]
    --> r : ℕ;  hr : r < n✝;  x : α;  q : Q x c  ⊢ T \ S✝ ⊆ (T \ {k✝}) \ (S✝ \ {k✝})
    · exact fun _ m => ⟨⟨m.1, fun e => m.2 (e ▸ hk)⟩, fun e => m.2 e.1⟩

theorem Game.part (h : Game Q S c X) (i : ℕ) (hS : ∀ k ∈ S, (i :: k.1, k.2) ∈ T) :
    Game Q T c fun d => X (part d i) := by
  induction h generalizing T with
  --> ⊢ Game Q T c✝ fun d => (fun x => a✝) (Chance.part d i)
  | ret q le => exact .ret q le
  | draw X e hk hn le _ ih =>
    --> k✝ : Key;  X : ℕ → Draw → α;  e : ℕ → ℝ;  hk : k✝ ∈ S✝;  hn : 0 < n✝
    --> le : ∑ r ∈ range n✝, e r ≤ ↑n✝ * c✝;  a✝ : ∀ r < n✝, Game Q (S✝ \ {k✝}) (e r) (X r)
    --> ⊢ Game Q T c✝ fun d => (fun d => X (rand d k✝ n✝) d) (Chance.part d i)
    exact .draw (fun r d => X r (Chance.part d i)) e (hS _ hk) hn le fun r hr =>
      ih r hr fun l m => ⟨hS l m.1, by simpa [Prod.ext_iff] using m.2⟩

theorem Game.always (h : Game Q S c X) (d : Draw) : ∃ c', Q (X d) c' := by
  induction h with
  --> a✝¹ : α;  q : Q a✝¹ c'✝;  a✝ : c'✝ ≤ c✝  ⊢ ∃ c', Q ((fun x => a✝¹) d) c'
  | ret q => exact ⟨_, q⟩
  --> k✝ : Key;  n✝ : ℕ;  X : ℕ → Draw → α;  e : ℕ → ℝ;  hk : k✝ ∈ S✝;  hn : 0 < n✝
  --> le : ∑ r ∈ range n✝, e r ≤ ↑n✝ * c✝;  a✝ : ∀ r < n✝, Game Q (S✝ \ {k✝}) (e r) (X r)
  --> ih : ∀ r < n✝, ∃ c', Q (X r d) c'  ⊢ ∃ c', Q ((fun d => X (rand d k✝ n✝) d) d) c'
  | draw X e hk hn le _ ih => exact ih _ (Nat.mod_lt _ hn)

theorem Game.sound (h : Game Q S c X) {P : α → Prop} (hQ : ∀ x c, Q x c → 0 ≤ c ∧ (P x → 1 ≤ c)) :
    MeasurableSet[cylinderEvents S] {d | P (X d)} ∧ law.real {d | P (X d)} ≤ c := by
  induction h with
  | @ret S x c c' q le =>
    --> x : α;  c' : ℝ;  q : Q x c';  le : c' ≤ c
    --> ⊢ MeasurableSet {d | P ((fun x_1 => x) d)} ∧ law.real {d | P ((fun x_1 => x) d)} ≤ c
    refine ⟨.const _, le_trans ?_ le⟩
    --> ⊢ law.real {d | P ((fun x_1 => x) d)} ≤ c'
    by_cases p : P x
    --> p : P x
    · simpa [p] using (hQ _ _ q).2 p
    --> p : ¬P x
    · simpa [p] using (hQ _ _ q).1
  | @draw S k c n X e hk hn le _ ih =>
    --> k : Key;  n : ℕ;  X : ℕ → Draw → α;  e : ℕ → ℝ;  hk : k ∈ S;  hn : 0 < n
    --> le : ∑ r ∈ range n, e r ≤ ↑n * c;  a✝ : ∀ r < n, Game Q (S \ {k}) (e r) (X r)
    --> ih : ∀ r < n, MeasurableSet {d | P (X r d)} ∧ law.real {d | P (X r d)} ≤ e r
    --> ⊢ MeasurableSet {d | P ((fun d => X (rand d k n) d) d)} ∧ law.real {d | P ((fun d => X (rand d k n) d) d)} ≤ c
    have eq : {d | P (X (rand d k n) d)} = ⋃ r ∈ range n, {d | rand d k n = r} ∩ {d | P (X r d)} := by
      ext d
      --> d : Draw
      --> ⊢ d ∈ {d | P (X (rand d k n) d)} ↔ d ∈ ⋃ r ∈ range n, {d | rand d k n = r} ∩ {d | P (X r d)}
      simp [show rand d k n < n from Nat.mod_lt _ hn]
    have ind := (Indep_iff ..).1 (indep_iSup_of_disjoint (μ := law)
      (fun k => (measurable_pi_apply k).comap_le)
      (iIndepFun_infinitePi (X := … (left out)
      (Set.disjoint_sdiff_right (s := {k}) (t := S)))
    --> ind : ∀ (t1 t2 : Set Draw), MeasurableSet t1 → MeasurableSet t2 → law (t1 ∩ t2) = law t1 * law t2
    simp only [← mem_range] at ih
    --> ih : ∀ r ∈ range n, MeasurableSet {d | P (X r d)} ∧ law.real {d | P (X r d)} ≤ e r
    rw [eq]
    --> ⊢ MeasurableSet (⋃ r ∈ range n, {d | rand d k n = r} ∩ {d | P (X r d)}) ∧ law.real (⋃ r ∈ range n, {d | rand d k n = r} ∩ {d | P (X r d)}) ≤ c
    refine ⟨measurableSet_biUnion _ fun r hr => (measurable_rand hk n r).inter
      (cylinderEvents_mono (fun _ m => m.1) _ (ih r hr).1), (measureReal_biUnion_finset_le ..).trans ?_⟩
    --> ⊢ ∑ p ∈ range n, law.real ({d | rand d k n = p} ∩ {d | P (X p d)}) ≤ c
    refine le_trans ?_ ((inv_mul_le_iff₀ (Nat.cast_pos.2 hn)).2 le)
    --> ⊢ ∑ p ∈ range n, law.real ({d | rand d k n = p} ∩ {d | P (X p d)}) ≤ (↑n)⁻¹ * ∑ r ∈ range n, e r
    rw [mul_sum]
    --> ⊢ ∑ p ∈ range n, law.real ({d | rand d k n = p} ∩ {d | P (X p d)}) ≤ ∑ i ∈ range n, (↑n)⁻¹ * e i
    refine sum_le_sum fun r hr => ?_
    --> r : ℕ;  hr : r ∈ range n  ⊢ law.real ({d | rand d k n = r} ∩ {d | P (X r d)}) ≤ (↑n)⁻¹ * e r
    rw [measureReal_def, ind _ _ (measurable_rand (Set.mem_singleton k) n r) (ih r hr).1,
      ENNReal.toReal_mul, ← one_div, ← law_rand k (mem_range.1 hr)]
    --> ⊢ (law {d | rand d k n = r}).toReal * (law {d | P (X r d)}).toReal ≤ law.real {d | rand d k n = r} * e r
    exact mul_le_mul_of_nonneg_left (ih r hr).2 measureReal_nonneg

end Prob

open CP.Prob

def Bet (S : Set ℕ) (c : ℝ) (X : Draw → α) (Q : α → ℝ → Prop) : Prop := Game Q (slot ⁻¹' S) c X

namespace Bet

variable {S T : Set ℕ} {F : Draw → β}

theorem congr {X' : Draw → α} (e : ∀ d, X' d = X d) (h : Bet S c X Q) : Bet S c X' Q := funext e ▸ h

theorem ret {x : α} (h : Q x c) : Bet S c (fun _ => x) Q := Game.ret h le_rfl

theorem mono (h : Bet S c X Q) (hS : S ⊆ T) (hc : c ≤ c') : Bet T c' X Q :=
  Game.mono h (Set.preimage_mono hS) hc

theorem le (h : Bet S c X Q) (hc : c ≤ c') : Bet S c' X Q := h.mono subset_rfl hc

/-- Bet on one random number; `e r` is the capital if it is `r`. -/
theorem randint (j n : ℕ) {Y : ℕ → Draw → α} (hX : ∀ r d, randint d j n = r → X d = Y r d)
    (e : ℕ → ℝ) (hj : j ∈ S) (hn : 0 < n) (fair : ∑ r ∈ range n, e r ≤ n * c)
    (h : ∀ r < n, Bet (S \ {j}) (e r) (Y r) Q) : Bet S c X Q :=
  congr (fun d => hX _ d rfl) (Game.draw (k := ([], j)) Y e hj hn fair fun r hr =>
    Game.mono (h r hr) (fun _ m => ⟨m.1, fun e => m.2 (congrArg slot e)⟩) le_rfl)

/-- Run `X`, playing its strategy with stakes multiplied by `a`, and then `Y` on its result. -/
theorem bind (h : Bet S c X Q) (Y : α → Draw → β) {a : ℝ} (ha : 0 ≤ a) (b : ℝ) (hS : S ⊆ T)
    (hY : ∀ x c, Q x c → Bet (T \ S) (a * c + b) (Y x) R) :
    Bet T (a * c + b) (fun d => Y (X d) d) R :=
  Game.bind h Y ha b (Set.preimage_mono hS) hY

theorem seq (h : Bet S c X Q) (Y : α → Draw → β) (hS : S ⊆ T)
    (hY : ∀ x c, Q x c → Bet (T \ S) c (Y x) R) : Bet T c (fun d => Y (X d) d) R := by
  simpa using h.bind Y zero_le_one 0 hS (by simpa using hY)

theorem affine (h : Bet S c X Q) (f : α → β) {a : ℝ} (ha : 0 ≤ a) (b : ℝ)
    (hf : ∀ x c, Q x c → R (f x) (a * c + b)) : Bet S (a * c + b) (fun d => f (X d)) R :=
  h.bind (fun x _ => f x) ha b subset_rfl fun x c q => ret (hf x c q)

theorem map (h : Bet S c X Q) (f : α → β) (hf : ∀ x c, Q x c → R (f x) c) :
    Bet S c (fun d => f (X d)) R :=
  h.seq (fun x _ => f x) subset_rfl fun x c q => ret (hf x c q)

theorem imp {Q' : α → ℝ → Prop} (h : Bet S c X Q) (hQ : ∀ x c, Q x c → Q' x c) : Bet S c X Q' :=
  h.map id hQ

theorem part (h : Bet S c X Q) (i : ℕ) : Bet {i} c (fun d => X (part d i)) Q :=
  Game.part h i fun _ _ => rfl

theorem always (h : Bet S c X Q) (d : Draw) : ∃ c', Q (X d) c' := Game.always h d

/-- A loop whose round `t` uses index `t`, with invariant `I`. -/
theorem loop (s : ℕ → Draw → α) (step : ℕ → α → Draw → α) (I : ℕ → α → ℝ → Prop) {x : α}
    (s0 : ∀ d, s 0 d = x) (s1 : ∀ t d, s (t + 1) d = step t (s t d) d) (h0 : I 0 x c) (n : ℕ)
    (h : ∀ t < n, ∀ x c, I t x c → Bet {t} c (step t x) (I (t + 1))) : Bet (Set.Iio n) c (s n) (I n) := by
  induction n with
  --> h : ∀ t < 0, ∀ (x : α) (c : ℝ), I t x c → Bet {t} c (step t x) (I (t + 1))
  --> ⊢ Bet (Set.Iio 0) c (s 0) (I 0)
  | zero => exact congr s0 (ret h0)
  | succ n ih =>
    --> ih : (∀ t < n, ∀ (x : α) (c : ℝ), I t x c → Bet {t} c (step t x) (I (t + 1))) → Bet (Set.Iio n) c (s n) (I n)
    --> h : ∀ t < n + 1, ∀ (x : α) (c : ℝ), I t x c → Bet {t} c (step t x) (I (t + 1))
    --> ⊢ Bet (Set.Iio (n + 1)) c (s (n + 1)) (I (n + 1))
    exact congr (s1 n) ((ih fun t ht => h t (ht.trans n.lt_succ_self)).seq _
      (Set.Iio_subset_Iio n.le_succ) fun x c q => (h n n.lt_succ_self x c q).mono (by simp) le_rfl)

theorem sound (h : Bet S c X Q) {P : Draw → Prop} (h0 : ∀ x c, Q x c → 0 ≤ c)
    (h1 : ∀ d c, P d → Q (X d) c → 1 ≤ c) : law.real {d | P d} ≤ c :=
  le_trans (measureReal_mono fun d p c => h1 d c p)
    (Game.sound (P := fun x => ∀ c, Q x c → 1 ≤ c) h fun x c q => ⟨h0 x c q, fun p => p c q⟩).2

end Bet

end CP

end

section -- CP.Est


/-! Nonnegative estimators, importance sampling, and confidence bounds by betting.

Both notions are monotone in the function, with no side conditions: a program may round down, give
up, and consult unverified code, as long as its result is pointwise at most the ideal one. -/

namespace CP
open Chance Finset

/-- `E max(0, X) ≤ m`, where `X d` only needs `randint d j _` or `part d j` for `j ∈ S`. -/
def Est (S : Set ℕ) (X : Draw → ℝ) (m : ℝ) : Prop :=
  ∃ g : Draw → ℝ, (∀ d, max 0 (X d) ≤ g d) ∧ Bet S m g fun y c => 0 ≤ y ∧ y ≤ c

/-- Inverse-CDF sampling with weights `wt` turns the random number `r` into `i`. -/
abbrev Hit (wt : ℕ → ℕ) (i r : ℕ) : Prop := ∑ k ∈ range i, wt k ≤ r ∧ r < ∑ k ∈ range i, wt k + wt i

theorem Hit.lt {wt : ℕ → ℕ} {i r K : ℕ} (h : Hit wt i r) (hr : r < ∑ k ∈ range K, wt k) : i < K :=
  lt_of_not_ge fun c => ((sum_le_sum_of_subset (range_mono c)).trans h.1).not_gt hr

theorem Hit.unique {wt : ℕ → ℕ} {i j r : ℕ} (hi : Hit wt i r) (hj : Hit wt j r) : i = j :=
  (Nat.le_of_lt_succ (hi.lt (sum_range_succ wt j ▸ hj.2))).antisymm
    (Nat.le_of_lt_succ (hj.lt (sum_range_succ wt i ▸ hi.2)))

theorem Hit.sum {wt : ℕ → ℕ} {f g : ℕ → ℝ} (h : ∀ i r, Hit wt i r → f r = g i) (K : ℕ) :
    ∑ r ∈ range (∑ k ∈ range K, wt k), f r = ∑ i ∈ range K, wt i * g i := by
  induction K with
  --> ⊢ ∑ r ∈ range (∑ k ∈ range 0, wt k), f r = ∑ i ∈ range 0, ↑(wt i) * g i
  | zero => rfl
  | succ K ih =>
    --> ih : ∑ r ∈ range (∑ k ∈ range K, wt k), f r = ∑ i ∈ range K, ↑(wt i) * g i
    --> ⊢ ∑ r ∈ range (∑ k ∈ range (K + 1), wt k), f r = ∑ i ∈ range (K + 1), ↑(wt i) * g i
    rw [sum_range_succ, sum_range_add, ih, sum_range_succ, sum_congr rfl fun r hr =>
      h K (_ + r) ⟨Nat.le_add_right .., Nat.add_lt_add_left (mem_range.1 hr) _⟩, sum_const, card_range,
      nsmul_eq_mul]

namespace Est

variable {S T : Set ℕ} {X X' : Draw → ℝ} {m m' : ℝ}

theorem const (h0 : 0 ≤ m) (h : ∀ d, X d ≤ m) : Est S X m :=
  ⟨fun _ => m, fun d => max_le h0 (h d), .ret ⟨h0, le_rfl⟩⟩

theorem of_le_max (h : Est S X m) (le : ∀ d, X' d ≤ max 0 (X d)) : Est S X' m :=
  h.imp fun _ h => ⟨fun d => (max_le (le_max_left ..) (le d)).trans (h.1 d), h.2⟩

theorem of_le (h : Est S X m) (le : ∀ d, X' d ≤ X d) : Est S X' m :=
  h.of_le_max fun d => le_max_of_le_right (le d)

theorem mono (h : Est S X m) (hS : S ⊆ T) (hm : m ≤ m') : Est T X m' :=
  h.imp fun _ h => ⟨h.1, h.2.mono hS hm⟩

theorem le (h : Est S X m) (hm : m ≤ m') : Est S X m' := h.mono subset_rfl hm

/-- Markov's inequality. -/
theorem markov (h : Est S X m) {P : Draw → Prop} (hP : ∀ d, P d → 1 ≤ X d) : law.real {d | P d} ≤ m :=
  h.elim fun _ h => h.2.sound (fun _ _ q => q.1.trans q.2) fun d _ p q =>
    ((le_max_of_le_right (hP d p)).trans (h.1 d)).trans q.2

theorem nonneg (h : Est S X m) : 0 ≤ m := MeasureTheory.measureReal_nonneg.trans (h.markov fun _ => id)

theorem affine (h : Est S X m) {a b : ℝ} (ha : 0 ≤ a) (hb : 0 ≤ b) :
    Est S (fun d => a * max 0 (X d) + b) (a * m + b) := by
  obtain ⟨g, le, h⟩ := h
  --> g : Draw → ℝ;  le : ∀ (d : Draw), max 0 (X d) ≤ g d;  h : Bet S m g fun y c => 0 ≤ y ∧ y ≤ c
  exact ⟨fun d => a * g d + b, fun d => max_le (by have := (le_max_left ..).trans (le d); /-> d : Draw;  this : 0 ≤ g d  ⊢ 0 ≤ (fun d => a * g d + b) d -/ positivity)
    (by dsimp only; grw [le d]), h.affine (a * · + b) ha b fun y c ⟨_, _⟩ => ⟨by positivity, by gcongr⟩⟩

theorem smul (h : Est S X m) {a : ℝ} (ha : 0 ≤ a) : Est S (fun d => a * X d) (a * m) :=
  ((h.affine ha le_rfl).le (add_zero _).le).of_le fun d => by grw [add_zero, ← le_max_right]

theorem part (h : Est S X m) {i : ℕ} (hi : i ∈ T) : Est T (fun d => X (part d i)) m :=
  h.elim fun _ h => ⟨_, fun _ => h.1 _, (h.2.part i).mono (Set.singleton_subset_iff.2 hi) le_rfl⟩

theorem mul (h : Est S X m) (h' : Est (T \ S) X' m') (hS : S ⊆ T) :
    Est T (fun d => max 0 (X d) * max 0 (X' d)) (m * m') := by
  have h0 := h'.nonneg
  --> h0 : 0 ≤ m'
  obtain ⟨g, le, h⟩ := h
  --> g : Draw → ℝ;  le : ∀ (d : Draw), max 0 (X d) ≤ g d;  h : Bet S m g fun y c => 0 ≤ y ∧ y ≤ c
  obtain ⟨g', le', h'⟩ := h'
  --> g' : Draw → ℝ;  le' : ∀ (d : Draw), max 0 (X' d) ≤ g' d
  --> h' : Bet (T \ S) m' g' fun y c => 0 ≤ y ∧ y ≤ c
  refine ⟨fun d => g d * g' d, fun d => ?_,
    (h.bind (fun x d => x * g' d) h0 0 hS fun x c ⟨x0, xc⟩ => ?_).le (by linarith)⟩
  --> d : Draw  ⊢ max 0 ((fun d => max 0 (X d) * max 0 (X' d)) d) ≤ (fun d => g d * g' d) d
  · exact (max_eq_right (by positivity)).trans_le
      (mul_le_mul (le d) (le' d) (le_max_left ..) ((le_max_left ..).trans (le d)))
  --> x c : ℝ;  x✝ : 0 ≤ x ∧ x ≤ c;  x0 : 0 ≤ x;  xc : x ≤ c
  --> ⊢ Bet (T \ S) (m' * c + 0) (fun d => x * g' d) fun y c => 0 ≤ y ∧ y ≤ c
  · exact (h'.affine (x * ·) x0 0 fun y c q => ⟨mul_nonneg x0 q.1, by grw [add_zero, q.2]⟩).le
      (by grw [mul_comm, xc])

/-- Condition on one random number. -/
theorem randint (j n : ℕ) (Y : ℕ → Draw → ℝ) (e : ℕ → ℝ) (hj : j ∈ S) (hn : 0 < n)
    (fair : ∑ r ∈ range n, e r ≤ n * m) (h : ∀ r < n, Est (S \ {j}) (Y r) (e r)) :
    Est S (fun d => Y (randint d j n) d) m := by
  choose! g le h using h
  --> g : ℕ → Draw → ℝ;  le : ∀ r < n, ∀ (d : Draw), max 0 (Y r d) ≤ g r d
  --> h : ∀ r < n, Bet (S \ {j}) (e r) (g r) fun y c => 0 ≤ y ∧ y ≤ c
  exact ⟨fun d => g (Chance.randint d j n) d, fun d => le _ (randint_lt d j hn) d,
    .randint j n (fun r d e => by rw [e]) e hj hn fair h⟩

/-- Run `X` with probability `x / n`, and otherwise `X'`. -/
theorem coin (j : ℕ) {x n : ℕ} (hj : j ∈ S) (hn : 0 < n) (hx : x ≤ n) (h : Est (S \ {j}) X m)
    (h' : Est (S \ {j}) X' m') :
    Est S (fun d => if Chance.randint d j n < x then X d else X' d) (m' + x / n * (m - m')) := by
  refine randint j n (fun r d => if r < x then X d else X' d) (fun r => if r < x then m else m') hj hn ?_
    fun r _ => by split_ifs <;> assumption
  --> ⊢ (∑ r ∈ range n, if r < x then m else m') ≤ ↑n * (m' + ↑x / ↑n * (m - m'))
  rw [mul_add, ← mul_assoc, mul_div_cancel₀ _ (by positivity)]
  --> ⊢ (∑ r ∈ range n, if r < x then m else m') ≤ ↑n * m' + ↑x * (m - m')
  obtain ⟨k, rfl⟩ := Nat.exists_eq_add_of_le hx
  --> k : ℕ;  hn : 0 < x + k;  hx : x ≤ x + k
  --> ⊢ (∑ r ∈ range (x + k), if r < x then m else m') ≤ ↑(x + k) * m' + ↑x * (m - m')
  rw [sum_range_add, sum_ite_of_true fun _ => mem_range.1, sum_ite_of_false fun _ _ => by omega]
  --> ⊢ ∑ x ∈ range x, m + ∑ x ∈ range k, m' ≤ ↑(x + k) * m' + ↑x * (m - m')
  simp only [sum_const, card_range, nsmul_eq_mul, Nat.cast_add]
  --> ⊢ ↑x * m + ↑k * m' ≤ (↑x + ↑k) * m' + ↑x * (m - m')
  linarith

/-- Importance sampling of a sum of `K` nonnegative terms with arbitrary weights `wt`. -/
theorem pick (j K : ℕ) (wt : ℕ → ℕ) (Y : ℕ → Draw → ℝ) (u : ℕ → ℝ) (hj : j ∈ S)
    (hY : ∀ i < K, Est (S \ {j}) (Y i) (u i))
    (hX : ∀ d, X d ≤ 0 ∨ ∃ i, Hit wt i (Chance.randint d j (∑ k ∈ range K, wt k)) ∧
      X d ≤ (∑ k ∈ range K, wt k : ℕ) / wt i * Y i d) : Est S X (∑ i ∈ range K, u i) := by
  generalize ht : ∑ k ∈ range K, wt k = n at hX
  --> n : ℕ;  ht : ∑ k ∈ range K, wt k = n
  --> hX : ∀ (d : Draw), X d ≤ 0 ∨ ∃ i, Hit wt i (Chance.randint d j n) ∧ X d ≤ ↑n / ↑(wt i) * Y i d
  rcases n.eq_zero_or_pos with rfl | hn
  --> ht : ∑ k ∈ range K, wt k = 0
  --> hX : ∀ (d : Draw), X d ≤ 0 ∨ ∃ i, Hit wt i (Chance.randint d j 0) ∧ X d ≤ ↑0 / ↑(wt i) * Y i d
  · exact (const le_rfl fun d => (hX d).elim id fun ⟨i, _, h⟩ => by simpa using h).le
      (sum_nonneg fun i hi => (hY i (mem_range.1 hi)).nonneg)
  --> hn : n > 0
  obtain ⟨f, hf⟩ : ∃ f : ℕ → ℕ, ∀ i r, Hit wt i r → f r = i :=
    ⟨fun r => Classical.epsilon (Hit wt · r), fun i r h =>
      (Classical.epsilon_spec (p := (Hit wt · r)) ⟨i, h⟩).unique h⟩
  refine (randint j n (fun r d => if f r < K then n / wt (f r) * Y (f r) d else 0)
    (fun r => if f r < K then n / wt (f r) * u (f r) else 0) hj hn ?_ fun r _ => ?_).of_le_max fun d => ?_
  --> ⊢ (∑ r ∈ range n, if f r < K then ↑n / ↑(wt (f r)) * u (f r) else 0) ≤ ↑n * ∑ i ∈ range K, u i
  · rw [mul_sum]
    --> ⊢ (∑ r ∈ range n, if f r < K then ↑n / ↑(wt (f r)) * u (f r) else 0) ≤ ∑ i ∈ range K, ↑n * u i
    refine (ht ▸ Hit.sum (g := fun i => if i < K then n / wt i * u i else 0)
      (fun i r h => by rw [hf i r h]) K : ∑ r ∈ range n, _ = _).trans_le (sum_le_sum fun i hi => ?_)
    --> i : ℕ;  hi : i ∈ range K  ⊢ (↑(wt i) * if i < K then ↑n / ↑(wt i) * u i else 0) ≤ ↑n * u i
    rw [mem_range] at hi
    --> hi : i < K
    rw [if_pos hi, div_mul_eq_mul_div, mul_div_left_comm]
    --> ⊢ ↑n * u i * (↑(wt i) / ↑(wt i)) ≤ ↑n * u i
    exact mul_le_of_le_one_right (mul_nonneg n.cast_nonneg (hY i hi).nonneg) (div_self_le_one _)
  --> r : ℕ;  x✝ : r < n
  --> ⊢ Est (S \ {j}) (fun d => if f r < K then ↑n / ↑(wt (f r)) * Y (f r) d else 0) (if f r < K then ↑n / ↑(wt (f r)) * u (f r) else 0)
  · split_ifs with h
    --> h : f r < K  ⊢ Est (S \ {j}) (fun d => ↑n / ↑(wt (f r)) * Y (f r) d) (↑n / ↑(wt (f r)) * u (f r))
    exacts [(hY _ h).smul (by positivity), const le_rfl fun _ => le_rfl]
  --> d : Draw
  --> ⊢ X d ≤ max 0 (if f (Chance.randint d j n) < K then ↑n / ↑(wt (f (Chance.randint d j n))) * Y (f (Chance.randint d j n)) d else 0)
  · obtain h | ⟨i, hi, h⟩ := hX d
    --> h : X d ≤ 0
    · exact le_max_of_le_left h
    --> i : ℕ;  hi : Hit wt i (Chance.randint d j n);  h : X d ≤ ↑n / ↑(wt i) * Y i d
    · rw [hf _ _ hi, if_pos (hi.lt ((randint_lt d j hn).trans_eq ht.symm))]
      --> ⊢ X d ≤ max 0 (↑n / ↑(wt i) * Y i d)
      exact le_max_of_le_right h

/-- One step of a path estimator for `Z u ≥ s + ∑ rate i * v i`.  Outcome `K` stops the path. -/
theorem step (j K : ℕ) (wt rate : ℕ → ℕ) (Y : ℕ → Draw → ℝ) (v : ℕ → ℝ) {u : ℝ} (s Z : ℕ) (hj : j ∈ S)
    (u0 : 0 ≤ u) (hY : ∀ i < K, rate i ≠ 0 → Est (S \ {j}) (Y i) (v i))
    (hu : s + ∑ i ∈ range K, rate i * v i ≤ Z * u)
    (hX : ∀ d, X d ≤ 0 ∨ ∃ i, Hit wt i (Chance.randint d j (∑ k ∈ range (K + 1), wt k)) ∧
      X d ≤ (if i < K then rate i * Y i d else s) * (∑ k ∈ range (K + 1), wt k : ℕ) / wt i / Z) :
    Est S X u := by
  refine (pick j (K + 1) wt (fun i d => (Z : ℝ)⁻¹ * if i < K then rate i * Y i d else s)
    (fun i => (Z : ℝ)⁻¹ * if i < K then rate i * v i else s) hj (fun i _ => smul ?_ (by positivity))
    fun d => (hX d).imp_right fun ⟨i, h, le⟩ => ⟨i, h, le.trans_eq (by ring)⟩).le ?_
  --> i : ℕ;  x✝ : i < K + 1
  --> ⊢ Est (S \ {j}) (fun d => if i < K then ↑(rate i) * Y i d else ↑s) (if i < K then ↑(rate i) * v i else ↑s)
  · split_ifs with h
    --> h : i < K  ⊢ Est (S \ {j}) (fun d => ↑(rate i) * Y i d) (↑(rate i) * v i)
    · by_cases z : rate i = 0
      --> z : rate i = 0
      · exact const (by simp [z]) (by simp [z])
      --> z : ¬rate i = 0
      · exact (hY i h z).smul (Nat.cast_nonneg _)
    --> h : ¬i < K  ⊢ Est (S \ {j}) (fun d => ↑s) ↑s
    · exact const s.cast_nonneg fun _ => le_rfl
  --> ⊢ (∑ i ∈ range (K + 1), (↑Z)⁻¹ * if i < K then ↑(rate i) * v i else ↑s) ≤ u
  · rw [← mul_sum, sum_range_succ, if_neg K.lt_irrefl, sum_ite_of_true fun _ => mem_range.1, add_comm]
    --> ⊢ (↑Z)⁻¹ * (↑s + ∑ x ∈ range K, ↑(rate x) * v x) ≤ u
    exact inv_mul_le_of_le_mul₀ Z.cast_nonneg u0 hu

end Est

/-- `E exp f ≤ exp m`: the score `f`, in nats, is a lower confidence bound for `m`. -/
def Score (S : Set ℕ) (f : Draw → ℝ) (m : ℝ) : Prop := Est S (fun d => Real.exp (f d)) (Real.exp m)

namespace Score

variable {S T : Set ℕ} {f f' : Draw → ℝ} {m m' : ℝ}

theorem const (h : ∀ d, f d ≤ m) : Score S f m :=
  Est.const (Real.exp_nonneg m) fun d => Real.exp_le_exp.2 (h d)

theorem of_le (h : Score S f m) (le : ∀ d, f' d - m' ≤ f d - m) : Score S f' m' :=
  ((Est.smul h (Real.exp_nonneg (m' - m))).le (by rw [← Real.exp_add, sub_add_cancel])).of_le fun d => by
    --> ⊢ Real.exp (f' d) ≤ Real.exp (m' - m) * Real.exp (f d)
    rw [← Real.exp_add, Real.exp_le_exp]
    --> ⊢ f' d ≤ m' - m + f d
    linarith [le d]

theorem mono (h : Score S f m) (hS : S ⊆ T) (hm : m ≤ m') : Score T f m' :=
  Est.mono h hS (Real.exp_le_exp.2 hm)

theorem univ (h : Score S f m) : Score Set.univ f m := h.mono (Set.subset_univ S) le_rfl

theorem part (h : Score S f m) {i : ℕ} (hi : i ∈ T) : Score T (fun d => f (part d i)) m := Est.part h hi

theorem add (h : Score S f m) (h' : Score (T \ S) f' m') (hS : S ⊆ T) :
    Score T (fun d => f d + f' d) (m + m') := by
  simpa only [Score, Real.exp_add, max_eq_right (Real.exp_nonneg _)] using Est.mul h h' hS

/-- Independent strata. -/
theorem sum (n : ℕ) {f : ℕ → Draw → ℝ} {m : ℕ → ℝ} (h : ∀ i < n, Score {i} (f i) (m i)) :
    Score (Set.Iio n) (fun d => ∑ i ∈ range n, f i d) (∑ i ∈ range n, m i) := by
  induction n with
  --> h : ∀ i < 0, Score {i} (f i) (m i)
  --> ⊢ Score (Set.Iio 0) (fun d => ∑ i ∈ range 0, f i d) (∑ i ∈ range 0, m i)
  | zero => exact const fun _ => le_rfl
  | succ n ih =>
    --> ih : (∀ i < n, Score {i} (f i) (m i)) → Score (Set.Iio n) (fun d => ∑ i ∈ range n, f i d) (∑ i ∈ range n, m i)
    --> h : ∀ i < n + 1, Score {i} (f i) (m i)
    --> ⊢ Score (Set.Iio (n + 1)) (fun d => ∑ i ∈ range (n + 1), f i d) (∑ i ∈ range (n + 1), m i)
    simp only [sum_range_succ]
    --> ⊢ Score (Set.Iio (n + 1)) (fun d => ∑ i ∈ range n, f i d + f n d) (∑ i ∈ range n, m i + m n)
    exact (ih fun i hi => h i (hi.trans n.lt_succ_self)).add
      ((h n n.lt_succ_self).mono (by simp) le_rfl) (Set.Iio_subset_Iio n.le_succ)

/-- With probability `x / n`, buy `a` units of the estimator `Y` of `u` at the model's price `v`. -/
theorem trial {Y : Draw → ℝ} {u v a : ℝ} {x n : ℕ} (h : Est S Y u) (ha : 0 ≤ a) (hv : a * v < 1)
    (hn : 0 < n) (hx : x ≤ n) :
    Score Set.univ (fun d => if randint d 0 n < x then
      Real.log (1 + a * (max 0 (Y (Chance.part d 1)) - v)) else 0) (x / n * a * (u - v)) := by
  refine ((Est.coin 0 (Set.mem_univ _) hn hx ((h.part (i := 1) (by simp)).affine ha (sub_nonneg.2 hv.le))
    (.const (X := fun _ => 1) zero_le_one fun _ => le_rfl)).le
    (le_trans (le_of_eq (by ring)) (Real.add_one_le_exp _))).of_le fun d => ?_
  --> d : Draw
  --> ⊢ Real.exp (… d) ≤ if randint d 0 n < x then a * max 0 (Y (Chance.part d 1)) + (1 - a * v) else 1
  beta_reduce
  --> ⊢ Real.exp (if randint d 0 n < x then … else 0) ≤ …
  split_ifs
  --> h✝ : randint d 0 n < x  ⊢ Real.exp (Real.log …) ≤ …
  · rw [Real.exp_log (by linarith [mul_nonneg ha (le_max_left 0 (Y (Chance.part d 1)))])]
    --> ⊢ 1 + a * (max 0 (Y (Chance.part d 1)) - v) ≤ a * max 0 (Y (Chance.part d 1)) + (1 - a * v)
    linarith
  --> h✝ : ¬randint d 0 n < x  ⊢ Real.exp 0 ≤ 1
  · exact Real.exp_zero.le

/-- How `Facts` is used: `log 10⁹ < 20.7233`. -/
theorem final (h : Score S f m) {P : Draw → Prop} (hP : (1 : ℝ) / 10 ^ 9 < law.real {d | P d}) {a : ℝ}
    (ha : ∀ d, P d → a ≤ f d) : a - 20.7233 ≤ m := by
  have := Real.log_lt_log (by positivity) (hP.trans_le ((Est.smul h (Real.exp_nonneg (-a))).markov
    fun d p => Real.exp_add .. ▸ Real.one_le_exp (le_neg_add_iff_le.2 (ha d p))))
  --> this : Real.log (1 / 10 ^ 9) < Real.log (Real.exp (-a) * Real.exp m)
  rw [← Real.exp_add, Real.log_exp, one_div, Real.log_inv, Real.log_pow, show (10 : ℝ) = 2 * 5 by norm_num,
    Real.log_mul (by norm_num) (by norm_num), Nat.cast_ofNat] at this
  --> this : -(9 * (Real.log 2 + Real.log 5)) < -a + m
  linarith [Real.log_two_lt_d9, Real.log_five_lt_d9]

end Score

namespace Prob

/-- A lower bound on `log (1 + x)` that is exact to second order. -/
theorem exp_le_one_add {x y b : ℝ} (b0 : 0 < b) (b1 : b ≤ 1) (hx : b ≤ 1 + x)
    (hy : x ^ 2 ≤ 2 * b * (x - y)) : Real.exp y ≤ 1 + x := by
  have p := b0.trans_le hx
  --> p : 0 < 1 + x
  have d : 0 ≤ x - y := nonneg_of_mul_nonneg_right ((sq_nonneg x).trans hy) (by positivity)
  rw [← Real.le_log_iff_exp_le p]
  --> ⊢ y ≤ Real.log (1 + x)
  rcases le_total 0 x with h | h
  --> h : 0 ≤ x
  · refine le_trans ((le_div_iff₀ (by positivity)).2 ?_) (Real.le_log_one_add_of_nonneg h)
    --> ⊢ y * (x + 2) ≤ 2 * x
    linarith [mul_le_of_le_one_left d b1, mul_nonneg h d]
  --> h : x ≤ 0
  · refine le_trans ?_ (Real.sinh_le_self_iff.2 (Real.log_nonpos p.le (by linarith)))
    --> ⊢ y ≤ Real.sinh (Real.log (1 + x))
    rw [Real.sinh_log p]
    --> ⊢ y ≤ (1 + x - (1 + x)⁻¹) / 2
    refine le_of_mul_le_mul_right ?_ p
    --> ⊢ y * (1 + x) ≤ (1 + x - (1 + x)⁻¹) / 2 * (1 + x)
    linarith [mul_le_mul_of_nonneg_right hx d, inv_mul_cancel₀ p.ne']

end Prob

end CP

end

section -- CP.Avg


/-! Estimators that also consume a pool of random digits. -/

namespace CP
open Chance Finset

/-- `E max(0, X q) ≤ m` for a uniform `q < N`. -/
def Avg (S : Set ℕ) (N : ℕ) (X : ℕ → Draw → ℝ) (m : ℝ) : Prop :=
  ∃ e : ℕ → ℝ, ∑ q ∈ range N, e q ≤ N * m ∧ ∀ q < N, Est S (X q) (e q)

theorem sum_digits (f : ℕ → ℕ → ℝ) (n N : ℕ) :
    ∑ r ∈ range (N * n), f (r % n) (r / n) = ∑ i ∈ range n, ∑ q ∈ range N, f i q := by
  rw [sum_comm]
  --> ⊢ ∑ r ∈ range (N * n), f (r % n) (r / n) = ∑ y ∈ range N, ∑ x ∈ range n, f x y
  induction N with
  --> ⊢ ∑ r ∈ range (0 * n), f (r % n) (r / n) = ∑ y ∈ range 0, ∑ x ∈ range n, f x y
  | zero => simp
  | succ N ih =>
    --> ih : ∑ r ∈ range (N * n), f (r % n) (r / n) = ∑ y ∈ range N, ∑ x ∈ range n, f x y
    --> ⊢ ∑ r ∈ range ((N + 1) * n), f (r % n) (r / n) = ∑ y ∈ range (N + 1), ∑ x ∈ range n, f x y
    rw [add_one_mul, sum_range_add, ih, sum_range_succ, add_right_inj]
    --> ⊢ ∑ x ∈ range n, f ((N * n + x) % n) ((N * n + x) / n) = ∑ x ∈ range n, f x N
    refine sum_congr rfl fun i hi => ?_
    --> i : ℕ;  hi : i ∈ range n  ⊢ f ((N * n + i) % n) ((N * n + i) / n) = f i N
    rw [mem_range] at hi
    --> hi : i < n
    rw [Nat.mul_add_mod_of_lt hi, add_comm, Nat.add_mul_div_right _ _ (by omega), Nat.div_eq_of_lt hi, zero_add]

namespace Avg

variable {S T : Set ℕ} {N : ℕ} {X X' : ℕ → Draw → ℝ} {m m' : ℝ}

theorem of_est (h : ∀ q < N, Est S (X q) m) : Avg S N X m := ⟨fun _ => m, by simp, h⟩

theorem const (h0 : 0 ≤ m) (h : ∀ q d, X q d ≤ m) : Avg S N X m := of_est fun q _ => .const h0 (h q)

theorem of_le (h : Avg S N X m) (le : ∀ q d, X' q d ≤ X q d) : Avg S N X' m :=
  h.imp fun _ h => ⟨h.1, fun q hq => (h.2 q hq).of_le (le q)⟩

theorem mono (h : Avg S N X m) (hS : S ⊆ T) (hm : m ≤ m') : Avg T N X m' :=
  h.imp fun _ h => ⟨by grw [h.1, hm], fun q hq => (h.2 q hq).mono hS le_rfl⟩

theorem le (h : Avg S N X m) (hm : m ≤ m') : Avg S N X m' := h.mono subset_rfl hm

theorem smul (h : Avg S N X m) {a : ℝ} (ha : 0 ≤ a) : Avg S N (fun q d => a * X q d) (a * m) :=
  let ⟨e, le, h⟩ := h
  ⟨(a * e ·), by grw [← mul_sum, le, mul_left_comm], fun q hq => (h q hq).smul ha⟩

/-- Fill the pool. -/
theorem fill {j : ℕ} (h : Avg (S \ {j}) N X m) (hj : j ∈ S) (hN : 0 < N) :
    Est S (fun d => X (randint d j N) d) m :=
  let ⟨e, le, h⟩ := h
  .randint j N X e hj hN le h

variable {n : ℕ} (Y : ℕ → ℕ → Draw → ℝ) (e : ℕ → ℝ)

theorem both (fair : ∑ r ∈ range n, e r ≤ n * m) (h : ∀ r < n, Avg S N (Y r) (e r)) :
    ∃ f : ℕ → ℕ → ℝ, ∑ r ∈ range n, ∑ q ∈ range N, f r q ≤ N * n * m ∧
      ∀ r < n, ∀ q < N, Est S (Y r q) (f r q) := by
  choose! f le h using h
  --> f : ℕ → ℕ → ℝ;  le : ∀ r < n, ∑ q ∈ range N, f r q ≤ ↑N * e r
  --> h : ∀ r < n, ∀ q < N, Est S (Y r q) (f r q)
  exact ⟨f, by grw [sum_le_sum fun r hr => le r (mem_range.1 hr), ← mul_sum, fair, mul_assoc], h⟩

/-- Condition on the lowest digit of the pool. -/
theorem digit (hn : 0 < n) (fair : ∑ r ∈ range n, e r ≤ n * m) (h : ∀ r < n, Avg S N (Y r) (e r)) :
    Avg S (N * n) (fun q => Y (q % n) (q / n)) m :=
  let ⟨f, le, h⟩ := both Y e fair h
  ⟨fun q => f (q % n) (q / n), by rwa [sum_digits, Nat.cast_mul],
    fun _ hq => h _ (Nat.mod_lt _ hn) _ ((Nat.div_lt_iff_lt_mul hn).2 hq)⟩

/-- Condition on a fresh random number. -/
theorem randint {j : ℕ} (hj : j ∈ S) (hn : 0 < n) (fair : ∑ r ∈ range n, e r ≤ n * m)
    (h : ∀ r < n, Avg (S \ {j}) N (Y r) (e r)) : Avg S N (fun q d => Y (randint d j n) q d) m := by
  obtain ⟨f, le, h⟩ := both Y e fair h
  --> f : ℕ → ℕ → ℝ;  le : ∑ r ∈ range n, ∑ q ∈ range N, f r q ≤ ↑N * ↑n * m
  --> h : ∀ r < n, ∀ q < N, Est (S \ {j}) (Y r q) (f r q)
  have n0 : (0 : ℝ) < n := Nat.cast_pos.2 hn
  exact ⟨fun q => (∑ r ∈ range n, f r q) / n, by rwa [← sum_div, sum_comm, div_le_iff₀ n0, mul_right_comm],
    fun q hq => .randint j n (Y · q) (f · q) hj hn (mul_div_cancel₀ _ n0.ne').ge fun r hr => h r hr q hq⟩

/-- Inverse-CDF sampling: run `Y i` with weight `wt i`, or return `c` with weight `stop`. -/
theorem choose {j K stop : ℕ} {c : ℝ} (wt : ℕ → ℕ) (Y : ℕ → ℕ → Draw → ℝ) (e : ℕ → ℝ) (c0 : 0 ≤ c)
    (hj : j ∈ S) (hn : 0 < n) (total : n = ∑ i ∈ range K, wt i + stop)
    (fair : ∑ i ∈ range K, wt i * e i + stop * c ≤ n * m) (h : ∀ i < K, 0 < wt i → Avg (S \ {j}) N (Y i) (e i))
    (hX : ∀ q d, X q d = 0 ∨ ∑ i ∈ range K, wt i ≤ Chance.randint d j n ∧ X q d ≤ c ∨
      ∃ i < K, Hit wt i (Chance.randint d j n) ∧ X q d ≤ Y i q d) : Avg S N X m := by
  obtain ⟨f, hf⟩ : ∃ f : ℕ → ℕ, ∀ i r, Hit wt i r → f r = i :=
    ⟨fun r => Classical.epsilon (Hit wt · r), fun i r h =>
      (Classical.epsilon_spec (p := (Hit wt · r)) ⟨i, h⟩).unique h⟩
  let W := ∑ i ∈ range K, wt i
  refine Exists.imp (fun _ => .imp_right fun h q hq => Est.of_le_max (h q hq) fun d => ?_)
    (randint (fun r q d => if r < W then Y (f r) q d else c) (fun r => if r < W then e (f r) else c) hj hn
      (le_of_eq_of_le ?_ fair) fun r _ => ?_)
  --> h : ∀ q < N, Est S ((fun q d => if Chance.randint d j n < W then Y (f (Chance.randint d j n)) q d else c) q) (x✝ q)
  --> q : ℕ;  hq : q < N;  d : Draw
  --> ⊢ X q d ≤ max 0 ((fun q d => if Chance.randint d j n < W then Y (f (Chance.randint d j n)) q d else c) q d)
  · obtain z | ⟨ge, le⟩ | ⟨i, hi, hit, le⟩ := hX q d
    --> z : X q d = 0
    · exact le_max_of_le_left z.le
    --> ge : ∑ i ∈ range K, wt i ≤ Chance.randint d j n;  le : X q d ≤ c
    · exact le_max_of_le_right (le.trans (if_neg ge.not_gt).ge)
    --> i : ℕ;  hi : i < K;  hit : Hit wt i (Chance.randint d j n);  le : X q d ≤ Y i q d
    · refine le_max_of_le_right (le.trans ((if_pos (hit.2.trans_le ?_)).trans (by rw [hf i _ hit])).ge)
      --> ⊢ ∑ k ∈ range i, wt k + wt i ≤ W
      exact sum_range_succ wt i ▸ sum_le_sum_of_subset (range_mono hi)
  --> ⊢ (∑ r ∈ range n, if r < W then e (f r) else c) = ∑ i ∈ range K, ↑(wt i) * e i + ↑stop * c
  · rw [total, sum_range_add, sum_ite_of_true fun _ => mem_range.1, Hit.sum (g := e) fun i r h => by rw [hf i r h]]
    --> ⊢ (∑ i ∈ range K, ↑(wt i) * e i + ∑ x ∈ range stop, if ∑ i ∈ range K, wt i + x < W then e (f (∑ i ∈ range K, wt i + x)) else c) = …
    simp [W]
  --> r : ℕ;  x✝ : r < n
  --> ⊢ Avg (S \ {j}) N (fun q d => if r < W then Y (f r) q d else c) (if r < W then e (f r) else c)
  split_ifs with hr
  --> hr : r < W  ⊢ Avg (S \ {j}) N (fun q d => Y (f r) q d) (e (f r))
  · obtain ⟨i, lo, hi⟩ := Nat.exists_not_and_succ_of_not_zero_of_exists
      (p := fun i => r < ∑ k ∈ range i, wt k) (by simp) ⟨K, hr⟩
    --> i : ℕ;  lo : ¬r < ∑ k ∈ range i, wt k;  hi : r < ∑ k ∈ range (i + 1), wt k
    have hit : Hit wt i r := ⟨not_lt.1 lo, sum_range_succ wt i ▸ hi⟩
    rw [hf i r hit]
    --> ⊢ Avg (S \ {j}) N (fun q d => Y i q d) (e i)
    exact h i (hit.lt hr) (by omega)
  --> hr : ¬r < W  ⊢ Avg (S \ {j}) N (fun q d => c) c
  · exact const c0 fun _ _ => le_rfl

end Avg

end CP

end

section -- CP.Moves



/-! Sums over the moves of a set, and proposals that share out tickets among them. -/

namespace CP.Moves
open Problem Finset CP.Local

variable {A : Finset Site} {z : Site}

/-- The number of infected neighbours. -/
def count (A : Finset Site) (z : Site) : ℕ :=
  chi A (z + (1, 0)) + chi A (z + (-1, 0)) + chi A (z + (0, 1)) + chi A (z + (0, -1))

def rateAt (A : Finset Site) (z : Site) : ℕ := if z ∈ A then 1 else count A z

/-- The four births, and for `4 ≤ j` the death. -/
def dir (j : ℕ) : Site := [(1, 0), (-1, 0), (0, 1), (0, -1)].getD j 0

noncomputable def moves (A : Finset Site) (f : Site → ℝ) : ℝ :=
  ∑ z ∈ anchors A [0, (1, 0), (-1, 0), (0, 1), (0, -1)], rateAt A z * f z

theorem chi_one (h : z ∈ A) : chi A z = 1 := if_pos h

theorem chi_zero (h : z ∉ A) : chi A z = 0 := if_neg h

theorem chi_eq_zero : chi A z = 0 ↔ z ∉ A := by simp [chi]

theorem count_le (A : Finset Site) (z : Site) : count A z ≤ 4 := by
  have := fun p => chi_lt A (z + p)
  --> this : ∀ (p : Site), chi A (z + p) < 2
  grind [count]

theorem hasSum_moves (A : Finset Site) (f : Site → ℝ) : HasSum (fun z => rateAt A z * f z) (moves A f) :=
  hasSum_sum_of_ne_finset_zero fun z h => by simp_all [mem_anchors, rateAt, count, chi]

theorem moves_eq_sum {S : Finset Site} (h : ∀ z ∉ S, rateAt A z = 0) (f : Site → ℝ) :
    moves A f = ∑ z ∈ S, rateAt A z * f z :=
  (hasSum_moves A f).unique (hasSum_sum_of_ne_finset_zero fun z hz => by simp [h z hz])

theorem gen_eq_moves (f : Finset Site → ℝ) (A : Finset Site) :
    gen f A = moves A fun z => f (toggle A z) - f A :=
  (hasSum_gen f A).unique ((hasSum_moves A _).congr_fun fun z => by
    --> ⊢ ↑(rate fun p => chi A (z + p)) * (f (toggle A z) - f A) = ↑(rateAt A z) * (f (toggle A z) - f A)
    by_cases h : z ∈ A <;> simp [rate, rateAt, count, Prod.mk_zero_zero, h, chi_one, chi_zero])

/-- Any way of sharing each move among the pairs (point, direction) that lead to its site. -/
theorem moves_eq_shares {f : Site → ℝ} (g : ℕ → Site → ℕ)
    (h : ∀ z, chi A (z + (-1, 0)) * g 0 z + chi A (z + (1, 0)) * g 1 z + chi A (z + (0, -1)) * g 2 z
      + chi A (z + (0, 1)) * g 3 z + chi A z * g 4 z = rateAt A z) :
    moves A f = ∑ x ∈ A, ∑ j ∈ range 5, g j (x + dir j) * f (x + dir j) := by
  have s (g : Site → ℝ) : HasSum (fun z => chi A z * g z) (∑ x ∈ A, g x) := by
    rw [sum_congr rfl (g := fun z => chi A z * g z) fun _ h => by simp [chi, h]]
    --> ⊢ HasSum (fun z => ↑(chi A z) * g z) (∑ z ∈ A, ↑(chi A z) * g z)
    exact hasSum_sum_of_ne_finset_zero fun _ h => by simp [chi, h]
  rw [sum_comm]
  --> ⊢ moves A f = ∑ y ∈ range 5, ∑ x ∈ A, ↑(g y (x + dir y)) * f (x + dir y)
  refine (hasSum_moves A f).unique ((hasSum_sum fun j _ => hasSum_shift (s _) (dir j)).congr_fun fun z => ?_)
  --> z : Site
  --> ⊢ ↑(rateAt A z) * f z = ∑ i ∈ range 5, ↑(chi A (z - dir i)) * (↑(g i (z - dir i + dir i)) * f (z - dir i + dir i))
  simp only [sub_add_cancel]
  --> ⊢ ↑(rateAt A z) * f z = ∑ x ∈ range 5, ↑(chi A (z - dir x)) * (↑(g x z) * f z)
  simp [← h, sum_range_succ, dir, sub_eq_add_neg, add_mul, mul_assoc]

theorem moves_eq_points (A : Finset Site) (f : Site → ℝ) :
    moves A f = ∑ x ∈ A, (∑ j ∈ range 4, (if x + dir j ∈ A then 0 else f (x + dir j)) + f x) := by
  rw [moves_eq_shares fun j z => if j < 4 ∧ z ∈ A then 0 else 1]
  --> ⊢ ∑ x ∈ A, ∑ j ∈ range 5, ↑(if j < 4 ∧ x + dir j ∈ A then 0 else 1) * f (x + dir j) = …
  · simp [sum_range_succ, show dir 4 = 0 from rfl]
  --> ⊢ ∀ (z : Site), (((((chi A (z + (-1, 0)) * if 0 < 4 ∧ z ∈ A then 0 else 1) + chi A (z + (1, 0)) * if 1 < 4 ∧ z ∈ A then 0 else 1) + chi A (z + (0, -1)) * if 2 < 4 ∧ z ∈ A then 0 else 1) + chi A (z + (0, 1)) * if 3 < 4 ∧ z ∈ A then 0 else 1) + chi A z * if 4 < 4 ∧ z ∈ A then 0 else 1) = rateAt A z
  · intro z
    --> z : Site
    by_cases h : z ∈ A <;> simp [rateAt, count, h, chi_one, chi_zero]
    --> h : z ∉ A
    --> ⊢ chi A (z + (-1, 0)) + chi A (z + (1, 0)) + chi A (z + (0, -1)) + chi A (z + (0, 1)) = chi A (z + (1, 0)) + chi A (z + (-1, 0)) + chi A (z + (0, 1)) + chi A (z + (0, -1))
    omega

/-- `p 0, …, p (n - 1)` are the points of `A`. -/
def Enum (A : Finset Site) (n : ℕ) (p : ℕ → Site) : Prop :=
  ∀ f : Site → ℝ, ∑ x ∈ A, f x = ∑ i ∈ range n, f (p i)

/-- Draw `r < T` is ticket number `ticket r` of the move at `site r`, or no ticket if that is 0.
Each of the tickets `1, …, cap z` occurs `rateAt A z` times. -/
def Proposal (A : Finset Site) (T : ℕ) (cap : Site → ℕ) (site : ℕ → Site) (ticket : ℕ → ℕ) : Prop :=
  ∀ G : Site → ℕ → ℝ, (∀ z, G z 0 = 0) →
    ∑ r ∈ range T, G (site r) (ticket r) = moves A fun z => ∑ t ∈ range (cap z), G z (t + 1)

theorem Proposal.accepted {T V : ℕ} {cap site ticket} (h : Proposal A T cap site ticket) (V0 : 0 < V)
    (U : Site → ℕ) (f : Site → ℝ) :
    ∑ r ∈ range T with ticket r ≠ 0 ∧ ticket r * V ≤ U (site r), f (site r)
      = moves A fun z => (min (cap z) (U z / V) : ℕ) * f z := by
  rw [sum_filter, h (fun z t => if t ≠ 0 ∧ t * V ≤ U z then f z else 0) (by simp)]
  --> ⊢ (moves A fun z => ∑ t ∈ range (cap z), if t + 1 ≠ 0 ∧ (t + 1) * V ≤ U z then f z else 0) = …
  refine congrArg _ (funext fun z => ?_)
  --> z : Site
  --> ⊢ (∑ t ∈ range (cap z), if t + 1 ≠ 0 ∧ (t + 1) * V ≤ U z then f z else 0) = ↑(min (cap z) (U z / V)) * f z
  simp only [← Nat.le_div_iff_mul_le V0]
  --> ⊢ (∑ x ∈ range (cap z), if x + 1 ≠ 0 ∧ x + 1 ≤ U z / V then f z else 0) = ↑(min (cap z) (U z / V)) * f z
  generalize U z / V = m
  --> m : ℕ  ⊢ (∑ x ∈ range (cap z), if x + 1 ≠ 0 ∧ x + 1 ≤ m then f z else 0) = ↑(min (cap z) m) * f z
  rw [← sum_filter, show filter _ _ = range (min (cap z) m) by grind, sum_const, card_range, nsmul_eq_mul]

theorem Proposal.card {T : ℕ} {cap site ticket} (h : Proposal A T cap site ticket) :
    #{r ∈ range T | ¬ticket r = 0} = moves A (cap ·) := by
  simpa [sum_ite] using h (fun _ t => if t = 0 then 0 else 1) fun _ => rfl

def pointCap (A : Finset Site) (a b : ℕ) (z : Site) : ℕ :=
  if z ∈ A then 5 * a - (4 * b + count A z * (a - b)) else b

def pointSite (b : ℕ) (x : Site) (g : ℕ) : Site := x + dir (if g < 4 * b then g % 4 else 4)

def pointTicket (A : Finset Site) (a b : ℕ) (z : Site) (g : ℕ) : ℕ :=
  if g < 4 * b then (1 - chi A z) * (g / 4 + 1) else if g < 5 * a then g + 1 - (4 * b + count A z * (a - b)) else 0

/-- Draw `r` is number `g = r / n` of point `r % n`: `b` for each birth, some null ones, then its death. -/
theorem Enum.proposal {n T a b : ℕ} {p : ℕ → Site} (h : Enum A n p) (n0 : 0 < n) (hb : b ≤ a)
    (hT : 5 * a * n ≤ T) : Proposal A T (pointCap A a b) (fun r => pointSite b (p (r % n)) (r / n))
      fun r => pointTicket A a b (pointSite b (p (r % n)) (r / n)) (r / n) := fun G G0 => by
  --> ⊢ ∑ r ∈ range T, G ((fun r => pointSite b (p (r % n)) (r / n)) r) ((fun r => pointTicket A a b (pointSite b (p (r % n)) (r / n)) (r / n)) r) = moves A fun z => ∑ t ∈ range (pointCap A a b z), G z (t + 1)
  have le (x) : count A x * (a - b) ≤ 4 * (a - b) := Nat.mul_le_mul_right _ (count_le A x)
  let F (x g) := G (pointSite b x g) (pointTicket A a b (pointSite b x g) g)
  have death (x g) (hg : 4 * b ≤ g) : F x g = G x (if g < 5 * a then g + 1 - (4 * b + count A x * (a - b)) else 0) := by
    simp [F, pointSite, pointTicket, hg.not_gt, show dir 4 = 0 from rfl]
  change ∑ r ∈ range T, F (p (r % n)) (r / n) = _
  --> ⊢ ∑ r ∈ range T, F (p (r % n)) (r / n) = moves A fun z => ∑ t ∈ range (pointCap A a b z), G z (t + 1)
  rw [← sum_subset (range_mono hT), sum_digits (F <| p ·), ← h (∑ g ∈ range (5 * a), F · g), moves_eq_points]
  swap
  --> ⊢ ∀ x ∈ range T, x ∉ range (5 * a * n) → F (p (x % n)) (x / n) = 0
  · intro r _ hr
    --> r : ℕ;  a✝ : r ∈ range T;  hr : r ∉ range (5 * a * n)  ⊢ F (p (r % n)) (r / n) = 0
    have := (Nat.le_div_iff_mul_le n0).2 (not_lt.1 (mt mem_range.2 hr))
    --> this : 5 * a ≤ r / n
    rw [death _ _ (by omega), if_neg (by omega), G0]
  --> ⊢ ∑ x ∈ A, ∑ g ∈ range (5 * a), F x g = ∑ x ∈ A, ((∑ j ∈ range 4, if x + dir j ∈ A then 0 else ∑ t ∈ range (pointCap A a b (x + dir j)), G (x + dir j) (t + 1)) + ∑ t ∈ range (pointCap A a b x), G x (t + 1))
  refine sum_congr rfl fun x hx => ?_
  --> x : Site;  hx : x ∈ A  ⊢ ∑ g ∈ range (5 * a), F x g = … + …
  specialize le x
  --> le : count A x * (a - b) ≤ 4 * (a - b)
  specialize death x
  --> death : ∀ (g : ℕ), 4 * b ≤ g → F x g = G x (if g < 5 * a then g + 1 - (4 * b + count A x * (a - b)) else 0)
  rw [← sum_range_add_sum_Ico _ (show b * 4 ≤ 5 * a by omega), pointCap, if_pos hx]
  --> ⊢ ∑ k ∈ range (b * 4), F x k + ∑ k ∈ Ico (b * 4) (5 * a), F x k = … + ∑ t ∈ range (5 * a - (4 * b + count A x * (a - b))), G x (t + 1)
  refine congrArg₂ _ ((sum_congr rfl fun g hg => ?_).trans ((sum_digits
    (fun j t => G (x + dir j) ((1 - chi A (x + dir j)) * (t + 1))) ..).trans (sum_congr rfl fun j _ => ?_))) ?_
  --> g : ℕ;  hg : g ∈ range (b * 4)
  --> ⊢ F x g = G (x + dir (g % 4)) ((1 - chi A (x + dir (g % 4))) * (g / 4 + 1))
  · simp [F, pointSite, pointTicket, show g < 4 * b by grind]
  --> j : ℕ;  x✝ : j ∈ range 4  ⊢ ∑ q ∈ range b, G (x + dir j) ((1 - chi A (x + dir j)) * (q + 1)) = …
  · by_cases m : x + dir j ∈ A <;> simp [chi, pointCap, m, G0]
  --> ⊢ ∑ k ∈ Ico (b * 4) (5 * a), F x k = ∑ t ∈ range (5 * a - (4 * b + count A x * (a - b))), G x (t + 1)
  · generalize count A x * (a - b) = c at le death
    --> c : ℕ;  le : c ≤ 4 * (a - b)
    --> death : ∀ (g : ℕ), 4 * b ≤ g → F x g = G x (if g < 5 * a then g + 1 - (4 * b + c) else 0)
    --> ⊢ ∑ k ∈ Ico (b * 4) (5 * a), F x k = ∑ t ∈ range (5 * a - (4 * b + c)), G x (t + 1)
    clear_value F
    rw [← sum_subset (Ico_subset_Ico_left (show _ ≤ 4 * b + c by omega)), sum_Ico_eq_sum_range]
    --> ⊢ ∑ k ∈ range (5 * a - (4 * b + c)), F x (4 * b + c + k) = ∑ t ∈ range (5 * a - (4 * b + c)), G x (t + 1)
    · exact sum_congr rfl fun t ht => (death _ (by omega)).trans (congrArg _ (by grind))
    --> ⊢ ∀ x_1 ∈ Ico (b * 4) (5 * a), x_1 ∉ Ico (4 * b + c) (5 * a) → F x x_1 = 0
    · exact fun g _ _ => ((death _ (by grind)).trans (congrArg _ (by grind))).trans (G0 x)

theorem moves_pointCap {a b : ℕ} (hb : b ≤ a) : moves A (pointCap A a b ·) = moves A fun _ => a := by
  suffices moves A (pointCap A a b · - a) = 0 by simpa [moves, mul_sub, sub_eq_zero] using this
  have le (x) : count A x * (a - b) ≤ 4 * (a - b) := Nat.mul_le_mul_right _ (count_le A x)
  rw [moves_eq_points]
  --> ⊢ ∑ x ∈ A, ((∑ j ∈ range 4, if x + dir j ∈ A then 0 else ↑(pointCap A a b (x + dir j)) - ↑a) + (↑(pointCap A a b x) - ↑a)) = 0
  refine sum_eq_zero fun x hx => ?_
  --> x : Site;  hx : x ∈ A  ⊢ … + (↑(pointCap A a b x) - ↑a) = 0
  have e (y) : (if y ∈ A then 0 else pointCap A a b y - a : ℝ) = (1 - chi A y) * (b - a) := by
    by_cases m : y ∈ A <;> simp [chi, pointCap, m]
  simp only [e]
  --> ⊢ ∑ x_1 ∈ range 4, (1 - ↑(chi A (x + dir x_1))) * (↑b - ↑a) + (↑(pointCap A a b x) - ↑a) = 0
  rw [pointCap, if_pos hx, Nat.cast_sub (by have := le x; /-> this : count A x * (a - b) ≤ 4 * (a - b)  ⊢ 4 * b + count A x * (a - b) ≤ 5 * a -/ omega)]
  --> ⊢ … + (↑(5 * a) - ↑(4 * b + count A x * (a - b)) - ↑a) = 0
  simp [sum_range_succ, dir, count, hb]
  --> ⊢ (1 - ↑(chi A (x + (1, 0)))) * (↑b - ↑a) + (1 - ↑(chi A (x + (-1, 0)))) * (↑b - ↑a) + (1 - ↑(chi A (x + (0, 1)))) * (↑b - ↑a) + (1 - ↑(chi A (x + (0, -1)))) * (↑b - ↑a) + (5 * ↑a - (4 * ↑b + (↑(chi A (x + (1, 0))) + ↑(chi A (x + (-1, 0))) + ↑(chi A (x + (0, 1))) + ↑(chi A (x + (0, -1)))) * (↑a - ↑b)) - ↑a) = 0
  ring

end CP.Moves

end

section -- CP.Path



/-! Path estimators for `ext`, independent of how sets are represented. -/

namespace CP.Path
open Problem Finset Chance

def gap (sd a b : ℕ) : ℕ := if sd = 0 then a - b else b - a

def sign (sd : ℕ) : ℝ := if sd = 0 then 1 else -1

/-- The slack in the a priori bound `B ≤ c * ext A` (side 0) or `c * ext A ≤ B` (side 1). -/
noncomputable def excess (sd : ℕ) (c : ℝ) (A : Finset Site) (B : ℕ) : ℝ := sign sd * (c * ext A - B)

theorem gap_eq {sd a b : ℕ} (h : gap sd b a = 0) : gap sd a b = sign sd * (a - b) := by
  unfold gap sign at *
  --> h : (if sd = 0 then b - a else a - b) = 0
  --> ⊢ ↑(if sd = 0 then a - b else b - a) = (if sd = 0 then 1 else -1) * (↑a - ↑b)
  split_ifs at h ⊢ <;> simp [Nat.le_of_sub_eq_zero h]

/-- One step: move `i < K` leads to `next i`, and `Y i` estimates its slack over the bound `B1 i`.
The weights `wt`, the index and the bounds `B1` (as long as they are valid) may come from anywhere. -/
theorem step {S : Set ℕ} {X : Draw → ℝ} {A : Finset Site} {sd B : ℕ} {c : ℝ} (j K : ℕ)
    (wt rate B1 : ℕ → ℕ) (next : ℕ → Finset Site) (Y : ℕ → Draw → ℝ) (hj : j ∈ S)
    (harm : ∑ i ∈ range K, rate i * (ext (next i) - ext A) = 0) (hB : 0 ≤ excess sd c A B)
    (hY : ∀ i < K, rate i ≠ 0 → Est (S \ {j}) (Y i) (excess sd c (next i) (B1 i)))
    (hX : ∀ d, ∃ i, X d =
      let Z := ∑ i ∈ range K, rate i
      let PB := ∑ i ∈ range K, rate i * B1 i
      let total := ∑ i ∈ range (K + 1), wt i
      if gap sd (Z * B) PB = 0 ∧ Hit wt i (randint d j total) then
        (if i < K then rate i * Y i d else gap sd PB (Z * B)) * total / wt i / Z else 0) :
    Est S X (excess sd c A B) := by
  by_cases h : gap sd ((∑ i ∈ range K, rate i) * B) (∑ i ∈ range K, rate i * B1 i) = 0
  swap
  --> h : ¬gap sd ((∑ i ∈ range K, rate i) * B) (∑ i ∈ range K, rate i * B1 i) = 0
  · exact .const hB fun d => (hX d).elim fun i e => (e.trans (if_neg fun c => h c.1)).trans_le hB
  --> h : gap sd ((∑ i ∈ range K, rate i) * B) (∑ i ∈ range K, rate i * B1 i) = 0
  refine .step j K wt rate Y _ (gap sd (∑ i ∈ range K, rate i * B1 i) ((∑ i ∈ range K, rate i) * B))
    (∑ i ∈ range K, rate i) hj hB hY (le_of_eq ?_) fun d => ?_
  --> ⊢ ↑(gap sd (∑ i ∈ range K, rate i * B1 i) ((∑ i ∈ range K, rate i) * B)) + ∑ i ∈ range K, ↑(rate i) * excess sd c (next i) (B1 i) = ↑(∑ i ∈ range K, rate i) * excess sd c A B
  · rw [gap_eq h, ← sub_eq_zero, ← mul_zero (sign sd * c), ← harm]
    --> ⊢ sign sd * (↑(∑ i ∈ range K, rate i * B1 i) - ↑((∑ i ∈ range K, rate i) * B)) + … - … = sign sd * c * ∑ i ∈ range K, ↑(rate i) * (ext (next i) - ext A)
    simp only [Nat.cast_sum, Nat.cast_mul, sum_mul, mul_sum, ← sum_sub_distrib, ← sum_add_distrib, excess]
    --> ⊢ ∑ x ∈ range K, (sign sd * (↑(rate x) * ↑(B1 x) - ↑(rate x) * ↑B) + ↑(rate x) * (sign sd * (c * ext (next x) - ↑(B1 x))) - ↑(rate x) * (sign sd * (c * ext A - ↑B))) = ∑ i ∈ range K, sign sd * c * (↑(rate i) * (ext (next i) - ext A))
    exact sum_congr rfl fun _ _ => by ring
  --> d : Draw
  --> ⊢ X d ≤ 0 ∨ ∃ i, Hit wt i (randint d j (∑ k ∈ range (K + 1), wt k)) ∧ X d ≤ (if i < K then ↑(rate i) * Y i d else ↑(gap sd (∑ i ∈ range K, rate i * B1 i) ((∑ i ∈ range K, rate i) * B))) * ↑(∑ k ∈ range (K + 1), wt k) / ↑(wt i) / ↑(∑ i ∈ range K, rate i)
  · obtain ⟨i, e⟩ := hX d
    --> i : ℕ
    --> e : X d = let Z := ∑ i ∈ range K, rate i; let PB := ∑ i ∈ range K, rate i * B1 i; let total := ∑ i ∈ range (K + 1), wt i; if gap sd (Z * B) PB = 0 ∧ Hit wt i (randint d j total) then (if i < K then ↑(rate i) * Y i d else ↑(gap sd PB (Z * B))) * ↑total / ↑(wt i) / ↑Z else 0
    obtain ⟨c, e⟩ | ⟨-, e⟩ := ite_eq_iff.1 e.symm
    --> hB : 0 ≤ excess sd c✝ A B
    --> hY : ∀ i < K, rate i ≠ 0 → Est (S \ {j}) (Y i) (excess sd c✝ (next i) (B1 i))
    --> c : gap sd ((∑ i ∈ range K, rate i) * B) (∑ i ∈ range K, rate i * B1 i) = 0 ∧ Hit wt i (randint d j (∑ i ∈ range (K + 1), wt i))
    --> e : (if i < K then ↑(rate i) * Y i d else ↑(gap sd (∑ i ∈ range K, rate i * B1 i) ((∑ i ∈ range K, rate i) * B))) * ↑(∑ i ∈ range (K + 1), wt i) / ↑(wt i) / ↑(∑ i ∈ range K, rate i) = X d
    exacts [.inr ⟨i, c.2, e.ge⟩, .inl e.ge]

/-- A score for `w * u` from `k` trials, which start `x / n` paths on average.  `v` is the model's `u`. -/
theorem paths {S : Set ℕ} {Y : Draw → ℝ} {u v w : ℝ} {x n k : ℕ} (h : Est S Y u) (hw : 0 ≤ w)
    (x0 : 0 < x) (hx : x ≤ k * n) (hv : w * n / x * v < 1) :
    Score Set.univ (fun d => w * v + ∑ t ∈ range k, if randint (part d t) 0 (k * n) < x then
      Real.log (1 + w * n / x * (max 0 (Y (part (part d t) 1)) - v)) else 0) (w * u) := by
  refine (Score.sum k fun t _ => (Score.trial h (by positivity) hv (x0.trans_le hx) hx).part
    (Set.mem_singleton t)).univ.of_le fun d => le_of_eq ?_
  --> d : Draw
  --> ⊢ (w * v + …) - w * u = (∑ i ∈ range k, if randint (part d i) 0 (k * n) < x then Real.log (1 + w * ↑n / ↑x * (max 0 (Y (part (part d i) 1)) - v)) else 0) - ∑ i ∈ range k, ↑x / ↑(k * n) * (w * ↑n / ↑x) * (u - v)
  obtain ⟨k0, n0⟩ := CanonicallyOrderedAdd.mul_pos.1 (x0.trans_le hx)
  --> k0 : 0 < k;  n0 : 0 < n
  rw [sum_const, card_range, nsmul_eq_mul, Nat.cast_mul]
  --> ⊢ … = … - ↑k * (↑x / (↑k * ↑n) * (w * ↑n / ↑x) * (u - v))
  generalize Finset.sum (M := ℝ) (range k) _ = s
  --> s : ℝ  ⊢ w * v + s - w * u = s - ↑k * (↑x / (↑k * ↑n) * (w * ↑n / ↑x) * (u - v))
  field_simp
  --> ⊢ w * v + s - w * u = s - w * (u - v)
  ring

/-- After any push `g` of the mass `c` at state `0`, what is left on the states and on the edges
that leave them is worth at most `c * v 0`, for a nonnegative harmonic `v`. -/
theorem flow_le {M c : ℕ} (K g inflow : ℕ → ℕ) (rate dest : ℕ → ℕ → ℕ) (v : ℕ → ℝ) (v1 : ℕ → ℕ → ℝ)
    (hM : 0 < M) (v0 : ∀ j, 0 ≤ v j) (harm : ∀ i < M, ∑ m ∈ range (K i), rate i m * (v1 i m - v i) = 0)
    (link : ∀ i < M, ∀ m < K i, rate i m ≠ 0 → dest i m < M → v1 i m = v (dest i m))
    (hin : ∀ j, inflow j ≤ (if j = 0 then c else 0)
      + ∑ i ∈ range M, g i * ∑ m ∈ range (K i), if dest i m = j then rate i m else 0) :
    ∑ i ∈ range M, (∑ m ∈ range (K i), (if M ≤ dest i m then g i * rate i m * v1 i m else 0)
      + (inflow i - g i * ∑ m ∈ range (K i), (rate i m : ℝ)) * v i) ≤ c * v 0 := by
  let f (i j : ℕ) : ℕ := g i * ∑ m ∈ range (K i), if dest i m = j then rate i m else 0
  refine (sum_congr rfl (g := fun i => inflow i * v i - ∑ j ∈ range M, f i j * v j) fun i hi => ?_).trans_le ?_
  --> i : ℕ;  hi : i ∈ range M  ⊢ … + … = ↑(inflow i) * v i - ∑ j ∈ range M, ↑(f i j) * v j
  · rw [mem_range] at hi
    --> hi : i < M
    rw [sub_mul, add_sub_left_comm, sub_eq_add_neg _ (∑ j ∈ range M, _), add_right_inj,
      eq_neg_iff_add_eq_zero]
    --> ⊢ … - (↑(g i) * ∑ m ∈ range (K i), ↑(rate i m)) * v i + ∑ j ∈ range M, ↑(f i j) * v j = 0
    refine Eq.trans ?_ (mul_eq_zero_of_right (g i : ℝ) (harm i hi))
    --> ⊢ … = ↑(g i) * ∑ m ∈ range (K i), ↑(rate i m) * (v1 i m - v i)
    simp only [f, Nat.cast_sum, mul_sum, sum_mul]
    --> ⊢ … - ∑ i_1 ∈ range (K i), ↑(g i) * ↑(rate i i_1) * v i + ∑ x ∈ range M, ∑ i_1 ∈ range (K i), ↑(g i * if dest i i_1 = x then rate i i_1 else 0) * v x = ∑ i_1 ∈ range (K i), ↑(g i) * (↑(rate i i_1) * (v1 i i_1 - v i))
    rw [sum_comm, ← sum_sub_distrib, ← sum_add_distrib]
    --> ⊢ ∑ x ∈ range (K i), ((if M ≤ dest i x then ↑(g i) * ↑(rate i x) * v1 i x else 0) - ↑(g i) * ↑(rate i x) * v i + ∑ x_1 ∈ range M, ↑(g i * if dest i x = x_1 then rate i x else 0) * v x_1) = …
    refine sum_congr rfl fun m hm => ?_
    --> m : ℕ;  hm : m ∈ range (K i)
    --> ⊢ (if M ≤ dest i m then ↑(g i) * ↑(rate i m) * v1 i m else 0) - ↑(g i) * ↑(rate i m) * v i + ∑ x ∈ range M, ↑(g i * if dest i m = x then rate i m else 0) * v x = ↑(g i) * (↑(rate i m) * (v1 i m - v i))
    by_cases z : rate i m = 0
    --> z : rate i m = 0
    · simp [z]
    --> z : ¬rate i m = 0
    rcases le_or_gt M (dest i m) with h | h
    --> h : M ≤ dest i m
    · simp [h, h.not_gt, mul_sub, mul_assoc]
    --> h : dest i m < M
    · simp [h, h.not_ge, link i hi m (mem_range.1 hm) z h]
      --> ⊢ -(↑(g i) * ↑(rate i m) * v i) + ↑(g i) * ↑(rate i m) * v (dest i m) = ↑(g i) * (↑(rate i m) * (v (dest i m) - v i))
      ring
  --> ⊢ ∑ i ∈ range M, (↑(inflow i) * v i - ∑ j ∈ range M, ↑(f i j) * v j) ≤ ↑c * v 0
  · rw [sum_sub_distrib, sum_comm, ← sum_sub_distrib, ← sum_ite_eq_of_mem' _ 0 (c * v ·) (mem_range.2 hM)]
    --> ⊢ ∑ x ∈ range M, (↑(inflow x) * v x - ∑ x_1 ∈ range M, ↑(f x_1 x) * v x) ≤ ∑ x ∈ range M, if x = 0 then ↑c * v x else 0
    refine sum_le_sum fun j _ => ?_
    --> j : ℕ;  x✝ : j ∈ range M
    --> ⊢ ↑(inflow j) * v j - ∑ x ∈ range M, ↑(f x j) * v j ≤ if j = 0 then ↑c * v j else 0
    rw [sub_le_iff_le_add, ← sum_mul, ← ite_zero_mul, ← add_mul]
    --> ⊢ ↑(inflow j) * v j ≤ ((if j = 0 then ↑c else 0) + ∑ i ∈ range M, ↑(f i j)) * v j
    exact mul_le_mul_of_nonneg_right (mod_cast hin j) (v0 j)

/-- A sum over distinct sources is at most the sum over all of them. -/
theorem gather_le (M K : ℕ) (src f : ℕ → ℕ) :
    ∑ m ∈ range K, (if src m < M ∧ ∑ k ∈ range m, (if src k = src m then 1 else 0) = 0
      then f (src m) else 0) ≤ ∑ i ∈ range M, f i := by
  rw [← sum_filter, ← sum_image]
  --> ⊢ ∑ x ∈ image src ({a ∈ range K | src a < M ∧ (∑ k ∈ range a, if src k = src a then 1 else 0) = 0}), f x ≤ ∑ i ∈ range M, f i
  · exact sum_le_sum_of_subset (image_subset_iff.2 fun m h => mem_range.2 (mem_filter.1 h).2.1)
  --> ⊢ Set.InjOn src ↑({a ∈ range K | src a < M ∧ (∑ k ∈ range a, if src k = src a then 1 else 0) = 0})
  · intro a ha b hb e
    --> a : ℕ;  ha : a ∈ ↑({a ∈ range K | src a < M ∧ (∑ k ∈ range a, if src k = src a then 1 else 0) = 0})
    --> b : ℕ;  hb : b ∈ ↑({a ∈ range K | src a < M ∧ (∑ k ∈ range a, if src k = src a then 1 else 0) = 0})
    --> e : src a = src b  ⊢ a = b
    have ha := sum_eq_zero_iff.1 (mem_filter.1 ha).2.2 b
    --> ha : b ∈ range a → (if src b = src a then 1 else 0) = 0
    have hb := sum_eq_zero_iff.1 (mem_filter.1 hb).2.2 a
    --> hb : a ∈ range b → (if src a = src b then 1 else 0) = 0
    simp [e] at ha hb
    --> ha : a ≤ b;  hb : b ≤ a
    omega

end CP.Path

end

section -- CP.Spec



/-! The interfaces between certificates, walker and engine (notes/interface.md).
`k = 0` is the lower bound on `ext`, and `k = 1` the upper bound. -/

namespace CP.Spec
open Problem Finset Chance

/-- `L` and `R` are the bitboards of the parts of `A` in `x ≤ 0` and `x ≥ 0`. -/
structure Halves (A : Finset Site) (L R : ℕ) : Prop where
  box : ∀ p ∈ A, -8 < p.1 ∧ p.1 < 8 ∧ 0 ≤ p.2 ∧ p.2 < 8
  card : #A ≤ 32
  left : L = ∑ p ∈ A, if p.1 ≤ 0 then 2 ^ (8 * p.1.natAbs + p.2.toNat) else 0
  right : R = ∑ p ∈ A, if 0 ≤ p.1 then 2 ^ (8 * p.1.natAbs + p.2.toNat) else 0

noncomputable def ofLevel (x : ℕ) : ℝ := Real.exp (-x / 2 ^ 24)

/-- `ofLevel (x A)` bounds `ext A`, and is an exact sub- or supersolution. -/
structure Cert (k : ℕ) (x : Finset Site → ℕ) (τ : ℕ) : Prop where
  valid : ∀ A, #A ≤ 64 → 0 ≤ Path.sign k * (ext A - ofLevel (x A)) + τ / 2 ^ 62
  slack : ∀ A, #A < 64 → 0 ≤ Path.sign k * gen (fun B => ofLevel (x B)) A

def Crude (half : ℕ → ℕ → ℕ → ℕ) (crude : ℕ → ℕ) : Prop :=
  ∀ k < 2, ∀ {A L R}, Halves A L R → letI x := half k 0 L + half k 1 R
    x < 2 ^ 64 ∧ crude x ≤ 17592186044416 ∧ 0 ≤ Path.excess k (2 ^ 44) A (crude x)

def Start (c : ℝ) (start : Draw → ℕ → ℕ → ℕ → ℕ → ℕ → ℕ) : Prop :=
  ∀ k < 2, ∀ {A L R}, Halves A L R → A.Nonempty → ∀ B q, 0 ≤ Path.excess k (2 ^ 44) A B → 0 < q →
    Est Set.univ (fun d => Real.exp (c * (2 ^ 40 - start d k L R B q) / 2 ^ 32))
      (1 - c + c * Path.excess k (2 ^ 44) A B / q)

/-- `lam * (engine d - true value)` has exponential moment at most 1. -/
def Engine (side : ℕ) (lam : ℝ) (engine : Draw → ℝ) : Prop :=
  Score Set.univ (fun d => lam * engine d) (lam * if side = 0 then ext {(0, 0)} else 1 - ext {(0, 0)})

end CP.Spec

end

section -- CP.Step



/-! One step of the speculative walker, for any representation of sets.

At `A` it is promised that the slack `u` of the certificate `F` is `v F / 2^24`, and it returns an
estimate of `2^30 u / promise`.  The promises at the next sets are worth `U`, in units of `F / 2^38`. -/

namespace CP.Step
open Problem Finset Chance CP.Spec CP.Local CP.Moves

variable (k : ℕ) (x : Finset Site → ℕ) (S : Set ℕ) (N : ℕ) (A : Finset Site) (v : ℕ) (X : ℕ → Draw → ℕ)

noncomputable def tail : ℝ := ⨆ A : {A : Finset Site // #A ≤ 64}, Path.sign k * (ofLevel (x A) - ext A)

noncomputable def worth : ℝ := 2 ^ 54 * (Path.sign k * (ext A - ofLevel (x A)) + tail k x) / ofLevel (x A)

noncomputable def ratio (z : Site) : ℝ := ofLevel (x (toggle A z)) / ofLevel (x A)

noncomputable def slack : ℝ := Path.sign k * moves A (ratio x A · - 1)

/-- `X pool d` is a valid walk from `(A, v)`, if the pool is uniform below `N`. -/
def Good : Prop := 0 < v → Avg S N (X · ·) (worth k x A / v)

/-- The unverified choices at a state.  There are `a / b` live draws for each unit of rate, and
`rateAt A z * len z` of them accept the move `z`, with the promise `next z`. -/
structure Plan where
  (a b : ℕ)
  (next U len : Site → ℕ)
  b0 : 0 < b
  len_le : ∀ z, len z * (16384 * v * b) ≤ a * U z
  U_le : ∀ z, U z ≤ 16384 * next z * ratio x A z

variable {x A v} (P : Plan x A v)

/-- What the accepted draws leave of the promise. -/
def Plan.rest (z : Site) : ℕ := P.a * P.U z - P.len z * (16384 * v * P.b)

/-- `b` times the number of rejected draws. -/
noncomputable def Plan.den : ℝ := moves A fun z => P.a - P.b * P.len z

noncomputable def Plan.left : ℝ :=
  P.a * 2 ^ 54 * slack k x A + moves A fun z => P.rest z * (worth k x (toggle A z) / P.next z) / 16384

/-- `X` is a valid way to go on after a rejection. -/
def Plan.Rejects : Prop := ∀ m, 0 ≤ m → 0 < P.den * v → P.left k ≤ P.den * v * m → Avg S N (X · ·) m

variable {k S N X} {τ : ℕ} {S' : Set ℕ} {X' : ℕ → Draw → ℕ}

theorem ofLevel_pos (n : ℕ) : 0 < ofLevel n := Real.exp_pos _

theorem card_toggle (A : Finset Site) (z : Site) : #(toggle A z) = if z ∈ A then #A - 1 else #A + 1 := by
  unfold toggle
  --> ⊢ #(if z ∈ A then A.erase z else insert z A) = if z ∈ A then #A - 1 else #A + 1
  split_ifs with h <;> simp [h]

theorem worth_nonneg (h : Cert k x τ) (hA : #A ≤ 64) : 0 ≤ worth k x A := by
  have : _ ≤ tail k x := le_ciSup ⟨(τ / 2 ^ 62 : ℝ), Set.forall_mem_range.2 fun A => by linarith [h.valid A A.2]⟩ ⟨A, hA⟩
  --> this : Path.sign k * (ofLevel (x ↑⟨A, hA⟩) - ext ↑⟨A, hA⟩) ≤ tail k x
  exact div_nonneg (by linarith) (ofLevel_pos _).le

theorem tail_le (h : Cert k x τ) : tail k x ≤ τ / 2 ^ 62 :=
  Real.iSup_le (fun A => by linarith [h.valid A A.2]) (by positivity)

theorem worth_next (h : Cert k x τ) (hA : #A < 64) (z : Site) : 0 ≤ worth k x (toggle A z) :=
  worth_nonneg h (by grind [card_toggle])

theorem slack_nonneg (h : Cert k x τ) (hA : #A < 64) : 0 ≤ slack k x A := by
  have := ofLevel_pos (x A)
  --> this : 0 < ofLevel (x A)
  refine (div_nonneg (h.slack A hA) this.le).trans_eq ?_
  --> ⊢ Path.sign k * gen (fun B => ofLevel (x B)) A / ofLevel (x A) = slack k x A
  simp only [slack, gen_eq_moves, moves, ratio, mul_div_assoc, sum_div, sub_div, div_self this.ne']

theorem bellman (k : ℕ) (x : Finset Site → ℕ) (A : Finset Site) :
    2 ^ 54 * slack k x A = moves A fun z => worth k x A - ratio x A z * worth k x (toggle A z) := by
  rw [← sub_eq_zero, ← mul_zero (2 ^ 54 * Path.sign k / ofLevel (x A) : ℝ), ← gen_ext A]
  --> ⊢ (2 ^ 54 * slack k x A - …) = 2 ^ 54 * Path.sign k / ofLevel (x A) * gen ext A
  simp only [slack, gen_eq_moves, moves, mul_sum, ← sum_sub_distrib, worth, ratio]
  refine sum_congr rfl fun z _ => ?_
  --> z : Site;  x✝ : z ∈ anchors A [0, (1, 0), (-1, 0), (0, 1), (0, -1)]
  --> ⊢ 2 ^ 54 * (Path.sign k * (↑(rateAt A z) * (ofLevel (x (toggle A z)) / ofLevel (x A) - 1))) - ↑(rateAt A z) * (2 ^ 54 * (Path.sign k * (ext A - ofLevel (x A)) + tail k x) / ofLevel (x A) - ofLevel (x (toggle A z)) / ofLevel (x A) * (2 ^ 54 * (Path.sign k * (ext (toggle A z) - ofLevel (x (toggle A z))) + tail k x) / ofLevel (x (toggle A z)))) = … * (↑(rateAt A z) * (ext (toggle A z) - ext A))
  have := ofLevel_pos (x A)
  --> this : 0 < ofLevel (x A)
  have := ofLevel_pos (x (toggle A z))
  --> this : 0 < ofLevel (x (toggle A z))
  field_simp
  --> ⊢ ↑(rateAt A z) * (Path.sign k * (ofLevel (x (toggle A z)) - ofLevel (x A)) - (… + tail k x - …)) = Path.sign k * ↑(rateAt A z) * (ext (toggle A z) - ext A)
  ring

namespace Good

theorem zero (h : Cert k x τ) (hA : #A ≤ 64) (e : ∀ q d, X q d = 0) : Good k x S N A v X := fun _ =>
  have := div_nonneg (worth_nonneg h hA) v.cast_nonneg
  .const this (by simpa [e])

theorem of_le (h : Good k x S N A v X) (le : ∀ q d, X' q d ≤ X q d) : Good k x S N A v X' :=
  fun v0 => (h v0).of_le fun q d => Nat.cast_le.2 (le q d)

theorem mono (h : Good k x S N A v X) (hS : S ⊆ S') : Good k x S' N A v X := fun v0 => (h v0).mono hS le_rfl

theorem congr {B : Finset Site} (h : Good k x S N B v X) (he : ext B = ext A) (hx : x B = x A) :
    Good k x S N A v X := by rwa [Good, worth, ← he, ← hx]

/-- Replace the pool by a fresh one. -/
theorem fill {j M : ℕ} (h : Good k x (S \ {j}) M A v X) (hj : j ∈ S) (hM : 0 < M) :
    Good k x S N A v fun _ d => X (randint d j M) d := fun v0 => .of_est fun _ _ => (h v0).fill hj hM

theorem of_est {Y : Draw → ℕ} (h : Est S (fun d => v * Y d) (worth k x A)) : Good k x S N A v fun _ => Y :=
  fun v0 => .of_est fun _ _ => ((h.smul (inv_nonneg.2 v.cast_nonneg)).le (inv_mul_eq_div ..).le).of_le
    fun _ => (inv_mul_cancel_left₀ (by positivity) _).ge

theorem est {Y : Draw → ℕ} (g : Good k x S 1 A v fun _ => Y) (h : Cert k x τ) (hA : #A ≤ 64) :
    Est S (fun d => v * Y d) (worth k x A) := by
  obtain rfl | v0 := v.eq_zero_or_pos
  --> g : Good k x S 1 A 0 fun x => Y  ⊢ Est S (fun d => ↑0 * ↑(Y d)) (worth k x A)
  · exact .const (worth_nonneg h hA) (by simp [worth_nonneg h hA])
  --> v0 : v > 0
  obtain ⟨e, le, g⟩ := g v0
  --> e : ℕ → ℝ;  le : ∑ q ∈ range 1, e q ≤ ↑1 * (worth k x A / ↑v)
  --> g : ∀ q < 1, Est S ((fun x1 x2 => ↑((fun x => Y) x1 x2)) q) (e q)
  exact ((g 0 one_pos).smul v.cast_nonneg).le ((le_div_iff₀' (by positivity)).1 (by simpa using le))

end Good

theorem min_len_le {a b keep : ℕ} (h : keep * b ≤ a) (cap U v : ℕ) :
    min cap (keep * U / (16384 * v)) * (16384 * v * b) ≤ a * U := by
  grw [min_le_right, ← mul_assoc, Nat.div_mul_le_self, mul_right_comm, h]

namespace Plan

theorem next_pos {z : Site} (h : 0 < P.a * P.U z) : 0 < P.next z :=
  Nat.pos_of_ne_zero fun e => by simp [show P.U z = 0 by simpa [e] using P.U_le z] at h

theorem rejects_zero (e : ∀ q d, X q d = 0) : P.Rejects k S N X := fun _ m0 _ _ => .const m0 (by simpa [e])

theorem Rejects.of_le {P : Plan x A v} (h : P.Rejects k S N X) (le : ∀ q d, X' q d ≤ X q d) :
    P.Rejects k S N X' := fun m m0 pos hm => (h m m0 pos hm).of_le fun q d => Nat.cast_le.2 (le q d)

theorem left_le (h : Cert k x τ) (hA : #A < 64) :
    P.left k ≤ moves A fun z => P.a * worth k x A - P.len z * v * P.b * (worth k x (toggle A z) / P.next z) := by
  rw [left, mul_assoc, bellman, moves, moves, mul_sum, ← sum_add_distrib]
  --> ⊢ ∑ x_1 ∈ anchors A [0, (1, 0), (-1, 0), (0, 1), (0, -1)], (↑P.a * (↑(rateAt A x_1) * (worth k x A - ratio x A x_1 * worth k x (toggle A x_1))) + ↑(rateAt A x_1) * (↑(P.rest x_1) * (worth k x (toggle A x_1) / ↑(P.next x_1)) / 16384)) ≤ …
  refine sum_le_sum fun z _ => ?_
  --> z : Site;  x✝ : z ∈ anchors A [0, (1, 0), (-1, 0), (0, 1), (0, -1)]
  --> ⊢ ↑P.a * (↑(rateAt A z) * (worth k x A - ratio x A z * worth k x (toggle A z))) + ↑(rateAt A z) * (↑(P.rest z) * … / 16384) ≤ ↑(rateAt A z) * (fun z => ↑P.a * worth k x A - ↑(P.len z) * ↑v * ↑P.b * (worth k x (toggle A z) / ↑(P.next z))) z
  have w := worth_next h hA z
  --> w : 0 ≤ worth k x (toggle A z)
  have : P.U z * (worth k x (toggle A z) / P.next z) ≤ 16384 * ratio x A z * worth k x (toggle A z) := by
    have : 0 < ratio x A z := div_pos (ofLevel_pos _) (ofLevel_pos _)
    grw [P.U_le, ← mul_one (_ * worth ..), ← div_self_le_one (P.next z : ℝ)]
    --> ⊢ 16384 * ↑(P.next z) * ratio x A z * … ≤ … * (↑(P.next z) / ↑(P.next z))
    exact le_of_eq (by ring)
  push_cast [rest, P.len_le]
  --> ⊢ … + ↑(rateAt A z) * ((↑P.a * ↑(P.U z) - ↑(P.len z) * (16384 * ↑v * ↑P.b)) * … / 16384) ≤ ↑(rateAt A z) * (↑P.a * worth k x A - …)
  linear_combination rateAt A z * P.a / 16384 * this

/-- The lowest digit `r` of the pool is null (try again), accepts the move at `site r`, or is rejected. -/
theorem step (h : Cert k x τ) (hA : #A < 64) {T : ℕ} (T0 : 0 < T) (Y : ℕ → ℕ → Draw → ℕ) (site : ℕ → Site)
    (null accept : ℕ → Prop) [DecidablePred null] [DecidablePred accept]
    (live : #{r ∈ range T | ¬null r} * P.b = moves A fun _ => P.a)
    (accepted : ∀ f : Site → ℝ, ∑ r ∈ range T with accept r, f (site r) = moves A fun z => P.len z * f z)
    (hnull : ∀ r < T, null r → ¬accept r ∧ Good k x S N A v (Y r))
    (haccept : ∀ r < T, accept r → Good k x S N (toggle A (site r)) (P.next (site r)) (Y r))
    (hreject : ∀ r < T, ¬null r → ¬accept r → P.Rejects k S N (Y r)) :
    Good k x S (N * T) A v fun q => Y (q % T) (q / T) := fun v0 => by
  --> ⊢ Avg S (N * T) (fun x1 x2 => ↑((fun q => Y (q % T) (q / T)) x1 x2)) (worth k x A / ↑v)
  let w := worth k x A / v
  let w' (z) := worth k x (toggle A z) / P.next z
  have b0 := P.b0
  --> b0 : 0 < P.b
  have sum (c : Site → ℝ) (ρ : ℝ) : ∑ r ∈ range T, (if null r then 0 else if accept r then c (site r) else ρ)
      = moves A (fun z => P.len z * c z) + P.den * ρ / P.b := by
    trans ∑ r ∈ range T with accept r, (c (site r) - ρ) + ∑ r ∈ range T with ¬null r, ρ
    --> ⊢ … = ∑ r ∈ range T with accept r, (c (site r) - ρ) + ∑ r ∈ range T with ¬null r, ρ
    · rw [sum_filter, sum_filter, ← sum_add_distrib]
      --> ⊢ … = ∑ x ∈ range T, ((if accept x then c (site x) - ρ else 0) + if ¬null x then ρ else 0)
      exact sum_congr rfl fun r hr => by have := fun n => (hnull r (mem_range.1 hr) n).1; clear * - this; /-> r : ℕ;  this : null r → ¬accept r  ⊢ (if null r then 0 else if accept r then c (site r) else ρ) = (if accept r then c (site r) - ρ else 0) + if ¬null r then ρ else 0 -/ grind
    --> ⊢ ∑ r ∈ range T with accept r, (c (site r) - ρ) + ∑ r ∈ range T with ¬null r, ρ = …
    rw [accepted (c · - ρ), sum_const, nsmul_eq_mul, eq_div_of_mul_eq (by positivity) live]
    --> ⊢ (moves A fun z => ↑(P.len z) * (c z - ρ)) + (moves A fun x_1 => ↑P.a) / ↑P.b * ρ = …
    simp only [den, moves, sum_div, sum_mul, ← sum_add_distrib]
    --> ⊢ ∑ x_1 ∈ anchors A [0, (1, 0), (-1, 0), (0, 1), (0, -1)], (↑(rateAt A x_1) * (↑(P.len x_1) * (c x_1 - ρ)) + ↑(rateAt A x_1) * ↑P.a / ↑P.b * ρ) = ∑ x_1 ∈ anchors A [0, (1, 0), (-1, 0), (0, 1), (0, -1)], (↑(rateAt A x_1) * (↑(P.len x_1) * c x_1) + ↑(rateAt A x_1) * (↑P.a - ↑P.b * ↑(P.len x_1)) * ρ / ↑P.b)
    exact sum_congr rfl fun z _ => by field
  have count := sum (fun _ => 0) P.b
  --> count : (∑ r ∈ range T, if null r then 0 else if accept r then 0 else ↑P.b) = (moves A fun z => ↑(P.len z) * 0) + P.den * ↑P.b / ↑P.b
  rw [show moves A _ = 0 by simp [moves], zero_add, mul_div_cancel_right₀ _ (by positivity)] at count
  --> count : (∑ r ∈ range T, if null r then 0 else if accept r then 0 else ↑P.b) = P.den
  have den0 : 0 ≤ P.den := count ▸ by positivity
  have left0 : 0 ≤ P.left k := add_nonneg (mul_nonneg (by positivity) (slack_nonneg h hA))
    (sum_nonneg fun z _ => by have := worth_next h hA z; /-> z : Site;  x✝ : z ∈ anchors A [0, (1, 0), (-1, 0), (0, 1), (0, -1)];  this : 0 ≤ worth k x (toggle A z)  ⊢ 0 ≤ ↑(rateAt A z) * (fun z => ↑(P.rest z) * (worth k x (toggle A z) / ↑(P.next z)) / 16384) z -/ positivity)
  let ρ := P.left k / (P.den * v)
  refine .digit (Y · · ·) (fun r => w + if null r then 0 else if accept r then w' (site r) - w else ρ - w)
    T0 ?_ fun r hr => ?_
  --> ⊢ ∑ r ∈ range T, (w + if null r then 0 else if accept r then w' (site r) - w else ρ - w) ≤ ↑T * (worth k x A / ↑v)
  · have : P.den * ρ ≤ P.left k / v := by
      grw [← mul_one (_ / _), ← div_self_le_one P.den]
      --> ⊢ P.den * ρ ≤ left k P / ↑v * (P.den / P.den)
      exact le_of_eq (by ring)
    grw [sum_add_distrib, sum (w' · - w), mul_sub, this, P.left_le h hA]
    --> ⊢ ∑ x ∈ range T, w + ((moves A fun z => ↑(P.len z) * (w' z - w)) + ((moves A fun z => ↑P.a * worth k x A - ↑(P.len z) * ↑v * ↑P.b * (worth k x (toggle A z) / ↑(P.next z))) / ↑v - P.den * w) / ↑P.b) ≤ ↑T * (worth k x A / ↑v)
    simp only [sum_const, card_range, nsmul_eq_mul, add_le_iff_nonpos_right, den, moves,
      sum_div, sum_mul, ← sum_sub_distrib, ← sum_add_distrib, w, w']
    --> ⊢ ∑ x_1 ∈ anchors A [0, (1, 0), (-1, 0), (0, 1), (0, -1)], (↑(rateAt A x_1) * (↑(P.len x_1) * (worth k x (toggle A x_1) / ↑(P.next x_1) - worth k x A / ↑v)) + (↑(rateAt A x_1) * (↑P.a * worth k x A - ↑(P.len x_1) * ↑v * ↑P.b * (worth k x (toggle A x_1) / ↑(P.next x_1))) / ↑v - ↑(rateAt A x_1) * (↑P.a - ↑P.b * ↑(P.len x_1)) * (worth k x A / ↑v)) / ↑P.b) ≤ 0
    refine (sum_eq_zero fun z _ => ?_).le
    --> z : Site;  x✝ : z ∈ anchors A [0, (1, 0), (-1, 0), (0, 1), (0, -1)]
    --> ⊢ ↑(rateAt A z) * (↑(P.len z) * (worth k x (toggle A z) / ↑(P.next z) - worth k x A / ↑v)) + (↑(rateAt A z) * (↑P.a * worth k x A - ↑(P.len z) * ↑v * ↑P.b * (worth k x (toggle A z) / ↑(P.next z))) / ↑v - ↑(rateAt A z) * (↑P.a - ↑P.b * ↑(P.len z)) * (worth k x A / ↑v)) / ↑P.b = 0
    generalize worth k x (toggle A z) / P.next z = t
    --> t : ℝ
    --> ⊢ ↑(rateAt A z) * (↑(P.len z) * (t - worth k x A / ↑v)) + (↑(rateAt A z) * (↑P.a * worth k x A - ↑(P.len z) * ↑v * ↑P.b * t) / ↑v - …) / ↑P.b = 0
    field
  --> r : ℕ;  hr : r < T
  --> ⊢ Avg S N (fun x2 x3 => ↑(Y r x2 x3)) (w + if null r then 0 else if accept r then w' (site r) - w else ρ - w)
  split_ifs with z acc
  --> z : null r  ⊢ Avg S N (fun x2 x3 => ↑(Y r x2 x3)) (w + 0)
  · simpa using (hnull r hr z).2 v0
  --> z : ¬null r;  acc : accept r  ⊢ Avg S N (fun x2 x3 => ↑(Y r x2 x3)) (w + (w' (site r) - w))
  · rw [add_sub_cancel]
    --> ⊢ Avg S N (fun x2 x3 => ↑(Y r x2 x3)) (w' (site r))
    refine haccept r hr acc (P.next_pos ((Nat.mul_pos ?_ (by positivity)).trans_le (P.len_le _)))
    --> ⊢ 0 < P.len (site r)
    have := (accepted fun z => if P.len z = 0 then 1 else 0).trans (sum_eq_zero fun _ _ => by simp +contextual)
    --> this : (∑ r ∈ range T with accept r, if P.len (site r) = 0 then 1 else 0) = 0
    simpa [Nat.pos_iff_ne_zero] using (sum_eq_zero_iff_of_nonneg fun _ _ => by positivity).1 this r (by simp [hr, acc])
  --> z : ¬null r;  acc : ¬accept r  ⊢ Avg S N (fun x2 x3 => ↑(Y r x2 x3)) (w + (ρ - w))
  · have : 0 < P.den := count ▸ sum_pos' (fun _ _ => by positivity) ⟨r, by simp [hr, z, acc, b0]⟩
    rw [add_sub_cancel]
    --> ⊢ Avg S N (fun x2 x3 => ↑(Y r x2 x3)) ρ
    exact hreject r hr z acc ρ (by positivity) (by positivity) (mul_div_cancel₀ _ (by positivity)).ge

/-- After a rejection, choose a move in proportion to `rest`, or stop, and multiply by `y / 2^30`. -/
theorem rejects (h : Cert k x τ) (hA : #A < 64) {j K stop total y : ℕ} (site : ℕ → Site) (rate wt : ℕ → ℕ)
    (Y : ℕ → ℕ → Draw → ℕ) (hj : j ∈ S) (enum : ∀ f, moves A f = ∑ t ∈ range K, rate t * f (site t))
    (hwt : ∀ t < K, wt t ≤ rate t * P.rest (site t)) (hstop : stop ≤ P.a * 2 ^ 38 * slack k x A)
    (htotal : total = ∑ t ∈ range K, wt t + stop)
    (hy : y * (((∑ t ∈ range K, rate t) * P.a - (∑ t ∈ range K, rate t * P.len (site t)) * P.b) * v) ≤ 65536 * total)
    (hY : ∀ t < K, rate t ≠ 0 → Good k x (S \ {j}) N (toggle A (site t)) (P.next (site t)) (Y t))
    (hX : ∀ q d, X q d = 0 ∨ ∑ t ∈ range K, wt t ≤ randint d j total ∧ X q d ≤ y ∨
      ∃ t < K, Hit wt t (randint d j total) ∧ X q d ≤ y * Y t q d / 1073741824) :
    P.Rejects k S N X := fun m m0 pos hm => by
  --> ⊢ Avg S N (fun x1 x2 => ↑(X x1 x2)) m
  have den : y * (P.den * v) ≤ 65536 * total := by
    have e : P.den = ((∑ t ∈ range K, rate t) * P.a : ℕ) - ((∑ t ∈ range K, rate t * P.len (site t)) * P.b : ℕ) := by
      simp [den, enum, mul_sub, sum_mul, mul_assoc, mul_comm (P.b : ℝ)]
    rw [e, ← Nat.cast_sub (Nat.cast_le.1 (sub_pos.1 (e ▸ pos_of_mul_pos_left pos v.cast_nonneg)).le)]
    --> ⊢ ↑y * (↑((∑ t ∈ range K, rate t) * P.a - (∑ t ∈ range K, rate t * P.len (site t)) * P.b) * ↑v) ≤ 65536 * ↑total
    exact_mod_cast hy
  generalize P.den * v = D at hm den pos
  --> D : ℝ;  hm : left k P ≤ D * m;  den : ↑y * D ≤ 65536 * ↑total;  pos : 0 < D
  obtain rfl | t0 := total.eq_zero_or_pos
  --> htotal : 0 = ∑ t ∈ range K, wt t + stop
  --> hy : y * (((∑ t ∈ range K, rate t) * P.a - (∑ t ∈ range K, rate t * P.len (site t)) * P.b) * v) ≤ 65536 * 0
  --> hX : ∀ (q : ℕ) (d : Draw), X q d = 0 ∨ ∑ t ∈ range K, wt t ≤ randint d j 0 ∧ X q d ≤ y ∨ ∃ t < K, Hit wt t (randint d j 0) ∧ X q d ≤ y * Y t q d / 1073741824
  --> den : ↑y * D ≤ 65536 * ↑0
  · have : y = 0 := Nat.cast_nonpos.1 (nonpos_of_mul_nonpos_left (by simpa using den) pos)
    exact .const m0 fun q d => by simpa [show X q d = 0 by grind]
  --> t0 : total > 0
  refine .choose wt (fun t q d => y / 2 ^ 30 * Y t q d) (fun t => y / 2 ^ 30 * (worth k x (toggle A (site t)) / P.next (site t)))
    y.cast_nonneg hj t0 htotal (le_of_mul_le_mul_right ?_ pos) (fun t ht w0 => ?_) fun q d => ?_
  --> ⊢ (∑ i ∈ range K, ↑(wt i) * (↑y / 2 ^ 30 * (worth k x (toggle A (site i)) / ↑(P.next (site i)))) + ↑stop * ↑y) * D ≤ ↑total * m * D
  · have : ∑ t ∈ range K, wt t * (y / 2 ^ 30 * (worth k x (toggle A (site t)) / P.next (site t))) + stop * y
        ≤ y / 65536 * P.left k := by
      rw [left, enum, mul_add, mul_sum, add_comm]
      --> ⊢ ↑stop * ↑y + … ≤ ↑y / 65536 * (↑P.a * 2 ^ 54 * slack k x A) + ∑ i ∈ range K, ↑y / 65536 * (↑(rate i) * (↑(P.rest (site i)) * (worth k x (toggle A (site i)) / ↑(P.next (site i))) / 16384))
      refine add_le_add (by linear_combination (y : ℝ) * hstop) (sum_le_sum fun t ht => ?_)
      --> t : ℕ;  ht : t ∈ range K
      --> ⊢ … ≤ ↑y / 65536 * (↑(rate t) * (↑(P.rest (site t)) * (worth k x (toggle A (site t)) / ↑(P.next (site t))) / 16384))
      have := worth_next h hA (site t)
      --> this : 0 ≤ worth k x (toggle A (site t))
      grw [hwt t (mem_range.1 ht)]
      --> ⊢ ↑(rate t * P.rest (site t)) * … ≤ …
      exact le_of_eq (by push_cast; /-> ⊢ ↑(rate t) * ↑(P.rest (site t)) * … = … -/ ring)
    grw [this, hm]
    --> ⊢ ↑y / 65536 * (D * m) * D ≤ ↑total * m * D
    linear_combination D * m / 65536 * den
  --> t : ℕ;  ht : t < K;  w0 : 0 < wt t
  --> ⊢ Avg (S \ {j}) N (fun q d => ↑y / 2 ^ 30 * ↑(Y t q d)) (↑y / 2 ^ 30 * (worth k x (toggle A (site t)) / ↑(P.next (site t))))
  · obtain ⟨r0, rest0⟩ := CanonicallyOrderedAdd.mul_pos.1 (w0.trans_le (hwt t ht))
    --> r0 : 0 < rate t;  rest0 : 0 < P.rest (site t)
    exact (hY t ht r0.ne' (P.next_pos (rest0.trans_le (Nat.sub_le ..)))).smul (by positivity)
  --> q : ℕ;  d : Draw
  --> ⊢ ↑(X q d) = 0 ∨ ∑ i ∈ range K, wt i ≤ randint d j total ∧ ↑(X q d) ≤ ↑y ∨ ∃ i < K, Hit wt i (randint d j total) ∧ ↑(X q d) ≤ ↑y / 2 ^ 30 * ↑(Y i q d)
  · refine (hX q d).imp (by simp) (.imp (.imp_right Nat.cast_le.2) (.imp fun t => .imp_right (.imp_right fun le => ?_)))
    --> t : ℕ;  le : X q d ≤ y * Y t q d / 1073741824  ⊢ ↑(X q d) ≤ ↑y / 2 ^ 30 * ↑(Y t q d)
    grw [le, Nat.cast_div_le]
    --> ⊢ ↑(y * Y t q d) / ↑1073741824 ≤ ↑y / 2 ^ 30 * ↑(Y t q d)
    exact le_of_eq (by push_cast; /-> ⊢ ↑y * ↑(Y t q d) / 1073741824 = ↑y / 2 ^ 30 * ↑(Y t q d) -/ ring)

end Plan

end CP.Step

end

section -- CP.Board


/-! The formats shared by the fast and the slow walker. -/

namespace CP.Board
open Problem Finset CP.Local CP.Moves

/-- The offset with the code `32768 + dx + 181 dy`. -/
def offset (c : ℕ) : Site := (((c + 83) % 181 : ℕ) - 90, ((c + 83) / 181 : ℕ) - 181)

def window (cells : ℕ → ℕ) (A : Finset Site) (z : Site) (j : ℕ) : ℕ :=
  ∑ t ∈ range 64, chi A (z + offset (cells (j * 64 + t))) * 2 ^ t

/-- `gain` computes what a site adds to `E`. -/
def Gains (E : Finset Site → ℕ) (cells : ℕ → ℕ) (gain : ℕ → ℕ → ℕ → ℕ → ℕ) : Prop :=
  ∀ A z, E (insert z A) = E (A.erase z)
    + gain (window cells A z 0) (window cells A z 1) (window cells A z 2) (window cells A z 3)

def cell (z : ℕ) : Site := ((z / 16 : ℕ) - 7, (z % 16 : ℕ) - 1)

/-- `Spec.Halves`, bit by bit and for any size. -/
structure Bits (A : Finset Site) (L R : ℕ) : Prop where
  box : ∀ p ∈ A, -8 < p.1 ∧ p.1 < 8 ∧ 0 ≤ p.2 ∧ p.2 < 8
  left : L = ∑ t ∈ range 64, chi A (-(t / 8 : ℕ), (t % 8 : ℕ)) * 2 ^ t
  right : R = ∑ t ∈ range 64, chi A ((t / 8 : ℕ), (t % 8 : ℕ)) * 2 ^ t

theorem bit_sum {b : ℕ → ℕ} (h : ∀ t, b t < 2) {n i : ℕ} (hi : i < n) :
    (∑ t ∈ range n, b t * 2 ^ t) / 2 ^ i % 2 = b i := by
  induction n generalizing b i with
  --> hi : i < 0  ⊢ (∑ t ∈ range 0, b t * 2 ^ t) / 2 ^ i % 2 = b i
  | zero => omega
  | succ n ih =>
    --> ih : ∀ {b : ℕ → ℕ}, (∀ (t : ℕ), b t < 2) → ∀ {i : ℕ}, i < n → (∑ t ∈ range n, b t * 2 ^ t) / 2 ^ i % 2 = b i
    --> hi : i < n + 1  ⊢ (∑ t ∈ range (n + 1), b t * 2 ^ t) / 2 ^ i % 2 = b i
    have := h 0
    --> this : b 0 < 2
    simp only [sum_range_succ', pow_succ, ← mul_assoc, ← sum_mul]
    --> ⊢ ((∑ i ∈ range n, b (i + 1) * 2 ^ i) * 2 + b 0 * 2 ^ 0) / 2 ^ i % 2 = b i
    obtain _ | i := i
    --> hi : 0 < n + 1  ⊢ ((∑ i ∈ range n, b (i + 1) * 2 ^ i) * 2 + b 0 * 2 ^ 0) / 2 ^ 0 % 2 = b 0
    · omega
    --> hi : i + 1 < n + 1
    --> ⊢ ((∑ i ∈ range n, b (i + 1) * 2 ^ i) * 2 + b 0 * 2 ^ 0) / 2 ^ (i + 1) % 2 = b (i + 1)
    rw [pow_succ', ← Nat.div_div_eq_div_mul, ← ih (b := fun t => b (t + 1)) (fun _ => h _) (i := i) (by omega)]
    --> ⊢ … / 2 / 2 ^ i % 2 = (∑ t ∈ range n, b (t + 1) * 2 ^ t) / 2 ^ i % 2
    congr 2
    --> ⊢ ((∑ i ∈ range n, b (i + 1) * 2 ^ i) * 2 + b 0 * 2 ^ 0) / 2 = ∑ t ∈ range n, b (t + 1) * 2 ^ t
    omega

theorem bits_of {A : Finset Site} {L R : ℕ} (box : ∀ p ∈ A, -8 < p.1 ∧ p.1 < 8 ∧ 0 ≤ p.2 ∧ p.2 < 8)
    (left : L = ∑ p ∈ A, if p.1 ≤ 0 then 2 ^ (8 * p.1.natAbs + p.2.toNat) else 0)
    (right : R = ∑ p ∈ A, if 0 ≤ p.1 then 2 ^ (8 * p.1.natAbs + p.2.toNat) else 0) : Bits A L R := by
  subst left right
  --> ⊢ Bits A (∑ p ∈ A, if p.1 ≤ 0 then 2 ^ (8 * p.1.natAbs + p.2.toNat) else 0) (∑ p ∈ A, if 0 ≤ p.1 then 2 ^ (8 * p.1.natAbs + p.2.toNat) else 0)
  refine ⟨box, ?_, ?_⟩ <;> simp only [chi, ite_mul, one_mul, zero_mul, ← sum_filter]
  --> ⊢ ∑ a ∈ A with a.1 ≤ 0, 2 ^ (8 * a.1.natAbs + a.2.toNat) = ∑ a ∈ range 64 with (-↑(a / 8), ↑(a % 8)) ∈ A, 2 ^ a
  · refine sum_nbij' (fun p => 8 * p.1.natAbs + p.2.toNat) (fun t => (-(t / 8 : ℕ), (t % 8 : ℕ))) ?_ ?_ ?_ ?_ ?_
      <;> grind
  --> ⊢ ∑ a ∈ A with 0 ≤ a.1, 2 ^ (8 * a.1.natAbs + a.2.toNat) = ∑ a ∈ range 64 with (↑(a / 8), ↑(a % 8)) ∈ A, 2 ^ a
  · refine sum_nbij' (fun p => 8 * p.1.natAbs + p.2.toNat) (fun t => ((t / 8 : ℕ), (t % 8 : ℕ))) ?_ ?_ ?_ ?_ ?_
      <;> grind

theorem _root_.CP.Spec.Halves.bits {A : Finset Site} {L R : ℕ} (h : Spec.Halves A L R) : Bits A L R := bits_of h.box h.left h.right

end CP.Board

end

section -- Gen.Lower.Cert_Forms



/-! What windows, terms, forms and systems mean (src/cert/forms.txt). -/

namespace CP.Cert
open Problem Finset Numerics
open CP.Local (chi chi_lt)

def turn (r : ℕ) (p : Site) : Site :=
  if r % 4 = 0 then p else if r % 4 = 1 then (-p.2, p.1) else if r % 4 = 2 then -p else (p.2, -p.1)

theorem turn_add (r : ℕ) (p q : Site) : turn r (p + q) = turn r p + turn r q := by
  unfold turn
  --> ⊢ (if r % 4 = 0 then p + q else if r % 4 = 1 then (-(p + q).2, (p + q).1) else if r % 4 = 2 then -(p + q) else ((p + q).2, -(p + q).1)) = (if r % 4 = 0 then p else if r % 4 = 1 then (-p.2, p.1) else if r % 4 = 2 then -p else (p.2, -p.1)) + if r % 4 = 0 then q else if r % 4 = 1 then (-q.2, q.1) else if r % 4 = 2 then -q else (q.2, -q.1)
  split_ifs <;> simp [add_comm]

theorem turn_sub (r : ℕ) (p q : Site) : turn r (p - q) = turn r p - turn r q := by
  rw [eq_sub_iff_add_eq, ← turn_add, sub_add_cancel]

@[simp] theorem turn_origin (r : ℕ) : turn r 0 = 0 := by simpa using turn_sub r 0 0

@[simp] theorem turn_zero (p : Site) : turn 0 p = p := rfl

theorem turn_congr {r s : ℕ} (h : r % 4 = s % 4) : turn r = turn s := by
  unfold turn
  --> ⊢ (fun p => if r % 4 = 0 then p else if r % 4 = 1 then (-p.2, p.1) else if r % 4 = 2 then -p else (p.2, -p.1)) = fun p => if s % 4 = 0 then p else if s % 4 = 1 then (-p.2, p.1) else if s % 4 = 2 then -p else (p.2, -p.1)
  rw [h]

theorem four_cases (r : ℕ) : r % 4 = 0 ∨ r % 4 = 1 ∨ r % 4 = 2 ∨ r % 4 = 3 := by omega

theorem turn_turn (r s : ℕ) (p : Site) : turn r (turn s p) = turn (r + s) p := by
  obtain ⟨x, y⟩ := p
  --> x y : ℤ  ⊢ turn r (turn s (x, y)) = turn (r + s) (x, y)
  unfold turn
  rw [Nat.add_mod]
  obtain a | a | a | a := four_cases r <;> obtain b | b | b | b := four_cases s <;> rw [a, b] <;> simp

theorem turn_inj {r : ℕ} {p q : Site} : turn r p = turn r q ↔ p = q := by
  unfold turn
  --> ⊢ ((if r % 4 = 0 then p else if r % 4 = 1 then (-p.2, p.1) else if r % 4 = 2 then -p else (p.2, -p.1)) = if r % 4 = 0 then q else if r % 4 = 1 then (-q.2, q.1) else if r % 4 = 2 then -q else (q.2, -q.1)) ↔ p = q
  split_ifs <;> simp [Prod.ext_iff, and_comm]

def cellOf (c : ℕ) : Site := ((c / 16 % 16 : ℕ) - 8, (c % 16 : ℕ) - 8)

noncomputable def site (w i : ℕ) : Site := turn w (cellOf (cItem (w / 1024) i) + cellOf (w / 4))

theorem site_le (r w i : ℕ) : turn r (site w i) ∈ Icc (-16, -16) (16, 16) := by
  rw [site, turn_turn, turn, cellOf, cellOf]
  split_ifs <;> simp only [mem_Icc, Prod.mk_add_mk, Prod.neg_mk, Prod.mk_le_mk] <;> omega

theorem cSite_eq (w i : ℕ) :
    cSite w i = 32768 + (site w i).1 + 181 * (site w i).2 ∧ -16 ≤ (site w i).1 ∧ (site w i).1 ≤ 16 := by
  have := mem_Icc.1 (site_le 0 w i)
  --> this : (-16, -16) ≤ turn 0 (site w i) ∧ turn 0 (site w i) ≤ (16, 16)
  refine ⟨?_, this.1.1, this.2.1⟩
  --> ⊢ ↑(cSite w i) = 32768 + (site w i).1 + 181 * (site w i).2
  simp only [cSite_def, cCoord_def, site, turn, cellOf, Nat.add_mod w, Nat.div_div_eq_div_mul]
  obtain a | a | a | a := four_cases w <;> rw [a] <;> simp <;> omega

theorem cSite_inj {w i v j : ℕ} : cSite w i = cSite v j ↔ site w i = site v j := by
  have := cSite_eq w i
  --> this : ↑(cSite w i) = 32768 + (site w i).1 + 181 * (site w i).2 ∧ -16 ≤ (site w i).1 ∧ (site w i).1 ≤ 16
  have := cSite_eq v j
  --> this : ↑(cSite v j) = 32768 + (site v j).1 + 181 * (site v j).2 ∧ -16 ≤ (site v j).1 ∧ (site v j).1 ≤ 16
  rw [Prod.ext_iff]
  --> ⊢ cSite w i = cSite v j ↔ (site w i).1 = (site v j).1 ∧ (site w i).2 = (site v j).2
  omega

theorem offset_cSite (w i : ℕ) : Board.offset (cSite w i) = site w i := by
  have := cSite_eq w i
  --> this : ↑(cSite w i) = 32768 + (site w i).1 + 181 * (site w i).2 ∧ -16 ≤ (site w i).1 ∧ (site w i).1 ≤ 16
  simp only [Board.offset, Prod.ext_iff]
  --> ⊢ ↑((cSite w i + 83) % 181) - 90 = (site w i).1 ∧ ↑((cSite w i + 83) / 181) - 181 = (site w i).2
  omega

/-- The pattern of `A` in the image under `g` of the window `w`. -/
noncomputable def pat (A : Finset Site) (g : Site → Site) (w : ℕ) : ℕ :=
  ∑ i ∈ range (cSize w), chi A (g (site w i)) * 2 ^ i

noncomputable def unbias (v : ℕ) : ℝ := (v - 1073741824) / 67108864

theorem cast_unbias (v : ℕ) : (v : ℝ) = 67108864 * unbias v + 1073741824 := by
  rw [unbias]
  --> ⊢ ↑v = 67108864 * ((↑v - 1073741824) / 67108864) + 1073741824
  ring

@[simp] theorem unbias_bias : unbias 1073741824 = 0 := by simp [unbias]

noncomputable def val (t : ℕ) (A : Finset Site) (g : Site → Site) : ℝ := unbias (cVal t (pat A g (cWindow t)))

noncomputable def form (f : ℕ) (A : Finset Site) (g : Site → Site) : ℝ := ∑ j ∈ range (cCount f), val (cItem f j) A g

variable {A : Finset Site} {g : Site → Site} {B f n s t w : ℕ}

theorem of_ite {p : Prop} {_ : Decidable p} (h : (if p then 1 else 0 : ℕ) = 1) : p := by
  by_contra c
  simp [c] at h

theorem bits_lt (A : Finset Site) (g : ℕ → Site) (n : ℕ) : ∑ i ∈ range n, chi A (g i) * 2 ^ i < 2 ^ n := by
  induction n with
  --> ⊢ ∑ i ∈ range 0, chi A (g i) * 2 ^ i < 2 ^ 0
  | zero => simp
  | succ n ih =>
    --> ih : ∑ i ∈ range n, chi A (g i) * 2 ^ i < 2 ^ n
    --> ⊢ ∑ i ∈ range (n + 1), chi A (g i) * 2 ^ i < 2 ^ (n + 1)
    have := Nat.mul_le_mul_right (2 ^ n) (Nat.le_of_lt_succ (chi_lt A (g n)))
    --> this : chi A (g n) * 2 ^ n ≤ 1 * 2 ^ n
    rw [sum_range_succ]
    --> ⊢ ∑ x ∈ range n, chi A (g x) * 2 ^ x + chi A (g n) * 2 ^ n < 2 ^ (n + 1)
    omega

theorem pat_lt (A : Finset Site) (g : Site → Site) (w : ℕ) : pat A g w < 2 ^ cSize w := bits_lt ..

theorem pat_bit {i : ℕ} (h : i < cSize w) : pat A g w / 2 ^ i % 2 = chi A (g (site w i)) :=
  Board.bit_sum (fun _ => chi_lt _ _) h

theorem size_le (w : ℕ) : cSize w ≤ 27 := by
  rw [cSize_def]
  --> ⊢ cCount (w / 1024) % 28 ≤ 27
  omega

theorem cIndex_eq (x p : ℕ) : cIndex x p = ∑ i ∈ range 27, p / 2 ^ i % 2 * cWeight (x / 8 % 4096 * 27 + i) := by
  have h (m c : ℕ) (h : c < 3) : cChunk (m * 1544 + (512 * c + p / 2 ^ (9 * c) % 512))
      = ∑ i ∈ range 9, p / 2 ^ (9 * c + i) % 2 * cWeight (m * 27 + (9 * c + i)) := by
    have e (i) : cChunk i = ∑ j ∈ range 9, i % 1544 / 2 ^ j % 2 * cWeight (i / 1544 * 27 + (9 * (i % 1544 / 512 % 3) + j)) := by
      simp only [cChunk_def, sum_range_succ, sum_range_zero, zero_add, Nat.reducePow]
    simp only [e, pow_add, ← Nat.div_div_eq_div_mul]
    --> ⊢ ∑ j ∈ range 9, … % 1544 / 2 ^ j % 2 * cWeight ((m * 1544 + (512 * c + p / 2 ^ (9 * c) % 512)) / 1544 * 27 + (9 * ((m * 1544 + (512 * c + p / 2 ^ (9 * c) % 512)) % 1544 / 512 % 3) + j)) = ∑ x ∈ range 9, p / 2 ^ (9 * c) / 2 ^ x % 2 * cWeight (m * 27 + (9 * c + x))
    generalize p / 2 ^ (9 * c) = q
    --> q : ℕ
    --> ⊢ ∑ j ∈ range 9, (m * 1544 + (512 * c + q % 512)) % 1544 / 2 ^ j % 2 * cWeight ((m * 1544 + (512 * c + q % 512)) / 1544 * 27 + (9 * ((m * 1544 + (512 * c + q % 512)) % 1544 / 512 % 3) + j)) = ∑ x ∈ range 9, q / 2 ^ x % 2 * cWeight (m * 27 + (9 * c + x))
    rw [Nat.mul_add_mod_of_lt (by omega)]
    --> ⊢ ∑ j ∈ range 9, (512 * c + q % 512) / 2 ^ j % 2 * cWeight (… + (9 * ((512 * c + q % 512) / 512 % 3) + j)) = …
    refine sum_congr rfl fun j hj => congrArg₂ _ ?_ (congrArg _ (by omega))
    --> j : ℕ;  hj : j ∈ range 9  ⊢ (512 * c + q % 512) / 2 ^ j % 2 = q / 2 ^ j % 2
    rw [mem_range] at hj
    --> hj : j < 9
    interval_cases j <;> omega
  rw [cIndex_def, sum_range_add _ 18 9, sum_range_add _ 9 9, ← h _ 1 (by omega), ← h _ 2 (by omega)]
  --> ⊢ (have m := x / 8 % 4096 * 1544; cChunk (m + p % 512) + cChunk (m + (512 + p / 512 % 512)) + cChunk (m + (1024 + p / 262144 % 512))) = ∑ x_1 ∈ range 9, p / 2 ^ x_1 % 2 * cWeight (x / 8 % 4096 * 27 + x_1) + cChunk (x / 8 % 4096 * 1544 + (512 * 1 + p / 2 ^ (9 * 1) % 512)) + cChunk (x / 8 % 4096 * 1544 + (512 * 2 + p / 2 ^ (9 * 2) % 512))
  simpa using h (x / 8 % 4096) 0 (by omega)

theorem cVal_none (h : t % 8 = 6) (q : ℕ) : cVal t q = 1073741824 := by
  simp [cVal_def, h, cValue_def]

theorem cPlace_fields (B t : ℕ) : cPlace B t % 8 = t % 8 ∧ cPlace B t / 536870912 = t / 536870912 := by
  rw [cPlace_def]
  --> ⊢ (t / 536870912 * 536870912 + cFind (67108864 * B + cWindow t) % 4096 * 8 + t % 8) % 8 = t % 8 ∧ (t / 536870912 * 536870912 + cFind (67108864 * B + cWindow t) % 4096 * 8 + t % 8) / 536870912 = t / 536870912
  omega

theorem cIndex_place (h : cFits B t = 1) : cIndex (cPlace B t) (pat A g B) = pat A g (cWindow t) := by
  obtain ⟨e, h⟩ := of_ite (cFits_def B t ▸ h)
  --> e : cPair (cFind (67108864 * B + cWindow t) % 4096) = 67108864 * B + cWindow t
  --> h : ∀ j < cSize (cWindow t), (∑ i ∈ range (cSize B), if cSite B i = cSite (cWindow t) j then 1 else 0) = 1
  have lt : cWindow t < 67108864 := by rw [cWindow_def]; /-> ⊢ t / 8 % 67108864 < 67108864 -/ omega
  have d := cPlace_def B t
  --> d : cPlace B t = t / 536870912 * 536870912 + cFind (67108864 * B + cWindow t) % 4096 * 8 + t % 8
  generalize cFind _ = m, cPlace B t = x at e d
  --> m x : ℕ;  e : cPair (m % 4096) = 67108864 * B + cWindow t
  --> d : x = t / 536870912 * 536870912 + m % 4096 * 8 + t % 8
  --> ⊢ cIndex x (pat A g B) = pat A g (cWindow t)
  rw [cIndex_eq, show x / 8 % 4096 = m % 4096 by omega]
  --> ⊢ ∑ i ∈ range 27, pat A g B / 2 ^ i % 2 * cWeight (m % 4096 * 27 + i) = pat A g (cWindow t)
  clear d
  generalize cWindow t = w, m % 4096 = m at *
  --> w : ℕ;  h : ∀ j < cSize w, (∑ i ∈ range (cSize B), if cSite B i = cSite w j then 1 else 0) = 1
  --> lt : w < 67108864;  e : cPair m = 67108864 * B + w
  --> ⊢ ∑ i ∈ range 27, pat A g B / 2 ^ i % 2 * cWeight (m * 27 + i) = pat A g w
  have W (i) (hi : i < 27) : cWeight (m * 27 + i)
      = if i < cSize B then ∑ j ∈ range (cSize w), if cSite B i = cSite w j then 2 ^ j else 0 else 0 := by
    rw [cWeight_def, show (m * 27 + i) / 27 = m by omega, show (m * 27 + i) % 27 = i by omega,
      show cPair m / 67108864 = B by omega, show cPair m % 67108864 = w by omega]
  rw [← sum_subset (range_mono (size_le B)) fun i a b => by rw [W i (mem_range.1 a), if_neg (mt mem_range.2 b), mul_zero]]
  --> ⊢ ∑ x ∈ range (cSize B), pat A g B / 2 ^ x % 2 * cWeight (m * 27 + x) = pat A g w
  trans ∑ j ∈ range (cSize w), (∑ i ∈ range (cSize B), if cSite B i = cSite w j then 1 else 0) * (chi A (g (site w j)) * 2 ^ j)
  --> ⊢ … = ∑ j ∈ range (cSize w), (∑ i ∈ range (cSize B), if cSite B i = cSite w j then 1 else 0) * (chi A (g (site w j)) * 2 ^ j)
  · simp only [sum_mul]
    --> ⊢ … = ∑ x ∈ range (cSize w), ∑ i ∈ range (cSize B), (if cSite B i = cSite w x then 1 else 0) * (chi A (g (site w x)) * 2 ^ x)
    rw [sum_comm]
    --> ⊢ … = ∑ y ∈ range (cSize B), ∑ x ∈ range (cSize w), (if cSite B y = cSite w x then 1 else 0) * (chi A (g (site w x)) * 2 ^ x)
    refine sum_congr rfl fun i hi => ?_
    --> i : ℕ;  hi : i ∈ range (cSize B)
    --> ⊢ pat A g B / 2 ^ i % 2 * cWeight (m * 27 + i) = ∑ x ∈ range (cSize w), (if cSite B i = cSite w x then 1 else 0) * (chi A (g (site w x)) * 2 ^ x)
    rw [mem_range] at hi
    --> hi : i < cSize B
    rw [W i (hi.trans_le (size_le B)), if_pos hi, pat_bit hi, mul_sum]
    --> ⊢ (∑ i_1 ∈ range (cSize w), chi A (g (site B i)) * if cSite B i = cSite w i_1 then 2 ^ i_1 else 0) = …
    refine sum_congr rfl fun j _ => ?_
    --> j : ℕ;  x✝ : j ∈ range (cSize w)
    --> ⊢ (chi A (g (site B i)) * if cSite B i = cSite w j then 2 ^ j else 0) = (if cSite B i = cSite w j then 1 else 0) * (chi A (g (site w j)) * 2 ^ j)
    split_ifs with c
    --> c : cSite B i = cSite w j  ⊢ chi A (g (site B i)) * 2 ^ j = 1 * (chi A (g (site w j)) * 2 ^ j)
    · rw [cSite_inj.1 c, one_mul]
    --> c : ¬cSite B i = cSite w j  ⊢ chi A (g (site B i)) * 0 = 0 * (chi A (g (site w j)) * 2 ^ j)
    · simp
  --> ⊢ ∑ j ∈ range (cSize w), (∑ i ∈ range (cSize B), if cSite B i = cSite w j then 1 else 0) * (chi A (g (site w j)) * 2 ^ j) = pat A g w
  · exact sum_congr rfl fun j hj => by rw [h j (mem_range.1 hj), one_mul]

theorem cAt_place (h : cFits B t = 1) : cAt (cPlace B t) (pat A g B) = cVal t (pat A g (cWindow t)) := by
  simp only [cAt_def, cVal_def, cPlace_fields, cIndex_place h]

theorem placed {j : ℕ} (h : cPlaced B f n = 1) (hj : j < n) : cPlacedAt B f j = 1 := of_ite ((cPlaced_def ..).symm.trans h) j hj

theorem cIndex_arg {j : ℕ} (h : cPlacedAt B f j = 1) : cIndex (cArg (cFrom f + j)) (pat A g B) = pat A g (cWindow (cItem f j))
    ∧ cArg (cFrom f + j) % 8 = cItem f j % 8 ∧ cArg (cFrom f + j) / 536870912 = cItem f j / 536870912 := by
  obtain ⟨a, b⟩ := of_ite ((cPlacedAt_def ..).symm.trans h)
  --> a : cFits B (cItem f j) = 1;  b : cArg (cFrom f + j) = cPlace B (cItem f j)
  rw [b]
  --> ⊢ cIndex (cPlace B (cItem f j)) (pat A g B) = pat A g (cWindow (cItem f j)) ∧ cPlace B (cItem f j) % 8 = cItem f j % 8 ∧ cPlace B (cItem f j) / 536870912 = cItem f j / 536870912
  exact ⟨cIndex_place a, cPlace_fields ..⟩

theorem cAt_arg {j : ℕ} (h : cPlacedAt B f j = 1) : cAt (cArg (cFrom f + j)) (pat A g B) = cVal (cItem f j) (pat A g (cWindow (cItem f j))) := by
  simp only [cAt_def, cVal_def, cIndex_arg (A := A) (g := g) h]

theorem cSum_eq (h : cPlaced B f (cCount f) = 1) : (cSum f (pat A g B) : ℝ) - cCount f * 1073741824 = 67108864 * form f A g := by
  rw [cSum_def, Nat.cast_sum, sum_congr rfl fun j hj => by rw [cAt_arg (placed h (mem_range.1 hj)), cast_unbias]]
  --> ⊢ ∑ j ∈ range (cCount f), (67108864 * unbias (cVal (cItem f j) (pat A g (cWindow (cItem f j)))) + 1073741824) - ↑(cCount f) * 1073741824 = 67108864 * form f A g
  simp [sum_add_distrib, mul_sum, val, form]

theorem cClip_lt (x : ℕ) : cClip x < 4294967296 := by
  rw [cClip_def]
  --> ⊢ (if x < 4294967296 then x else 0) < 4294967296
  split_ifs <;> omega

theorem cClip_sub {a b : ℕ} (h : 0 < cClip (a - b)) : (cClip (a - b) : ℝ) = a - b := by
  rw [cClip_def] at h ⊢
  --> h : 0 < if a - b < 4294967296 then a - b else 0
  --> ⊢ ↑(if a - b < 4294967296 then a - b else 0) = ↑a - ↑b
  split_ifs at h ⊢
  --> h✝ : a - b < 4294967296;  h : 0 < a - b  ⊢ ↑(a - b) = ↑a - ↑b
  exacts [Nat.cast_sub (by omega), h.false.elim]

theorem cField_lt (f p : ℕ) : cField f p < 4294967296 := by
  simp only [cField_def]
  --> ⊢ (if cCount f = 0 then 2147483648 else cClip ((if cCount f < 3 then cAt (cArg (cFrom f)) p + if cCount f = 1 then 0 else cAt (cArg (cFrom f + 1)) p else cSum f p) + 2147483648 - 1073741824 * cCount f)) < 4294967296
  split
  --> h✝ : cCount f = 0  ⊢ 2147483648 < 4294967296
  exacts [by omega, cClip_lt _]

theorem cField_eq (h : cPlaced B f (cCount f) = 1) (pos : 0 < cField f (pat A g B)) : (cField f (pat A g B) : ℝ) = 67108864 * form f A g + 2147483648 := by
  have : cField f (pat A g B) = cClip (cSum f (pat A g B) + 2147483648 - 1073741824 * cCount f) := by
    simp only [cField_def, cSum_def]
    --> ⊢ (if cCount f = 0 then 2147483648 else cClip ((if cCount f < 3 then cAt (cArg (cFrom f)) (pat A g B) + if cCount f = 1 then 0 else cAt (cArg (cFrom f + 1)) (pat A g B) else ∑ j ∈ range (cCount f), cAt (cArg (cFrom f + j)) (pat A g B)) + 2147483648 - 1073741824 * cCount f)) = cClip (∑ j ∈ range (cCount f), cAt (cArg (cFrom f + j)) (pat A g B) + 2147483648 - 1073741824 * cCount f)
    obtain _ | _ | _ | n := cCount f
    --> ⊢ (if 0 = 0 then 2147483648 else cClip ((if 0 < 3 then cAt (cArg (cFrom f)) (pat A g B) + if 0 = 1 then 0 else … else ∑ j ∈ range 0, …) + 2147483648 - 1073741824 * 0)) = cClip (∑ j ∈ range 0, … + 2147483648 - 1073741824 * 0)
    · simp [cClip_def]
    --> ⊢ (if 0 + 1 = 0 then 2147483648 else cClip ((if 0 + 1 < 3 then cAt (cArg (cFrom f)) (pat A g B) + if 0 + 1 = 1 then 0 else … else ∑ j ∈ range (0 + 1), …) + 2147483648 - 1073741824 * (0 + 1))) = cClip (∑ j ∈ range (0 + 1), … + 2147483648 - 1073741824 * (0 + 1))
    · simp
    --> ⊢ (if 0 + 1 + 1 = 0 then 2147483648 else cClip ((if 0 + 1 + 1 < 3 then cAt (cArg (cFrom f)) (pat A g B) + if 0 + 1 + 1 = 1 then 0 else … else ∑ j ∈ range (0 + 1 + 1), …) + 2147483648 - 1073741824 * (0 + 1 + 1))) = cClip (∑ j ∈ range (0 + 1 + 1), … + 2147483648 - 1073741824 * (0 + 1 + 1))
    · simp [sum_range_succ]
    --> n : ℕ
    --> ⊢ (if n + 1 + 1 + 1 = 0 then 2147483648 else cClip ((if n + 1 + 1 + 1 < 3 then cAt (cArg (cFrom f)) (pat A g B) + if n + 1 + 1 + 1 = 1 then 0 else … else ∑ j ∈ range (n + 1 + 1 + 1), …) + 2147483648 - 1073741824 * (n + 1 + 1 + 1))) = cClip (∑ j ∈ range (n + 1 + 1 + 1), … + 2147483648 - 1073741824 * (n + 1 + 1 + 1))
    · rw [if_neg (by omega), if_neg (by omega)]
  rw [this] at pos ⊢
  --> pos : 0 < cClip (cSum f (pat A g B) + 2147483648 - 1073741824 * cCount f)
  --> ⊢ ↑(cClip (cSum f (pat A g B) + 2147483648 - 1073741824 * cCount f)) = 67108864 * form f A g + 2147483648
  rw [cClip_sub pos, ← cSum_eq h]
  --> ⊢ ↑(cSum f (pat A g B) + 2147483648) - ↑(1073741824 * cCount f) = ↑(cSum f (pat A g B)) - ↑(cCount f) * 1073741824 + 2147483648
  push_cast
  --> ⊢ ↑(cSum f (pat A g B)) + 2147483648 - 1073741824 * ↑(cCount f) = …
  ring

theorem le_cast_sub (a b : ℕ) : (a - b : ℝ) ≤ (a - b : ℕ) := sub_le_iff_le_add.2 (mod_cast le_tsub_add)

/-! Turns and shifts. -/

def frame (z : Site) (r : ℕ) (p : Site) : Site := z + turn r p

@[simp] theorem frame_origin (z : Site) (r : ℕ) : frame z r 0 = z := by simp [frame]

theorem frame_frame (z y : Site) (r s : ℕ) (p : Site) : frame z r (frame y s p) = frame (z + turn r y) (r + s) p := by
  simp only [frame, turn_add, turn_turn, add_assoc]

theorem sum_turns {M : Type*} [AddCommMonoid M] (φ : (Site → Site) → M) (z : Site) (s : ℕ) :
    ∑ r ∈ range 4, φ (frame z (r + s)) = ∑ r ∈ range 4, φ (frame z r) := by
  refine sum_nbij' (fun r => (r + s) % 4) (fun r => (r + 3 * s) % 4) ?_ ?_ ?_ ?_ fun r _ => ?_
  --> ⊢ ∀ a ∈ range 4, (a + s) % 4 ∈ range 4
  iterate 4 simp only [mem_range]; omega
  --> r : ℕ;  x✝ : r ∈ range 4  ⊢ φ (frame z (r + s)) = φ (frame z ((r + s) % 4))
  unfold frame
  --> ⊢ (φ fun p => z + turn (r + s) p) = φ fun p => z + turn ((r + s) % 4) p
  rw [turn_congr (Nat.mod_mod _ 4)]

theorem cWindow_turn (t r : ℕ) : cSize (cWindow (cTurn t r)) = cSize (cWindow t) ∧
    ∀ i, site (cWindow (cTurn t r)) i = turn r (site (cWindow t) i) := by
  obtain ⟨a, b⟩ : cWindow (cTurn t r) / 4 = cWindow t / 4 ∧ cWindow (cTurn t r) % 4 = (r + cWindow t) % 4 := by
    simp only [cWindow_def, cTurn_def]
    --> ⊢ (t / 32 * 32 + (t + 8 * r) % 32) / 8 % 67108864 / 4 = t / 8 % 67108864 / 4 ∧ (t / 32 * 32 + (t + 8 * r) % 32) / 8 % 67108864 % 4 = (r + t / 8 % 67108864) % 4
    omega
  simp [cSize_def, site, turn_turn, turn_congr b, a, show cWindow (cTurn t r) / 1024 = cWindow t / 1024 by omega]

theorem raw_turn (z : Site) (r : ℕ) :
    cVal (cTurn t s) (pat A (frame z r) (cWindow (cTurn t s))) = cVal t (pat A (frame z (r + s)) (cWindow t)) := by
  have := cTurn_def t s
  --> this : cTurn t s = t / 32 * 32 + (t + 8 * s) % 32
  simp only [cVal_def, pat, cWindow_turn, frame, turn_turn, show cTurn t s % 8 = t % 8 by omega,
    show cTurn t s / 536870912 = t / 536870912 by omega]

theorem val_turn (z : Site) (r : ℕ) : val (cTurn t s) A (frame z r) = val t A (frame z (r + s)) := congrArg unbias (raw_turn z r)

/-- Contains every place from which a window can see `A`. -/
@[irreducible] noncomputable def near (A : Finset Site) : Finset Site := image₂ (· - ·) A (Icc (-16, -16) (16, 16))

theorem pat_far {z : Site} (h : z ∉ near A) (r w : ℕ) : pat A (frame z r) w = 0 := by
  rw [near] at h
  --> h : z ∉ image₂ (fun x1 x2 => x1 - x2) A (Icc (-16, -16) (16, 16))
  refine sum_eq_zero fun i _ => ?_
  --> i : ℕ;  x✝ : i ∈ range (cSize w)  ⊢ chi A (frame z r (site w i)) * 2 ^ i = 0
  rw [chi, frame, if_neg fun c => h (mem_image₂.2 ⟨_, c, _, site_le r w i, add_sub_cancel_right ..⟩), zero_mul]

theorem hasSum_val (h : cVal t 0 = 1073741824) (A : Finset Site) (r : ℕ) :
    HasSum (fun z => val t A (frame z r)) (∑ z ∈ near A, val t A (frame z r)) :=
  hasSum_sum_of_ne_finset_zero fun z hz => by rw [val, pat_far hz, h, unbias_bias]

/-- The sum of a form over the four turns about `z`, and over all frames. -/
noncomputable def around (f : ℕ) (A : Finset Site) (z : Site) : ℝ := ∑ r ∈ range 4, form f A (frame z r)

noncomputable def total (f : ℕ) (A : Finset Site) : ℝ := ∑ z ∈ near A, around f A z

/-! Systems. -/

theorem val_key (t : ℕ) : val t A g = (1 - (t % 2 * 2 : ℕ)) * val (cKey 0 t) A g := by
  have e := cKey_def 0 t
  --> e : cKey 0 t = t / 32 * 32 + (if 0 = 0 then t / 8 % 4 else 0) * 8 + t / 2 % 4 * 2
  rw [if_pos rfl] at e
  --> e : cKey 0 t = t / 32 * 32 + t / 8 % 4 * 8 + t / 2 % 4 * 2
  generalize cKey 0 t = k at e
  --> k : ℕ;  e : k = t / 32 * 32 + t / 8 % 4 * 8 + t / 2 % 4 * 2
  --> ⊢ val t A g = (1 - ↑(t % 2 * 2)) * val k A g
  obtain ⟨a, b, c⟩ : k / 536870912 = t / 536870912 ∧ k % 8 = t % 8 / 2 * 2 ∧ k / 8 = t / 8 := by omega
  rw [val, val, cWindow_def k, c, ← cWindow_def, cVal_def, cVal_def, cValue_def, cValue_def, a, b, Nat.mul_div_cancel _ two_pos,
    Nat.mul_mod_left, Nat.mod_mul_left_mod t 4 2]
  --> ⊢ unbias (have v := if t % 8 / 2 = 3 then 1073741824 else cTab (t / 536870912 + pat A g (cWindow t)) % 2147483648; if t % 2 = 0 then v else 2147483648 - v) = (1 - ↑(t % 2 * 2)) * unbias (have v := if t % 8 / 2 = 3 then 1073741824 else cTab (t / 536870912 + pat A g (cWindow t)) % 2147483648; if 0 = 0 then v else 2147483648 - v)
  extract_lets v
  --> v : ℕ
  --> ⊢ unbias (if t % 2 = 0 then v else 2147483648 - v) = (1 - ↑(t % 2 * 2)) * unbias (if 0 = 0 then v else 2147483648 - v)
  have : v ≤ 2147483648 := by unfold v; /-> ⊢ (if t % 8 / 2 = 3 then 1073741824 else cTab (t / 536870912 + pat A g (cWindow t)) % 2147483648) ≤ 2147483648 -/ split_ifs <;> omega
  obtain c | c := Nat.mod_two_eq_zero_or_one t <;> simp [c, unbias, this]
  --> c : t % 2 = 1  ⊢ (2147483648 - ↑v - 1073741824) / 67108864 = (1 - 2) * ((↑v - 1073741824) / 67108864)
  ring

theorem sum_key (z : Site) (t : ℕ) : ∑ r ∈ range 4, val t A (frame z r) = (1 - (t % 2 * 2 : ℕ)) * ∑ r ∈ range 4, val (cKey 1 t) A (frame z r) := by
  have : cKey 0 t = cTurn (cKey 1 t) (t / 8) := by simp [cKey_def, cTurn_def]; /-> ⊢ t / 32 * 32 + t / 8 % 4 * 8 + t / 2 % 4 * 2 = (t / 32 * 32 + t / 2 % 4 * 2) / 32 * 32 + (t / 32 * 32 + t / 2 % 4 * 2 + 8 * (t / 8)) % 32 -/ omega
  rw [← sum_turns (val (cKey 1 t) A) z (t / 8)]
  --> ⊢ ∑ r ∈ range 4, val t A (frame z r) = (1 - ↑(t % 2 * 2)) * ∑ r ∈ range 4, val (cKey 1 t) A (frame z (r + t / 8))
  simp only [val_key t, this, val_turn, mul_sum]

theorem sum_cancels {ι : Type} (S : Finset ι) (key : ι → ℕ) (c : ι → ℝ) (m : ℕ → ℝ)
    (h : ∀ x ∈ S, ∑ y ∈ S with key y = key x, c y = 0) : ∑ x ∈ S, c x * m (key x) = 0 := by
  rw [← sum_fiberwise_of_maps_to fun x hx => mem_image_of_mem key hx]
  --> ⊢ ∑ j ∈ image key S, ∑ i ∈ S with key i = j, c i * m (key i) = 0
  refine sum_eq_zero (forall_mem_image.2 fun x hx => ?_)
  --> x : ι;  hx : x ∈ S  ⊢ ∑ i ∈ S with key i = key x, c i * m (key i) = 0
  rw [sum_congr rfl fun y hy => by rw [(mem_filter.1 hy).2], ← sum_mul, h x hx, zero_mul]

theorem cancels {ι : Type} {k : ℕ} {m : ℕ → ℝ} (hm : ∀ t, m t = (1 - (t % 2 * 2 : ℕ)) * m (cKey k t)) (S : Finset ι) (c : ι → ℝ) (f : ι → ℕ)
    (h : ∀ x ∈ S, ∀ j < cCount (f x), ∑ y ∈ S, c y * cTally k (f y) (cItem (f x) j) = 0) :
    ∑ x ∈ S, c x * ∑ j ∈ range (cCount (f x)), m (cItem (f x) j) = 0 := by
  simp only [mul_sum, sum_sigma', hm (cItem ..), ← mul_assoc]
  --> ⊢ ∑ x ∈ S.sigma fun a => range (cCount (f a)), c x.fst * (1 - ↑(cItem (f x.fst) x.snd % 2 * 2)) * m (cKey k (cItem (f x.fst) x.snd)) = 0
  refine sum_cancels _ _ _ m fun x hx => .trans ?_ (h _ (mem_sigma.1 hx).1 _ (mem_range.1 (mem_sigma.1 hx).2))
  --> x : (_ : ι) × ℕ;  hx : x ∈ S.sigma fun a => range (cCount (f a))
  --> ⊢ ∑ y ∈ … with cKey k (cItem (f y.fst) y.snd) = cKey k (cItem (f x.fst) x.snd), c y.fst * (1 - ↑(cItem (f y.fst) y.snd % 2 * 2)) = ∑ y ∈ S, c y * cTally k (f y) (cItem (f x.fst) x.snd)
  rw [sum_filter, sum_sigma]
  --> ⊢ (∑ a ∈ S, ∑ s ∈ range (cCount (f a)), if cKey k (cItem (f ⟨a, s⟩.fst) ⟨a, s⟩.snd) = cKey k (cItem (f x.fst) x.snd) then c ⟨a, s⟩.fst * (1 - ↑(cItem (f ⟨a, s⟩.fst) ⟨a, s⟩.snd % 2 * 2)) else 0) = …
  refine sum_congr rfl fun y _ => ?_
  --> y : ι;  x✝ : y ∈ S
  --> ⊢ (∑ s ∈ range (cCount (f y)), if cKey k (cItem (f ⟨y, s⟩.fst) ⟨y, s⟩.snd) = cKey k (cItem (f x.fst) x.snd) then c ⟨y, s⟩.fst * (1 - ↑(cItem (f ⟨y, s⟩.fst) ⟨y, s⟩.snd % 2 * 2)) else 0) = …
  rw [cTally_def, Nat.cast_sum, show (cCount (f y) : ℝ) = ∑ j ∈ range (cCount (f y)), 1 by simp, ← sum_sub_distrib, mul_sum]
  --> ⊢ … = ∑ i ∈ range (cCount (f y)), c y * (1 - ↑(if cKey k (cItem (f y) i) = cKey k (cItem (f x.fst) x.snd) then cItem (f y) i % 2 * 2 else 1))
  exact sum_congr rfl fun j _ => by split_ifs <;> simp

theorem system (h : cSystem s = 1) (A : Finset Site) (z : Site) : 0 ≤ ∑ i ∈ range (cParts s 0), cCoef s i 0 * around (cPart s i 0) A z := by
  obtain ⟨pos, h⟩ := of_ite ((cSystem_def ..).symm.trans h)
  --> pos : 0 < cCount s
  have C := cancels (sum_key (A := A) z) ((range (cCount s)).sigma fun b => range (cParts s b)) (fun x => cCoef s x.2 x.1) (fun x => cPart s x.2 x.1)
    fun x hx j hj => (sum_sigma ..).trans ((of_ite ((h _ (mem_range.1 (mem_sigma.1 hx).1)).1 _ (mem_range.1 (mem_sigma.1 hx).2))).2 j hj)
  --> C : ∑ x ∈ (range (cCount s)).sigma fun b => range (cParts s b), cCoef s x.snd x.fst * ∑ j ∈ range (cCount (cPart s x.snd x.fst)), ∑ r ∈ range 4, val (cItem (cPart s x.snd x.fst) j) A (frame z r) = 0
  simp only [sum_sigma, sum_comm (t := range 4), ← form.eq_1, ← around.eq_1] at C
  --> C : ∑ x ∈ range (cCount s), ∑ x_1 ∈ range (cParts s x), cCoef s x_1 x * around (cPart s x_1 x) A z = 0
  by_contra! c
  --> c : ∑ i ∈ range (cParts s 0), cCoef s i 0 * around (cPart s i 0) A z < 0  ⊢ False
  refine C.not_lt (sum_neg' (fun b hb => ?_) ⟨0, mem_range.2 pos, c⟩)
  --> b : ℕ;  hb : b ∈ range (cCount s)
  --> ⊢ ∑ x ∈ range (cParts s b), cCoef s x b * around (cPart s x b) A z ≤ 0
  obtain rfl | b0 := eq_or_ne b 0
  --> hb : 0 ∈ range (cCount s)  ⊢ ∑ x ∈ range (cParts s 0), cCoef s x 0 * around (cPart s x 0) A z ≤ 0
  · exact c.le
  --> b0 : b ≠ 0
  obtain ⟨p, h⟩ := h b (mem_range.1 hb)
  --> p : ∀ i < cParts s b, (fun b f => if (b = 0 ∨ cPlaced (cItem (cItem s b) 0) f (cCount f) = 1) ∧ ∀ j < cCount f, ∑ c ∈ range (cCount s), ∑ i ∈ range (cParts s c), cCoef s i c * cTally 1 (cPart s i c) (cItem f j) = 0 then 1 else 0) b (cPart s i b) = 1
  --> h : b = 0 ∨ cParts s b < 256 ∧ ∀ p < 2 ^ cSize (cItem (cItem s b) 0), ∑ i ∈ range (cParts s b), cAddend (cItem (cItem s b) (2 * i + 1)) (cField (cPart s i b) p) ≤ 1125899906842624 * cParts s b
  obtain ⟨n, h⟩ := h.resolve_left b0
  --> n : cParts s b < 256
  --> h : ∀ p < 2 ^ cSize (cItem (cItem s b) 0), ∑ i ∈ range (cParts s b), cAddend (cItem (cItem s b) (2 * i + 1)) (cField (cPart s i b) p) ≤ 1125899906842624 * cParts s b
  simp only [around, mul_sum, sum_comm (t := range 4)]
  --> ⊢ ∑ y ∈ range 4, ∑ x ∈ range (cParts s b), cCoef s x b * form (cPart s x b) A (frame z y) ≤ 0
  refine sum_nonpos fun r _ => ?_
  --> r : ℕ;  x✝ : r ∈ range 4
  --> ⊢ ∑ x ∈ range (cParts s b), cCoef s x b * form (cPart s x b) A (frame z r) ≤ 0
  replace h := h _ (pat_lt A (frame z r) _)
  --> h : ∑ i ∈ range (cParts s b), cAddend (cItem (cItem s b) (2 * i + 1)) (cField (cPart s i b) (pat A (frame z r) (cItem (cItem s b) 0))) ≤ 1125899906842624 * cParts s b
  have : ∑ i ∈ range (cParts s b), (2 ^ 38 * (cCoef s i b * form (cPart s i b) A (frame z r)) + 2 ^ 50) ≤ (1125899906842624 * cParts s b : ℕ) * (1 : ℝ) := by
    grw [mul_one, ← h, Nat.cast_sum]
    --> ⊢ … ≤ ∑ x ∈ range (cParts s b), ↑(cAddend (cItem (cItem s b) (2 * x + 1)) (cField (cPart s x b) (pat A (frame z r) (cItem (cItem s b) 0))))
    refine sum_le_sum fun i hi => ?_
    --> i : ℕ;  hi : i ∈ range (cParts s b)
    --> ⊢ … + 2 ^ 50 ≤ ↑(cAddend (cItem (cItem s b) (2 * i + 1)) (cField (cPart s i b) …))
    have le := (single_le_sum (fun _ _ => Nat.zero_le _) hi).trans h
    --> le : cAddend (cItem (cItem s b) (2 * i + 1)) (cField (cPart s i b) (pat A (frame z r) (cItem (cItem s b) 0))) ≤ 1125899906842624 * cParts s b
    rw [cAddend_def] at le ⊢
    --> le : (if cField (cPart s i b) … = 0 then 288230376151711744 else cItem (cItem s b) (2 * i + 1) * cField (cPart s i b) (pat A (frame z r) (cItem (cItem s b) 0)) + 1266637395197952 - (65536 * cField (cPart s i b) (pat A (frame z r) (cItem (cItem s b) 0)) + 2147483648 * cItem (cItem s b) (2 * i + 1))) ≤ 1125899906842624 * cParts s b
    --> ⊢ … ≤ ↑(if cField (cPart s i b) … = 0 then 288230376151711744 else cItem (cItem s b) (2 * i + 1) * cField (cPart s i b) (pat A (frame z r) (cItem (cItem s b) 0)) + 1266637395197952 - (65536 * cField (cPart s i b) (pat A (frame z r) (cItem (cItem s b) 0)) + 2147483648 * cItem (cItem s b) (2 * i + 1)))
    split_ifs at le ⊢ with e
    --> e : cField (cPart s i b) (pat A (frame z r) (cItem (cItem s b) 0)) = 0
    --> le : 288230376151711744 ≤ 1125899906842624 * cParts s b
    --> ⊢ 2 ^ 38 * (cCoef s i b * form (cPart s i b) A (frame z r)) + 2 ^ 50 ≤ ↑288230376151711744
    · omega
    --> e : ¬cField (cPart s i b) (pat A (frame z r) (cItem (cItem s b) 0)) = 0
    --> le : … ≤ 1125899906842624 * cParts s b
    --> ⊢ 2 ^ 38 * (cCoef s i b * form (cPart s i b) A (frame z r)) + 2 ^ 50 ≤ ↑(cItem (cItem s b) (2 * i + 1) * cField (cPart s i b) (pat A (frame z r) (cItem (cItem s b) 0)) + 1266637395197952 - (65536 * cField (cPart s i b) (pat A (frame z r) (cItem (cItem s b) 0)) + 2147483648 * cItem (cItem s b) (2 * i + 1)))
    grw [← le_cast_sub]
    --> ⊢ … ≤ ↑(… + 1266637395197952) - ↑…
    push_cast [cCoef_def, cField_eq ((of_ite (p i (mem_range.1 hi))).1.resolve_left b0) (Nat.pos_of_ne_zero e)]
    --> ⊢ 2 ^ 38 * ((↑(cItem (cItem s b) (2 * i + 1)) / 4096 - 16) * form (cPart s i b) A (frame z r)) + 2 ^ 50 ≤ ↑(cItem (cItem s b) (2 * i + 1)) * (67108864 * form (cPart s i b) A (frame z r) + 2147483648) + 1266637395197952 - (65536 * (67108864 * form (cPart s i b) A (frame z r) + 2147483648) + 2147483648 * ↑(cItem (cItem s b) (2 * i + 1)))
    linarith only
  simp only [sum_add_distrib, ← mul_sum, sum_const, card_range, nsmul_eq_mul, Nat.cast_mul] at this
  --> this : 2 ^ 38 * ∑ i ∈ range (cParts s b), cCoef s i b * form (cPart s i b) A (frame z r) + ↑(cParts s b) * 2 ^ 50 ≤ ↑1125899906842624 * ↑(cParts s b) * 1
  linear_combination this / 2 ^ 38

end CP.Cert

end

section -- Gen.Lower.Cert_Energy


/-! The statistics, and the walker's packed energy (src/cert/energy.txt). -/

namespace CP.Cert
open Problem Finset Numerics
open CP.Local (chi chi_lt toggle)

variable {A : Finset Site} {g : Site → Site} {e f k s t w : ℕ}

theorem chi_toggle (A : Finset Site) (z y : Site) :
    chi (toggle A z) y + (if y = z then 2 * chi A z else 0) = chi A y + if y = z then 1 else 0 := by
  by_cases a : z ∈ A <;> by_cases b : y = z <;> simp [chi, toggle, a, b]

theorem near_sum {x : ℕ → ℕ} (h0 : cVal t 0 = 1073741824) (h : ∀ i < 27, cNear t i (x i) = 1) (z : Site) (r : ℕ) :
    ∑ y ∈ near A, val t A (frame y r) - ∑ y ∈ near (toggle A z), val t (toggle A z) (frame y r)
      = ∑ i ∈ range 27, val (x i) A (frame z r) := by
  replace h (i hi) := of_ite ((cNear_def ..).symm.trans (h i hi))
  --> h : ∀ i < 27, cSize (cWindow t) ≤ i ∧ x i % 8 = 6 ∨ i < cSize (cWindow t) ∧ cSize (cWindow (x i)) = cSize (cWindow t) ∧ (∀ j < cSize (cWindow t), cSite (cWindow (x i)) j + cSite (cWindow t) i = cSite (cWindow t) j + 32768 ∧ (j = i ∨ cSite (cWindow t) j ≠ cSite (cWindow t) i)) ∧ ∀ q < 2 ^ cSize (cWindow t), cVal (x i) q + cVal t (q + 2 ^ i - 2 * (q / 2 ^ i % 2) * 2 ^ i) = cVal t q + 1073741824
  rw [← sum_subset (range_mono (size_le (cWindow t))) fun i a b => by
    --> i : ℕ;  a : i ∈ range 27;  b : i ∉ range (cSize (cWindow t))  ⊢ val (x i) A (frame z r) = 0
    rw [val, cVal_none ((h i (mem_range.1 a)).resolve_right fun c => b (mem_range.2 c.1)).2, unbias_bias]]
  --> ⊢ … = ∑ x_1 ∈ range (cSize (cWindow t)), val (x x_1) A (frame z r)
  replace h (i) (hi : i < cSize (cWindow t)) := ((h i (hi.trans_le (size_le _))).resolve_left fun c => hi.not_ge c.1).2
  --> h : ∀ i < cSize (cWindow t), …
  have S := (hasSum_val h0 A r).sub (hasSum_val h0 (toggle A z) r)
  --> S : HasSum (fun b => val t A (frame b r) - val t (toggle A z) (frame b r)) (∑ z ∈ near A, val t A (frame z r) - ∑ z_1 ∈ near (toggle A z), val t (toggle A z) (frame z_1 r))
  simp only [val] at S ⊢
  --> S : HasSum (fun b => unbias (cVal t (pat A (frame b r) (cWindow t))) - unbias (cVal t (pat (toggle A z) (frame b r) (cWindow t)))) (∑ z ∈ near A, unbias (cVal t (pat A (frame z r) (cWindow t))) - ∑ z_1 ∈ near (toggle A z), unbias (cVal t (pat (toggle A z) (frame z_1 r) (cWindow t))))
  --> ⊢ ∑ y ∈ near A, unbias (cVal t (pat A (frame y r) (cWindow t))) - ∑ y ∈ near (toggle A z), unbias (cVal t (pat (toggle A z) (frame y r) (cWindow t))) = ∑ x_1 ∈ range (cSize (cWindow t)), unbias (cVal (x x_1) (pat A (frame z r) (cWindow (x x_1))))
  generalize cWindow t = w at *
  --> w : ℕ
  --> h : ∀ i < cSize w, cSize (cWindow (x i)) = cSize w ∧ (∀ j < cSize w, cSite (cWindow (x i)) j + cSite w i = cSite w j + 32768 ∧ (j = i ∨ cSite w j ≠ cSite w i)) ∧ ∀ q < 2 ^ cSize w, …
  --> S : HasSum (fun b => unbias (cVal t (pat A (frame b r) w)) - unbias (cVal t (pat (toggle A z) (frame b r) w))) (∑ z ∈ near A, unbias (cVal t (pat A (frame z r) w)) - ∑ z_1 ∈ near (toggle A z), unbias (cVal t (pat (toggle A z) (frame z_1 r) w)))
  --> ⊢ ∑ y ∈ near A, unbias (cVal t (pat A (frame y r) w)) - ∑ y ∈ near (toggle A z), unbias (cVal t (pat (toggle A z) (frame y r) w)) = ∑ x_1 ∈ range (cSize w), …
  have inj {i j} (hi : i ∈ range (cSize w)) (hj : j ∈ range (cSize w)) : site w j = site w i ↔ j = i :=
    ⟨fun c => ((h i (mem_range.1 hi)).2.1 j (mem_range.1 hj)).2.neg_resolve_right (cSite_inj.2 c), congrArg _⟩
  rw [S.unique (hasSum_sum_of_ne_finset_zero (s := (range (cSize w)).image fun i => z - turn r (site w i)) ?_),
    sum_image fun j hj i hi c => (inj hi hj).1 (turn_inj.1 (sub_right_injective c))]
  --> ⊢ ∑ x ∈ range (cSize w), (unbias (cVal t (pat A (frame ((fun a => z - a) (turn r (site w x))) r) w)) - unbias (cVal t (pat (toggle A z) (frame ((fun a => z - a) (turn r (site w x))) r) w))) = …
  · refine sum_congr rfl fun i hi => ?_
    --> i : ℕ;  hi : i ∈ range (cSize w)
    --> ⊢ unbias (cVal t (pat A (frame ((fun a => z - a) (turn r (site w i))) r) w)) - unbias (cVal t (pat (toggle A z) (frame ((fun a => z - a) (turn r (site w i))) r) w)) = unbias (cVal (x i) (pat A (frame z r) (cWindow (x i))))
    obtain ⟨a, b, c⟩ := h i (mem_range.1 hi)
    --> a : cSize (cWindow (x i)) = cSize w
    --> b : ∀ j < cSize w, cSite (cWindow (x i)) j + cSite w i = cSite w j + 32768 ∧ (j = i ∨ cSite w j ≠ cSite w i)
    --> c : ∀ q < 2 ^ cSize w, cVal (x i) q + cVal t (q + 2 ^ i - 2 * (q / 2 ^ i % 2) * 2 ^ i) = cVal t q + 1073741824
    generalize e : frame (z - turn r (site w i)) r = g
    --> g : Site → Site;  e : frame (z - turn r (site w i)) r = g
    --> ⊢ unbias (cVal t (pat A g w)) - unbias (cVal t (pat (toggle A z) g w)) = …
    have hz (j) : g (site w j) = z ↔ site w j = site w i := by
      rw [← e, frame, sub_add, sub_eq_self, sub_eq_zero, turn_inj, eq_comm]
    have p1 : pat A (frame z r) (cWindow (x i)) = pat A g w := by
      refine sum_congr (by rw [a]) fun j hj => ?_
      --> j : ℕ;  hj : j ∈ range (cSize w)
      --> ⊢ chi A (frame z r (site (cWindow (x i)) j)) * 2 ^ j = chi A (g (site w j)) * 2 ^ j
      rw [← e, frame, frame, sub_add_eq_add_sub, add_sub_assoc, ← turn_sub]
      --> ⊢ chi A (z + turn r (site (cWindow (x i)) j)) * 2 ^ j = chi A (z + turn r (site w j - site w i)) * 2 ^ j
      congr 4
      --> ⊢ site (cWindow (x i)) j = site w j - site w i
      have := (b j (mem_range.1 hj)).1
      --> this : cSite (cWindow (x i)) j + cSite w i = cSite w j + 32768
      have := cSite_eq w i
      --> this : ↑(cSite w i) = 32768 + (site w i).1 + 181 * (site w i).2 ∧ -16 ≤ (site w i).1 ∧ (site w i).1 ≤ 16
      have := cSite_eq w j
      --> this : ↑(cSite w j) = 32768 + (site w j).1 + 181 * (site w j).2 ∧ -16 ≤ (site w j).1 ∧ (site w j).1 ≤ 16
      have := cSite_eq (cWindow (x i)) j
      --> this : ↑(cSite (cWindow (x i)) j) = 32768 + (site (cWindow (x i)) j).1 + 181 * (site (cWindow (x i)) j).2 ∧ -16 ≤ (site (cWindow (x i)) j).1 ∧ (site (cWindow (x i)) j).1 ≤ 16
      simp only [Prod.ext_iff, Prod.fst_sub, Prod.snd_sub]
      --> ⊢ (site (cWindow (x i)) j).1 = (site w j).1 - (site w i).1 ∧ (site (cWindow (x i)) j).2 = (site w j).2 - (site w i).2
      omega
    have p2 := sum_congr (rfl (a := range (cSize w))) fun j hj =>
      (by simpa only [hz, inj hi hj] using congrArg (· * 2 ^ j) (chi_toggle A z (g (site w j))) :
        (chi (toggle A z) (g (site w j)) + if j = i then 2 * chi A z else 0) * 2 ^ j = (chi A (g (site w j)) + if j = i then 1 else 0) * 2 ^ j)
    --> p2 : ∑ j ∈ range (cSize w), (chi (toggle A z) (g (site w j)) + if j = i then 2 * chi A z else 0) * 2 ^ j = ∑ j ∈ range (cSize w), (chi A (g (site w j)) + if j = i then 1 else 0) * 2 ^ j
    simp only [add_mul, sum_add_distrib, ite_mul, zero_mul, one_mul, sum_ite_eq', if_pos hi, ← pat.eq_1] at p2
    --> p2 : pat (toggle A z) g w + 2 * chi A z * 2 ^ i = pat A g w + 2 ^ i
    replace c := c _ (pat_lt A g w)
    --> c : cVal (x i) (pat A g w) + cVal t (pat A g w + 2 ^ i - 2 * (pat A g w / 2 ^ i % 2) * 2 ^ i) = cVal t (pat A g w) + 1073741824
    rw [pat_bit (mem_range.1 hi), (hz i).2 rfl, ← p2, Nat.add_sub_cancel] at c
    --> c : cVal (x i) (pat A g w) + cVal t (pat (toggle A z) g w) = cVal t (pat A g w) + 1073741824
    rify at c
    --> c : ↑(cVal (x i) (pat A g w)) + ↑(cVal t (pat (toggle A z) g w)) = ↑(cVal t (pat A g w)) + 1073741824
    simp only [p1, unbias]
    --> ⊢ (↑(cVal t (pat A g w)) - 1073741824) / 67108864 - (↑(cVal t (pat (toggle A z) g w)) - 1073741824) / 67108864 = (↑(cVal (x i) (pat A g w)) - 1073741824) / 67108864
    linarith
  --> ⊢ ∀ b ∉ image (fun i => z - turn r (site w i)) (range (cSize w)), unbias (cVal t (pat A (frame b r) w)) - unbias (cVal t (pat (toggle A z) (frame b r) w)) = 0
  · refine fun y hy => sub_eq_zero.2 (congrArg _ (congrArg _ (sum_congr rfl fun j hj => ?_)))
    --> y : Site;  hy : y ∉ image (fun i => z - turn r (site w i)) (range (cSize w));  j : ℕ
    --> hj : j ∈ range (cSize w)
    --> ⊢ chi A (frame y r (site w j)) * 2 ^ j = chi (toggle A z) (frame y r (site w j)) * 2 ^ j
    have : frame y r (site w j) ≠ z := fun c => hy (mem_image.2 ⟨j, hj, by simp [← c, frame]⟩)
    simpa [this] using (chi_toggle A z (frame y r (site w j))).symm

theorem sum_blocks {M : Type*} [AddCommMonoid M] (φ : ℕ → M) (b n : ℕ) :
    ∑ a ∈ range (b * n), φ a = ∑ j ∈ range n, ∑ i ∈ range b, φ (b * j + i) := by
  induction n with
  --> ⊢ ∑ a ∈ range (b * 0), φ a = ∑ j ∈ range 0, ∑ i ∈ range b, φ (b * j + i)
  | zero => simp
  --> ih : ∑ a ∈ range (b * n), φ a = ∑ j ∈ range n, ∑ i ∈ range b, φ (b * j + i)
  --> ⊢ ∑ a ∈ range (b * (n + 1)), φ a = ∑ j ∈ range (n + 1), ∑ i ∈ range b, φ (b * j + i)
  | succ n ih => rw [Nat.mul_succ, sum_range_add, ih, sum_range_succ]

theorem total_eq (f : ℕ) (A : Finset Site) :
    total f A = ∑ r ∈ range 4, ∑ j ∈ range (cCount f), ∑ z ∈ near A, val (cItem f j) A (frame z r) := by
  simp only [total, around, form, sum_comm (s := near A)]

/-- Statistics 0 and 1 are the energies of the two sides, and 2 is the correction `X` of the upper one. -/
noncomputable def stat (e : ℕ) (A : Finset Site) : ℝ := total (cStat e 0) A

noncomputable def drop (e : ℕ) (A : Finset Site) (z : Site) : ℝ := around (cPart (cStat e 1) 1 0) A z

theorem stat_vanishes (h : Facts) (he : e < cStats) {j : ℕ} (hj : j < cCount (cStat e 0)) :
    cVal (cItem (cStat e 0) j) 0 = 1073741824 := by
  obtain ⟨-, -, -, h⟩ := of_ite ((cStatistic_def ..).symm.trans (h.cStats.2 e he).1)
  --> h : ∀ a < 27 * cCount (cStat e 0), cVal (cItem (cStat e 0) (a / 27)) 0 = 1073741824 ∧ cNear (cItem (cStat e 0) (a / 27)) (a % 27) (cItem (cPart (cStat e 1) 0 0) a) = 1
  simpa using (h (27 * j) (by omega)).1

theorem exceeds (h : cExceeds s f k = 1) (A : Finset Site) (z : Site) : around k A z ≤ around f A z := by
  obtain ⟨a, b⟩ := of_ite ((cExceeds_def ..).symm.trans h)
  --> a : cSystem s = 1
  --> b : cParts s 0 = 2 ∧ cCoef s 0 0 = 1 ∧ cCoef s 1 0 = -1 ∧ cPart s 0 0 = f ∧ cPart s 1 0 = k
  simpa [b, sum_range_succ] using system a A z

theorem stat_toggle (h : Facts) (he : e < cStats) (A : Finset Site) (z : Site) :
    stat e (toggle A z) = stat e A - drop e A z := by
  obtain ⟨a, b, n, H⟩ := of_ite ((cStatistic_def ..).symm.trans (h.cStats.2 e he).1)
  --> a : cExceeds (cStat e 1) (cPart (cStat e 1) 0 0) (cPart (cStat e 1) 1 0) = 1
  --> b : cExceeds (cStat e 27) (cPart (cStat e 1) 1 0) (cPart (cStat e 1) 0 0) = 1
  --> n : cCount (cPart (cStat e 1) 0 0) = 27 * cCount (cStat e 0)
  --> H : ∀ a < 27 * cCount (cStat e 0), cVal (cItem (cStat e 0) (a / 27)) 0 = 1073741824 ∧ cNear (cItem (cStat e 0) (a / 27)) (a % 27) (cItem (cPart (cStat e 1) 0 0) a) = 1
  suffices stat e A - stat e (toggle A z) = around (cPart (cStat e 1) 0 0) A z by rw [drop]; /-> this : stat e A - stat e (toggle A z) = around (cPart (cStat e 1) 0 0) A z  ⊢ stat e (toggle A z) = stat e A - around (cPart (cStat e 1) 1 0) A z -/ linarith [exceeds a A z, exceeds b A z]
  simp only [stat, total_eq, around, form, n, sum_blocks, ← sum_sub_distrib]
  --> ⊢ ∑ x ∈ range 4, ∑ x_1 ∈ range (cCount (cStat e 0)), (∑ z ∈ near A, val (cItem (cStat e 0) x_1) A (frame z x) - ∑ z_1 ∈ near (toggle A z), val (cItem (cStat e 0) x_1) (toggle A z) (frame z_1 x)) = ∑ r ∈ range 4, ∑ j ∈ range (cCount (cStat e 0)), ∑ i ∈ range 27, val (cItem (cPart (cStat e 1) 0 0) (27 * j + i)) A (frame z r)
  refine sum_congr rfl fun r _ => sum_congr rfl fun j hj => near_sum (stat_vanishes h he (mem_range.1 hj)) (fun i hi => ?_) z r
  --> r : ℕ;  x✝ : r ∈ range 4;  j : ℕ;  hj : j ∈ range (cCount (cStat e 0));  i : ℕ;  hi : i < 27
  --> ⊢ cNear (cItem (cStat e 0) j) i (cItem (cPart (cStat e 1) 0 0) (27 * j + i)) = 1
  rw [mem_range] at hj
  --> hj : j < cCount (cStat e 0)
  simpa only [show (27 * j + i) / 27 = j by omega, show (27 * j + i) % 27 = i by omega] using (H (27 * j + i) (by omega)).2

@[simp] theorem stat_empty (e : ℕ) : stat e ∅ = 0 := by simp [stat, total, near]

theorem stat_insert (h : Facts) (he : e < cStats) (A : Finset Site) (z : Site) :
    stat e (insert z A) = stat e (A.erase z) + drop e (insert z A) z := by
  have := stat_toggle h he (insert z A) z
  --> this : stat e (toggle (insert z A) z) = stat e (insert z A) - drop e (insert z A) z
  rw [toggle, if_pos (mem_insert_self ..), erase_insert_eq_erase] at this
  --> this : stat e (A.erase z) = stat e (insert z A) - drop e (insert z A) z
  linarith

theorem frame_inj (z : Site) (r : ℕ) : (frame z r).Injective := fun _ _ h => turn_inj.1 (add_left_cancel h)

theorem stat_image (h : Facts) (he : e < cStats) (A : Finset Site) (z : Site) (r : ℕ) :
    stat e (A.image (frame z r)) = stat e A := by
  induction A using Finset.induction with
  --> ⊢ stat e (image (frame z r) ∅) = stat e ∅
  | empty => rfl
  | insert y A hy ih =>
    --> y : Site;  hy : y ∉ A;  ih : stat e (image (frame z r) A) = stat e A
    --> ⊢ stat e (image (frame z r) (insert y A)) = stat e (insert y A)
    rw [image_insert, stat_insert h he, stat_insert h he, ← image_erase (frame_inj z r), erase_eq_of_notMem hy, ih,
      ← image_insert, drop, around, ← sum_turns _ _ r]
    --> ⊢ stat e A + ∑ r_1 ∈ range 4, form (cPart (cStat e 1) 1 0) (image (frame z r) (insert y A)) (frame (frame z r y) (r_1 + r)) = stat e A + drop e (insert y A) y
    simp only [drop, around, form, val, pat, chi, add_comm _ r, frame.eq_1 z r y, ← frame_frame, (frame_inj z r).mem_finset_image]

theorem rooted (h : cRooted t = 1) (A : Finset Site) (z : Site) (r : ℕ) : pat A (frame z r) (cWindow t)
    = 2 * (∑ i ∈ range (cSize (cWindow t) - 1), chi A (frame z r (site (cWindow t) (i + 1))) * 2 ^ i) + chi A z := by
  obtain ⟨a, b⟩ := of_ite ((cRooted_def ..).symm.trans h)
  --> a : 0 < cSize (cWindow t);  b : cSite (cWindow t) 0 = 32768
  have := cSite_eq (cWindow t) 0
  --> this : ↑(cSite (cWindow t) 0) = 32768 + (site (cWindow t) 0).1 + 181 * (site (cWindow t) 0).2 ∧ -16 ≤ (site (cWindow t) 0).1 ∧ (site (cWindow t) 0).1 ≤ 16
  rw [pat, ← Nat.sub_add_cancel a, sum_range_succ', show site (cWindow t) 0 = 0 by simp only [Prod.ext_iff, Prod.fst_zero, Prod.snd_zero]; /-> ⊢ (site (cWindow t) 0).1 = 0 ∧ (site (cWindow t) 0).2 = 0 -/ omega]
  --> ⊢ ∑ k ∈ range (cSize (cWindow t) - Nat.succ 0), chi A (frame z r (site (cWindow t) (k + 1))) * 2 ^ (k + 1) + chi A (frame z r 0) * 2 ^ 0 = 2 * ∑ i ∈ range (cSize (cWindow t) - Nat.succ 0 + Nat.succ 0 - 1), … + chi A z
  simp [mul_sum, pow_succ', mul_left_comm]

theorem offset_cCell (r t i : ℕ) : Board.offset (cCell r t i) = turn r (site (cWindow (cTable 0 t)) (i + 1)) := by
  rw [cCell_def, offset_cSite, (cWindow_turn ..).2]

noncomputable def look (A : Finset Site) (z : Site) (r t : ℕ) : ℕ :=
  ∑ i ∈ range (cLen t), chi A (z + Board.offset (cCell r t i)) * 2 ^ i

theorem look_spec (h : Facts) (ht : t < cTables) (A : Finset Site) (z : Site) (r : ℕ) :
    look A z r t < 2 ^ cLen t ∧ pat (insert z A) (frame z r) (cWindow (cTable 0 t)) = 2 * look A z r t + 1 := by
  obtain ⟨a, b⟩ := h.cTables t ht
  --> a : cRooted (cTable 0 t) = 1;  b : ∀ i < cLen t, cSite (cWindow (cTable 0 t)) (i + 1) ≠ 32768
  refine (and_iff_right_of_imp fun e => ?_).2 ?_
  --> e : pat (insert z A) (frame z r) (cWindow (cTable 0 t)) = 2 * look A z r t + 1
  --> ⊢ look A z r t < 2 ^ cLen t
  · have := (pat_lt (insert z A) (frame z r) _).trans_le (Nat.pow_le_pow_right two_pos
      (show cSize (cWindow (cTable 0 t)) ≤ cLen t + 1 by rw [cLen_def]; /-> ⊢ cSize (cWindow (cTable 0 t)) ≤ cSize (cWindow (cTable 0 t)) - 1 + 1 -/ omega))
    --> this : pat (insert z A) (frame z r) (cWindow (cTable 0 t)) < 2 ^ (cLen t + 1)
    omega
  --> ⊢ pat (insert z A) (frame z r) (cWindow (cTable 0 t)) = 2 * look A z r t + 1
  rw [rooted a, ← cLen_def, chi, if_pos (mem_insert_self ..)]
  --> ⊢ 2 * ∑ i ∈ range (cLen t), chi (insert z A) (frame z r (site (cWindow (cTable 0 t)) (i + 1))) * 2 ^ i + 1 = 2 * look A z r t + 1
  refine congrArg (2 * · + 1) (sum_congr rfl fun i hi => ?_)
  --> i : ℕ;  hi : i ∈ range (cLen t)  ⊢ … = chi A (z + Board.offset (cCell r t i)) * 2 ^ i
  have : turn r (site (cWindow (cTable 0 t)) (i + 1)) ≠ 0 := fun c => b i (mem_range.1 hi) (by
    --> c : turn r (site (cWindow (cTable 0 t)) (i + 1)) = 0  ⊢ cSite (cWindow (cTable 0 t)) (i + 1) = 32768
    zify
    --> ⊢ ↑(cSite (cWindow (cTable 0 t)) (i + 1)) = 32768
    simpa [turn_inj.1 (c.trans (turn_origin r).symm)] using (cSite_eq (cWindow (cTable 0 t)) (i + 1)).1)
  simp [offset_cCell, chi, frame, this]

/-- A statistic as a natural number. -/
noncomputable def tally (e : ℕ) (A : Finset Site) : ℕ := ⌊(67108864 * stat e A + cBias e * #A) / cStat e 2⌋₊

theorem lanes_eq (h : Facts) (he : e < cStats) (A : Finset Site) (z : Site) :
    67108864 * stat e (insert z A) + cBias e * #(insert z A) = 67108864 * stat e (A.erase z) + cBias e * #(A.erase z)
      + cStat e 2 * (∑ r ∈ range 4, ∑ t ∈ range cTables, cLane e t (look A z r t) : ℕ) := by
  obtain ⟨-, n, -, H⟩ := h.cStats.2 e he
  --> n : cCount (cPart (cStat e 1) 1 0) = cTables
  --> H : ∀ t < cTables, cWindow (cTable e t) = cWindow (cTable 0 t) ∧ ∀ q < 2 ^ cLen t, cStat e 2 * cLane e t q + 1073741824 = cVal (cTable e t) (2 * q + 1) + cStat e (3 + t) ∧ cLane e t q ≤ cStat e (3 + cTables + t)
  have (r t) (ht : t ∈ range cTables) :
      (cStat e 2 * cLane e t (look A z r t) : ℝ) = 67108864 * val (cTable e t) (insert z A) (frame z r) + cStat e (3 + t) := by
    obtain ⟨a, b⟩ := H t (mem_range.1 ht)
    --> a : cWindow (cTable e t) = cWindow (cTable 0 t)
    --> b : ∀ q < 2 ^ cLen t, cStat e 2 * cLane e t q + 1073741824 = cVal (cTable e t) (2 * q + 1) + cStat e (3 + t) ∧ cLane e t q ≤ cStat e (3 + cTables + t)
    obtain ⟨c, d⟩ := look_spec h (mem_range.1 ht) A z r
    --> c : look A z r t < 2 ^ cLen t
    --> d : pat (insert z A) (frame z r) (cWindow (cTable 0 t)) = 2 * look A z r t + 1
    replace b := (b _ c).1
    --> b : cStat e 2 * cLane e t (look A z r t) + 1073741824 = cVal (cTable e t) (2 * look A z r t + 1) + cStat e (3 + t)
    rify at b
    --> b : ↑(cStat e 2) * ↑(cLane e t (look A z r t)) + 1073741824 = ↑(cVal (cTable e t) (2 * look A z r t + 1)) + ↑(cStat e (3 + t))
    rw [val, a, d, unbias]
    --> ⊢ … = 67108864 * ((↑(cVal (cTable e t) (2 * look A z r t + 1)) - 1073741824) / 67108864) + ↑(cStat e (3 + t))
    linarith
  simp +contextual only [Nat.cast_sum, mul_sum, this]
  --> ⊢ … = … + ∑ x ∈ range 4, ∑ x_1 ∈ range cTables, (67108864 * val (cTable e x_1) (insert z A) (frame z x) + ↑(cStat e (3 + x_1)))
  simp only [stat_insert h he, ← card_erase_add_one (mem_insert_self z A), erase_insert_eq_erase, sum_add_distrib, ← mul_sum,
    cBias_def, drop, around, form, n, ← cTable_def, sum_const, card_range, nsmul_eq_mul]
  --> ⊢ 67108864 * (stat e (A.erase z) + ∑ r ∈ range 4, ∑ x ∈ range cTables, val (cTable e x) (insert z A) (frame z r)) + ↑(4 * ∑ t ∈ range cTables, cStat e (3 + t)) * ↑(#(A.erase z) + 1) = 67108864 * stat e (A.erase z) + ↑(4 * ∑ t ∈ range cTables, cStat e (3 + t)) * ↑(#(A.erase z)) + (67108864 * ∑ i ∈ range 4, ∑ i_1 ∈ range cTables, val (cTable e i_1) (insert z A) (frame z i) + ↑4 * ∑ x ∈ range cTables, ↑(cStat e (3 + x)))
  push_cast
  --> ⊢ … + (4 * …) * (↑(#(A.erase z)) + 1) = 67108864 * stat e (A.erase z) + (4 * ∑ x ∈ range cTables, ↑(cStat e (3 + x))) * ↑(#(A.erase z)) + (67108864 * ∑ i ∈ range 4, ∑ i_1 ∈ range cTables, val (cTable e i_1) (insert z A) (frame z i) + 4 * ∑ x ∈ range cTables, ↑(cStat e (3 + x)))
  ring

theorem tally_eq (h : Facts) (he : e < cStats) (A : Finset Site) :
    67108864 * stat e A + cBias e * #A = cStat e 2 * tally e A := by
  induction A using Finset.induction with
  --> ⊢ 67108864 * stat e ∅ + ↑(cBias e) * ↑(#∅) = ↑(cStat e 2) * ↑(tally e ∅)
  | empty => simp [tally]
  | insert z A hz ih =>
    --> z : Site;  hz : z ∉ A;  ih : 67108864 * stat e A + ↑(cBias e) * ↑(#A) = ↑(cStat e 2) * ↑(tally e A)
    --> ⊢ 67108864 * stat e (insert z A) + ↑(cBias e) * ↑(#(insert z A)) = ↑(cStat e 2) * ↑(tally e (insert z A))
    rw [tally, lanes_eq h he, erase_eq_of_notMem hz, ih, ← mul_add, ← Nat.cast_add,
      mul_div_cancel_left₀ _ (Nat.cast_ne_zero.2 (h.cStats.2 e he).2.2.1.ne'), Nat.floor_natCast]

theorem tally_insert (h : Facts) (he : e < cStats) (A : Finset Site) (z : Site) :
    tally e (insert z A) = tally e (A.erase z) + ∑ r ∈ range 4, ∑ t ∈ range cTables, cLane e t (look A z r t) := by
  have := lanes_eq h he A z
  --> this : 67108864 * stat e (insert z A) + ↑(cBias e) * ↑(#(insert z A)) = 67108864 * stat e (A.erase z) + ↑(cBias e) * ↑(#(A.erase z)) + ↑(cStat e 2) * ↑(∑ r ∈ range 4, ∑ t ∈ range cTables, cLane e t (look A z r t))
  rw [tally_eq h he, tally_eq h he, ← mul_add] at this
  --> this : ↑(cStat e 2) * ↑(tally e (insert z A)) = ↑(cStat e 2) * (↑(tally e (A.erase z)) + …)
  exact Nat.eq_of_mul_eq_mul_left (h.cStats.2 e he).2.2.1 (mod_cast this)

theorem lanes_le (h : Facts) (he : e < cStats) (A : Finset Site) (z : Site) : ∑ r ∈ range 4, ∑ t ∈ range cTables, cLane e t (look A z r t) ≤ cMost e :=
  (sum_le_sum fun r _ => sum_le_sum fun t ht =>
    (((h.cStats.2 e he).2.2.2 t (mem_range.1 ht)).2 _ (look_spec h (mem_range.1 ht) A z r).1).2).trans (by simp [cMost_def])

theorem drop_range (h : Facts) (he : e < cStats) (A : Finset Site) (z : Site) :
    ∃ x ≤ cMost e, 67108864 * ((2 * chi A z - 1) * drop e A z) + cBias e = cStat e 2 * x := by
  refine ⟨_, lanes_le h he A z, ?_⟩
  --> ⊢ … = ↑(cStat e 2) * ↑(∑ r ∈ range 4, ∑ t ∈ range cTables, cLane e t (look A z r t))
  have a := lanes_eq h he A z
  --> a : 67108864 * stat e (insert z A) + ↑(cBias e) * ↑(#(insert z A)) = 67108864 * stat e (A.erase z) + ↑(cBias e) * ↑(#(A.erase z)) + ↑(cStat e 2) * ↑(∑ r ∈ range 4, ∑ t ∈ range cTables, cLane e t (look A z r t))
  have b := stat_toggle h he A z
  --> b : stat e (toggle A z) = stat e A - drop e A z
  rw [← card_erase_add_one (mem_insert_self z A), erase_insert_eq_erase] at a
  --> a : 67108864 * stat e (insert z A) + ↑(cBias e) * ↑(#(A.erase z) + 1) = …
  by_cases c : z ∈ A <;> simp [c, chi, toggle] at a b ⊢ <;> linarith

theorem tally_le (h : Facts) (he : e < cStats) (A : Finset Site) : tally e A ≤ #A * cMost e := by
  induction A using Finset.induction with
  --> ⊢ tally e ∅ ≤ #∅ * cMost e
  | empty => simp [tally]
  | insert z A hz ih =>
    --> z : Site;  hz : z ∉ A;  ih : tally e A ≤ #A * cMost e
    --> ⊢ tally e (insert z A) ≤ #(insert z A) * cMost e
    rw [tally_insert h he, erase_eq_of_notMem hz, card_insert_of_notMem hz, Nat.succ_mul]
    --> ⊢ tally e A + ∑ r ∈ range 4, ∑ t ∈ range cTables, cLane e t (look A z r t) ≤ #A * cMost e + cMost e
    exact add_le_add ih (lanes_le h he A z)

noncomputable def energy (k : ℕ) (A : Finset Site) : ℕ := 16777216 * tally k A + tally 2 A

@[simp] theorem energy_empty (k : ℕ) : energy k ∅ = 0 := by simp [energy, tally]

theorem energy_insert (h : Facts) (hk : k < 2) (A : Finset Site) (z : Site) :
    energy k (insert z A) = energy k (A.erase z) + ∑ r ∈ range 4, ∑ t ∈ range cTables, cGain k t (look A z r t) := by
  have := h.cStats.1
  --> this : 3 ≤ cStats
  simp only [energy, tally_insert h this, tally_insert h (show k < cStats by omega), cGain_def, sum_add_distrib, ← mul_sum]
  --> ⊢ 16777216 * (tally k (A.erase z) + ∑ r ∈ range 4, ∑ t ∈ range cTables, cLane k t (look A z r t)) + (tally 2 (A.erase z) + ∑ r ∈ range 4, ∑ t ∈ range cTables, cLane 2 t (look A z r t)) = 16777216 * tally k (A.erase z) + tally 2 (A.erase z) + (16777216 * ∑ i ∈ range 4, ∑ i_1 ∈ range cTables, cLane k i_1 (look A z i i_1) + ∑ r ∈ range 4, ∑ t ∈ range cTables, cLane 2 t (look A z r t))
  ring

theorem energy_image (h : Facts) (hk : k < 2) (A : Finset Site) (z : Site) (r : ℕ) :
    energy k (A.image (frame z r)) = energy k A := by
  have := h.cStats.1
  --> this : 3 ≤ cStats
  simp only [energy, tally, stat_image h this, stat_image h (show k < cStats by omega), card_image_of_injective _ (frame_inj z r)]

theorem energy_shift (h : Facts) (hk : k < 2) (A : Finset Site) (v : Site) : energy k (A.image (· + v)) = energy k A := by
  simp only [add_comm _ v]
  --> ⊢ energy k (image (fun x => v + x) A) = energy k A
  exact energy_image h hk A v 0

theorem energy_rotate (h : Facts) (hk : k < 2) (A : Finset Site) : energy k (A.image fun p => (-p.2, p.1)) = energy k A := by
  rw [← energy_image h hk A 0 1, show frame 0 1 = fun p => (-p.2, p.1) from funext fun p => zero_add _]

end CP.Cert

end

section -- Gen.Lower.Cert_Closure


/-! Bounds for `rate * exp (drop)` by sums of functions of small windows (src/cert/closure.txt). -/

namespace CP.Cert
open Problem Finset Numerics
open CP.Local (chi chi_lt toggle)

variable {A : Finset Site} {g : Site → Site} {B c f i k s t u : ℕ}

def rateAt (A : Finset Site) (z : Site) : ℕ := Local.rate fun p => chi A (z + p)

theorem raw_rate (h : cIsRate t = 1) (A : Finset Site) (z : Site) (r : ℕ) :
    cVal t (pat A (frame z r) (cWindow t)) = 1073741824 + 67108864 * rateAt A z := by
  obtain ⟨n, s0, s1, s2, s3, s4, h⟩ := of_ite ((cIsRate_def ..).symm.trans h)
  --> n : cSize (cWindow t) = 5;  s0 : cSite (cWindow t) 0 = 32768;  s1 : cSite (cWindow t) 1 = 32769
  --> s2 : cSite (cWindow t) 2 = 32767;  s3 : cSite (cWindow t) 3 = 32949;  s4 : cSite (cWindow t) 4 = 32587
  --> h : ∀ q < 32, cVal t q = 1073741824 + 67108864 * (q % 2 + (1 - q % 2) * (q / 2 % 2 + q / 4 % 2 + q / 8 % 2 + q / 16 % 2))
  have b {i c} (p : Site) (e : cSite (cWindow t) i = c) (h : i < 5 ∧ Board.offset c = p) :
      pat A (frame z r) (cWindow t) / 2 ^ i % 2 = chi A (z + turn r p) := by
    rw [pat_bit (n ▸ h.1), ← offset_cSite, e, h.2, frame]
  have b0 := b 0 s0 (by decide)
  --> b0 : pat A (frame z r) (cWindow t) / 2 ^ 0 % 2 = chi A (z + turn r 0)
  have b1 := b (1, 0) s1 (by decide)
  --> b1 : pat A (frame z r) (cWindow t) / 2 ^ 1 % 2 = chi A (z + turn r (1, 0))
  have b2 := b (-1, 0) s2 (by decide)
  --> b2 : pat A (frame z r) (cWindow t) / 2 ^ 2 % 2 = chi A (z + turn r (-1, 0))
  have b3 := b (0, 1) s3 (by decide)
  --> b3 : pat A (frame z r) (cWindow t) / 2 ^ 3 % 2 = chi A (z + turn r (0, 1))
  have b4 := b (0, -1) s4 (by decide)
  --> b4 : pat A (frame z r) (cWindow t) / 2 ^ 4 % 2 = chi A (z + turn r (0, -1))
  simp only [Nat.reducePow, Nat.div_one, turn_origin] at b0 b1 b2 b3 b4
  --> b1 : pat A (frame z r) (cWindow t) / 2 % 2 = chi A (z + turn r (1, 0))
  --> b2 : pat A (frame z r) (cWindow t) / 4 % 2 = chi A (z + turn r (-1, 0))
  --> b3 : pat A (frame z r) (cWindow t) / 8 % 2 = chi A (z + turn r (0, 1))
  --> b4 : pat A (frame z r) (cWindow t) / 16 % 2 = chi A (z + turn r (0, -1))
  --> b0 : pat A (frame z r) (cWindow t) % 2 = chi A (z + 0)
  rw [h _ (pat_lt .. |>.trans_eq (by rw [n]; rfl)), b0, b1, b2, b3, b4, rateAt, Local.rate]
  --> ⊢ 1073741824 + 67108864 * (chi A (z + 0) + (1 - chi A (z + 0)) * (chi A (z + turn r (1, 0)) + chi A (z + turn r (-1, 0)) + chi A (z + turn r (0, 1)) + chi A (z + turn r (0, -1)))) = 1073741824 + 67108864 * (chi A (z + (0, 0)) + (1 - chi A (z + (0, 0))) * (chi A (z + (1, 0)) + chi A (z + (-1, 0)) + chi A (z + (0, 1)) + chi A (z + (0, -1))))
  congr 4
  --> ⊢ … + chi A (z + turn r (0, -1)) = … + chi A (z + (0, -1))
  obtain c | c | c | c := four_cases r <;> simp [turn, c] <;> omega

theorem val_rate (h : cIsRate t = 1) (A : Finset Site) (z : Site) (r : ℕ) : val t A (frame z r) = rateAt A z := by
  simp [val, raw_rate h, unbias]

theorem rate_far {z : Site} (h : z ∉ near A) : rateAt A z = 0 := by
  rw [near] at h
  --> h : z ∉ image₂ (fun x1 x2 => x1 - x2) A (Icc (-16, -16) (16, 16))
  have (p : Site) (hp : (-16, -16) ≤ p ∧ p ≤ (16, 16)) : chi A (z + p) = 0 :=
    if_neg fun c => h (mem_image₂.2 ⟨_, c, p, mem_Icc.2 hp, add_sub_cancel_right ..⟩)
  simp (disch := decide) only [rateAt, Local.rate, this]

theorem exp_tangent (s x : ℝ) : Real.exp s * (x - s + 1) ≤ Real.exp x := by
  rw [← le_div_iff₀' (Real.exp_pos s), ← Real.exp_sub]
  --> ⊢ x - s + 1 ≤ Real.exp (x - s)
  exact Real.add_one_le_exp _

theorem pade (x : ℝ) : (6 - 2 * x) * Real.exp x ≤ (x + 2) ^ 2 + 2 := by
  have D (t : ℝ) := have d := hasDerivAt_mul_const (x := t) x
    (((d.const_mul 2).const_sub 6).fun_mul d.exp).fun_div (((d.add_const 2).fun_pow 2).add_const 2) (by positivity)
  --> D : ∀ (t : ℝ), HasDerivAt (fun y => (6 - 2 * (y * x)) * Real.exp (y * x) / ((y * x + 2) ^ 2 + 2)) (((-(2 * x) * Real.exp (t * x) + (6 - 2 * (t * x)) * (Real.exp (t * x) * x)) * ((t * x + 2) ^ 2 + 2) - (6 - 2 * (t * x)) * Real.exp (t * x) * (↑2 * (t * x + 2) ^ (2 - 1) * x)) / ((t * x + 2) ^ 2 + 2) ^ 2) t
  obtain ⟨t, ⟨p, -⟩, e⟩ := exists_hasDerivAt_eq_slope _ _ one_pos (HasDerivAt.continuousOn fun t _ => D t) fun t _ => D t
  --> t : ℝ
  --> e : ((-(2 * x) * Real.exp (t * x) + (6 - 2 * (t * x)) * (Real.exp (t * x) * x)) * ((t * x + 2) ^ 2 + 2) - (6 - 2 * (t * x)) * Real.exp (t * x) * (↑2 * (t * x + 2) ^ (2 - 1) * x)) / ((t * x + 2) ^ 2 + 2) ^ 2 = ((6 - 2 * (1 * x)) * Real.exp (1 * x) / ((1 * x + 2) ^ 2 + 2) - (6 - 2 * (0 * x)) * Real.exp (0 * x) / ((0 * x + 2) ^ 2 + 2)) / (1 - 0)
  --> p : 0 < t
  have := e.ge.trans (div_nonpos_of_nonpos_of_nonneg
    (by linear_combination (by positivity : 0 ≤ 2 * t ^ 3 * x ^ 4 * Real.exp (t * x))) (sq_nonneg _))
  --> this : ((6 - 2 * (1 * x)) * Real.exp (1 * x) / ((1 * x + 2) ^ 2 + 2) - (6 - 2 * (0 * x)) * Real.exp (0 * x) / ((0 * x + 2) ^ 2 + 2)) / (1 - 0) ≤ 0
  norm_num at this
  --> this : (6 - 2 * x) * Real.exp x / ((x + 2) ^ 2 + 2) ≤ 1
  rwa [div_le_one (by positivity)] at this

/-- Hölder's inequality above, and the tangent below. -/
theorem holder {ι : Type} {S : Finset ι} {Y p y : ι → ℝ} {f : ℝ} (hk : k < 2) (hf : 0 ≤ f) (hp : ∑ i ∈ S, p i ≤ 1)
    (h : ∀ i ∈ S, 0 ≤ y i ∧ (k = 0 ∨ 0 < p i ∧ Y i < 3 * p i ∧ 3 * f * Y i ^ 2 ≤ 2 * (3 * p i - Y i) * y i)) :
    (2 * k - 1) * f * (Real.exp (∑ i ∈ S, Y i) - 1 - ∑ i ∈ S, Y i) ≤ ∑ i ∈ S, y i := by
  generalize e : ∑ i ∈ S, Y i = s
  --> s : ℝ;  e : ∑ i ∈ S, Y i = s  ⊢ (2 * ↑k - 1) * f * (Real.exp s - 1 - s) ≤ ∑ i ∈ S, y i
  interval_cases k
  --> hk : 0 < 2
  --> h : ∀ i ∈ S, 0 ≤ y i ∧ (0 = 0 ∨ 0 < p i ∧ Y i < 3 * p i ∧ 3 * f * Y i ^ 2 ≤ 2 * (3 * p i - Y i) * y i)
  --> ⊢ (2 * ↑0 - 1) * f * (Real.exp s - 1 - s) ≤ ∑ i ∈ S, y i
  · linear_combination f * Real.add_one_le_exp s + sum_nonneg fun i hi => (h i hi).1
  --> hk : 1 < 2
  --> h : ∀ i ∈ S, 0 ≤ y i ∧ (1 = 0 ∨ 0 < p i ∧ Y i < 3 * p i ∧ 3 * f * Y i ^ 2 ≤ 2 * (3 * p i - Y i) * y i)
  --> ⊢ (2 * ↑1 - 1) * f * (Real.exp s - 1 - s) ≤ ∑ i ∈ S, y i
  have : ∑ i ∈ S, (f * (Real.exp s - 1) * Y i + f * (Real.exp s * (1 - s) - 1) * p i) ≤ ∑ i ∈ S, y i := sum_le_sum fun i hi => by
    --> i : ι;  hi : i ∈ S  ⊢ f * (Real.exp s - 1) * Y i + f * (Real.exp s * (1 - s) - 1) * p i ≤ y i
    obtain ⟨a, b, c⟩ := (h i hi).2.resolve_left one_ne_zero
    --> a : 0 < p i;  b : Y i < 3 * p i;  c : 3 * f * Y i ^ 2 ≤ 2 * (3 * p i - Y i) * y i
    obtain ⟨x, e⟩ : p i ∣ Y i := a.ne'.isUnit.dvd
    refine le_of_mul_le_mul_left ?_ (sub_pos.2 b)
    --> ⊢ (3 * p i - Y i) * (f * (Real.exp s - 1) * Y i + f * (Real.exp s * (1 - s) - 1) * p i) ≤ (3 * p i - Y i) * y i
    have := (sub_pos.2 b).le
    --> this : 0 ≤ 3 * p i - Y i
    rw [e] at c this ⊢
    --> c : 3 * f * (p i * x) ^ 2 ≤ 2 * (3 * p i - p i * x) * y i;  this : 0 ≤ 3 * p i - p i * x
    --> ⊢ (3 * p i - p i * x) * (f * (Real.exp s - 1) * (p i * x) + …) ≤ (3 * p i - p i * x) * y i
    linear_combination c / 2 + f * p i ^ 2 / 2 * pade x + f * p i * (3 * p i - p i * x) * exp_tangent s x
  rw [sum_add_distrib, ← mul_sum, ← mul_sum, e] at this
  --> this : f * (Real.exp s - 1) * s + f * (Real.exp s * (1 - s) - 1) * ∑ i ∈ S, p i ≤ ∑ i ∈ S, y i
  linear_combination this + f * mul_nonneg (sub_nonneg.2 ((exp_tangent s 0).trans_eq Real.exp_zero)) (sub_nonneg.2 hp)

theorem cExp_bounds {x : ℕ} (F : Facts) (hk : k < 2) (h : x < 536870912) : (2 * k - 1) * (Real.exp (x / 67108864 - 4) - cExp k x / 67108864) ≤ 0
    ∧ cExp k x / 67108864 ≤ 1.0009 * Real.exp (x / 67108864 - 4) + 0.000001 := by
  obtain ⟨lo, hi⟩ := abs_le.1 (F.cExp (x / 16384) (by omega))
  --> lo : -2 ≤ ↑(cPower (x / 16384) / 16777216) - 4294967296 * Real.exp (↑(x / 16384) / 4096 - 4)
  --> hi : ↑(cPower (x / 16384) / 16777216) - 4294967296 * Real.exp (↑(x / 16384) / 4096 - 4) ≤ 2
  have e := cExp_def k x
  --> e : cExp k x = (cPower (x / 16384) / 16777216 + 5 * k - 2) * (67108864 + x % 16384 + 4 * k) / 4294967296 + k
  have d := Nat.div_add_mod x 16384
  --> d : 16384 * (x / 16384) + x % 16384 = x
  have l : x % 16384 ≤ 16384 := by omega
  generalize cExp k x = y, cPower _ / _ = P at *
  --> y P : ℕ;  lo : -2 ≤ ↑P - 4294967296 * Real.exp (↑(x / 16384) / 4096 - 4)
  --> hi : ↑P - 4294967296 * Real.exp (↑(x / 16384) / 4096 - 4) ≤ 2
  --> e : y = (P + 5 * k - 2) * (67108864 + x % 16384 + 4 * k) / 4294967296 + k
  --> ⊢ (2 * ↑k - 1) * (Real.exp (↑x / 67108864 - 4) - ↑y / 67108864) ≤ 0 ∧ ↑y / 67108864 ≤ …
  generalize x / 16384 = i, x % 16384 = r at *
  --> i r : ℕ;  d : 16384 * i + r = x;  l : r ≤ 16384;  lo : -2 ≤ ↑P - 4294967296 * Real.exp (↑i / 4096 - 4)
  --> hi : ↑P - 4294967296 * Real.exp (↑i / 4096 - 4) ≤ 2
  --> e : y = (P + 5 * k - 2) * (67108864 + r + 4 * k) / 4294967296 + k
  rify at d l
  --> d : 16384 * ↑i + ↑r = ↑x;  l : ↑r ≤ 16384
  rw [show (x / 67108864 - 4 : ℝ) = i / 4096 - 4 + r / 67108864 by linarith only [d], Real.exp_add]
  --> ⊢ (2 * ↑k - 1) * (Real.exp (↑i / 4096 - 4) * Real.exp (↑r / 67108864) - ↑y / 67108864) ≤ 0 ∧ ↑y / 67108864 ≤ 1.0009 * (Real.exp (↑i / 4096 - 4) * Real.exp (↑r / 67108864)) + 1e-6
  have pos := Real.exp_pos (i / 4096 - 4)
  --> pos : 0 < Real.exp (↑i / 4096 - 4)
  generalize Real.exp (i / 4096 - 4) = E at *
  --> E : ℝ;  lo : -2 ≤ ↑P - 4294967296 * E;  hi : ↑P - 4294967296 * E ≤ 2;  pos : 0 < E
  --> ⊢ (2 * ↑k - 1) * (E * Real.exp (↑r / 67108864) - ↑y / 67108864) ≤ 0 ∧ ↑y / 67108864 ≤ 1.0009 * (E * Real.exp (↑r / 67108864)) + 1e-6
  refine .symm ⟨?_, ?_⟩
  --> ⊢ ↑y / 67108864 ≤ 1.0009 * (E * Real.exp (↑r / 67108864)) + 1e-6
  · have := Nat.mul_le_mul (show P + 5 * k - 2 ≤ P + 3 by clear * - hk; omega) (show 67108864 + r + 4 * k ≤ 67125252 by norm_cast at l; clear * - hk l; /-> l : r ≤ 16384 -/ omega)
    --> this : (P + 5 * k - 2) * (67108864 + r + 4 * k) ≤ (P + 3) * 67125252
    have a : y * 4294967296 ≤ (P + 3) * 67125252 + 4294967296 := by clear * - e this hk; omega
    rify at a
    --> a : ↑y * 4294967296 ≤ (↑P + 3) * 67125252 + 4294967296
    linear_combination a / 2 ^ 58 + 67125252 * hi / 2 ^ 58 + 1.0009 * E * Real.one_le_exp (x := r / 67108864) (by positivity) + (1.0009 - 67125252 / 2 ^ 26) * pos
  --> ⊢ (2 * ↑k - 1) * (E * Real.exp (↑r / 67108864) - ↑y / 67108864) ≤ 0
  interval_cases k <;> simp at e
  --> hk : 0 < 2;  e : y = (P - 2) * (67108864 + r) / 4294967296
  --> ⊢ (2 * ↑0 - 1) * (E * Real.exp (↑r / 67108864) - ↑y / 67108864) ≤ 0
  · have a : y * 4294967296 ≤ (P - 2) * (67108864 + r) := by clear * - e; omega
    have b : (P - 2 : ℕ) ≤ 4294967296 * E := by obtain c | c := le_total P 2 <;> simp [c] <;> linarith
    rify at a
    --> a : ↑y * 4294967296 ≤ ↑(P - 2) * (67108864 + ↑r)
    linear_combination (a + (67108864 + r : ℝ) * b) / 2 ^ 58 + E * Real.add_one_le_exp (r / 67108864)
  --> hk : 1 < 2;  e : y = (P + 3) * (67108864 + r + 4) / 4294967296 + 1
  --> ⊢ (2 * ↑1 - 1) * (E * Real.exp (↑r / 67108864) - ↑y / 67108864) ≤ 0
  · have a : (P + 3) * (67108864 + r + 4) ≤ y * 4294967296 := by clear * - e; omega
    have b := le_of_abs_le (Real.abs_exp_sub_one_sub_id_le (x := r / 67108864) (by rw [abs_of_nonneg (by positivity)]; /-> ⊢ ↑r / 67108864 ≤ 1 -/ linarith))
    --> b : Real.exp (↑r / 67108864) - 1 - ↑r / 67108864 ≤ (↑r / 67108864) ^ 2
    rify at a
    --> a : (↑P + 3) * (67108864 + ↑r + 4) ≤ ↑y * 4294967296
    linear_combination (a + (67108864 + r + 4 : ℝ) * (lo + zero_le_one' ℝ)) / 2 ^ 58 + E * (b + (16384 + r : ℝ) * l / 2 ^ 52)

noncomputable def part (c i : ℕ) (A : Finset Site) (g : Site → Site) : ℝ := form (cForm c i) A g

noncomputable def field (c i : ℕ) (A : Finset Site) (g : Site → Site) : ℕ := cField (cForm c i) (pat A g (cHome (i / 44) (i % 44)))

theorem cRecord_eq {p : ℕ} (hp : p < 1048576 ∧ 1048576 * t + p < 2359296) (hc : c < 4) (hi : i < 22) :
    cRecord (cAddress c (1048576 * t + p) + i) % 4294967296 = cField (cForm c (44 * t + 2 * i)) p
      ∧ cRecord (cAddress c (1048576 * t + p) + i) / 4294967296 = cField (cForm c (44 * t + (2 * i + 1))) p := by
  rw [cAddress_def, Nat.mod_eq_of_lt hc, Nat.mod_eq_of_lt (b := 4194304) (by omega), min_eq_left (by omega)]
  --> ⊢ cRecord ((c * 2359296 + (1048576 * t + p)) * 22 + i) % 4294967296 = cField (cForm c (44 * t + 2 * i)) p ∧ cRecord ((c * 2359296 + (1048576 * t + p)) * 22 + i) / 4294967296 = …
  generalize e : _ * 22 + i = a
  --> a : ℕ;  e : (c * 2359296 + (1048576 * t + p)) * 22 + i = a
  --> ⊢ cRecord a % 4294967296 = cField (cForm c (44 * t + 2 * i)) p ∧ cRecord a / 4294967296 = …
  have : a / 51904512 = c ∧ a / 22 % 2359296 = 1048576 * t + p ∧ (1048576 * t + p) / 1048576 * 44 + a % 22 * 2 = 44 * t + 2 * i ∧ (1048576 * t + p) % 1048576 = p := by omega
  simp only [cRecord_def, this]
  --> ⊢ (cField (cData (cFrom (cItem 2 c) + (44 * t + 2 * i))) p + 4294967296 * cField (cData (cFrom (cItem 2 c) + (44 * t + 2 * i) + 1)) p) % 4294967296 = cField (cForm c (44 * t + 2 * i)) p ∧ (cField (cData (cFrom (cItem 2 c) + (44 * t + 2 * i))) p + 4294967296 * cField (cData (cFrom (cItem 2 c) + (44 * t + 2 * i) + 1)) p) / 4294967296 = …
  simp only [add_assoc, ← cItem_def, ← cForm_def]
  --> ⊢ (cField (cForm c (44 * t + 2 * i)) p + 4294967296 * …) % 4294967296 = cField (cForm c (44 * t + 2 * i)) p ∧ (cField (cForm c (44 * t + 2 * i)) p + 4294967296 * cField (cForm c (44 * t + (2 * i + 1))) p) / 4294967296 = cField (cForm c (44 * t + (2 * i + 1))) p
  have := cField_lt (cForm c (44 * t + 2 * i)) p
  --> this : cField (cForm c (44 * t + 2 * i)) p < 4294967296
  omega

theorem cField_le (F : Facts) {p : ℕ} (hp : p < 1048576 ∧ 1048576 * t + p < 2359296) (hc : c < 4) (hi : i < 44) :
    |(cField (cForm c (44 * t + i)) p - 2147483648 : ℤ)| ≤ 1073741824 := by
  have := F.cRecord.2.2 (cAddress c (1048576 * t + p) + i / 2) (by clear * - hi; rw [cAddress_def]; /-> ⊢ min ((c % 4 * 2359296 + (1048576 * t + p) % 4194304) * 22) 207618026 + i / 2 < 207618048 -/ omega)
  --> this : cFilled (cAddress c (1048576 * t + p) + i / 2) ≤ 1073741824
  simp only [cFilled_def, cAbs_def, cRecord_eq (i := i / 2) hp hc (by omega)] at this
  --> this : max (max (cField (cForm c (44 * t + 2 * (i / 2))) p) (4294967296 - cField (cForm c (44 * t + 2 * (i / 2))) p) - 2147483648) (max (cField (cForm c (44 * t + (2 * (i / 2) + 1))) p) (4294967296 - cField (cForm c (44 * t + (2 * (i / 2) + 1))) p) - 2147483648) ≤ 1073741824
  clear * - this
  obtain e | e : 2 * (i / 2) = i ∨ 2 * (i / 2) + 1 = i := by omega
  all_goals rw [e] at this; rw [abs_le]; omega

theorem cRank_lt {a b n : ℕ} (h : n ≤ 11) : cRank a b < n ↔ 0 < a ∧ a < 8 ∧ 0 < b ∧ b < 8 ∧ a + b < n := by
  rw [cRank_def]
  --> ⊢ (if 0 < a ∧ a < 8 ∧ 0 < b ∧ b < 8 then a + b else 11) < n ↔ 0 < a ∧ a < 8 ∧ 0 < b ∧ b < 8 ∧ a + b < n
  split_ifs <;> omega

theorem shaped (F : Facts) {a b : ℕ} (h : cRank a b < 11) : cShaped a b (cItem 5 (16 * a + b) % 65536) = 1 :=
  have l := (cRank_lt le_rfl).1 h
  (F.cRect.2.2.2.2 a l.2.1 b l.2.2.2.1).resolve_left (by omega)

theorem cExt_congr {j : ℕ} (e : ℕ) (h : i % 4 = j % 4) : cExt e i = cExt e j := by rw [cExt_def, cExt_def, h]

theorem cExt_lt (e j : ℕ) : cExt e j < 8 := cExt_def e j ▸ Nat.mod_lt _ (by omega)

theorem cLong_congr {j : ℕ} (e : ℕ) (h : i % 2 = j % 2) : cLong e i = cLong e j := by
  have := @cExt_congr i j e
  --> this : i % 4 = j % 4 → cExt e i = cExt e j
  have := @cExt_congr i (j + 2) e
  --> this : i % 4 = (j + 2) % 4 → cExt e i = cExt e (j + 2)
  have := @cExt_congr (i + 2) j e
  --> this : (i + 2) % 4 = j % 4 → cExt e (i + 2) = cExt e j
  have := @cExt_congr (i + 2) (j + 2) e
  --> this : (i + 2) % 4 = (j + 2) % 4 → cExt e (i + 2) = cExt e (j + 2)
  rw [cLong_def, cLong_def]
  --> ⊢ cExt e i + cExt e (i + 2) + 1 = cExt e j + cExt e (j + 2) + 1
  omega

theorem cRect_spec (F : Facts) {e j : ℕ} (h : cRank (cLong e j - k) (cLong e (j + 1)) < 11) :
    cRect e j k < 67108864 ∧ cSize (cRect e j k) = (cLong e j - k) * cLong e (j + 1) ∧ ∀ i < (cLong e j - k) * cLong e (j + 1),
      site (cRect e j k) i = turn j ((i / cLong e (j + 1) : ℕ) - cExt e (j + 2), (i % cLong e (j + 1) : ℕ) - cExt e (j + 3)) := by
  obtain ⟨n, s, -⟩ := of_ite ((cShaped_def ..).symm.trans (shaped F h))
  --> n : cCount (cItem 5 (16 * (cLong e j - k) + cLong e (j + 1)) % 65536) = (cLong e j - k) * cLong e (j + 1)
  --> s : ∀ i < (cLong e j - k) * cLong e (j + 1), cItem (cItem 5 (16 * (cLong e j - k) + cLong e (j + 1)) % 65536) i = 136 + 16 * (i / cLong e (j + 1)) + i % cLong e (j + 1)
  rw [cRank_lt le_rfl] at h
  --> h : 0 < cLong e j - k ∧ cLong e j - k < 8 ∧ 0 < cLong e (j + 1) ∧ cLong e (j + 1) < 8 ∧ cLong e j - k + cLong e (j + 1) < 11
  have d := cRect_def e j k
  --> d : cRect e j k = cItem 5 (cShape e j - 16 * k) % 65536 * 1024 + (136 - 16 * cExt e (j + 2) - cExt e (j + 3)) * 4 + j % 4
  have := cExt_lt e (j + 2)
  --> this : cExt e (j + 2) < 8
  have := cExt_lt e (j + 3)
  --> this : cExt e (j + 3) < 8
  rw [show cShape e j - 16 * k = 16 * (cLong e j - k) + cLong e (j + 1) by rw [cShape_def]; omega] at d
  --> d : cRect e j k = cItem 5 (16 * (cLong e j - k) + cLong e (j + 1)) % 65536 * 1024 + … + j % 4
  generalize cLong e j - k = a, cLong e (j + 1) = b, cRect e j k = w at *
  --> a b w : ℕ;  h : 0 < a ∧ a < 8 ∧ 0 < b ∧ b < 8 ∧ a + b < 11
  --> n : cCount (cItem 5 (16 * a + b) % 65536) = a * b
  --> s : ∀ i < a * b, cItem (cItem 5 (16 * a + b) % 65536) i = 136 + 16 * (i / b) + i % b
  --> d : w = cItem 5 (16 * a + b) % 65536 * 1024 + (136 - 16 * cExt e (j + 2) - cExt e (j + 3)) * 4 + j % 4
  --> ⊢ w < 67108864 ∧ cSize w = a * b ∧ ∀ i < a * b, site w i = turn j (↑(i / b) - ↑(cExt e (j + 2)), ↑(i % b) - ↑(cExt e (j + 3)))
  rw [show cItem 5 (16 * a + b) % 65536 = w / 1024 by omega] at n s
  --> n : cCount (w / 1024) = a * b;  s : ∀ i < a * b, cItem (w / 1024) i = 136 + 16 * (i / b) + i % b
  refine ⟨by omega, ?_, fun i hi => ?_⟩
  --> ⊢ cSize w = a * b
  · rw [cSize_def, n, Nat.mod_eq_of_lt]
    --> ⊢ a * b < 28
    obtain ⟨-, l, h⟩ := h
    --> l : a < 8;  h : 0 < b ∧ b < 8 ∧ a + b < 11
    clear * - l h
    interval_cases a <;> omega
  --> i : ℕ;  hi : i < a * b
  have := Nat.mod_lt i h.2.2.1
  --> this : i % b < b
  have := (Nat.div_lt_iff_lt_mul h.2.2.1).2 hi
  --> this : i / b < a
  rw [site, s i hi, turn_congr (s := j) (by omega)]
  --> ⊢ turn j (cellOf (136 + 16 * (i / b) + i % b) + cellOf (w / 4)) = …
  generalize i / b = x, i % b = y at *
  --> x y : ℕ;  this✝ : y < b;  this : x < a
  --> ⊢ turn j (cellOf (136 + 16 * x + y) + cellOf (w / 4)) = turn j (↑x - ↑(cExt e (j + 2)), ↑y - ↑(cExt e (j + 3)))
  simp only [turn_inj, cellOf, Prod.mk_add_mk, Prod.mk.injEq]
  --> ⊢ ↑((136 + 16 * x + y) / 16 % 16) - 8 + (↑(w / 4 / 16 % 16) - 8) = ↑x - ↑(cExt e (j + 2)) ∧ ↑((136 + 16 * x + y) % 16) - 8 + (↑(w / 4 % 16) - 8) = ↑y - ↑(cExt e (j + 3))
  omega

theorem flank_long (F : Facts) (ht : t < 3) (hu : u < 16) (h : t = 0 ∨ i % 2 = cItem 3 (48 + (16 * t + u)) % 2) :
    cLong (cItem 3 (48 + (16 * t + u)) / 4) i = 5 + t ∧ cLong (cItem 3 (48 + (16 * t + u)) / 4) (i + 1) = 5 - t := by
  have s := (F.cRecord.1 (16 * t + u) (by omega)).1
  --> s : cShape (cItem 3 (48 + (16 * t + u)) / 4) (cItem 3 (48 + (16 * t + u))) = 85 + 15 * ((16 * t + u) / 16)
  generalize cItem 3 _ = e at s h ⊢
  --> e : ℕ;  s : cShape (e / 4) e = 85 + 15 * ((16 * t + u) / 16);  h : t = 0 ∨ i % 2 = e % 2
  --> ⊢ cLong (e / 4) i = 5 + t ∧ cLong (e / 4) (i + 1) = 5 - t
  rw [cShape_def] at s
  --> s : 16 * cLong (e / 4) e + cLong (e / 4) (e + 1) = 85 + 15 * ((16 * t + u) / 16)
  have := cLong_def (e / 4) (e + 1)
  --> this : cLong (e / 4) (e + 1) = cExt (e / 4) (e + 1) + cExt (e / 4) (e + 1 + 2) + 1
  have := cExt_lt (e / 4) (e + 1)
  --> this : cExt (e / 4) (e + 1) < 8
  have := cExt_lt (e / 4) (e + 1 + 2)
  --> this : cExt (e / 4) (e + 1 + 2) < 8
  by_cases c : i % 2 = e % 2
  --> c : i % 2 = e % 2
  · rw [cLong_congr _ c, @cLong_congr (i + 1) (e + 1)] <;> omega
  --> c : ¬i % 2 = e % 2
  · rw [@cLong_congr i (e + 1), @cLong_congr (i + 1) e] <;> omega

theorem field_eq (F : Facts) (hc : c < 4) (hi : i < 132) : (field c i A g : ℝ) = 67108864 * part c i A g + 2147483648 := by
  refine cField_eq (F.cRecord.2.1 i hi c hc).1 ?_
  --> ⊢ 0 < cField (cForm c i) (pat A g (cHome (i / 44) (i % 44)))
  have ht : i / 44 < 3 := by omega
  obtain ⟨u, k, hu, e⟩ : ∃ u k, u < 16 ∧ cFlank (i / 44) u k = cHome (i / 44) (i % 44) := by
    rw [cHome_def]
    --> ⊢ ∃ u k, u < 16 ∧ cFlank (i / 44) u k = if i % 44 < 20 then cFlank (i / 44) (i % 44 / 2) (i % 44 % 2 * (i % 44 % 4 / 2 + 1)) else cFlank (i / 44) (i % 44 / 4 + 5) (min (i % 44 % 4) 2)
    split_ifs <;> exact ⟨_, _, by omega, rfl⟩
  have lt := pat_lt A g (cHome (i / 44) (i % 44))
  --> lt : pat A g (cHome (i / 44) (i % 44)) < 2 ^ cSize (cHome (i / 44) (i % 44))
  have d := Nat.div_add_mod i 44
  --> d : 44 * (i / 44) + i % 44 = i
  generalize pat A g _ = p at lt ⊢
  --> p : ℕ;  lt : p < 2 ^ cSize (cHome (i / 44) (i % 44))  ⊢ 0 < cField (cForm c i) p
  generalize i / 44 = t at *
  --> t : ℕ;  ht : t < 3;  e : cFlank t u k = cHome t (i % 44);  d : 44 * t + i % 44 = i
  --> lt : p < 2 ^ cSize (cHome t (i % 44))
  simp only [← e, cFlank_def] at lt
  --> lt : p < 2 ^ cSize (cRect (cItem 3 (48 + (16 * t + u)) / 4) (cItem 3 (48 + (16 * t + u)) + if k = 0 then 0 else if t = 0 then 5 - 2 * k else 2) 1)
  generalize ej : cItem 3 _ + _ = j at lt
  --> j : ℕ;  ej : (cItem 3 (48 + (16 * t + u)) + if k = 0 then 0 else if t = 0 then 5 - 2 * k else 2) = j
  --> lt : p < 2 ^ cSize (cRect (cItem 3 (48 + (16 * t + u)) / 4) j 1)
  have l := flank_long (i := j) F ht hu (by split_ifs at ej <;> omega)
  --> l : cLong (cItem 3 (48 + (16 * t + u)) / 4) j = 5 + t ∧ cLong (cItem 3 (48 + (16 * t + u)) / 4) (j + 1) = 5 - t
  rw [(cRect_spec F (by rw [cRank_lt le_rfl]; omega)).2.1, l.1, l.2] at lt
  --> lt : p < 2 ^ ((5 + t - 1) * (5 - t))
  have a : p < 1048576 ∧ 1048576 * t + p < 2359296 := by clear * - ht lt; interval_cases t <;> omega
  have := abs_le.1 (d ▸ cField_le F a hc (Nat.mod_lt i (by omega)))
  --> this : -1073741824 ≤ ↑(cField (cForm c i) p) - 2147483648 ∧ ↑(cField (cForm c i) p) - 2147483648 ≤ 1073741824
  clear * - this
  omega

noncomputable def three (c i : ℕ) (A : Finset Site) (g : Site → Site) : ℝ := part c i A g + part c (i + 1) A g + part c (i + 2) A g

theorem same {n0 n1 n2 n3 : ℕ} (h : cSame c s n0 n1 n2 n3 = 1) : three c s A g = part c n0 A g + part c n1 A g + part c n2 A g + part c n3 A g := by
  have := cancels (val_key (A := A) (g := g)) _ _ _ fun i hi => of_ite ((cSame_def ..).symm.trans h) i (mem_range.1 hi)
  --> this : ∑ x ∈ range 7, (if x < 3 then -1 else 1) * ∑ j ∈ range (cCount (cForm c (if x < 3 then s + x else if x = 3 then n0 else if x = 4 then n1 else if x = 5 then n2 else n3))), val (cItem (cForm c (if x < 3 then s + x else if x = 3 then n0 else if x = 4 then n1 else if x = 5 then n2 else n3)) j) A g = 0
  simp [sum_range_succ, ← form.eq_1, ← part.eq_1] at this
  --> this : -part c s A g + -part c (s + 1) A g + -part c (s + 2) A g + part c n0 A g + part c n1 A g + part c n2 A g + part c n3 A g = 0
  rw [three]
  --> ⊢ part c s A g + part c (s + 1) A g + part c (s + 2) A g = …
  linarith

theorem part_empty (F : Facts) (h : cForm c i = 0) : part c i A g = 0 := by simp [part, form, h, F.cRect.1]

theorem piece (F : Facts) {m n0 n1 n2 n3 : ℕ} (h : cPiece c s m n0 n1 n2 n3 = 1) (f : ℝ) (ne : n0 ≠ 15 := by omega) :
    f * part c (n0 + 1) A g + (three c m A g - f) * three c s A g = ([n0, n1, n2, n3].map fun i => part c i A g * part c (i + 1) A g).sum := by
  obtain ⟨e, a, h0, h1, h2, h3⟩ := of_ite ((cPiece_def ..).symm.trans h)
  --> e : cForm c 15 = 0;  a : cSame c m n0 n1 n2 n3 = 1;  h0 : n0 = 15 ∨ cSame c s (n0 + 1) 15 15 15 = 1
  --> h1 : n1 = 15 ∨ cSame c s (n1 + 1) 15 15 15 = 1;  h2 : n2 = 15 ∨ cSame c s (n2 + 1) 15 15 15 = 1
  --> h3 : n3 = 15 ∨ cSame c s (n3 + 1) 15 15 15 = 1
  have {i} (h : i = 15 ∨ cSame c s (i + 1) 15 15 15 = 1) : part c i A g * part c (i + 1) A g = part c i A g * three c s A g := by
    obtain h | h := h
    --> h : i = 15
    · simp [h, part_empty F e]
    --> h : cSame c s (i + 1) 15 15 15 = 1
    · simp [same h, part_empty F e]
  simp only [List.map, List.sum_cons, List.sum_nil, this h0, this h1, this h2, this h3, same a, same (h0.resolve_left ne), part_empty F e]
  --> ⊢ f * part c (n0 + 1) A g + (part c n0 A g + part c n1 A g + part c n2 A g + part c n3 A g - f) * (part c (n0 + 1) A g + 0 + 0 + 0) = part c n0 A g * (part c (n0 + 1) A g + 0 + 0 + 0) + (part c n1 A g * (part c (n0 + 1) A g + 0 + 0 + 0) + (part c n2 A g * (part c (n0 + 1) A g + 0 + 0 + 0) + (part c n3 A g * (part c (n0 + 1) A g + 0 + 0 + 0) + 0)))
  ring

noncomputable def penalty (C : ℕ) (w : ℝ) : ℝ := (cScale C (if w < 0 then 1 else 0) / 2048 * w) ^ 2

theorem penalty_nonneg (C : ℕ) (w : ℝ) : 0 ≤ penalty C w := sq_nonneg _

theorem scale_eq (F : Facts) (hc : c < 4) (hi : i < 132) (h : cAlone B (cForm c i) = 1) (v : ℕ) :
    cScale (cAt (cPlace B (cItem (cForm c i) 0)) (pat A g B)) v = cScale (field c i A g) v ∧ 0 < cScale (field c i A g) v := by
  obtain ⟨n, fits, pos⟩ := of_ite ((cAlone_def ..).symm.trans h)
  --> n : cCount (cForm c i) = 1;  fits : cFits B (cItem (cForm c i) 0) = 1
  --> pos : ∀ q < 2 ^ cSize (cWindow (cItem (cForm c i) 0)), 0 < cScale (cVal (cItem (cForm c i) 0) q) 0 ∧ 0 < cScale (cVal (cItem (cForm c i) 0) q) 1
  replace pos := pos _ (pat_lt A g _)
  --> pos : 0 < cScale (cVal (cItem (cForm c i) 0) (pat A g (cWindow (cItem (cForm c i) 0)))) 0 ∧ 0 < cScale (cVal (cItem (cForm c i) 0) (pat A g (cWindow (cItem (cForm c i) 0)))) 1
  have : field c i A g = cVal (cItem (cForm c i) 0) (pat A g (cWindow (cItem (cForm c i) 0))) + 1073741824 := by
    rify [field_eq F hc hi, part, form, n, sum_range_one, val, unbias]
    --> ⊢ 67108864 * ((↑(cVal (cItem (cForm c i) 0) …) - 1073741824) / 67108864) + 2147483648 = ↑(cVal (cItem (cForm c i) 0) (pat A g (cWindow (cItem (cForm c i) 0)))) + 1073741824
    ring
  simp only [cAt_place fits, this, cScale_def, if_true, zero_ne_one, if_false] at pos ⊢
  --> pos : 0 < cVal (cItem (cForm c i) 0) … / 32768 % 32768 ∧ 0 < cVal (cItem (cForm c i) 0) … % 32768
  --> ⊢ (long)
  split_ifs <;> omega

theorem inverse (F : Facts) (hc : c < 4) (hi : i < 132) (h : cAlone B (cForm c i) = 1) :
    let I := cInverse (cPlace B (cItem (cForm c i) 0)) (pat A g B)
    (∀ v, 0 < I v) ∧ ∀ w, I (if w < 0 then 1 else 0) * penalty (field c i A g) w = w ^ 2 := by
  have S := @scale_eq A g _ _ _ F hc hi h
  --> S : ∀ (v : ℕ), cScale (cAt (cPlace B (cItem (cForm c i) 0)) (pat A g B)) v = cScale (field c i A g) v ∧ 0 < cScale (field c i A g) v
  simp only [cInverse_def, (S _).1, penalty, Nat.cast_pow]
  --> ⊢ (∀ (v : ℕ), 0 < 4194304 / ↑(cScale (field c i A g) v) ^ 2) ∧ ∀ (w : ℝ), 4194304 / ↑(cScale (field c i A g) (if w < 0 then 1 else 0)) ^ 2 * (↑(cScale (field c i A g) (if w < 0 then 1 else 0)) / 2048 * w) ^ 2 = w ^ 2
  refine ⟨fun v => have := (S v).2; by positivity, fun w => ?_⟩
  --> w : ℝ
  have := (S (if w < 0 then 1 else 0)).2
  --> this : 0 < cScale (field c i A g) (if w < 0 then 1 else 0)
  field

theorem young (F : Facts) (hc : c < 4) {n s0 s1 s2 : ℕ} (h : cYoung (cForm c i) n (cForm c s0) (cForm c s1) (cForm c s2) = 1) (d : ℝ) (w : ℕ → ℝ)
    (lt : i < 132 ∧ s0 < 132 ∧ s1 < 132 ∧ s2 < 132 := by omega) :
    let E (s) := -d * w s - penalty (field c s A g) (w s)
    E s0 + (n / 2 : ℕ) * E s1 + (n / 3 : ℕ) * E s2 ≤ penalty (field c i A g) d := by
  obtain ⟨a, h0, h1, h2, h⟩ := of_ite ((cYoung_def ..).symm.trans h)
  --> a : cAlone (cWindow (cItem (cForm c i) 0)) (cForm c i) = 1
  --> h0 : cAlone (cWindow (cItem (cForm c i) 0)) (cForm c s0) = 1
  --> h1 : cAlone (cWindow (cItem (cForm c i) 0)) (cForm c s1) = 1
  --> h2 : cAlone (cWindow (cItem (cForm c i) 0)) (cForm c s2) = 1
  --> h : ∀ p < 2 ^ cSize (cWindow (cItem (cForm c i) 0)), ∀ v < 2, cInverse (cPlace (cWindow (cItem (cForm c i) 0)) (cItem (cForm c s0) 0)) p v + ↑(n / 2) * cInverse (cPlace (cWindow (cItem (cForm c i) 0)) (cItem (cForm c s1) 0)) p v + ↑(n / 3) * cInverse (cPlace (cWindow (cItem (cForm c i) 0)) (cItem (cForm c s2) 0)) p v ≤ (↑(cScale (cAt (cPlace (cWindow (cItem (cForm c i) 0)) (cItem (cForm c i) 0)) p) (1 - v)) / 1024) ^ 2
  replace h := h _ (pat_lt A g _) (if d < 0 then 0 else 1) (by split_ifs <;> omega)
  --> h : cInverse … (pat A g (cWindow (cItem (cForm c i) 0))) (if d < 0 then 0 else 1) + ↑(n / 2) * cInverse … (pat A g (cWindow (cItem (cForm c i) 0))) (if d < 0 then 0 else 1) + ↑(n / 3) * cInverse … (pat A g (cWindow (cItem (cForm c i) 0))) (if d < 0 then 0 else 1) ≤ (↑(cScale (cAt … (pat A g (cWindow (cItem (cForm c i) 0)))) (1 - if d < 0 then 0 else 1)) / 1024) ^ 2
  rw [(scale_eq F hc lt.1 a _).1, apply_ite (1 - ·), Nat.sub_zero, Nat.sub_self] at h
  --> h : … ≤ (↑(cScale (field c i A g) (if d < 0 then 1 else 0)) / 1024) ^ 2
  intro E
  --> E : ℕ → ℝ  ⊢ E s0 + ↑(n / 2) * E s1 + ↑(n / 3) * E s2 ≤ penalty (field c i A g) d
  have {B s} (hs : s < 132) (h : cAlone B (cForm c s) = 1) : E s ≤ d ^ 2 / 4 * cInverse (cPlace B (cItem (cForm c s) 0)) (pat A g B) (if d < 0 then 0 else 1) := by
    obtain ⟨pos, e⟩ := @inverse A g _ _ _ F hc hs h
    --> pos : ∀ (v : ℕ), 0 < cInverse (cPlace B (cItem (cForm c s) 0)) (pat A g B) v
    --> e : ∀ (w : ℝ), cInverse (cPlace B (cItem (cForm c s) 0)) (pat A g B) (if w < 0 then 1 else 0) * penalty (field c s A g) w = w ^ 2
    have p := pos (if d < 0 then 0 else 1)
    --> p : 0 < cInverse (cPlace B (cItem (cForm c s) 0)) (pat A g B) (if d < 0 then 0 else 1)
    by_cases c : 0 ≤ d * w s
    --> hc : c✝ < 4;  h✝¹ : cYoung (cForm c✝ i) n (cForm c✝ s0) (cForm c✝ s1) (cForm c✝ s2) = 1
    --> a : cAlone (cWindow (cItem (cForm c✝ i) 0)) (cForm c✝ i) = 1
    --> h0 : cAlone (cWindow (cItem (cForm c✝ i) 0)) (cForm c✝ s0) = 1
    --> h1 : cAlone (cWindow (cItem (cForm c✝ i) 0)) (cForm c✝ s1) = 1
    --> h2 : cAlone (cWindow (cItem (cForm c✝ i) 0)) (cForm c✝ s2) = 1;  h : cAlone B (cForm c✝ s) = 1
    --> pos : ∀ (v : ℕ), 0 < cInverse (cPlace B (cItem (cForm c✝ s) 0)) (pat A g B) v
    --> e : ∀ (w : ℝ), cInverse (cPlace B (cItem (cForm c✝ s) 0)) (pat A g B) (if w < 0 then 1 else 0) * penalty (field c✝ s A g) w = w ^ 2
    --> p : 0 < cInverse (cPlace B (cItem (cForm c✝ s) 0)) (pat A g B) (if d < 0 then 0 else 1)
    --> c : 0 ≤ d * w s
    --> ⊢ E s ≤ d ^ 2 / 4 * cInverse (cPlace B (cItem (cForm c✝ s) 0)) (pat A g B) (if d < 0 then 0 else 1)
    · linear_combination c + penalty_nonneg (field _ s A g) (w s) + d ^ 2 / 4 * p.le
    --> hc : c✝ < 4;  h✝¹ : cYoung (cForm c✝ i) n (cForm c✝ s0) (cForm c✝ s1) (cForm c✝ s2) = 1
    --> a : cAlone (cWindow (cItem (cForm c✝ i) 0)) (cForm c✝ i) = 1
    --> h0 : cAlone (cWindow (cItem (cForm c✝ i) 0)) (cForm c✝ s0) = 1
    --> h1 : cAlone (cWindow (cItem (cForm c✝ i) 0)) (cForm c✝ s1) = 1
    --> h2 : cAlone (cWindow (cItem (cForm c✝ i) 0)) (cForm c✝ s2) = 1;  h : cAlone B (cForm c✝ s) = 1
    --> pos : ∀ (v : ℕ), 0 < cInverse (cPlace B (cItem (cForm c✝ s) 0)) (pat A g B) v
    --> e : ∀ (w : ℝ), cInverse (cPlace B (cItem (cForm c✝ s) 0)) (pat A g B) (if w < 0 then 1 else 0) * penalty (field c✝ s A g) w = w ^ 2
    --> p : 0 < cInverse (cPlace B (cItem (cForm c✝ s) 0)) (pat A g B) (if d < 0 then 0 else 1)
    --> c : ¬0 ≤ d * w s
    --> ⊢ E s ≤ d ^ 2 / 4 * cInverse (cPlace B (cItem (cForm c✝ s) 0)) (pat A g B) (if d < 0 then 0 else 1)
    replace e := e (w s)
    --> e : cInverse (cPlace B (cItem (cForm c✝ s) 0)) (pat A g B) (if w s < 0 then 1 else 0) * penalty (field c✝ s A g) (w s) = w s ^ 2
    rw [show (if w s < 0 then 1 else 0) = if d < 0 then 0 else 1 by split_ifs <;> first | rfl | nlinarith] at e
    --> e : cInverse (cPlace B (cItem (cForm c✝ s) 0)) (pat A g B) (if d < 0 then 0 else 1) * penalty (field c✝ s A g) (w s) = w s ^ 2
    exact le_of_mul_le_mul_left (by linear_combination -e + sq_nonneg (w s + d / 2 * cInverse (cPlace B (cItem (cForm _ s) 0)) (pat A g B) (if d < 0 then 0 else 1))) p
  grw [this lt.2.1 h0, this lt.2.2.1 h1, this lt.2.2.2 h2, penalty]
  linear_combination d ^ 2 / 4 * h

/-- Unit `u` of a peak, from the values `R` of its fields. -/
noncomputable def unit (c : ℕ) (R : ℕ → ℕ) (f u : ℕ) : ℝ :=
  let V (i) : ℝ := (R i - 2147483648) / 67108864
  if u < 10 then V (2 * u) * V (2 * u + 1) + (u / 9 : ℕ) * cSign c * (f / 67108864) / 4
  else penalty (R (4 * u - 17)) (V (4 * u - 20) + V (4 * u - 19) + V (4 * u - 18) - (13 / u : ℕ) * (f / 67108864))

noncomputable def core (c : ℕ) (A : Finset Site) (z : Site) : ℕ := rateAt A z * cExp (min c 1) (∑ r ∈ range 4, field c 16 A (frame z r) - 8321499136)

noncomputable def unitAt (c t u : ℕ) (A : Finset Site) (z : Site) (r : ℕ) : ℝ :=
  unit c (fun i => field c (44 * t + i) A (frame z r)) (if t = 0 then core c A z else 0) u

theorem unit_far (F : Facts) (hc : c < 4) (ht : t < 3) (hu : u < 16) {z : Site} (h : z ∉ near A) (r : ℕ) : unitAt c t u A z r = 0 := by
  have (i) (hi : i < 132) (e : i ≠ 16 ∧ ¬(20 < i % 44 ∧ i % 4 = 3)) : field c i A (frame z r) = 2147483648 := by
    rw [field, pat_far h]
    --> ⊢ cField (cForm c i) 0 = 2147483648
    exact ((F.cRecord.2.1 i hi c hc).2.resolve_left e.1).resolve_left e.2
  simp only [unitAt, core, rate_far h, zero_mul, ite_self, unit]
  split_ifs <;> simp (disch := omega) [this, penalty]

theorem units_ge (F : Facts) (hc : c < 4) (h : cPieces c = 1) (z : Site) (r : ℕ) :
    core c A z / 67108864 * (cSign c / 4 + ∑ j ∈ range 7, part c (2 * j + 1) A (frame z r))
      + ∑ j ∈ range 3, penalty (field c (cCapped (3 * j) + 3) A (frame z r)) (∑ i ∈ range 3, part c (cCapped (3 * j + i)) A (frame z r))
      ≤ ∑ t ∈ range 3, ∑ u ∈ range 16, unitAt c t u A z r := by
  obtain ⟨p0, p1, p2, p3, p4, p5, p6, y0, y1, y2, y3, e⟩ := of_ite ((cPieces_def ..).symm.trans h)
  --> p0 : cPiece c 108 20 0 44 46 88 = 1;  p1 : cPiece c 112 24 2 48 50 90 = 1
  --> p2 : cPiece c 64 28 4 52 15 15 = 1;  p3 : cPiece c 68 28 6 54 15 15 = 1
  --> p4 : cPiece c 72 32 8 56 92 15 = 1;  p5 : cPiece c 76 32 10 58 94 15 = 1
  --> p6 : cPiece c 36 32 12 60 62 15 = 1
  --> y0 : cYoung (cForm c 23) 1 (cForm c 111) (cForm c 111) (cForm c 111) = 1
  --> y1 : cYoung (cForm c 27) 1 (cForm c 115) (cForm c 115) (cForm c 115) = 1
  --> y2 : cYoung (cForm c 31) 2 (cForm c 67) (cForm c 71) (cForm c 67) = 1
  --> y3 : cYoung (cForm c 35) 3 (cForm c 75) (cForm c 79) (cForm c 39) = 1
  --> e : cForm c 15 = 0 ∧ cForm c 17 = 0 ∧ cForm c 19 = 0 ∧ cForm c 97 = 0 ∧ cForm c 99 = 0 ∧ cForm c 101 = 0 ∧ cForm c 103 = 0 ∧ cForm c 105 = 0 ∧ cForm c 107 = 0
  simp [sum_range_succ, unitAt, unit, cCapped_def, field_eq F hc, part_empty F, e]
  generalize (core c A z / 67108864 : ℝ) = f, frame z r = g
  --> f : ℝ;  g : Site → Site  ⊢ (long)
  have P {s m n0 n1 n2 n3} (h) (ne := by omega) := @piece A g c s F m n0 n1 n2 n3 h f ne
  --> P : ∀ {s m n0 n1 n2 n3 : ℕ}, cPiece c s m n0 n1 n2 n3 = 1 → autoParam (n0 ≠ 15) units_ge._auto_1_3 → f * part c (n0 + 1) A g + (three c m A g - f) * three c s A g = (List.map (fun i => part c i A g * part c (i + 1) A g) [n0, n1, n2, n3]).sum
  --> ⊢ (long)
  have Y {i n s0 s1 s2} (h) (lt := by omega) := @young A g c i F hc n s0 s1 s2 h (three c (i - 3) A g - f) (fun s => three c (s - 3) A g) lt
  --> Y : ∀ {i n s0 s1 s2 : ℕ}, cYoung (cForm c i) n (cForm c s0) (cForm c s1) (cForm c s2) = 1 → autoParam (i < 132 ∧ s0 < 132 ∧ s1 < 132 ∧ s2 < 132) units_ge._auto_1_5 → have E := fun s => -(three c (i - 3) A g - f) * three c (s - 3) A g - penalty (field c s A g) (three c (s - 3) A g); E s0 + ↑(n / 2) * E s1 + ↑(n / 3) * E s2 ≤ penalty (field c i A g) (three c (i - 3) A g - f)
  --> ⊢ (long)
  have N (i) := penalty_nonneg (field c (i + 3) A g) (three c i A g)
  --> N : ∀ (i : ℕ), 0 ≤ penalty (field c (i + 3) A g) (three c i A g)  ⊢ (long)
  linear_combination (norm := skip) P p0 + P p1 + P p2 + P p3 + P p4 + P p5 + P p6 + Y y0 + Y y1 + Y y2 + Y y3 + N 116 + N 120 + N 124 + N 128
  simp only [three, List.map, List.sum_cons, List.sum_nil, Nat.reduceAdd, Nat.reduceSub, Nat.reduceDiv, part_empty F e.1]
  exact le_of_eq (by ring)

theorem le_cap (h : cCaps B f s = 1) : form f A g ≤ cCap s (pat A g B) := by
  obtain ⟨n, p, h⟩ := of_ite ((cCaps_def ..).symm.trans h)
  --> n : cCount f = cCount s;  p : cPlaced B s (cCount s) = 1
  --> h : ∀ j < cCount s, cBelow (cItem f j) (cItem s j) = 1
  trans form s A g
  --> ⊢ form f A g ≤ form s A g
  · simp only [form, n, val, unbias]
    --> ⊢ ∑ j ∈ range (cCount s), (↑(cVal (cItem f j) (pat A g (cWindow (cItem f j)))) - 1073741824) / 67108864 ≤ ∑ j ∈ range (cCount s), (↑(cVal (cItem s j) (pat A g (cWindow (cItem s j)))) - 1073741824) / 67108864
    gcongr with j hj
    --> j : ℕ;  hj : j ∈ range (cCount s)
    --> ⊢ cVal (cItem f j) (pat A g (cWindow (cItem f j))) ≤ cVal (cItem s j) (pat A g (cWindow (cItem s j)))
    obtain ⟨a, b⟩ := of_ite ((cBelow_def ..).symm.trans (h j (mem_range.1 hj)))
    --> a : cFits (cWindow (cItem f j)) (cItem s j) = 1
    --> b : ∀ q < 2 ^ cSize (cWindow (cItem f j)), cVal (cItem f j) q ≤ cAt (cPlace (cWindow (cItem f j)) (cItem s j)) q
    exact (b _ (pat_lt ..)).trans_eq (cAt_place a)
  --> ⊢ form s A g ≤ cCap s (pat A g B)
  rw [cCap_def, Nat.cast_mul]
  --> ⊢ form s A g ≤ ↑(cSum s (pat A g B)) / 67108864 - ↑16 * ↑(cCount s)
  linear_combination -@cSum_eq A g _ _ p / 67108864

theorem closure_at (F : Facts) (hc : c < 4) (A : Finset Site) (z : Site) :
    cSign c * (rateAt A z * Real.exp (∑ e ∈ range 3, cTilt c e * drop e A z)) ≤ ∑ r ∈ range 4, ∑ t ∈ range 3, ∑ u ∈ range 16, unitAt c t u A z r := by
  obtain ⟨pieces, H, S⟩ := (F.cClosure c (by omega)).resolve_left (by omega)
  --> pieces : cPieces c = 1;  H : cHolder c (cItem (cForm c 143) 0) (cForm c 16) = 1
  --> S : cSplits c (cForm c 144) (cForm c 145) = 1
  obtain ⟨n1, rate, n3, small, put, turns, caps, H⟩ := of_ite ((cHolder_def ..).symm.trans H)
  --> n1 : cCount (cForm c 18) = 1;  rate : cIsRate (cItem (cForm c 18) 0) = 1
  --> n3 : cCount (cForm c 16) = 3
  --> small : ∀ j < 3, cSmall (cItem (cForm c 16) j) (4194304 * if j = 0 then 10 else 3) = 1
  --> put : cPlaced (cWindow (cItem (cForm c 143) 0)) (cForm c 143) 4 = 1
  --> turns : ∀ r < 4, cItem (cForm c 143) r = cTurn (cItem (cForm c 143) 0) r
  --> caps : ∀ j < 11, cCaps (cWindow (cItem (cForm c 143) 0)) (cForm c (cCapped j)) (cForm c (132 + j)) = 1
  --> H : c = 0 ∨ (∀ g < 3, cAlone (cWindow (cItem (cForm c 143) 0)) (cForm c (cCapped (3 * g) + 3)) = 1) ∧ ∀ p < 2 ^ cSize (cWindow (cItem (cForm c 143) 0)), cExponents c (cWindow (cItem (cForm c 143) 0)) p ≤ 1
  obtain ⟨s, t, ns, nt, S⟩ := of_ite ((cSplits_def ..).symm.trans S)
  --> s : cSystem (cForm c 144) = 1;  t : cSystem (cForm c 145) = 1;  ns : cParts (cForm c 144) 0 = 13
  --> nt : cParts (cForm c 145) 0 = 16
  --> S : ∀ j < 10, (9 < j ∨ cPart (cForm c 144) j 0 = cForm c (cCapped j) ∧ cCoef (cForm c 144) j 0 = cSign c) ∧ (2 < j ∨ cPart (cForm c 144) (10 + j) 0 = cPart (cStat j 1) 1 0) ∧ (8 < j ∨ cPart (cForm c 145) j 0 = cForm c (cCapped j) ∧ cCoef (cForm c 145) j 0 = -cSign c) ∧ (6 < j ∨ cPart (cForm c 145) (9 + j) 0 = cForm c (2 * j + 1) ∧ cCoef (cForm c 145) (9 + j) 0 = 1)
  have hk : min c 1 < 2 := by omega
  replace s := system s A z
  --> s : 0 ≤ ∑ i ∈ range (cParts (cForm c 144) 0), cCoef (cForm c 144) i 0 * around (cPart (cForm c 144) i 0) A z
  replace t := system t A z
  --> t : 0 ≤ ∑ i ∈ range (cParts (cForm c 145) 0), cCoef (cForm c 145) i 0 * around (cPart (cForm c 145) i 0) A z
  simp only [Nat.forall_lt_succ_right, Nat.reduceLT, Nat.reduceAdd, Nat.reduceMul, false_or] at S
  generalize el : around (cForm c 16) A z = l
  --> l : ℝ;  el : around (cForm c 16) A z = l
  generalize eY : ∑ j ∈ range 3, ∑ i ∈ range 3, around (cForm c (cCapped (3 * j + i))) A z = Y
  --> Y : ℝ;  eY : ∑ j ∈ range 3, ∑ i ∈ range 3, around (cForm c (cCapped (3 * j + i))) A z = Y
  obtain ⟨l0, l1⟩ : cSign c * ∑ e ∈ range 3, cTilt c e * drop e A z ≤ cSign c * (l + Y) ∧ cSign c * Y ≤ ∑ j ∈ range 7, around (cForm c (2 * j + 1)) A z := by
    simp only [← el, ← eY, ns, nt, sum_range_succ, sum_range_zero, S, cTilt_def, drop, Nat.reduceAdd, Nat.reduceMul, show cCapped 9 = 16 from cCapped_def 9] at s t ⊢
    refine ⟨?_, by linear_combination t⟩
    obtain e | e : cSign c = -1 ∨ cSign c = 1 := by cases c <;> norm_num [cSign_def]
    all_goals rw [e] at s ⊢; linear_combination s
  clear S s t
  --> S : cSplits c (cForm c 144) (cForm c 145) = 1
  obtain ⟨f1, f2⟩ : cSign c * (rateAt A z * Real.exp l - core c A z / 67108864) ≤ 0 ∧ core c A z / 67108864 ≤ rateAt A z * (1.0009 * Real.exp l + 0.000001) := by
    have this (g : Site → Site) : 2080374784 < field c 16 A g ∧ field c 16 A g < 2214592512 := by
      have b (j hj) := of_ite ((cSmall_def ..).symm.trans (small j hj)) _ (pat_lt A g _)
      --> b : ∀ j < 3, (1073741824 < cVal (cItem (cForm c 16) j) (pat A g (cWindow (cItem (cForm c 16) j))) + 4194304 * if j = 0 then 10 else 3) ∧ cVal (cItem (cForm c 16) j) (pat A g (cWindow (cItem (cForm c 16) j))) < 1073741824 + 4194304 * if j = 0 then 10 else 3
      replace b := And.intro (And.intro (b 0 (by omega)) (b 1 (by omega))) (b 2 (by omega))
      simp at b
      rify [field_eq F hc (i := 16) (by omega), part, form, n3, sum_range_succ, sum_range_zero, val, unbias] at b ⊢
      constructor <;> linarith only [b.1.1.1, b.1.1.2, b.1.2.1, b.1.2.2, b.2.1, b.2.2]
    rw [core]
    --> ⊢ cSign c * (↑(rateAt A z) * Real.exp l - ↑(rateAt A z * cExp (min c 1) (∑ r ∈ range 4, field c 16 A (frame z r) - 8321499136)) / 67108864) ≤ 0 ∧ ↑(rateAt A z * cExp (min c 1) (∑ r ∈ range 4, field c 16 A (frame z r) - 8321499136)) / 67108864 ≤ …
    generalize e : ∑ r ∈ range 4, field c 16 A (frame z r) = x
    --> x : ℕ;  e : ∑ r ∈ range 4, field c 16 A (frame z r) = x
    --> ⊢ cSign c * (↑(rateAt A z) * Real.exp l - ↑(rateAt A z * cExp (min c 1) (x - 8321499136)) / 67108864) ≤ 0 ∧ ↑(rateAt A z * cExp (min c 1) (x - 8321499136)) / 67108864 ≤ …
    have lo := sum_le_sum fun r (_ : r ∈ range 4) => (this (frame z r)).1.le
    --> lo : ∑ i ∈ range 4, 2080374784 ≤ ∑ i ∈ range 4, field c 16 A (frame z i)
    have hi := sum_lt_sum_of_nonempty (s := range 4) (by simp) fun r _ => (this (frame z r)).2
    --> hi : ∑ i ∈ range 4, field c 16 A (frame z i) < ∑ i ∈ range 4, 2214592512
    simp [e] at lo hi
    --> lo : 8321499136 ≤ x;  hi : x < 8858370048
    obtain ⟨a, b⟩ := cExp_bounds (x := x - 8321499136) F hk (by omega)
    --> a : (2 * ↑(min c 1) - 1) * (Real.exp (↑(x - 8321499136) / 67108864 - 4) - ↑(cExp (min c 1) (x - 8321499136)) / 67108864) ≤ 0
    --> b : ↑(cExp (min c 1) (x - 8321499136)) / 67108864 ≤ 1.0009 * Real.exp (↑(x - 8321499136) / 67108864 - 4) + 1e-6
    have : (x - 8321499136 : ℕ) / 67108864 - 4 = l := by
      rw [Nat.cast_sub lo]
      --> ⊢ (↑x - ↑8321499136) / 67108864 - 4 = l
      simp [← e, ← el, field_eq F hc, around, part, sum_range_succ]
      --> ⊢ (67108864 * form (cForm c 16) A (frame z 0) + 2147483648 + (67108864 * form (cForm c 16) A (frame z 1) + 2147483648) + (67108864 * form (cForm c 16) A (frame z 2) + 2147483648) + (67108864 * form (cForm c 16) A (frame z 3) + 2147483648) - 8321499136) / 67108864 - 4 = form (cForm c 16) A (frame z 0) + form (cForm c 16) A (frame z 1) + form (cForm c 16) A (frame z 2) + form (cForm c 16) A (frame z 3)
      ring
    rw [this] at a b
    --> a : (2 * ↑(min c 1) - 1) * (Real.exp l - ↑(cExp (min c 1) (x - 8321499136)) / 67108864) ≤ 0
    --> b : ↑(cExp (min c 1) (x - 8321499136)) / 67108864 ≤ 1.0009 * Real.exp l + 1e-6
    rw [cSign_def, Nat.cast_mul]
    --> ⊢ (2 * ↑(min c 1) - 1) * (↑(rateAt A z) * Real.exp l - ↑(rateAt A z) * ↑(cExp (min c 1) (x - 8321499136)) / 67108864) ≤ 0 ∧ ↑(rateAt A z) * ↑(cExp (min c 1) (x - 8321499136)) / 67108864 ≤ …
    exact ⟨by linear_combination (rateAt A z : ℝ) * a, by linear_combination (rateAt A z : ℝ) * b⟩
  generalize cItem (cForm c 143) 0 = t at put turns caps H
  --> t : ℕ;  put : cPlaced (cWindow t) (cForm c 143) 4 = 1
  --> turns : ∀ r < 4, cItem (cForm c 143) r = cTurn t r
  --> caps : ∀ j < 11, cCaps (cWindow t) (cForm c (cCapped j)) (cForm c (132 + j)) = 1
  --> H : c = 0 ∨ (∀ g < 3, cAlone (cWindow t) (cForm c (cCapped (3 * g) + 3)) = 1) ∧ ∀ p < 2 ^ cSize (cWindow t), cExponents c (cWindow t) p ≤ 1
  have C (j hj g) := @le_cap A g _ _ _ (caps j hj)
  --> C : ∀ j < 11, ∀ (g : Site → Site), form (cForm c (cCapped j)) A g ≤ cCap (cForm c (132 + j)) (pat A g (cWindow t))
  obtain ⟨G, pos, le, e⟩ : ∃ G : ℝ, 0 < G ∧ core c A z / 67108864 ≤ G ∧
      cExponents c (cWindow t) (pat A (frame z 0) (cWindow t)) = ∑ r ∈ range 4, ∑ j ∈ range 3, cExponent c (cWindow t) j (pat A (frame z r) (cWindow t)) G := by
    have (r) (hr : r ∈ range 4) : cIndex (cArg (cFrom (cForm c 143) + r)) (pat A (frame z 0) (cWindow t)) = pat A (frame z r) (cWindow t) := by
      rw [(cIndex_arg (placed put (mem_range.1 hr))).1, turns r (mem_range.1 hr)]
      --> ⊢ pat A (frame z 0) (cWindow (cTurn t r)) = pat A (frame z r) (cWindow t)
      simp only [pat, cWindow_turn, frame, turn_zero]
    simp +contextual only [cExponents_def, this, this 0 (by decide), this 1 (by decide), this 2 (by decide), this 3 (by decide)]
    refine ⟨_, lt_max_of_lt_left (by norm_num), le_max_of_le_right ?_, rfl⟩
    --> ⊢ ↑(core c A z) / 67108864 ≤ cCap (cForm c 142) (pat A (frame z 0) (cWindow t)) * (1.0009 * Real.exp (cCap (cForm c 141) (pat A (frame z 0) (cWindow t)) + cCap (cForm c 141) (pat A (frame z 1) (cWindow t)) + cCap (cForm c 141) (pat A (frame z 2) (cWindow t)) + cCap (cForm c 141) (pat A (frame z 3) (cWindow t))) + 1e-6)
    have a : rateAt A z ≤ cCap (cForm c 142) (pat A (frame z 0) (cWindow t)) := by simpa [cCapped_def, form, n1, val_rate rate] using C 10 (by omega) (frame z 0)
    grw [f2, ← a, ← el, around, sum_range_succ, sum_range_succ, sum_range_succ, sum_range_one]
    --> ⊢ ↑(rateAt A z) * (1.0009 * Real.exp (form (cForm c 16) A (frame z 0) + form (cForm c 16) A (frame z 1) + form (cForm c 16) A (frame z 2) + form (cForm c 16) A (frame z 3)) + 1e-6) ≤ ↑(rateAt A z) * …
    gcongr <;> simpa [cCapped_def] using C 9 (by omega) _
  replace H := holder (S := range 4 ×ˢ range 3) (f := core c A z / 67108864) (Y := fun x => ∑ i ∈ range 3, part c (cCapped (3 * x.2 + i)) A (frame z x.1))
    (p := fun x => if c = 0 then 0 else cExponent c (cWindow t) x.2 (pat A (frame z x.1) (cWindow t)) G)
    (y := fun x => penalty (field c (cCapped (3 * x.2) + 3) A (frame z x.1)) (∑ i ∈ range 3, part c (cCapped (3 * x.2 + i)) A (frame z x.1))) hk (by positivity) ?_ ?_
  --> H : (2 * ↑(min c 1) - 1) * (↑(core c A z) / 67108864) * (Real.exp (∑ i ∈ range 4 ×ˢ range 3, ∑ i_1 ∈ range 3, part c (cCapped (3 * i.2 + i_1)) A (frame z i.1)) - 1 - ∑ i ∈ range 4 ×ˢ range 3, ∑ i_1 ∈ range 3, part c (cCapped (3 * i.2 + i_1)) A (frame z i.1)) ≤ ∑ i ∈ range 4 ×ˢ range 3, penalty (field c (cCapped (3 * i.2) + 3) A (frame z i.1)) (∑ i_1 ∈ range 3, part c (cCapped (3 * i.2 + i_1)) A (frame z i.1))
  · grw [← sum_le_sum fun r _ => units_ge F hc pieces z r]
    --> ⊢ … ≤ ∑ i ∈ range 4, (↑(core c A z) / 67108864 * (cSign c / 4 + ∑ j ∈ range 7, part c (2 * j + 1) A (frame z i)) + ∑ j ∈ range 3, penalty (field c (cCapped (3 * j) + 3) A (frame z i)) (∑ i_1 ∈ range 3, part c (cCapped (3 * j + i_1)) A (frame z i)))
    simp only [sum_product, sum_add_distrib, ← mul_sum, sum_comm (s := range 4), part, ← around.eq_1, eY, sum_const, card_range, ← cSign_def] at H ⊢
    --> H : cSign c * (↑(core c A z) / 67108864) * (Real.exp Y - 1 - Y) ≤ ∑ y ∈ range 3, ∑ x ∈ range 4, penalty (field c (cCapped (3 * y) + 3) A (frame z x)) (∑ x_1 ∈ range 3, form (cForm c (cCapped (3 * y + x_1))) A (frame z x))
    --> ⊢ … ≤ ↑(core c A z) / 67108864 * (4 • (cSign c / 4) + ∑ x ∈ range 7, around (cForm c (2 * x + 1)) A z) + ∑ y ∈ range 3, ∑ x ∈ range 4, penalty (field c (cCapped (3 * y) + 3) A (frame z x)) (∑ i ∈ range 3, form (cForm c (cCapped (3 * y + i))) A (frame z x))
    generalize ∑ e ∈ range 3, cTilt c e * drop e A z = x at l0
    --> x : ℝ;  l0 : cSign c * x ≤ cSign c * (l + Y)  ⊢ cSign c * (↑(rateAt A z) * Real.exp x) ≤ …
    have : cSign c * (Real.exp x - Real.exp l * Real.exp Y) ≤ 0 := by
      obtain rfl | c := c <;> norm_num [cSign_def, ← Real.exp_add] at l0 ⊢ <;> linarith only [l0]
    linear_combination (rateAt A z : ℝ) * this + Real.exp Y * f1 + H + (core c A z / 67108864 : ℝ) * l1
  --> ⊢ (∑ i ∈ range 4 ×ˢ range 3, if c = 0 then 0 else cExponent c (cWindow t) i.2 (pat A (frame z i.1) (cWindow t)) G) ≤ 1
  · split_ifs with c0
    --> c0 : c = 0  ⊢ ∑ x ∈ range 4 ×ˢ range 3, 0 ≤ 1
    · simp
    --> c0 : ¬c = 0
    --> ⊢ ∑ x ∈ range 4 ×ˢ range 3, cExponent c (cWindow t) x.2 (pat A (frame z x.1) (cWindow t)) G ≤ 1
    · exact ((sum_product ..).trans e.symm).trans_le ((H.resolve_left c0).2 _ (pat_lt ..))
  rintro ⟨r, j⟩ hj
  --> r j : ℕ;  hj : (r, j) ∈ range 4 ×ˢ range 3  ⊢ (long)
  replace hj : j < 3 := mem_range.1 (mem_product.1 hj).2
  refine ⟨penalty_nonneg .., (eq_or_ne c 0).imp (by omega) fun c0 => ?_⟩
  --> c0 : c ≠ 0  ⊢ (long)
  obtain ⟨I0, I1⟩ := @inverse A (frame z r) _ _ _ F hc (by rw [cCapped_def]; split_ifs <;> omega) ((H.resolve_left c0).1 j hj)
  --> I0 : ∀ (v : ℕ), 0 < cInverse (cPlace (cWindow t) (cItem (cForm c (cCapped (3 * j) + 3)) 0)) (pat A (frame z r) (cWindow t)) v
  --> I1 : ∀ (w : ℝ), cInverse (cPlace (cWindow t) (cItem (cForm c (cCapped (3 * j) + 3)) 0)) (pat A (frame z r) (cWindow t)) (if w < 0 then 1 else 0) * penalty (field c (cCapped (3 * j) + 3) A (frame z r)) w = w ^ 2
  --> ⊢ (long)
  have cap := sum_le_sum fun i (hi : i ∈ range 3) => C (3 * j + i) (by rw [mem_range] at hi; omega) (frame z r)
  --> cap : ∑ i ∈ range 3, form (cForm c (cCapped (3 * j + i))) A (frame z r) ≤ ∑ i ∈ range 3, cCap (cForm c (132 + (3 * j + i))) (pat A (frame z r) (cWindow t))
  --> ⊢ (long)
  simp only [if_neg c0, cExponent_def, ← part.eq_1] at cap ⊢
  --> cap : ∑ x ∈ range 3, part c (cCapped (3 * j + x)) A (frame z r) ≤ …  ⊢ (long)
  generalize ∑ i ∈ range 3, part c _ A _ = w, cInverse _ _ = I at cap I0 I1 ⊢
  --> w : ℝ;  I : ℕ → ℝ
  --> cap : w ≤ ∑ i ∈ range 3, cCap (cForm c (132 + (3 * j + i))) (pat A (frame z r) (cWindow t))
  --> I0 : ∀ (v : ℕ), 0 < I v
  --> I1 : ∀ (w : ℝ), I (if w < 0 then 1 else 0) * penalty (field c (cCapped (3 * j) + 3) A (frame z r)) w = w ^ 2
  --> ⊢ (long)
  rw [sum_range_succ, sum_range_succ, sum_range_one] at cap
  --> cap : w ≤ cCap (cForm c (132 + (3 * j + 0))) (pat A (frame z r) (cWindow t)) + cCap (cForm c (132 + (3 * j + 1))) (pat A (frame z r) (cWindow t)) + cCap (cForm c (132 + (3 * j + 2))) (pat A (frame z r) (cWindow t))
  --> ⊢ (long)
  replace cap := cap.trans (le_max_right 0 _)
  --> cap : w ≤ max 0 (… + …)  ⊢ (long)
  generalize ep : max (_ + _) (G * I 1 / 2) = p
  --> p : ℝ
  --> ep : max (G * I 0 / 2 + max 0 (cCap (cForm c (132 + (3 * j + 0))) (pat A (frame z r) (cWindow t)) + cCap (cForm c (132 + (3 * j + 1))) (pat A (frame z r) (cWindow t)) + cCap (cForm c (132 + (3 * j + 2))) (pat A (frame z r) (cWindow t))) / 3) (G * I 1 / 2) = p
  --> ⊢ 0 < p ∧ w < 3 * p ∧ 3 * (↑(core c A z) / 67108864) * w ^ 2 ≤ 2 * (3 * p - w) * penalty (field c (cCapped (3 * j) + 3) A (frame z r)) w
  obtain ⟨a, b⟩ := max_le_iff.1 ep.le
  --> a : G * I 0 / 2 + max 0 (cCap (cForm c (132 + (3 * j + 0))) (pat A (frame z r) (cWindow t)) + cCap (cForm c (132 + (3 * j + 1))) (pat A (frame z r) (cWindow t)) + cCap (cForm c (132 + (3 * j + 2))) (pat A (frame z r) (cWindow t))) / 3 ≤ p
  --> b : G * I 1 / 2 ≤ p
  have := penalty_nonneg (field c (cCapped (3 * j) + 3) A (frame z r)) w
  --> this : 0 ≤ penalty (field c (cCapped (3 * j) + 3) A (frame z r)) w
  refine ⟨by linarith only [b, mul_pos pos (I0 1)], by linarith only [a, cap, mul_pos pos (I0 0)], ?_⟩
  --> ⊢ 3 * (↑(core c A z) / 67108864) * w ^ 2 ≤ 2 * (3 * p - w) * penalty (field c (cCapped (3 * j) + 3) A (frame z r)) w
  grw [le, ← I1, ← mul_assoc]
  --> ⊢ 3 * G * I (if w < 0 then 1 else 0) * … ≤ 2 * (3 * p - w) * penalty (field c (cCapped (3 * j) + 3) A (frame z r)) w
  exact mul_le_mul_of_nonneg_right (by split_ifs with c; exacts [by linarith only [b, c], by linarith only [a, cap]]) this

end CP.Cert

end

section -- Gen.Lower.Cert_Boxes


/-! Boxes, their nodes, and what the check says about each (src/cert/boxes.txt). -/

namespace CP.Cert
open Problem Finset Numerics
open CP.Local (chi chi_lt)

/-- How far a box reaches in each direction. -/
abbrev Bounds := Fin 4 → ℤ

def long (h : Bounds) (d : Fin 4) : ℕ := (h d + h (d + 2) + 1).toNat

def shape (h : Bounds) (d : Fin 4) : ℕ := 16 * long h d + long h (d + 1)

noncomputable def rank (h : Bounds) : ℕ := cRank (long h 0) (long h 1)

def cut (h : Bounds) (d : Fin 4) (k : ℕ) : Bounds := h - Pi.single d (k : ℤ)

def bits (A : Finset Site) (h : Bounds) (d : Fin 4) : ℕ := ∑ i ∈ range (long h d * long h (d + 1)),
  chi A (turn d ((i / long h (d + 1) : ℕ) - h (d + 2), (i % long h (d + 1) : ℕ) - h (d + 3))) * 2 ^ i

noncomputable def node (A : Finset Site) (h : Bounds) (d : Fin 4) : ℕ := if rank h < 10 then cNodes (shape h d) + bits A h d else 0

noncomputable def flank (A : Finset Site) (h : Bounds) (d : Fin 4) : ℕ := node A (cut h d 1) d

noncomputable def atBox {α : Type} (φ : ℕ → ℕ → ℕ → ℕ → ℕ → ℕ → ℕ → ℕ → ℕ → α) (A : Finset Site) (h : Bounds) (d : Fin 4) : α :=
  φ (shape h d) (flank A h d) (flank A h (d + 1)) (flank A h (d + 2)) (flank A h (d + 3)) (node A h d) (node A h (d + 1)) (node A h (d + 2)) (node A h (d + 3))

noncomputable def boxOf (e : ℕ) (z : Site) (r : ℕ) : Bounds := fun d => (turn (3 * d) z).1 + cExt e (d + 3 * r)

variable {A : Finset Site} {h : Bounds} {d : Fin 4} {z : Site} {c e f i j k n r : ℕ}

theorem turn_back (r : ℕ) (p : Site) : turn r (turn (3 * r) p) = p ∧ turn (3 * r) (turn r p) = p := by
  rw [turn_turn, turn_turn, add_comm, turn_congr (s := 0) (by omega)]
  --> ⊢ turn 0 p = p ∧ turn 0 p = p
  exact ⟨rfl, rfl⟩

theorem long_congr (h : Bounds) (a b : Fin 4) (e : a.1 % 2 = b.1 % 2 := by omega) : long h a = long h b := by
  obtain rfl | rfl : a = b ∨ a = b + 2 := by omega
  --> ⊢ long h a = long h a
  · rfl
  --> ⊢ long h (b + 2) = long h b
  · simp [long, add_assoc b, add_comm (h b)]

theorem rank_eq (h : Bounds) (d : Fin 4) : rank h = cRank (long h d) (long h (d + 1)) := by
  by_cases c : d.1 % 2 = 0
  --> c : ↑d % 2 = 0
  · rw [long_congr h d 0, long_congr h (d + 1) 1, rank]
  --> c : ¬↑d % 2 = 0
  rw [long_congr h d 1, long_congr h (d + 1) 0, rank, cRank_def, cRank_def]
  --> ⊢ (if 0 < long h 0 ∧ long h 0 < 8 ∧ 0 < long h 1 ∧ long h 1 < 8 then long h 0 + long h 1 else 11) = if 0 < long h 1 ∧ long h 1 < 8 ∧ 0 < long h 0 ∧ long h 0 < 8 then long h 1 + long h 0 else 11
  split_ifs <;> omega

theorem rank_lt (d : Fin 4) (hn : n ≤ 11 := by omega) :
    rank h < n ↔ 0 < long h d ∧ long h d < 8 ∧ 0 < long h (d + 1) ∧ long h (d + 1) < 8 ∧ long h d + long h (d + 1) < n :=
  rank_eq h d ▸ cRank_lt hn

theorem long_cut : long (cut h d k) d = long h d - k ∧ long (cut h d k) (d + 1) = long h (d + 1) := by
  simp [long, cut, add_assoc d]
  --> ⊢ (h d - ↑k + h (d + 2) + 1).toNat = (h d + h (d + 2) + 1).toNat - k
  omega

theorem cut_zero : cut h d 0 = h := by simp [cut]

theorem boxOf_apply (hd : d.1 = (r + j) % 4) (e : ℕ) (z : Site) :
    boxOf e z r d = (turn (3 * d) z).1 + cExt e j ∧ boxOf e z r (d + 1) = (turn (3 * d) z).2 + cExt e (j + 1)
      ∧ boxOf e z r (d + 2) = -(turn (3 * d) z).1 + cExt e (j + 2) ∧ boxOf e z r (d + 3) = -(turn (3 * d) z).2 + cExt e (j + 3) := by
  and_intros <;> refine congrArg₂ _ ?_ (congrArg _ (cExt_congr e (by omega))) <;> fin_cases d <;> simp [turn]

theorem long_boxOf (hd : d.1 = (r + j) % 4) : long (boxOf e z r) d = cLong e j ∧ long (boxOf e z r) (d + 1) = cLong e (j + 1) := by
  simp only [long, add_assoc, Fin.reduceAdd, Nat.reduceAdd, boxOf_apply hd, cLong_def]
  --> ⊢ ((turn (3 * ↑d) z).1 + (↑(cExt e j) + (-(turn (3 * ↑d) z).1 + (↑(cExt e (j + 2)) + 1)))).toNat = cExt e j + (cExt e (j + 2) + 1) ∧ ((turn (3 * ↑d) z).2 + (↑(cExt e (j + 1)) + (-(turn (3 * ↑d) z).2 + (↑(cExt e (j + 3)) + 1)))).toNat = cExt e (j + 1) + (cExt e (j + 3) + 1)
  omega

theorem eq_boxOf (hd : d.1 = (r + j) % 4) (ok : cRank (cLong e j) (cLong e (j + 1)) < n) (h : Bounds) (hn : n ≤ 11 := by omega) :
    rank h < n ∧ shape h d = cShape e j ↔ ∃ z, boxOf e z r = h := by
  refine ⟨fun s => ?_, fun ⟨z, e⟩ => by simp only [← e, rank_eq _ d, shape, long_boxOf hd, ok, cShape_def, and_self]⟩
  --> s : rank h < n ∧ shape h d = cShape e j  ⊢ ∃ z, boxOf e z r = h
  refine ⟨turn d (h d - cExt e j, h (d + 1) - cExt e (j + 1)), funext fun x => ?_⟩
  --> x : Fin 4  ⊢ boxOf e (turn ↑d (h d - ↑(cExt e j), h (d + 1) - ↑(cExt e (j + 1)))) r x = h x
  simp only [rank_lt d hn, cRank_lt hn, shape, long, cShape_def, cLong_def, add_assoc, Fin.reduceAdd, Nat.reduceAdd] at s ok
  --> s : (0 < (h d + (h (d + 2) + 1)).toNat ∧ (h d + (h (d + 2) + 1)).toNat < 8 ∧ 0 < (h (d + 1) + (h (d + 3) + 1)).toNat ∧ (h (d + 1) + (h (d + 3) + 1)).toNat < 8 ∧ (h d + (h (d + 2) + 1)).toNat + (h (d + 1) + (h (d + 3) + 1)).toNat < n) ∧ 16 * (h d + (h (d + 2) + 1)).toNat + (h (d + 1) + (h (d + 3) + 1)).toNat = 16 * (cExt e j + (cExt e (j + 2) + 1)) + (cExt e (j + 1) + (cExt e (j + 3) + 1))
  --> ok : 0 < cExt e j + (cExt e (j + 2) + 1) ∧ cExt e j + (cExt e (j + 2) + 1) < 8 ∧ 0 < cExt e (j + 1) + (cExt e (j + 3) + 1) ∧ cExt e (j + 1) + (cExt e (j + 3) + 1) < 8 ∧ cExt e j + (cExt e (j + 2) + (1 + (cExt e (j + 1) + (cExt e (j + 3) + 1)))) < n
  obtain c | c | c | c : x = d ∨ x = d + 1 ∨ x = d + 2 ∨ x = d + 3 := by clear * -; omega
  all_goals simp only [c, boxOf_apply hd, turn_back]; omega

theorem hasSum_boxOf {P : Bounds → Prop} [DecidablePred P] {φ : Bounds → ℝ} {ψ : Site → ℝ} {S : ℝ} (hP : ∀ h, P h ↔ ∃ z, boxOf e z r = h)
    (eq : ∀ z, φ (boxOf e z r) = ψ z) (h : HasSum ψ S) : HasSum (fun h => if P h then φ h else 0) S := by
  refine (Function.Injective.hasSum_iff (g := (boxOf e · r)) (fun a b h => ?_) fun h c => if_neg (mt (hP h).1 c)).1
    (h.congr_fun fun z => (if_pos ((hP _).2 ⟨z, rfl⟩)).trans (eq z))
  --> a b : Site;  h : (fun x => boxOf e x r) a = (fun x => boxOf e x r) b  ⊢ a = b
  simpa [boxOf, turn, Prod.ext_iff] using And.intro (congrFun h 0) (congrFun h 1)

theorem pat_boxOf (F : Facts) (hd : d.1 = (r + j) % 4) (ok : cRank (cLong e j - k) (cLong e (j + 1)) < 11) :
    bits A (cut (boxOf e z r) d k) d = pat A (frame z r) (cRect e j k) := by
  obtain ⟨-, n, s⟩ := cRect_spec F ok
  --> n : cSize (cRect e j k) = (cLong e j - k) * cLong e (j + 1)
  --> s : ∀ i < (cLong e j - k) * cLong e (j + 1), site (cRect e j k) i = turn j (↑(i / cLong e (j + 1)) - ↑(cExt e (j + 2)), ↑(i % cLong e (j + 1)) - ↑(cExt e (j + 3)))
  simp only [pat, bits, n, long_cut, long_boxOf hd]
  --> ⊢ ∑ x ∈ range ((cLong e j - k) * cLong e (j + 1)), chi A (turn ↑d (↑(x / cLong e (j + 1)) - cut (boxOf e z r) d k (d + 2), ↑(x % cLong e (j + 1)) - cut (boxOf e z r) d k (d + 3))) * 2 ^ x = ∑ x ∈ range ((cLong e j - k) * cLong e (j + 1)), chi A (frame z r (site (cRect e j k) x)) * 2 ^ x
  refine sum_congr rfl fun i hi => congrArg (chi A · * _) ((turn_inj (r := 3 * d)).1 ?_)
  --> i : ℕ;  hi : i ∈ range ((cLong e j - k) * cLong e (j + 1))
  --> ⊢ turn (3 * ↑d) (turn ↑d (↑(i / cLong e (j + 1)) - cut (boxOf e z r) d k (d + 2), ↑(i % cLong e (j + 1)) - cut (boxOf e z r) d k (d + 3))) = turn (3 * ↑d) (frame z r (site (cRect e j k) i))
  rw [s i (mem_range.1 hi), frame, turn_turn r, @turn_congr (r + j) d (by omega), turn_add]
  --> ⊢ … = turn (3 * ↑d) z + turn (3 * ↑d) (turn ↑d (↑(i / cLong e (j + 1)) - ↑(cExt e (j + 2)), ↑(i % cLong e (j + 1)) - ↑(cExt e (j + 3))))
  simp only [turn_back]
  --> ⊢ … = turn (3 * ↑d) z + …
  simp [cut, boxOf_apply hd, Prod.ext_iff]
  --> ⊢ ↑i / ↑(cLong e (j + 1)) - (-(turn (3 * ↑d) z).1 + ↑(cExt e (j + 2))) = (turn (3 * ↑d) z).1 + (↑i / ↑(cLong e (j + 1)) - ↑(cExt e (j + 2))) ∧ ↑i % ↑(cLong e (j + 1)) - (-(turn (3 * ↑d) z).2 + ↑(cExt e (j + 3))) = (turn (3 * ↑d) z).2 + (↑i % ↑(cLong e (j + 1)) - ↑(cExt e (j + 3)))
  omega

theorem follow (F : Facts) {B : ℕ} (hd : d.1 = (r + j) % 4) (p : cPlacedAt B f i = 1) (h : cItem f i = cNode e j k) :
    cFollow (cFrom f + i) (pat A (frame z r) B) = node A (cut (boxOf e z r) d k) d := by
  simp only [cFollow_def, cIndex_arg (A := A) (g := frame z r) p, h, cNode_def, node, rank_eq _ d, shape, long_cut, long_boxOf hd]
  split_ifs with c
  --> c : cRank (cLong e j - k) (cLong e (j + 1)) < 10
  --> ⊢ (536870912 * cNodes (cShape e j - 16 * k) + 8 * cRect e j k) / 536870912 + pat A (frame z r) (cWindow (536870912 * cNodes (cShape e j - 16 * k) + 8 * cRect e j k)) = cNodes (16 * (cLong e j - k) + cLong e (j + 1)) + bits A (cut (boxOf e z r) d k) d
  · have lt := (cRect_spec F (Nat.lt_succ_of_lt c)).1
    --> lt : cRect e j k < 67108864
    rw [pat_boxOf F hd (Nat.lt_succ_of_lt c), cWindow_def, cShape_def, Nat.sub_add_comm (by rw [cRank_lt] at c <;> omega), Nat.mul_sub]
    --> ⊢ (536870912 * cNodes (16 * cLong e j - 16 * k + cLong e (j + 1)) + 8 * cRect e j k) / 536870912 + pat A (frame z r) ((536870912 * cNodes (16 * cLong e j - 16 * k + cLong e (j + 1)) + 8 * cRect e j k) / 8 % 67108864) = cNodes (16 * cLong e j - 16 * k + cLong e (j + 1)) + pat A (frame z r) (cRect e j k)
    exact congrArg₂ _ (by omega) (congrArg _ (by omega))
  --> c : ¬cRank (cLong e j - k) (cLong e (j + 1)) < 10
  --> ⊢ 0 / 536870912 + pat A (frame z r) (cWindow 0) = 0
  · simp [pat, cWindow_def, cSize_def, F.cRect.1]

theorem sum_round {M : Type} [AddCommMonoid M] (φ : Fin 4 → M) (d : Fin 4) : ∑ j, φ j = φ d + φ (d + 1) + φ (d + 2) + φ (d + 3) := by
  rw [← Equiv.sum_comp (.addLeft d)]
  --> ⊢ ∑ i, φ ((Equiv.addLeft d) i) = φ d + φ (d + 1) + φ (d + 2) + φ (d + 3)
  simp [Fin.sum_univ_four]

theorem shapes (ok : rank h < 11) (d : Fin 4) : cAcross (shape h d) = shape h (d + 1) ∧ shape h (d + 2) = shape h d ∧ shape h (d + 3) = shape h (d + 1)
    ∧ (shape h d % 15 = 10 ↔ ¬rank h < 10) := by
  rw [rank_lt d] at ok ⊢
  --> ok : 0 < long h d ∧ long h d < 8 ∧ 0 < long h (d + 1) ∧ long h (d + 1) < 8 ∧ long h d + long h (d + 1) < 11
  --> ⊢ … ∧ shape h (d + 2) = shape h d ∧ shape h (d + 3) = shape h (d + 1) ∧ (shape h d % 15 = 10 ↔ ¬(0 < long h d ∧ long h d < 8 ∧ 0 < long h (d + 1) ∧ long h (d + 1) < 8 ∧ long h d + long h (d + 1) < 10))
  simp only [shape, cAcross_def, add_assoc d, Fin.reduceAdd, add_zero, long_congr h (d + 2) d, long_congr h (d + 3) (d + 1), true_and]
  --> ⊢ (16 * long h d + long h (d + 1)) % 16 * 16 + (16 * long h d + long h (d + 1)) / 16 = 16 * long h (d + 1) + long h d ∧ ((16 * long h d + long h (d + 1)) % 15 = 10 ↔ …)
  omega

noncomputable def plain (c : ℕ) (A : Finset Site) (h : Bounds) : ℕ := if rank h < 10 then ∑ d, cOwn c (shape h d) (node A h d) else 68719476736

noncomputable def atom (c : ℕ) (A : Finset Site) (h : Bounds) : ℕ := (plain c A h - 68719476736) / 65536

theorem cPlain_eq (ok : rank h < 11) : cPlain c (shape h d) (node A h d) (node A h (d + 1)) (node A h (d + 2)) (node A h (d + 3)) = plain c A h := by
  simp only [cPlain_def, plain, sum_round _ d, shapes ok d, ite_not]

/-- With coefficients `V` and messages `M`, a box with these nodes is `≤ 0`. -/
def Fits (V M : ℕ → ℝ) (s n0 n1 n2 n3 n4 n5 n6 n7 : ℕ) : Prop := ∑ i ∈ range 23, V i * (cContent i s n0 n1 n2 n3 n4 n5 n6 n7 - 68719476736)
  ≤ M (cSlot n4) - M (cSlot n0) + (M (cSlot n5) - M (cSlot n1)) + (M (cSlot n6) - M (cSlot n2)) + (M (cSlot n7) - M (cSlot n3))

def Good (s n0 n1 n2 n3 n4 n5 n6 n7 : ℕ) : Prop := ∀ l, l / 8 < cBlocks →
  Fits (cFactor l) (fun m => cHeard m l / 8 - ∑ i ∈ range 23, cFactor l i * cFalls (23 * m) i) s n0 n1 n2 n3 n4 n5 n6 n7

def word (x : ℤ) : ℕ := (x : ZMod (2 ^ 64)).val

theorem word_ops (x y : ℤ) : wadd (word x) (word y) = word (x + y) ∧ wsub (word x) (word y) = word (x - y) ∧ wmul (word x) (word y) = word (x * y) := by
  simp only [word, wadd_val, wsub_val, wmul_val, Int.cast_add, Int.cast_sub, Int.cast_mul, and_self]

theorem cast_word (x : ℤ) : word x = x % 18446744073709551616 := ZMod.val_intCast x

attribute [irreducible] word

theorem eq_word (n : ℕ) (x : ℤ) (h : n = x ∧ n < 2 ^ 64 := by omega) : n = word x := by
  have := cast_word x
  --> this : ↑(word x) = x % 18446744073709551616
  omega

theorem wsub_word (h : i < 2 ^ 64 ∧ j < 2 ^ 64 := by omega) : wsub i j = word (i - j) :=
  (congrArg₂ _ (eq_word i i) (eq_word j j)).trans (word_ops ..).2.1

theorem wadd_le (i j : ℕ) : wadd i j ≤ 18446744073709551615 := (wadd_def i j).trans_le (Nat.sub_le ..)

noncomputable def dot (a y : ℕ → ℕ) (t : ℕ) : ℕ → ℕ
  | 0 => t
  | n + 1 => wadd (dot a y t n) (wmul (a n) (y n))

theorem dot_word {a y : ℕ → ℕ} {V Y : ℕ → ℤ} (ha : ∀ i < n, a i = word (V i)) (hy : ∀ i, y i = word (Y i)) (t : ℤ) :
    dot a y (word t) n = word (t + ∑ i ∈ range n, V i * Y i) := by
  induction n with
  --> ha : ∀ i < 0, a i = word (V i)  ⊢ dot a y (word t) 0 = word (t + ∑ i ∈ range 0, V i * Y i)
  | zero => simp [dot]
  --> ih : (∀ i < n, a i = word (V i)) → dot a y (word t) n = word (t + ∑ i ∈ range n, V i * Y i)
  --> ha : ∀ i < n + 1, a i = word (V i)
  --> ⊢ dot a y (word t) (n + 1) = word (t + ∑ i ∈ range (n + 1), V i * Y i)
  | succ n ih => simp only [sum_range_succ, dot, ih fun i h => ha i (by omega), ha n n.lt_succ_self, hy, word_ops, add_assoc]

noncomputable def factor (l i : ℕ) : ℤ := (cMatrix (23 * l + i) % 268435456 : ℕ) - 134217728

theorem abs_times {x y a b : ℤ} (hx : |x| ≤ a := by rw [abs_le]; omega) (hy : |y| ≤ b := by rw [abs_le]; omega) : |x * y| ≤ a * b :=
  abs_mul x y ▸ mul_le_mul hx hy (abs_nonneg y) ((abs_nonneg x).trans hx)

theorem cHears_lt (l a b c d : ℕ) : cHears l a b c d < 2 ^ 34 := by
  simp only [cHears_def, cHeard_def]
  omega

noncomputable def fails (Y : ℕ → ℕ) (l p q : ℕ) : ℕ :=
  dot (fun i => cEntry (l % 256 * 23 + i)) (fun i => wsub (Y i) 2147483648) (9223372036854775807 + 2097152 * p - 2097152 * q) 23 / 9223372036854775808

variable {Y : ℕ → ℕ} {l : ℕ}

theorem fails_le {p q : ℕ} (hY : ∀ i, Y i < 4294967296) (hl : l < 256) (h : fails Y l p q = 0) (hp : p < 2 ^ 34) (hq : q < 2 ^ 34) :
    ∑ i ∈ range 23, factor l i * (Y i - 2147483648) ≤ 2097152 * (q - p) := by
  have B := abs_le.1 ((abs_sum_le_sum_abs (fun i => factor l i * (Y i - 2147483648)) (range 23)).trans (sum_le_card_nsmul _ _ (134217728 * 2147483648)
    fun i _ => have := hY i; abs_times (by rw [factor, abs_le]; /-> i : ℕ;  x✝ : i ∈ range 23;  this : Y i < 4294967296  ⊢ -134217728 ≤ ↑(cMatrix (23 * l + i) % 268435456) - 134217728 ∧ ↑(cMatrix (23 * l + i) % 268435456) - 134217728 ≤ 134217728 -/ omega)))
  --> B : -(#(range 23) • (134217728 * 2147483648)) ≤ ∑ i ∈ range 23, factor l i * (↑(Y i) - 2147483648) ∧ ∑ i ∈ range 23, factor l i * (↑(Y i) - 2147483648) ≤ #(range 23) • (134217728 * 2147483648)
  rw [fails, eq_word (9223372036854775807 + 2097152 * p - 2097152 * q) (9223372036854775807 + 2097152 * (p - q)), dot_word (V := factor l) (Y := (Y · - 2147483648))
    (fun i _ => by rw [cEntry_def, Nat.mod_eq_of_lt hl, mul_comm]; exact wsub_word) fun i => (by have := hY i; /-> h : dot (fun i => cEntry (l % 256 * 23 + i)) (fun i => wsub (Y i) 2147483648) (word (9223372036854775807 + 2097152 * (↑p - ↑q))) 23 / 9223372036854775808 = 0;  i : ℕ;  this : Y i < 4294967296  ⊢ wsub (Y i) 2147483648 = word (↑(Y i) - 2147483648) -/ exact wsub_word (j := 2147483648)),
    ← Int.ofNat_inj, Int.natCast_div, cast_word] at h
  --> h : (9223372036854775807 + 2097152 * (↑p - ↑q) + ∑ i ∈ range 23, factor l i * (↑(Y i) - 2147483648)) % 18446744073709551616 / ↑9223372036854775808 = ↑0
  rw [card_range, nsmul_eq_mul] at B
  --> B : -(↑23 * (134217728 * 2147483648)) ≤ … ∧ … ≤ ↑23 * (134217728 * 2147483648)
  omega

noncomputable def coarse (Y : ℕ → ℕ) (l : ℕ) : ℤ := cCoarse l 13 - 4096 + ∑ j ∈ range 13, (cCoarse l j - 4096 : ℤ) * ((Y j / 64 : ℕ) - 33554432)

theorem le_coarse (Y : ℕ → ℕ) (l : ℕ) (e : ∑ j ∈ range 13, cAbs (Y j) = n) :
    ∑ j ∈ range 13, factor l j * (Y j - 2147483648) ≤ 2097152 * coarse Y l + 16384 * n ∧ |coarse Y l| ≤ 64 * n + 8192 * (13 : ℕ) := by
  let v (j) := (cMatrix (23 * l + j) % 268435456 + 16384) / 32768
  rw [← e, coarse, cCoarse_def, if_neg (lt_irrefl _), Nat.cast_add, Nat.cast_ofNat, add_sub_cancel_left,
    sum_congr (f := fun j => (cCoarse l j - 4096 : ℤ) * _) rfl fun j hj => by rw [cCoarse_def, if_pos (mem_range.1 hj)]]
  clear e
  induction 13 with
  | zero => simp
  | succ j ih =>
    --> j : ℕ  ⊢ (long)
    have := cAbs_def (Y j)
    --> this : cAbs (Y j) = max (Y j) (4294967296 - Y j) - 2147483648  ⊢ (long)
    have a : |(factor l j - 32768 * (v j - 4096)) * (Y j - 2147483648)| ≤ 16384 * cAbs (Y j) := abs_times (by simp only [factor, v, abs_le]; /-> ⊢ -16384 ≤ ↑(cMatrix (23 * l + j) % 268435456) - 134217728 - 32768 * (↑((cMatrix (23 * l + j) % 268435456 + 16384) / 32768) - 4096) ∧ ↑(cMatrix (23 * l + j) % 268435456) - 134217728 - 32768 * (↑((cMatrix (23 * l + j) % 268435456 + 16384) / 32768) - 4096) ≤ 16384 -/ omega)
    have b : |(v j - 4096 : ℤ) * ((Y j / 64 : ℕ) - 33554432)| ≤ 4096 * (cAbs (Y j) / 64 + 1) := abs_times (by simp only [v, abs_le]; /-> ⊢ -4096 ≤ ↑((cMatrix (23 * l + j) % 268435456 + 16384) / 32768) - 4096 ∧ ↑((cMatrix (23 * l + j) % 268435456 + 16384) / 32768) - 4096 ≤ 4096 -/ omega)
    have c : (v j - 4096 : ℤ) * (Y j - 64 * (Y j / 64 : ℕ)) ≤ (v j - 4096 : ℕ) * 64 := by apply mul_le_mul <;> omega
    replace a : factor l j * (Y j - 2147483648) ≤ 2097152 * ((v j - 4096 : ℕ) + (v j - 4096 : ℤ) * ((Y j / 64 : ℕ) - 33554432)) + 16384 * cAbs (Y j) := by
      linear_combination le_of_abs_le a + 32768 * c
    clear this c
    simp only [sum_range_succ, abs_le, v] at ih a b ⊢
    --> a : factor l j * (↑(Y j) - 2147483648) ≤ 2097152 * (↑((cMatrix (23 * l + j) % 268435456 + 16384) / 32768 - 4096) + (↑((cMatrix (23 * l + j) % 268435456 + 16384) / 32768) - 4096) * (↑(Y j / 64) - 33554432)) + 16384 * ↑(cAbs (Y j))
    --> b : -(4096 * (↑(cAbs (Y j)) / 64 + 1)) ≤ (↑((cMatrix (23 * l + j) % 268435456 + 16384) / 32768) - 4096) * (↑(Y j / 64) - 33554432) ∧ (↑((cMatrix (23 * l + j) % 268435456 + 16384) / 32768) - 4096) * (↑(Y j / 64) - 33554432) ≤ 4096 * (↑(cAbs (Y j)) / 64 + 1)
    --> ⊢ (long)
    omega

noncomputable def rough (Y : ℕ → ℕ) (n : ℕ) (m : List ℕ) (i k : ℕ) : ℕ :=
  let a (j) := cRough (i % 32 * 56 + (14 * k + j))
  dot a (fun j => wsub (Y j / 64) 33554432) (m.foldl (fun t m => wadd t (cWord (cSeat m) m i k)) (wadd ((n / 128 + 1073741824) * 4294967297) (a 13))) 13

theorem rough_eq (hY : ∀ i, Y i < 4294967296) (hl : l < 256) (a b c d : ℕ) :
    let T (l) : ℤ := n / 128 + 1073741824 + cHears l a b c d + coarse Y l
    rough Y n [a, b, c, d] (l / 8) (l / 2 % 4) = word (T (l / 2 * 2) + 4294967296 * T (l / 2 * 2 + 1)) ∨ ¬n / 128 < 65536 := by
  refine or_iff_not_imp_right.2 fun hn => ?_
  --> hn : ¬¬n / 128 < 65536
  --> ⊢ … = word ((fun l => ↑n / 128 + 1073741824 + ↑(cHears l a b c d) + coarse Y l) (l / 2 * 2) + 4294967296 * (fun l => ↑n / 128 + 1073741824 + ↑(cHears l a b c d) + coarse Y l) (l / 2 * 2 + 1))
  have lt (l j) : cCoarse l j ≤ 65536 := by
    simp only [cCoarse_def]
    --> ⊢ (if j < 13 then (cMatrix (23 * l + j) % 268435456 + 16384) / 32768 else 4096 + ∑ x ∈ range 13, ((cMatrix (23 * l + x) % 268435456 + 16384) / 32768 - 4096)) ≤ 65536
    split_ifs <;> [omega; exact (Nat.add_le_add_left (sum_le_card_nsmul _ _ 4096 fun _ _ => by omega) _).trans (by simp)]
  have A (j) (hj : j < 14) : cRough (l / 8 % 32 * 56 + (14 * (l / 2 % 4) + j)) = word (cCoarse (l / 2 * 2) j - 4096 + 4294967296 * (cCoarse (l / 2 * 2 + 1) j - 4096)) := by
    generalize e : l / 8 % 32 * 56 + _ = i
    --> i : ℕ;  e : l / 8 % 32 * 56 + (14 * (l / 2 % 4) + j) = i
    --> ⊢ cRough i = word (↑(cCoarse (l / 2 * 2) j) - 4096 + 4294967296 * (↑(cCoarse (l / 2 * 2 + 1) j) - 4096))
    have := lt (l / 2 * 2) j
    --> this : cCoarse (l / 2 * 2) j ≤ 65536
    have := lt (l / 2 * 2 + 1) j
    --> this : cCoarse (l / 2 * 2 + 1) j ≤ 65536
    rw [cRough_def, show i / 14 = l / 2 by omega, show i % 14 = j by omega, wsub_word]
    --> ⊢ word (↑(cCoarse (l / 2 * 2) j + 4294967296 * cCoarse (l / 2 * 2 + 1) j) - ↑17592186048512) = …
    exact congrArg _ (by push_cast; /-> ⊢ ↑(cCoarse (l / 2 * 2) j) + 4294967296 * ↑(cCoarse (l / 2 * 2 + 1) j) - 17592186048512 = ↑(cCoarse (l / 2 * 2) j) - 4096 + … -/ ring)
  have W (m) : cWord (cSeat m) m (l / 8) (l / 2 % 4) = word (cHeard m (l / 2 * 2) + 4294967296 * cHeard m (l / 2 * 2 + 1)) := eq_word _ _ (by
    --> m : ℕ
    --> ⊢ ↑(cWord (cSeat m) m (l / 8) (l / 2 % 4)) = ↑(cHeard m (l / 2 * 2)) + 4294967296 * ↑(cHeard m (l / 2 * 2 + 1)) ∧ cWord (cSeat m) m (l / 8) (l / 2 % 4) < 2 ^ 64
    have := (cWord_def (cSeat m) m (l / 8) (l / 2 % 4)).trans_le (wadd_le ..)
    --> this : cWord (cSeat m) m (l / 8) (l / 2 % 4) ≤ 18446744073709551615
    have e : l / 2 * 2 / 8 = l / 8 ∧ (l / 2 * 2 + 1) / 8 = l / 8 ∧ l / 2 * 2 / 2 = l / 2 ∧ (l / 2 * 2 + 1) / 2 = l / 2 := by omega
    simp only [cHeard_def, e]
    --> ⊢ … = ↑((if l / 2 * 2 % 2 = 0 then … else cWord (cSeat m) m (l / 8) (l / 2 % 4) / 4294967296) % 4294967296) + 4294967296 * ↑((if (l / 2 * 2 + 1) % 2 = 0 then cWord (cSeat m) m (l / 8) (l / 2 % 4) else cWord (cSeat m) m (l / 8) (l / 2 % 4) / 4294967296) % 4294967296) ∧ cWord (cSeat m) m (l / 8) (l / 2 % 4) < 2 ^ 64
    split_ifs <;> omega)
  simp only [rough, List.foldl, W, A 13 (by omega), eq_word ((n / 128 + 1073741824) * 4294967297) ((n / 128 + 1073741824) * 4294967297), word_ops]
  rw [dot_word (fun j hj => A j (by omega)) (Y := fun j => (Y j / 64 : ℕ) - 33554432) fun i => have := hY i; wsub_word (j := 33554432)]
  simp only [coarse, cHears_def, Nat.cast_add, add_mul _ (4294967296 * _ : ℤ), sum_add_distrib, mul_assoc, ← mul_sum]
  exact congrArg _ (by ring)

theorem rough_le {a b c d : ℕ} (hY : ∀ i, Y i < 4294967296) (hl : l < 256) (e : ∑ j ∈ range 13, cAbs (Y j) = n) (hn : n / 128 < 65536)
    (h : 9223372036854775808 < r ∧ 2147483648 ≤ r % 4294967296) (hr : rough Y n [a, b, c, d] (l / 8) (l / 2 % 4) = r) :
    ∑ j ∈ range 13, factor l j * (Y j - 2147483648) ≤ 2097152 * (16106127360 - cHears l a b c d) := by
  have S (x y : ℤ) (e : r = word (x + 4294967296 * y)) (hx : 0 ≤ x ∧ x < 19000000000) (hy : 0 ≤ y ∧ y < 19000000000) : x < 17179869184 ∧ y < 17179869184 := by
    replace e := (congrArg Nat.cast e).trans (cast_word _)
    --> e : ↑r = (x + 4294967296 * y) % 18446744073709551616
    clear * - e h hx hy
    omega
  have B (l) : 0 ≤ n / 128 + 1073741824 + cHears l a b c d + coarse Y l ∧ n / 128 + 1073741824 + cHears l a b c d + coarse Y l < 19000000000 := by
    have := abs_le.1 (le_coarse Y l e).2
    --> this : -(64 * ↑n + 8192 * ↑13) ≤ coarse Y l ∧ coarse Y l ≤ 64 * ↑n + 8192 * ↑13
    have := cHears_lt l a b c d
    --> this : cHears l a b c d < 2 ^ 34
    omega
  replace S := S _ _ (hr.symm.trans ((rough_eq hY hl ..).resolve_right (· hn))) (B _) (B _)
  --> S : (fun l => ↑n / 128 + 1073741824 + ↑(cHears l a b c d) + coarse Y l) (l / 2 * 2) < 17179869184 ∧ (fun l => ↑n / 128 + 1073741824 + ↑(cHears l a b c d) + coarse Y l) (l / 2 * 2 + 1) < 17179869184
  have := (le_coarse Y l e).1
  --> this : ∑ j ∈ range 13, factor l j * (↑(Y j) - 2147483648) ≤ 2097152 * coarse Y l + 16384 * ↑n
  clear * - S this
  obtain e | e : l / 2 * 2 = l ∨ l / 2 * 2 + 1 = l := by omega
  all_goals simp only [e] at S; omega

theorem passes {c d : Prop} [Decidable c] [Decidable d] :
    (if (if c then 9223372036854775808 else 18446744073709551615) < wadd i j ∧ d then 0 else n) = 0 ↔ n = 0 ∨ c ∧ 9223372036854775808 < wadd i j ∧ d := by
  by_cases c <;> simp [*, wadd_le]
  --> h✝ : c  ⊢ (9223372036854775808 < wadd i j → ¬d) → n = 0 ↔ n = 0 ∨ 9223372036854775808 < wadd i j ∧ d
  tauto

/-- All that is used of the kernel. -/
theorem good (F : Facts) {s n0 n1 n2 n3 n4 n5 n6 n7 n8 n9 n10 n11 n12 n13 n14 n15 : ℕ} (h : cRow s n0 n1 n2 n3 n4 n5 n6 n7 n8 n9 n10 n11 n12 n13 n14 n15 = 0) :
    Good s n0 n1 n2 n3 n4 n5 n6 n7 ∧ Good s n8 n9 n10 n11 n12 n13 n14 n15 := by
  obtain ⟨Y, eY⟩ : ∃ Y : ℕ → ℕ, ∀ i, let f (n) := cFalls (23 * cSlot n) i
    let y := cContent i s n0 n1 n2 n3 n4 n5 n6 n7
    (if (if i < 8 ∨ 12 < i then cContent i s n8 n9 n10 n11 n12 n13 n14 n15 else y) = y
      then cClip (y + f n4 + f n5 + f n6 + f n7 - (66571993088 + f n0 + f n1 + f n2 + f n3)) else 0) = Y i := ⟨_, fun _ => rfl⟩
  dsimp only at eY
  --> eY : ∀ (i : ℕ), (if (if i < 8 ∨ 12 < i then … else cContent i s n0 n1 n2 n3 n4 n5 n6 n7) = cContent i s n0 n1 n2 n3 n4 n5 n6 n7 then cClip (cContent i s n0 n1 n2 n3 n4 n5 n6 n7 + cFalls (23 * cSlot n4) i + cFalls (23 * cSlot n5) i + cFalls (23 * cSlot n6) i + cFalls (23 * cSlot n7) i - (66571993088 + cFalls (23 * cSlot n0) i + cFalls (23 * cSlot n1) i + cFalls (23 * cSlot n2) i + cFalls (23 * cSlot n3) i)) else 0) = Y i
  have e (i) (_ : i < 23) := eY i
  simp only [Nat.forall_lt_succ_right, cContent_def, Nat.reduceLT, Nat.reduceSub, min_def, Nat.reduceLeDiff, if_true, if_false, true_or, false_or] at e
  simp only [cRow_def, Nat.reduceLT, Nat.reduceSub, if_true, if_false, e] at h
  obtain ⟨pos, h⟩ := (ite_eq_iff.1 h).resolve_right (one_ne_zero ·.2)
  clear * - F eY pos h
  have p : ∀ i < 23, 0 < Y i := by simp only [Nat.forall_lt_succ_right, pos]; /-> ⊢ (((((((((((((((((((((((∀ m < 0, 0 < Y m) ∧ True) ∧ True) ∧ True) ∧ True) ∧ True) ∧ True) ∧ True) ∧ True) ∧ True) ∧ True) ∧ True) ∧ True) ∧ True) ∧ True) ∧ True) ∧ True) ∧ True) ∧ True) ∧ True) ∧ True) ∧ True) ∧ True) ∧ True -/ simp
  have hY (i) : Y i < 4294967296 := eY i ▸ (ite_le_sup ..).trans_lt (max_lt (cClip_lt _) (by simp))
  replace eY (i) (hi : i ∈ range 23) := (ite_eq_iff.1 (eY i)).resolve_right ((p i (mem_range.1 hi)).ne ·.2)
  --> eY : ∀ i ∈ range 23, … ∧ … = Y i
  refine (and_iff_left_of_imp fun g l hl => ?_).2 fun l hl => ?_
  --> g : Good s n0 n1 n2 n3 n4 n5 n6 n7;  l : ℕ;  hl : l / 8 < cBlocks
  --> ⊢ Fits (cFactor l) (fun m => ↑(cHeard m l) / 8 - ∑ i ∈ range 23, cFactor l i * ↑(cFalls (23 * m) i)) s n8 n9 n10 n11 n12 n13 n14 n15
  · refine le_of_eq_of_le (sum_congr rfl fun i hi => ?_) (le_of_le_of_eq (g l hl) (by simp only [pos]; abel))
    --> i : ℕ;  hi : i ∈ range 23
    --> ⊢ cFactor l i * (↑(cContent i s n8 n9 n10 n11 n12 n13 n14 n15) - 68719476736) = cFactor l i * (↑(cContent i s n0 n1 n2 n3 n4 n5 n6 n7) - 68719476736)
    obtain ⟨-, e⟩ | ⟨c, -⟩ := ite_eq_iff.1 (eY i hi).1
    --> e : cContent i s n8 n9 n10 n11 n12 n13 n14 n15 = cContent i s n0 n1 n2 n3 n4 n5 n6 n7
    · rw [e]
    --> c : ¬(i < 8 ∨ 12 < i)
    obtain ⟨a, b⟩ := not_or.1 c
    --> a : ¬i < 8;  b : ¬12 < i
    interval_cases i <;> simp only [cContent_def, Nat.reduceLT, Nat.reduceSub, min_def, Nat.reduceLeDiff, if_true, if_false, pos]
  --> l : ℕ;  hl : l / 8 < cBlocks
  --> ⊢ Fits (cFactor l) (fun m => ↑(cHeard m l) / 8 - ∑ i ∈ range 23, cFactor l i * ↑(cFalls (23 * m) i)) s n0 n1 n2 n3 n4 n5 n6 n7
  obtain ⟨le, zero⟩ := F.cCases.1
  --> le : cBlocks ≤ 32;  zero : ∀ l < 256, cHeard 0 l = 4026531840
  replace le : l < 256 := by clear * - le hl; omega
  let P (l) := cHears l (cSlot n0) (cSlot n1) (cSlot n2) (cSlot n3)
  let Q (l) := cHears l (cSlot n4) (cSlot n5) (cSlot n6) (cSlot n7)
  replace h : ∑ i ∈ range 23, factor l i * (Y i - 2147483648) ≤ 2097152 * (Q l - P l) := by
    replace h := sum_eq_zero_iff.1 h _ (mem_range.2 hl)
    clear * - h hY le zero
    obtain ⟨n, en⟩ : ∃ n, ∑ j ∈ range 13, cAbs (Y j) = n := ⟨_, rfl⟩
    have e := en
    --> e : ∑ j ∈ range 13, cAbs (Y j) = n
    simp only [sum_range_succ, sum_range_zero, zero_add] at e
    --> e : cAbs (Y 0) + cAbs (Y 1) + cAbs (Y 2) + cAbs (Y 3) + cAbs (Y 4) + cAbs (Y 5) + cAbs (Y 6) + cAbs (Y 7) + cAbs (Y 8) + cAbs (Y 9) + cAbs (Y 10) + cAbs (Y 11) + cAbs (Y 12) = n
    simp only [Nat.add_eq_zero_iff, passes, e, Nat.reduceMul, Nat.reduceAdd] at h
    generalize eC : (n / 128 < 65536 ∧ _) = C at h
    --> C : Prop
    --> eC : (n / 128 < 65536 ∧ cSlot n4 = 0 ∧ cSlot n5 = 0 ∧ cSlot n6 = 0 ∧ cSlot n7 = 0 ∧ Y 13 = 2147483648 ∧ Y 14 = 2147483648 ∧ Y 15 = 2147483648 ∧ Y 16 = 2147483648 ∧ Y 17 = 2147483648 ∧ Y 18 = 2147483648 ∧ Y 19 = 2147483648 ∧ Y 20 = 2147483648 ∧ Y 21 = 2147483648 ∧ Y 22 = 2147483648) = C
    let X (k) := fails Y (l / 8 % 32 * 8 + k) (P (l / 8 % 32 * 8 + k)) (Q (l / 8 % 32 * 8 + k)) = 0
    let R := rough Y n [cSlot n0, cSlot n1, cSlot n2, cSlot n3] (l / 8)
    replace h (k) (_ : k < 4) : X (2 * k) ∧ X (2 * k + 1) ∨ C ∧ 9223372036854775808 < R k ∧ 2147483648 ≤ R k % 4294967296 := by
      simp only [X, R, P, Q, fails, rough, dot, List.foldl]
      interval_cases k <;> simp only [Nat.reduceMul, Nat.reduceAdd, h]
    obtain h | ⟨c, r⟩ := h (l / 2 % 4) (Nat.mod_lt _ four_pos)
    --> h : X (2 * (l / 2 % 4)) ∧ X (2 * (l / 2 % 4) + 1)
    · replace h : X (l % 8) := by
        obtain e | e : 2 * (l / 2 % 4) = l % 8 ∨ 2 * (l / 2 % 4) + 1 = l % 8 := by clear * -; omega
        exacts [e ▸ h.1, e ▸ h.2]
      simp only [X, show l / 8 % 32 * 8 + l % 8 = l by clear * - le; omega] at h
      --> h : fails Y l (P l) (Q l) = 0
      exact fails_le hY le h (cHears_lt ..) (cHears_lt ..)
    --> c : C;  r : 9223372036854775808 < R (l / 2 % 4) ∧ 2147483648 ≤ R (l / 2 % 4) % 4294967296
    subst eC
    --> h : ∀ k < 4, X (2 * k) ∧ X (2 * k + 1) ∨ (n / 128 < 65536 ∧ cSlot n4 = 0 ∧ cSlot n5 = 0 ∧ cSlot n6 = 0 ∧ cSlot n7 = 0 ∧ Y 13 = 2147483648 ∧ Y 14 = 2147483648 ∧ Y 15 = 2147483648 ∧ Y 16 = 2147483648 ∧ Y 17 = 2147483648 ∧ Y 18 = 2147483648 ∧ Y 19 = 2147483648 ∧ Y 20 = 2147483648 ∧ Y 21 = 2147483648 ∧ Y 22 = 2147483648) ∧ …
    --> c : n / 128 < 65536 ∧ cSlot n4 = 0 ∧ cSlot n5 = 0 ∧ cSlot n6 = 0 ∧ cSlot n7 = 0 ∧ Y 13 = 2147483648 ∧ Y 14 = 2147483648 ∧ Y 15 = 2147483648 ∧ Y 16 = 2147483648 ∧ Y 17 = 2147483648 ∧ Y 18 = 2147483648 ∧ Y 19 = 2147483648 ∧ Y 20 = 2147483648 ∧ Y 21 = 2147483648 ∧ Y 22 = 2147483648
    refine le_of_eq_of_le (sum_subset (by simp) fun i a b => ?_).symm ((rough_le hY le en c.1 r rfl).trans_eq (by simp [P, Q, c, cHears_def, zero l le]))
    --> i : ℕ;  a : i ∈ range 23;  b : i ∉ range 13  ⊢ factor l i * (↑(Y i) - 2147483648) = 0
    simp only [mem_range, not_lt] at a b
    --> a : i < 23;  b : 13 ≤ i
    interval_cases i <;> simp [c]
  replace h := (Int.cast_le (R := ℝ)).2 h
  --> h : ↑(∑ i ∈ range 23, factor l i * (↑(Y i) - 2147483648)) ≤ ↑(2097152 * (↑(Q l) - ↑(P l)))
  simp only [factor, Int.cast_sum, Int.cast_mul, Int.cast_sub, Int.cast_natCast, Int.cast_ofNat] at h
  --> h : ∑ x ∈ range 23, (↑(cMatrix (23 * l + x) % 268435456) - 134217728) * (↑(Y x) - 2147483648) ≤ 2097152 * (↑(Q l) - ↑(P l))
  rw [sum_congr (s₂ := range 23) rfl fun i hi => by rw [← (eY i hi).2, cClip_sub ((p i (mem_range.1 hi)).trans_eq (eY i hi).2.symm),
    show ((cMatrix (23 * l + i) % 268435456 : ℕ) - 134217728 : ℝ) = 16777216 * cFactor l i by rw [cFactor_def, if_pos hl]; ring]] at h
  --> h : ∑ i ∈ range 23, 16777216 * cFactor l i * (↑(cContent i s n0 n1 n2 n3 n4 n5 n6 n7 + cFalls (23 * cSlot n4) i + cFalls (23 * cSlot n5) i + cFalls (23 * cSlot n6) i + cFalls (23 * cSlot n7) i) - ↑(66571993088 + cFalls (23 * cSlot n0) i + cFalls (23 * cSlot n1) i + cFalls (23 * cSlot n2) i + cFalls (23 * cSlot n3) i) - 2147483648) ≤ 2097152 * (↑(Q l) - ↑(P l))
  simp only [Fits, P, Q, cHears_def, Nat.cast_add, mul_add, mul_sub, sum_add_distrib, sum_sub_distrib, mul_assoc, ← mul_sum, ← sum_mul] at h ⊢
  linear_combination h / 16777216

theorem twins (F : Facts) {s a p : ℕ} {q : ℕ → ℕ} (H : ∀ p < n, q p < p ∧ q (q p) = p ∨ cTwins s a p (q p) = 1) (lt : p < n) (c : cTurned a p ≠ 1) :
    let n (i) := cFollow (a + i) p
    Good s (n 0) (n 1) (n 2) (n 3) (n 4) (n 5) (n 6) (n 7) := by
  obtain ⟨l, e⟩ | h := H p lt
  --> l : q p < p;  e : q (q p) = p
  · have h := H _ (l.trans lt)
    --> h : q (q p) < q p ∧ q (q (q p)) = q p ∨ cTwins s a (q p) (q (q p)) = 1
    rw [e] at h
    --> h : p < q p ∧ q p = q p ∨ cTwins s a (q p) p = 1
    exact (good F ((of_ite ((cTwins_def ..).symm.trans (h.resolve_left (l.not_gt ·.1)))).resolve_left (c ·.2))).2
  --> h : cTwins s a p (q p) = 1
  · exact (good F ((of_ite ((cTwins_def ..).symm.trans h)).resolve_left (c ·.1))).1

theorem checked (F : Facts) (ok : rank h < 11) (A : Finset Site) (d : Fin 4) : ((∀ j, cOrder (flank A h d) ≤ cOrder (flank A h j)) → atBox Good A h d)
    ∧ (cSlot (node A h d) ≠ 0 → long h d < 7 ∧ h ∈ image₂ (boxOf · · d) (range 64) (near A))
    ∧ (rank h < 10 → ∀ f < 3, ∀ i < 4, cInside (node A h d) i f = cInside (flank A h d) i f + if i < 3 then cInside (node A h (d + 1)) (i + 1) f else atom f A h) := by
  have l := (rank_lt d).1 ok
  --> l : 0 < long h d ∧ long h d < 8 ∧ 0 < long h (d + 1) ∧ long h (d + 1) < 8 ∧ long h d + long h (d + 1) < 11
  have H := (F.cCases.2.2.2 (long h d - 1) (by omega) (long h (d + 1) - 1) (by omega)).resolve_left (by omega)
  --> H : cCases (16 * (long h d - 1) + (long h (d + 1) - 1) + 17) (long h d - 1 + 8 * (long h (d + 1) - 1)) (cItem 7 (16 * (long h d - 1) + (long h (d + 1) - 1) + 17)) = 1
  rw [show 16 * (long h d - 1) + (long h (d + 1) - 1) + 17 = shape h d by rw [shape]; omega] at H
  --> H : cCases (shape h d) (long h d - 1 + 8 * (long h (d + 1) - 1)) (cItem 7 (shape h d)) = 1
  generalize ee : _ + 8 * _ = e, cItem 7 _ = f at H
  --> e f : ℕ;  ee : long h d - 1 + 8 * (long h (d + 1) - 1) = e;  H : cCases (shape h d) e f = 1
  have : cLong e 0 = long h d ∧ cLong e (0 + 1) = long h (d + 1) := by simp [cLong_def, cExt_def]; /-> ⊢ e % 8 + e / 64 % 8 + 1 = long h d ∧ e / 8 % 8 + e / 512 % 8 + 1 = long h (d + 1) -/ omega
  obtain ⟨z, ez⟩ := (eq_boxOf (e := e) (d := d) (r := d) (j := 0) (by omega) (by rwa [this.1, this.2, ← rank_eq]) h).1 ⟨ok, by rw [cShape_def, this.1, this.2, shape]⟩
  --> z : Site;  ez : boxOf e z ↑d = h
  obtain ⟨empty, put, N, H⟩ := of_ite ((cCases_def ..).symm.trans H)
  --> empty : cSlot (cNodes (shape h d)) = 0;  put : cPlaced (cItem f 9) f 8 = 1
  --> N : ∀ j < 4, cItem f j = cNode e j 1 ∧ cItem f (4 + j) = cNode e j 0
  --> H : ∀ p < 2 ^ cSize (cItem f 9), cCase (shape h d) (cFrom f) p = 1
  replace H (p hp) := of_ite ((cCase_def ..).symm.trans (H p hp))
  --> H : ∀ p < 2 ^ cSize (cItem f 9), (cFollow (cFrom f + 8) p < p ∧ cFollow (cFrom f + 8) (cFollow (cFrom f + 8) p) = p ∨ cTwins (shape h d) (cFrom f) p (cFollow (cFrom f + 8) p) = 1) ∧ (shape h d % 15 = 10 ∨ ∀ f_1 < 3, cNested f_1 (shape h d) (cFollow (cFrom f + 0) p) (cFollow (cFrom f + 4) p) (cFollow (cFrom f + 5) p) (cFollow (cFrom f + 6) p) (cFollow (cFrom f + 7) p) = 1)
  have lt := pat_lt A (frame z d) (cItem f 9)
  --> lt : pat A (frame z ↑d) (cItem f 9) < 2 ^ cSize (cItem f 9)
  have a := twins F (fun p hp => (H p hp).1) lt
  --> a : cTurned (cFrom f) (pat A (frame z ↑d) (cItem f 9)) ≠ 1 → have n := fun i => cFollow (cFrom f + i) (pat A (frame z ↑d) (cItem f 9)); Good (shape h d) (n 0) (n 1) (n 2) (n 3) (n 4) (n 5) (n 6) (n 7)
  replace H (c f hf) := of_ite ((cNested_def ..).symm.trans ((H _ lt).2.resolve_left c f hf))
  have N (j : Fin 4) := have hd : (d + j).1 = (d + j) % 4 := rfl
    And.intro (follow (A := A) (z := z) F hd (placed put (by omega)) (N j j.2).1) (follow (A := A) (z := z) F hd (placed put (by omega)) (N j j.2).2)
  --> N : ∀ (j : Fin 4), cFollow (cFrom f + ↑j) (pat A (frame z ↑d) (cItem f 9)) = node A (cut (boxOf e z ↑d) (d + j) 1) (d + j) ∧ cFollow (cFrom f + (4 + ↑j)) (pat A (frame z ↑d) (cItem f 9)) = node A (cut (boxOf e z ↑d) (d + j) 0) (d + j)
  replace N := And.intro (And.intro (N 0) (N 1)) (And.intro (N 2) (N 3))
  simp [ez, cut_zero, ← flank.eq_1] at N
  simp only [cTurned_def, add_zero, N, cPlain_eq ok, shapes ok d, not_not] at H a
  --> a : (if cOrder (flank A h (d + 1)) < cOrder (flank A h d) ∨ cOrder (flank A h (d + 2)) < cOrder (flank A h d) ∨ cOrder (flank A h (d + 3)) < cOrder (flank A h d) then 1 else 0) ≠ 1 → Good (shape h d) (flank A h d) (flank A h (d + 1)) (flank A h (d + 2)) (flank A h (d + 3)) (node A h d) (node A h (d + 1)) (node A h (d + 2)) (node A h (d + 3))
  refine ⟨fun m => a (by simp [m]), fun ne => ⟨?_, ?_⟩, fun lt f hf i hi => ?_⟩
  --> ne : cSlot (node A h d) ≠ 0  ⊢ long h d < 7
  · have := (H (by_contra fun c => ne (by rw [node, if_neg c, F.cCases.2.1])) 0 three_pos).1.resolve_right ne
    --> this : shape h d < 112
    rw [shape] at this
    --> this : 16 * long h d + long h (d + 1) < 112
    clear * - this
    omega
  --> ne : cSlot (node A h d) ≠ 0  ⊢ h ∈ image₂ (fun x1 x2 => boxOf x1 x2 ↑d) (range 64) (near A)
  · refine mem_image₂.2 ⟨e, mem_range.2 (by clear * - ee l; omega), z, by_contra fun c => ne ?_, ez⟩
    --> c : z ∉ near A  ⊢ cSlot (node A h d) = 0
    have := @pat_boxOf A d z e 0 0 d F (Nat.mod_eq_of_lt d.2).symm (by rwa [this.1, this.2, Nat.sub_zero, ← rank_eq])
    --> this : bits A (cut (boxOf e z ↑d) d 0) d = pat A (frame z ↑d) (cRect e 0 0)
    rw [ez, cut_zero, pat_far c] at this
    --> this : bits A h d = 0
    simp [node, this, apply_ite cSlot, empty, F.cCases.2.1]
  --> H✝ : cCases (shape h d) e f✝ = 1;  put : cPlaced (cItem f✝ 9) f✝ 8 = 1
  --> N✝ : ∀ j < 4, cItem f✝ j = cNode e j 1 ∧ cItem f✝ (4 + j) = cNode e j 0
  --> lt✝ : pat A (frame z ↑d) (cItem f✝ 9) < 2 ^ cSize (cItem f✝ 9);  lt : rank h < 10;  hf : f < 3;  i : ℕ
  --> hi : i < 4
  --> ⊢ cInside (node A h d) i f = cInside (flank A h d) i f + if i < 3 then cInside (node A h (d + 1)) (i + 1) f else atom f A h
  · interval_cases i <;> simp [(H lt f hf).2, atom]

theorem telescope (F : Facts) (M : ℕ → ℝ) (A : Finset Site) (d : Fin 4) :
    HasSum (fun h => if rank h < 11 then M (cSlot (node A h d)) - M (cSlot (flank A h d)) else 0) 0 := by
  have lt {h} (ne : cSlot (node A h d) ≠ 0) : rank h < 10 := by_contra fun c => ne (by rw [node, if_neg c, F.cCases.2.1])
  have C {h} (ne) := (checked F (Nat.lt_succ_of_lt (@lt h ne)) A d).2.1 ne
  --> C : ∀ {h : Bounds}, cSlot (node A h d) ≠ 0 → long h d < 7 ∧ h ∈ image₂ (fun x1 x2 => boxOf x1 x2 ↑d) (range 64) (near A)
  have S : HasSum (fun h => M (cSlot (node A h d)) - M 0) _ := hasSum_sum_of_ne_finset_zero fun h c => sub_eq_zero.2 (congrArg M (by_contra fun ne => c (C ne).2))
  --> S : HasSum (fun h => M (cSlot (node A h d)) - M 0) (∑ b ∈ image₂ (fun x1 x2 => boxOf x1 x2 ↑d) (range 64) (near A), (M (cSlot (node A b d)) - M 0))
  have := S.sub ((Equiv.subRight (Pi.single d 1)).hasSum_iff.2 S)
  --> this : HasSum (fun b => M (cSlot (node A b d)) - M 0 - ((fun h => M (cSlot (node A h d)) - M 0) ∘ ⇑(Equiv.subRight (Pi.single d 1))) b) (∑ b ∈ image₂ (fun x1 x2 => boxOf x1 x2 ↑d) (range 64) (near A), (M (cSlot (node A b d)) - M 0) - ∑ b ∈ image₂ (fun x1 x2 => boxOf x1 x2 ↑d) (range 64) (near A), (M (cSlot (node A b d)) - M 0))
  rw [sub_self] at this
  --> this : HasSum … 0
  refine this.congr_fun fun h => .trans ?_ (sub_sub_sub_cancel_right _ (M (cSlot (flank A h d))) _).symm
  --> h : Bounds  ⊢ (if rank h < 11 then … else 0) = M (cSlot (node A h d)) - M (cSlot (flank A h d))
  refine ite_eq_left_iff.2 fun c => ?_
  --> c : ¬rank h < 11  ⊢ 0 = M (cSlot (node A h d)) - M (cSlot (flank A h d))
  rw [flank, not_not.1 fun ne => c (Nat.lt_succ_of_lt (lt ne)), not_not.1 fun ne : cSlot (node A (cut h d 1) d) ≠ 0 => c ?_, sub_self]
  --> ne : cSlot (node A (cut h d 1) d) ≠ 0  ⊢ rank h < 11
  have a := (rank_lt d).1 (lt ne)
  --> a : 0 < long (cut h d 1) d ∧ long (cut h d 1) d < 8 ∧ 0 < long (cut h d 1) (d + 1) ∧ long (cut h d 1) (d + 1) < 8 ∧ long (cut h d 1) d + long (cut h d 1) (d + 1) < 10
  have b := (C ne).1
  --> b : long (cut h d 1) d < 7
  simp only [long_cut] at a b
  --> a : 0 < long h d - 1 ∧ long h d - 1 < 8 ∧ 0 < long h (d + 1) ∧ long h (d + 1) < 8 ∧ long h d - 1 + long h (d + 1) < 10
  --> b : long h d - 1 < 7
  exact (rank_lt d).2 (by omega)

def Lane (V : ℕ → ℝ) : Prop := ∃ M, ∀ s n0 n1 n2 n3 n4 n5 n6 n7, Good s n0 n1 n2 n3 n4 n5 n6 n7 → Fits V M s n0 n1 n2 n3 n4 n5 n6 n7

theorem lane_factor (l : ℕ) : Lane (cFactor l) := by
  by_cases hl : l / 8 < cBlocks
  --> hl : l / 8 < cBlocks
  exacts [⟨_, fun _ _ _ _ _ _ _ _ _ h => h l hl⟩, ⟨0, by simp [Fits, cFactor_def, hl]⟩]

theorem lane_mix (c : ℕ) : Lane (cMix c) := by
  choose M h using lane_factor
  --> M : ℕ → ℕ → ℝ
  --> h : ∀ (l s n0 n1 n2 n3 n4 n5 n6 n7 : ℕ), Good s n0 n1 n2 n3 n4 n5 n6 n7 → Fits (cFactor l) (M l) s n0 n1 n2 n3 n4 n5 n6 n7
  refine ⟨fun m => ∑ j ∈ range (cCount c), (cItem c j / 1024 : ℕ) / 67108864 * M (cItem c j % 1024) m, fun s n0 n1 n2 n3 n4 n5 n6 n7 e => ?_⟩
  --> s n0 n1 n2 n3 n4 n5 n6 n7 : ℕ;  e : Good s n0 n1 n2 n3 n4 n5 n6 n7
  --> ⊢ Fits (cMix c) (fun m => ∑ j ∈ range (cCount c), ↑(cItem c j / 1024) / 67108864 * M (cItem c j % 1024) m) s n0 n1 n2 n3 n4 n5 n6 n7
  simp only [Fits, cMix_def, sum_mul, sum_comm (s := range 23), mul_assoc, ← mul_sum, ← sum_sub_distrib, ← sum_add_distrib, ← mul_sub, ← mul_add]
  exact sum_le_sum fun j _ => mul_le_mul_of_nonneg_left (h _ _ _ _ _ _ _ _ _ _ e) (by positivity)

end CP.Cert

end

section -- Gen.Lower.Cert_Crude



/-! A crude global supersolution `F A = crF (Phi A)`, tuned for large sets. -/

namespace CP.Crude
open Problem Finset CP.Core CP.Local Numerics

def PL : List Site := [(0, -1), (-1, 0), (0, 0), (1, 0), (0, 1)]
def SQ : List Site := [(0, 0), (1, 0), (0, 1), (1, 1)]

noncomputable def Phi (A : Finset Site) : ℕ := total crT5 PL A + total crT4 SQ A

noncomputable def F (A : Finset Site) : ℝ := crF (Phi A)

noncomputable def bound (v : ℕ) : ℝ := ∑ k ∈ range crK,
  crW k * Real.exp (-crPar k 0 * v) * (crPar k 1 * v - crPar k 3 * (crRoot * √v) - crMuSum k)

/-- Definitionally the one assertion `crChecked`. -/
def Checked : Prop :=
  crT5 0 = 0 ∧ crT4 0 = 0 ∧ crPar crK 0 = 0 ∧ crPar crK 1 = -1 ∧ 0 < crPar crK 2 ∧ crPar crK 3 = 0 ∧
  1 ≤ crF 0 ∧
  (∀ k < crK, 0 ≤ crW k ∧ 0 ≤ crPar k 1 ∧ crPar k 2 = 0 ∧ 0 ≤ crPar k 3 ∧ 1 ≤ crPar k 0 * crV) ∧
  (∀ k < crK + 1, ∀ c < crC, 0 ≤ crMu k c) ∧
  (∀ k < crK + 1, ∀ q0 < 2, ∀ q1 < 2, ∀ q2 < 2, ∀ q3 < 2, ∀ q4 < 2, ∀ q5 < 2, ∀ q6 < 2, ∀ q7 < 2, ∀ q8 < 2, ∀ q9 < 2, ∀ q10 < 2, ∀ q11 < 2, ∀ q12 < 2,
    ∑ c ∈ range crC, crMu k c * crCorner c q0 q1 q2 q3 q4 q5 q6 q7 q8 q9 q10 q11 q12
      ≤ crSlack k q0 q1 q2 q3 q4 q5 q6 q7 q8 q9 q10 q11 q12) ∧
  (∀ v < crV, bound v ≤ crEps) ∧
  ∑ k ∈ range crK, crW k * crPar k 1 * (crV * Real.exp (-crPar k 0 * crV)) ≤ crEps

def N : List Site := [(-2, 0), (-1, -1), (-1, 0), (-1, 1), (0, -2), (0, -1), (0, 0), (0, 1), (0, 2), (1, -1), (1, 0), (1, 1), (2, 0)]
def S : List Site := N.filter fun p => p.2 = 0 ∨ p.2 = 1
def S' : List Site := S.filter (· + (1, 0) ∈ S)

def app {α : Type} (f : ℕ → ℕ → ℕ → ℕ → ℕ → ℕ → ℕ → ℕ → ℕ → ℕ → ℕ → ℕ → ℕ → α) (c : Site → ℕ) : α :=
  f (c (-2, 0)) (c (-1, -1)) (c (-1, 0)) (c (-1, 1)) (c (0, -2)) (c (0, -1)) (c (0, 0)) (c (0, 1)) (c (0, 2)) (c (1, -1)) (c (1, 0)) (c (1, 1)) (c (2, 0))

variable {A : Finset Site}

theorem corner_occurs (hA : A.Nonempty) (c : ℕ) :
    ∃ z, app (crCorner c) (fun p => chi A (z + p)) = 1 := by
  obtain ⟨a, ha, m⟩ := exists_min_image A (fun p => crDir c 0 * p.1 + crDir c 1 * p.2) hA
  --> a : Site;  ha : a ∈ A
  --> m : ∀ x' ∈ A, crDir c 0 * ↑a.1 + crDir c 1 * ↑a.2 ≤ crDir c 0 * ↑x'.1 + crDir c 1 * ↑x'.2
  obtain ⟨z, rfl⟩ : ∃ z : Site, z + ((crPos c 0 : ℤ) - 2, (crPos c 1 : ℤ) - 2) = a :=
    ⟨_, sub_add_cancel ..⟩
  have h (x y : ℕ) (p : Site) (e : p = ((x : ℤ) - 2, (y : ℤ) - 2)) :
      crLit c x y (chi A (z + p)) = 1 := by
    rw [crLit_def, e]
    --> ⊢ (if x = crPos c 0 ∧ y = crPos c 1 then chi A (z + (↑x - 2, ↑y - 2)) else if crDir c 0 * (↑x - ↑(crPos c 0)) + crDir c 1 * (↑y - ↑(crPos c 1)) < 0 then 1 - chi A (z + (↑x - 2, ↑y - 2)) else 1) = 1
    split_ifs with h1 h2
    --> h1 : x = crPos c 0 ∧ y = crPos c 1  ⊢ chi A (z + (↑x - 2, ↑y - 2)) = 1
    · rw [h1.1, h1.2, chi, if_pos ha]
    --> h1 : ¬(x = crPos c 0 ∧ y = crPos c 1)
    --> h2 : crDir c 0 * (↑x - ↑(crPos c 0)) + crDir c 1 * (↑y - ↑(crPos c 1)) < 0
    --> ⊢ 1 - chi A (z + (↑x - 2, ↑y - 2)) = 1
    · rw [chi, if_neg fun h => by have := m _ h; simp at this; /-> h : z + (↑x - 2, ↑y - 2) ∈ A;  this : crDir c 0 * (↑z.1 + (↑(crPos c 0) - 2)) + crDir c 1 * (↑z.2 + (↑(crPos c 1) - 2)) ≤ crDir c 0 * (↑z.1 + (↑x - 2)) + crDir c 1 * (↑z.2 + (↑y - 2))  ⊢ False -/ linarith]
    --> h1 : ¬(x = crPos c 0 ∧ y = crPos c 1)
    --> h2 : ¬crDir c 0 * (↑x - ↑(crPos c 0)) + crDir c 1 * (↑y - ↑(crPos c 1)) < 0  ⊢ 1 = 1
    · rfl
  exact ⟨z, by rw [app, crCorner_def, h, h, h, h, h, h, h, h, h, h, h, h, h] <;> rfl⟩

def side (A : Finset Site) (f : Site → Site) : ℝ := #(anchors A (S.map f) \ anchors A (S'.map f))

def ends (A : Finset Site) : ℝ :=
  side A id + side A (fun p => (p.1, -p.2)) + side A Prod.swap + side A fun p => (-p.2, p.1)

theorem isoperimetric (A : Finset Site) : 0 ≤ ends A ∧ 16 * #(anchors A SQ) ≤ ends A ^ 2 := by
  have h := card_le_lines (anchors A SQ)
  --> h : ↑(#(anchors A SQ)) ≤ ↑(#(image (⇑(AddMonoidHom.fst ℤ ℤ)) (anchors A SQ))) * ↑(#(image (⇑(AddMonoidHom.snd ℤ ℤ)) (anchors A SQ)))
  set c := #((anchors A SQ).image (AddMonoidHom.fst ℤ ℤ))
  set r := #((anchors A SQ).image (AddMonoidHom.snd ℤ ℤ))
  have e : r + r + c + c ≤ ends A := add_le_add (add_le_add_three
    (lines_le _ (.fst ℤ ℤ) (1, 0) 0 (by decide) A) (lines_le _ (.fst ℤ ℤ) (1, 0) 1 (by decide) A)
    (lines_le _ (.snd ℤ ℤ) (0, 1) 0 (by decide) A)) (lines_le _ (.snd ℤ ℤ) (0, 1) 1 (by decide) A)
  exact ⟨le_trans (by positivity) e,
    le_trans (by linarith [sq_nonneg (r - c : ℝ)]) (pow_le_pow_left₀ (by positivity) e 2)⟩

theorem key (h : Checked) (hA : A.Nonempty) {k : ℕ} (hk : k < crK + 1) :
    crMuSum k ≤ crPar k 1 * Phi A + crPar k 2 * #(anchors A SQ) - crPar k 3 * ends A
      - gen (fun B => Real.exp (-crPar k 0 * Phi B)) A / Real.exp (-crPar k 0 * Phi A) := by
  obtain ⟨t5, t4, -, -, -, -, -, -, mu, loc, -⟩ := h
  --> t5 : crT5 0 = 0;  t4 : crT4 0 = 0;  mu : ∀ k < crK + 1, ∀ c < crC, 0 ≤ crMu k c
  --> loc : ∀ k < crK + 1, ∀ q0 < 2, ∀ q1 < 2, ∀ q2 < 2, ∀ q3 < 2, ∀ q4 < 2, ∀ q5 < 2, ∀ q6 < 2, ∀ q7 < 2, ∀ q8 < 2, ∀ q9 < 2, ∀ q10 < 2, ∀ q11 < 2, ∀ q12 < 2, ∑ c ∈ range crC, crMu k c * ↑(crCorner c q0 q1 q2 q3 q4 q5 q6 q7 q8 q9 q10 q11 q12) ≤ crSlack k q0 q1 q2 q3 q4 q5 q6 q7 q8 q9 q10 q11 q12
  have e (f : Site → Site) := hasSum_ends (S.map f) (S'.map f) A
  --> e : ∀ (f : Site → Site), HasSum (fun z => if code A (List.map f S) z ≠ 0 ∧ code A (List.map f S') z = 0 then 1 else 0) ↑(#(anchors A (List.map f S) \ anchors A (List.map f S')))
  have f (i : ℕ) (e : Site) := hasSum_flow (crFlow k i) (N.filter (· - e ∈ N)) e A
  --> f : ∀ (i : ℕ) (e : Site), HasSum (fun z => crFlow k i (code A (List.filter (fun x => decide (x - e ∈ N)) N) z) - crFlow k i (code A (List.map (fun x => x - e) (List.filter (fun x => decide (x - e ∈ N)) N)) z)) 0
  let u (B : Finset Site) := Real.exp (-crPar k 0 * Phi B)
  let n (c : Site → ℕ) := near crT5 PL c + near crT4 SQ c
  have g : HasSum (fun z => rate (fun p => chi A (z + p)) * (Real.exp (-crPar k 0 *
      (n (toggled fun p => chi A (z + p)) - n fun p => chi A (z + p))) - 1)) (gen u A / u A) := by
    refine ((hasSum_gen u A).div_const _).congr_fun fun z => ?_
    --> z : Site  ⊢ … = ↑(rate fun p => chi A (z + p)) * (u (toggle A z) - u A) / u A
    simp only [u, n, mul_div_assoc, sub_div, ← Real.exp_sub, sub_self, Real.exp_zero, Phi, Nat.cast_add]
    rw [total_toggle t5 (by decide), total_toggle t4 (by decide)]
    congr 3
    ring
  have s := ((((hasSum_total t5 PL A).add (hasSum_total t4 SQ A)).mul_left (crPar k 1)).add
    ((hasSum_ends SQ [] A).mul_left (crPar k 2))).sub
    (((((e id).add (e fun p => (p.1, -p.2))).add (e Prod.swap)).add
      (e fun p => (-p.2, p.1))).mul_left (crPar k 3))
    |>.add (f 0 (1, 0)) |>.add (f 1 (0, 1)) |>.add (f 2 (1, 1)) |>.add (f 3 (1, -1)) |>.sub g
  rw [crMuSum_def]
  --> ⊢ ∑ qc ∈ range crC, crMu k qc ≤ …
  refine (sum_le_of_occurs s (mu k hk) (corner_occurs hA) fun z => ?_).trans_eq ?_
  --> z : Site  ⊢ (long)
  · have b (p : Site) := chi_lt A (z + p)
    --> b : ∀ (p : Site), chi A (z + p) < 2  ⊢ (long)
    replace loc := loc k hk _ (b (-2, 0)) _ (b (-1, -1)) _ (b (-1, 0)) _ (b (-1, 1)) _ (b (0, -2)) _ (b (0, -1)) _ (b (0, 0)) _ (b (0, 1)) _ (b (0, 2)) _ (b (1, -1)) _ (b (1, 0)) _ (b (1, 1)) _ (b (2, 0))
    rewrite [crSlack_def, crNear_def, crNear_def, show crPack = _ from funext₃ fun a b c => funext₃ fun d e f => funext₂ (crPack_def a b c d e f)] at loc
    exact by_kernel% loc
  · simp [Phi, ends, side, u, show anchors A [] = ∅ by simp [anchors]]

theorem gen_le_bound (h : Checked) (hA : A.Nonempty) : gen F A ≤ bound (Phi A) := by
  have ⟨_, _, p0, p1, p2, p3, _, par, mu, _⟩ := h
  --> left✝² : crT5 0 = 0;  left✝¹ : crT4 0 = 0;  p0 : crPar crK 0 = 0;  p1 : crPar crK 1 = -1
  --> p2 : 0 < crPar crK 2;  p3 : crPar crK 3 = 0;  left✝ : 1 ≤ crF 0
  --> par : ∀ k < crK, 0 ≤ crW k ∧ 0 ≤ crPar k 1 ∧ crPar k 2 = 0 ∧ 0 ≤ crPar k 3 ∧ 1 ≤ crPar k 0 * ↑crV
  --> mu : ∀ k < crK + 1, ∀ c < crC, 0 ≤ crMu k c
  --> right✝ : (∀ k < crK + 1, ∀ q0 < 2, ∀ q1 < 2, ∀ q2 < 2, ∀ q3 < 2, ∀ q4 < 2, ∀ q5 < 2, ∀ q6 < 2, ∀ q7 < 2, ∀ q8 < 2, ∀ q9 < 2, ∀ q10 < 2, ∀ q11 < 2, ∀ q12 < 2, ∑ c ∈ range crC, crMu k c * ↑(crCorner c q0 q1 q2 q3 q4 q5 q6 q7 q8 q9 q10 q11 q12) ≤ crSlack k q0 q1 q2 q3 q4 q5 q6 q7 q8 q9 q10 q11 q12) ∧ (∀ v < crV, bound v ≤ crEps) ∧ ∑ k ∈ range crK, crW k * crPar k 1 * (↑crV * Real.exp (-crPar k 0 * ↑crV)) ≤ crEps
  have iso : crRoot * √(Phi A) ≤ ends A := by
    have := (sum_nonneg fun c hc => mu _ (lt_add_one _) c (mem_range.1 hc)).trans
      ((crMuSum_def _).ge.trans (key h hA (lt_add_one _)))
    --> this : 0 ≤ crPar crK 1 * ↑(Phi A) + crPar crK 2 * ↑(#(anchors A SQ)) - crPar crK 3 * ends A - gen (fun B => Real.exp (-crPar crK 0 * ↑(Phi B))) A / Real.exp (-crPar crK 0 * ↑(Phi A))
    simp [p0, p1, p3, gen_const] at this
    --> this : ↑(Phi A) ≤ crPar crK 2 * ↑(#(anchors A SQ))
    rw [crRoot_def, ← Real.sqrt_mul (by positivity), Real.sqrt_le_left (isoperimetric A).1,
      div_mul_eq_mul_div, div_le_iff₀ p2]
    --> ⊢ 16 * ↑(Phi A) ≤ ends A ^ 2 * crPar crK 2
    nlinarith [(isoperimetric A).2]
  unfold F
  --> ⊢ gen (fun A => crF ↑(Phi A)) A ≤ bound (Phi A)
  simp only [crF_def]
  --> ⊢ gen (fun A => ∑ qk ∈ range crK, crW qk * Real.exp (-crPar qk 0 * ↑(Phi A))) A ≤ bound (Phi A)
  rw [gen_sum]
  --> ⊢ ∑ k ∈ range crK, gen (fun A => crW k * Real.exp (-crPar k 0 * ↑(Phi A))) A ≤ bound (Phi A)
  refine sum_le_sum fun k hk => ?_
  --> k : ℕ;  hk : k ∈ range crK
  --> ⊢ … ≤ crW k * Real.exp (-crPar k 0 * ↑(Phi A)) * (crPar k 1 * ↑(Phi A) - crPar k 3 * (crRoot * √↑(Phi A)) - crMuSum k)
  obtain ⟨w, -, z, l, -⟩ := par k (mem_range.1 hk)
  --> w : 0 ≤ crW k;  z : crPar k 2 = 0;  l : 0 ≤ crPar k 3
  have := key h hA (Nat.lt_succ_of_lt (mem_range.1 hk))
  --> this : crMuSum k ≤ crPar k 1 * ↑(Phi A) + crPar k 2 * ↑(#(anchors A SQ)) - crPar k 3 * ends A - gen (fun B => Real.exp (-crPar k 0 * ↑(Phi B))) A / Real.exp (-crPar k 0 * ↑(Phi A))
  rw [z] at this
  --> this : crMuSum k ≤ crPar k 1 * ↑(Phi A) + 0 * ↑(#(anchors A SQ)) - crPar k 3 * ends A - …
  rw [gen_mul, mul_assoc]
  --> ⊢ crW k * gen (fun A => Real.exp (-crPar k 0 * ↑(Phi A))) A ≤ crW k * (Real.exp (-crPar k 0 * ↑(Phi A)) * …)
  refine mul_le_mul_of_nonneg_left ((div_le_iff₀' (Real.exp_pos _)).1 ?_) w
  --> ⊢ … / Real.exp (-crPar k 0 * ↑(Phi A)) ≤ … - crMuSum k
  linarith [mul_le_mul_of_nonneg_left iso l]

theorem gen_F (h : Checked) (A : Finset Site) (hA : A.Nonempty) : gen F A ≤ crEps := by
  refine (gen_le_bound h hA).trans ?_
  --> ⊢ bound (Phi A) ≤ crEps
  obtain ⟨-, -, -, -, -, -, -, par, mu, -, small, large⟩ := h
  --> par : ∀ k < crK, 0 ≤ crW k ∧ 0 ≤ crPar k 1 ∧ crPar k 2 = 0 ∧ 0 ≤ crPar k 3 ∧ 1 ≤ crPar k 0 * ↑crV
  --> mu : ∀ k < crK + 1, ∀ c < crC, 0 ≤ crMu k c;  small : ∀ v < crV, bound v ≤ crEps
  --> large : ∑ k ∈ range crK, crW k * crPar k 1 * (↑crV * Real.exp (-crPar k 0 * ↑crV)) ≤ crEps
  refine (lt_or_ge (Phi A) crV).elim (small _) fun hv => le_trans (sum_le_sum fun k hk => ?_) large
  --> hv : crV ≤ Phi A;  k : ℕ;  hk : k ∈ range crK
  --> ⊢ crW k * Real.exp (-crPar k 0 * ↑(Phi A)) * (crPar k 1 * ↑(Phi A) - crPar k 3 * (crRoot * √↑(Phi A)) - crMuSum k) ≤ crW k * crPar k 1 * (↑crV * Real.exp (-crPar k 0 * ↑crV))
  rw [mem_range] at hk
  --> hk : k < crK
  obtain ⟨w, p, -, l, t⟩ := par k hk
  --> w : 0 ≤ crW k;  p : 0 ≤ crPar k 1;  l : 0 ≤ crPar k 3;  t : 1 ≤ crPar k 0 * ↑crV
  have m : 0 ≤ crMuSum k := crMuSum_def k ▸ sum_nonneg fun c hc => mu k (by omega) c (mem_range.1 hc)
  have r : 0 ≤ crRoot := crRoot_def ▸ Real.sqrt_nonneg _
  have : 0 ≤ crW k * Real.exp (-crPar k 0 * Phi A) * (crPar k 3 * (crRoot * √(Phi A)) + crMuSum k) := by
    positivity
  linarith [mul_le_mul_of_nonneg_left (mul_exp_le crV.cast_nonneg t (Nat.cast_le.2 hv)) (mul_nonneg w p)]

theorem crF_nonneg (h : Checked) (v : ℝ) : 0 ≤ crF v :=
  crF_def v ▸ sum_nonneg fun k hk => mul_nonneg (h.2.2.2.2.2.2.2.1 k (mem_range.1 hk)).1 (Real.exp_nonneg _)

theorem F_nonneg (h : Checked) (A : Finset Site) : 0 ≤ F A := crF_nonneg h _

theorem F_empty (h : Checked) : 1 ≤ F ∅ := by simpa [F, Phi, total_empty] using h.2.2.2.2.2.2.1

theorem F_le (h : Checked) {v : ℕ} (hv : v ≤ Phi A) : F A ≤ crF v := by
  rw [F, crF_def, crF_def]
  --> ⊢ ∑ qk ∈ range crK, crW qk * Real.exp (-crPar qk 0 * ↑(Phi A)) ≤ ∑ qk ∈ range crK, crW qk * Real.exp (-crPar qk 0 * ↑v)
  refine sum_le_sum fun k hk => ?_
  --> k : ℕ;  hk : k ∈ range crK
  --> ⊢ crW k * Real.exp (-crPar k 0 * ↑(Phi A)) ≤ crW k * Real.exp (-crPar k 0 * ↑v)
  obtain ⟨w, -, -, -, t⟩ := h.2.2.2.2.2.2.2.1 k (mem_range.1 hk)
  --> w : 0 ≤ crW k;  t : 1 ≤ crPar k 0 * ↑crV
  have := pos_of_mul_pos_left (one_pos.trans_le t) crV.cast_nonneg
  --> this : 0 < crPar k 0
  rw [neg_mul, neg_mul]
  --> ⊢ crW k * Real.exp (-(crPar k 0 * ↑(Phi A))) ≤ crW k * Real.exp (-(crPar k 0 * ↑v))
  gcongr

end CP.Crude

end

section -- CP.HL


/-! A strict Holley–Liggett supersolution: `gen M ≤ -M / 8`.

The diagonal `x + y = k` is marked with probability `0`, `2/3` or `1` if it carries `0`, `1` or more
sites of `A`.  `M A` is the probability that the Holley–Liggett renewal process with `λ = 5/2`
avoids the marked diagonals.  Everything is done algebraically. -/

namespace CP.HL
open Problem Finset CP.Core

/-! ### The renewal sequence -/

/-- Coefficients of the series `W = s / 5 + W ^ 2`. -/
noncomputable def w (n : ℤ) : ℝ := if 0 < n then catalan (n - 1).toNat / 5 ^ n.toNat else 0

/-- Coefficients of `W ^ 2 / s`. -/
noncomputable def v (n : ℤ) : ℝ := if 0 < n then w (n + 1) else 0

theorem w_zero {n : ℤ} (h : n ≤ 0) : w n = 0 := if_neg h.not_gt

theorem v_zero {n : ℤ} (h : n ≤ 0) : v n = 0 := if_neg h.not_gt

theorem w_nat {m : ℤ} (n : ℕ) (h : m = n + 1) : w m = catalan n / 5 ^ (n + 1) := by simp [w, h]

theorem w_nonneg (n : ℤ) : 0 ≤ w n := by unfold w; /-> ⊢ 0 ≤ if 0 < n then ↑(catalan (n - 1).toNat) / 5 ^ n.toNat else 0 -/ positivity

theorem v_nonneg (n : ℤ) : 0 ≤ v n := ite_nonneg (w_nonneg _) le_rfl

theorem w_succ (n : ℤ) : w (n + 1) = (if n = 0 then 1 else 0) / 5 + v n := by
  rcases lt_trichotomy n 0 with h | rfl | h
  --> h : n < 0
  · simp [w_zero (Int.add_one_le_of_lt h), v_zero h.le, h.ne]
  --> ⊢ w (0 + 1) = (if 0 = 0 then 1 else 0) / 5 + v 0
  · simp [w, v]
  --> h : 0 < n
  · simp [v, h, h.ne']

theorem catalan_succ_le (n : ℕ) : catalan (n + 1) ≤ 4 * catalan n := by
  have h := Nat.succ_mul_centralBinom_succ n
  --> h : (n + 1) * (n + 1).centralBinom = 2 * (2 * n + 1) * n.centralBinom
  rw [← succ_mul_catalan_eq_centralBinom, ← succ_mul_catalan_eq_centralBinom,
    mul_left_comm _ (n + 1)] at h
  --> h : (n + 1) * ((n + 1 + 1) * catalan (n + 1)) = (n + 1) * (2 * (2 * n + 1) * catalan n)
  refine Nat.le_of_mul_le_mul_left ((Nat.eq_of_mul_eq_mul_left n.succ_pos h).trans_le ?_) (by omega)
  --> ⊢ 2 * (2 * n + 1) * catalan n ≤ (n + 1 + 1) * (4 * catalan n)
  rw [← mul_assoc]
  --> ⊢ 2 * (2 * n + 1) * catalan n ≤ (n + 1 + 1) * 4 * catalan n
  exact Nat.mul_le_mul_right _ (by omega)

theorem v_le (n : ℤ) : v n ≤ 4 / 5 * w n := by
  rcases le_or_gt n 0 with h | h
  --> h : n ≤ 0
  · rw [v_zero h, w_zero h, mul_zero]
  --> h : 0 < n
  obtain ⟨m, rfl⟩ := Int.eq_succ_of_zero_lt h
  --> m : ℕ;  h : 0 < ↑m + 1  ⊢ v (↑m + 1) ≤ 4 / 5 * w (↑m + 1)
  rw [v, if_pos h, w_nat m rfl, w_nat (m + 1) (by simp), div_mul_div_comm, ← pow_succ']
  --> ⊢ ↑(catalan (m + 1)) / 5 ^ (m + 1 + 1) ≤ 4 * ↑(catalan m) / 5 ^ (m + 1 + 1)
  gcongr
  --> ⊢ ↑(catalan (m + 1)) ≤ 4 * ↑(catalan m)
  exact_mod_cast catalan_succ_le m

theorem w_conv {a b i j : ℤ} (hi : i ∈ Ico a b) (hj : j ∈ Ico a b) :
    ∑ k ∈ Ico a b, w (k + 1 - i) * w (j - k) = v (j - i) := by
  have z (k : ℤ) (h : k + 1 - i ≤ 0 ∨ j - k ≤ 0) : w (k + 1 - i) * w (j - k) = 0 :=
    mul_eq_zero.2 (h.imp w_zero w_zero)
  rcases le_or_gt (j - i) 0 with h | h
  --> h : j - i ≤ 0
  · rw [v_zero h]
    --> ⊢ ∑ k ∈ Ico a b, w (k + 1 - i) * w (j - k) = 0
    exact sum_eq_zero fun k _ => z k (by omega)
  --> h : 0 < j - i
  obtain ⟨m, hm⟩ := Int.eq_succ_of_zero_lt h
  --> m : ℕ;  hm : j - i = ↑m + 1
  rw [mem_Ico] at hi hj
  --> hi : a ≤ i ∧ i < b;  hj : a ≤ j ∧ j < b
  rw [v, if_pos h, w_nat (m := j - i + 1) (m + 1) (by omega), catalan_succ, Nat.cast_sum, sum_div]
  --> ⊢ ∑ k ∈ Ico a b, w (k + 1 - i) * w (j - k) = ∑ i, ↑(catalan ↑i * catalan (m - ↑i)) / 5 ^ (m + 1 + 1)
  refine (sum_of_injOn (fun k : Fin m.succ => i + (k : ℕ)) (fun k _ l _ h => ?_) (fun k _ => ?_)
    (fun k _ hk => z k ?_) fun k _ => ?_).symm
  --> k : Fin m.succ;  x✝¹ : k ∈ ↑univ;  l : Fin m.succ;  x✝ : l ∈ ↑univ
  --> h : (fun k => i + ↑↑k) k = (fun k => i + ↑↑k) l  ⊢ k = l
  · exact Fin.ext (Int.natCast_inj.1 (add_left_cancel h))
  --> k : Fin m.succ;  x✝ : k ∈ ↑univ  ⊢ (fun k => i + ↑↑k) k ∈ ↑(Ico a b)
  · simp only [mem_coe, mem_Ico]
    --> ⊢ a ≤ i + ↑↑k ∧ i + ↑↑k < b
    omega
  --> k : ℤ;  x✝ : k ∈ Ico a b;  hk : k ∉ (fun k => i + ↑↑k) '' ↑univ  ⊢ k + 1 - i ≤ 0 ∨ j - k ≤ 0
  · by_contra h
    --> h : ¬(k + 1 - i ≤ 0 ∨ j - k ≤ 0)  ⊢ False
    exact hk ⟨⟨(k - i).toNat, by omega⟩, by simp, by dsimp only; /-> ⊢ i + ↑(k - i).toNat = k -/ omega⟩
  --> k : Fin m.succ;  x✝ : k ∈ univ
  --> ⊢ ↑(catalan ↑k * catalan (m - ↑k)) / 5 ^ (m + 1 + 1) = w (i + ↑↑k + 1 - i) * w (j - (i + ↑↑k))
  · rw [w_nat k (by omega), w_nat (m - k) (by omega), div_mul_div_comm, ← pow_add, Nat.cast_mul]
    --> ⊢ ↑(catalan ↑k) * ↑(catalan (m - ↑k)) / 5 ^ (m + 1 + 1) = ↑(catalan ↑k) * ↑(catalan (m - ↑k)) / 5 ^ (↑k + 1 + (m - ↑k + 1))
    congr 2
    --> ⊢ m + 1 + 1 = ↑k + 1 + (m - ↑k + 1)
    omega

noncomputable def u : ℕ → ℝ
  | 0 => 4 / 5
  | n + 1 => u n - v (n + 1)

/-- The probability of a renewal at `n > 0`, given one at `0`. -/
noncomputable def U (n : ℤ) : ℝ := if 0 < n then u (n - 1).toNat else 0

theorem U_zero {n : ℤ} (h : n ≤ 0) : U n = 0 := if_neg h.not_gt

theorem U_nat {m : ℤ} (n : ℕ) (h : m = n + 1) : U m = u n := by simp [U, h]

theorem U_succ (n : ℤ) : U (n + 1) = U n + 4 / 5 * (if n = 0 then 1 else 0) - v n := by
  rcases lt_trichotomy n 0 with h | rfl | h
  --> h : n < 0
  · simp [U_zero (Int.add_one_le_of_lt h), U_zero h.le, v_zero h.le, h.ne]
  --> ⊢ U (0 + 1) = (U 0 + 4 / 5 * if 0 = 0 then 1 else 0) - v 0
  · simp [U, v, u]
  --> h : 0 < n
  · obtain ⟨m, rfl⟩ := Int.eq_succ_of_zero_lt h
    --> m : ℕ;  h : 0 < ↑m + 1
    --> ⊢ U (↑m + 1 + 1) = (U (↑m + 1) + 4 / 5 * if ↑m + 1 = 0 then 1 else 0) - v (↑m + 1)
    rw [U_nat m rfl, U_nat (m + 1) (by simp), if_neg h.ne', u, mul_zero, add_zero]

theorem exists_rho : ∃ r : ℝ, 17 / 25 ≤ r ∧ ∀ n, 0 < n → r ≤ U n ∧ U n - 4 * w n ≤ r := by
  have h1 : Monotone fun n : ℕ => u n - 4 * w (n + 1) := monotone_nat_of_le_succ fun n => by
    --> n : ℕ  ⊢ u n - 4 * w (↑n + 1) ≤ u (n + 1) - 4 * w (↑(n + 1) + 1)
    rw [u, w_succ (n + 1 : ℕ), if_neg (by omega), Nat.cast_succ]
    --> ⊢ u n - 4 * w (↑n + 1) ≤ u n - v (↑n + 1) - 4 * (0 / 5 + v (↑n + 1))
    linarith [v_le (n + 1)]
  have h2 : Antitone u := antitone_nat_of_succ_le fun n => sub_le_self _ (v_nonneg _)
  have h := Set.mem_iInter.1 (h1.ciSup_mem_iInter_Icc_of_antitone h2 fun n =>
    sub_le_self _ (mul_nonneg zero_le_four (w_nonneg _)))
  --> h : ∀ (i : ℕ), ⨆ n, u n - 4 * w (↑n + 1) ∈ Set.Icc (u i - 4 * w (↑i + 1)) (u i)
  refine ⟨_, le_trans ?_ (h 2).1, fun n hn => ?_⟩
  --> ⊢ 17 / 25 ≤ u 2 - 4 * w (↑2 + 1)
  · norm_num [u, v, w_nat (m := 2) 1 rfl, w_nat (m := 3) 2 rfl, catalan_two]
  --> n : ℤ;  hn : 0 < n  ⊢ ⨆ n, u n - 4 * w (↑n + 1) ≤ U n ∧ U n - 4 * w n ≤ ⨆ n, u n - 4 * w (↑n + 1)
  · obtain ⟨m, rfl⟩ := Int.eq_succ_of_zero_lt hn
    --> m : ℕ;  hn : 0 < ↑m + 1
    --> ⊢ ⨆ n, u n - 4 * w (↑n + 1) ≤ U (↑m + 1) ∧ U (↑m + 1) - 4 * w (↑m + 1) ≤ ⨆ n, u n - 4 * w (↑n + 1)
    rw [U_nat m rfl]
    --> ⊢ ⨆ n, u n - 4 * w (↑n + 1) ≤ u m ∧ u m - 4 * w (↑m + 1) ≤ ⨆ n, u n - 4 * w (↑n + 1)
    exact (h m).symm

/-- The density of renewals, `(1 + 1 / √5) / 2`. -/
noncomputable def rho : ℝ := exists_rho.choose

theorem rho_spec : 17 / 25 ≤ rho ∧ ∀ n, 0 < n → rho ≤ U n ∧ U n - 4 * w n ≤ rho :=
  exists_rho.choose_spec

theorem rho_nonneg : 0 ≤ rho := le_trans (by norm_num) rho_spec.1

/-! ### Avoidance probabilities, as functions of the numbers `n k` of sites on the diagonals -/

noncomputable def lev : ℕ → ℝ
  | 0 => 0
  | 1 => 2 / 3
  | _ + 2 => 1

theorem lev_mem (m : ℕ) : 0 ≤ lev m ∧ lev m ≤ 1 := by
  rcases m with _ | _ | m <;> norm_num [lev]

def rev (n : ℤ → ℕ) (k : ℤ) : ℕ := n (-k)

theorem rev_neg (n : ℤ → ℕ) (k : ℤ) : rev n (-k) = n k := congrArg n (neg_neg k)

theorem rev_rev (n : ℤ → ℕ) : rev (rev n) = n := funext (rev_neg n)

def Supp (n : ℤ → ℕ) : Prop := ∃ S : Finset ℤ, ∀ i ∉ S, n i = 0

/-- The probability of no marked renewal left of `k`, given a renewal at `k`. -/
noncomputable def L (n : ℤ → ℕ) : ℤ → ℝ :=
  Classical.epsilon fun l => ∀ k, l k = 1 - ∑' i, U (k - i) * (lev (n i) * l i)

noncomputable def cv (K : ℤ → ℝ) (n : ℤ → ℕ) (k : ℤ) : ℝ := ∑' i, K (k - i) * (lev (n i) * L n i)

noncomputable def M1 (n : ℤ → ℕ) : ℝ := 1 - cv (fun _ => rho) n 0

noncomputable def D (n : ℤ → ℕ) (k : ℤ) : ℝ := L n k * L (rev n) (-k)

variable {n n' : ℤ → ℕ} {S : Finset ℤ}

theorem Supp.window (h : Supp n) : ∃ N, ∀ i ∉ Ico (-N) N, n i = 0 ∧ rev n i = 0 := by
  obtain ⟨S, h⟩ := h
  --> S : Finset ℤ;  h : ∀ i ∉ S, n i = 0
  obtain ⟨a, ha⟩ := S.bddBelow
  --> a : ℤ;  ha : a ∈ lowerBounds ↑S
  obtain ⟨b, hb⟩ := S.bddAbove
  --> b : ℤ;  hb : b ∈ upperBounds ↑S
  refine ⟨max (-a) b + 1, fun i hi => ⟨h _ fun m => ?_, h _ fun m => ?_⟩⟩ <;>
  · have := ha m
    have := hb m
    rw [mem_Ico] at hi
    omega

theorem Supp.neg (h : Supp n) : Supp (rev n) := h.window.elim fun _ h => ⟨_, fun i hi => (h i hi).2⟩

theorem hasSum_lev (h : ∀ i ∉ S, n i = 0) (g l : ℤ → ℝ) :
    HasSum (fun i => g i * (lev (n i) * l i)) (∑ i ∈ S, g i * (lev (n i) * l i)) :=
  hasSum_sum_of_ne_finset_zero fun i hi => by simp [h i hi, lev]

theorem cv_eq (h : ∀ i ∉ S, n i = 0) (K : ℤ → ℝ) (k : ℤ) :
    cv K n k = ∑ i ∈ S, K (k - i) * (lev (n i) * L n i) := (hasSum_lev h ..).tsum_eq

theorem cv_rev (h : ∀ i ∉ S, n i = 0) (K : ℤ → ℝ) (k : ℤ) :
    cv K (rev n) (-k) = ∑ j ∈ S, K (j - k) * (lev (n j) * L (rev n) (-j)) := by
  rw [cv, ← (Equiv.neg ℤ).tsum_eq, ← (hasSum_lev h ..).tsum_eq]
  --> ⊢ ∑' (c : ℤ), K (-k - (Equiv.neg ℤ) c) * (lev (rev n ((Equiv.neg ℤ) c)) * L (rev n) ((Equiv.neg ℤ) c)) = ∑' (b : ℤ), K (b - k) * (lev (n b) * L (rev n) (-b))
  simp only [Equiv.neg_apply, rev_neg, neg_sub_neg]

theorem Supp.hasSum (h : Supp n) (K : ℤ → ℝ) (k : ℤ) :
    HasSum (fun i => K (k - i) * (lev (n i) * L n i)) (cv K n k) :=
  h.elim fun _ h => (hasSum_lev h ..).summable.hasSum

theorem hasSum_delta (g : ℤ → ℝ) (k : ℤ) :
    HasSum (fun i => (if k - i = 0 then 1 else 0) * g i) (g k) := by
  convert hasSum_single k fun i hi => ?_
  --> ⊢ g k = (if k - k = 0 then 1 else 0) * g k
  · simp
  --> i : ℤ;  hi : i ≠ k  ⊢ (if k - i = 0 then 1 else 0) * g i = 0
  · rw [if_neg (sub_ne_zero.2 hi.symm), zero_mul]

theorem Supp.L_eq (h : Supp n) : ∀ k, L n k = 1 - cv U n k := by
  refine Classical.epsilon_spec
    (p := fun l : ℤ → ℝ => ∀ k, l k = 1 - ∑' i, U (k - i) * (lev (n i) * l i)) ?_
  --> ⊢ ∃ y, ∀ (k : ℤ), y k = 1 - ∑' (i : ℤ), U (k - i) * (lev (n i) * y i)
  obtain ⟨S, h⟩ := h
  --> S : Finset ℤ;  h : ∀ i ∉ S, n i = 0
  simp only [(hasSum_lev h _ _).tsum_eq]
  --> ⊢ ∃ y, ∀ (k : ℤ), y k = 1 - ∑ i ∈ S, U (k - i) * (lev (n i) * y i)
  clear h
  induction S using Finset.induction_on_max with
  --> ⊢ ∃ y, ∀ (k : ℤ), y k = 1 - ∑ i ∈ ∅, U (k - i) * (lev (n i) * y i)
  | empty => exact ⟨1, by simp⟩
  | insert m S hm ih =>
    --> m : ℤ;  hm : ∀ x ∈ S, x < m;  ih : ∃ y, ∀ (k : ℤ), y k = 1 - ∑ i ∈ S, U (k - i) * (lev (n i) * y i)
    --> ⊢ ∃ y, ∀ (k : ℤ), y k = 1 - ∑ i ∈ insert m S, U (k - i) * (lev (n i) * y i)
    obtain ⟨l, hl⟩ := ih
    --> l : ℤ → ℝ;  hl : ∀ (k : ℤ), l k = 1 - ∑ i ∈ S, U (k - i) * (lev (n i) * l i)
    refine ⟨fun k => l k - U (k - m) * (lev (n m) * l m), fun k => ?_⟩
    --> k : ℤ
    --> ⊢ (fun k => l k - U (k - m) * (lev (n m) * l m)) k = 1 - ∑ i ∈ insert m S, U (k - i) * (lev (n i) * (fun k => l k - U (k - m) * (lev (n m) * l m)) i)
    beta_reduce
    --> ⊢ l k - U (k - m) * (lev (n m) * l m) = 1 - ∑ i ∈ insert m S, U (k - i) * (lev (n i) * (l i - U (i - m) * (lev (n m) * l m)))
    rw [sum_insert fun h => (hm m h).false, hl k, U_zero (sub_self m).le, zero_mul, sub_zero,
      sub_right_comm, sub_sub]
    --> ⊢ 1 - (U (k - m) * (lev (n m) * l m) + ∑ i ∈ S, U (k - i) * (lev (n i) * l i)) = 1 - (U (k - m) * (lev (n m) * l m) + ∑ x ∈ S, U (k - x) * (lev (n x) * (l x - U (x - m) * (lev (n m) * l m))))
    congr 2
    --> ⊢ ∑ i ∈ S, U (k - i) * (lev (n i) * l i) = ∑ x ∈ S, U (k - x) * (lev (n x) * (l x - U (x - m) * (lev (n m) * l m)))
    exact sum_congr rfl fun i hi => by rw [U_zero (sub_nonpos.2 (hm i hi).le), zero_mul, sub_zero]

theorem Supp.cv_succ (h : Supp n) (k : ℤ) : cv w n (k + 1) = lev (n k) * L n k / 5 + cv v n k := by
  refine (h.hasSum w _).unique
    ((((hasSum_delta (fun i => lev (n i) * L n i) k).div_const 5).add (h.hasSum v k)).congr_fun fun i => ?_)
  --> i : ℤ
  --> ⊢ w (k + 1 - i) * (lev (n i) * L n i) = (if k - i = 0 then 1 else 0) * (lev (n i) * L n i) / 5 + v (k - i) * (lev (n i) * L n i)
  rw [add_sub_right_comm, w_succ]
  --> ⊢ ((if k - i = 0 then 1 else 0) / 5 + v (k - i)) * (lev (n i) * L n i) = …
  ring

theorem Supp.L_succ (h : Supp n) (k : ℤ) :
    L n (k + 1) = L n k - 4 / 5 * (lev (n k) * L n k) + cv v n k := by
  have := (h.hasSum U (k + 1)).unique ((((h.hasSum U k).add
    ((hasSum_delta (fun i => lev (n i) * L n i) k).mul_left (4 / 5))).sub (h.hasSum v k)).congr_fun
      fun i => by rw [add_sub_right_comm, U_succ]; /-> i : ℤ  ⊢ ((U (k - i) + 4 / 5 * if k - i = 0 then 1 else 0) - v (k - i)) * (lev (n i) * L n i) = U (k - i) * (lev (n i) * L n i) + 4 / 5 * ((if k - i = 0 then 1 else 0) * (lev (n i) * L n i)) - v (k - i) * (lev (n i) * L n i) -/ ring)
  --> this : cv U n (k + 1) = cv U n k + 4 / 5 * (lev (n k) * L n k) - cv v n k
  linarith [h.L_eq k, h.L_eq (k + 1)]

theorem Supp.L_eq_one (h : Supp n) {k : ℤ} (hk : ∀ i < k, n i = 0) : L n k = 1 := by
  rw [h.L_eq, sub_eq_self, cv, ← tsum_zero (β := ℤ)]
  --> ⊢ ∑' (i : ℤ), U (k - i) * (lev (n i) * L n i) = ∑'[?m.26] (x : ℤ), 0
  refine tsum_congr fun i => ?_
  --> i : ℤ  ⊢ U (k - i) * (lev (n i) * L n i) = 0
  rcases lt_or_ge i k with hi | hi
  --> hi : i < k
  · simp [hk i hi, lev]
  --> hi : k ≤ i
  · rw [U_zero (sub_nonpos.2 hi), zero_mul]

@[elab_as_elim]
theorem Supp.ind (h : Supp n) {P : ℤ → Prop} (k : ℤ) (base : ∀ k, (∀ i < k, n i = 0) → P k)
    (step : ∀ k, (∀ i < k, P i) → P k) : P k := by
  obtain ⟨N, hN⟩ := h.window
  --> N : ℤ;  hN : ∀ i ∉ Ico (-N) N, n i = 0 ∧ rev n i = 0
  exact Int.strongRec (m := -N) (fun k hk => base k fun i hi =>
    (hN i fun m => (hi.trans hk).not_ge (mem_Ico.1 m).1).1) (fun k _ => step k) k

theorem Supp.L_nonneg (h : Supp n) (k : ℤ) : 0 ≤ L n k := by
  refine h.ind k (fun k hk => h.L_eq_one hk ▸ zero_le_one) fun k ih => ?_
  --> ih : ∀ i < k, 0 ≤ L n i
  obtain ⟨k, rfl⟩ := add_right_surjective 1 k
  --> ih : ∀ i < (fun x => x + 1) k, 0 ≤ L n i  ⊢ 0 ≤ L n ((fun x => x + 1) k)
  have h1 := ih k (lt_add_one k)
  --> h1 : 0 ≤ L n k
  rw [h.L_succ]
  --> ⊢ 0 ≤ L n k - 4 / 5 * (lev (n k) * L n k) + cv v n k
  refine add_nonneg (by linarith [mul_le_of_le_one_left h1 (lev_mem (n k)).2]) (tsum_nonneg fun i => ?_)
  --> i : ℤ  ⊢ 0 ≤ v (k - i) * (lev (n i) * L n i)
  rcases lt_or_ge i k with hi | hi
  --> hi : i < k
  · exact mul_nonneg (v_nonneg _) (mul_nonneg (lev_mem _).1 (ih i (hi.trans (lt_add_one k))))
  --> hi : k ≤ i
  · rw [v_zero (sub_nonpos.2 hi), zero_mul]

theorem Supp.L_congr (h : Supp n) (h' : Supp n') (k : ℤ) : (∀ i < k, n' i = n i) → L n' k = L n k := by
  refine h.ind k (fun k hk e => ?_) fun k ih e => ?_
  --> hk : ∀ i < k, n i = 0;  e : ∀ i < k, n' i = n i
  · rw [h.L_eq_one hk, h'.L_eq_one fun i hi => (e i hi).trans (hk i hi)]
  --> ih : ∀ i < k, (∀ i_1 < i, n' i_1 = n i_1) → L n' i = L n i;  e : ∀ i < k, n' i = n i
  rw [h.L_eq, h'.L_eq]
  --> ⊢ 1 - cv U n' k = 1 - cv U n k
  refine congrArg _ (tsum_congr fun i => ?_)
  --> i : ℤ  ⊢ U (k - i) * (lev (n' i) * L n' i) = U (k - i) * (lev (n i) * L n i)
  rcases lt_or_ge i k with hi | hi
  --> hi : i < k
  · rw [e i hi, ih i hi fun j hj => e j (hj.trans hi)]
  --> hi : k ≤ i
  · rw [U_zero (sub_nonpos.2 hi), zero_mul, zero_mul]

theorem Supp.cv_le (h : Supp n) {K K₁ K₂ : ℤ → ℝ} {k : ℤ} (a b : ℝ)
    (hK : ∀ i, n i ≠ 0 → K (k - i) ≤ a * K₁ (k - i) + b * K₂ (k - i)) :
    cv K n k ≤ a * cv K₁ n k + b * cv K₂ n k := by
  refine hasSum_le (fun i => ?_) (h.hasSum K k)
    (((h.hasSum K₁ k).mul_left a).add ((h.hasSum K₂ k).mul_left b))
  --> i : ℤ
  --> ⊢ K (k - i) * (lev (n i) * L n i) ≤ a * (K₁ (k - i) * (lev (n i) * L n i)) + b * (K₂ (k - i) * (lev (n i) * L n i))
  by_cases hi : n i = 0
  --> hi : n i = 0
  · simp [hi, lev]
  --> hi : ¬n i = 0
  · exact (mul_le_mul_of_nonneg_right (hK i hi) (mul_nonneg (lev_mem _).1 (h.L_nonneg i))).trans_eq
      (by ring)

theorem Supp.cv_mem (h : Supp n) (k : ℤ) : 0 ≤ cv v n k ∧ cv v n k ≤ 4 / 5 * L n k := by
  refine ⟨tsum_nonneg fun i => mul_nonneg (v_nonneg _) (mul_nonneg (lev_mem _).1 (h.L_nonneg i)),
    (h.cv_le (K₁ := w) (K₂ := w) (4 / 5) 0 fun i _ => by simpa using v_le _).trans ?_⟩
  --> ⊢ 4 / 5 * cv w n k + 0 * cv w n k ≤ 4 / 5 * L n k
  obtain ⟨k, rfl⟩ := add_right_surjective 1 k
  --> ⊢ 4 / 5 * cv w n ((fun x => x + 1) k) + 0 * cv w n ((fun x => x + 1) k) ≤ 4 / 5 * L n ((fun x => x + 1) k)
  rw [h.cv_succ, h.L_succ]
  --> ⊢ 4 / 5 * (lev (n k) * L n k / 5 + cv v n k) + 0 * (lev (n k) * L n k / 5 + cv v n k) ≤ 4 / 5 * (L n k - 4 / 5 * (lev (n k) * L n k) + cv v n k)
  linarith [mul_le_of_le_one_left (h.L_nonneg k) (lev_mem (n k)).2]

theorem Supp.M1_mem (h : Supp n) {k : ℤ} (hk : ∀ i, n i ≠ 0 → i ≤ k) :
    0 ≤ M1 n ∧ M1 n ≤ L n k + 5 * cv v n k := by
  have r (i : ℤ) (hi : n i ≠ 0) := rho_spec.2 (k + 1 - i) (by have := hk i hi; /-> i : ℤ;  hi : n i ≠ 0;  this : i ≤ k  ⊢ 0 < k + 1 - i -/ omega)
  --> r : ∀ (i : ℤ), n i ≠ 0 → rho ≤ U (k + 1 - i) ∧ U (k + 1 - i) - 4 * w (k + 1 - i) ≤ rho
  have h1 := h.cv_le (K := fun _ => rho) (K₁ := U) (K₂ := U) (k := k + 1) 1 0 fun i hi => by
    --> i : ℤ;  hi : n i ≠ 0  ⊢ rho ≤ 1 * U (k + 1 - i) + 0 * U (k + 1 - i)
    linarith [r i hi]
  --> h1 : cv (fun x => rho) n (k + 1) ≤ 1 * cv U n (k + 1) + 0 * cv U n (k + 1)
  have h2 := h.cv_le (K := U) (K₁ := fun _ => rho) (K₂ := w) (k := k + 1) 1 4 fun i hi => by
    --> i : ℤ;  hi : n i ≠ 0  ⊢ U (k + 1 - i) ≤ 1 * rho + 4 * w (k + 1 - i)
    linarith [r i hi]
  --> h2 : cv U n (k + 1) ≤ 1 * cv (fun x => rho) n (k + 1) + 4 * cv w n (k + 1)
  have h3 : M1 n = 1 - cv (fun _ => rho) n (k + 1) := rfl
  --> h3 : M1 n = 1 - cv (fun x => rho) n (k + 1)
  constructor <;> linarith [h.L_eq (k + 1), h.L_nonneg (k + 1), h.L_succ k, h.cv_succ k]

theorem Supp.M1_rev_sub (h : Supp n) (h' : Supp n') (k : ℤ) (e : ∀ i ≠ k, n' i = n i) :
    M1 (rev n') - M1 n = rho * (L n k * L (rev n') (-k) * (lev (n k) - lev (n' k))) := by
  obtain ⟨S, hk, s, s'⟩ : ∃ S : Finset ℤ, k ∈ S ∧ (∀ i ∉ S, n i = 0) ∧ ∀ i ∉ S, n' i = 0 := by
    obtain ⟨S, s⟩ := h
    --> S : Finset ℤ;  s : ∀ i ∉ S, n i = 0
    exact ⟨insert k S, by simp +contextual [s, e]⟩
  have key : ∑ i ∈ S, lev (n i) * L n i * cv U (rev n') (-i)
      = ∑ j ∈ S, lev (n' j) * L (rev n') (-j) * cv U n j := by
    simp only [cv_eq s, cv_rev s', mul_sum]
    --> ⊢ ∑ x ∈ S, ∑ i ∈ S, lev (n x) * L n x * (U (i - x) * (lev (n' i) * L (rev n') (-i))) = ∑ x ∈ S, ∑ i ∈ S, lev (n' x) * L (rev n') (-x) * (U (x - i) * (lev (n i) * L n i))
    rw [sum_comm]
    --> ⊢ ∑ y ∈ S, ∑ x ∈ S, lev (n x) * L n x * (U (y - x) * (lev (n' y) * L (rev n') (-y))) = …
    exact sum_congr rfl fun _ _ => sum_congr rfl fun _ _ => by ring
  rw [← sub_eq_zero, ← sum_sub_distrib] at key
  --> key : ∑ x ∈ S, (lev (n x) * L n x * cv U (rev n') (-x) - lev (n' x) * L (rev n') (-x) * cv U n x) = 0
  change 1 - cv (fun _ => rho) _ (-0) - _ = _
  --> ⊢ 1 - cv (fun x => rho) (rev n') (-0) - M1 n = rho * (L n k * L (rev n') (-k) * (lev (n k) - lev (n' k)))
  rw [← sum_eq_single_of_mem (f := fun k => L n k * L (rev n') (-k) * (lev (n k) - lev (n' k))) k hk
    fun i _ hi => by rw [e i hi, sub_self, mul_zero], M1, cv_eq s, cv_rev s', sub_sub_sub_cancel_left,
    ← mul_sum, ← mul_sum, ← mul_sub]
  --> ⊢ rho * (∑ i ∈ S, lev (n i) * L n i - ∑ i ∈ S, lev (n' i) * L (rev n') (-i)) = rho * ∑ x ∈ S, L n x * L (rev n') (-x) * (lev (n x) - lev (n' x))
  refine congrArg _ (sub_eq_zero.1 (Eq.trans ?_ key))
  --> ⊢ ∑ i ∈ S, lev (n i) * L n i - … - … = ∑ x ∈ S, (lev (n x) * L n x * cv U (rev n') (-x) - lev (n' x) * L (rev n') (-x) * cv U n x)
  rw [← sum_sub_distrib, ← sum_sub_distrib]
  --> ⊢ ∑ x ∈ S, (lev (n x) * L n x - lev (n' x) * L (rev n') (-x) - …) = …
  refine sum_congr rfl fun i _ => ?_
  --> i : ℤ;  x✝ : i ∈ S
  --> ⊢ lev (n i) * L n i - lev (n' i) * L (rev n') (-i) - L n i * L (rev n') (-i) * (lev (n i) - lev (n' i)) = lev (n i) * L n i * cv U (rev n') (-i) - lev (n' i) * L (rev n') (-i) * cv U n i
  rw [h.L_eq, h'.neg.L_eq]
  --> ⊢ lev (n i) * (1 - cv U n i) - lev (n' i) * (1 - cv U (rev n') (-i)) - (1 - cv U n i) * (1 - cv U (rev n') (-i)) * (lev (n i) - lev (n' i)) = lev (n i) * (1 - cv U n i) * cv U (rev n') (-i) - lev (n' i) * (1 - cv U (rev n') (-i)) * cv U n i
  ring

theorem Supp.M1_rev (h : Supp n) : M1 (rev n) = M1 n := by
  simpa [sub_eq_zero] using h.M1_rev_sub h 0 fun _ _ => rfl

/-- `M1` is affine in each marking probability. -/
theorem Supp.M1_sub (h : Supp n) (h' : Supp n') (k : ℤ) (e : ∀ i ≠ k, n' i = n i) :
    M1 n' - M1 n = rho * (D n k * (lev (n k) - lev (n' k))) := by
  rw [← h'.M1_rev, h.M1_rev_sub h' k e, h.neg.L_congr h'.neg _ fun i hi => e _ (by omega), D]

/-! ### The Holley–Liggett inequality -/

theorem identity {a b : ℤ} (s : ∀ i ∉ Ico a b, n i = 0) :
    ∑ k ∈ Ico a b, (cv v n k * (lev (n k) * L (rev n) (-k)) - cv w n (k + 1) * cv w (rev n) (-k))
      = 0 := by
  simp only [sum_sub_distrib, sub_eq_zero, cv_rev s, mul_sum]
  --> ⊢ ∑ x ∈ Ico a b, cv v n x * (lev (n x) * L (rev n) (-x)) = ∑ x ∈ Ico a b, ∑ i ∈ Ico a b, cv w n (x + 1) * (w (i - x) * (lev (n i) * L (rev n) (-i)))
  rw [sum_comm]
  --> ⊢ … = ∑ y ∈ Ico a b, ∑ x ∈ Ico a b, cv w n (x + 1) * (w (y - x) * (lev (n y) * L (rev n) (-y)))
  refine sum_congr rfl fun j hj => ?_
  --> j : ℤ;  hj : j ∈ Ico a b
  --> ⊢ cv v n j * (lev (n j) * L (rev n) (-j)) = ∑ x ∈ Ico a b, cv w n (x + 1) * (w (j - x) * (lev (n j) * L (rev n) (-j)))
  simp only [cv_eq s, sum_mul]
  --> ⊢ ∑ i ∈ Ico a b, v (j - i) * (lev (n i) * L n i) * (lev (n j) * L (rev n) (-j)) = ∑ x ∈ Ico a b, ∑ i ∈ Ico a b, w (x + 1 - i) * (lev (n i) * L n i) * …
  rw [sum_comm]
  --> ⊢ … = ∑ y ∈ Ico a b, ∑ x ∈ Ico a b, w (x + 1 - y) * (lev (n y) * L n y) * …
  refine sum_congr rfl fun i hi => ?_
  --> i : ℤ;  hi : i ∈ Ico a b  ⊢ … = ∑ x ∈ Ico a b, w (x + 1 - i) * (lev (n i) * L n i) * …
  rw [← w_conv hi hj, sum_mul, sum_mul]
  --> ⊢ ∑ i_1 ∈ Ico a b, w (i_1 + 1 - i) * w (j - i_1) * (lev (n i) * L n i) * (lev (n j) * L (rev n) (-j)) = …
  exact sum_congr rfl fun _ _ => by ring

/-- The least drift of `lev` on a diagonal with `m` sites due to one site on an adjacent diagonal. -/
noncomputable def gain : ℕ → ℝ
  | 0 => 4 / 3
  | 1 => 1 / 3
  | _ + 2 => 0

/-- Half the contribution of a pair of adjacent diagonals. -/
noncomputable def half (m m' : ℕ) (l r x y : ℝ) : ℝ :=
  m * (l * (r - 4 / 5 * (lev m' * r) + y) * (lev m - lev (m - 1)) / 2
      - (l - 4 / 5 * (lev m * l) + x) * r * gain m')
    + 5 / 3 * (x * (lev m * (r - 4 / 5 * (lev m' * r) + y)) - (lev m * l / 5 + x) * (lev m' * r / 5 + y))
    + 7 / 75 * if m ≠ 0 ∧ m' = 0 then r * (l + 5 * x) else 0

theorem half_add_half (m m' : ℕ) {l r x y : ℝ} (hx : 0 ≤ x ∧ x ≤ 4 / 5 * l)
    (hy : 0 ≤ y ∧ y ≤ 4 / 5 * r) : half m m' l r x y + half m' m r l y x ≤ 0 := by
  wlog h : m ≤ m' generalizing m m' l r x y
  --> this : ∀ (m m' : ℕ) {l r x y : ℝ}, 0 ≤ x ∧ x ≤ 4 / 5 * l → 0 ≤ y ∧ y ≤ 4 / 5 * r → m ≤ m' → half m m' l r x y + half m' m r l y x ≤ 0
  --> h : ¬m ≤ m'
  · exact (add_comm ..).trans_le (this m' m hy hx (le_of_not_ge h))
  --> h : m ≤ m'
  have h1 := mul_nonneg hx.1 hy.1
  --> h1 : 0 ≤ x * y
  have h2 := mul_nonneg hx.1 (sub_nonneg.2 hy.2)
  --> h2 : 0 ≤ x * (4 / 5 * r - y)
  have h3 := mul_nonneg (sub_nonneg.2 hx.2) hy.1
  --> h3 : 0 ≤ (4 / 5 * l - x) * y
  have h4 := mul_nonneg (sub_nonneg.2 hx.2) (sub_nonneg.2 hy.2)
  --> h4 : 0 ≤ (4 / 5 * l - x) * (4 / 5 * r - y)
  have h5 : 0 ≤ l * (r / 5 + y) := by linarith
  clear hx hy
  rcases m' with _ | _ | _ | k
  --> h : m ≤ 0  ⊢ half m 0 l r x y + half 0 m r l y x ≤ 0
  iterate 3 · interval_cases m <;> simp [half, lev, gain] <;> linarith
  --> k : ℕ;  h : m ≤ k + 1 + 1 + 1  ⊢ half m (k + 1 + 1 + 1) l r x y + half (k + 1 + 1 + 1) m r l y x ≤ 0
  have := mul_nonneg k.cast_nonneg h5
  --> this : 0 ≤ ↑k * (l * (r / 5 + y))
  clear h
  rcases m with _ | _ | _ | m <;> simp [half, lev, gain] <;> linarith

noncomputable def E (n : ℤ → ℕ) (k : ℤ) : ℝ :=
  half (n k) (n (k + 1)) (L n k) (L (rev n) (-(k + 1))) (cv v n k) (cv v (rev n) (-(k + 1)))

/-- Half the death term, and the births to the right, of one site on diagonal `k`. -/
noncomputable def H (n : ℤ → ℕ) (k : ℤ) : ℝ :=
  D n k * (lev (n k) - lev (n k - 1)) / 2 - D n (k + 1) * gain (n (k + 1))

theorem le_sum_E {a b : ℤ} (s : ∀ i ∉ Ico a b, n i = 0) (ne : ∃ i, n i ≠ 0) :
    ∑ k ∈ Ico a b, n k * H n k + 7 / 75 * M1 n ≤ ∑ k ∈ Ico a b, E n k := by
  have h : Supp n := ⟨_, s⟩
  have e (k : ℤ) : E n k = n k * H n k
      + 5 / 3 * (cv v n k * (lev (n k) * L (rev n) (-k)) - cv w n (k + 1) * cv w (rev n) (-k))
      + 7 / 75 * if n k ≠ 0 ∧ n (k + 1) = 0 then L (rev n) (-(k + 1)) * (L n k + 5 * cv v n k) else 0 := by
    rw [H, D, D, show -k = -(k + 1) + 1 by ring, h.L_succ, h.neg.L_succ, h.cv_succ, h.neg.cv_succ,
      rev_neg, E, half]
  simp only [e, sum_add_distrib, ← mul_sum, identity s, mul_zero, add_zero]
  --> ⊢ … ≤ ∑ k ∈ Ico a b, ↑(n k) * H n k + 7 / 75 * ∑ i ∈ Ico a b, if n i ≠ 0 ∧ n (i + 1) = 0 then L (rev n) (-(i + 1)) * (L n i + 5 * cv v n i) else 0
  gcongr
  --> ⊢ M1 n ≤ ∑ i ∈ Ico a b, if n i ≠ 0 ∧ n (i + 1) = 0 then L (rev n) (-(i + 1)) * (L n i + 5 * cv v n i) else 0
  have mem (i : ℤ) : n i ≠ 0 → i ∈ Ico a b := not_imp_comm.1 (s i)
  obtain ⟨k, hk, mx⟩ := Int.exists_greatest_of_bdd ⟨b, fun i hi => (mem_Ico.1 (mem i hi)).2.le⟩ ne
  --> k : ℤ;  hk : n k ≠ 0;  mx : ∀ (z : ℤ), n z ≠ 0 → z ≤ k
  have z (i : ℤ) (hi : k < i) : n i = 0 := not_imp_comm.1 (mx i) hi.not_ge
  refine le_trans ?_ (single_le_sum (fun i _ => ite_nonneg (mul_nonneg (h.neg.L_nonneg _)
    (by linarith [h.cv_mem i])) le_rfl) (mem k hk))
  --> ⊢ M1 n ≤ if n k ≠ 0 ∧ n (k + 1) = 0 then L (rev n) (-(k + 1)) * (L n k + 5 * cv v n k) else 0
  rw [if_pos ⟨hk, z _ (lt_add_one k)⟩, h.neg.L_eq_one fun i hi => z _ (by omega), one_mul]
  --> ⊢ M1 n ≤ L n k + 5 * cv v n k
  exact (h.M1_mem mx).2

theorem sum_H {N : ℤ} (s : ∀ i ∉ Ico (-N) N, n i = 0 ∧ rev n i = 0) {i : ℤ} (ne : n i ≠ 0) :
    ∑ k ∈ Ico (-N) N, n k * H n k + ∑ k ∈ Ico (-N) N, rev n k * H (rev n) k ≤ -(14 / 75) * M1 n := by
  have h : Supp n := ⟨_, fun i hi => (s i hi).1⟩
  have h1 := le_sum_E (fun i hi => (s i hi).1) ⟨i, ne⟩
  --> h1 : ∑ k ∈ Ico (-N) N, ↑(n k) * H n k + 7 / 75 * M1 n ≤ ∑ k ∈ Ico (-N) N, E n k
  have h2 := le_sum_E (fun i hi => (s i hi).2) ⟨-i, by rwa [rev_neg]⟩
  --> h2 : ∑ k ∈ Ico (-N) N, ↑(rev n k) * H (rev n) k + 7 / 75 * M1 (rev n) ≤ ∑ k ∈ Ico (-N) N, E (rev n) k
  have inv (k : ℤ) : -(-(k + 1) + 1) = k := by ring
  have h3 : ∑ k ∈ Ico (-N) N, E (rev n) (-(k + 1)) = ∑ k ∈ Ico (-N) N, E (rev n) k :=
    sum_bijective (fun k => -(k + 1)) (Function.Involutive.bijective inv)
      (fun k => by rw [mem_Ico, mem_Ico]; omega) fun _ _ => rfl
  have h4 : ∑ k ∈ Ico (-N) N, (E n k + E (rev n) (-(k + 1))) ≤ 0 := sum_nonpos fun k _ => by
    --> k : ℤ;  x✝ : k ∈ Ico (-N) N  ⊢ E n k + E (rev n) (-(k + 1)) ≤ 0
    rw [E, E, rev_rev, rev_neg, rev, inv]
    --> ⊢ half (n k) (n (k + 1)) (L n k) (L (rev n) (-(k + 1))) (cv v n k) (cv v (rev n) (-(k + 1))) + half (n (k + 1)) (n k) (L (rev n) (-(k + 1))) (L n k) (cv v (rev n) (-(k + 1))) (cv v n k) ≤ 0
    exact half_add_half _ _ (h.cv_mem k) (h.neg.cv_mem _)
  rw [sum_add_distrib] at h4
  --> h4 : ∑ x ∈ Ico (-N) N, E n x + ∑ x ∈ Ico (-N) N, E (rev n) (-(x + 1)) ≤ 0
  linarith [h.M1_rev]

/-! ### The square lattice -/

def cnt (A : Finset Site) (k : ℤ) : ℕ := #{x ∈ A | x.1 + x.2 = k}

noncomputable def M (A : Finset Site) : ℝ := M1 (cnt A)

variable {A : Finset Site} {x y : Site}

theorem supp_cnt (A : Finset Site) : Supp (cnt A) :=
  ⟨A.image fun x => x.1 + x.2, fun _ hi =>
    card_eq_zero.2 (filter_false_of_mem fun x hx e => hi (mem_image.2 ⟨x, hx, e⟩))⟩

theorem cnt_ne_zero (h : x ∈ A) : cnt A (x.1 + x.2) ≠ 0 := card_ne_zero_of_mem (mem_filter.2 ⟨h, rfl⟩)

theorem cnt_insert (h : x ∉ A) (k : ℤ) :
    cnt (insert x A) k = cnt A k + if x.1 + x.2 = k then 1 else 0 := by
  rw [cnt, cnt, card_filter, card_filter, sum_insert h, add_comm]

theorem M_erase (h : x ∈ A) {k : ℤ} (hk : x.1 + x.2 = k) :
    M (A.erase x) - M A = rho * (D (cnt A) k * (lev (cnt A k) - lev (cnt A k - 1))) := by
  have e := cnt_insert (notMem_erase x A)
  --> e : ∀ (k : ℤ), cnt (insert x (A.erase x)) k = cnt (A.erase x) k + if x.1 + x.2 = k then 1 else 0
  rw [insert_erase h, hk] at e
  --> e : ∀ (k_1 : ℤ), cnt A k_1 = cnt (A.erase x) k_1 + if k = k_1 then 1 else 0
  rw [M, M, (supp_cnt _).M1_sub (supp_cnt _) k fun i hi => by simp [e, hi.symm], e k, if_pos rfl,
    Nat.add_sub_cancel]

theorem M_insert (A : Finset Site) {k : ℤ} (hk : x.1 + x.2 = k) : M (insert x A) - M A
    = rho * D (cnt A) k * if x ∈ A then 0 else lev (cnt A k) - lev (cnt A k + 1) := by
  split_ifs with h
  --> h : x ∈ A  ⊢ M (insert x A) - M A = rho * D (cnt A) k * 0
  · simp [h]
  --> h : x ∉ A  ⊢ M (insert x A) - M A = rho * D (cnt A) k * (lev (cnt A k) - lev (cnt A k + 1))
  rw [M, M, (supp_cnt _).M1_sub (supp_cnt _) k fun i hi => by simp [cnt_insert h, hk, hi.symm],
    cnt_insert h, if_pos hk, mul_assoc]

theorem M_insert_two (A : Finset Site) {k : ℤ} (hx : x.1 + x.2 = k) (hy : y.1 + y.2 = k) (ne : x ≠ y) :
    M (insert x A) - M A + (M (insert y A) - M A) ≤ rho * D (cnt A) k * -gain (cnt A k) := by
  rw [M_insert A hx, M_insert A hy, ← mul_add]
  --> ⊢ rho * D (cnt A) k * ((if x ∈ A then 0 else lev (cnt A k) - lev (cnt A k + 1)) + if y ∈ A then 0 else lev (cnt A k) - lev (cnt A k + 1)) ≤ rho * D (cnt A) k * -gain (cnt A k)
  refine mul_le_mul_of_nonneg_left ?_
    (mul_nonneg rho_nonneg (mul_nonneg ((supp_cnt A).L_nonneg _) ((supp_cnt A).neg.L_nonneg _)))
  --> ⊢ … ≤ -gain (cnt A k)
  have h : #{z ∈ {x, y} | z ∈ A} ≤ cnt A k := card_le_card fun z hz => by
    --> z : Site;  hz : z ∈ {z ∈ {x, y} | z ∈ A}  ⊢ z ∈ {x ∈ A | x.1 + x.2 = k}
    rw [mem_filter, mem_insert, mem_singleton] at hz
    --> hz : (z = x ∨ z = y) ∧ z ∈ A
    exact mem_filter.2 ⟨hz.2, hz.1.elim (· ▸ hx) (· ▸ hy)⟩
  rw [card_filter, sum_pair ne] at h
  --> h : ((if x ∈ A then 1 else 0) + if y ∈ A then 1 else 0) ≤ cnt A k
  revert h
  --> ⊢ ((if x ∈ A then 1 else 0) + if y ∈ A then 1 else 0) ≤ cnt A k → …
  rcases cnt A k with _ | _ | m <;> split_ifs <;> norm_num [lev, gain]

theorem M_empty : M ∅ = 1 := by simp [M, M1, cv, cnt, lev]

theorem M_nonneg (A : Finset Site) : 0 ≤ M A := by
  obtain ⟨N, h⟩ := (supp_cnt A).window
  --> N : ℤ;  h : ∀ i ∉ Ico (-N) N, cnt A i = 0 ∧ rev (cnt A) i = 0
  exact ((supp_cnt A).M1_mem (k := N) fun i hi =>
    (mem_Ico.1 (not_imp_comm.1 (fun m => (h i m).1) hi)).2.le).1

theorem M_le_one (A : Finset Site) : M A ≤ 1 :=
  sub_le_self _ (tsum_nonneg fun i =>
    mul_nonneg rho_nonneg (mul_nonneg (lev_mem _).1 ((supp_cnt A).L_nonneg i)))

/-- `M` is a strict supersolution. -/
theorem gen_M (hA : A.Nonempty) : gen M A ≤ -M A / 8 := by
  obtain ⟨N, s⟩ := (supp_cnt A).window
  --> N : ℤ;  s : ∀ i ∉ Ico (-N) N, cnt A i = 0 ∧ rev (cnt A) i = 0
  have h1 : gen M A ≤ rho * ∑ x ∈ A, (H (cnt A) (x.1 + x.2) + H (rev (cnt A)) (-(x.1 + x.2))) := by
    rw [mul_sum]
    --> ⊢ gen M A ≤ ∑ i ∈ A, rho * (H (cnt A) (i.1 + i.2) + H (rev (cnt A)) (-(i.1 + i.2)))
    refine sum_le_sum fun x hx => ?_
    --> x : Site;  hx : x ∈ A
    --> ⊢ M (A.erase x) - M A + ∑ y ∈ neighbours x, (M (insert y A) - M A) ≤ rho * (H (cnt A) (x.1 + x.2) + H (rev (cnt A)) (-(x.1 + x.2)))
    generalize hk : x.1 + x.2 = k
    --> k : ℤ;  hk : x.1 + x.2 = k
    --> ⊢ M (A.erase x) - M A + ∑ y ∈ neighbours x, (M (insert y A) - M A) ≤ rho * (H (cnt A) k + H (rev (cnt A)) (-k))
    have up := M_insert_two A (x := x + (1, 0)) (y := x + (0, 1)) (k := k + 1)
      (by dsimp; omega) (by dsimp; omega) (by simp)
    --> up : M (insert (x + (1, 0)) A) - M A + (M (insert (x + (0, 1)) A) - M A) ≤ rho * D (cnt A) (k + 1) * -gain (cnt A (k + 1))
    have dn := M_insert_two A (x := x - (1, 0)) (y := x - (0, 1)) (k := k - 1)
      (by dsimp; omega) (by dsimp; omega) (by simp)
    --> dn : M (insert (x - (1, 0)) A) - M A + (M (insert (x - (0, 1)) A) - M A) ≤ rho * D (cnt A) (k - 1) * -gain (cnt A (k - 1))
    have e (j : ℤ) : D (rev (cnt A)) (-j) = D (cnt A) j := by rw [D, D, rev_rev, neg_neg, mul_comm]
    rw [sum_neighbours, M_erase hx hk, H, H, show -k + 1 = -(k - 1) by ring, e, e, rev_neg, rev_neg]
    --> ⊢ rho * (D (cnt A) k * (lev (cnt A k) - lev (cnt A k - 1))) + (M (insert (x + (1, 0)) A) - M A + (M (insert (x - (1, 0)) A) - M A) + (M (insert (x + (0, 1)) A) - M A) + (M (insert (x - (0, 1)) A) - M A)) ≤ rho * (D (cnt A) k * (lev (cnt A k) - lev (cnt A k - 1)) / 2 - D (cnt A) (k + 1) * gain (cnt A (k + 1)) + (D (cnt A) k * (lev (cnt A k) - lev (cnt A k - 1)) / 2 - D (cnt A) (k - 1) * gain (cnt A (k - 1))))
    linarith
  have h2 : ∑ x ∈ A, H (cnt A) (x.1 + x.2) = ∑ k ∈ Ico (-N) N, cnt A k * H (cnt A) k := by
    rw [← sum_fiberwise_of_maps_to' fun x hx => not_imp_comm.1 (fun m => (s _ m).1) (cnt_ne_zero hx)]
    --> ⊢ ∑ j ∈ Ico (-N) N, ∑ i ∈ A with i.1 + i.2 = j, H (cnt A) j = ∑ k ∈ Ico (-N) N, ↑(cnt A k) * H (cnt A) k
    simp only [sum_const, nsmul_eq_mul, cnt]
  have h3 : ∑ x ∈ A, H (rev (cnt A)) (-(x.1 + x.2))
      = ∑ k ∈ Ico (-N) N, rev (cnt A) k * H (rev (cnt A)) k := by
    rw [← sum_fiberwise_of_maps_to' (g := fun x : Site => -(x.1 + x.2)) fun x hx =>
      not_imp_comm.1 (fun m => (s _ m).2) ((rev_neg ..).trans_ne (cnt_ne_zero hx))]
    --> ⊢ ∑ j ∈ Ico (-N) N, ∑ i ∈ A with -(i.1 + i.2) = j, H (rev (cnt A)) j = …
    simp only [sum_const, nsmul_eq_mul, cnt, rev, neg_eq_iff_eq_neg]
  rw [sum_add_distrib, h2, h3] at h1
  --> h1 : gen M A ≤ rho * (∑ k ∈ Ico (-N) N, ↑(cnt A k) * H (cnt A) k + ∑ k ∈ Ico (-N) N, ↑(rev (cnt A) k) * H (rev (cnt A)) k)
  have h4 := mul_le_mul_of_nonneg_left (sum_H s (cnt_ne_zero hA.choose_spec)) rho_nonneg
  --> h4 : rho * (∑ k ∈ Ico (-N) N, ↑(cnt A k) * H (cnt A) k + ∑ k ∈ Ico (-N) N, ↑(rev (cnt A) k) * H (rev (cnt A)) k) ≤ rho * (-(14 / 75) * M1 (cnt A))
  rw [← M] at h4
  --> h4 : … ≤ rho * (-(14 / 75) * M A)
  linarith [mul_le_mul_of_nonneg_right rho_spec.1 (M_nonneg A), M_nonneg A]

theorem gen_M_nonpos (hA : A.Nonempty) : gen M A ≤ 0 := by linarith [gen_M hA, M_nonneg A]

theorem ext_le_M (A : Finset Site) : ext A ≤ M A :=
  ext_le M_nonneg M_empty.ge (fun _ => gen_M_nonpos) A

end CP.HL

end

section -- CP.Stab


/-! Stability: an `ε`-supersolution dominates `ext` up to `8 ε (1 + log (1 / (8 ε)))`. -/

namespace CP
open Problem CP.Core CP.HL

namespace Stab

noncomputable def phi (η m : ℝ) : ℝ := if m ≤ η then m else η * (1 + Real.log (m / η))

variable {η m : ℝ}

theorem phi_nonneg (hη : 0 < η) (hm : 0 ≤ m) : 0 ≤ phi η m := by
  unfold phi
  --> ⊢ 0 ≤ if m ≤ η then m else η * (1 + Real.log (m / η))
  split_ifs with h
  --> h : m ≤ η  ⊢ 0 ≤ m
  · exact hm
  --> h : ¬m ≤ η  ⊢ 0 ≤ η * (1 + Real.log (m / η))
  · have := Real.log_nonneg ((one_le_div hη).2 (le_of_not_ge h))
    --> this : 0 ≤ Real.log (m / η)
    positivity

theorem phi_tangent (hη : 0 < η) (hm : η < m) (x : ℝ) : phi η x ≤ phi η m + η / m * (x - m) := by
  have m0 := hη.trans hm
  --> m0 : 0 < m
  have key {x : ℝ} (hx : 0 < x) :
      η * (1 + Real.log (x / η)) ≤ η * (1 + Real.log (m / η)) + η / m * (x - m) := by
    rw [← div_mul_div_cancel₀ m0.ne', Real.log_mul (by positivity) (by positivity), div_mul_eq_mul_div,
      mul_div_assoc, sub_div, div_self m0.ne']
    --> ⊢ η * (1 + (Real.log (x / m) + Real.log (m / η))) ≤ η * (1 + Real.log (m / η)) + η * (x / m - 1)
    linarith [mul_le_mul_of_nonneg_left (Real.log_le_sub_one_of_pos (div_pos hx m0)) hη.le]
  rw [phi, phi, if_neg hm.not_ge]
  --> ⊢ (if x ≤ η then x else η * (1 + Real.log (x / η))) ≤ η * (1 + Real.log (m / η)) + η / m * (x - m)
  split_ifs with h
  --> h : x ≤ η  ⊢ x ≤ η * (1 + Real.log (m / η)) + η / m * (x - m)
  · have := key hη
    --> this : η * (1 + Real.log (η / η)) ≤ η * (1 + Real.log (m / η)) + η / m * (η - m)
    rw [div_self hη.ne', Real.log_one] at this
    --> this : η * (1 + 0) ≤ η * (1 + Real.log (m / η)) + η / m * (η - m)
    linarith [mul_le_of_le_one_left (sub_nonneg.2 h) ((div_le_one m0).2 hm.le)]
  --> h : ¬x ≤ η  ⊢ η * (1 + Real.log (x / η)) ≤ η * (1 + Real.log (m / η)) + η / m * (x - m)
  · exact key (hη.trans (lt_of_not_ge h))

theorem ext_le_add_phi {f : Finset Site → ℝ} (hη : 0 < η) (h0 : ∀ A, 0 ≤ f A) (he : 1 ≤ f ∅)
    (hg : ∀ A, A.Nonempty → gen f A ≤ η / 8) (A : Finset Site) : ext A ≤ f A + phi η (M A) := by
  have p (A : Finset Site) := phi_nonneg hη (M_nonneg A)
  --> p : ∀ (A : Finset Site), 0 ≤ phi η (M A)
  refine (ext_le (f := fun A => min (M A) (f A + phi η (M A)))
    (fun A => le_min (M_nonneg A) (add_nonneg (h0 A) (p A)))
    (le_min M_empty.ge (le_add_of_le_of_nonneg he (p ∅))) (fun A hA => ?_) A).trans (min_le_right ..)
  --> hA : A.Nonempty  ⊢ gen (fun A => min (M A) (f A + phi η (M A))) A ≤ 0
  rcases le_or_gt (M A) (f A + phi η (M A)) with h | h
  --> h : M A ≤ f A + phi η (M A)
  · exact le_trans (gen_touch (fun _ => min_le_left ..) (min_eq_left h)) (gen_M_nonpos hA)
  --> h : f A + phi η (M A) < M A
  have hm : η < M A := lt_of_not_ge fun c => by
    --> c : M A ≤ η  ⊢ False
    rw [phi, if_pos c] at h
    --> h : f A + M A < M A
    linarith [h0 A]
  have m0 := hη.trans hm
  --> m0 : 0 < M A
  refine (gen_touch (g := fun B => f B + (phi η (M A) + η / M A * (M B - M A)))
    (fun B => min_le_of_right_le (add_le_add le_rfl (phi_tangent hη hm _))) (by simp [h.le])).trans ?_
  --> ⊢ gen (fun B => f B + (phi η (M A) + η / M A * (M B - M A))) A ≤ 0
  rw [gen_add, gen_add, gen_mul, gen_sub, gen_const, gen_const]
  --> ⊢ gen f A + (0 + η / M A * (gen M A - 0)) ≤ 0
  linarith [hg A hA, mul_le_mul_of_nonneg_left (gen_M hA) (div_pos hη m0).le,
    div_mul_cancel₀ η m0.ne']

end Stab

/-- Stability, for every `ε > 0`. -/
theorem ext_le_add_of_pow {f : Finset Site → ℝ} {ε : ℝ} (K : ℕ) (hK : 1 ≤ 2.7 ^ K * (8 * ε))
    (h0 : ∀ A, 0 ≤ f A) (he : 1 ≤ f ∅) (hg : ∀ A, A.Nonempty → gen f A ≤ ε) (A : Finset Site) :
    ext A ≤ f A + 8 * ε * (1 + K) := by
  have hη : 0 < 8 * ε := pos_of_mul_pos_right (one_pos.trans_le hK) (by positivity)
  refine (Stab.ext_le_add_phi hη h0 he (fun A hA => by linarith [hg A hA]) A).trans
    (add_le_add le_rfl ?_)
  --> ⊢ Stab.phi (8 * ε) (M A) ≤ 8 * ε * (1 + ↑K)
  unfold Stab.phi
  --> ⊢ (if M A ≤ 8 * ε then M A else 8 * ε * (1 + Real.log (M A / (8 * ε)))) ≤ 8 * ε * (1 + ↑K)
  split_ifs with h
  --> h : M A ≤ 8 * ε  ⊢ M A ≤ 8 * ε * (1 + ↑K)
  · exact h.trans (le_mul_of_one_le_right hη.le (by simp))
  --> h : ¬M A ≤ 8 * ε  ⊢ 8 * ε * (1 + Real.log (M A / (8 * ε))) ≤ 8 * ε * (1 + ↑K)
  gcongr
  --> ⊢ Real.log (M A / (8 * ε)) ≤ ↑K
  rw [Real.log_le_iff_le_exp (div_pos (hη.trans (lt_of_not_ge h)) hη), div_le_iff₀ hη,
    ← Real.exp_one_pow]
  --> ⊢ M A ≤ Real.exp 1 ^ K * (8 * ε)
  refine ((M_le_one A).trans hK).trans ?_
  --> ⊢ 2.7 ^ K * (8 * ε) ≤ Real.exp 1 ^ K * (8 * ε)
  gcongr
  --> ⊢ 2.7 ≤ Real.exp 1
  linarith [Real.exp_one_gt_d9]

/-- Stability. -/
theorem ext_le_add {f : Finset Site → ℝ} {ε : ℝ} (hε : 1e-27 ≤ ε) (h0 : ∀ A, 0 ≤ f A) (he : 1 ≤ f ∅)
    (hg : ∀ A, A.Nonempty → gen f A ≤ ε) (A : Finset Site) : ext A ≤ f A + 500 * ε := by
  have := ext_le_add_of_pow 61 (by linarith) h0 he hg A
  --> this : ext A ≤ f A + 8 * ε * (1 + ↑61)
  push_cast at this
  --> this : ext A ≤ f A + 8 * ε * (1 + 61)
  linarith

end CP

end

section -- Gen.Lower.Cert_Pairs




/-! Inequalities between totals that depend on the size of the set, and the crude bound for large sets. -/

namespace CP.Cert
open Problem Finset Numerics
open CP.Local (chi chi_lt)

variable {A : Finset Site} {g : Site → Site} {a b e f h t w : ℕ}

theorem unbias_mono (h : a ≤ b) : unbias a ≤ unbias b := by
  unfold unbias
  --> ⊢ (↑a - 1073741824) / 67108864 ≤ (↑b - 1073741824) / 67108864
  gcongr

theorem unbias_one : unbias 1140850688 = 1 := by norm_num [unbias]

theorem strip (s : cStrip h w = 1) : h ≤ cSize w ∧ ∀ i < cSize w, site w i = (-((i / h : ℕ) : ℤ), ((i % h : ℕ) : ℤ)) := by
  refine (of_ite ((cStrip_def ..).symm.trans s)).imp_right fun H i hi => ?_
  --> H : ∀ i < cSize w, cSite w i + i / h = 32768 + 181 * (i % h);  i : ℕ;  hi : i < cSize w
  have a := H i hi
  --> a : cSite w i + i / h = 32768 + 181 * (i % h)
  have b := cSite_eq w i
  --> b : ↑(cSite w i) = 32768 + (site w i).1 + 181 * (site w i).2 ∧ -16 ≤ (site w i).1 ∧ (site w i).1 ≤ 16
  have c := (Nat.div_le_self i h).trans (hi.le.trans (size_le w))
  --> c : i / h ≤ 27
  generalize i / h = x, i % h = y at *
  --> x y : ℕ;  a : cSite w i + x = 32768 + 181 * y;  c : x ≤ 27  ⊢ site w i = (-↑x, ↑y)
  simp only [Prod.ext_iff]
  --> ⊢ (site w i).1 = -↑x ∧ (site w i).2 = ↑y
  omega

/-- The strips of height `h` in direction `r` that meet `A`. -/
def lines (h r : ℕ) (A : Finset Site) : Finset ℤ := image₂ (fun q (i : ℕ) => (turn (3 * r) q).2 - i) A (range h)

theorem sum_bit (w r : ℕ) (A : Finset Site) (P : ℕ → Prop) [DecidablePred P] :
    ∑ z ∈ near A, unbias (if P (pat A (frame z r) w) then 1140850688 else 1073741824) = #{z ∈ near A | P (pat A (frame z r) w)} := by
  simp only [apply_ite unbias, unbias_one, unbias_bias, sum_boole]

theorem pat_pos : 0 < pat A g w ↔ ∃ i < cSize w, g (site w i) ∈ A := by
  simp [pat, Nat.pos_iff_ne_zero, chi]

theorem card_lines (s : cStrip h w = 1) (r : ℕ) (A : Finset Site) :
    #(lines h r A) ≤ #{z ∈ near A | 0 < pat A (frame z r) w ∧ pat A (frame z r) w < 2 ^ h} := by
  obtain ⟨le, s⟩ := strip s
  --> le : h ≤ cSize w;  s : ∀ i < cSize w, site w i = (-↑(i / h), ↑(i % h))
  refine card_le_card_of_surjOn (fun z => (turn (3 * r) z).2) fun y hy => ?_
  --> y : ℤ;  hy : y ∈ ↑(lines h r A)
  --> ⊢ y ∈ (fun z => (turn (3 * r) z).2) '' ↑({z ∈ near A | 0 < pat A (frame z r) w ∧ pat A (frame z r) w < 2 ^ h})
  obtain ⟨q, hq, m⟩ := exists_min_image {q ∈ A | ∃ i ∈ range h, (turn (3 * r) q).2 - i = y} (fun q => (turn (3 * r) q).1)
    (filter_nonempty_iff.2 (mem_image₂.1 hy))
  --> q : Site;  hq : q ∈ {q ∈ A | ∃ i ∈ range h, (turn (3 * r) q).2 - ↑i = y}
  --> m : ∀ x' ∈ {q ∈ A | ∃ i ∈ range h, (turn (3 * r) q).2 - ↑i = y}, (turn (3 * r) q).1 ≤ (turn (3 * r) x').1
  obtain ⟨hq, i, hi, e⟩ := mem_filter.1 hq
  --> hq : q ∈ A;  i : ℕ;  hi : i ∈ range h;  e : (turn (3 * r) q).2 - ↑i = y
  rw [mem_range] at hi
  --> hi : i < h
  have pos : 0 < pat A (frame (turn r ((turn (3 * r) q).1, y)) r) w := pat_pos.2 ⟨i, by omega, by
    --> ⊢ frame (turn r ((turn (3 * r) q).1, y)) r (site w i) ∈ A
    simpa [s i (by omega), frame, ← turn_add, Nat.div_eq_of_lt hi, Nat.mod_eq_of_lt hi, ← e, turn_back] using hq⟩
  refine ⟨_, mem_filter.2 ⟨by_contra fun c => pos.ne' (pat_far c ..), pos, ?_⟩, by simp only [turn_back]⟩
  --> ⊢ pat A (frame (turn r ((turn (3 * r) q).1, y)) r) w < 2 ^ h
  rw [pat, ← sum_subset (range_mono le) fun j a b => ?_]
  --> ⊢ ∑ x ∈ range h, chi A (frame (turn r ((turn (3 * r) q).1, y)) r (site w x)) * 2 ^ x < 2 ^ h
  · exact bits_lt ..
  --> j : ℕ;  a : j ∈ range (cSize w);  b : j ∉ range h
  --> ⊢ chi A (frame (turn r ((turn (3 * r) q).1, y)) r (site w j)) * 2 ^ j = 0
  rw [mem_range] at a b
  --> a : j < cSize w;  b : ¬j < h
  rw [chi, if_neg fun c => ?_, zero_mul]
  --> c : frame (turn r ((turn (3 * r) q).1, y)) r (site w j) ∈ A  ⊢ False
  rw [s j a, frame, ← turn_add] at c
  --> c : turn r (((turn (3 * r) q).1, y) + (-↑(j / h), ↑(j % h))) ∈ A
  have := m _ (mem_filter.2 ⟨c, j % h, mem_range.2 (Nat.mod_lt _ (by omega)), by simp [turn_back]⟩)
  --> this : (turn (3 * r) q).1 ≤ (turn (3 * r) (turn r (((turn (3 * r) q).1, y) + (-↑(j / h), ↑(j % h))))).1
  have p : 0 < j / h := Nat.div_pos (by omega) (by omega)
  simp only [turn_back, Prod.fst_add] at this
  --> this : (turn (3 * r) q).1 ≤ (turn (3 * r) q).1 + -↑(j / h)
  generalize j / h = x at *
  --> x : ℕ;  c : turn r (((turn (3 * r) q).1, y) + (-↑x, ↑(j % h))) ∈ A;  p : 0 < x
  --> this : (turn (3 * r) q).1 ≤ (turn (3 * r) q).1 + -↑x
  omega

theorem card_area (s : cStrip h w = 1) (h0 : 0 < h) (n : cSize w = h * h) (r : ℕ) (A : Finset Site) :
    2 * (#{z ∈ near A | 0 < pat A (frame z r) w} + h * #A) ≤ (h + 1) * √(#A) * (#(lines h r A) + #(lines h (r + 1) A)) := by
  have e : {z ∈ near A | 0 < pat A (frame z r) w} = image₂ (fun q i => q - turn r (site w i)) A (range (cSize w)) := by
    ext z
    --> z : Site
    --> ⊢ z ∈ {z ∈ near A | 0 < pat A (frame z r) w} ↔ z ∈ image₂ (fun q i => q - turn r (site w i)) A (range (cSize w))
    rw [mem_filter, and_iff_right_of_imp fun p => by_contra fun c => p.ne' (pat_far c ..), pat_pos]
    --> ⊢ (∃ i < cSize w, frame z r (site w i) ∈ A) ↔ z ∈ image₂ (fun q i => q - turn r (site w i)) A (range (cSize w))
    simp only [mem_image₂, mem_range, sub_eq_iff_eq_add, frame]
    --> ⊢ (∃ i < cSize w, z + turn r (site w i) ∈ A) ↔ ∃ a ∈ A, ∃ b < cSize w, a = z + turn r (site w b)
    exact ⟨fun ⟨i, a, b⟩ => ⟨_, b, i, a, rfl⟩, fun ⟨_, a, i, b, e⟩ => ⟨i, b, e ▸ a⟩⟩
  have c : #{z ∈ near A | 0 < pat A (frame z r) w} ≤ #(lines h r A ×ˢ lines h (r + 1) A) := by
    have T (z) : (turn (3 * (r + 1)) z).2 = -(turn (3 * r) z).1 := by rw [Nat.mul_succ, add_comm, ← turn_turn]; /-> ⊢ (turn 3 (turn (3 * r) z)).2 = -(turn (3 * r) z).1 -/ rfl
    refine card_le_card_of_injOn (fun z => ((turn (3 * r) z).2, -(turn (3 * r) z).1)) (fun z hz => ?_) fun _ _ _ _ e =>
      turn_inj.1 (Prod.ext (neg_inj.1 (Prod.mk.inj e).2) (Prod.mk.inj e).1)
    --> z : Site;  hz : z ∈ ↑({z ∈ near A | 0 < pat A (frame z r) w})
    --> ⊢ (fun z => ((turn (3 * r) z).2, -(turn (3 * r) z).1)) z ∈ ↑(lines h r A ×ˢ lines h (r + 1) A)
    obtain ⟨q, hq, i, hi, rfl⟩ := mem_image₂.1 (e ▸ hz)
    --> q : Site;  hq : q ∈ A;  i : ℕ;  hi : i ∈ range (cSize w)
    --> hz : q - turn r (site w i) ∈ ↑({z ∈ near A | 0 < pat A (frame z r) w})
    --> ⊢ … (q - turn r (site w i)) ∈ ↑(lines h r A ×ˢ lines h (r + 1) A)
    rw [mem_range] at hi
    --> hi : i < cSize w
    refine mem_product.2 ⟨mem_image₂.2 ⟨q, hq, i % h, mem_range.2 (Nat.mod_lt _ h0), ?_⟩,
      mem_image₂.2 ⟨q, hq, i / h, mem_range.2 (Nat.div_lt_of_lt_mul (n ▸ hi)), ?_⟩⟩
      <;> simp only [turn_sub, turn_back, (strip s).2 i hi, T, Prod.fst_sub, Prod.snd_sub]
    --> ⊢ -(turn (3 * r) q).1 - ↑(i / h) = -((turn (3 * r) q).1 - -↑(i / h))
    ring
  have a : #A ≤ #{z ∈ near A | 0 < pat A (frame z r) w} :=
    e ▸ card_le_card_image₂_right (b := 0) _ (by simp [n, h0]) sub_left_injective
  have b := (congrArg card e).trans_le (card_image₂_le ..)
  --> b : #({z ∈ near A | 0 < pat A (frame z r) w}) ≤ #A * #(range (cSize w))
  rw [card_range, n] at b
  --> b : #({z ∈ near A | 0 < pat A (frame z r) w}) ≤ #A * (h * h)
  rw [card_product] at c
  --> c : #({z ∈ near A | 0 < pat A (frame z r) w}) ≤ #(lines h r A) * #(lines h (r + 1) A)
  clear e
  generalize #{z ∈ near A | 0 < pat A (frame z r) w} = S, #(lines h r A) = R, #(lines h (r + 1) A) = C at *
  --> S R C : ℕ;  c : S ≤ R * C;  a : #A ≤ S;  b : S ≤ #A * (h * h)
  --> ⊢ 2 * (↑S + ↑h * ↑(#A)) ≤ (↑h + 1) * √↑(#A) * (↑R + ↑C)
  rify at a b c
  --> a : ↑(#A) ≤ ↑S;  b : ↑S ≤ ↑(#A) * (↑h * ↑h);  c : ↑S ≤ ↑R * ↑C
  have l1 := Real.sqrt_le_sqrt a
  --> l1 : √↑(#A) ≤ √↑S
  have l2 : √S ≤ h * √(#A) := Real.sqrt_le_iff.2 ⟨by positivity, by rw [mul_pow, Real.sq_sqrt (by positivity)]; /-> ⊢ ↑S ≤ ↑h ^ 2 * ↑(#A) -/ linarith⟩
  have l3 : √S ≤ (R + C) / 2 := Real.sqrt_le_iff.2 ⟨by positivity, by linarith [sq_nonneg (R - C : ℝ)]⟩
  linear_combination 2 * (h + 1) * √(#A) * l3 + 2 * mul_nonneg (sub_nonneg.2 l1) (sub_nonneg.2 l2)
    - 2 * Real.sq_sqrt S.cast_nonneg - 2 * (h : ℝ) * Real.sq_sqrt (#A).cast_nonneg

theorem couple (ok : cCouple h a b = 1) (A : Finset Site) : 0 ≤ total a A ∧ total b A + 4 * h * #A ≤ (h + 1) * √(#A) * total a A := by
  obtain ⟨n, lo, h0, m, s, t, size, hi⟩ := of_ite ((cCouple_def ..).symm.trans ok)
  --> n : cCount a = 1
  --> lo : ∀ q < 2 ^ cSize (cWindow (cItem a 0)), (if 0 < q ∧ q < 2 ^ h then 1140850688 else 1073741824) ≤ cVal (cItem a 0) q
  --> h0 : 0 < h;  m : cCount b = 1;  s : cStrip h (cWindow (cItem a 0)) = 1
  --> t : cStrip h (cWindow (cItem b 0)) = 1;  size : cSize (cWindow (cItem b 0)) = h * h
  --> hi : ∀ q < 2 ^ cSize (cWindow (cItem b 0)), cVal (cItem b 0) q ≤ if q = 0 then 1073741824 else 1140850688
  have pos (g) : 0 ≤ val (cItem a 0) A g := unbias_bias.ge.trans (unbias_mono (le_trans (by split_ifs <;> omega) (lo _ (pat_lt ..))))
  simp only [total_eq, n, sum_range_one]
  --> ⊢ 0 ≤ ∑ x ∈ range 4, ∑ z ∈ near A, val (cItem a 0) A (frame z x) ∧ ∑ r ∈ range 4, ∑ j ∈ range (cCount b), ∑ z ∈ near A, val (cItem b j) A (frame z r) + 4 * ↑h * ↑(#A) ≤ (↑h + 1) * √↑(#A) * ∑ x ∈ range 4, ∑ z ∈ near A, val (cItem a 0) A (frame z x)
  refine ⟨sum_nonneg fun _ _ => sum_nonneg fun _ _ => pos _, ?_⟩
  --> ⊢ ∑ r ∈ range 4, ∑ j ∈ range (cCount b), ∑ z ∈ near A, val (cItem b j) A (frame z r) + 4 * ↑h * ↑(#A) ≤ (↑h + 1) * √↑(#A) * ∑ x ∈ range 4, ∑ z ∈ near A, val (cItem a 0) A (frame z x)
  have L := sum_le_sum fun r (_ : r ∈ range 4) => ((Nat.cast_le.2 (card_lines s r A)).trans
    (sum_bit _ r A fun q => 0 < q ∧ q < 2 ^ h).ge).trans (sum_le_sum fun z _ => unbias_mono (lo _ (pat_lt ..)))
  --> L : ∑ i ∈ range 4, ↑(#(lines h i A)) ≤ ∑ i ∈ range 4, ∑ i_1 ∈ near A, unbias (cVal (cItem a 0) (pat A (frame i_1 i) (cWindow (cItem a 0))))
  have S (r) : ∑ z ∈ near A, val (cItem b 0) A (frame z r) ≤ _ := le_trans (sum_le_sum fun z _ =>
    unbias_mono ((hi _ (pat_lt ..)).trans (by split_ifs <;> omega))) (sum_bit (cWindow (cItem b 0)) r A (0 < ·)).le
  --> S : ∀ (r : ℕ), ∑ z ∈ near A, val (cItem b 0) A (frame z r) ≤ ↑(#({z ∈ near A | 0 < pat A (frame z r) (cWindow (cItem b 0))}))
  have I (r) := card_area t h0 size r A
  --> I : ∀ (r : ℕ), 2 * (↑(#({z ∈ near A | 0 < pat A (frame z r) (cWindow (cItem b 0))})) + ↑h * ↑(#A)) ≤ (↑h + 1) * √↑(#A) * (↑(#(lines h r A)) + ↑(#(lines h (r + 1) A)))
  have I3 := I 3
  --> I3 : 2 * (↑(#({z ∈ near A | 0 < pat A (frame z 3) (cWindow (cItem b 0))})) + ↑h * ↑(#A)) ≤ (↑h + 1) * √↑(#A) * (↑(#(lines h 3 A)) + ↑(#(lines h (3 + 1) A)))
  rw [show lines h (3 + 1) A = lines h 0 A from rfl] at I3
  --> I3 : … ≤ (↑h + 1) * √↑(#A) * (↑(#(lines h 3 A)) + ↑(#(lines h 0 A)))
  simp only [m, sum_range_succ, sum_range_zero, ← val.eq_1] at L ⊢
  --> L : 0 + ↑(#(lines h 0 A)) + ↑(#(lines h 1 A)) + ↑(#(lines h 2 A)) + ↑(#(lines h 3 A)) ≤ 0 + ∑ x ∈ near A, val (cItem a 0) A (frame x 0) + ∑ x ∈ near A, val (cItem a 0) A (frame x 1) + ∑ x ∈ near A, val (cItem a 0) A (frame x 2) + ∑ x ∈ near A, val (cItem a 0) A (frame x 3)
  --> ⊢ (long)
  linear_combination (h + 1) * √(#A) * L + (I 0 + I 1 + I 2 + I3) / 2 + S 0 + S 1 + S 2 + S 3

theorem exists_turned (A : Finset Site) (r : ℕ) : ∃ B, ext B = ext A ∧ ∀ p, p ∈ B ↔ turn r p ∈ A := by
  induction r with
  --> ⊢ ∃ B, ext B = ext A ∧ ∀ (p : Site), p ∈ B ↔ turn 0 p ∈ A
  | zero => exact ⟨A, rfl, fun _ => .rfl⟩
  | succ r ih =>
    --> ih : ∃ B, ext B = ext A ∧ ∀ (p : Site), p ∈ B ↔ turn r p ∈ A
    --> ⊢ ∃ B, ext B = ext A ∧ ∀ (p : Site), p ∈ B ↔ turn (r + 1) p ∈ A
    obtain ⟨B, e, h⟩ := ih
    --> B : Finset Site;  e : ext B = ext A;  h : ∀ (p : Site), p ∈ B ↔ turn r p ∈ A
    refine ⟨_, (invariant_ext.swap _).trans ((invariant_ext.flip B).trans e), fun p => ?_⟩
    --> p : Site  ⊢ p ∈ image Prod.swap (image (fun p => (-p.1, p.2)) B) ↔ turn (r + 1) p ∈ A
    rw [← turn_turn, ← h, image_image, mem_image]
    --> ⊢ (∃ a ∈ B, (Prod.swap ∘ fun p => (-p.1, p.2)) a = p) ↔ turn 1 p ∈ B
    exact ⟨fun ⟨q, a, b⟩ => by simpa [← b, turn], fun h => ⟨_, h, by simp [turn]⟩⟩

theorem sum_table {T : ℕ → ℕ} {L : List Site} {B : Finset Site} {r : ℕ} (hB : ∀ p, p ∈ B ↔ turn r p ∈ A) (h0 : T 0 = 0)
    (hL : (List.range (cSize (cWindow t))).map (site (cWindow t)) = L) (h : ∀ q < 2 ^ cSize (cWindow t), cVal t q = 1073741824 + 65536 * T q) :
    ∑ z ∈ near A, val t A (frame z r) = Local.total T L B / 1024 := by
  refine (((Equiv.mk _ _ (fun p => (turn_back r p).2) fun p => (turn_back r p).1).hasSum_iff.2
    (hasSum_val (by rw [h 0 (by positivity), h0]) A r)).congr_fun fun z => ?_).unique ((Local.hasSum_total h0 L B).div_const _)
  --> z : Site
  --> ⊢ ↑(T (Local.code B L z)) / 1024 = ((fun z => val t A (frame z r)) ∘ ⇑{ toFun := turn r, invFun := turn (3 * r), left_inv := ⋯, right_inv := ⋯ }) z
  have (n) (s : ℕ → Site) (c) : Local.pack c ((List.range n).map s) = ∑ i ∈ range n, c (s i) * 2 ^ i := by
    induction n generalizing s with
    --> ⊢ Local.pack c (List.map s (List.range 0)) = ∑ i ∈ range 0, c (s i) * 2 ^ i
    | zero => rfl
    --> ih : ∀ (s : ℕ → Site), Local.pack c (List.map s (List.range n)) = ∑ i ∈ range n, c (s i) * 2 ^ i
    --> ⊢ Local.pack c (List.map s (List.range (n + 1))) = ∑ i ∈ range (n + 1), c (s i) * 2 ^ i
    | succ n ih => simp [List.range_succ_eq_map, Local.pack, ih, sum_range_succ', mul_sum, pow_succ', mul_left_comm, add_comm]
  simp only [Function.comp, val, h _ (pat_lt ..)]
  --> ⊢ ↑(T (Local.code B L z)) / 1024 = unbias (1073741824 + 65536 * T (pat A (frame (… z) r) (cWindow t)))
  simp only [Equiv.coe_fn_mk, pat, ← hL, Local.code, this, frame, show ∀ p, chi B p = chi A (turn r p) from fun p => if_congr (hB p) rfl rfl, turn_add, unbias]
  --> ⊢ ↑(T (∑ i ∈ range (cSize (cWindow t)), chi A (turn r z + turn r (site (cWindow t) i)) * 2 ^ i)) / 1024 = (↑(1073741824 + 65536 * T (∑ i ∈ range (cSize (cWindow t)), chi A (turn r z + turn r (site (cWindow t) i)) * 2 ^ i)) - 1073741824) / 67108864
  push_cast
  --> ⊢ … = (1073741824 + 65536 * ↑(T …) - 1073741824) / 67108864
  ring

theorem phi_le (F : Facts) (h : cIsPhi f = 1) (big : cTail / 2 ^ 62 < ext A) : total f A ≤ cPhi / 256 := by
  obtain ⟨n, n5, n4, s, t5, t4⟩ := of_ite ((cIsPhi_def ..).symm.trans h)
  --> n : cCount f = 2;  n5 : cSize (cWindow (cItem f 0)) = 5;  n4 : cSize (cWindow (cItem f 1)) = 4
  --> s : cSite (cWindow (cItem f 0)) 0 = 32587 ∧ cSite (cWindow (cItem f 0)) 1 = 32767 ∧ cSite (cWindow (cItem f 0)) 2 = 32768 ∧ cSite (cWindow (cItem f 0)) 3 = 32769 ∧ cSite (cWindow (cItem f 0)) 4 = 32949 ∧ cSite (cWindow (cItem f 1)) 0 = 32768 ∧ cSite (cWindow (cItem f 1)) 1 = 32769 ∧ cSite (cWindow (cItem f 1)) 2 = 32949 ∧ cSite (cWindow (cItem f 1)) 3 = 32950
  --> t5 : ∀ q < 32, cVal (cItem f 0) q = 1073741824 + 65536 * crT5 q
  --> t4 : ∀ q < 16, cVal (cItem f 1) q = 1073741824 + 65536 * crT4 q
  have C : Crude.Checked := F.crChecked
  rw [total_eq, show (cPhi / 256 : ℝ) = ∑ r ∈ range 4, (cPhi / 1024 : ℝ) by simp; /-> ⊢ ↑cPhi / 256 = 4 * (↑cPhi / 1024) -/ ring]
  --> ⊢ ∑ r ∈ range 4, ∑ j ∈ range (cCount f), ∑ z ∈ near A, val (cItem f j) A (frame z r) ≤ ∑ r ∈ range 4, ↑cPhi / 1024
  refine sum_le_sum fun r _ => ?_
  --> r : ℕ;  x✝ : r ∈ range 4
  --> ⊢ ∑ j ∈ range (cCount f), ∑ z ∈ near A, val (cItem f j) A (frame z r) ≤ ↑cPhi / 1024
  obtain ⟨B, e, hB⟩ := exists_turned A r
  --> B : Finset Site;  e : ext B = ext A;  hB : ∀ (p : Site), p ∈ B ↔ turn r p ∈ A
  rw [n, sum_range_succ, sum_range_one, sum_table (L := Crude.PL) hB C.1 ?_ (n5 ▸ t5), sum_table (L := Crude.SQ) hB C.2.1 ?_ (n4 ▸ t4),
    ← add_div, ← Nat.cast_add]
  --> ⊢ ↑(Local.total crT5 Crude.PL B + Local.total crT4 Crude.SQ B) / 1024 ≤ ↑cPhi / 1024
  · gcongr
    --> ⊢ Local.total crT5 Crude.PL B + Local.total crT4 Crude.SQ B ≤ cPhi
    by_contra! c
    --> c : cPhi < Local.total crT5 Crude.PL B + Local.total crT4 Crude.SQ B  ⊢ False
    have := ext_le_add F.crEps (Crude.F_nonneg C) (Crude.F_empty C) (Crude.gen_F C) B
    --> this : ext B ≤ Crude.F B + 500 * crEps
    linarith [F.cTail, Crude.F_le C c.le]
  --> ⊢ List.map (site (cWindow (cItem f 1))) (List.range (cSize (cWindow (cItem f 1)))) = Crude.SQ
  all_goals
    simp only [n5, n4, List.range_succ, List.range_zero, List.map_append, List.map, ← offset_cSite, s]
    decide

end CP.Cert

end

section -- Gen.Lower.Cert_Atoms


/-! The plain columns, and their products. -/

namespace CP.Cert
open Problem Finset Numerics

variable {A : Finset Site} {h : Bounds} {d : Fin 4} {c f i : ℕ}

theorem hasSum_plain (F : Facts) (hc : c < 10) (A : Finset Site) :
    HasSum (fun h => (plain c A h - 68719476736 : ℝ)) (67108864 * total (cColumn c) A) ∧ (c < 3 → ∀ h, 0 ≤ (plain c A h - 68719476736 : ℝ)) := by
  obtain ⟨n, H⟩ := F.cBoxed c hc
  --> n : cCount (cColumn c) ≤ 16
  --> H : ∀ j < cCount (cColumn c), cBoxed c j (cItem (cColumn c) j) (cItem (cColumn (10 + c)) j) = 1
  let T (d j h) := if rank h < 10 ∧ shape h d = cItem (cColumn (10 + c)) j / 4096 then unbias (cAt (cArg (cFrom (cColumn c) + j)) (bits A h d)) else 0
  have e (h) : plain c A h - 68719476736 = 67108864 * ∑ d, ∑ j ∈ range (cCount (cColumn c)), T d j h := by
    by_cases c : rank h < 10
    --> hc : c✝ < 10;  n : cCount (cColumn c✝) ≤ 16
    --> H : ∀ j < cCount (cColumn c✝), cBoxed c✝ j (cItem (cColumn c✝) j) (cItem (cColumn (10 + c✝)) j) = 1
    --> c : rank h < 10
    --> ⊢ ↑(plain c✝ A h) - 68719476736 = 67108864 * ∑ d, ∑ j ∈ range (cCount (cColumn c✝)), T d j h
    · simp only [plain, T, node, c, if_true, true_and, cOwn_def, ← cItem_def, Nat.add_sub_cancel_left, Nat.cast_sum, Nat.cast_add, cast_unbias (ite ..),
        apply_ite unbias, unbias_bias, eq_comm (a := shape ..)]
      simp [sum_add_distrib, mul_sum, n]
      ring
    --> hc : c✝ < 10;  n : cCount (cColumn c✝) ≤ 16
    --> H : ∀ j < cCount (cColumn c✝), cBoxed c✝ j (cItem (cColumn c✝) j) (cItem (cColumn (10 + c✝)) j) = 1
    --> c : ¬rank h < 10
    --> ⊢ ↑(plain c✝ A h) - 68719476736 = 67108864 * ∑ d, ∑ j ∈ range (cCount (cColumn c✝)), T d j h
    · simp [plain, T, c]
  have (d : Fin 4) (j) (hj : j ∈ range (cCount (cColumn c))) : HasSum (T d j) (∑ z ∈ near A, val (cItem (cColumn c) j) A (frame z d)) ∧ (c < 3 → ∀ h, 0 ≤ T d j h) := by
    obtain ⟨s, ok, put, v, pos⟩ := of_ite ((cBoxed_def ..).symm.trans (H j (mem_range.1 hj)))
    --> s : cItem (cColumn (10 + c)) j / 4096 = cShape (cItem (cColumn (10 + c)) j) 0
    --> ok : cRank (cLong (cItem (cColumn (10 + c)) j) 0) (cLong (cItem (cColumn (10 + c)) j) 1) < 10
    --> put : cPlacedAt (cRect (cItem (cColumn (10 + c)) j) 0 0) (cColumn c) j = 1
    --> v : cVal (cItem (cColumn c) j) 0 = 1073741824
    --> pos : 2 < c ∨ ∀ q < 2 ^ cSize (cWindow (cItem (cColumn c) j)), 1073741824 ≤ cVal (cItem (cColumn c) j) q
    have hd : d.1 = (d + 0) % 4 := by omega
    have e (z) := (congrArg _ (pat_boxOf (A := A) (z := z) (k := 0) F hd (Nat.lt_succ_of_lt ok))).trans (cAt_arg put)
    --> e : ∀ (z : Site), cAt (cArg (cFrom (cColumn c) + j)) (bits A (cut (boxOf (cItem (cColumn (10 + c)) j) z ↑d) d 0) d) = cVal (cItem (cColumn c) j) (pat A (frame z ↑d) (cWindow (cItem (cColumn c) j)))
    simp only [T, s, cut_zero] at e ⊢
    --> e : ∀ (z : Site), cAt (cArg (cFrom (cColumn c) + j)) (bits A … d) = …
    --> ⊢ HasSum (fun h => if rank h < 10 ∧ shape h d = cShape (cItem (cColumn (10 + c)) j) 0 then unbias (cAt (cArg (cFrom (cColumn c) + j)) (bits A h d)) else 0) … ∧ (c < 3 → ∀ (h : Bounds), 0 ≤ if rank h < 10 ∧ shape h d = cShape (cItem (cColumn (10 + c)) j) 0 then unbias (cAt (cArg (cFrom (cColumn c) + j)) (bits A h d)) else 0)
    refine ⟨hasSum_boxOf (eq_boxOf hd ok ·) (congrArg unbias <| e ·) (hasSum_val v A d), fun c h => ?_⟩
    --> hc : c✝ < 10;  n : cCount (cColumn c✝) ≤ 16
    --> H : ∀ j < cCount (cColumn c✝), cBoxed c✝ j (cItem (cColumn c✝) j) (cItem (cColumn (10 + c✝)) j) = 1
    --> e✝ : ∀ (h : Bounds), ↑(plain c✝ A h) - 68719476736 = 67108864 * ∑ d, ∑ j ∈ range (cCount (cColumn c✝)), T d j h
    --> hj : j ∈ range (cCount (cColumn c✝))
    --> s : cItem (cColumn (10 + c✝)) j / 4096 = cShape (cItem (cColumn (10 + c✝)) j) 0
    --> ok : cRank (cLong (cItem (cColumn (10 + c✝)) j) 0) (cLong (cItem (cColumn (10 + c✝)) j) 1) < 10
    --> put : cPlacedAt (cRect (cItem (cColumn (10 + c✝)) j) 0 0) (cColumn c✝) j = 1
    --> v : cVal (cItem (cColumn c✝) j) 0 = 1073741824
    --> pos : 2 < c✝ ∨ ∀ q < 2 ^ cSize (cWindow (cItem (cColumn c✝) j)), 1073741824 ≤ cVal (cItem (cColumn c✝) j) q
    --> e : ∀ (z : Site), cAt (cArg (cFrom (cColumn c✝) + j)) (bits A (boxOf (cItem (cColumn (10 + c✝)) j) z ↑d) d) = cVal (cItem (cColumn c✝) j) (pat A (frame z ↑d) (cWindow (cItem (cColumn c✝) j)))
    --> c : c✝ < 3;  h : Bounds
    --> ⊢ 0 ≤ if rank h < 10 ∧ shape h d = cShape (cItem (cColumn (10 + c✝)) j) 0 then unbias (cAt (cArg (cFrom (cColumn c✝) + j)) (bits A h d)) else 0
    split_ifs with b
    --> b : rank h < 10 ∧ shape h d = cShape (cItem (cColumn (10 + c✝)) j) 0
    --> ⊢ 0 ≤ unbias (cAt (cArg (cFrom (cColumn c✝) + j)) (bits A h d))
    · obtain ⟨z, rfl⟩ := (eq_boxOf hd ok h).1 b
      --> z : Site
      --> b : rank (boxOf (cItem (cColumn (10 + c✝)) j) z ↑d) < 10 ∧ shape (boxOf (cItem (cColumn (10 + c✝)) j) z ↑d) d = …
      --> ⊢ 0 ≤ unbias (cAt (cArg (cFrom (cColumn c✝) + j)) (bits A (boxOf (cItem (cColumn (10 + c✝)) j) z ↑d) d))
      exact div_nonneg (sub_nonneg.2 (Nat.ofNat_le_cast.2 ((pos.resolve_left (by omega) _ (pat_lt ..)).trans (e z).ge))) (by simp)
    --> b : ¬(rank h < 10 ∧ shape h d = cShape (cItem (cColumn (10 + c✝)) j) 0)  ⊢ 0 ≤ 0
    · rfl
  simp only [e, total_eq, sum_range (n := 4)]
  --> ⊢ HasSum (fun h => 67108864 * ∑ d, ∑ j ∈ range (cCount (cColumn c)), T d j h) (67108864 * ∑ i, ∑ j ∈ range (cCount (cColumn c)), ∑ z ∈ near A, val (cItem (cColumn c) j) A (frame z ↑i)) ∧ (c < 3 → ∀ (h : Bounds), 0 ≤ 67108864 * ∑ d, ∑ j ∈ range (cCount (cColumn c)), T d j h)
  exact ⟨.mul_left _ (hasSum_sum fun d _ => hasSum_sum fun j hj => (this d j hj).1),
    fun c h => mul_nonneg (by simp) (sum_nonneg fun d _ => sum_nonneg fun j hj => (this d j hj).2 c h)⟩

theorem atoms (F : Facts) (hf : f < 3) (A : Finset Site) :
    ∃ S : Finset Bounds, (∀ a, a ∈ S ↔ atom f A a ≠ 0) ∧ (∑ a ∈ S, atom f A a : ℕ) ≤ 1024 * total (cColumn f) A := by
  obtain ⟨S, pos⟩ := hasSum_plain F (c := f) (by omega) A
  --> S : HasSum (fun h => ↑(plain f A h) - 68719476736) (67108864 * total (cColumn f) A)
  --> pos : f < 3 → ∀ (h : Bounds), 0 ≤ ↑(plain f A h) - 68719476736
  have le (a) : 65536 * atom f A a ≤ (plain f A a - 68719476736 : ℝ) := by
    have := Nat.ofNat_le_cast.1 (sub_nonneg.1 (pos hf a))
    --> this : 68719476736 ≤ plain f A a
    rw [le_sub_iff_add_le, atom]
    --> ⊢ 65536 * ↑((plain f A a - 68719476736) / 65536) + 68719476736 ≤ ↑(plain f A a)
    norm_cast
    --> ⊢ 65536 * ((plain f A a - 68719476736) / 65536) + 68719476736 ≤ plain f A a
    omega
  have fin : {a | atom f A a ≠ 0}.Finite := Filter.eventually_cofinite.1 ((S.summable.tendsto_cofinite_zero.eventually_lt_const one_pos).mono
    fun a h => Nat.cast_lt_one.1 (by linarith [le a] : (atom f A a : ℝ) < 1))
  have := (sum_le_sum fun a _ => le a).trans (sum_le_hasSum fin.toFinset (fun a _ => pos hf a) S)
  --> this : ∑ i ∈ fin.toFinset, 65536 * ↑(atom f A i) ≤ 67108864 * total (cColumn f) A
  rw [← mul_sum, ← Nat.cast_sum] at this
  --> this : 65536 * ↑(∑ x ∈ fin.toFinset, atom f A x) ≤ 67108864 * total (cColumn f) A
  exact ⟨_, fun _ => fin.mem_toFinset, by linarith⟩

/-- `a` is inside `h`, and touches the last `i` of its sides, counting from `d`. -/
abbrev Touches (i : ℕ) (d : Fin 4) (h a : Bounds) : Prop := ∀ j : Fin 4, a (d + j) ≤ h (d + j) ∧ (4 ≤ j + i → a (d + j) = h (d + j))

theorem cWithin_eq (F : Facts) (hf : f < 3) {S : Finset Bounds} (hS : ∀ a, a ∈ S ↔ atom f A a ≠ 0) (ok : rank h < 11) (d : Fin 4) :
    atBox (cWithin f) A h d = ∑ a ∈ S, if ∀ j, a j ≤ h j then atom f A a else 0 := by
  let T (i d h) := ∑ a ∈ S, if Touches i d h a then atom f A a else 0
  have step (i d h) (hi : i < 4) : T i d h = T i d (cut h d 1) + T (i + 1) (d + 1) h := by
    refine (sum_congr rfl fun a _ => ?_).trans sum_add_distrib
    --> a : Bounds;  x✝ : a ∈ S
    --> ⊢ (if Touches i d h a then atom f A a else 0) = (if Touches i d (cut h d 1) a then atom f A a else 0) + if Touches (i + 1) (d + 1) h a then atom f A a else 0
    simp [Touches, Fin.forall_fin_succ, cut, add_assoc d]
    clear * - hi
    interval_cases i <;> simp <;> grind
  have last (d h) : T 4 d h = atom f A h := by
    have this (a) : Touches 4 d h a ↔ a = h := ⟨fun t => funext fun j => by simpa using (t (j - d)).2, fun e => by simp [e, Touches]⟩
    simp +contextual [T, this, hS]
  have I (n) : ∀ h d, long h d + long h (d + 1) < n → rank h < 11 → ∀ i < 4, cInside (flank A h d) i f = T i d (cut h d 1) := by
    induction n with
    --> ⊢ ∀ (h : Bounds) (d : Fin 4), long h d + long h (d + 1) < 0 → …
    | zero => simp
    | succ n ih => ?_
    --> ih : ∀ (h : Bounds) (d : Fin 4), long h d + long h (d + 1) < n → rank h < 11 → ∀ i < 4, cInside (flank A h d) i f = T i d (cut h d 1)
    --> ⊢ ∀ (h : Bounds) (d : Fin 4), long h d + long h (d + 1) < n + 1 → …
    intro h d lt ok i hi
    --> ok✝ : rank h✝ < 11;  lt : long h d + long h (d + 1) < n + 1;  i : ℕ;  hi : i < 4
    have l := @long_cut h d 1
    --> l : long (cut h d 1) d = long h d - 1 ∧ long (cut h d 1) (d + 1) = long h (d + 1)
    rw [rank_lt d] at ok
    --> ok : 0 < long h d ∧ long h d < 8 ∧ 0 < long h (d + 1) ∧ long h (d + 1) < 8 ∧ long h d + long h (d + 1) < 11
    rw [flank]
    --> ⊢ cInside (node A (cut h d 1) d) i f = T i d (cut h d 1)
    generalize cut h d 1 = b at l
    --> b : Bounds;  l : long b d = long h d - 1 ∧ long b (d + 1) = long h (d + 1)
    --> ⊢ cInside (node A b d) i f = T i d b
    by_cases c : rank b < 10
    --> c : rank b < 10
    · have this (j i hi) := ((checked F (by omega) A j).2.2 c f hf i hi).trans (congrArg (· + _) (ih b j (by
        --> hi✝ : i✝ < 4;  j : Fin 4  ⊢ long b j + long b (j + 1) < n
        clear * - l lt ok
        by_cases e : j.1 % 2 = d.1 % 2 <;> [rw [long_congr b j d, long_congr b (j + 1) (d + 1)]; rw [long_congr b j (d + 1), long_congr b (j + 1) d]] <;> omega) (by omega) i hi))
      --> this : ∀ (j : Fin 4), ∀ i < 4, cInside (node A b j) i f = T i j (cut b j 1) + if i < 3 then cInside (node A b (j + 1)) (i + 1) f else atom f A b
      interval_cases i <;> simp [this, step _ _ b, last]
    --> c : ¬rank b < 10
    rw [node, if_neg c, show T i d b = 0 from sum_eq_zero fun a _ => ite_eq_right_iff.2 fun t => ?_]
    --> ⊢ cInside 0 i f = 0
    · simp [cInside_def, F.cCases.2.2.1 i hi]
    --> a : Bounds;  x✝ : a ∈ S;  t : Touches i d b a  ⊢ atom f A a = 0
    rw [atom, plain, if_neg fun r => ?_]
    --> r : rank a < 10  ⊢ False
    have : long a d ≤ long b d := Int.toNat_le_toNat (by linarith only [(t 2).1, (add_zero d ▸ t 0).1])
    rw [rank_lt d] at r c
    --> c : ¬(0 < long b d ∧ long b d < 8 ∧ 0 < long b (d + 1) ∧ long b (d + 1) < 8 ∧ long b d + long b (d + 1) < 10)
    --> r : 0 < long a d ∧ long a d < 8 ∧ 0 < long a (d + 1) ∧ long a (d + 1) < 8 ∧ long a d + long a (d + 1) < 10
    omega
  replace I (d) := I _ h d (lt_add_one _) ok
  --> I : ∀ (d : Fin 4), ∀ i < 4, cInside (flank A h d) i f = T i d (cut h d 1)
  trans T 0 d h
  --> ⊢ atBox (cWithin f) A h d = T 0 d h
  · simp [atBox, cWithin_def, I, cPlain_eq ok, step _ _ h, last, atom, add_assoc]
  --> ⊢ T 0 d h = ∑ a ∈ S, if ∀ (j : Fin 4), a j ≤ h j then atom f A a else 0
  · exact sum_congr rfl fun a _ => if_congr ⟨fun t j => by simpa using (t (j - d)).1, fun t j => ⟨t _, by omega⟩⟩ rfl rfl

theorem kappa_eq (F : Facts) (ok : rank h < 11) (d : Fin 4) : cKappa (shape h d) = cTimes (long h 0) (long h 1) + 8 := by
  rw [cTimes_def, ← rank, if_pos ok, sub_add_cancel, shape]
  --> ⊢ ↑(cKappa (16 * long h d + long h (d + 1))) = ↑(cKappa (16 * long h 0 + long h 1))
  by_cases c : d.1 % 2 = 0
  --> c : ↑d % 2 = 0
  · rw [long_congr h d 0, long_congr h (d + 1) 1]
  --> c : ¬↑d % 2 = 0
  · rw [long_congr h d 1, long_congr h (d + 1) 0, (of_ite ((cShaped_def ..).symm.trans (shaped F ok))).2.2.1]

/-- A pair of boxes is counted at most once. -/
theorem counted (F : Facts) (m : Bounds) (pos : 0 < long m 0 ∧ 0 < long m 1) :
    ∃ T ≤ 1, HasSum (fun h : Bounds => if ∀ j, m j ≤ h j then cTimes (long h 0) (long h 1) else 0) T := by
  refine ⟨_, ?_, hasSum_sum_of_ne_finset_zero (s := (range 4096).image fun e j => m j + cExt e j) fun h c => ite_eq_right_iff.2 fun le => ?_⟩
  --> ⊢ (∑ b ∈ image (fun e j => m j + ↑(cExt e ↑j)) (range 4096), if ∀ (j : Fin 4), m j ≤ b j then cTimes (long b 0) (long b 1) else 0) ≤ 1
  · rw [sum_image fun a ha b hb e => by simp [funext_iff, Fin.forall_fin_succ, cExt_def] at ha hb e; /-> a b : ℕ;  ha : a < 4096;  hb : b < 4096;  e : ↑a % 8 = ↑b % 8 ∧ ↑a / 8 % 8 = ↑b / 8 % 8 ∧ ↑a / 64 % 8 = ↑b / 64 % 8 ∧ ↑a / 512 % 8 = ↑b / 512 % 8  ⊢ a = b -/ omega]
    --> ⊢ (∑ x ∈ range 4096, if ∀ (j : Fin 4), m j ≤ (fun j => m j + ↑(cExt x ↑j)) j then cTimes (long (fun j => m j + ↑(cExt x ↑j)) 0) (long (fun j => m j + ↑(cExt x ↑j)) 1) else 0) ≤ 1
    trans ∑ e ∈ range 4096, cTimes (long m 0 + cLong e 0 - 1) (long m 1 + cLong e 1 - 1)
    --> ⊢ … ≤ ∑ e ∈ range 4096, cTimes (long m 0 + cLong e 0 - 1) (long m 1 + cLong e 1 - 1)
    · refine sum_le_sum fun e _ => ((if_pos (by simp)).trans (congrArg₂ _ ?_ ?_)).le <;> simp [long, cLong_def] at pos ⊢ <;> omega
    --> ⊢ ∑ e ∈ range 4096, cTimes (long m 0 + cLong e 0 - 1) (long m 1 + cLong e 1 - 1) ≤ 1
    by_cases c : rank m < 11
    --> c : rank m < 11
    · exact (of_ite ((cShaped_def ..).symm.trans (shaped F c))).2.2.2
    --> c : ¬rank m < 11
    refine (sum_eq_zero fun e _ => (cTimes_def ..).trans (if_neg ?_)).trans_le zero_le_one
    --> e : ℕ;  x✝ : e ∈ range 4096  ⊢ ¬cRank (long m 0 + cLong e 0 - 1) (long m 1 + cLong e 1 - 1) < 11
    simp only [rank, cRank_lt le_rfl, cLong_def] at c ⊢
    --> c : ¬(0 < long m 0 ∧ long m 0 < 8 ∧ 0 < long m 1 ∧ long m 1 < 8 ∧ long m 0 + long m 1 < 11)
    --> ⊢ ¬(0 < long m 0 + (cExt e 0 + cExt e (0 + 2) + 1) - 1 ∧ long m 0 + (cExt e 0 + cExt e (0 + 2) + 1) - 1 < 8 ∧ 0 < long m 1 + (cExt e 1 + cExt e (1 + 2) + 1) - 1 ∧ long m 1 + (cExt e 1 + cExt e (1 + 2) + 1) - 1 < 8 ∧ long m 0 + (cExt e 0 + cExt e (0 + 2) + 1) - 1 + (long m 1 + (cExt e 1 + cExt e (1 + 2) + 1) - 1) < 11)
    omega
  --> h : Fin 4 → ℤ;  c : h ∉ image (fun e j => m j + ↑(cExt e ↑j)) (range 4096)
  --> le : ∀ (j : Fin 4), m j ≤ h j  ⊢ cTimes (long h 0) (long h 1) = 0
  choose x e using fun j => Int.le.dest (le j)
  --> x : Fin 4 → ℕ;  e : ∀ (j : Fin 4), m j + ↑(x j) = h j
  refine (cTimes_def ..).trans (if_neg fun ok => c (mem_image.2 ⟨x 0 + 8 * x 1 + 64 * x 2 + 512 * x 3, ?_⟩))
  --> ok : cRank (long h 0) (long h 1) < 11
  --> ⊢ x 0 + 8 * x 1 + 64 * x 2 + 512 * x 3 ∈ range 4096 ∧ (fun j => m j + ↑(cExt (x 0 + 8 * x 1 + 64 * x 2 + 512 * x 3) ↑j)) = h
  have : x 0 < 8 ∧ x 1 < 8 ∧ x 2 < 8 ∧ x 3 < 8 := by simp only [cRank_lt le_rfl, long, ← e, Fin.reduceAdd] at pos ok; /-> pos : 0 < (m 0 + m 2 + 1).toNat ∧ 0 < (m 1 + m 3 + 1).toNat;  ok : 0 < (m 0 + ↑(x 0) + (m 2 + ↑(x 2)) + 1).toNat ∧ (m 0 + ↑(x 0) + (m 2 + ↑(x 2)) + 1).toNat < 8 ∧ 0 < (m 1 + ↑(x 1) + (m 3 + ↑(x 3)) + 1).toNat ∧ (m 1 + ↑(x 1) + (m 3 + ↑(x 3)) + 1).toNat < 8 ∧ (m 0 + ↑(x 0) + (m 2 + ↑(x 2)) + 1).toNat + (m 1 + ↑(x 1) + (m 3 + ↑(x 3)) + 1).toNat < 11 -/ omega
  simp [← e, funext_iff, Fin.forall_fin_succ, cExt_def]
  --> ⊢ … < 4096 ∧ (↑(x 0) + 8 * ↑(x 1) + 64 * ↑(x 2) + 512 * ↑(x 3)) % 8 = ↑(x 0) ∧ (↑(x 0) + 8 * ↑(x 1) + 64 * ↑(x 2) + 512 * ↑(x 3)) / 8 % 8 = ↑(x 1) ∧ (↑(x 0) + 8 * ↑(x 1) + 64 * ↑(x 2) + 512 * ↑(x 3)) / 64 % 8 = ↑(x 2) ∧ (↑(x 0) + 8 * ↑(x 1) + 64 * ↑(x 2) + 512 * ↑(x 3)) / 512 % 8 = ↑(x 3)
  clear * - this
  omega

/-- `T` is at most the sum of `C` over the boxes, however each is turned. -/
def Above (C : Bounds → Fin 4 → ℝ) (T : ℝ) : Prop := ∃ φ S, HasSum φ S ∧ T ≤ S ∧ ∀ h d, φ h ≤ if rank h < 11 then C h d else 0

theorem above_product (F : Facts) (lo : ¬i < 8) (hi : i < 13) (A : Finset Site) :
    Above (fun h d => atBox (cContent i) A h d - 68719476736) (-65536 * (total (cColumn (i - 10)) A * total (cColumn (min (i - 8) 2)) A)) := by
  obtain ⟨S, hS, a⟩ := atoms F (f := i - 10) (by omega) A
  --> S : Finset Bounds;  hS : ∀ (a : Bounds), a ∈ S ↔ atom (i - 10) A a ≠ 0
  --> a : ↑(∑ a ∈ S, atom (i - 10) A a) ≤ 1024 * total (cColumn (i - 10)) A
  obtain ⟨R, hR, b⟩ := atoms F (f := min (i - 8) 2) (by omega) A
  --> R : Finset Bounds;  hR : ∀ (a : Bounds), a ∈ R ↔ atom (min (i - 8) 2) A a ≠ 0
  --> b : ↑(∑ a ∈ R, atom (min (i - 8) 2) A a) ≤ 1024 * total (cColumn (min (i - 8) 2)) A
  choose! T le H using fun (a) (ha : a ∈ S) b => counted F (a ⊔ b) (by
    --> a : Bounds;  ha : a ∈ S;  b : Bounds  ⊢ 0 < long (a ⊔ b) 0 ∧ 0 < long (a ⊔ b) 1
    have : rank a < 10 := by_contra fun c => (hS a).1 ha (by simp [atom, plain, c])
    simp only [rank_lt (n := 10) 0, long, Pi.sup_apply, Fin.reduceAdd] at this ⊢
    --> this : 0 < (a 0 + a 2 + 1).toNat ∧ (a 0 + a 2 + 1).toNat < 8 ∧ 0 < (a 1 + a 3 + 1).toNat ∧ (a 1 + a 3 + 1).toNat < 8 ∧ (a 0 + a 2 + 1).toNat + (a 1 + a 3 + 1).toNat < 10
    --> ⊢ 0 < (max (a 0) (b 0) + max (a 2) (b 2) + 1).toNat ∧ 0 < (max (a 1) (b 1) + max (a 3) (b 3) + 1).toNat
    omega)
  --> T : Bounds → Bounds → ℝ;  le : ∀ a ∈ S, ∀ (b : Bounds), T a b ≤ 1
  --> H : ∀ a ∈ S, ∀ (b : Bounds), HasSum (fun h => if ∀ (j : Fin 4), (a ⊔ b) j ≤ h j then cTimes (long h 0) (long h 1) else 0) (T a b)
  refine ⟨_, _, .mul_left (-1 / 16) (hasSum_sum fun a ha => hasSum_sum (s := R) fun b _ => (H a ha b).mul_left ((atom (i - 10) A a : ℝ) * atom (min (i - 8) 2) A b)), ?_, fun h d => ?_⟩
  --> ⊢ -65536 * … ≤ -1 / 16 * ∑ i_1 ∈ S, ∑ i_2 ∈ R, ↑(atom (i - 10) A i_1) * ↑(atom (min (i - 8) 2) A i_2) * T i_1 i_2
  · have c := mul_le_mul a b (Nat.cast_nonneg _) ((Nat.cast_nonneg _).trans a)
    --> c : ↑(∑ a ∈ S, atom (i - 10) A a) * ↑(∑ a ∈ R, atom (min (i - 8) 2) A a) ≤ 1024 * total (cColumn (i - 10)) A * (1024 * total (cColumn (min (i - 8) 2)) A)
    rw [Nat.cast_sum, Nat.cast_sum, sum_mul_sum] at c
    --> c : ∑ i_1 ∈ S, ∑ j ∈ R, ↑(atom (i - 10) A i_1) * ↑(atom (min (i - 8) 2) A j) ≤ …
    linear_combination (sum_le_sum fun a ha => sum_le_sum fun b _ => mul_le_of_le_one_right (by positivity) (le a ha b)).trans c / 16
  --> h : Bounds;  d : Fin 4
  --> ⊢ (-1 / 16 * ∑ i_1 ∈ S, ∑ i_2 ∈ R, ↑(atom (i - 10) A i_1) * ↑(atom (min (i - 8) 2) A i_2) * if ∀ (j : Fin 4), (i_1 ⊔ i_2) j ≤ h j then cTimes (long h 0) (long h 1) else 0) ≤ if rank h < 11 then … h d else 0
  split_ifs with ok
  --> ok : rank h < 11
  --> ⊢ (-1 / 16 * ∑ i_1 ∈ S, ∑ i_2 ∈ R, ↑(atom (i - 10) A i_1) * ↑(atom (min (i - 8) 2) A i_2) * if ∀ (j : Fin 4), (i_1 ⊔ i_2) j ≤ h j then cTimes (long h 0) (long h 1) else 0) ≤ (fun h d => ↑(atBox (cContent i) A h d) - 68719476736) h d
  · have a := cWithin_eq F (by omega) hS ok d
    --> a : atBox (cWithin (i - 10)) A h d = ∑ a ∈ S, if ∀ (j : Fin 4), a j ≤ h j then atom (i - 10) A a else 0
    have b := cWithin_eq F (by omega) hR ok d
    --> b : atBox (cWithin (min (i - 8) 2)) A h d = ∑ a ∈ R, if ∀ (j : Fin 4), a j ≤ h j then atom (min (i - 8) 2) A a else 0
    rw [atBox] at a b
    --> a : cWithin (i - 10) (shape h d) (flank A h d) (flank A h (d + 1)) (flank A h (d + 2)) (flank A h (d + 3)) (node A h d) (node A h (d + 1)) (node A h (d + 2)) (node A h (d + 3)) = …
    --> b : cWithin (min (i - 8) 2) (shape h d) (flank A h d) (flank A h (d + 1)) (flank A h (d + 2)) (flank A h (d + 3)) (node A h d) (node A h (d + 1)) (node A h (d + 2)) (node A h (d + 3)) = …
    have up (P : ℕ) : -1 / 16 * (P * cTimes (long h 0) (long h 1)) ≤ ((1099511627776 + 8 * P - cKappa (shape h d) * P + 15) / 16 : ℕ) - 68719476736 := by
      generalize e : (_ + 15) / 16 = q
      --> q : ℕ;  e : (1099511627776 + 8 * P - cKappa (shape h d) * P + 15) / 16 = q
      --> ⊢ -1 / 16 * (↑P * cTimes (long h 0) (long h 1)) ≤ ↑q - 68719476736
      replace e : 1099511627776 + 8 * P ≤ 16 * q + cKappa (shape h d) * P := by clear * - e; omega
      rify [kappa_eq F ok] at e
      --> e : 1099511627776 + 8 * ↑P ≤ 16 * ↑q + (cTimes (long h 0) (long h 1) + 8) * ↑P
      linear_combination e / 16
    simp only [atBox, cContent_def, cWeighed_def, if_neg lo, if_pos hi, a, b]
    --> ⊢ … ≤ ↑((1099511627776 + 8 * ((∑ a ∈ S, if ∀ (j : Fin 4), a j ≤ h j then atom (i - 10) A a else 0) * ∑ a ∈ R, if ∀ (j : Fin 4), a j ≤ h j then atom (min (i - 8) 2) A a else 0) - cKappa (shape h d) * ((∑ a ∈ S, if ∀ (j : Fin 4), a j ≤ h j then atom (i - 10) A a else 0) * ∑ a ∈ R, if ∀ (j : Fin 4), a j ≤ h j then atom (min (i - 8) 2) A a else 0) + 15) / 16) - 68719476736
    refine le_of_eq_of_le (congrArg _ ?_) (up _)
    --> ⊢ (∑ i_1 ∈ S, …) = ↑… * cTimes (long h 0) (long h 1)
    rw [sum_mul_sum]
    --> ⊢ … = ↑(∑ i_1 ∈ S, ∑ j ∈ R, (if ∀ (j : Fin 4), i_1 j ≤ h j then atom (i - 10) A i_1 else 0) * if ∀ (j_1 : Fin 4), j j_1 ≤ h j_1 then atom (min (i - 8) 2) A j else 0) * cTimes (long h 0) (long h 1)
    simp only [Nat.cast_sum, sum_mul, Pi.sup_apply, sup_le_iff, forall_and, ite_zero_mul_ite_zero]
    --> ⊢ (∑ x ∈ S, ∑ x_1 ∈ R, ↑(atom (i - 10) A x) * ↑(atom (min (i - 8) 2) A x_1) * if (∀ (x_2 : Fin 4), x x_2 ≤ h x_2) ∧ ∀ (x : Fin 4), x_1 x ≤ h x then cTimes (long h 0) (long h 1) else 0) = ∑ x ∈ S, ∑ i_1 ∈ R, ↑(if (∀ (j : Fin 4), x j ≤ h j) ∧ ∀ (j : Fin 4), i_1 j ≤ h j then atom (i - 10) A x * atom (min (i - 8) 2) A i_1 else 0) * cTimes (long h 0) (long h 1)
    simp
  --> ok : ¬rank h < 11
  --> ⊢ (-1 / 16 * ∑ i_1 ∈ S, ∑ i_2 ∈ R, ↑(atom (i - 10) A i_1) * ↑(atom (min (i - 8) 2) A i_2) * if ∀ (j : Fin 4), (i_1 ⊔ i_2) j ≤ h j then cTimes (long h 0) (long h 1) else 0) ≤ 0
  · simp [cTimes_def, ← rank.eq_1, ok]

end CP.Cert

end

section -- Gen.Lower.Cert_Peaks


/-! The closures' units, as the peaks see them. -/

namespace CP.Cert
open Problem Finset Numerics
open CP.Local (chi chi_lt)

variable {A : Finset Site} {h : Bounds} {d : Fin 4} {c j r t u v : ℕ}

def home (i : ℕ) : ℕ := if i < 20 then i % 2 * (i % 4 / 2 + 1) else min (i % 4) 2

noncomputable def gated (c v t : ℕ) (q : ℕ → ℕ) (f u : ℕ) : ℝ :=
  if (cIndex (cArg (cFrom 3 + (16 * t + u))) (q (u / 10 * 2)) + v) % 2 = 1 then unit c (fun i => cField (cForm c (44 * t + i)) (q (home i))) f u else 0

theorem cGates_eq {p : ℕ} (hp : p < 1048576) (hv : v < 2) (hu : u < 16) :
    cGates ((1048576 * t + p) * 2 + v) / 2 ^ u % 2 = (cIndex (cArg (cFrom 3 + (16 * t + u))) p + v) % 2 := by
  generalize e : _ * 2 + v = i
  --> i : ℕ;  e : (1048576 * t + p) * 2 + v = i
  --> ⊢ cGates i / 2 ^ u % 2 = (cIndex (cArg (cFrom 3 + (16 * t + u))) p + v) % 2
  rw [cGates_def, Board.bit_sum (fun _ => Nat.mod_lt _ two_pos) hu, show i / 2097152 = t by omega, show i / 2 % 1048576 = p by omega]
  --> ⊢ (cIndex (cArg (cFrom 3 + (16 * t + u))) p + i) % 2 = (cIndex (cArg (cFrom 3 + (16 * t + u))) p + v) % 2
  omega

theorem le_cSquare (C S T : ℕ) : 2 ^ 52 * penalty C ((S - T) / 67108864) ≤ cSquare C S T := by
  have up (x : ℕ) : (x / 2048 : ℝ) ≤ ((x + 2047) / 2048 : ℕ) := (div_le_iff₀ (by simp)).2 (by norm_cast; /-> x : ℕ  ⊢ x ≤ (x + 2047) / 2048 * 2048 -/ omega)
  simp only [cSquare_def, penalty, div_lt_iff₀ (c := (67108864 : ℝ)) (by simp), zero_mul, sub_neg, Nat.cast_lt, ← sq, Nat.cast_pow]
  --> ⊢ 2 ^ 52 * (↑(cScale C (if S < T then 1 else 0)) / 2048 * ((↑S - ↑T) / 67108864)) ^ 2 ≤ ↑((cScale C 0 * (max S T - T) + cScale C 1 * (max S T - S) + 2047) / 2048) ^ 2
  grw [← up]
  --> ⊢ … ≤ (↑(cScale C 0 * (max S T - T) + cScale C 1 * (max S T - S)) / 2048) ^ 2
  refine le_of_eq ?_
  --> ⊢ 2 ^ 52 * (↑(cScale C (if S < T then 1 else 0)) / 2048 * ((↑S - ↑T) / 67108864)) ^ 2 = (↑(cScale C 0 * (max S T - T) + cScale C 1 * (max S T - S)) / 2048) ^ 2
  split_ifs with c <;> [simp [c.le]; simp [not_lt.1 c]] <;> ring

theorem le_rec {step : ℕ → ℕ → ℕ} {x : ℕ → ℝ} (t n : ℕ) (h : ∀ u < n, ∀ t : ℕ, t + x u ≤ step u t) : t + ∑ u ∈ range n, x u ≤ (n.fold (fun u _ => step u) t : ℕ) := by
  induction n with
  --> h : ∀ u < 0, ∀ (t : ℕ), ↑t + x u ≤ ↑(step u t)
  --> ⊢ ↑t + ∑ u ∈ range 0, x u ≤ ↑(Nat.fold 0 (fun u x => step u) t)
  | zero => simp
  --> ih : (∀ u < n, ∀ (t : ℕ), ↑t + x u ≤ ↑(step u t)) → ↑t + ∑ u ∈ range n, x u ≤ ↑(n.fold (fun u x => step u) t)
  --> h : ∀ u < n + 1, ∀ (t : ℕ), ↑t + x u ≤ ↑(step u t)
  --> ⊢ ↑t + ∑ u ∈ range (n + 1), x u ≤ ↑((n + 1).fold (fun u x => step u) t)
  | succ n ih => grw [sum_range_succ, ← add_assoc, ih fun u hu => h u (by omega), h n (by omega), Nat.fold_succ]

theorem le_cProduct {G a w x y : ℕ → ℕ} (h : ∀ u < 10, cRecord (a u) % 4294967296 = x u ∧ cRecord (w u) / 4294967296 = y u)
    (le : ∀ u < 10, |(x u - 2147483648 : ℤ)| ≤ 1073741824 ∧ |(y u - 2147483648 : ℤ)| ≤ 1073741824) :
    2 ^ 60 + ∑ u ∈ range 10, (if G u % 2 = 1 then (x u - 2147483648) * (y u - 2147483648) else 0 : ℤ) ≤ Nat.fold 10 (fun u _ t => cProduct (G u) t (a u) (w u)) (2 ^ 60) := by
  let S (n) : ℤ := 2 ^ 60 + ∑ u ∈ range n, (if G u % 2 = 1 then (x u - 2147483648) * (y u - 2147483648) else 0 : ℤ)
  suffices ∀ n ≤ 10, Nat.fold n (fun u _ t => cProduct (G u) t (a u) (w u)) (2 ^ 60) = word (S n) ∧ S n ≤ (n + 1) * 1152921504606846976 by
    --> this : ∀ n ≤ 10, n.fold (fun u x t => cProduct (G u) t (a u) (w u)) (2 ^ 60) = word (S n) ∧ S n ≤ (↑n + 1) * 1152921504606846976
    obtain ⟨e, le⟩ := this 10 le_rfl
    --> e : Nat.fold 10 (fun u x t => cProduct (G u) t (a u) (w u)) (2 ^ 60) = word (S 10)
    --> le : S 10 ≤ (↑10 + 1) * 1152921504606846976
    rw [e, cast_word]
    --> ⊢ … ≤ S 10 % 18446744073709551616
    change S 10 ≤ _
    --> ⊢ S 10 ≤ S 10 % 18446744073709551616
    omega
  --> ⊢ ∀ n ≤ 10, n.fold … (2 ^ 60) = word (S n) ∧ S n ≤ (↑n + 1) * 1152921504606846976
  intro n hn
  --> n : ℕ;  hn : n ≤ 10
  induction n with
  --> hn : 0 ≤ 10  ⊢ Nat.fold 0 … (2 ^ 60) = word (S 0) ∧ S 0 ≤ (↑0 + 1) * 1152921504606846976
  | zero => exact ⟨eq_word _ _ (by simp [S]), by simp [S]⟩
  | succ n ih =>
    --> ih : n ≤ 10 → n.fold (fun u x t => cProduct (G u) t (a u) (w u)) (2 ^ 60) = word (S n) ∧ S n ≤ (↑n + 1) * 1152921504606846976
    --> hn : n + 1 ≤ 10
    --> ⊢ (n + 1).fold … (2 ^ 60) = word (S (n + 1)) ∧ S (n + 1) ≤ (↑(n + 1) + 1) * 1152921504606846976
    obtain ⟨e, ih⟩ := ih (by omega)
    --> e : n.fold (fun u x t => cProduct (G u) t (a u) (w u)) (2 ^ 60) = word (S n)
    --> ih : S n ≤ (↑n + 1) * 1152921504606846976
    replace le := le n hn
    --> le : |↑(x n) - 2147483648| ≤ 1073741824 ∧ |↑(y n) - 2147483648| ≤ 1073741824
    have := le_of_abs_le (abs_times le.1 le.2)
    --> this : (↑(x n) - 2147483648) * (↑(y n) - 2147483648) ≤ 1073741824 * 1073741824
    simp only [abs_le] at le
    --> le : (-1073741824 ≤ ↑(x n) - 2147483648 ∧ ↑(x n) - 2147483648 ≤ 1073741824) ∧ -1073741824 ≤ ↑(y n) - 2147483648 ∧ ↑(y n) - 2147483648 ≤ 1073741824
    rw [Nat.fold_succ, e, cProduct_def, (h n hn).1, (h n hn).2, wsub_word, wsub_word, show S (n + 1) = S n + _ by simp only [S]; /-> ⊢ (2 ^ 60 + ∑ u ∈ range (n + 1), if G u % 2 = 1 then (↑(x u) - 2147483648) * (↑(y u) - 2147483648) else 0) = (2 ^ 60 + ∑ u ∈ range n, if G u % 2 = 1 then (↑(x u) - 2147483648) * (↑(y u) - 2147483648) else 0) + ?m.398 -/ rw [sum_range_succ, add_assoc]]
    --> ⊢ (if G n % 2 = 1 then wadd (word (S n)) (wmul (word (↑(x n) - ↑2147483648)) (word (↑(y n) - ↑2147483648))) else word (S n)) = word (S n + if G n % 2 = 1 then (↑(x n) - 2147483648) * (↑(y n) - 2147483648) else 0) ∧ (S n + if G n % 2 = 1 then (↑(x n) - 2147483648) * (↑(y n) - 2147483648) else 0) ≤ …
    split_ifs <;> exact ⟨by simp [word_ops], by omega⟩

theorem le_cUnits (F : Facts) {q : ℕ → ℕ} (hq : ∀ k, q k < 1048576 ∧ 1048576 * t + q k < 2359296) (hc : c < 4) (hv : v < 2) (e : ℕ) :
    2 ^ 52 * ∑ u ∈ range 16, gated c v t q ((cField (cForm c (44 * t + 18)) (q 0) / 67108864 - 32) * e) u + 2 ^ 60
      ≤ cUnits (2 * c + v) (1048576 * t + q 0) (1048576 * t + q 1) (1048576 * t + q 2) e := by
  generalize ef : (_ - 32) * e = f
  --> f : ℕ;  ef : (cField (cForm c (44 * t + 18)) (q 0) / 67108864 - 32) * e = f
  --> ⊢ 2 ^ 52 * ∑ u ∈ range 16, gated c v t q f u + 2 ^ 60 ≤ …
  let R (i) := cField (cForm c (44 * t + i)) (q (home i))
  let G (u) := cGates ((1048576 * t + q (u / 10 * 2)) * 2 + v) / 2 ^ u
  let a (k) := cAddress c (1048576 * t + q k)
  let T (u s) := if u < 9 then s else if u < 10 then if G u % 2 = 1 then if c = 0 then s - 2 ^ 24 * f else s + 2 ^ 24 * f else s
    else cPenalty (G u) s (a 0 + (2 * u - 10)) (a 1 + (2 * u - 10)) (a 2 + (2 * u - 9)) (6442450944 + 13 / u * f)
  have E (k i j) (h : i < 22 ∧ home j = k) : (2 * i = j → cRecord (a k + i) % 4294967296 = R j) ∧ (2 * i + 1 = j → cRecord (a k + i) / 4294967296 = R j) := by
    simp +contextual only [a, R, cRecord_eq (hq k) hc h.1, h.2, implies_true, and_self]
  have P := le_cProduct (G := G) (a := (a 0 + ·)) (w := fun u => a (u % 2 + 1) + u) (x := fun u => R (2 * u)) (y := fun u => R (2 * u + 1))
    (fun u hu => ⟨(E _ _ _ (by revert u; decide)).1 rfl, (E _ _ _ (by revert u; decide)).2 rfl⟩) fun u hu => ⟨cField_le F (hq _) hc (by omega), cField_le F (hq _) hc (by omega)⟩
  --> P : (2 ^ 60 + ∑ u ∈ range 10, if G u % 2 = 1 then (↑(R (2 * u)) - 2147483648) * (↑(R (2 * u + 1)) - 2147483648) else 0) ≤ ↑(Nat.fold 10 (fun u x t => cProduct (G u) t (a 0 + u) (a (u % 2 + 1) + u)) (2 ^ 60))
  generalize es : Nat.fold 10 _ (2 ^ 60) = s at P
  --> s : ℕ;  es : Nat.fold 10 (fun u x t => cProduct (G u) t (a 0 + u) (a (u % 2 + 1) + u)) (2 ^ 60) = s
  --> P : (2 ^ 60 + ∑ u ∈ range 10, if G u % 2 = 1 then (↑(R (2 * u)) - 2147483648) * (↑(R (2 * u + 1)) - 2147483648) else 0) ≤ ↑s
  replace P := (Int.cast_le (R := ℝ)).2 P
  --> P : ↑(2 ^ 60 + ∑ u ∈ range 10, if G u % 2 = 1 then (↑(R (2 * u)) - 2147483648) * (↑(R (2 * u + 1)) - 2147483648) else 0) ≤ ↑↑s
  push_cast at P
  --> P : (1152921504606846976 + ∑ x ∈ range 10, if G x % 2 = 1 then (↑(R (2 * x)) - 2147483648) * (↑(R (2 * x + 1)) - 2147483648) else 0) ≤ ↑s
  refine le_trans ?_ ((le_rec (step := T) (x := fun u => 2 ^ 52 * gated c v t q f u
    - if u < 10 then if G u % 2 = 1 then (R (2 * u) - 2147483648) * (R (2 * u + 1) - 2147483648 : ℝ) else 0 else 0) s 16 fun u hu t => ?_).trans_eq (congrArg _ ?_))
  --> ⊢ … ≤ ↑s + ∑ u ∈ range 16, (2 ^ 52 * gated c v t q f u - if u < 10 then if G u % 2 = 1 then (↑(R (2 * u)) - 2147483648) * (↑(R (2 * u + 1)) - 2147483648) else 0 else 0)
  · rw [sum_sub_distrib, ← mul_sum, ← sum_filter, show {u ∈ range 16 | u < 10} = range 10 from rfl]
    --> ⊢ … ≤ ↑s + (2 ^ 52 * ∑ i ∈ range 16, gated c v t q f i - ∑ a ∈ range 10, if G a % 2 = 1 then (↑(R (2 * a)) - 2147483648) * (↑(R (2 * a + 1)) - 2147483648) else 0)
    linear_combination P
  --> hq : ∀ (k : ℕ), q k < 1048576 ∧ 1048576 * t✝ + q k < 2359296
  --> ef : (cField (cForm c (44 * t✝ + 18)) (q 0) / 67108864 - 32) * e = f;  u : ℕ;  hu : u < 16
  --> ⊢ ↑t + (2 ^ 52 * gated c v t✝ q f u - if u < 10 then if G u % 2 = 1 then (↑(R (2 * u)) - 2147483648) * (↑(R (2 * u + 1)) - 2147483648) else 0 else 0) ≤ ↑(T u t)
  · have Q (h : ¬u < 10) := And.intro (And.intro ((E 0 (2 * u - 10) (4 * u - 20) (by revert u; decide)).1 (by omega)) ((E 1 (2 * u - 10) (4 * u - 19) (by revert u; decide)).2 (by omega)))
      (And.intro ((E 2 (2 * u - 9) (4 * u - 18) (by revert u; decide)).1 (by omega)) ((E 2 (2 * u - 9) (4 * u - 17) (by revert u; decide)).2 (by omega)))
    --> Q : ¬u < 10 → (cRecord (a 0 + (2 * u - 10)) % 4294967296 = R (4 * u - 20) ∧ cRecord (a 1 + (2 * u - 10)) / 4294967296 = R (4 * u - 19)) ∧ cRecord (a 2 + (2 * u - 9)) % 4294967296 = R (4 * u - 18) ∧ cRecord (a 2 + (2 * u - 9)) / 4294967296 = R (4 * u - 17)
    obtain h | h | h : u < 10 ∧ u < 9 ∧ u / 9 = 0 ∨ u < 10 ∧ ¬u < 9 ∧ u / 9 = 1 ∨ ¬u < 10 ∧ ¬u < 9 := by clear * -; omega
    all_goals
      simp only [h, not_false_eq_true, Q, if_true, if_false, gated, unit, T, G, R, cPenalty_def, cGates_eq (hq _).1 hv hu, cSign_def,
        show min c 1 = if c = 0 then 0 else 1 by clear * -; split_ifs <;> omega]
      generalize 13 / u = b
      split_ifs <;> (try simp only [Nat.cast_add]) <;> (try grw [← le_cast_sub]) <;> (try grw [← le_cSquare]) <;> push_cast <;> exact le_of_eq (by ring_nf)
  --> ⊢ Nat.fold 16 (fun u x => T u) s = cUnits (2 * c + v) (1048576 * t + q 0) (1048576 * t + q 1) (1048576 * t + q 2) e
  have e : (2 * c + v) / 2 = c ∧ (2 * c + v) % 2 = v ∧ (2 * c + v < 2 ↔ c = 0) := by clear * - hv; omega
  --> ⊢ Nat.fold 16 (fun u x => T u) s = cUnits (2 * c + v) (1048576 * t + q 0) (1048576 * t + q 1) (1048576 * t + q 2) e✝
  have m (k) := Nat.mod_eq_of_lt (b := 4194304) ((hq k).2.trans (by simp))
  --> m : ∀ (k : ℕ), (1048576 * t + q k) % 4194304 = 1048576 * t + q k
  simp only [cUnits_def, e, m, ← es, Nat.fold_succ, Nat.fold_zero, T, G, a, Nat.reduceLT, Nat.reduceMul, Nat.reduceAdd, Nat.reduceSub, Nat.reduceDiv, Nat.reduceMod, Nat.reducePow,
    cRecord_eq (i := 9) (hq 0) hc (by decide), if_true, if_false, ef]

def toward (t k : ℕ) : ℕ := if k = 0 then 0 else if t = 0 then 5 - 2 * k else 2

theorem toward_even (t k : ℕ) : t = 0 ∨ toward t k % 2 = 0 := by
  unfold toward
  --> ⊢ t = 0 ∨ (if k = 0 then 0 else if t = 0 then 5 - 2 * k else 2) % 2 = 0
  split_ifs <;> omega

def seen (A : Finset Site) (h : Bounds) (d : Fin 4) (j : ℕ) : ℕ := bits A (cut h (d + .ofNat 4 j) 1) (d + .ofNat 4 j)

noncomputable def peak (c v t : ℕ) (p : ℕ → ℕ) : ℕ → ℝ := gated c v t (fun k => p (toward t k))
  (if t = 0 then (cField (cForm c 18) (p 0) / 67108864 - 32) * cExp (min c 1) (∑ j ∈ range 4, cField (cForm c 16) (p j) - 8321499136) else 0)

theorem flank_eq (F : Facts) (ht : t < 3) (ok : rank h < 11) (s : shape h d = 85 + 15 * t) (A : Finset Site) (j : ℕ) (hj : t = 0 ∨ j % 2 = 0) :
    flank A h (d + .ofNat 4 j) - 1048576 = 1048576 * t + seen A h d j ∧ seen A h d j < 1048576 ∧ 1048576 * t + seen A h d j < 2359296 := by
  rw [rank_lt d] at ok
  --> ok : 0 < long h d ∧ long h d < 8 ∧ 0 < long h (d + 1) ∧ long h (d + 1) < 8 ∧ long h d + long h (d + 1) < 11
  rw [shape] at s
  --> s : 16 * long h d + long h (d + 1) = 85 + 15 * t
  have hx : (d + .ofNat 4 j).1 = (d + j % 4) % 4 := rfl
  rw [seen]
  --> ⊢ … = 1048576 * t + bits A (cut h (d + Fin.ofNat 4 j) 1) (d + Fin.ofNat 4 j) ∧ bits A (cut h (d + Fin.ofNat 4 j) 1) (d + Fin.ofNat 4 j) < 1048576 ∧ 1048576 * t + bits A (cut h (d + Fin.ofNat 4 j) 1) (d + Fin.ofNat 4 j) < 2359296
  generalize d + .ofNat 4 j = x at hx
  --> x : Fin 4;  hx : ↑x = (↑d + j % 4) % 4
  --> ⊢ flank A h x - 1048576 = 1048576 * t + bits A (cut h x 1) x ∧ bits A (cut h x 1) x < 1048576 ∧ 1048576 * t + bits A (cut h x 1) x < 2359296
  have l : long h x = 5 + t ∧ long h (x + 1) = 5 - t := by
    by_cases c : j % 2 = 0 <;> [rw [long_congr h x d, long_congr h (x + 1) (d + 1)]; rw [long_congr h x (d + 1), long_congr h (x + 1) d]] <;> omega
  have : bits A (cut h x 1) x < _ := bits_lt ..
  --> this : bits A (cut h x 1) x < 2 ^ (long (cut h x 1) x * long (cut h x 1) (x + 1))
  simp only [flank, node, rank_eq _ x, shape, long_cut, l] at this ⊢
  --> this : bits A (cut h x 1) x < 2 ^ ((5 + t - 1) * (5 - t))
  --> ⊢ (if cRank (5 + t - 1) (5 - t) < 10 then cNodes (16 * (5 + t - 1) + (5 - t)) + bits A (cut h x 1) x else 0) - 1048576 = 1048576 * t + bits A (cut h x 1) x ∧ …
  clear * - F ht this
  interval_cases t <;> simp [cRank_def, F.cRect] <;> omega

noncomputable def growth (c : ℕ) (A : Finset Site) (h : Bounds) (s : ℕ) : ℕ :=
  if s = 85 then cExp (min c 1) (∑ d, cRecord (cAddress c (flank A h d - 1048576) + 8) % 4294967296 - 8321499136) else 0

theorem le_cKernel (F : Facts) (hc : c < 4) (hv : v < 2) (ok : rank h < 11) (A : Finset Site) (d : Fin 4) :
    2 ^ 52 * ∑ t ∈ range 3, ∑ u ∈ range 16, (if shape h d = 85 + 15 * t then peak c v t (seen A h d) u else 0) + 2 ^ 60
      ≤ cKernel (2 * c + v) (shape h d) (growth c A h (shape h d)) (flank A h d - 1048576) (flank A h (d + 1) - 1048576) (flank A h (d + 2) - 1048576) (flank A h (d + 3) - 1048576) := by
  by_cases! s : ∀ t < 3, shape h d ≠ 85 + 15 * t
  --> s : ∀ t < 3, shape h d ≠ 85 + 15 * t
  · rw [cKernel_def, if_neg (by simp [s 0, s 1, s 2]), sum_eq_zero fun t ht => sum_eq_zero fun _ _ => if_neg (s t (mem_range.1 ht))]
    --> ⊢ 2 ^ 52 * 0 + 2 ^ 60 ≤ ↑1152921504606846976
    norm_num
  --> s : ∃ t < 3, shape h d = 85 + 15 * t
  obtain ⟨t, ht, s⟩ := s
  --> t : ℕ;  ht : t < 3;  s : shape h d = 85 + 15 * t
  have N := flank_eq F ht ok s A
  --> N : ∀ (j : ℕ), t = 0 ∨ j % 2 = 0 → flank A h (d + Fin.ofNat 4 j) - 1048576 = 1048576 * t + seen A h d j ∧ seen A h d j < 1048576 ∧ 1048576 * t + seen A h d j < 2359296
  refine le_of_eq_of_le ?_ ((le_cUnits F (fun k => (N _ (toward_even t k)).2) hc hv
    (if t = 0 then cExp (min c 1) (∑ j ∈ range 4, cField (cForm c 16) (seen A h d j) - 8321499136) else 0)).trans_eq (congrArg _ ?_))
  --> ⊢ … = 2 ^ 52 * ∑ u ∈ range 16, gated c v t (fun k => seen A h d (toward t k)) ((cField (cForm c (44 * t + 18)) (seen A h d (toward t 0)) / 67108864 - 32) * if t = 0 then cExp (min c 1) (∑ j ∈ range 4, cField (cForm c 16) (seen A h d j) - 8321499136) else 0) u + 2 ^ 60
  · by_cases e : t = 0 <;> simp [s, ht, peak, e, toward]
  --> ⊢ cUnits (2 * c + v) (1048576 * t + seen A h d (toward t 0)) (1048576 * t + seen A h d (toward t 1)) (1048576 * t + seen A h d (toward t 2)) (if t = 0 then cExp (min c 1) (∑ j ∈ range 4, cField (cForm c 16) (seen A h d j) - 8321499136) else 0) = cKernel (2 * c + v) (shape h d) (growth c A h (shape h d)) (flank A h d - 1048576) (flank A h (d + 1) - 1048576) (flank A h (d + 2) - 1048576) (flank A h (d + 3) - 1048576)
  have n0 := (N 0 (.inr rfl)).1
  --> n0 : flank A h (d + Fin.ofNat 4 0) - 1048576 = 1048576 * t + seen A h d 0
  have n2 : flank A h (d + 2) - _ = _ := (N 2 (.inr rfl)).1
  --> n2 : flank A h (d + 2) - 1048576 = 1048576 * t + seen A h d 2
  rw [Fin.ofNat_zero, add_zero] at n0
  --> n0 : flank A h d - 1048576 = 1048576 * t + seen A h d 0
  obtain rfl | c := eq_or_ne t 0
  --> ht : 0 < 3;  s : shape h d = 85 + 15 * 0
  --> N : ∀ (j : ℕ), 0 = 0 ∨ j % 2 = 0 → … = 1048576 * 0 + seen A h d j ∧ seen A h d j < 1048576 ∧ 1048576 * 0 + seen A h d j < 2359296
  --> n0 : flank A h d - 1048576 = 1048576 * 0 + seen A h d 0
  --> n2 : flank A h (d + 2) - 1048576 = 1048576 * 0 + seen A h d 2
  --> ⊢ cUnits (2 * c + v) (1048576 * 0 + seen A h d (toward 0 0)) (1048576 * 0 + seen A h d (toward 0 1)) (1048576 * 0 + seen A h d (toward 0 2)) (if 0 = 0 then … else 0) = …
  · have R (j) := (cRecord_eq (t := 0) (i := 8) (N j (.inl rfl)).2 hc (by omega)).1
    --> R : ∀ (j : ℕ), cRecord (cAddress c (1048576 * 0 + seen A h d j) + 8) % 4294967296 = cField (cForm c (44 * 0 + 2 * 8)) (seen A h d j)
    simp only [cKernel_def, growth, sum_round _ d, n0, n2, show flank A h (d + 1) - _ = _ from (N 1 (.inl rfl)).1, show flank A h (d + 3) - _ = _ from (N 3 (.inl rfl)).1, R]
    simp [s, toward, sum_range_succ]
  --> hc : c✝ < 4;  c : t ≠ 0
  --> ⊢ cUnits (2 * c✝ + v) … … … (if t = 0 then cExp (min c✝ 1) (∑ j ∈ range 4, cField (cForm c✝ 16) (seen A h d j) - 8321499136) else 0) = cKernel (2 * c✝ + v) (shape h d) (growth c✝ A h (shape h d)) (flank A h d - 1048576) (flank A h (d + 1) - 1048576) (flank A h (d + 2) - 1048576) (flank A h (d + 3) - 1048576)
  · rw [cKernel_def, if_pos (c := _ ∨ _) (by clear * - s ht; omega), n0, n2]
    --> ⊢ … = cUnits (2 * c✝ + v) (1048576 * t + seen A h d 0) (if shape h d = 85 then flank A h (d + 3) - 1048576 else 1048576 * t + seen A h d 2) (if shape h d = 85 then flank A h (d + 1) - 1048576 else 1048576 * t + seen A h d 2) (growth c✝ A h (shape h d))
    simp [growth, toward, c, s]

theorem peak_boxOf (F : Facts) (hc : c < 4) (hv : v < 2) (ht : t < 3) (hu : u < 16) (hd : d.1 = (r + cItem 3 (48 + (16 * t + u))) % 4) (z : Site) :
    peak c v t (seen A (boxOf (cItem 3 (48 + (16 * t + u)) / 4) z r) d) u = if chi A z ≠ v then unitAt c t u A z r else 0 := by
  have S (k) : seen A (boxOf (cItem 3 (48 + (16 * t + u)) / 4) z r) d (toward t k) = pat A (frame z r) (cFlank t u k) := by
    have := flank_long (i := cItem 3 (48 + (16 * t + u)) + toward t k) F ht hu ((toward_even t k).imp_right (by omega))
    --> this : cLong (cItem 3 (48 + (16 * t + u)) / 4) (cItem 3 (48 + (16 * t + u)) + toward t k) = 5 + t ∧ cLong (cItem 3 (48 + (16 * t + u)) / 4) (cItem 3 (48 + (16 * t + u)) + toward t k + 1) = 5 - t
    simp only [cFlank_def, ← toward.eq_1]
    --> ⊢ … = pat A (frame z r) (cRect (cItem 3 (48 + (16 * t + u)) / 4) (cItem 3 (48 + (16 * t + u)) + toward t k) 1)
    exact pat_boxOf F (by simp only [Fin.val_add, Fin.val_ofNat]; omega) ((cRank_lt le_rfl).2 (by omega))
  obtain ⟨-, code, root, put⟩ := F.cRecord.1 (16 * t + u) (by omega)
  --> code : 16 * t + u < 8 ∨ 13 < 16 * t + u ∨ cItem 3 (48 + (16 * t + u)) = 4680 + (16 * t + u) / 10 * 2
  --> root : cRooted (cItem 3 (16 * t + u)) = 1
  --> put : cPlacedAt (cFlank ((16 * t + u) / 16) ((16 * t + u) % 16) ((16 * t + u) % 16 / 10 * 2)) 3 (16 * t + u) = 1
  rw [show (16 * t + u) / 16 = t by omega, show (16 * t + u) % 16 = u by omega] at put
  --> put : cPlacedAt (cFlank t u (u / 10 * 2)) 3 (16 * t + u) = 1
  simp only [peak, gated, S, (cIndex_arg put).1, rooted root]
  refine if_congr (by have := chi_lt A z; clear * - this hv; omega) ?_ rfl
  --> ⊢ unit c (fun i => cField (cForm c (44 * t + i)) (pat A (frame z r) (cFlank t u (home i)))) (if t = 0 then (cField (cForm c 18) (seen A … d 0) / 67108864 - 32) * cExp (min c 1) (∑ j ∈ range 4, cField (cForm c 16) (seen A (boxOf (cItem 3 (48 + (16 * t + u)) / 4) z r) d j) - 8321499136) else 0) u = unitAt c t u A z r
  have U (f) : unit c (fun i => cField (cForm c (44 * t + i)) (pat A (frame z r) (cFlank t u (home i)))) f u = unit c (fun i => field c (44 * t + i) A (frame z r)) f u := by
    have (i) (hi : i < 20 ∧ i / 2 = u ∨ ¬i < 20 ∧ i / 4 + 5 = u) : cHome ((44 * t + i) / 44) ((44 * t + i) % 44) = cFlank t u (home i) := by
      rw [show (44 * t + i) / 44 = t by omega, show (44 * t + i) % 44 = i by omega, cHome_def, home]
      --> ⊢ (if i < 20 then cFlank t (i / 2) (i % 2 * (i % 4 / 2 + 1)) else cFlank t (i / 4 + 5) (min (i % 4) 2)) = cFlank t u (if i < 20 then i % 2 * (i % 4 / 2 + 1) else min (i % 4) 2)
      obtain h | h := hi <;> simp only [h, if_true, if_false]
    clear * - this
    simp only [unit, field]
    split_ifs <;> simp (disch := omega) only [this]
  rw [U, unitAt]
  --> ⊢ unit c (fun i => field c (44 * t + i) A (frame z r)) … u = unit c (fun i => field c (44 * t + i) A (frame z r)) (if t = 0 then core c A z else 0) u
  obtain rfl | c := eq_or_ne t 0
  swap
  --> hc : c✝ < 4
  --> U : ∀ (f : ℕ), unit c✝ (fun i => cField (cForm c✝ (44 * t + i)) …) f u = unit c✝ (fun i => field c✝ (44 * t + i) A (frame z r)) f u
  --> c : t ≠ 0
  --> ⊢ unit c✝ (fun i => field c✝ (44 * t + i) A (frame z r)) (if t = 0 then (cField (cForm c✝ 18) … / 67108864 - 32) * cExp (min c✝ 1) (∑ j ∈ range 4, cField (cForm c✝ 16) … - 8321499136) else 0) u = unit c✝ (fun i => field c✝ (44 * t + i) A (frame z r)) (if t = 0 then core c✝ A z else 0) u
  · simp only [if_neg c]
  --> ht : 0 < 3;  hd : ↑d = (r + cItem 3 (48 + (16 * 0 + u))) % 4
  --> S : ∀ (k : ℕ), seen A (boxOf (cItem 3 (48 + (16 * 0 + u)) / 4) z r) d (toward 0 k) = pat A (frame z r) (cFlank 0 u k)
  --> code : 16 * 0 + u < 8 ∨ 13 < 16 * 0 + u ∨ cItem 3 (48 + (16 * 0 + u)) = 4680 + (16 * 0 + u) / 10 * 2
  --> root : cRooted (cItem 3 (16 * 0 + u)) = 1
  --> put : cPlacedAt (cFlank 0 u (u / 10 * 2)) 3 (16 * 0 + u) = 1
  --> U : ∀ (f : ℕ), unit c (fun i => cField (cForm c (44 * 0 + i)) (pat A (frame z r) (cFlank 0 u (home i)))) f u = unit c (fun i => field c (44 * 0 + i) A (frame z r)) f u
  --> ⊢ unit c (fun i => field c (44 * 0 + i) A (frame z r)) (if 0 = 0 then (cField (cForm c 18) (seen A (boxOf (cItem 3 (48 + (16 * 0 + u)) / 4) z r) d 0) / 67108864 - 32) * cExp (min c 1) (∑ j ∈ range 4, cField (cForm c 16) (seen A (boxOf (cItem 3 (48 + (16 * 0 + u)) / 4) z r) d j) - 8321499136) else 0) u = unit c (fun i => field c (44 * 0 + i) A (frame z r)) (if 0 = 0 then core c A z else 0) u
  by_cases b : u < 8 ∨ 13 < u
  --> b : u < 8 ∨ 13 < u
  · obtain b | b := b
    --> b : u < 8
    · simp [unit, show u < 10 by omega, Nat.div_eq_of_lt (Nat.lt_succ_of_lt b)]
    --> b : 13 < u
    · simp [unit, show ¬u < 10 by omega, Nat.div_eq_of_lt b]
  --> b : ¬(u < 8 ∨ 13 < u)
  have (i j) (hi : i = 16 ∨ i = 18) : cField (cForm c i) (seen A (boxOf 1170 z r) d j) = field c i A (frame z (j + d)) := by
    have e (j) : cExt 1170 j = 2 := by obtain c | c | c | c := four_cases j <;> simp [cExt_def, c]
    have code := ((F.cRecord.1 (i / 2) (by omega)).2.1.resolve_left (by omega)).resolve_left (by omega)
    --> code : cItem 3 (48 + i / 2) = 4680 + i / 2 / 10 * 2
    rw [show boxOf 1170 z r = boxOf 1170 z (j + d) by unfold boxOf; simp only [e], seen,
      pat_boxOf (j := 4680) F (by simp only [Fin.val_add, Fin.val_ofNat]; omega) (by simp [cRank_def, cLong_def, e])]
    --> ⊢ cField (cForm c i) (pat A (frame z (j + ↑d)) (cRect 1170 4680 1)) = field c i A (frame z (j + ↑d))
    obtain rfl | rfl := hi <;> simp at code <;> simp [field, cHome_def, cFlank_def, code]
  obtain ⟨n, rate, -⟩ := of_ite ((cHolder_def ..).symm.trans ((F.cClosure c (by omega)).resolve_left (by omega)).2.1)
  --> n : cCount (cForm c 18) = 1;  rate : cIsRate (cItem (cForm c 18) 0) = 1
  have R (r) : field c 18 A (frame z r) = 67108864 * (rateAt A z + 32) := by
    rify [field_eq F hc (i := 18) (by omega), part, form, n, sum_range_one, val_rate rate]
    --> ⊢ 67108864 * ↑(rateAt A z) + 2147483648 = 67108864 * (↑(rateAt A z) + 32)
    ring
  rw [show cItem 3 (48 + (16 * 0 + u)) / 4 = 1170 by omega]
  --> ⊢ unit c … (if 0 = 0 then (cField (cForm c 18) (seen A (boxOf 1170 z r) d 0) / 67108864 - 32) * cExp (min c 1) (∑ j ∈ range 4, cField (cForm c 16) (seen A (boxOf 1170 z r) d j) - 8321499136) else 0) u = …
  simp [this, R, sum_turns (field c 16 A), core]

/-- The deaths (`v = 0`) or births (`v = 1`), tilted by closure `c`. -/
noncomputable def flow (c v : ℕ) (A : Finset Site) : ℝ := ∑ z ∈ near A with chi A z ≠ v, rateAt A z * Real.exp (∑ e ∈ range 3, cTilt c e * drop e A z)

theorem above_flow (F : Facts) (hc : c < 4) (hv : v < 2) (A : Finset Site) : ∃ φ S, HasSum φ S ∧ 67108864 * (cSign c * flow c v A) ≤ S
    ∧ ∀ h d, φ h ≤ if rank h < 11 then (atBox (cContent (2 * c + v)) A h d - 68719476736 : ℝ) else 0 := by
  have (d : Fin 4) (t u) (ht : t < 3) (hu : u < 16) : HasSum (fun h => if rank h < 11 ∧ shape h d = 85 + 15 * t then peak c v t (seen A h d) u else 0)
      (∑ z ∈ near A with chi A z ≠ v, unitAt c t u A z (d - .ofNat 4 (cItem 3 (48 + (16 * t + u)))).1) := by
    have l := flank_long F ht hu (.inr rfl)
    --> l : cLong (cItem 3 (48 + (16 * t + u)) / 4) (cItem 3 (48 + (16 * t + u))) = 5 + t ∧ cLong (cItem 3 (48 + (16 * t + u)) / 4) (cItem 3 (48 + (16 * t + u)) + 1) = 5 - t
    have hd (e) : d.1 = ((d - .ofNat 4 e).1 + e) % 4 := by simp only [Fin.val_sub, Fin.val_ofNat]; /-> ⊢ ↑d = ((4 - e % 4 + ↑d) % 4 + e) % 4 -/ omega
    rw [sum_filter]
    --> ⊢ HasSum … (∑ a ∈ near A, if chi A a ≠ v then unitAt c t u A a … else 0)
    refine hasSum_boxOf (fun h => .trans (and_congr_right' ?_) (eq_boxOf (hd _) ((cRank_lt le_rfl).2 ?_) h)) (peak_boxOf F hc hv ht hu (hd _))
      (hasSum_sum_of_ne_finset_zero fun z hz => by rw [unit_far F hc ht hu hz, ite_self]) <;> simp only [cShape_def, l] <;> omega
  refine ⟨_, _, .mul_left 67108864 (hasSum_sum (s := univ) fun d _ => hasSum_sum fun t ht => hasSum_sum fun u hu => this d t u (mem_range.1 ht) (mem_range.1 hu)),
    mul_le_mul_of_nonneg_left ?_ (by simp), fun h d => ?_⟩
  --> ⊢ cSign c * flow c v A ≤ ∑ i, ∑ i_1 ∈ range 3, ∑ i_2 ∈ range 16, ∑ z ∈ near A with chi A z ≠ v, unitAt c i_1 i_2 A z ↑(i - Fin.ofNat 4 (cItem 3 (48 + (16 * i_1 + i_2))))
  · rw [flow, mul_sum]
    --> ⊢ ∑ i ∈ near A with chi A i ≠ v, cSign c * (↑(rateAt A i) * Real.exp (∑ e ∈ range 3, cTilt c e * drop e A i)) ≤ …
    simp only [sum_comm (t := filter _ _)]
    --> ⊢ … ≤ ∑ y ∈ near A with chi A y ≠ v, ∑ x, ∑ x_1 ∈ range 3, ∑ x_2 ∈ range 16, unitAt c x_1 x_2 A y ↑(x - Fin.ofNat 4 (cItem 3 (48 + (16 * x_1 + x_2))))
    refine sum_le_sum fun z _ => (closure_at F hc A z).trans_eq ?_
    --> z : Site;  x✝ : z ∈ {z ∈ near A | chi A z ≠ v}
    --> ⊢ ∑ r ∈ range 4, ∑ t ∈ range 3, ∑ u ∈ range 16, unitAt c t u A z r = ∑ x, ∑ x_1 ∈ range 3, ∑ x_2 ∈ range 16, unitAt c x_1 x_2 A z …
    simp only [sum_range (n := 4), sum_comm (s := univ)]
    --> ⊢ ∑ x ∈ range 3, ∑ y ∈ range 16, ∑ x_1, unitAt c x y A z ↑x_1 = ∑ x ∈ range 3, ∑ y ∈ range 16, ∑ x_1, unitAt c x y A z ↑(x_1 - Fin.ofNat 4 (cItem 3 (48 + (16 * x + y))))
    exact sum_congr rfl fun t _ => sum_congr rfl fun u _ => by
      --> t : ℕ;  x✝¹ : t ∈ range 3;  u : ℕ;  x✝ : u ∈ range 16
      --> ⊢ ∑ x, unitAt c t u A z ↑x = ∑ x, unitAt c t u A z ↑(x - Fin.ofNat 4 (cItem 3 (48 + (16 * t + u))))
      generalize Fin.ofNat 4 _ = j
      --> j : Fin 4  ⊢ ∑ x, unitAt c t u A z ↑x = ∑ x, unitAt c t u A z ↑(x - j)
      exact (Fintype.sum_equiv (.subRight j) _ _ fun _ => by rw [Equiv.subRight_apply]).symm
  --> h : Bounds;  d : Fin 4
  --> ⊢ (67108864 * ∑ i, ∑ i_1 ∈ range 3, ∑ i_2 ∈ range 16, if rank h < 11 ∧ shape h i = 85 + 15 * i_1 then peak c v i_1 (seen A h i) i_2 else 0) ≤ …
  by_cases ok : rank h < 11
  swap
  --> ok : ¬rank h < 11
  · simp [ok]
  --> ok : rank h < 11
  have K := sum_le_sum (s := univ) fun d _ => le_cKernel F hc hv ok A d
  --> K : ∑ i, ((2 ^ 52 * ∑ t ∈ range 3, ∑ u ∈ range 16, if shape h i = 85 + 15 * t then peak c v t (seen A h i) u else 0) + 2 ^ 60) ≤ ∑ i, ↑(cKernel (2 * c + v) (shape h i) (growth c A h (shape h i)) (flank A h i - 1048576) (flank A h (i + 1) - 1048576) (flank A h (i + 2) - 1048576) (flank A h (i + 3) - 1048576))
  rw [sum_round (fun _ => Nat.cast _) d, sum_add_distrib, ← mul_sum, Fin.sum_const] at K
  have e : shape h (d + 1) = 85 ↔ shape h d = 85 := by
    rw [← (shapes ok d).1, cAcross_def, shape]
    --> ⊢ (16 * long h d + long h (d + 1)) % 16 * 16 + (16 * long h d + long h (d + 1)) / 16 = 85 ↔ 16 * long h d + long h (d + 1) = 85
    rw [rank_lt d] at ok
    --> ok : 0 < long h d ∧ long h d < 8 ∧ 0 < long h (d + 1) ∧ long h (d + 1) < 8 ∧ long h d + long h (d + 1) < 11
    clear * - ok
    omega
  simp only [growth, e, sum_round (M := ℕ) _ d, add_assoc d, Fin.reduceAdd, add_zero, shapes ok d, ← Nat.cast_add] at K
  simp only [ok, true_and, if_true, atBox, cContent_def, cFlow_def, show 2 * c + v < 8 ∧ (2 * c + v) / 2 = c by clear * - hc hv; omega, shapes ok d]
  generalize _ + _ + _ + cKernel _ _ _ _ _ _ _ = x at K ⊢
  --> x : ℕ;  K : (2 ^ 52 * ∑ i, …) + 4 • 2 ^ 60 ≤ ↑x
  --> ⊢ (67108864 * ∑ x, ∑ x_1 ∈ range 3, ∑ x_2 ∈ range 16, if shape h x = 85 + 15 * x_1 then peak c v x_1 (seen A h x) x_2 else 0) ≤ ↑((x + 67108863) / 67108864) - 68719476736
  have : (x : ℝ) ≤ 67108864 * ((x + 67108863) / 67108864 : ℕ) := by norm_cast; clear * -; /-> ⊢ x ≤ 67108864 * ((x + 67108863) / 67108864) -/ omega
  linear_combination (K + this) / 67108864

end CP.Cert

end

section -- Gen.Lower.Cert_Main




/-! The certificates are a sub- and a supersolution, and bound `ext` (src/cert/final.txt). -/

namespace CP.Cert
open Problem Finset Numerics
open CP.Local (chi chi_lt toggle)

variable {A : Finset Site} {c k n v : ℕ}

noncomputable def rates (A : Finset Site) : ℝ := ∑ z ∈ near A, (rateAt A z : ℝ)

theorem gen_near (f : Finset Site → ℝ) (A : Finset Site) : gen f A = ∑ z ∈ near A, rateAt A z * (f (toggle A z) - f A) :=
  (Local.hasSum_gen f A).unique (hasSum_sum_of_ne_finset_zero fun _ h => mul_eq_zero_of_left (Nat.cast_eq_zero.2 (rate_far h)) _)

theorem gen_le_gen {f g : Finset Site → ℝ} (e : f A = g A) (h : ∀ B, #B ≤ #A + 1 → f B ≤ g B) : gen f A ≤ gen g A := by
  rw [gen_near, gen_near, e]
  --> ⊢ ∑ z ∈ near A, ↑(rateAt A z) * (f (toggle A z) - g A) ≤ ∑ z ∈ near A, ↑(rateAt A z) * (g (toggle A z) - g A)
  gcongr with z
  --> z : Site;  a✝ : z ∈ near A  ⊢ f (toggle A z) ≤ g (toggle A z)
  refine h _ ?_
  --> ⊢ #(toggle A z) ≤ #A + 1
  unfold toggle
  --> ⊢ #(if z ∈ A then A.erase z else insert z A) ≤ #A + 1
  split_ifs
  --> h✝ : z ∈ A  ⊢ #(A.erase z) ≤ #A + 1
  exacts [card_erase_le.trans (Nat.le_succ _), card_insert_le ..]

theorem flow_nonneg (c v : ℕ) (A : Finset Site) : 0 ≤ flow c v A := by
  unfold flow
  --> ⊢ 0 ≤ ∑ z ∈ near A with chi A z ≠ v, ↑(rateAt A z) * Real.exp (∑ e ∈ range 3, cTilt c e * drop e A z)
  positivity

theorem sum_kinds (φ : Site → ℝ) (A : Finset Site) : ∑ z ∈ near A, φ z = ∑ v ∈ range 2, ∑ z ∈ near A with chi A z ≠ v, φ z := by
  simp only [sum_filter, sum_comm (s := range 2)]
  --> ⊢ ∑ z ∈ near A, φ z = ∑ y ∈ near A, ∑ x ∈ range 2, if chi A y ≠ x then φ y else 0
  exact sum_congr rfl fun z _ => by by_cases h : z ∈ A <;> simp [sum_range_succ, chi, h]

noncomputable def column (A : Finset Site) (i : ℕ) : ℝ := if i < 8 then cSign (i / 2) * flow (i / 2) (i % 2) A
  else if i < 13 then total (cColumn (i - 10)) A * total (cColumn (min (i - 8) 2)) A / -1024 else total (cColumn (i - 13)) A

theorem above (F : Facts) {i : ℕ} {x : ℝ} (hi : i < 23) (pos : i < 13 → 0 ≤ x) (A : Finset Site) :
    Above (fun h d => x * (atBox (cContent i) A h d - 68719476736)) (x * (67108864 * column A i)) := by
  by_cases a : i < 13
  --> a : i < 13
  · obtain ⟨φ, S, b, c, e⟩ : Above (fun h d => atBox (cContent i) A h d - 68719476736) (67108864 * column A i) := by
      rw [column, if_pos a]
      --> ⊢ Above … (67108864 * if i < 8 then cSign (i / 2) * flow (i / 2) (i % 2) A else total (cColumn (i - 10)) A * total (cColumn (min (i - 8) 2)) A / -1024)
      split_ifs with b
      --> b : i < 8  ⊢ Above … (67108864 * (cSign (i / 2) * flow (i / 2) (i % 2) A))
      · simpa only [Nat.div_add_mod, Above] using above_flow F (c := i / 2) (by omega) (Nat.mod_lt i two_pos) A
      --> b : ¬i < 8  ⊢ Above … (67108864 * (… / -1024))
      · exact (congrArg _ (by ring)).mp (above_product F b a A)
    exact ⟨_, _, b.mul_left x, mul_le_mul_of_nonneg_left c (pos a), fun h d => by simpa using mul_le_mul_of_nonneg_left (e h d) (pos a)⟩
  --> a : ¬i < 13
  have b : ¬i < 8 := by omega
  refine ⟨_, _, (hasSum_plain F (c := i - 13) (by omega) A).1.mul_left x, by simp [column, a, b], fun h d => ?_⟩
  --> h : Bounds;  d : Fin 4
  --> ⊢ x * (↑(plain (i - 13) A h) - 68719476736) ≤ if rank h < 11 then … h d else 0
  split_ifs with ok
  --> ok : rank h < 11
  --> ⊢ x * (↑(plain (i - 13) A h) - 68719476736) ≤ (fun h d => x * (↑(atBox (cContent i) A h d) - 68719476736)) h d
  · simp [atBox, cContent_def, a, b, cPlain_eq ok]
  --> ok : ¬rank h < 11  ⊢ x * (↑(plain (i - 13) A h) - 68719476736) ≤ 0
  · simp [plain, mt Nat.lt_succ_of_lt ok]

theorem lane_le (F : Facts) {V : ℕ → ℝ} (L : Lane V) (pos : ∀ i < 13, 0 ≤ V i) (A : Finset Site) : ∑ i ∈ range 23, V i * column A i ≤ 0 := by
  obtain ⟨M, L⟩ := L
  --> M : ℕ → ℝ
  --> L : ∀ (s n0 n1 n2 n3 n4 n5 n6 n7 : ℕ), Good s n0 n1 n2 n3 n4 n5 n6 n7 → Fits V M s n0 n1 n2 n3 n4 n5 n6 n7
  choose! φ S a b c using fun i hi => above F (mem_range.1 hi) (pos i) A
  --> φ : ℕ → Bounds → ℝ;  S : ℕ → ℝ;  a : ∀ i ∈ range 23, HasSum (φ i) (S i)
  --> b : ∀ i ∈ range 23, V i * (67108864 * column A i) ≤ S i
  --> c : ∀ i ∈ range 23, ∀ (h : Bounds) (d : Fin 4), φ i h ≤ if rank h < 11 then (fun h d => V i * (↑(atBox (cContent i) A h d) - 68719476736)) h d else 0
  have := (sum_le_sum b).trans (hasSum_le (fun h => ?_) (hasSum_sum a) (hasSum_sum (s := univ) fun d _ => telescope F M A d))
  --> this : ∑ i ∈ range 23, V i * (67108864 * column A i) ≤ ∑ i, 0
  · simp only [mul_left_comm (V _), ← mul_sum, sum_const_zero] at this
    --> this : 67108864 * ∑ i ∈ range 23, V i * column A i ≤ 0
    exact nonpos_of_mul_nonpos_right this (by simp)
  --> h : Bounds
  --> ⊢ ∑ i ∈ range 23, φ i h ≤ ∑ i, if rank h < 11 then M (cSlot (node A h i)) - M (cSlot (flank A h i)) else 0
  obtain ⟨d, m⟩ := Finite.exists_min fun d => cOrder (flank A h d)
  --> d : Fin 4;  m : ∀ (x : Fin 4), cOrder (flank A h d) ≤ cOrder (flank A h x)
  refine (sum_le_sum fun i hi => c i hi h d).trans ?_
  --> ⊢ (∑ i ∈ range 23, if rank h < 11 then (fun h d => V i * (↑(atBox (cContent i) A h d) - 68719476736)) h d else 0) ≤ …
  split_ifs with ok
  --> ok : rank h < 11
  --> ⊢ ∑ x ∈ range 23, (fun h d => V x * (↑(atBox (cContent x) A h d) - 68719476736)) h d ≤ ∑ x, (M (cSlot (node A h x)) - M (cSlot (flank A h x)))
  · exact (sum_round _ d).ge.trans' (L _ _ _ _ _ _ _ _ _ ((checked F ok A d).1 m))
  --> ok : ¬rank h < 11  ⊢ ∑ x ∈ range 23, 0 ≤ ∑ x, 0
  · simp

theorem column_nonneg (F : Facts) (hc : c < 3) (A : Finset Site) : 0 ≤ total (cColumn c) A :=
  have h := hasSum_plain F (c := c) (by omega) A
  nonneg_of_mul_nonneg_right (h.1.nonneg (h.2 hc)) (by simp)

theorem totals (F : Facts) (A : Finset Site) :
    total (cColumn 0) A = stat 2 A ∧ total (cColumn 2) A = #A ∧ total (cColumn 3) A = stat 0 A ∧ total (cColumn 4) A = 4 * rates A := by
  obtain ⟨a, n, t, b, m, r, -⟩ := F.cColumn
  --> a : cColumn 0 = cStat 2 0;  n : cCount (cColumn 2) = 1;  t : cIsCount (cItem (cColumn 2) 0) = 1
  --> b : cColumn 3 = cStat 0 0;  m : cCount (cColumn 4) = 1;  r : cIsRate (cItem (cColumn 4) 0) = 1
  obtain ⟨root, t⟩ := of_ite ((cIsCount_def ..).symm.trans t)
  --> root : cRooted (cItem (cColumn 2) 0) = 1
  --> t : cSize (cWindow (cItem (cColumn 2) 0)) = 1 ∧ cVal (cItem (cColumn 2) 0) 0 = 1073741824 ∧ cVal (cItem (cColumn 2) 0) 1 = 1090519040
  refine ⟨by rw [a, stat], ?_, by rw [b, stat], by simp [total, around, form, m, val_rate r, rates, mul_sum]⟩
  --> ⊢ total (cColumn 2) A = ↑(#A)
  have e (z) : around (cColumn 2) A z = if z ∈ A then 1 else 0 := by split_ifs with c <;> norm_num [around, form, n, val, rooted root, t, chi, c, unbias]
  have : A ⊆ near A := fun z h => by_contra fun c => by simpa [rateAt, Local.rate, Prod.mk_zero_zero, chi, h] using rate_far c
  simp [total, e, inter_eq_right.2 this]

noncomputable def curve (i x : ℕ) : ℕ := (cSlope i % 1099511627776 + cSlope i / 35184372088832 * x) * x

theorem level_eq (F : Facts) (hk : k < 2) (hA : #A ≤ 64) : level k #A (energy k A)
    = tally k A + cPlus (#A * 2 + k) % 281474976710656 + 16384 * tally 2 A - (1099511627776 + curve (#A * 2 + k) (tally 2 A) / 16777216) := by
  have := (tally_le F F.cStats.1 A).trans (Nat.mul_le_mul hA (Nat.le_of_lt_succ F.cLevel.2.2.2.2.1))
  --> this : tally 2 A ≤ 64 * 65535
  have : energy k A / 16777216 = tally k A ∧ energy k A % 4194304 = tally 2 A ∧ #A % 256 = #A ∧ k % 2 = k := by rw [energy]; /-> ⊢ (16777216 * tally k A + tally 2 A) / 16777216 = tally k A ∧ (16777216 * tally k A + tally 2 A) % 4194304 = tally 2 A ∧ #A % 256 = #A ∧ k % 2 = k -/ omega
  simp only [level_def, this, curve]

theorem level_lower (F : Facts) (hA : #A ≤ 64) (h : 0 ≤ stat 0 A) :
    level 0 #A (energy 0 A) = 2 ^ 24 * stat 0 A + (if #A = 0 then 0 else cLift : ℕ) := by
  obtain ⟨n, u, -, -, -, -, -, -, H⟩ := F.cLevel
  --> n : cStats = 3;  u : cStat 0 2 = 4
  --> H : ∀ n < 65, cSlope (n * 2) = 274877906944 ∧ 4 * cPlus (n * 2) + cBias 0 * n = 4398046511104 + 4 * if n = 0 then 0 else cLift
  obtain ⟨a, b⟩ := H #A (by omega)
  --> a : cSlope (#A * 2) = 274877906944
  --> b : 4 * cPlus (#A * 2) + cBias 0 * #A = 4398046511104 + 4 * if #A = 0 then 0 else cLift
  have e := tally_eq F (e := 0) (by omega) A
  --> e : 67108864 * stat 0 A + ↑(cBias 0) * ↑(#A) = ↑(cStat 0 2) * ↑(tally 0 A)
  have : (if #A = 0 then 0 else cLift) < 16777216 := by split_ifs; /-> h✝ : #A = 0  ⊢ 0 < 16777216 -/ exacts [by omega, F.cLift]
  generalize (if #A = 0 then 0 else cLift) = l at *
  --> l : ℕ;  b : 4 * cPlus (#A * 2) + cBias 0 * #A = 4398046511104 + 4 * l;  this : l < 16777216
  --> ⊢ ↑(level 0 (#A) (energy 0 A)) = 2 ^ 24 * stat 0 A + ↑l
  rw [level_eq F two_pos hA, add_zero, Nat.mod_eq_of_lt (by omega), show curve (#A * 2) (tally 2 A) / 16777216 = 16384 * tally 2 A by simp [curve, a]; /-> ⊢ 274877906944 * tally 2 A / 16777216 = 16384 * tally 2 A -/ omega]
  --> ⊢ ↑(tally 0 A + cPlus (#A * 2) + 16384 * tally 2 A - (1099511627776 + 16384 * tally 2 A)) = 2 ^ 24 * stat 0 A + ↑l
  rw [u] at e
  --> e : 67108864 * stat 0 A + ↑(cBias 0) * ↑(#A) = ↑4 * ↑(tally 0 A)
  rify at b e
  --> e : 67108864 * stat 0 A + ↑(cBias 0) * ↑(#A) = 4 * ↑(tally 0 A)
  --> b : 4 * ↑(cPlus (#A * 2)) + ↑(cBias 0) * ↑(#A) = 4398046511104 + 4 * ↑l
  rw [Nat.cast_sub (by rify; /-> ⊢ 1099511627776 + 16384 * ↑(tally 2 A) ≤ ↑(tally 0 A) + ↑(cPlus (#A * 2)) + 16384 * ↑(tally 2 A) -/ linarith)]
  --> ⊢ ↑(tally 0 A + cPlus (#A * 2) + 16384 * tally 2 A) - ↑(1099511627776 + 16384 * tally 2 A) = 2 ^ 24 * stat 0 A + ↑l
  push_cast
  --> ⊢ ↑(tally 0 A) + ↑(cPlus (#A * 2)) + 16384 * ↑(tally 2 A) - (1099511627776 + 16384 * ↑(tally 2 A)) = 2 ^ 24 * stat 0 A + ↑l
  linarith

theorem cert_lower (F : Facts) (τ : ℕ) : Spec.Cert 0 (fun A => level 0 #A (energy 0 A)) τ := by
  obtain ⟨a0, b0, t0, t1, t2, e⟩ := F.cLower
  --> a0 : 0 ≤ cFactor 0 15;  b0 : 0 < cFactor 1 15;  t0 : cTilt 0 0 = 1;  t1 : cTilt 0 1 = 0
  --> t2 : cTilt 0 2 = 0
  --> e : ∀ i < 23, i = 15 ∨ (cFactor 0 i = if i < 2 then 1 else if i = 17 then 0.25 else 0) ∧ cFactor 1 i = if i = 16 then -1 else 0
  replace e (i) (h : i < 23 ∧ i ≠ 15) := (e i h.1).resolve_left h.2
  --> e : ∀ (i : ℕ), i < 23 ∧ i ≠ 15 → …
  have sub := lane_le F (lane_factor 0) fun i hi => by rw [(e i (by omega)).1]; /-> i : ℕ;  hi : i < 13  ⊢ 0 ≤ if i < 2 then 1 else if i = 17 then 0.25 else 0 -/ positivity
  --> sub : ∀ (A : Finset Site), ∑ i ∈ range 23, cFactor 0 i * column A i ≤ 0
  have grow := lane_le F (lane_factor 1) fun i hi => by rw [(e i (by omega)).2, if_neg (by omega)]
  --> grow : ∀ (A : Finset Site), ∑ i ∈ range 23, cFactor 1 i * column A i ≤ 0
  simp [e, sum_range_succ, column, totals F, cSign_def] at sub grow
  --> sub : ∀ (A : Finset Site), -flow 0 0 A + -flow 0 1 A + cFactor 0 15 * ↑(#A) + 0.25 * (4 * rates A) ≤ 0
  --> grow : ∀ (A : Finset Site), cFactor 1 15 * ↑(#A) ≤ stat 0 A
  have pos (A) : 0 ≤ stat 0 A := le_trans (by positivity) (grow A)
  have G (l : ℝ) (A) : 0 ≤ gen (fun B => Real.exp (-stat 0 B - l)) A := by
    have T (z : Site) : rateAt A z * (Real.exp (-stat 0 (toggle A z) - l) - Real.exp (-stat 0 A - l))
        = Real.exp (-stat 0 A - l) * (rateAt A z * Real.exp (∑ e ∈ range 3, cTilt 0 e * drop e A z) - rateAt A z) := by
      simp [F.cLevel.1, sum_range_succ, t0, t1, t2, stat_toggle F, sub_eq_add_neg, Real.exp_add]
      --> ⊢ ↑(rateAt A z) * (Real.exp (drop 0 A z) * Real.exp (-stat 0 A) * Real.exp (-l) + -(Real.exp (-stat 0 A) * Real.exp (-l))) = Real.exp (-stat 0 A) * Real.exp (-l) * (↑(rateAt A z) * Real.exp (drop 0 A z) + -↑(rateAt A z))
      ring
    simp only [gen_near, T, ← mul_sum, sum_sub_distrib, ← rates.eq_1]
    --> ⊢ 0 ≤ Real.exp (-stat 0 A - l) * (∑ x ∈ near A, ↑(rateAt A x) * Real.exp (∑ e ∈ range 3, cTilt 0 e * drop e A x) - rates A)
    refine mul_nonneg (Real.exp_nonneg _) ?_
    --> ⊢ 0 ≤ ∑ x ∈ near A, ↑(rateAt A x) * Real.exp (∑ e ∈ range 3, cTilt 0 e * drop e A x) - rates A
    rw [sum_kinds, sum_range_succ, sum_range_one, ← flow, ← flow]
    --> ⊢ 0 ≤ flow 0 0 A + flow 0 1 A - rates A
    linear_combination sub A + (#A : ℝ) * a0
  have E (A) (h : #A ≤ 64) : Spec.ofLevel (level 0 #A (energy 0 A)) = Real.exp (-stat 0 A - (if #A = 0 then 0 else cLift : ℕ) / 2 ^ 24) := by
    rw [Spec.ofLevel, level_lower F h (pos A)]
    --> ⊢ Real.exp (-(2 ^ 24 * stat 0 A + ↑(if #A = 0 then 0 else cLift)) / 2 ^ 24) = …
    ring_nf
  constructor <;> intro A h <;> rw [Path.sign, if_pos rfl, one_mul]
  --> A : Finset Site;  h : #A ≤ 64  ⊢ 0 ≤ ext A - Spec.ofLevel (level 0 (#A) (energy 0 A)) + ↑τ / 2 ^ 62
  · rw [E A h]
    --> ⊢ 0 ≤ ext A - Real.exp (-stat 0 A - ↑(if #A = 0 then 0 else cLift) / 2 ^ 24) + ↑τ / 2 ^ 62
    refine add_nonneg (sub_nonneg.2 (le_trans (by gcongr; positivity) (le_ext (by simpa) (fun A _ => G 0 A) (fun δ h => ?_) A))) (by positivity)
    --> δ : ℝ;  h : δ > 0  ⊢ ∃ K, ∀ (A : Finset Site), K ≤ #A → Real.exp (-stat 0 A - 0) ≤ δ
    refine ⟨⌈-Real.log δ / cFactor 1 15⌉₊, fun A hA => (Real.le_log_iff_exp_le h).1 ?_⟩
    --> h✝ : #A✝ ≤ 64;  hA : ⌈-Real.log δ / cFactor 1 15⌉₊ ≤ #A  ⊢ -stat 0 A - 0 ≤ Real.log δ
    rw [Nat.ceil_le, div_le_iff₀ (by positivity)] at hA
    --> hA : -Real.log δ ≤ ↑(#A) * cFactor 1 15
    linear_combination hA + grow A
  --> A : Finset Site;  h : #A < 64  ⊢ 0 ≤ gen (fun B => Spec.ofLevel (level 0 (#B) (energy 0 B))) A
  obtain rfl | p := A.eq_empty_or_nonempty
  --> h : #∅ < 64  ⊢ 0 ≤ gen (fun B => Spec.ofLevel (level 0 (#B) (energy 0 B))) ∅
  · rw [Core.gen_empty]
  --> p : A.Nonempty
  refine (G (cLift / 2 ^ 24) A).trans (gen_le_gen (by rw [E A h.le, if_neg p.card_ne_zero]) fun B hB => ?_)
  --> B : Finset Site;  hB : #B ≤ #A + 1
  --> ⊢ Real.exp (-stat 0 B - ↑cLift / 2 ^ 24) ≤ Spec.ofLevel (level 0 (#B) (energy 0 B))
  rw [E B (hB.trans h)]
  --> ⊢ Real.exp (-stat 0 B - ↑cLift / 2 ^ 24) ≤ Real.exp (-stat 0 B - ↑(if #B = 0 then 0 else cLift) / 2 ^ 24)
  gcongr
  --> ⊢ (if #B = 0 then 0 else cLift) ≤ cLift
  split_ifs <;> simp

/-! The upper side. -/

noncomputable def flows (c : ℕ) (A : Finset Site) : ℝ := ∑ v ∈ range 2, ∑ j ∈ range 3, cMix c (2 + 2 * j + v) * flow (j + 1) v A

/-- What a mix of lanes says. -/
theorem reduced (F : Facts) (h : cSigns c #A = 1) (big : #A < 64 ∨ cTail / 2 ^ 62 < ext A) :
    cSpare c #A (stat 2 A) (stat 2 A) + cExtra c #A (stat 2 A) * total (cColumn 1) A + 4 * cMix c 17 * rates A + flows c A ≤ 0 := by
  obtain ⟨e0, e1, e16, phi, pos, s0, s1, s2, s3⟩ := of_ite ((cSigns_def ..).symm.trans h)
  --> e0 : cMix c 0 = 0;  e1 : cMix c 1 = 0;  e16 : cMix c 16 = 0
  --> phi : cMix c 18 = 0 ∨ 64 ≤ #A ∧ cMix c 18 ≤ 0;  pos : ∀ i < 13, 0 ≤ cMix c i;  s0 : cMix c 20 ≤ 0
  --> s1 : 0 ≤ cMix c 19 + 2 * √↑(#A) * cMix c 20;  s2 : cMix c 22 ≤ 0
  --> s3 : 0 ≤ cMix c 21 + 3 * √↑(#A) * cMix c 22
  obtain ⟨-, -, -, -, -, -, p, a, b⟩ := F.cColumn
  --> p : cIsPhi (cColumn 5) = 1;  a : cCouple 1 (cColumn 6) (cColumn 7) = 1
  --> b : cCouple 2 (cColumn 8) (cColumn 9) = 1
  replace a := couple a A
  --> a : 0 ≤ total (cColumn 6) A ∧ total (cColumn 7) A + 4 * ↑1 * ↑(#A) ≤ (↑1 + 1) * √↑(#A) * total (cColumn 6) A
  replace b := couple b A
  --> b : 0 ≤ total (cColumn 8) A ∧ total (cColumn 9) A + 4 * ↑2 * ↑(#A) ≤ (↑2 + 1) * √↑(#A) * total (cColumn 8) A
  replace phi : cMix c 18 * (cPhi / 256) ≤ cMix c 18 * total (cColumn 5) A := by
    obtain e | ⟨a, b⟩ := phi
    --> e : cMix c 18 = 0
    · simp [e]
    --> a : 64 ≤ #A;  b : cMix c 18 ≤ 0
    · exact mul_le_mul_of_nonpos_left (phi_le F p (big.resolve_left a.not_gt)) b
  linear_combination (norm := skip) lane_le F (lane_mix c) pos A + phi + mul_nonneg a.1 s1 + mul_le_mul_of_nonpos_left a.2 s0 + mul_nonneg b.1 s3 + mul_le_mul_of_nonpos_left b.2 s2
  refine le_of_eq ?_
  simp [sum_range_succ, column, totals F, cSign_def, cSpare_def, cExtra_def, flows, e0, e1, e16]
  ring

theorem signs_nonneg {j : ℕ} (h : cSigns c n = 1) (hv : v < 2) (hj : j ∈ range 3) : 0 ≤ cMix c (2 + 2 * j + v) :=
  (of_ite ((cSigns_def ..).symm.trans h)).2.2.2.2.1 _ (by rw [mem_range] at hj; /-> hj : j < 3  ⊢ 2 + 2 * j + v < 13 -/ omega)

theorem limit (F : Facts) {x : ℝ} (h : cLimit c #A x = 1) (big : #A < 64 ∨ cTail / 2 ^ 62 < ext A) : 0 ≤ stat 2 A ∧ stat 2 A < x := by
  obtain ⟨s, e1, e2, e3, a, b, e⟩ := of_ite ((cLimit_def ..).symm.trans h)
  --> s : cSigns c #A = 1;  e1 : cMix c 17 = 0;  e2 : cMix c 8 = 0;  e3 : cMix c 9 = 0
  --> a : 0 ≤ cMix c 13 - cMix c 10 * ↑(#A) / 1024;  b : 0 < cSpare c (#A) x x;  e : 0 ≤ cExtra c (#A) x
  have r := reduced F s big
  --> r : cSpare c (#A) (stat 2 A) (stat 2 A) + cExtra c (#A) (stat 2 A) * total (cColumn 1) A + 4 * cMix c 17 * rates A + flows c A ≤ 0
  have : 0 ≤ flows c A := sum_nonneg fun v hv => sum_nonneg fun j hj => mul_nonneg (signs_nonneg s (mem_range.1 hv) hj) (flow_nonneg ..)
  simp only [cSpare_def, cExtra_def, e1, e2, e3] at r b e
  --> r : ↑(#A) * (cMix c 15 - 4 * cMix c 20 - 8 * cMix c 22 - cMix c 12 * ↑(#A) / 1024) + cMix c 18 * ↑cPhi / 256 + (cMix c 13 - cMix c 10 * ↑(#A) / 1024) * (stat 2 A + stat 2 A) / 2 - 0 * stat 2 A * stat 2 A / 1024 + (cMix c 14 - (cMix c 11 * ↑(#A) + 0 * stat 2 A) / 1024) * total (cColumn 1) A + 4 * 0 * rates A + flows c A ≤ 0
  --> b : 0 < ↑(#A) * (cMix c 15 - 4 * cMix c 20 - 8 * cMix c 22 - cMix c 12 * ↑(#A) / 1024) + cMix c 18 * ↑cPhi / 256 + (cMix c 13 - cMix c 10 * ↑(#A) / 1024) * (x + x) / 2 - 0 * x * x / 1024
  --> e : 0 ≤ cMix c 14 - (cMix c 11 * ↑(#A) + 0 * x) / 1024
  exact ⟨(totals F A).1 ▸ column_nonneg F three_pos A, lt_of_mul_lt_mul_left (by linear_combination r + b + this + mul_nonneg e (column_nonneg F (c := 1) (by omega) A)) a⟩

theorem between {x : ℝ} {v : ℕ → ℝ} (lo : v 0 ≤ x) (hi : x < v k) : ∃ i < k, ∃ θ, 0 ≤ θ ∧ 0 ≤ 1 - θ ∧ (1 - θ) * v i + θ * v (i + 1) = x := by
  induction k with
  --> hi : x < v 0  ⊢ ∃ i < 0, ∃ θ, 0 ≤ θ ∧ 0 ≤ 1 - θ ∧ (1 - θ) * v i + θ * v (i + 1) = x
  | zero => exact (hi.not_ge lo).elim
  | succ k ih =>
    --> ih : x < v k → ∃ i < k, ∃ θ, 0 ≤ θ ∧ 0 ≤ 1 - θ ∧ (1 - θ) * v i + θ * v (i + 1) = x
    --> hi : x < v (k + 1)  ⊢ ∃ i < k + 1, ∃ θ, 0 ≤ θ ∧ 0 ≤ 1 - θ ∧ (1 - θ) * v i + θ * v (i + 1) = x
    refine (lt_or_ge x _).elim (fun c => (ih c).imp fun i => .imp_left (by omega)) fun c => ?_
    --> c : v k ≤ x
    obtain ⟨θ, h, e⟩ := segment_eq_image ℝ (v k) _ ▸ Icc_subset_segment ⟨c, hi.le⟩
    --> θ : ℝ;  h : θ ∈ Set.Icc 0 1;  e : (fun θ => (1 - θ) • v k + θ • v (k + 1)) θ = x
    exact ⟨k, lt_add_one _, θ, h.1, sub_nonneg.2 h.2, e⟩

theorem exp_mix {θ w x y X Y : ℝ} (a : 0 ≤ θ) (b : 0 ≤ 1 - θ) (hx : Real.exp x ≤ X) (hy : Real.exp y ≤ Y) (h : w ≤ (1 - θ) * x + θ * y) : Real.exp w ≤ (1 - θ) * X + θ * Y := by
  linear_combination (1 - θ) * (exp_tangent w x + hx) + θ * (exp_tangent w y + hy) + Real.exp w * h

theorem covers {x y : ℝ} {z : Site} (F : Facts) (hv : chi A z + v = 1) (s : cSigns c n = 1) (h : cCovers c n v x y = 1) :
    Real.exp (cG (n + 2 * v - 1) (x - drop 2 A z) + (max 0 (cBend n - cBend (n + 2 * v - 1)) * y / 4 + 1 / 16777216 - cG n x))
      ≤ ∑ j ∈ range 3, cMix c (2 + 2 * j + v) * Real.exp (cTilt (j + 1) 2 * drop 2 A z) := by
  replace h := of_ite ((cCovers_def ..).symm.trans h)
  --> h : ∀ k < 128, ∀ e < 2, Real.exp (cG (n + 2 * v - 1) (x + (2 * ↑v - 1) * cGrid (k + e)) + (max 0 (cBend n - cBend (n + 2 * v - 1)) * y / 4 + 1 / 16777216 - cG n x)) ≤ cMix c (2 + v) * cTangent 0 v k e + cMix c (4 + v) * cTangent 1 v k e + cMix c (6 + v) * cTangent 2 v k e
  obtain ⟨-, -, lo, hi, -⟩ := F.cUpper
  --> lo : cGrid 0 + cBias2 ≤ 0;  hi : ↑(cMost 2) < 1024 * (cGrid 128 + cBias2)
  obtain ⟨l, le, e⟩ := drop_range F F.cStats.1 A z
  --> l : ℕ;  le : l ≤ cMost 2
  --> e : 67108864 * ((2 * ↑(chi A z) - 1) * drop 2 A z) + ↑(cBias 2) = ↑(cStat 2 2) * ↑l
  rw [cBias2_def] at lo hi
  --> lo : cGrid 0 + ↑(cBias 2) / 67108864 ≤ 0
  --> hi : ↑(cMost 2) < 1024 * (cGrid 128 + ↑(cBias 2) / 67108864)
  have pos {j} := @signs_nonneg c n v j s (by omega)
  --> pos : ∀ {j : ℕ}, j ∈ range 3 → 0 ≤ cMix c (2 + 2 * j + v)
  rify at le hv
  --> le : ↑l ≤ ↑(cMost 2);  hv : ↑(chi A z) + ↑v = 1
  rw [eq_sub_of_add_eq hv] at e
  --> e : 67108864 * ((2 * (1 - ↑v) - 1) * drop 2 A z) + ↑(cBias 2) = ↑(cStat 2 2) * ↑l
  obtain ⟨k, hk, θ, a, b, e⟩ := between (v := cGrid) (k := 128) (x := (1 - 2 * v) * drop 2 A z) (by norm_num [F.cLevel] at e; /-> e : 67108864 * ((2 * (1 - ↑v) - 1) * drop 2 A z) + ↑(cBias 2) = 65536 * ↑l  ⊢ cGrid 0 ≤ (1 - 2 * ↑v) * drop 2 A z -/ linarith [l.cast_nonneg (α := ℝ)])
    (by norm_num [F.cLevel] at e; /-> e : 67108864 * ((2 * (1 - ↑v) - 1) * drop 2 A z) + ↑(cBias 2) = 65536 * ↑l  ⊢ (1 - 2 * ↑v) * drop 2 A z < cGrid 128 -/ linarith)
  --> k : ℕ;  hk : k < 128;  θ : ℝ;  a : 0 ≤ θ;  b : 0 ≤ 1 - θ
  --> e : (1 - θ) * cGrid k + θ * cGrid (k + 1) = (1 - 2 * ↑v) * drop 2 A z
  replace e : drop 2 A z = (1 - 2 * v) * ((1 - θ) * cGrid k + θ * cGrid (k + 1)) := by
    obtain rfl | rfl : v = 0 ∨ v = 1 := by norm_cast at hv; /-> hv : chi A z + v = 1 -/ omega
    --> ⊢ drop 2 A z = (1 - 2 * ↑0) * ((1 - θ) * cGrid k + θ * cGrid (k + 1))
    all_goals norm_num [e]
  generalize n + 2 * v - 1 = m at h
  --> m : ℕ
  --> h : ∀ k < 128, ∀ e < 2, Real.exp (cG m (x + (2 * ↑v - 1) * cGrid (k + e)) + (max 0 (cBend n - cBend m) * y / 4 + 1 / 16777216 - cG n x)) ≤ …
  --> ⊢ Real.exp (cG m (x - drop 2 A z) + (max 0 (cBend n - cBend m) * y / 4 + 1 / 16777216 - cG n x)) ≤ …
  refine (exp_mix a b (h k hk 0 two_pos) (h k hk 1 one_lt_two) ?_).trans ?_
  --> ⊢ cG m (x - drop 2 A z) + … ≤ (1 - θ) * (cG m (x + (2 * ↑v - 1) * cGrid (k + 0)) + (max 0 (cBend n - cBend m) * y / 4 + 1 / 16777216 - cG n x)) + θ * (cG m (x + (2 * ↑v - 1) * cGrid (k + 1)) + (max 0 (cBend n - cBend m) * y / 4 + 1 / 16777216 - cG n x))
  · simp only [cG_def, e, add_zero]
    linear_combination θ * (1 - θ) * ((1 - 2 * v) * (cGrid k - cGrid (k + 1))) ^ 2 * (by rw [cBend_def]; positivity : 0 ≤ cBend m)
  --> ⊢ (1 - θ) * (cMix c (2 + v) * cTangent 0 v k 0 + cMix c (4 + v) * cTangent 1 v k 0 + cMix c (6 + v) * cTangent 2 v k 0) + θ * (cMix c (2 + v) * cTangent 0 v k 1 + cMix c (4 + v) * cTangent 1 v k 1 + cMix c (6 + v) * cTangent 2 v k 1) ≤ …
  refine le_of_eq_of_le ?_ (sum_le_sum fun j hj => mul_le_mul_of_nonneg_left (exp_tangent ((1 - 2 * v) * cTilt (j + 1) 2 * ((cGrid k + cGrid (k + 1)) / 2)) _) (pos hj))
  --> ⊢ … = ∑ i ∈ range 3, cMix c (2 + 2 * i + v) * (Real.exp ((1 - 2 * ↑v) * cTilt (i + 1) 2 * ((cGrid k + cGrid (k + 1)) / 2)) * (cTilt (i + 1) 2 * drop 2 A z - (1 - 2 * ↑v) * cTilt (i + 1) 2 * ((cGrid k + cGrid (k + 1)) / 2) + 1))
  simp only [cTangent_def, sum_range_succ, sum_range_zero, e, add_zero, Nat.reduceMul, Nat.reduceAdd]
  ring

noncomputable def upper (A : Finset Site) : ℝ := Real.exp (-((tally 1 A + cPlus (#A * 2 + 1) % 281474976710656 + 16384 * tally 2 A : ℕ)
  - (1099511627776 + curve (#A * 2 + 1) (tally 2 A) / 16777216 : ℕ) : ℝ) / 2 ^ 24)

theorem upper_eq (F : Facts) (A : Finset Site) : ∃ δ : ℝ, 0 ≤ δ ∧ δ ≤ 1 / 16777216 ∧ upper A = Real.exp (cG #A (stat 2 A) - stat 1 A - δ) := by
  obtain ⟨n, -, u1, u2, -⟩ := F.cLevel
  --> n : cStats = 3;  u1 : cStat 1 2 = 4;  u2 : cStat 2 2 = 65536
  have e1 := tally_eq F (e := 1) (by omega) A
  --> e1 : 67108864 * stat 1 A + ↑(cBias 1) * ↑(#A) = ↑(cStat 1 2) * ↑(tally 1 A)
  have e2 := tally_eq F (e := 2) (by omega) A
  --> e2 : 67108864 * stat 2 A + ↑(cBias 2) * ↑(#A) = ↑(cStat 2 2) * ↑(tally 2 A)
  rw [u1] at e1
  --> e1 : 67108864 * stat 1 A + ↑(cBias 1) * ↑(#A) = ↑4 * ↑(tally 1 A)
  rw [u2] at e2
  --> e2 : 67108864 * stat 2 A + ↑(cBias 2) * ↑(#A) = ↑65536 * ↑(tally 2 A)
  have e := (Nat.div_add_mod _ 16777216).trans (curve.eq_1 (#A * 2 + 1) (tally 2 A))
  --> e : 16777216 * (curve (#A * 2 + 1) (tally 2 A) / 16777216) + curve (#A * 2 + 1) (tally 2 A) % 16777216 = (cSlope (#A * 2 + 1) % 1099511627776 + cSlope (#A * 2 + 1) / 35184372088832 * tally 2 A) * tally 2 A
  have l := Nat.mod_lt (curve (#A * 2 + 1) (tally 2 A)) (y := 16777216) (by omega)
  --> l : curve (#A * 2 + 1) (tally 2 A) % 16777216 < 16777216
  simp only [upper, cG_def, cU_def, cBend_def, cBase_def, cBias1_def, show stat 2 A + #A * cBias2 = tally 2 A / 1024 by rw [cBias2_def]; /-> ⊢ stat 2 A + ↑(#A) * (↑(cBias 2) / 67108864) = ↑(tally 2 A) / 1024 -/ linear_combination e2 / 2 ^ 26]
  generalize curve _ _ / _ = q, curve _ _ % _ = r, cPlus _ % _ = p, cSlope _ % _ = s, cSlope _ / _ = t at *
  --> q r p s t : ℕ;  e : 16777216 * q + r = (s + t * tally 2 A) * tally 2 A;  l : r < 16777216
  --> ⊢ ∃ δ, 0 ≤ δ ∧ δ ≤ 1 / 16777216 ∧ Real.exp (-(↑(tally 1 A + p + 16384 * tally 2 A) - ↑(1099511627776 + q)) / 2 ^ 24) = Real.exp (65536 - ↑p / 16777216 - ↑(#A) * (↑(cBias 1) / 67108864) + (↑s / 274877906944 - 1 + ↑t / 268435456 * (↑(tally 2 A) / 1024)) * (↑(tally 2 A) / 1024) - stat 1 A - δ)
  rify at e l
  --> e : 16777216 * ↑q + ↑r = (↑s + ↑t * ↑(tally 2 A)) * ↑(tally 2 A);  l : ↑r < 16777216
  refine ⟨r / 2 ^ 48, by positivity, by linarith only [l], congrArg _ ?_⟩
  --> ⊢ … / 2 ^ 24 = … - ↑r / 2 ^ 48
  push_cast
  --> ⊢ -(↑(tally 1 A) + ↑p + 16384 * ↑(tally 2 A) - (1099511627776 + ↑q)) / 2 ^ 24 = …
  linear_combination e / 2 ^ 48 + e1 / 2 ^ 26

theorem gen_upper (F : Facts) (hA : A.Nonempty) (lt : #A < cLast + 1) (big : #A < 64 ∨ cTail / 2 ^ 62 < ext A) : cKnots #A ≠ 0 ∧ gen upper A ≤ 0 := by
  obtain ⟨-, -, -, -, tilt, H⟩ := F.cUpper
  --> tilt : ∀ j < 3, cTilt (j + 1) 0 = 0 ∧ cTilt (j + 1) 1 = 1
  obtain ⟨lo, hi, H, C⟩ := (H _ lt).resolve_left hA.card_ne_zero
  --> lo : cKnot (#A) 0 = 0;  hi : cLimit (cItem (cItem 4 #A) 0) (#A) (cKnot (#A) (cKnots #A)) = 1
  --> H : ∀ i < cKnots #A, cEnd (#A) (cBlend (#A) i) (cBlend (#A) (i + 1)) (cKnot (#A) i) (cKnot (#A) (i + 1)) = 1 ∧ cEnd (#A) (cBlend (#A) (i + 1)) (cBlend (#A) i) (cKnot (#A) (i + 1)) (cKnot (#A) i) = 1 ∧ (cKnot (#A) i - cKnot (#A) (i + 1)) ^ 2 ≤ min (cReach (#A) i) (cReach (#A) (i + 1))
  --> C : ∀ i < cKnots #A + 1, ∀ v < 2, cKnots #A = 0 ∨ cCovers (cBlend (#A) i) (#A) v (cKnot (#A) i) (cReach (#A) i) = 1
  replace hi := limit F hi big
  --> hi : 0 ≤ stat 2 A ∧ stat 2 A < cKnot (#A) (cKnots #A)
  obtain ⟨i, hi, θ, a, b, e⟩ := between (lo.trans_le hi.1) hi.2
  --> i : ℕ;  hi : i < cKnots #A;  θ : ℝ;  a : 0 ≤ θ;  b : 0 ≤ 1 - θ
  --> e : (1 - θ) * cKnot (#A) i + θ * cKnot (#A) (i + 1) = stat 2 A
  obtain ⟨h0, h1, r⟩ := H i hi
  --> h0 : cEnd (#A) (cBlend (#A) i) (cBlend (#A) (i + 1)) (cKnot (#A) i) (cKnot (#A) (i + 1)) = 1
  --> h1 : cEnd (#A) (cBlend (#A) (i + 1)) (cBlend (#A) i) (cKnot (#A) (i + 1)) (cKnot (#A) i) = 1
  --> r : (cKnot (#A) i - cKnot (#A) (i + 1)) ^ 2 ≤ min (cReach (#A) i) (cReach (#A) (i + 1))
  have c0 (v hv) := (C i (by omega) v hv).resolve_left hi.ne_zero
  --> c0 : ∀ v < 2, cCovers (cBlend (#A) i) (#A) v (cKnot (#A) i) (cReach (#A) i) = 1
  have d0 (v hv) := (C (i + 1) (by omega) v hv).resolve_left hi.ne_zero
  --> d0 : ∀ v < 2, cCovers (cBlend (#A) (i + 1)) (#A) v (cKnot (#A) (i + 1)) (cReach (#A) (i + 1)) = 1
  generalize cBlend #A i = c, cBlend #A (i + 1) = d, cKnot #A i = x, cKnot #A (i + 1) = y at h0 h1 e r c0 d0
  --> c d : ℕ;  x y : ℝ;  h0 : cEnd (#A) c d x y = 1;  h1 : cEnd (#A) d c y x = 1
  --> e : (1 - θ) * x + θ * y = stat 2 A;  r : (x - y) ^ 2 ≤ min (cReach (#A) i) (cReach (#A) (i + 1))
  --> c0 : ∀ v < 2, cCovers c (#A) v x (cReach (#A) i) = 1
  --> d0 : ∀ v < 2, cCovers d (#A) v y (cReach (#A) (i + 1)) = 1
  obtain ⟨s, z, p0, p1, p2, p3⟩ := of_ite ((cEnd_def ..).symm.trans h0)
  --> s : cSigns c #A = 1;  z : cMix c 17 = -0.25;  p0 : 0 ≤ cSpare c (#A) x x
  --> p1 : 0 ≤ 2 * cSpare c (#A) x y + cSpare d (#A) x x;  p2 : 0 ≤ cExtra c (#A) x
  --> p3 : 0 ≤ cExtra c (#A) y + cExtra d (#A) x
  obtain ⟨t, w, q0, q1, q2, q3⟩ := of_ite ((cEnd_def ..).symm.trans h1)
  --> t : cSigns d #A = 1;  w : cMix d 17 = -0.25;  q0 : 0 ≤ cSpare d (#A) y y
  --> q1 : 0 ≤ 2 * cSpare d (#A) y x + cSpare c (#A) y y;  q2 : 0 ≤ cExtra d (#A) y
  --> q3 : 0 ≤ cExtra d (#A) x + cExtra c (#A) y
  have W : (1 - θ) * flows c A + θ * flows d A - rates A ≤ 0 := by
    have E := column_nonneg F (c := 1) (by omega) A
    --> E : 0 ≤ total (cColumn 1) A
    linear_combination (norm := (simp only [← e, z, w, cSpare_def, cExtra_def]; exact le_of_eq (by ring))) (1 - θ) * reduced F s big + θ * reduced F t big
      + (1 - θ) ^ 2 * ((1 - θ) * p0 + θ * p1) + θ ^ 2 * (θ * q0 + (1 - θ) * q1) + total (cColumn 1) A * ((1 - θ) ^ 2 * p2 + θ * (1 - θ) * p3 + θ ^ 2 * q2)
  refine ⟨by omega, le_trans ?_ (mul_nonpos_of_nonneg_of_nonpos (a := upper A) (Real.exp_nonneg _) W)⟩
  --> ⊢ gen upper A ≤ upper A * ((1 - θ) * flows c A + θ * flows d A - rates A)
  simp only [gen_near, mul_sub, sum_sub_distrib, ← sum_mul]
  --> ⊢ ∑ x ∈ near A, ↑(rateAt A x) * upper (toggle A x) - (∑ i ∈ near A, ↑(rateAt A i)) * upper A ≤ upper A * ((1 - θ) * flows c A + θ * flows d A) - upper A * rates A
  refine sub_le_sub ((sum_kinds _ A).trans_le ?_) (mul_comm ..).le
  --> ⊢ ∑ v ∈ range 2, ∑ z ∈ near A with chi A z ≠ v, ↑(rateAt A z) * upper (toggle A z) ≤ …
  simp only [flows, flow, mul_sum, sum_comm (s := range 3), ← sum_add_distrib]
  --> ⊢ … ≤ ∑ x ∈ range 2, ∑ x_1 ∈ near A with chi A x_1 ≠ x, ∑ i ∈ range 3, upper A * ((1 - θ) * (cMix c (2 + 2 * i + x) * (↑(rateAt A x_1) * Real.exp (∑ e ∈ range 3, cTilt (i + 1) e * drop e A x_1))) + θ * (cMix d (2 + 2 * i + x) * (↑(rateAt A x_1) * Real.exp (∑ e ∈ range 3, cTilt (i + 1) e * drop e A x_1))))
  refine sum_le_sum fun v hv => sum_le_sum fun z hz => ?_
  --> v : ℕ;  hv : v ∈ range 2;  z : Site;  hz : z ∈ {z ∈ near A | chi A z ≠ v}
  --> ⊢ ↑(rateAt A z) * upper (toggle A z) ≤ ∑ i ∈ range 3, upper A * ((1 - θ) * (cMix c (2 + 2 * i + v) * (↑(rateAt A z) * Real.exp (∑ e ∈ range 3, cTilt (i + 1) e * drop e A z))) + θ * (cMix d (2 + 2 * i + v) * (↑(rateAt A z) * Real.exp (∑ e ∈ range 3, cTilt (i + 1) e * drop e A z))))
  replace hv : chi A z + v = 1 := by have := chi_lt A z; simp at hv hz; /-> this : chi A z < 2;  hv : v ≤ 1;  hz : z ∈ near A ∧ ¬chi A z = v -/ omega
  have n : #(toggle A z) = #A + 2 * v - 1 := by
    clear * - hv
    by_cases h : z ∈ A <;> simp [chi, h] at hv <;> simp [toggle, h, hv]
  obtain ⟨δ, -, u, e0⟩ := upper_eq F A
  --> δ : ℝ;  u : δ ≤ 1 / 16777216;  e0 : upper A = Real.exp (cG (#A) (stat 2 A) - stat 1 A - δ)
  obtain ⟨δ', u', -, e1⟩ := upper_eq F (toggle A z)
  --> δ' : ℝ;  u' : 0 ≤ δ'
  --> e1 : upper (toggle A z) = Real.exp (cG (#(toggle A z)) (stat 2 (toggle A z)) - stat 1 (toggle A z) - δ')
  rw [le_min_iff] at r
  --> r : (x - y) ^ 2 ≤ cReach (#A) i ∧ (x - y) ^ 2 ≤ cReach (#A) (i + 1)
  have := exp_mix (w := Real.log (upper (toggle A z)) - Real.log (upper A) - drop 1 A z) a b (covers F hv s (c0 v (by omega))) (covers F hv t (d0 v (by omega))) (by
    --> ⊢ Real.log (upper (toggle A z)) - Real.log (upper A) - drop 1 A z ≤ (1 - θ) * (cG (#A + 2 * v - 1) (x - drop 2 A z) + (max 0 (cBend #A - cBend (#A + 2 * v - 1)) * cReach (#A) i / 4 + 1 / 16777216 - cG (#A) x)) + θ * (cG (#A + 2 * v - 1) (y - drop 2 A z) + (max 0 (cBend #A - cBend (#A + 2 * v - 1)) * cReach (#A) (i + 1) / 4 + 1 / 16777216 - cG (#A) y))
    simp only [e0, e1, Real.log_exp, n, stat_toggle F F.cStats.1, stat_toggle F (Nat.lt_of_succ_lt F.cStats.1), cG_def, ← e]
    have := le_max_left 0 (cBend #A - cBend (#A + 2 * v - 1))
    --> this : 0 ≤ max 0 (cBend #A - cBend (#A + 2 * v - 1))  ⊢ (long)
    linear_combination u + u' + (x - y) ^ 2 * (θ * (1 - θ) * le_max_right 0 (cBend #A - cBend (#A + 2 * v - 1)) + (θ - 1 / 2) ^ 2 * this)
      + max 0 (cBend #A - cBend (#A + 2 * v - 1)) / 4 * ((1 - θ) * r.1 + θ * r.2))
  --> this : Real.exp (Real.log (upper (toggle A z)) - Real.log (upper A) - drop 1 A z) ≤ (1 - θ) * ∑ j ∈ range 3, cMix c (2 + 2 * j + v) * Real.exp (cTilt (j + 1) 2 * drop 2 A z) + θ * ∑ j ∈ range 3, cMix d (2 + 2 * j + v) * Real.exp (cTilt (j + 1) 2 * drop 2 A z)
  have pos (A) : 0 < upper A := Real.exp_pos _
  simp only [Real.exp_sub, Real.exp_log (pos _), div_le_iff₀ (Real.exp_pos _), div_le_iff₀ (pos _), mul_sum, ← sum_add_distrib, sum_mul] at this
  --> this : upper (toggle A z) ≤ ∑ i ∈ range 3, ((1 - θ) * (cMix c (2 + 2 * i + v) * Real.exp (cTilt (i + 1) 2 * drop 2 A z)) + θ * (cMix d (2 + 2 * i + v) * Real.exp (cTilt (i + 1) 2 * drop 2 A z))) * Real.exp (drop 1 A z) * upper A
  grw [this, mul_sum]
  --> ⊢ ∑ i ∈ range 3, ↑(rateAt A z) * (((1 - θ) * (cMix c (2 + 2 * i + v) * Real.exp (cTilt (i + 1) 2 * drop 2 A z)) + θ * (cMix d (2 + 2 * i + v) * Real.exp (cTilt (i + 1) 2 * drop 2 A z))) * Real.exp (drop 1 A z) * upper A) ≤ …
  refine sum_le_sum fun j hj => le_of_eq ?_
  --> j : ℕ;  hj : j ∈ range 3  ⊢ (long)
  simp [sum_range_succ, tilt j (mem_range.1 hj), Real.exp_add]
  ring

theorem level_upper (F : Facts) (hA : #A ≤ 64) : Spec.ofLevel (level 1 #A (energy 1 A)) = min 1 (upper A) := by
  rw [level_eq F one_lt_two hA, upper, Spec.ofLevel]
  --> ⊢ Real.exp (-↑(tally 1 A + cPlus (#A * 2 + 1) % 281474976710656 + 16384 * tally 2 A - (1099511627776 + curve (#A * 2 + 1) (tally 2 A) / 16777216)) / 2 ^ 24) = min 1 (Real.exp (-(↑(tally 1 A + cPlus (#A * 2 + 1) % 281474976710656 + 16384 * tally 2 A) - ↑(1099511627776 + curve (#A * 2 + 1) (tally 2 A) / 16777216)) / 2 ^ 24))
  generalize tally 1 A + _ + _ = a, 1099511627776 + _ = b
  --> a b : ℕ  ⊢ Real.exp (-↑(a - b) / 2 ^ 24) = min 1 (Real.exp (-(↑a - ↑b) / 2 ^ 24))
  obtain h | h := le_total a b <;> have := (Nat.cast_le (α := ℝ)).2 h
  --> h : a ≤ b;  this : ↑a ≤ ↑b
  · rw [min_eq_left (Real.one_le_exp (by linarith))]
    --> ⊢ Real.exp (-↑(a - b) / 2 ^ 24) = 1
    simp [h]
  --> h : b ≤ a;  this : ↑b ≤ ↑a
  · rw [min_eq_right (Real.exp_le_one_iff.2 (by linarith)), Nat.cast_sub h]

theorem ext_le_upper (F : Facts) (hA : #A ≤ cLast) : ext A ≤ upper A + cTail / 2 ^ 62 := by
  have pos (A) : 0 ≤ upper A := Real.exp_nonneg _
  let f (A) := if #A ≤ cLast ∧ upper A + cTail / 2 ^ 62 < ext A then upper A + cTail / 2 ^ 62 else ext A
  have le (A) (h : #A ≤ cLast) : f A ≤ upper A + cTail / 2 ^ 62 := by
    simp only [f, h, true_and]
    --> ⊢ (if upper A + ↑cTail / 2 ^ 62 < ext A then upper A + ↑cTail / 2 ^ 62 else ext A) ≤ upper A + ↑cTail / 2 ^ 62
    split_ifs <;> linarith
  refine (ext_le (f := f) (fun A => ite_nonneg (add_nonneg (pos A) (by positivity)) (ext_nonneg A)) ?_ (fun A hA => ?_) A).trans (le A hA)
  --> ⊢ 1 ≤ f ∅
  · unfold f
    --> ⊢ 1 ≤ if #∅ ≤ cLast ∧ upper ∅ + ↑cTail / 2 ^ 62 < ext ∅ then upper ∅ + ↑cTail / 2 ^ 62 else ext ∅
    split_ifs
    --> h✝ : #∅ ≤ cLast ∧ upper ∅ + ↑cTail / 2 ^ 62 < ext ∅  ⊢ 1 ≤ upper ∅ + ↑cTail / 2 ^ 62
    · exact le_add_of_le_of_nonneg (by simp [upper, curve, tally, F.cLevel.2.2.2.2.2.2.2.1]) (by positivity)
    --> h✝ : ¬(#∅ ≤ cLast ∧ upper ∅ + ↑cTail / 2 ^ 62 < ext ∅)  ⊢ 1 ≤ ext ∅
    · exact ext_empty.ge
  --> hA✝ : #A✝ ≤ cLast;  hA : A.Nonempty  ⊢ gen f A ≤ 0
  by_cases h : #A ≤ cLast ∧ upper A + cTail / 2 ^ 62 < ext A
  --> h : #A ≤ cLast ∧ upper A + ↑cTail / 2 ^ 62 < ext A
  · have G := gen_upper F hA (by omega) (.inr (lt_of_add_lt_of_nonneg_right h.2 (pos A)))
    --> G : cKnots #A ≠ 0 ∧ gen upper A ≤ 0
    have lt := h.1.lt_of_ne fun e => G.1 (e ▸ F.cUpper.2.1)
    --> lt : #A < cLast
    refine (gen_le_gen (g := fun A => upper A + cTail / 2 ^ 62) (if_pos h) fun B hB => le B (by omega)).trans ?_
    --> ⊢ gen (fun A => upper A + ↑cTail / 2 ^ 62) A ≤ 0
    rw [Core.gen_add, Core.gen_const, add_zero]
    --> ⊢ gen upper A ≤ 0
    exact G.2
  --> h : ¬(#A ≤ cLast ∧ upper A + ↑cTail / 2 ^ 62 < ext A)
  · refine (gen_le_gen (f := f) (if_neg h) fun B _ => ?_).trans (gen_ext A).le
    --> B : Finset Site;  x✝ : #B ≤ #A + 1  ⊢ f B ≤ ext B
    unfold f
    --> ⊢ (if #B ≤ cLast ∧ upper B + ↑cTail / 2 ^ 62 < ext B then upper B + ↑cTail / 2 ^ 62 else ext B) ≤ ext B
    split_ifs with h
    --> h : #B ≤ cLast ∧ upper B + ↑cTail / 2 ^ 62 < ext B  ⊢ upper B + ↑cTail / 2 ^ 62 ≤ ext B
    exacts [h.2.le, le_rfl]

theorem cert_upper (F : Facts) : Spec.Cert 1 (fun A => level 1 #A (energy 1 A)) cTail := by
  constructor <;> intro A h <;> rw [Path.sign, if_neg one_ne_zero, neg_one_mul]
  --> A : Finset Site;  h : #A ≤ 64
  --> ⊢ 0 ≤ -(ext A - Spec.ofLevel (level 1 (#A) (energy 1 A))) + ↑cTail / 2 ^ 62
  · have := ext_le_upper F (h.trans F.cUpper.1)
    --> this : ext A ≤ upper A + ↑cTail / 2 ^ 62
    have : (0 : ℝ) ≤ cTail := Nat.cast_nonneg _
    rw [level_upper F h, min_def]
    --> ⊢ 0 ≤ -(ext A - if 1 ≤ upper A then 1 else upper A) + ↑cTail / 2 ^ 62
    split_ifs <;> linarith [ext_le_one A]
  --> A : Finset Site;  h : #A < 64  ⊢ 0 ≤ -gen (fun B => Spec.ofLevel (level 1 (#B) (energy 1 B))) A
  have le (B) (hB : #B ≤ #A + 1) := le_min_iff.1 (level_upper F (hB.trans h)).le
  --> le : ∀ (B : Finset Site), #B ≤ #A + 1 → Spec.ofLevel (level 1 (#B) (energy 1 B)) ≤ 1 ∧ Spec.ofLevel (level 1 (#B) (energy 1 B)) ≤ upper B
  rw [neg_nonneg]
  --> ⊢ gen (fun B => Spec.ofLevel (level 1 (#B) (energy 1 B))) A ≤ 0
  obtain e | e := min_choice 1 (upper A) <;> rw [← level_upper F h.le] at e
  --> e : Spec.ofLevel (level 1 (#A) (energy 1 A)) = 1
  · exact (gen_le_gen e fun B hB => (le B hB).1).trans (Core.gen_const 1 A).le
  --> e : Spec.ofLevel (level 1 (#A) (energy 1 A)) = upper A
  · exact (gen_le_gen e fun B hB => (le B hB).2).trans (A.eq_empty_or_nonempty.elim (fun e => by rw [e, Core.gen_empty])
      fun p => (gen_upper F p (by have := F.cUpper.1; omega) (.inl h)).2)

theorem cert (F : Facts) (hk : k < 2) : Spec.Cert k (fun A => level k #A (energy k A)) cTail := by
  interval_cases k
  --> hk : 0 < 2  ⊢ Spec.Cert 0 (fun A => level 0 (#A) (energy 0 A)) cTail
  exacts [cert_lower F _, cert_upper F]

theorem level_zero (F : Facts) (hk : k < 2) : level k 0 0 = 0 := by
  interval_cases k
  --> hk : 0 < 2  ⊢ level 0 0 0 = 0
  · simpa using level_lower (A := ∅) F
  --> hk : 1 < 2  ⊢ level 1 0 0 = 0
  · simpa [curve, tally, F.cLevel.2.2.2.2.2.2.2.1] using level_eq (A := ∅) F one_lt_two

end CP.Cert

end

section -- Gen.Lower.Walk_Ratio



/-! The fixed-point arithmetic of both walkers (src/slow/ratio.txt). -/

namespace Walk
open Problem Finset Numerics CP CP.Spec CP.Local CP.Moves CP.Step

theorem le_cast_div (a : ℕ) {b : ℕ} (h : 0 < b) : (a / b - 1 : ℝ) ≤ (a / b : ℕ) := by
  simpa only [Nat.floor_div_eq_div] using (Nat.sub_one_lt_floor (a / b : ℝ)).le

theorem wRatio_eq (h : Facts) (x : ℕ) : letI a := wExp (x / 32768 % 4096); letI t := 32767 - x % 32768
    wRatio x = (if x < 134217728 then a + (a + a / 16384 * wCurve t / 16777216) * t / 16777216 else 0) ∧ wRatio x < 2 ^ 49 := by
  have ha := (h.wExp (x / 32768 % 4096) (by omega)).2
  --> ha : wExp (x / 32768 % 4096) < 481000000000000
  have ht := Nat.sub_le 32767 (x % 32768)
  --> ht : 32767 - x % 32768 ≤ 32767
  have hc := (h.wCurve _ (Nat.lt_succ_of_le ht)).2
  --> hc : wCurve (32767 - x % 32768) ≤ 536870912
  simp only [wRatio_def]
  generalize wExp _ = a, wCurve _ = c at *
  --> a c : ℕ;  ha : a < 481000000000000;  hc : c ≤ 536870912
  --> ⊢ ((if x < 134217728 then wadd a (wmul (wadd a (wmul (a / 16384) c / 16777216)) (32767 - x % 32768) / 16777216) else 0) = if x < 134217728 then a + (a + a / 16384 * c / 16777216) * (32767 - x % 32768) / 16777216 else 0) ∧ (if x < 134217728 then wadd a (wmul (wadd a (wmul (a / 16384) c / 16777216)) (32767 - x % 32768) / 16777216) else 0) < 2 ^ 49
  generalize 32767 - _ = t at ht
  --> t : ℕ;  ht : t ≤ 32767
  --> ⊢ ((if x < 134217728 then wadd a (wmul … t / 16777216) else 0) = if x < 134217728 then a + (a + a / 16384 * c / 16777216) * t / 16777216 else 0) ∧ (if x < 134217728 then wadd a (wmul … t / 16777216) else 0) < 2 ^ 49
  have hu : a / 16384 * c ≤ 30000000000 * _ := Nat.mul_le_mul (by omega) hc
  --> hu : a / 16384 * c ≤ 30000000000 * 536870912
  rw [wmul_eq (b := c) (by omega) (by omega), Nat.mod_eq_of_lt (by omega)]
  --> ⊢ ((if x < 134217728 then wadd a (wmul (wadd a (a / 16384 * c / 16777216)) t / 16777216) else 0) = …) ∧ (if x < 134217728 then wadd a (wmul (wadd a (a / 16384 * c / 16777216)) t / 16777216) else 0) < 2 ^ 49
  generalize _ * c = u at hu
  --> u : ℕ;  hu : u ≤ 30000000000 * 536870912
  --> ⊢ ((if x < 134217728 then wadd a (wmul (wadd a (u / 16777216)) t / 16777216) else 0) = if x < 134217728 then a + (a + u / 16777216) * t / 16777216 else 0) ∧ (if x < 134217728 then wadd a (wmul (wadd a (u / 16777216)) t / 16777216) else 0) < 2 ^ 49
  have : (a + u / 16777216) * t ≤ 500000000000000 * _ := Nat.mul_le_mul (by omega) ht
  --> this : (a + u / 16777216) * t ≤ 500000000000000 * 32767
  simp (disch := omega) only [wmul_eq, wadd_of_lt, Nat.mod_eq_of_lt, true_and]
  --> ⊢ (if x < 134217728 then a + (a + u / 16777216) * t / 16777216 else 0) < 2 ^ 49
  split_ifs <;> omega

theorem wRatio_bounds (h : Facts) {x : ℕ} (hx : x < 134217728) :
    wRatio x ≤ 2 ^ 43 * Real.exp (4 - x / 2 ^ 24) ∧ (2 ^ 43 - 1 / 2) * Real.exp (4 - x / 2 ^ 24) - 5 / 2 ≤ wRatio x := by
  obtain ⟨lo, hc⟩ := h.wCurve (32767 - x % 32768) (by omega)
  --> lo : |4611686018427387904 * (Real.exp (↑(32767 - x % 32768) / 16777216) - 1) - ↑((274877906944 + wCurve (32767 - x % 32768)) * (32767 - x % 32768)) - 131072| ≤ 131072
  --> hc : wCurve (32767 - x % 32768) ≤ 536870912
  have hi := (h.wExp (x / 32768 % 4096) (by omega)).1
  --> hi : |8796093022208 * Real.exp ((67076097 - ↑(32768 * (x / 32768 % 4096))) / 16777216) - ↑(wExp (x / 32768 % 4096)) - 0.5| ≤ 0.5
  have ht := Nat.sub_le 32767 (x % 32768)
  --> ht : 32767 - x % 32768 ≤ 32767
  have split : x + (32767 - x % 32768) = 32768 * (x / 32768 % 4096) + 32767 := by omega
  rw [(wRatio_eq h x).1, if_pos hx]
  --> ⊢ ↑(wExp (x / 32768 % 4096) + (wExp (x / 32768 % 4096) + wExp (x / 32768 % 4096) / 16384 * wCurve (32767 - x % 32768) / 16777216) * (32767 - x % 32768) / 16777216) ≤ 2 ^ 43 * Real.exp (4 - ↑x / 2 ^ 24) ∧ … ≤ ↑(wExp (x / 32768 % 4096) + (wExp (x / 32768 % 4096) + wExp (x / 32768 % 4096) / 16384 * wCurve (32767 - x % 32768) / 16777216) * (32767 - x % 32768) / 16777216)
  generalize wExp _ = a, wCurve _ = c at *
  --> a c : ℕ;  lo : |… - ↑((274877906944 + c) * (32767 - x % 32768)) - 131072| ≤ 131072
  --> hc : c ≤ 536870912
  --> hi : |8796093022208 * Real.exp ((67076097 - ↑(32768 * (x / 32768 % 4096))) / 16777216) - ↑a - 0.5| ≤ 0.5
  --> ⊢ ↑(a + (a + a / 16384 * c / 16777216) * (32767 - x % 32768) / 16777216) ≤ 2 ^ 43 * Real.exp (4 - ↑x / 2 ^ 24) ∧ … ≤ ↑(a + (a + a / 16384 * c / 16777216) * (32767 - x % 32768) / 16777216)
  generalize 32767 - _ = t, 32768 * _ = i at *
  --> t i : ℕ;  ht : t ≤ 32767;  split : x + t = i + 32767
  --> lo : |4611686018427387904 * (Real.exp (↑t / 16777216) - 1) - ↑((274877906944 + c) * t) - 131072| ≤ 131072
  --> hi : |8796093022208 * Real.exp ((67076097 - ↑i) / 16777216) - ↑a - 0.5| ≤ 0.5
  --> ⊢ ↑(a + (a + a / 16384 * c / 16777216) * t / 16777216) ≤ 2 ^ 43 * Real.exp (4 - ↑x / 2 ^ 24) ∧ … ≤ ↑(a + (a + a / 16384 * c / 16777216) * t / 16777216)
  generalize e : a + _ = r
  --> r : ℕ;  e : a + (a + a / 16384 * c / 16777216) * t / 16777216 = r
  --> ⊢ ↑r ≤ 2 ^ 43 * Real.exp (4 - ↑x / 2 ^ 24) ∧ (2 ^ 43 - 1 / 2) * Real.exp (4 - ↑x / 2 ^ 24) - 5 / 2 ≤ ↑r
  have near : 2 ^ 62 * r ≤ a * (2 ^ 62 + (2 ^ 38 + c) * t) ∧ a * (2 ^ 62 + (2 ^ 38 + c) * t) ≤ 2 ^ 62 * r + 5 * 2 ^ 60 := by
    have (a b : ℕ) : a / (b + 1) * (b + 1) ≤ a ∧ a ≤ a / (b + 1) * (b + 1) + (b + 1) := ⟨Nat.div_mul_le_self .., (Nat.lt_div_mul_add b.succ_pos).le⟩
    have u := this a 16383
    --> u : a / (16383 + 1) * (16383 + 1) ≤ a ∧ a ≤ a / (16383 + 1) * (16383 + 1) + (16383 + 1)
    have v := this (a / 16384 * c) 16777215
    --> v : a / 16384 * c / (16777215 + 1) * (16777215 + 1) ≤ a / 16384 * c ∧ a / 16384 * c ≤ a / 16384 * c / (16777215 + 1) * (16777215 + 1) + (16777215 + 1)
    have w := this ((a + a / 16384 * c / 16777216) * t) 16777215
    --> w : (a + a / 16384 * c / 16777216) * t / (16777215 + 1) * (16777215 + 1) ≤ (a + a / 16384 * c / 16777216) * t ∧ (a + a / 16384 * c / 16777216) * t ≤ (a + a / 16384 * c / 16777216) * t / (16777215 + 1) * (16777215 + 1) + (16777215 + 1)
    simp only [← e, Nat.reduceAdd] at u v w ⊢
    --> u : a / 16384 * 16384 ≤ a ∧ a ≤ a / 16384 * 16384 + 16384
    --> v : a / 16384 * c / 16777216 * 16777216 ≤ a / 16384 * c ∧ a / 16384 * c ≤ a / 16384 * c / 16777216 * 16777216 + 16777216
    --> w : (a + a / 16384 * c / 16777216) * t / 16777216 * 16777216 ≤ (a + a / 16384 * c / 16777216) * t ∧ (a + a / 16384 * c / 16777216) * t ≤ (a + a / 16384 * c / 16777216) * t / 16777216 * 16777216 + 16777216
    --> ⊢ 2 ^ 62 * (a + (a + a / 16384 * c / 16777216) * t / 16777216) ≤ a * (2 ^ 62 + (2 ^ 38 + c) * t) ∧ a * (2 ^ 62 + (2 ^ 38 + c) * t) ≤ 2 ^ 62 * (a + (a + a / 16384 * c / 16777216) * t / 16777216) + 5 * 2 ^ 60
    exact ⟨by linear_combination c * t * u.1 + 2 ^ 14 * t * v.1 + 2 ^ 38 * w.1,
      by linear_combination c * t * u.2 + 2 ^ 14 * t * v.2 + 2 ^ 38 * w.2 + 2 ^ 14 * Nat.mul_le_mul hc ht + 2 ^ 38 * ht⟩
  clear e
  rify at near split ht hc lo
  --> near : 2 ^ 62 * ↑r ≤ ↑a * (2 ^ 62 + (2 ^ 38 + ↑c) * ↑t) ∧ ↑a * (2 ^ 62 + (2 ^ 38 + ↑c) * ↑t) ≤ 2 ^ 62 * ↑r + 5 * 2 ^ 60
  --> split : ↑x + ↑t = ↑i + 32767;  ht : ↑t ≤ 32767;  hc : ↑c ≤ 536870912
  --> lo : |4611686018427387904 * (Real.exp (↑t / 16777216) - 1) - (274877906944 + ↑c) * ↑t - 131072| ≤ 131072
  rw [show (4 - x / 2 ^ 24 : ℝ) = (67076097 - i) / 16777216 + t / 16777216 by linarith, Real.exp_add]
  --> ⊢ ↑r ≤ 2 ^ 43 * (Real.exp ((67076097 - ↑i) / 16777216) * Real.exp (↑t / 16777216)) ∧ (2 ^ 43 - 1 / 2) * (Real.exp ((67076097 - ↑i) / 16777216) * Real.exp (↑t / 16777216)) - 5 / 2 ≤ ↑r
  have e1 : 1 ≤ Real.exp (t / 16777216) := Real.one_le_exp (by positivity)
  have E0 := Real.exp_pos ((67076097 - i) / 16777216)
  --> E0 : 0 < Real.exp ((67076097 - ↑i) / 16777216)
  generalize Real.exp (t / _) = e, Real.exp _ = E at *
  --> e E : ℝ;  hi : |8796093022208 * E - ↑a - 0.5| ≤ 0.5
  --> lo : |4611686018427387904 * (e - 1) - (274877906944 + ↑c) * ↑t - 131072| ≤ 131072;  e1 : 1 ≤ e
  --> E0 : 0 < E  ⊢ ↑r ≤ 2 ^ 43 * (E * e) ∧ (2 ^ 43 - 1 / 2) * (E * e) - 5 / 2 ≤ ↑r
  rw [abs_le] at lo hi
  --> hi : -0.5 ≤ 8796093022208 * E - ↑a - 0.5 ∧ 8796093022208 * E - ↑a - 0.5 ≤ 0.5
  --> lo : -131072 ≤ … ∧ 4611686018427387904 * (e - 1) - (274877906944 + ↑c) * ↑t - 131072 ≤ 131072
  have : a * (2 ^ 62 + (2 ^ 38 + c) * t) ≤ 2 ^ 43 * E * (2 ^ 62 * e) := by gcongr ?_ * ?_ <;> linarith
  have : 2 ^ 43 * E * (2 ^ 62 * e - 2 ^ 18 * e) ≤ (a + 1) * (2 ^ 62 + (2 ^ 38 + c) * t) := by gcongr ?_ * ?_ <;> linarith
  have := mul_le_mul hc ht t.cast_nonneg (by positivity)
  --> this : ↑c * ↑t ≤ 536870912 * 32767
  constructor <;> linarith

theorem wRatio_le (h : Facts) (x : ℕ) : wRatio x ≤ 2 ^ 43 * Real.exp (4 - x / 2 ^ 24) := by
  by_cases hx : x < 134217728
  --> hx : x < 134217728
  · exact (wRatio_bounds h hx).1
  --> hx : ¬x < 134217728
  · simp [wRatio_def, hx, Real.exp_nonneg]

theorem wRatio_le_div (h : Facts) (a b : ℕ) : wRatio (a + 67108864 - b) ≤ 2 ^ 43 * (ofLevel a / ofLevel b) := by
  have : (a + 67108864 : ℝ) ≤ (a + 67108864 - b : ℕ) + b := mod_cast le_tsub_add
  grw [wRatio_le h, ofLevel, ofLevel, ← Real.exp_sub]
  --> ⊢ 2 ^ 43 * Real.exp (4 - ↑(a + 67108864 - b) / 2 ^ 24) ≤ 2 ^ 43 * Real.exp (-↑a / 2 ^ 24 - -↑b / 2 ^ 24)
  gcongr _ * Real.exp ?_
  --> ⊢ 4 - ↑(a + 67108864 - b) / 2 ^ 24 ≤ -↑a / 2 ^ 24 - -↑b / 2 ^ 24
  linarith

/-- This is `Plan.U_le`. -/
theorem wWorth_le (h : Facts) (a b v : ℕ) : wWorth (a + 67108864 - b) v ≤ 16384 * v * (ofLevel a / ofLevel b) := by
  grw [wWorth_def, Nat.cast_div_le, Nat.cast_mul, Nat.cast_div_le, wRatio_le_div h]
  --> ⊢ 2 ^ 43 * (ofLevel a / ofLevel b) / ↑2048 * ↑v / ↑262144 ≤ 16384 * ↑v * (ofLevel a / ofLevel b)
  exact le_of_eq (by push_cast; /-> ⊢ 2 ^ 43 * (ofLevel a / ofLevel b) / 2048 * ↑v / 262144 = 16384 * ↑v * (ofLevel a / ofLevel b) -/ ring)

theorem quotient_le (a b c m : ℕ) : (min (a / b) m * c + a % b * c / b) * b ≤ c * a := by
  grw [add_mul, Nat.div_mul_le_self, min_le_left, mul_right_comm, ← add_mul, Nat.div_add_mod', mul_comm]

theorem wQuotient_le (a b : ℕ) : wQuotient a b * b ≤ 65536 * a := by
  rw [wQuotient_def]
  --> ⊢ (if b ≠ 0 then min (a / b) 65535 * 65536 + a % b * 65536 / b else 0) * b ≤ 65536 * a
  split_ifs
  --> h✝ : b ≠ 0  ⊢ (min (a / b) 65535 * 65536 + a % b * 65536 / b) * b ≤ 65536 * a
  exacts [quotient_le .., by simp]

theorem wSlack_le (h : Facts) {k K : ℕ} {x : Finset Site → ℕ} {A : Finset Site} {τ : ℕ} (c : Cert k x τ) (hA : #A < 64)
    (site : ℕ → Site) (rate arg : ℕ → ℕ) (enum : ∀ f, moves A f = ∑ t ∈ range K, rate t * f (site t))
    (harg : ∀ t < K, rate t ≠ 0 → arg t + x A = x (toggle A (site t)) + 67108864 ∧ arg t < 134217728) :
    wSlack k (∑ t ∈ range K, rate t) (∑ t ∈ range K, rate t * wRatio (arg t)) ≤ 2 ^ 43 * slack k x A := by
  have s0 := slack_nonneg c hA
  --> s0 : 0 ≤ slack k x A
  have sub {a b : ℕ} {s : ℝ} (s0 : 0 ≤ s) (h : a - b ≤ s) : (a - b : ℕ) ≤ s := by
    obtain l | l := le_total a b
    --> l : a ≤ b
    exacts [by simpa [l], by rwa [Nat.cast_sub l]]
  rw [wSlack_def]
  --> ⊢ ↑(if k = 0 then ∑ t ∈ range K, rate t * wRatio (arg t) - (∑ t ∈ range K, rate t) * 8796093022208 else (∑ t ∈ range K, rate t) * 8796093022205 - ∑ t ∈ range K, rate t * wRatio (arg t)) ≤ 2 ^ 43 * slack k x A
  split_ifs with k0
  --> k0 : k = 0
  --> ⊢ ↑(∑ t ∈ range K, rate t * wRatio (arg t) - (∑ t ∈ range K, rate t) * 8796093022208) ≤ 2 ^ 43 * slack k x A
  on_goal 1 => refine sub (by positivity) ?_
  on_goal 2 => refine sub (by positivity) (le_trans (b := (2 ^ 43 - 1 / 2) * slack k x A) ?_ (by linarith))
  --> ⊢ ↑(∑ t ∈ range K, rate t * wRatio (arg t)) - ↑((∑ t ∈ range K, rate t) * 8796093022208) ≤ 2 ^ 43 * slack k x A
  all_goals
    simp only [slack, Path.sign, k0, reduceIte, enum, Nat.cast_mul, Nat.cast_sum, sum_mul, mul_sum, ← sum_sub_distrib]
    refine sum_le_sum fun t ht => ?_
    by_cases r0 : rate t = 0
    · simp [r0]
    obtain ⟨e, lt⟩ := harg t (mem_range.1 ht) r0
  --> t : ℕ;  ht : t ∈ range K;  r0 : ¬rate t = 0;  e : arg t + x A = x (toggle A (site t)) + 67108864
  --> lt : arg t < 134217728
  --> ⊢ ↑(rate t) * ↑(wRatio (arg t)) - ↑(rate t) * ↑8796093022208 ≤ 2 ^ 43 * (1 * (↑(rate t) * (ratio x A (site t) - 1)))
  · grw [Nat.eq_sub_of_add_eq e, wRatio_le_div h, ratio]
    --> ⊢ ↑(rate t) * (2 ^ 43 * (ofLevel (x (toggle A (site t))) / ofLevel (x A))) - ↑(rate t) * ↑8796093022208 ≤ 2 ^ 43 * (1 * (↑(rate t) * (ofLevel (x (toggle A (site t))) / ofLevel (x A) - 1)))
    exact le_of_eq (by push_cast; /-> ⊢ … - ↑(rate t) * 8796093022208 = … -/ ring)
  --> k0 : ¬k = 0;  t : ℕ;  ht : t ∈ range K;  r0 : ¬rate t = 0
  --> e : arg t + x A = x (toggle A (site t)) + 67108864;  lt : arg t < 134217728
  --> ⊢ ↑(rate t) * ↑8796093022205 - ↑(rate t) * ↑(wRatio (arg t)) ≤ (2 ^ 43 - 1 / 2) * (-1 * (↑(rate t) * (ratio x A (site t) - 1)))
  · have : (arg t + x A : ℝ) = x (toggle A (site t)) + 67108864 := mod_cast e
    grw [← (wRatio_bounds h lt).2, ratio, ofLevel, ofLevel, ← Real.exp_sub, eq_sub_of_add_eq this]
    --> ⊢ ↑(rate t) * ↑8796093022205 - ↑(rate t) * ((2 ^ 43 - 1 / 2) * Real.exp (4 - (↑(x (toggle A (site t))) + 67108864 - ↑(x A)) / 2 ^ 24) - 5 / 2) ≤ (2 ^ 43 - 1 / 2) * (-1 * (↑(rate t) * (Real.exp (-↑(x (toggle A (site t))) / 2 ^ 24 - -↑(x A) / 2 ^ 24) - 1)))
    exact le_of_eq (by push_cast; /-> ⊢ ↑(rate t) * 8796093022205 - … = … -/ ring_nf)

end Walk

end

section -- Gen.Lower.Walk_Lanes


/-! The point lists of the slow walker (src/slow/slow.txt). -/

namespace Walk
open Problem Finset Numerics CP CP.Local CP.Moves CP.Board
open Function (update update_apply)

def word (l : ℕ → ℕ) (j : ℕ) : ℕ :=
  l (4 * j) + 65536 * (l (4 * j + 1) + 65536 * (l (4 * j + 2) + 65536 * l (4 * j + 3)))

/-- `f` applied to the 16 words with lanes `l`. -/
scoped macro:80 f:term:81 " ⊡ " l:term:81 : term =>
  (List.range 16).foldlM (fun f j => `($f (word $l $(Lean.quote j)))) f

def site (c : ℕ) : Site := ((c % 181 : ℕ) - 90, (c / 181 : ℕ) - 90)

def Inside (c : ℕ) : Prop := 50 < c % 181 ∧ c % 181 < 130 ∧ 50 < c / 181 ∧ c / 181 < 130

def Near (c : ℕ) : Prop := 50 ≤ c % 181 ∧ c % 181 ≤ 130 ∧ 9000 ≤ c ∧ c ≤ 24000

structure Lanes (A : Finset Site) (n : ℕ) (l : ℕ → ℕ) : Prop where
  lt : n < 64
  zero : ∀ i, n ≤ i → l i = 0
  inside : ∀ i < n, Inside (l i)
  enum : Enum A n fun i => site (l i)

variable {A : Finset Site} {n i j c t : ℕ} {l : ℕ → ℕ}

theorem site_injective : site.Injective := fun a b e => by
  --> ⊢ a = b
  simp only [site, Prod.mk.injEq] at e
  --> e : ↑(a % 181) - 90 = ↑(b % 181) - 90 ∧ ↑(a / 181) - 90 = ↑(b / 181) - 90
  omega

theorem word_lane (hl : ∀ i, l i < 65536) (hi : i < 4) : word l j / 65536 ^ i % 65536 = l (4 * j + i) := by
  interval_cases i <;> simp only [word, pow_succ, pow_zero, ← Nat.div_div_eq_div_mul, Nat.div_one, zero_add, add_zero,
    Nat.add_mul_div_left _ _ (show 0 < 65536 by omega), Nat.div_eq_of_lt (hl _), Nat.add_mul_mod_self_left,
    Nat.mod_eq_of_lt (hl _)]

theorem wsLane_eq (hl : ∀ i, l i < 65536) (hi : i < 64) : wsLane i ⊡ l = l i := by
  rw [wsLane_def, wsPlace_def, ← congrArg l (i.div_add_mod 4), ← word_lane hl (i.mod_lt four_pos)]
  refine congrArg (· / _ % _) ?_
  have : i / 4 < 16 := by omega
  generalize word l = w
  --> w : ℕ → ℕ  ⊢ (long)
  interval_cases i / 4 <;> rfl

theorem wsSet_eq (hl : ∀ i, l i < 65536) : wsSet j i c (word l j) = word (update l i c) j := by
  obtain ⟨q, r, hr, rfl⟩ : ∃ q, ∃ r < 4, 4 * q + r = i := ⟨_, _, i.mod_lt four_pos, i.div_add_mod 4⟩
  --> ⊢ wsSet j (4 * q + r) c (word l j) = word (update l (4 * q + r) c) j
  rw [wsSet_def, wsPlace_def, show (4 * q + r) % 4 = r by omega, show (4 * q + r) / 4 = q by omega, word_lane hl hr]
  --> ⊢ (if q = j then word l j - l (4 * j + r) * 65536 ^ r + c * 65536 ^ r else word l j) = word (update l (4 * q + r) c) j
  split_ifs with e
  --> e : q = j  ⊢ word l j - l (4 * j + r) * 65536 ^ r + c * 65536 ^ r = word (update l (4 * q + r) c) j
  · interval_cases r <;> simp [word, e] <;> omega
  --> e : ¬q = j  ⊢ word l j = word (update l (4 * q + r) c) j
  · simp (disch := omega) only [word, Function.update_of_ne]

theorem wsQuad_eq (hl : ∀ i, l i < 65536) (o : ℕ) :
    wsQuad o (word l j) = ∑ i ∈ range 4, wsKernel (l (4 * j + i) + o) := by
  rw [sum_congr rfl fun i hi => by rw [← word_lane hl (mem_range.1 hi)], wsQuad_def]
  --> ⊢ wsKernel (word l j % 65536 + o) + wsKernel (word l j / 65536 % 65536 + o) + wsKernel (word l j / 4294967296 % 65536 + o) + wsKernel (word l j / 281474976710656 % 65536 + o) = ∑ i ∈ range 4, wsKernel (word l j / 65536 ^ i % 65536 + o)
  simp [sum_range_succ]

theorem Lanes.small (s : Lanes A n l) (i : ℕ) : l i < 65536 := by
  have := s.zero i
  --> this : n ≤ i → l i = 0
  have := fun h => (s.inside i h).2.2.2
  --> this : i < n → l i / 181 < 130
  omega

theorem Lanes.card (s : Lanes A n l) : #A = n := by simpa using s.enum fun _ => 1

theorem Lanes.chi (s : Lanes A n l) (z : Site) : chi A z = ∑ i ∈ range n, if site (l i) = z then 1 else 0 :=
  Nat.cast_injective (R := ℝ) (by simpa [Local.chi] using s.enum (if · = z then 1 else 0))

theorem Lanes.mem (s : Lanes A n l) (hi : i < n) : site (l i) ∈ A := by
  by_contra c
  --> c : site (l i) ∉ A  ⊢ False
  simpa using sum_eq_zero_iff.1 ((s.chi _).symm.trans (chi_zero c)) i (mem_range.2 hi)

theorem wsWindow_eq (h : Facts) (s : Lanes A n l) (near : Near c) (hj : j < 5) :
    wsWindow j c n ⊡ l = window wsCell A (site c) j := by
  rw [wsWindow_def]
  extract_lets o
  --> o : ℕ  ⊢ (long)
  unfold Near at near
  --> near : 50 ≤ c % 181 ∧ c % 181 ≤ 130 ∧ 9000 ≤ c ∧ c ≤ 24000  ⊢ (long)
  have kernel (a) (ha : a < 24000) :
      wsKernel (a + o) = ∑ t ∈ range 64, if wsCell (j * 64 + t) = a + 32768 - c then 2 ^ t else 0 := by
    rw [wsKernel_def, show (a + o) / 65536 = j by omega, show (a + o) % 65536 = a + 32768 - c by omega]
  clear_value o
  have key (m) (hm : n ≤ 4 * m) : ∑ q ∈ range m, wsQuad o (word l q) = window wsCell A (site c) j := by
    trans ∑ i ∈ range (4 * m), wsKernel (l i + o)
    --> ⊢ ∑ q ∈ range m, wsQuad o (word l q) = ∑ i ∈ range (4 * m), wsKernel (l i + o)
    · refine sum_range_induction _ (fun m => ∑ i ∈ range (4 * m), wsKernel (l i + o)) rfl m fun _ _ => ?_
      --> x✝ : x✝¹ < m
      --> ⊢ ∑ i ∈ range (4 * (x✝¹ + 1)), wsKernel (l i + o) = ∑ i ∈ range (4 * x✝¹), wsKernel (l i + o) + wsQuad o (word l x✝¹)
      rw [wsQuad_eq s.small, mul_add_one, sum_range_add]
    --> ⊢ ∑ i ∈ range (4 * m), wsKernel (l i + o) = window wsCell A (site c) j
    rw [← sum_subset (range_mono hm) fun i _ hi => ?_]
    --> ⊢ ∑ x ∈ range n, wsKernel (l x + o) = window wsCell A (site c) j
    · simp only [window, s.chi, sum_mul, ite_mul, one_mul, zero_mul]
      --> ⊢ ∑ x ∈ range n, wsKernel (l x + o) = ∑ x ∈ range 64, ∑ x_1 ∈ range n, if site (l x_1) = site c + offset (wsCell (j * 64 + x)) then 2 ^ x else 0
      refine (sum_congr rfl fun i hi => ?_).trans sum_comm
      --> i : ℕ;  hi : i ∈ range n
      --> ⊢ wsKernel (l i + o) = ∑ y ∈ range 64, if site (l i) = site c + offset (wsCell (j * 64 + y)) then 2 ^ y else 0
      obtain ⟨_, _⟩ := s.inside i (mem_range.1 hi)
      --> left✝ : 50 < l i % 181;  right✝ : l i % 181 < 130 ∧ 50 < l i / 181 ∧ l i / 181 < 130
      refine (kernel _ (by omega)).trans (sum_congr rfl fun t _ => if_congr ?_ rfl rfl)
      --> t : ℕ;  x✝ : t ∈ range 64
      --> ⊢ wsCell (j * 64 + t) = l i + 32768 - c ↔ site (l i) = site c + offset (wsCell (j * 64 + t))
      simp only [site, offset, Prod.mk_add_mk, Prod.mk.injEq]
      --> ⊢ … ↔ ↑(l i % 181) - 90 = ↑(c % 181) - 90 + (↑((wsCell (j * 64 + t) + 83) % 181) - 90) ∧ ↑(l i / 181) - 90 = ↑(c / 181) - 90 + (↑((wsCell (j * 64 + t) + 83) / 181) - 181)
      omega
    --> i : ℕ;  x✝ : i ∈ range (4 * m);  hi : i ∉ range n  ⊢ wsKernel (l i + o) = 0
    · rw [s.zero i (by simpa using hi), kernel 0 (by omega)]
      --> ⊢ (∑ t ∈ range 64, if wsCell (j * 64 + t) = 0 + 32768 - c then 2 ^ t else 0) = 0
      exact sum_eq_zero fun t ht => if_neg (by have := h.wsCell (j * 64 + t); rw [mem_range] at ht; /-> t : ℕ;  ht : t < 64;  this : j * 64 + t < 320 → 30000 ≤ wsCell (j * 64 + t)  ⊢ ¬wsCell (j * 64 + t) = 0 + 32768 - c -/ omega)
  split_ifs
  --> h✝ : n ≤ 16
  --> ⊢ wsQuad o (word l 0) + wsQuad o (word l 1) + wsQuad o (word l 2) + wsQuad o (word l 3) + 0 = window wsCell A (site c) j
  on_goal 1 => rw [← key 4 ‹_›]
  on_goal 2 => rw [← key 6 ‹_›]
  on_goal 3 => rw [← key 8 ‹_›]
  on_goal 4 => rw [← key 16 s.lt.le]
  --> ⊢ … = ∑ q ∈ range 4, wsQuad o (word l q)
  all_goals simp only [sum_range_succ, sum_range_zero, add_assoc, zero_add, add_zero]

noncomputable abbrev flags (A : Finset Site) (z : Site) : ℕ := window wsCell A z 4

theorem flags_eq (A : Finset Site) (z : Site) : flags A z / 512 % 2 = chi A z ∧
    flags A z / 131072 % 2 = chi A (z + (1, 0)) ∧ flags A z / 2 % 2 = chi A (z + (-1, 0)) ∧
    flags A z / 1024 % 2 = chi A (z + (0, 1)) ∧ flags A z / 256 % 2 = chi A (z + (0, -1)) := by
  have bit (i) (hi : i ∈ [9, 17, 1, 10, 8]) : flags A z / 2 ^ i % 2 = _ := bit_sum (fun _ => chi_lt ..) (by grind)
  --> bit : ∀ i ∈ [9, 17, 1, 10, 8], flags A z / 2 ^ i % 2 = chi A (z + offset (wsCell (4 * 64 + i)))
  simpa [wsCell_def, offset, Prod.mk_zero_zero] using bit

theorem wsCount_eq (A : Finset Site) (z : Site) : wsCount (flags A z) = count A z := by
  simp only [wsCount_def, flags_eq, count]

theorem wsSite_eq (s : Lanes A n l) (ht : t < 5 * n) :
    Near (wsSite t ⊡ l) ∧ site (wsSite t ⊡ l) = site (l (t / 5)) + dir (t % 5) := by
  have := s.lt
  --> this : n < 64
  obtain ⟨_, _⟩ := s.inside (t / 5) (by omega)
  --> left✝ : 50 < l (t / 5) % 181
  --> right✝ : l (t / 5) % 181 < 130 ∧ 50 < l (t / 5) / 181 ∧ l (t / 5) / 181 < 130
  simp only [wsSite_def, wsLane_eq s.small (show t / 5 < 64 by omega)]
  --> ⊢ Near (if t % 5 = 0 then l (t / 5) + 1 else if t % 5 = 1 then l (t / 5) - 1 else if t % 5 = 2 then l (t / 5) + 181 else if t % 5 = 3 then l (t / 5) - 181 else l (t / 5)) ∧ site (if t % 5 = 0 then l (t / 5) + 1 else if t % 5 = 1 then l (t / 5) - 1 else if t % 5 = 2 then l (t / 5) + 181 else if t % 5 = 3 then l (t / 5) - 181 else l (t / 5)) = site (l (t / 5)) + dir (t % 5)
  have : t % 5 < 5 := by omega
  generalize l (t / 5) = c at *
  --> c : ℕ;  left✝ : 50 < c % 181;  right✝ : c % 181 < 130 ∧ 50 < c / 181 ∧ c / 181 < 130
  --> ⊢ Near (if t % 5 = 0 then c + 1 else if t % 5 = 1 then c - 1 else if t % 5 = 2 then c + 181 else if t % 5 = 3 then c - 181 else c) ∧ site (if t % 5 = 0 then c + 1 else if t % 5 = 1 then c - 1 else if t % 5 = 2 then c + 181 else if t % 5 = 3 then c - 181 else c) = site c + dir (t % 5)
  interval_cases t % 5 <;> simp [Near, site, dir] <;> omega

theorem moves_eq_wsRate (s : Lanes A n l) (f : Site → ℝ) :
    moves A f = ∑ t ∈ range (5 * n), wsRate (t % 5) (flags A (site (wsSite t ⊡ l))) * f (site (wsSite t ⊡ l)) := by
  rw [moves_eq_shares (wsRate · <| flags A ·) fun z => ?_, s.enum, sum_comm, ← sum_digits, mul_comm]
  --> ⊢ ∑ r ∈ range (5 * n), ↑(wsRate (r % 5) (flags A ((fun i => site (l i)) (r / 5) + dir (r % 5)))) * f ((fun i => site (l i)) (r / 5) + dir (r % 5)) = …
  · exact sum_congr rfl fun t ht => by rw [(wsSite_eq s (mem_range.1 ht)).2]
  --> z : Site
  --> ⊢ chi A (z + (-1, 0)) * wsRate 0 (flags A z) + chi A (z + (1, 0)) * wsRate 1 (flags A z) + chi A (z + (0, -1)) * wsRate 2 (flags A z) + chi A (z + (0, 1)) * wsRate 3 (flags A z) + chi A z * wsRate 4 (flags A z) = rateAt A z
  simp only [wsRate_def, wsCount_def, flags_eq, rateAt, count, chi]
  by_cases a : z ∈ A
  --> a : z ∈ A  ⊢ (long)
  · simp [a]
  --> a : z ∉ A  ⊢ (long)
  by_cases b : z + (1, 0) ∈ A <;> by_cases c : z + (-1, 0) ∈ A <;> by_cases d : z + (0, -1) ∈ A
    <;> simp +contextual [a, b, c, d]

theorem wsRate_legal {z : Site} (h : wsRate j (flags A z) ≠ 0) (m : z ∈ A) : j = 4 := by
  simpa [wsRate_def, (flags_eq A z).1, chi_one m] using h

def grow (n t : ℕ) : ℕ := if t % 5 = 4 then n - 1 else n + 1

noncomputable def put (n t : ℕ) (l : ℕ → ℕ) : ℕ → ℕ :=
  update l (if t % 5 = 4 then t / 5 else n) (if t % 5 = 4 then l (n - 1) else wsSite t ⊡ l)

theorem Lanes.move (s : Lanes A n l) (ht : t < 5 * n) (legal : site (wsSite t ⊡ l) ∈ A → t % 5 = 4)
    (lt : grow n t < 64) (inside : Inside (wsSite t ⊡ l)) :
    Lanes (toggle A (site (wsSite t ⊡ l))) (grow n t) (update (put n t l) (grow n t) 0) := by
  have e := (wsSite_eq s ht).2
  --> e : site (wsSite t (word l 0) (word l 1) (word l 2) (word l 3) (word l 4) (word l 5) (word l 6) (word l 7) (word l 8) (word l 9) (word l 10) (word l 11) (word l 12) (word l 13) (word l 14) (word l 15)) = site (l (t / 5)) + dir (t % 5)
  unfold put grow at *
  --> lt : (if t % 5 = 4 then n - 1 else n + 1) < 64
  --> ⊢ Lanes … (if t % 5 = 4 then n - 1 else n + 1) (update (update l (if t % 5 = 4 then t / 5 else n) (if t % 5 = 4 then l (n - 1) else wsSite t (word l 0) (word l 1) (word l 2) (word l 3) (word l 4) (word l 5) (word l 6) (word l 7) (word l 8) (word l 9) (word l 10) (word l 11) (word l 12) (word l 13) (word l 14) (word l 15))) (if t % 5 = 4 then n - 1 else n + 1) 0)
  generalize wsSite t ⊡ l = c at *
  --> c : ℕ;  legal : site c ∈ A → t % 5 = 4;  inside : Inside c
  --> e : site c = site (l (t / 5)) + dir (t % 5)
  --> ⊢ Lanes (toggle A (site c)) … (update (update l (if t % 5 = 4 then t / 5 else n) (if t % 5 = 4 then l (n - 1) else c)) … 0)
  refine ⟨lt, fun i => by have := s.zero i; clear * - this ht; /-> i : ℕ;  this : n ≤ i → l i = 0  ⊢ … ≤ i → update … … 0 i = 0 -/ grind,
    fun i => by have := s.inside; clear * - this ht inside; grind, fun f => ?_⟩
  --> f : Site → ℝ  ⊢ ∑ x ∈ toggle A (site c), f x = ∑ i ∈ range …, f ((fun i => site (update … … 0 i)) i)
  rw [sum_congr rfl fun i hi => congrArg (f <| site ·) (Function.update_of_ne (mem_range.1 hi).ne ..)]
  --> ⊢ ∑ x ∈ toggle A (site c), f x = ∑ i ∈ …, f (site (update l (if t % 5 = 4 then t / 5 else n) … i))
  split_ifs with death
  --> death : t % 5 = 4
  --> ⊢ ∑ x ∈ toggle A (site c), f x = ∑ x ∈ range (n - 1), f (site (update l (t / 5) (l (n - 1)) x))
  · obtain _ | n := n
    --> s : Lanes A 0 l;  ht : t < 5 * 0;  lt : (if t % 5 = 4 then 0 - 1 else 0 + 1) < 64
    --> ⊢ ∑ x ∈ toggle A (site c), f x = ∑ x ∈ range (0 - 1), f (site (update l (t / 5) (l (0 - 1)) x))
    · omega
    --> s : Lanes A (n + 1) l;  ht : t < 5 * (n + 1);  lt : (if t % 5 = 4 then n + 1 - 1 else n + 1 + 1) < 64
    --> ⊢ ∑ x ∈ toggle A (site c), f x = ∑ x ∈ range (n + 1 - 1), f (site (update l (t / 5) (l (n + 1 - 1)) x))
    have m := s.mem (i := t / 5) (by omega)
    --> m : site (l (t / 5)) ∈ A
    have := sum_eq_single_of_mem (s := range (n + 1)) (f := fun i => f (site (update l (t / 5) (l n) i)) - f (site (l i)))
      (t / 5) (mem_range.2 (by omega)) fun _ _ ne => by simp [ne]
    --> this : ∑ x ∈ range (n + 1), (f (site (update l (t / 5) (l n) x)) - f (site (l x))) = f (site (update l (t / 5) (l n) (t / 5))) - f (site (l (t / 5)))
    rw [sum_sub_distrib, sum_range_succ, Function.update_self, update_apply, ite_self] at this
    --> this : ∑ x ∈ range n, f (site (update l (t / 5) (l n) x)) + f (site (l n)) - ∑ x ∈ range (n + 1), f (site (l x)) = f (site (l n)) - f (site (l (t / 5)))
    rw [e, death, show dir 4 = 0 from rfl, add_zero, toggle, if_pos m, sum_erase_eq_sub m, s.enum, Nat.add_sub_cancel]
    --> ⊢ ∑ i ∈ range (n + 1), f ((fun i => site (l i)) i) - f (site (l (t / 5))) = ∑ x ∈ range n, f (site (update l (t / 5) (l n) x))
    linarith
  --> death : ¬t % 5 = 4  ⊢ ∑ x ∈ toggle A (site c), f x = ∑ x ∈ range (n + 1), f (site (update l n c x))
  · rw [toggle, if_neg (mt legal death), sum_insert (mt legal death), s.enum, sum_range_succ_comm, Function.update_self]
    --> ⊢ f (site c) + ∑ i ∈ range n, f ((fun i => site (l i)) i) = f (site c) + ∑ x ∈ range n, f (site (update l n c x))
    exact congrArg _ (sum_congr rfl fun i hi => by rw [Function.update_of_ne (mem_range.1 hi).ne])

end Walk

end

section -- Gen.Lower.Walk_Slow


/-! The slow walker (src/slow/slow.txt). -/

namespace Walk
open Problem Finset Numerics Chance CP CP.Spec CP.Local CP.Moves CP.Board CP.Step
open Function (update)

noncomputable abbrev lev (k : ℕ) (E : Finset Site → ℕ) (A : Finset Site) : ℕ := wLevel k #A (E A)

structure Ready (k : ℕ) (E : Finset Site → ℕ) : Prop where
  facts : Facts
  cert : Cert k (lev k E) cTail
  gains : Gains E wCell (wGain k)

variable {A : Finset Site} {k n c t v box : ℕ} {l : ℕ → ℕ} {E : Finset Site → ℕ} (h : Ready k E)

noncomputable def plan (A : Finset Site) (n v : ℕ) (next : Site → ℕ) : Plan (lev k E) A v :=
  let U (z) := wWorth (lev k E (toggle A z) + 67108864 - lev k E A) (next z)
  { a := 512, b := 1, next, U
    len z := min (pointCap A 512 304 z) (min 512 (wsKeep k n) * U z / (16384 * v))
    b0 := one_pos
    len_le _ := min_len_le (by omega) ..
    U_le _ := wWorth_le h.facts .. }

theorem sum_word (c : ℕ → ℕ) (n j : ℕ) :
    word (fun i => if i < n then c i else 0) j = ∑ i ∈ range (min 4 (n - 4 * j)), c (4 * j + i) * wsPlace i := by
  rw [show range (min 4 (n - 4 * j)) = {i ∈ range 4 | 4 * j + i < n} by grind, sum_filter]
  --> ⊢ … = ∑ a ∈ range 4, if 4 * j + a < n then c (4 * j + a) * wsPlace a else 0
  simp only [← ite_zero_mul, sum_range_succ, sum_range_zero, word, wsPlace_def, add_zero]
  ring

theorem wsMember_mem {L R z : ℕ} (b : Bits A L R) (h : wsMember L R z c ≠ 0) :
    Board.cell c ∈ A ∨ c = z := by
  simp only [wsMember_def, wsPower_def, b.left, b.right] at h
  --> h : (if c = z then 1 else if c % 16 = 0 ∨ 8 < c % 16 ∨ 240 ≤ c then 0 else if c < 128 then (∑ t ∈ range 64, chi A (-↑(t / 8), ↑(t % 8)) * 2 ^ t) / 2 ^ (8 * (7 - c / 16) + (c % 16 - 1)) % 2 else (∑ t ∈ range 64, chi A (↑(t / 8), ↑(t % 8)) * 2 ^ t) / 2 ^ (8 * (c / 16 - 7) + (c % 16 - 1)) % 2) ≠ 0
  split_ifs at h with e
  --> e : c = z;  h : 1 ≠ 0
  · exact .inr e
  --> e : ¬c = z;  h✝ : c % 16 = 0 ∨ 8 < c % 16 ∨ 240 ≤ c;  h : 0 ≠ 0
  · contradiction
  --> e : ¬c = z;  h✝¹ : ¬(c % 16 = 0 ∨ 8 < c % 16 ∨ 240 ≤ c);  h✝ : c < 128
  --> h : (∑ t ∈ range 64, chi A (-↑(t / 8), ↑(t % 8)) * 2 ^ t) / 2 ^ (8 * (7 - c / 16) + (c % 16 - 1)) % 2 ≠ 0
  all_goals
    rw [bit_sum (fun _ => chi_lt ..) (by omega), Ne, chi_eq_zero, not_not] at h
    refine .inl (Set.mem_of_eq_of_mem (s := (A : Set Site)) ?_ h)
    rw [Board.cell, Prod.mk.injEq]
    omega

include h

theorem wsAfter_eq (s : Lanes A n l) (near : Near c) :
    wsAfter k c (flags A (site c)) n (E A) ⊡ l = E (toggle A (site c)) := by
  have w (j) (hj : j < 4) : wsWindow j c n ⊡ l = window wCell A (site c) j :=
    (wsWindow_eq h.facts s near (by omega)).trans (sum_congr rfl fun t ht => by
      --> j : ℕ;  hj : j < 4;  t : ℕ;  ht : t ∈ range 64
      --> ⊢ chi A (site c + offset (wsCell (j * 64 + t))) * 2 ^ t = chi A (site c + offset (wCell (j * 64 + t))) * 2 ^ t
      rw [wsCell_def, if_pos (by rw [mem_range] at ht; /-> ht : t < 64  ⊢ j * 64 + t < 256 -/ omega)])
  have := h.gains A (site c)
  --> this : E (insert (site c) A) = E (A.erase (site c)) + wGain k (window wCell A (site c) 0) (window wCell A (site c) 1) (window wCell A (site c) 2) (window wCell A (site c) 3)
  simp (disch := decide) only [wsAfter_def, w, flags_eq, chi_eq_zero, toggle]
  --> ⊢ (if site c ∉ A then E A + wGain k (window wCell A (site c) 0) (window wCell A (site c) 1) (window wCell A (site c) 2) (window wCell A (site c) 3) else E A - wGain k (window wCell A (site c) 0) (window wCell A (site c) 1) (window wCell A (site c) 2) (window wCell A (site c) 3)) = E (if site c ∈ A then A.erase (site c) else insert (site c) A)
  split_ifs with m
  --> m : site c ∈ A  ⊢ … = E (A.erase (site c))
  · rw [insert_eq_of_mem m] at this
    --> this : E A = E (A.erase (site c)) + wGain k (window wCell A (site c) 0) (window wCell A (site c) 1) (window wCell A (site c) 2) (window wCell A (site c) 3)
    omega
  --> m : site c ∉ A  ⊢ … = E (insert (site c) A)
  · rw [this, erase_eq_of_notMem m]

theorem wsNext_div (s : Lanes A n l) (near : Near c) :
    wsNext k box c (flags A (site c)) n (E A) ⊡ l / 67108864 = lev k E (toggle A (site c)) + 67108864 - lev k E A := by
  simp only [wsNext_def, wsAfter_eq h s near, flags_eq, chi_eq_zero, lev, card_toggle, s.card, ite_not]
  omega

theorem wsFull_spec (s : Lanes A n l) {next : Site → ℕ}
    (hnext : ∀ c, wsNext k box c (flags A (site c)) n (E A) ⊡ l % 67108864 = next (site c))
    {S : Set ℕ} {j : ℕ} (hj : j ∈ S) (Y : ℕ → Draw → ℕ)
    (hY : ∀ t < 5 * n, (site (wsSite t ⊡ l) ∈ A → t % 5 = 4) →
      Good k (lev k E) (S \ {j}) 1 (toggle A (site (wsSite t ⊡ l))) (next (site (wsSite t ⊡ l))) fun _ => Y t) :
    (plan h A n v next).Rejects k S 1 fun _ d =>
      let out := wsFull d j k box n (E A) v ⊡ l
      if 5 * n ≤ out % 512 then out / 512 else out / 512 * Y (out % 512) d / 1073741824 := by
  have eq (d) := wsFull_def d j k box n (E A) v ⊡ l
  extract_lets -merge +onlyGivenNames f rate x used wt Z go total y wild at eq
  --> f rate x used wt : ℕ → ℕ;  Z go total y wild : ℕ
  have n64 := s.lt
  --> n64 : n < 64
  have hA : #A < 64 := s.card ▸ n64
  obtain w | w := ne_or_eq wild 0
  --> w : wild ≠ 0
  · exact Plan.rejects_zero _ fun _ d => by simp [(eq d).trans (if_pos w)]
  --> w : wild = 0
  have hf (t) (ht : t < 5 * n) : f t = flags A _ := wsWindow_eq h.facts s (wsSite_eq s ht).1 (by omega)
  --> hf : ∀ t < 5 * n, f t = flags A (site (wsSite t (word l 0) (word l 1) (word l 2) (word l 3) (word l 4) (word l 5) (word l 6) (word l 7) (word l 8) (word l 9) (word l 10) (word l 11) (word l 12) (word l 13) (word l 14) (word l 15)))
  have enum (g) : moves A g = ∑ t ∈ range (5 * n), rate t * g (site (wsSite t ⊡ l)) :=
    (moves_eq_wsRate s g).trans (sum_congr rfl fun t ht => by rw [← hf t (mem_range.1 ht)])
  have hx (t) (ht : t < 5 * n) (r0 : rate t ≠ 0) :
      x t / 67108864 = lev k E (toggle A (site (wsSite t ⊡ l))) + 67108864 - lev k E A ∧
      wsWorth (x t) = (plan h A n v next).U (site (wsSite t ⊡ l)) ∧
      used t = (plan h A n v next).len (site (wsSite t ⊡ l)) := by
    simp only [used, x, if_neg r0, hf t ht, wsLen_def, wsWorth_def, hnext, wsNext_div h s (wsSite_eq s ht).1, plan,
      pointCap, wsCount_eq, flags_eq, chi_eq_zero, ite_not, Nat.reduceMul, Nat.reduceSub, and_self]
  refine Plan.rejects _ h.cert hA (total := total) (y := y) _ rate wt (fun t _ => Y t) hj enum (fun t ht => ?_) ?_ rfl
    (le_of_eq_of_le ?_ (wQuotient_le _ ((Z * 512 - ∑ t ∈ range (5 * n), rate t * used t) * v)))
    (fun t ht r0 => hY t ht (wsRate_legal (hf t ht ▸ r0))) fun _ d => ?_
  --> t : ℕ;  ht : t < 5 * n
  --> ⊢ wt t ≤ rate t * (plan h A n v next).rest (site (wsSite t (word l 0) (word l 1) (word l 2) (word l 3) (word l 4) (word l 5) (word l 6) (word l 7) (word l 8) (word l 9) (word l 10) (word l 11) (word l 12) (word l 13) (word l 14) (word l 15)))
  · obtain r0 | r0 := eq_or_ne (rate t) 0
    --> r0 : rate t = 0
    · simp [wt, r0]
    --> r0 : rate t ≠ 0
    · simp only [wt, hx t ht r0, Plan.rest, plan, mul_one, le_rfl]
  --> ⊢ ↑(16 * wSlack k Z (∑ t ∈ range (5 * n), rate t * wRatio (x t / 67108864))) ≤ ↑(plan h A n v next).a * 2 ^ 38 * slack k (lev k E) A
  · grw [Nat.cast_mul, wSlack_le h.facts h.cert hA _ rate (x · / 67108864) enum fun t ht r0 => ?_]
    --> ⊢ ↑16 * (2 ^ 43 * slack k (lev k E) A) ≤ ↑(plan h A n v next).a * 2 ^ 38 * slack k (lev k E) A
    · exact le_of_eq (by simp only [plan]; /-> ⊢ ↑16 * (2 ^ 43 * slack k (lev k E) A) = ↑512 * 2 ^ 38 * slack k (lev k E) A -/ ring)
    --> t : ℕ;  ht : t < 5 * n;  r0 : rate t ≠ 0
    --> ⊢ x t / 67108864 + lev k E A = lev k E (toggle A (site (wsSite t (word l 0) (word l 1) (word l 2) (word l 3) (word l 4) (word l 5) (word l 6) (word l 7) (word l 8) (word l 9) (word l 10) (word l 11) (word l 12) (word l 13) (word l 14) (word l 15)))) + 67108864 ∧ x t / 67108864 < 134217728
    have := (hx t ht r0).1
    --> this : x t / 67108864 = lev k E (toggle A (site (wsSite t (word l 0) (word l 1) (word l 2) (word l 3) (word l 4) (word l 5) (word l 6) (word l 7) (word l 8) (word l 9) (word l 10) (word l 11) (word l 12) (word l 13) (word l 14) (word l 15)))) + 67108864 - lev k E A
    have := sum_eq_zero_iff.1 w t (mem_range.2 ht)
    --> this : (if 67108864 ≤ x t ∧ x t < 9007199254740992 then 0 else 1) = 0
    split_ifs at this
    --> h✝ : 67108864 ≤ x t ∧ x t < 9007199254740992;  this : 0 = 0
    omega
  · refine congrArg (fun u => y * ((Z * 512 - u) * v)) ((mul_one _).trans (sum_congr rfl fun t ht => ?_))
    --> t : ℕ;  ht : t ∈ range (5 * n)
    --> ⊢ rate t * (plan h A n v next).len (site (wsSite t (word l 0) (word l 1) (word l 2) (word l 3) (word l 4) (word l 5) (word l 6) (word l 7) (word l 8) (word l 9) (word l 10) (word l 11) (word l 12) (word l 13) (word l 14) (word l 15))) = rate t * used t
    exact mul_eq_mul_left_iff.2 (or_iff_not_imp_right.2 fun r0 => (hx t (mem_range.1 ht) r0).2.2.symm)
  --> d : Draw  ⊢ (long)
  specialize eq d
  extract_lets -merge +onlyGivenNames r search hit before at eq
  --> r : ℕ;  search : ℕ → ℕ → ℕ;  hit before : ℕ
  --> eq : wsFull d j k box n (E A) v (word l 0) (word l 1) (word l 2) (word l 3) (word l 4) (word l 5) (word l 6) (word l 7) (word l 8) (word l 9) (word l 10) (word l 11) (word l 12) (word l 13) (word l 14) (word l 15) = if wild ≠ 0 then 511 else if go ≤ r then 512 * y + 5 * n else if hit < 5 * n ∧ before ≤ r ∧ r < before + wt hit then 512 * y + hit else 511
  --> ⊢ (long)
  extract_lets out
  --> out : ℕ
  --> ⊢ (if 5 * n ≤ out % 512 then out / 512 else …) = 0 ∨ ∑ t ∈ range (5 * n), wt t ≤ randint d j total ∧ (if 5 * n ≤ out % 512 then out / 512 else out / 512 * Y (out % 512) d / 1073741824) ≤ y ∨ ∃ t < 5 * n, Hit wt t (randint d j total) ∧ (if 5 * n ≤ out % 512 then out / 512 else out / 512 * Y (out % 512) d / 1073741824) ≤ y * Y t d / 1073741824
  change out = _ at eq
  --> eq : out = if wild ≠ 0 then 511 else if go ≤ r then 512 * y + 5 * n else if hit < 5 * n ∧ before ≤ r ∧ r < before + wt hit then 512 * y + hit else 511
  clear_value out y
  split_ifs at eq with a b c
  --> a : wild ≠ 0;  eq : out = 511
  · contradiction
  --> a : ¬wild ≠ 0;  b : go ≤ r;  eq : out = 512 * y + 5 * n
  · exact .inr (.inl ⟨b, by rw [if_pos] <;> omega⟩)
  --> a : ¬wild ≠ 0;  b : ¬go ≤ r;  c : hit < 5 * n ∧ before ≤ r ∧ r < before + wt hit
  --> eq : out = 512 * y + hit
  · refine .inr (.inr ⟨hit, c.1, c.2, ?_⟩)
    --> ⊢ (if 5 * n ≤ out % 512 then out / 512 else out / 512 * Y (out % 512) d / 1073741824) ≤ y * Y hit d / 1073741824
    rw [show out % 512 = hit by omega, show out / 512 = y by omega, if_neg c.1.not_ge]
  --> a : ¬wild ≠ 0;  b : ¬go ≤ r;  c : ¬(hit < 5 * n ∧ before ≤ r ∧ r < before + wt hit);  eq : out = 511
  · exact .inl (by simp [eq])

theorem wsLoop_spec (fuel : ℕ) (s : Lanes A n l) (n0 : 0 < n) :
    Good k (lev k E) (Set.Iio (2 * fuel + 2)) 1 A v fun _ d => wsLoop d fuel k n (E A) v ⊡ l := by
  induction fuel using Nat.strong_induction_on generalizing A n l v with | _ fuel ih
  --> ih : ∀ m < fuel, ∀ {A : Finset Site} {n v : ℕ} {l : ℕ → ℕ}, Lanes A n l → 0 < n → Good k (lev k E) (Set.Iio (2 * m + 2)) 1 A v fun x d => wsLoop d m k n (E A) v (word l 0) (word l 1) (word l 2) (word l 3) (word l 4) (word l 5) (word l 6) (word l 7) (word l 8) (word l 9) (word l 10) (word l 11) (word l 12) (word l 13) (word l 14) (word l 15)
  have n64 := s.lt
  --> n64 : n < 64
  have hA : #A < 64 := s.card ▸ n64
  by_cases f0 : fuel = 0
  --> f0 : fuel = 0
  · exact .zero h.cert hA.le fun _ d => (wsLoop_def ..).trans (if_pos f0)
  --> f0 : ¬fuel = 0
  obtain ⟨next, hnext⟩ : ∃ next : Site → ℕ, ∀ c,
      wsNext k (wsBox ⊡ l) c (flags A (site c)) n (E A) ⊡ l % 67108864 = next (site c) :=
    ⟨_, fun c => (site_injective.extend_apply (fun c => wsNext k (wsBox ⊡ l) c (flags A (site c)) n (E A) ⊡ l % 67108864) 0 c).symm⟩
  let P := plan h A n v next
  let go (t d) := if grow n t = 0 ∨ 64 ≤ grow n t ∨ wsInside (wsSite t ⊡ l) = 0 then 0 else
    wsLoop d (fuel - 1) k (grow n t) (E (toggle A (site (wsSite t ⊡ l)))) (next (site (wsSite t ⊡ l)))
      ⊡ update (put n t l) (grow n t) 0
  have hgo (t) (ht : t < 5 * n) (legal : site (wsSite t ⊡ l) ∈ A → t % 5 = 4) : Good k (lev k E) (Set.Iio (2 * fuel)) 1
      (toggle A (site (wsSite t ⊡ l))) (next (site (wsSite t ⊡ l))) fun _ => go t := by
    unfold go
    split_ifs with c
    --> c : grow n t = 0 ∨ 64 ≤ grow n t ∨ wsInside (wsSite t (word l 0) (word l 1) (word l 2) (word l 3) (word l 4) (word l 5) (word l 6) (word l 7) (word l 8) (word l 9) (word l 10) (word l 11) (word l 12) (word l 13) (word l 14) (word l 15)) = 0
    --> ⊢ Good k (lev k E) (Set.Iio (2 * fuel)) 1 … … fun x d => 0
    · exact .zero h.cert (by rw [card_toggle]; split_ifs <;> omega) fun _ _ => rfl
    --> c : ¬(grow n t = 0 ∨ 64 ≤ grow n t ∨ wsInside (wsSite t (word l 0) (word l 1) (word l 2) (word l 3) (word l 4) (word l 5) (word l 6) (word l 7) (word l 8) (word l 9) (word l 10) (word l 11) (word l 12) (word l 13) (word l 14) (word l 15)) = 0)
    --> ⊢ (long)
    simp only [not_or, wsInside_def, ite_eq_right_iff, one_ne_zero, imp_false, not_not] at c
    exact (ih _ (by omega) (s.move ht legal (not_le.1 c.2.1) c.2.2) (Nat.pos_of_ne_zero c.1)).mono
      (Set.Iio_subset_Iio (by omega))
  let z (r) := pointSite 304 (site (l (r % n))) (r / n)
  let tk (r) := pointTicket A 512 304 (z r) (r / n)
  let mv (r) := 5 * (r % n) + if r / n < 1216 then r / n % 4 else 4
  have hmv (r) : mv r < 5 * n ∧ site (wsSite (mv r) ⊡ l) = z r ∧ (tk r ≠ 0 → z r ∈ A → mv r % 5 = 4) := by
    have := r.mod_lt n0
    --> this : r % n < n
    obtain ⟨lt, a, b⟩ : mv r < 5 * n ∧ mv r / 5 = r % n ∧ mv r % 5 = if r / n < 1216 then r / n % 4 else 4 := by
      simp only [mv]; /-> ⊢ (5 * (r % n) + …) < 5 * n ∧ (5 * (r % n) + if r / n < 1216 then r / n % 4 else 4) / 5 = r % n ∧ (5 * (r % n) + if r / n < 1216 then r / n % 4 else 4) % 5 = if r / n < 1216 then r / n % 4 else 4 -/ split_ifs <;> omega
    exact ⟨lt, by rw [(wsSite_eq s lt).2, a, b]; /-> ⊢ site (l (r % n)) + dir (if r / n < 1216 then r / n % 4 else 4) = z r -/ rfl,
      fun t0 m => b.trans (if_neg fun c => t0 ((if_pos c).trans (by rw [chi_one m, Nat.sub_self, zero_mul])))⟩
  have prop : Proposal A (2560 * n) _ z tk := s.enum.proposal n0 (by omega) le_rfl
  --> prop : Proposal A (2560 * n) (pointCap A 512 304) z tk
  have step := P.step (S := Set.Iio (2 * fuel + 2) \ {2 * fuel + 1}) (N := 1) h.cert hA (by omega)
    (fun r _ d => if tk r = 0 then wsLoop d (fuel - 1) k n (E A) v ⊡ l
      else if tk r * (16384 * v) ≤ min 512 (wsKeep k n) * P.U (z r) then go (mv r) d
      else let out := wsFull d (2 * fuel) k (wsBox ⊡ l) n (E A) v ⊡ l
        if 5 * n ≤ out % 512 then out / 512 else out / 512 * go (out % 512) d / 1073741824)
    z (tk · = 0) (fun r => tk r ≠ 0 ∧ tk r * (16384 * v) ≤ min 512 (wsKeep k n) * P.U (z r))
    ((congrArg₂ _ (prop.card.trans (moves_pointCap (by omega))) Nat.cast_one).trans (mul_one _))
  refine fun v0 => ((step (prop.accepted (by omega) (_ * P.U ·)) (fun r _ t0 => ⟨(·.1 t0), ?_⟩) (fun r _ acc => ?_)
    fun r _ t0 acc => ?_).fill (by simp) (by omega)).of_le (fun _ d => ?_) v0
  --> v0 : 0 < v;  r : ℕ;  x✝ : r < 2560 * n;  t0 : tk r = 0  ⊢ (long)
  all_goals clear step prop
  · simp only [if_pos t0]
    --> ⊢ Good k (lev k E) (Set.Iio (2 * fuel + 2) \ {2 * fuel + 1}) 1 A v fun x d => wsLoop d (fuel - 1) k n (E A) v (word l 0) (word l 1) (word l 2) (word l 3) (word l 4) (word l 5) (word l 6) (word l 7) (word l 8) (word l 9) (word l 10) (word l 11) (word l 12) (word l 13) (word l 14) (word l 15)
    exact (ih _ (by omega) s n0).mono fun i => by clear * - f0; /-> i : ℕ  ⊢ i ∈ Set.Iio (2 * (fuel - 1) + 2) → i ∈ Set.Iio (2 * fuel + 2) \ {2 * fuel + 1} -/ grind
  --> acc : tk r ≠ 0 ∧ tk r * (16384 * v) ≤ min 512 (wsKeep k n) * P.U (z r)  ⊢ (long)
  · obtain ⟨lt, e, legal⟩ := hmv r
    --> lt : mv r < 5 * n
    --> e : site (wsSite (mv r) (word l 0) (word l 1) (word l 2) (word l 3) (word l 4) (word l 5) (word l 6) (word l 7) (word l 8) (word l 9) (word l 10) (word l 11) (word l 12) (word l 13) (word l 14) (word l 15)) = z r
    --> legal : tk r ≠ 0 → z r ∈ A → mv r % 5 = 4  ⊢ (long)
    specialize hgo _ lt
    rw [e] at hgo
    --> hgo : (z r ∈ A → mv r % 5 = 4) → Good k (lev k E) (Set.Iio (2 * fuel)) 1 (toggle A (z r)) (next (z r)) fun x => go (mv r)
    --> ⊢ (long)
    simp only [if_neg acc.1, if_pos acc.2]
    --> ⊢ Good k (lev k E) (Set.Iio (2 * fuel + 2) \ {2 * fuel + 1}) 1 (toggle A (z r)) (P.next (z r)) fun x d => go (mv r) d
    exact (hgo (legal acc.1)).mono fun i => by clear * -; /-> i : ℕ  ⊢ i ∈ Set.Iio (2 * fuel) → i ∈ Set.Iio (2 * fuel + 2) \ {2 * fuel + 1} -/ grind
  --> t0 : ¬tk r = 0;  acc : ¬(tk r ≠ 0 ∧ tk r * (16384 * v) ≤ min 512 (wsKeep k n) * P.U (z r))  ⊢ (long)
  · simp only [if_neg t0, if_neg (not_and.1 acc t0)]
    exact wsFull_spec h s hnext (by simp) go fun t ht legal => (hgo t ht legal).mono fun i => by clear * -; /-> i : ℕ  ⊢ i ∈ Set.Iio (2 * fuel) → i ∈ (Set.Iio (2 * fuel + 2) \ {2 * fuel + 1}) \ {2 * fuel} -/ grind
  --> d : Draw  ⊢ (long)
  clear ih hgo
  rw [one_mul, Nat.mod_eq_of_lt (randint_lt _ _ (by omega))]
  have eq := wsLoop_def d fuel k n (E A) v ⊡ l
  extract_lets box r g t c f ticket x out t1 c1 f1 n1 i c2 at eq
  --> box g t c f ticket x out t1 c1 f1 n1 i c2 : ℕ  ⊢ (long)
  refine eq.trans_le ?_
  clear eq
  obtain ⟨lt, hc, -⟩ : t < _ ∧ site c = _ ∧ _ := hmv r
  --> lt : t < 5 * n;  hc : site c = z r  ⊢ (long)
  have hf : f = flags A (site c) := wsWindow_eq h.facts s (wsSite_eq s lt).1 (by omega)
  have ht : ticket = tk r := by simp only [ticket, hf, hc, flags_eq, wsCount_eq]; /-> ⊢ (if g < 1216 then (1 - chi A (z r)) * (g / 4 + 1) else if g < 2560 then g + 1 - (1216 + count A (z r) * 208) else 0) = tk r -/ rfl
  rw [if_neg f0, ht]
  by_cases t0 : tk r = 0
  · rw [if_pos t0, if_pos t0]
  --> t0 : ¬tk r = 0  ⊢ (long)
  have hx : x = wsNext k box c f n (E A) ⊡ l := if_neg (ht ▸ t0)
  have hU : wsWorth x = P.U (z r) := by
    rw [wsWorth_def, hx, hf, hnext, wsNext_div h s (wsSite_eq s lt).1, hc]
    --> ⊢ wWorth (lev k E (toggle A (z r)) + 67108864 - lev k E A) (next (z r)) = P.U (z r)
    rfl
  rw [if_neg t0, if_neg t0, ← hU]
  trans if 5 * n ≤ out % 512 then out / 512 else out / 512 * go (out % 512) d / 1073741824
  · obtain c | lt1 := le_or_gt (5 * n) t1
    --> hc : site c✝ = z r;  hf : f = flags A (site c✝)
    --> hx : x = wsNext k box c✝ f n (E A) (word l 0) (word l 1) (word l 2) (word l 3) (word l 4) (word l 5) (word l 6) (word l 7) (word l 8) (word l 9) (word l 10) (word l 11) (word l 12) (word l 13) (word l 14) (word l 15)
    --> c : 5 * n ≤ t1  ⊢ (long)
    · rw [if_pos c, if_pos c]
    --> lt1 : t1 < 5 * n  ⊢ (long)
    have near : Near c1 := (wsSite_eq s lt1).1
    have hf : f1 = flags A (site c1) := wsWindow_eq h.facts s near (by omega)
    have lanes : update l i c2 = put n t1 l := by rw [put, ← wsLane_eq (i := n - 1) s.small (by omega)]
    have small (j) : put n t1 l j < 65536 := by
      simp only [← lanes, c2, Function.update_apply, wsLane_eq (i := n - 1) s.small (by omega)]
      --> ⊢ (if j = i then if t1 % 5 = 4 then l (n - 1) else c1 else l j) < 65536
      split_ifs
      --> h✝¹ : j = i;  h✝ : t1 % 5 = 4  ⊢ l (n - 1) < 65536
      exacts [s.small _, near.2.2.2.trans_lt (by omega), s.small _]
    rw [if_neg lt1.not_ge, if_neg lt1.not_ge, ite_eq_right_iff.2 fun e : t1 = t => hx.trans (by simp only [f1, c1, e]; /-> e : t1 = t  ⊢ (long) -/ rfl)]
    gcongr _ * ?_ / _
    simp only [wsSet_eq s.small, lanes, wsSet_eq small, hf, wsAfter_eq h s near, box, hnext]
    exact min_le_right ..
  by_cases acc : ticket * (16384 * v) ≤ min 512 (wsKeep k n) * wsWorth x
  --> acc : ticket * (16384 * v) ≤ min 512 (wsKeep k n) * wsWorth x  ⊢ (long)
  · have : out = _ := if_pos acc
    --> this : out = 549755813888 + t  ⊢ (long)
    clear_value out
    rw [← ht, if_pos acc, show out % 512 = t by omega, show out / 512 = 1073741824 by omega, if_neg lt.not_ge,
      Nat.mul_div_cancel_left _ (by omega)]
  --> acc : ¬ticket * (16384 * v) ≤ min 512 (wsKeep k n) * wsWorth x  ⊢ (long)
  · rw [← ht, if_neg acc, show out = _ from if_neg acc]

/-- The walk from the set with halves `L` and `R`, and the cell `z` unless `256 ≤ z`. -/
theorem wSlow_spec {B : Finset Site} {L R z i N : ℕ} {S : Set ℕ} (b : Bits B L R)
    (hA : A = if z < 256 then insert (Board.cell z) B else B) (lt : #A < 64) (hi : i ∈ S) :
    Good k (lev k E) S N A v fun _ d => wSlow (part d i) k #A (E A) v L R z := by
  suffices Good k (lev k E) (Set.Iio (4000 + 2)) 1 A v fun _ d => wSlow d k #A (E A) v L R z from
    .of_est ((this.est h.cert lt.le).part hi)
  --> ⊢ Good k (lev k E) (Set.Iio (4000 + 2)) 1 A v fun x d => wSlow d k (#A) (E A) v L R z
  have eq (d) := wSlow_def d k #A (E A) v L R z
  extract_lets +onlyGivenNames has below p at eq
  --> has below p : ℕ → ℕ
  --> eq : ∀ (d : Draw), wSlow d k (#A) (E A) v L R z = have w := fun j => ∑ i ∈ range (min 4 (#A - 4 * j)), wsCode (p (4 * j + i)) * wsPlace i; if #A = 0 then 0 else if ∀ i < #A, p i < 256 ∧ has (p i) ≠ 0 ∧ ∀ j < i, p j ≠ p i then wsLoop d 2000 k (#A) (E A) v (w 0) (w 1) (w 2) (w 3) (w 4) (w 5) (w 6) (w 7) (w 8) (w 9) (w 10) (w 11) (w 12) (w 13) (w 14) (w 15) else 0
  clear_value p
  simp only [eq]
  split_ifs with n0 ok
  swap
  on_goal 2 => exact .zero h.cert lt.le fun _ _ => rfl
  on_goal 2 => exact .zero h.cert lt.le fun _ _ => rfl
  --> n0 : ¬#A = 0;  ok : ∀ i < #A, p i < 256 ∧ has (p i) ≠ 0 ∧ ∀ j < i, p j ≠ p i  ⊢ (long)
  suffices Lanes A #A fun i => if i < #A then wsCode (p i) else 0 by
    --> this : Lanes A (#A) fun i => if i < #A then wsCode (p i) else 0  ⊢ (long)
    simpa only [sum_word] using wsLoop_spec (v := v) h 2000 this (Nat.pos_of_ne_zero n0)
  have code (i) (hi : i < #A) : Inside (wsCode (p i)) ∧ site (wsCode (p i)) = Board.cell (p i) := by
    have := (ok i hi).1
    --> this : p i < 256
    have e : wsCode (p i) / 181 = 89 + p i % 16 ∧ wsCode (p i) % 181 = 83 + p i / 16 :=
      (Nat.div_mod_unique (by omega)).2 (by rw [wsCode_def]; /-> ⊢ 83 + p i / 16 + 181 * (89 + p i % 16) = 16192 + p i / 16 + 181 * (p i % 16) ∧ 83 + p i / 16 < 181 -/ omega)
    simp only [Inside, site, Board.cell, e, Prod.mk.injEq]
    --> ⊢ (50 < 83 + p i / 16 ∧ 83 + p i / 16 < 130 ∧ 50 < 89 + p i % 16 ∧ 89 + p i % 16 < 130) ∧ ↑(83 + p i / 16) - 90 = ↑(p i / 16) - 7 ∧ ↑(89 + p i % 16) - 90 = ↑(p i % 16) - 1
    clear e
    omega
  have inj : Set.InjOn (Board.cell <| p ·) (range #A) := fun i hi j hj e => by
    --> hi✝ : i✝ ∈ S;  hi : i ∈ ↑(range #A);  j : ℕ;  hj : j ∈ ↑(range #A)
    --> e : (fun x => cell (p x)) i = (fun x => cell (p x)) j  ⊢ i = j
    have := (ok i (mem_range.1 hi)).2.2 j
    --> this : j < i → p j ≠ p i
    have := (ok j (mem_range.1 hj)).2.2 i
    --> this : i < j → p i ≠ p j
    simp only [Board.cell, Prod.mk.injEq] at e
    --> e : ↑(p i / 16) - 7 = ↑(p j / 16) - 7 ∧ ↑(p i % 16) - 1 = ↑(p j % 16) - 1
    omega
  refine ⟨lt, fun i hi => if_neg hi.not_gt, fun i hi => (if_pos hi).substr (code i hi).1, fun f => ?_⟩
  --> f : Site → ℝ
  --> ⊢ ∑ x ∈ A, f x = ∑ i ∈ range #A, f ((fun i => site (if i < #A then wsCode (p i) else 0)) i)
  refine ((sum_congr (eq_of_subset_of_card_le (image_subset_iff.2 fun i hi => ?_) ?_).symm fun _ _ => rfl).trans
    (sum_image inj)).trans (sum_congr rfl fun i hi => by simp only [mem_range.1 hi, if_true, code])
  --> hi✝ : i✝ ∈ S;  hi : i ∈ range #A  ⊢ cell (p i) ∈ A
  · obtain ⟨small, m, -⟩ := ok i (mem_range.1 hi)
    --> small : p i < 256;  m : has (p i) ≠ 0
    have := wsMember_mem b m
    --> this : cell (p i) ∈ B ∨ p i = z
    clear * - this hA small
    grind
  --> ⊢ #A ≤ #(image (fun x => cell (p x)) (range #A))
  · rw [card_image_of_injOn inj, card_range]

end Walk

end

section -- CP.Columns


/-! Bitboards, bit by bit. -/

namespace CP.Board
open Problem Finset CP.Local CP.Moves

variable {A : Finset Site} {p : Site} {L R i n s t z : ℕ} {x : ℤ} {b : ℕ → ℕ}

theorem bits_lt (h : ∀ t, b t < 2) (n : ℕ) : ∑ t ∈ range n, b t * 2 ^ t < 2 ^ n :=
  (sum_le_sum fun t _ => mul_le_of_le_one_left' (Nat.le_of_lt_succ (h t))).trans_lt (Nat.geomSum_lt le_rfl fun _ => mem_range.1)

theorem testBit_bits (h : ∀ t, b t < 2) : (∑ t ∈ range n, b t * 2 ^ t).testBit i ↔ i < n ∧ b i = 1 := by
  obtain c | c := lt_or_ge i n
  --> c : i < n
  · simp [Nat.testBit_eq_decide_div_mod_eq, bit_sum h c, c]
  --> c : n ≤ i
  · simp [Nat.testBit_lt_two_pow ((bits_lt h n).trans_le (Nat.pow_le_pow_right two_pos c)), c.not_gt]

theorem chi_eq_one : chi A p = 1 ↔ p ∈ A := by simp [chi]

theorem mem_congr {a b c d : ℤ} (h : a = c ∧ b = d) : (a, b) ∈ A ↔ (c, d) ∈ A := by rw [h.1, h.2]

theorem digit_eq_chi (h : n.testBit i ↔ p ∈ A) : n / 2 ^ i % 2 = chi A p := by
  simp only [← Nat.toNat_testBit, chi, ← h, Bool.toNat, cond_eq_ite]

def Box (w : ℤ) (A : Finset Site) : Prop := ∀ p ∈ A, -w < p.1 ∧ p.1 < w ∧ 0 ≤ p.2 ∧ p.2 < 8

/-- What a point adds to half `s`. -/
def bit (s : ℕ) (p : Site) : ℕ := if (if s = 0 then p.1 ≤ 0 else 0 ≤ p.1) then 2 ^ (8 * p.1.natAbs + p.2.toNat) else 0

structure On (w : ℤ) (A : Finset Site) (L R : ℕ) : Prop where
  box : Box w A
  left : L = ∑ p ∈ A, bit 0 p
  right : R = ∑ p ∈ A, bit 1 p

theorem On.wide (h : On 7 A L R) : On 8 A L R := ⟨fun p m => by have := h.box p m; omega, h.left, h.right⟩

theorem On.bits (h : On 8 A L R) : Bits A L R := bits_of h.box h.left h.right

theorem On.lt (h : On 8 A L R) : L < 2 ^ 64 ∧ R < 2 ^ 64 :=
  ⟨h.bits.left.trans_lt (bits_lt (fun _ => chi_lt ..) _), h.bits.right.trans_lt (bits_lt (fun _ => chi_lt ..) _)⟩

theorem On.testBit (h : On 8 A L R) (t : ℕ) :
    (L.testBit t ↔ (-(t / 8 : ℤ), (t % 8 : ℤ)) ∈ A) ∧ (R.testBit t ↔ ((t / 8 : ℤ), (t % 8 : ℤ)) ∈ A) := by
  rw [h.bits.left, h.bits.right]
  --> ⊢ ((∑ t ∈ range 64, chi A (-↑(t / 8), ↑(t % 8)) * 2 ^ t).testBit t = true ↔ (-(↑t / 8), ↑t % 8) ∈ A) ∧ ((∑ t ∈ range 64, chi A (↑(t / 8), ↑(t % 8)) * 2 ^ t).testBit t = true ↔ (↑t / 8, ↑t % 8) ∈ A)
  simp only [testBit_bits fun _ => chi_lt .., chi_eq_one]
  --> ⊢ (t < 64 ∧ (-↑(t / 8), ↑(t % 8)) ∈ A ↔ (-(↑t / 8), ↑t % 8) ∈ A) ∧ (t < 64 ∧ (↑(t / 8), ↑(t % 8)) ∈ A ↔ (↑t / 8, ↑t % 8) ∈ A)
  constructor <;> exact and_iff_right_of_imp fun m => by have := h.box _ m; omega

theorem On.narrow (h : On 8 A L R) (lt : max L R < 2 ^ 56) : On 7 A L R := by
  refine ⟨fun ⟨x, y⟩ m => ?_, h.left, h.right⟩
  --> x✝ : Site;  x y : ℤ;  m : (x, y) ∈ A  ⊢ -7 < (x, y).1 ∧ (x, y).1 < 7 ∧ 0 ≤ (x, y).2 ∧ (x, y).2 < 8
  have box := h.box _ m
  --> box : -8 < (x, y).1 ∧ (x, y).1 < 8 ∧ 0 ≤ (x, y).2 ∧ (x, y).2 < 8
  have t := h.testBit (56 + y.toNat)
  --> t : (L.testBit (56 + y.toNat) = true ↔ (-(↑(56 + y.toNat) / 8), ↑(56 + y.toNat) % 8) ∈ A) ∧ (R.testBit (56 + y.toNat) = true ↔ (↑(56 + y.toNat) / 8, ↑(56 + y.toNat) % 8) ∈ A)
  obtain ⟨a, b⟩ := max_lt_iff.1 (lt.trans_le (Nat.pow_le_pow_right two_pos (Nat.le_add_right _ y.toNat)))
  --> a : L < 2 ^ (56 + y.toNat);  b : R < 2 ^ (56 + y.toNat)
  rw [Nat.testBit_lt_two_pow a, Nat.testBit_lt_two_pow b, show ((56 + y.toNat : ℕ) / 8 : ℤ) = 7 by omega,
    show ((56 + y.toNat : ℕ) % 8 : ℤ) = y by omega] at t
  --> t : (false = true ↔ (-7, y) ∈ A) ∧ (false = true ↔ (7, y) ∈ A)
  clear a b lt
  grind

def column (A : Finset Site) (x : ℤ) : ℕ := ∑ y ∈ range 8, chi A (x, y) * 2 ^ y

theorem column_lt (A : Finset Site) (x : ℤ) : column A x < 256 := bits_lt (fun _ => chi_lt ..) 8

theorem testBit_column (h : Box 8 A) : (column A x).testBit t ↔ (x, (t : ℤ)) ∈ A := by
  rw [column, testBit_bits fun _ => chi_lt .., chi_eq_one]
  --> ⊢ t < 8 ∧ (x, ↑t) ∈ A ↔ (x, ↑t) ∈ A
  exact and_iff_right_of_imp fun m => by have := h _ m; /-> m : (x, ↑t) ∈ A;  this : -8 < (x, ↑t).1 ∧ (x, ↑t).1 < 8 ∧ 0 ≤ (x, ↑t).2 ∧ (x, ↑t).2 < 8  ⊢ t < 8 -/ omega

theorem column_zero {w : ℤ} (h : Box w A) (hx : x ≤ -w ∨ w ≤ x) : column A x = 0 :=
  sum_eq_zero fun _ _ => mul_eq_zero_of_left (chi_zero fun m => by have := h _ m; omega) _

attribute [irreducible] column

theorem Box.mem_iff (h : Box 8 A) {P : Prop} {a b c d : ℤ} (e : P ∧ 0 ≤ b ∧ b < 8 ∨ 0 ≤ d ∧ d < 8 → P ∧ a = c ∧ b = d) :
    P ∧ (a, b) ∈ A ↔ (c, d) ∈ A := by
  have := h (a, b)
  --> this : (a, b) ∈ A → -8 < (a, b).1 ∧ (a, b).1 < 8 ∧ 0 ≤ (a, b).2 ∧ (a, b).2 < 8
  have := h (c, d)
  --> this : (c, d) ∈ A → -8 < (c, d).1 ∧ (c, d).1 < 8 ∧ 0 ≤ (c, d).2 ∧ (c, d).2 < 8
  clear h
  grind

theorem testBit_shifted (h : Box 8 A) : (column A x * 2 ^ s).testBit t ↔ (x, (t - s : ℤ)) ∈ A := by
  rw [Nat.testBit_mul_two_pow, Bool.and_eq_true, decide_eq_true_eq, testBit_column h]
  --> ⊢ s ≤ t ∧ (x, ↑(t - s)) ∈ A ↔ (x, ↑t - ↑s) ∈ A
  exact h.mem_iff (by omega)

theorem On.erase {w : ℤ} (h : On w A L R) (m : p ∈ A) : On w (A.erase p) (L - bit 0 p) (R - bit 1 p) :=
  ⟨fun q m => h.box q (mem_of_mem_erase m), Nat.sub_eq_of_eq_add (h.left.trans (sum_erase_add _ _ m).symm),
    Nat.sub_eq_of_eq_add (h.right.trans (sum_erase_add _ _ m).symm)⟩

theorem On.empty {w : ℤ} (h : On w A 0 0) : A = ∅ := eq_empty_of_forall_notMem fun p m => by
  --> ⊢ False
  have a := sum_eq_zero_iff.1 h.left.symm p m
  --> a : bit 0 p = 0
  have b := sum_eq_zero_iff.1 h.right.symm p m
  --> b : bit 1 p = 0
  simp [bit] at a b
  --> a : 0 < p.1;  b : p.1 < 0
  omega

theorem On.byte (h : On 8 A L R) (i : ℕ) : L / 256 ^ i % 256 = column A (-i) ∧ R / 256 ^ i % 256 = column A i := by
  constructor <;> refine Nat.eq_of_testBit_eq fun t => Bool.eq_iff_iff.2 ?_
  --> t : ℕ  ⊢ (L / 256 ^ i % 256).testBit t = true ↔ (column A (-↑i)).testBit t = true
  all_goals
    simp only [show 256 = 2 ^ 8 from rfl, ← pow_mul, Nat.testBit_mod_two_pow, Nat.testBit_div_two_pow, Bool.and_eq_true,
      decide_eq_true_eq, h.testBit, testBit_column h.box]
    refine (and_congr_right fun _ => ?_).trans (and_iff_right_of_imp fun m => by have := h.box _ m; omega)
    exact mem_congr (by omega)

/-- `n` columns from `x` on, in lanes of 13 bits. -/
def lanes (A : Finset Site) : ℕ → ℤ → ℕ
  | 0, _ => 0
  | n + 1, x => 2 ^ 13 * lanes A n (x + 1) + column A x

theorem testBit_lanes (h : Box 8 A) : (lanes A n x).testBit t ↔ t < 13 * n ∧ (x + t / 13, (t % 13 : ℤ)) ∈ A := by
  induction n generalizing x t with
  --> ⊢ (lanes A 0 x).testBit t = true ↔ t < 13 * 0 ∧ (x + ↑t / 13, ↑t % 13) ∈ A
  | zero => simp [lanes]
  | succ n ih =>
    --> ih : ∀ {t : ℕ} {x : ℤ}, (lanes A n x).testBit t = true ↔ t < 13 * n ∧ (x + ↑t / 13, ↑t % 13) ∈ A
    --> ⊢ (lanes A (n + 1) x).testBit t = true ↔ t < 13 * (n + 1) ∧ (x + ↑t / 13, ↑t % 13) ∈ A
    rw [lanes, Nat.testBit_two_pow_mul_add _ ((column_lt ..).trans (by omega))]
    --> ⊢ (if t < 13 then (column A x).testBit t else (lanes A n (x + 1)).testBit (t - 13)) = true ↔ …
    split_ifs
    --> h✝ : t < 13  ⊢ (column A x).testBit t = true ↔ t < 13 * (n + 1) ∧ (x + ↑t / 13, ↑t % 13) ∈ A
    · rw [testBit_column h, and_iff_right (by omega)]
      --> ⊢ (x, ↑t) ∈ A ↔ (x + ↑t / 13, ↑t % 13) ∈ A
      exact mem_congr (by omega)
    --> h✝ : ¬t < 13
    --> ⊢ (lanes A n (x + 1)).testBit (t - 13) = true ↔ t < 13 * (n + 1) ∧ (x + ↑t / 13, ↑t % 13) ∈ A
    · exact ih.trans (and_congr (by omega) (mem_congr (by omega)))

theorem cell_injective : cell.Injective := fun a b e => by
  --> ⊢ a = b
  simp only [cell, Prod.mk.injEq] at e
  --> e : ↑(a / 16) - 7 = ↑(b / 16) - 7 ∧ ↑(a % 16) - 1 = ↑(b % 16) - 1
  omega

theorem exists_cell (h : -8 < p.1 ∧ p.1 < 9 ∧ -2 < p.2 ∧ p.2 < 15) : ∃ z ∈ range 256, cell z = p :=
  ⟨(16 * p.1 + p.2 + 113).toNat, mem_range.2 (by omega), by simp only [cell, Prod.ext_iff]; /-> ⊢ ↑((16 * p.1 + p.2 + 113).toNat / 16) - 7 = p.1 ∧ ↑((16 * p.1 + p.2 + 113).toNat % 16) - 1 = p.2 -/ omega⟩

theorem sum_cells {M : Type} [AddCommMonoid M] (h : ∀ p ∈ A, ∃ z ∈ range 256, cell z = p) (f : Site → M) :
    ∑ p ∈ A, f p = ∑ z ∈ range 256, if cell z ∈ A then f (cell z) else 0 := by
  rw [← sum_image (f := fun p => if p ∈ A then f p else 0) cell_injective.injOn, sum_ite_mem,
    inter_eq_right.2 fun p m => mem_image.2 (h p m)]

theorem Box.cells (h : Box 7 A) (p : Site) (m : p ∈ A) : ∃ z ∈ range 256, cell z = p := exists_cell (by have := h p m; /-> this : -7 < p.1 ∧ p.1 < 7 ∧ 0 ≤ p.2 ∧ p.2 < 8  ⊢ -8 < p.1 ∧ p.1 < 9 ∧ -2 < p.2 ∧ p.2 < 15 -/ omega)

theorem Box.far (h : Box 7 A) (hp : p ∉ (range 256).image cell) : chi A p + count A p = 0 := by
  have (q : Site) (hq : q.1.natAbs < 2 ∧ q.2.natAbs < 2) : chi A (p + q) = 0 := chi_zero fun m =>
    hp (mem_image.2 (exists_cell (by have := h _ m; simp only [Prod.fst_add, Prod.snd_add] at this; /-> q : Site;  hq : q.1.natAbs < 2 ∧ q.2.natAbs < 2;  m : p + q ∈ A;  this : -7 < p.1 + q.1 ∧ p.1 + q.1 < 7 ∧ 0 ≤ p.2 + q.2 ∧ p.2 + q.2 < 8  ⊢ -8 < p.1 ∧ p.1 < 9 ∧ -2 < p.2 ∧ p.2 < 15 -/ omega)))
  simpa [count, this] using this 0

theorem rateAt_le (A : Finset Site) (p : Site) : rateAt A p ≤ chi A p + count A p := by
  by_cases h : p ∈ A <;> simp [rateAt, chi, h]

theorem Box.moves (h : Box 7 A) (f : Site → ℝ) : moves A f = ∑ z ∈ range 256, rateAt A (cell z) * f (cell z) :=
  (moves_eq_sum (fun p hp => Nat.le_zero.1 ((rateAt_le A p).trans_eq (h.far hp))) f).trans (sum_image cell_injective.injOn)

theorem Box.covers (h : Box 7 A) : ∑ z ∈ range 256, (chi A (cell z) + count A (cell z)) = 5 * #A := by
  have s : HasSum (fun p => (chi A p : ℝ)) #A := by
    simpa +contextual [chi_one] using hasSum_sum_of_ne_finset_zero (L := .unconditional _) (s := A) (f := fun p => (chi A p : ℝ)) (by simp [chi])
  have t : HasSum (fun p => ((chi A p + count A p : ℕ) : ℝ)) _ :=
    (s.add (hasSum_sum (s := range 4) fun j _ => hasSum_shift s (-dir j))).congr_fun fun p => by simp [sum_range_succ, dir, count]
  --> t : HasSum (fun p => ↑(chi A p + count A p)) (↑(#A) + ∑ i ∈ range 4, ↑(#A))
  rw [← sum_image (f := fun p => chi A p + count A p) cell_injective.injOn, ← Nat.cast_inj (R := ℝ), Nat.cast_sum,
    ← t.unique (hasSum_sum_of_ne_finset_zero fun p hp => Nat.cast_eq_zero.2 (h.far hp)), sum_const, card_range]
  --> ⊢ ↑(#A) + 4 • ↑(#A) = ↑(5 * #A)
  push_cast
  --> ⊢ ↑(#A) + 4 • ↑(#A) = 5 * ↑(#A)
  ring

end CP.Board

end

section -- Gen.Lower.Fast_Code



/-! What every kernel computes: the gain of a site, and its code (src/walk/columns.txt). -/

namespace Fast
open Problem Finset Numerics CP CP.Spec CP.Local CP.Moves CP.Board Walk

variable {A : Finset Site} {p : Site} {L R f i j k : ℕ} {E : Finset Site → ℕ}

noncomputable def gain (k : ℕ) (A : Finset Site) (p : Site) : ℕ :=
  ∑ r ∈ range 4, ∑ t ∈ range cTables, cGain k t (∑ i ∈ range (cLen t), chi A (p + offset (cCell r t i)) * 2 ^ i)

structure Isotropic {α : Type} (f : Finset Site → α) : Prop where
  shift : ∀ A v, f (A.image (· + v)) = f A
  rotate : ∀ A : Finset Site, f (A.image fun p => (-p.2, p.1)) = f A

structure Energy (k : ℕ) (E : Finset Site → ℕ) : Prop where
  facts : Facts
  side : k < 2
  cert : Cert k (lev k E) cTail
  empty : E ∅ = 0
  insert : ∀ A p, E (insert p A) = E (A.erase p) + gain k A p
  iso : Isotropic E

theorem le_fMost (hk : k < 2) (t q n : ℕ) : cGain k t q ≤ fMost n t (q / 2 ^ n) := by
  induction n with
  --> ⊢ cGain k t q ≤ fMost 0 t (q / 2 ^ 0)
  | zero => rw [fMost_def]; /-> ⊢ cGain k t q ≤ if 0 = 0 then max (cGain 0 t (q / 2 ^ 0)) (cGain 1 t (q / 2 ^ 0)) else max (fMost (0 - 1) t (2 * (q / 2 ^ 0))) (fMost (0 - 1) t (2 * (q / 2 ^ 0) + 1)) -/ interval_cases k <;> simp
  | succ n ih =>
    --> ih : cGain k t q ≤ fMost n t (q / 2 ^ n)  ⊢ cGain k t q ≤ fMost (n + 1) t (q / 2 ^ (n + 1))
    rw [fMost_def, if_neg n.succ_ne_zero, pow_succ, ← Nat.div_div_eq_div_mul, Nat.add_sub_cancel]
    --> ⊢ cGain k t q ≤ max (fMost n t (2 * (q / 2 ^ n / 2))) (fMost n t (2 * (q / 2 ^ n / 2) + 1))
    generalize q / 2 ^ n = r at *
    --> r : ℕ;  ih : cGain k t q ≤ fMost n t r
    --> ⊢ cGain k t q ≤ max (fMost n t (2 * (r / 2))) (fMost n t (2 * (r / 2) + 1))
    obtain e | e : 2 * (r / 2) = r ∨ 2 * (r / 2) + 1 = r := by omega
    all_goals simp only [e, le_max_iff, ih, true_or, or_true]

theorem gain_lt (h : Facts) (hk : k < 2) (A : Finset Site) (p : Site) : gain k A p < 2 ^ 50 :=
  (sum_lt_sum_of_nonempty (g := fun _ => 281474976710656) (by simp) fun _ _ => h.fMost.trans_le' (sum_le_sum fun t _ =>
    (le_fMost hk _ _ (cLen t)).trans_eq (congrArg _ (Nat.div_eq_of_lt (bits_lt (fun _ => chi_lt ..) _))))).trans_eq (by simp)

theorem Energy.le (h : Energy k E) (A : Finset Site) : E A ≤ 2 ^ 50 * #A := by
  induction A using Finset.induction with
  --> ⊢ E ∅ ≤ 2 ^ 50 * #∅
  | empty => exact h.empty.le
  --> p : Site;  m : p ∉ A;  ih : E A ≤ 2 ^ 50 * #A
  --> ⊢ E (Insert.insert p A) ≤ 2 ^ 50 * #(Insert.insert p A)
  | insert p A m ih => grw [h.insert, erase_eq_of_notMem m, card_insert_of_notMem m, ih, gain_lt h.facts h.side, mul_add_one]

theorem fColumn_eq (b : On 8 A L R) (i : ℕ) : fColumn i L R = column A (i - 11) := by
  have byte {x a : ℕ} (hx : x < 2 ^ 64) (ha : a ≤ 7) : wmul x (256 ^ a) / 72057594037927936 = x / 256 ^ (7 - a) % 256 := by
    interval_cases a <;> rw [wmul_eq hx (by omega)] <;> omega
  have zero {x : ℕ} (hx : x < 2 ^ 64) : wmul x 0 = 0 := wmul_eq hx (by omega)
  rw [fColumn_def, fLeft_def, fRight_def]
  --> ⊢ wadd (wmul L (if 4 ≤ i ∧ i < 12 then 256 ^ (i - 4) else 0)) (wmul R (if 12 ≤ i ∧ i < 19 then 256 ^ (18 - i) else 0)) / 72057594037927936 = column A (↑i - 11)
  split_ifs
  --> h✝¹ : 4 ≤ i ∧ i < 12;  h✝ : 12 ≤ i ∧ i < 19
  --> ⊢ wadd (wmul L (256 ^ (i - 4))) (wmul R (256 ^ (18 - i))) / 72057594037927936 = column A (↑i - 11)
  · omega
  --> h✝¹ : 4 ≤ i ∧ i < 12;  h✝ : ¬(12 ≤ i ∧ i < 19)
  --> ⊢ wadd (wmul L (256 ^ (i - 4))) (wmul R 0) / 72057594037927936 = column A (↑i - 11)
  · rw [zero b.lt.2, wadd_of_lt (wmul_lt ..), add_zero, byte b.lt.1 (by omega), (b.byte _).1]
    --> ⊢ column A (-↑(7 - (i - 4))) = column A (↑i - 11)
    exact congrArg _ (by omega)
  --> h✝¹ : ¬(4 ≤ i ∧ i < 12);  h✝ : 12 ≤ i ∧ i < 19
  --> ⊢ wadd (wmul L 0) (wmul R (256 ^ (18 - i))) / 72057594037927936 = column A (↑i - 11)
  · rw [zero b.lt.1, wadd_of_lt ((zero_add _).trans_lt (wmul_lt ..)), zero_add, byte b.lt.2 (by omega), (b.byte _).2]
    --> ⊢ column A ↑(7 - (18 - i)) = column A (↑i - 11)
    exact congrArg _ (by omega)
  --> h✝¹ : ¬(4 ≤ i ∧ i < 12);  h✝ : ¬(12 ≤ i ∧ i < 19)
  --> ⊢ wadd (wmul L 0) (wmul R 0) / 72057594037927936 = column A (↑i - 11)
  · rw [zero b.lt.1, zero b.lt.2, wadd_of_lt (by omega), column_zero b.box (by omega)]

theorem lanes_lt (A : Finset Site) (x : ℤ) : lanes A 4 x < 2 ^ 64 ∧ lanes A 5 x < 2 ^ 64 := by
  simp only [lanes]
  --> ⊢ 2 ^ 13 * (2 ^ 13 * (2 ^ 13 * (2 ^ 13 * 0 + column A (x + 1 + 1 + 1)) + column A (x + 1 + 1)) + column A (x + 1)) + column A x < 2 ^ 64 ∧ 2 ^ 13 * (2 ^ 13 * (2 ^ 13 * (2 ^ 13 * (2 ^ 13 * 0 + column A (x + 1 + 1 + 1 + 1)) + column A (x + 1 + 1 + 1)) + column A (x + 1 + 1)) + column A (x + 1)) + column A x < 2 ^ 64
  constructor <;> (repeat grw [column_lt]) <;> omega

def spot (i : ℕ) : Site :=
  [(-2, 0), (-1, -1), (-1, 0), (-1, 1), (0, -2), (0, -1), 0, (0, 1), (0, 2), (1, -1), (1, 0), (1, 1), (2, 0)].getD i 0

def diamond (k : ℕ) (A : Finset Site) (p : Site) : ℕ := ∑ i ∈ range 13, chi A (p + spot i) * 2 ^ i + 8192 * k

noncomputable def knob (k : ℕ) (A : Finset Site) (p : Site) : ℕ := fHint (k * 5 + count A p)

noncomputable def gift (k : ℕ) (A : Finset Site) (p q : Site) : ℕ :=
  if q ∈ A then 3 + knob k A p / 8 % 4 - knob k A q / 8 % 4 else 11 - knob k A q % 8

noncomputable def cap (k : ℕ) (A : Finset Site) (p : Site) : ℕ :=
  if p ∈ A then 4 + ∑ j ∈ range 4, gift k A p (p + dir j) else 8 + knob k A p % 8

theorem diamond_div (k : ℕ) (A : Finset Site) (p : Site) : diamond k A p / 8192 = k := by
  have := bits_lt (fun i => chi_lt A (p + spot i)) 13
  --> this : ∑ t ∈ range 13, chi A (p + spot t) * 2 ^ t < 2 ^ 13
  rw [diamond]
  --> ⊢ (∑ i ∈ range 13, chi A (p + spot i) * 2 ^ i + 8192 * k) / 8192 = k
  omega

theorem diamond_bit (hi : i < 13) : diamond k A p / 2 ^ i % 2 = chi A (p + spot i) := digit_eq_chi <| by
  --> ⊢ (diamond k A p).testBit i = true ↔ p + spot i ∈ A
  rw [diamond, add_comm, Nat.testBit_two_pow_mul_add (i := 13) _ (bits_lt (fun _ => chi_lt ..) _), if_pos hi, testBit_bits fun _ => chi_lt ..,
    chi_eq_one, and_iff_right hi]

theorem diamond_at (hi : i ∈ [10, 2, 7, 5, 6]) : diamond k A p / 2 ^ i % 2 = chi A (p + spot i) ∧
    fCount (diamond k A p) i = count A (p + spot i) ∧ fKnob (diamond k A p) i = knob k A (p + spot i) := by
  refine ⟨diamond_bit (by grind), (and_iff_left_of_imp fun e => by rw [fKnob_def, e, diamond_div, knob]).2 ?_⟩
  --> ⊢ fCount (diamond k A p) i = count A (p + spot i)
  fin_cases hi <;> simp (disch := decide) only [fCount_def, diamond_bit, count, add_assoc p] <;> rfl

theorem fSide_eq (hj : j ∈ range 4) : fSide j ∈ [10, 2, 7, 5, 6] ∧ spot (fSide j) = dir j := by
  fin_cases hj <;> simp [fSide_def, spot, dir]

theorem fSlots_eq (m : p ∈ A) (hj : j < 5) : fSlots (diamond k A p) j = if j < 4 ∧ p + dir j ∈ A then 0 else cap k A (p + dir j) := by
  have own := diamond_at (i := 6) (k := k) (A := A) (p := p) (by decide)
  --> own : diamond k A p / 2 ^ 6 % 2 = chi A (p + spot 6) ∧ fCount (diamond k A p) 6 = count A (p + spot 6) ∧ fKnob (diamond k A p) 6 = knob k A (p + spot 6)
  obtain lt | rfl := Nat.lt_succ_iff_lt_or_eq.1 hj
  --> lt : j < 4
  · have side := fSide_eq (mem_range.2 lt)
    --> side : fSide j ∈ [10, 2, 7, 5, 6] ∧ spot (fSide j) = dir j
    simp +contextual only [fSlots_def, lt.ne, lt, diamond_at side.1, side.2, chi_eq_zero, ite_not, true_and, cap, if_false]
  --> hj : 4 < 5  ⊢ fSlots (diamond k A p) 4 = if 4 < 4 ∧ p + dir 4 ∈ A then 0 else cap k A (p + dir 4)
  simp only [fSlots_def, lt_irrefl, false_and, cap, show dir 4 = 0 from rfl, add_zero, m, if_true, if_false]
  --> ⊢ 4 + ∑ i ∈ range 4, fGift (diamond k A p) (fSide i) = 4 + ∑ x ∈ range 4, gift k A p (p + dir x)
  refine congrArg _ (sum_congr rfl fun j hj => ?_)
  --> hj : j ∈ range 4  ⊢ fGift (diamond k A p) (fSide j) = gift k A p (p + dir j)
  simp only [fGift_def, diamond_at (fSide_eq hj).1, fSide_eq hj, own, show spot 6 = 0 from rfl, add_zero, chi_eq_zero, ite_not, gift]

theorem cap_lt (k : ℕ) (A : Finset Site) (p : Site) : cap k A p < 16 + chi A p * 48 := by
  have (q : Site) : gift k A p q ≤ 11 := by rw [gift]; /-> ⊢ (if q ∈ A then 3 + knob k A p / 8 % 4 - knob k A q / 8 % 4 else 11 - knob k A q % 8) ≤ 11 -/ split_ifs <;> omega
  rw [cap, chi]
  --> ⊢ (if p ∈ A then 4 + ∑ j ∈ range 4, gift k A p (p + dir j) else 8 + knob k A p % 8) < 16 + (if p ∈ A then 1 else 0) * 48
  split_ifs
  --> h✝ : p ∈ A  ⊢ 4 + ∑ j ∈ range 4, gift k A p (p + dir j) < 16 + 1 * 48
  exacts [by grw [sum_le_sum fun j _ => this _]; simp, by omega]

theorem fCode_eq (k : ℕ) (A : Finset Site) (p : Site) : letI c := fCode (diamond k A p)
    c < 128 ∧ c % 2 = chi A p ∧ fRate c = rateAt A p ∧ fCap c = cap k A p := by
  have := And.intro (cap_lt k A p) (count_le A p)
  --> this : cap k A p < 16 + chi A p * 48 ∧ count A p ≤ 4
  simp only [fCode_def, diamond_at (i := 6) (by decide), show spot 6 = 0 from rfl, add_zero, fRate_def, fCap_def, rateAt]
  by_cases m : p ∈ A
  --> m : p ∈ A  ⊢ (long)
  · simp only [fSlots_eq m (Nat.lt_succ_self 4), chi_one m, m, lt_irrefl, false_and, show dir 4 = 0 from rfl, add_zero, one_ne_zero, if_true, if_false] at *
    --> this : cap k A p < 16 + 1 * 48 ∧ count A p ≤ 4;  m : True
    --> ⊢ 2 * cap k A p + 1 < 128 ∧ (2 * cap k A p + 1) % 2 = 1 ∧ (if (2 * cap k A p + 1) % 2 = 0 then (2 * cap k A p + 1) / 16 else 1) = 1 ∧ (if (2 * cap k A p + 1) % 2 = 0 then 8 + (2 * cap k A p + 1) / 2 % 8 else (2 * cap k A p + 1) / 2) = cap k A p
    split_ifs <;> omega
  --> m : p ∉ A  ⊢ (long)
  · simp only [chi_zero m, cap, m, if_true, if_false]
    --> ⊢ 16 * count A p + 2 * (knob k A p % 8) < 128 ∧ (16 * count A p + 2 * (knob k A p % 8)) % 2 = 0 ∧ (if (16 * count A p + 2 * (knob k A p % 8)) % 2 = 0 then (16 * count A p + 2 * (knob k A p % 8)) / 16 else 1) = count A p ∧ (if (16 * count A p + 2 * (knob k A p % 8)) % 2 = 0 then 8 + (16 * count A p + 2 * (knob k A p % 8)) / 2 % 8 else (16 * count A p + 2 * (knob k A p % 8)) / 2) = 8 + knob k A p % 8
    split_ifs <;> omega

def Looks (k : ℕ) (A : Finset Site) (p : Site) (f : ℕ) : Prop := (f : ZMod (2 ^ 57)) = (128 * gain k A p + fCode (diamond k A p) : ℕ)

theorem Energy.parts (h : Energy k E) (e : Looks k A p f) : f % 144115188075855872 / 128 = gain k A p ∧ f % 2 = chi A p ∧
    fRate (f % 128) = rateAt A p ∧ fCap (f % 128) = cap k A p := by
  obtain ⟨lt, odd, c⟩ := fCode_eq k A p
  --> lt : fCode (diamond k A p) < 128;  odd : fCode (diamond k A p) % 2 = chi A p
  --> c : fRate (fCode (diamond k A p)) = rateAt A p ∧ fCap (fCode (diamond k A p)) = cap k A p
  have := gain_lt h.facts h.side A p
  --> this : gain k A p < 2 ^ 50
  rw [Looks, ZMod.natCast_eq_natCast_iff'] at e
  --> e : f % 2 ^ 57 = (128 * gain k A p + fCode (diamond k A p)) % 2 ^ 57
  generalize fCode _ = x at *
  --> x : ℕ;  e : f % 2 ^ 57 = (128 * gain k A p + x) % 2 ^ 57;  lt : x < 128;  odd : x % 2 = chi A p
  --> c : fRate x = rateAt A p ∧ fCap x = cap k A p
  exact ⟨by omega, by omega, by rwa [show f % 128 = x by omega]⟩

theorem cast_wrap (hi : i < 2 ^ 64) (hj : j < 2 ^ 64) : (wadd i j : ZMod (2 ^ 57)) = i + j ∧ (wsub i j : ZMod (2 ^ 57)) = i - j := by
  simp only [eq_sub_iff_add_eq, ← Nat.cast_add, ZMod.natCast_eq_natCast_iff', wadd_eq hi hj, wsub_eq hi hj]
  --> ⊢ (i + j) % 2 ^ 64 % 2 ^ 57 = (i + j) % 2 ^ 57 ∧ ((i + 2 ^ 64 - j) % 2 ^ 64 + j) % 2 ^ 57 = i % 2 ^ 57
  omega

theorem mod_bits (x n : ℕ) : x % 2 ^ n = ∑ t ∈ range n, x / 2 ^ t % 2 * 2 ^ t := by
  induction n with
  --> ⊢ x % 2 ^ 0 = ∑ t ∈ range 0, x / 2 ^ t % 2 * 2 ^ t
  | zero => exact x.mod_one
  --> ih : x % 2 ^ n = ∑ t ∈ range n, x / 2 ^ t % 2 * 2 ^ t
  --> ⊢ x % 2 ^ (n + 1) = ∑ t ∈ range (n + 1), x / 2 ^ t % 2 * 2 ^ t
  | succ n ih => rw [Nat.mod_pow_succ, sum_range_succ, ih, mul_comm]

theorem bits_mod {b : ℕ → ℕ} (h : ∀ t, b t < 2) (i j k : ℕ) :
    (∑ t ∈ range (i + j), b t * 2 ^ t + 2 ^ (i + j) * k) % 2 ^ i = ∑ t ∈ range i, b t * 2 ^ t := by
  simp only [sum_range_add, pow_add, mul_left_comm _ (2 ^ i), ← mul_sum, mul_assoc, Nat.add_mul_mod_self_left, Nat.mod_eq_of_lt (bits_lt h i)]

theorem word_bits (b : ℕ → ℕ) (j : ℕ) :
    ∑ t ∈ range 64, b (j * 64 + t) * 2 ^ t = word (fun f => ∑ i ∈ range 16, b (16 * f + i) * 2 ^ i) j := by
  rw [sum_range_add _ 16 48, sum_range_add _ 16 32, sum_range_add _ 16 16]
  --> ⊢ ∑ x ∈ range 16, b (j * 64 + x) * 2 ^ x + (∑ x ∈ range 16, b (j * 64 + (16 + x)) * 2 ^ (16 + x) + (∑ x ∈ range 16, b (j * 64 + (16 + (16 + x))) * 2 ^ (16 + (16 + x)) + ∑ x ∈ range 16, b (j * 64 + (16 + (16 + (16 + x)))) * 2 ^ (16 + (16 + (16 + x))))) = …
  simp only [word, mul_sum, ← sum_add_distrib]
  --> ⊢ ∑ x ∈ range 16, (b (j * 64 + x) * 2 ^ x + (… + (… + …))) = ∑ x ∈ range 16, (b (16 * (4 * j) + x) * 2 ^ x + 65536 * (b (16 * (4 * j + 1) + x) * 2 ^ x + 65536 * (b (16 * (4 * j + 2) + x) * 2 ^ x + 65536 * (b (16 * (4 * j + 3) + x) * 2 ^ x))))
  exact sum_congr rfl fun i _ => by ring_nf

theorem wsub_low (h : L < 2 ^ 64) (m : ℕ) : wsub L (L % m) = m * (L / m) := by rw [wsub_of_le (L.mod_le m) h, ← Nat.mul_div_self_eq_mod_sub_self]

theorem moves_cap (k : ℕ) (A : Finset Site) (c : ℝ) : moves A (fun p => 16 + chi A p * c - cap k A p) = #A * c := by
  let u (p) : ℝ := (knob k A p / 8 % 4 : ℕ)
  have swap (e : Site) : ∑ p ∈ A, (if p + e ∈ A then u (p + e) else 0) = ∑ p ∈ A, if p + -e ∈ A then u p else 0 := by
    simp only [← sum_filter]
    --> ⊢ ∑ a ∈ A with a + e ∈ A, u (a + e) = ∑ a ∈ A with a + -e ∈ A, u a
    exact sum_equiv (.addRight e) (by simp [and_comm]) fun _ _ => rfl
  trans ∑ p ∈ A, (∑ j ∈ range 4, ((if p + dir j ∈ A then u (p + dir j) else 0) - (if p + dir j ∈ A then u p else 0) - 3) + (12 + c))
  --> ⊢ … = ∑ p ∈ A, (∑ j ∈ range 4, (((if p + dir j ∈ A then u (p + dir j) else 0) - if p + dir j ∈ A then u p else 0) - 3) + (12 + c))
  · refine (moves_eq_points ..).trans (sum_congr rfl fun p m => ?_)
    --> p : Site;  m : p ∈ A
    --> ⊢ (∑ j ∈ range 4, if p + dir j ∈ A then 0 else 16 + ↑(chi A (p + dir j)) * c - ↑(cap k A (p + dir j))) + (16 + ↑(chi A p) * c - ↑(cap k A p)) = … + (12 + c)
    have (q : Site) : (if q ∈ A then 0 else 16 + chi A q * c - cap k A q)
        = (if q ∈ A then u q else 0) - (if q ∈ A then u p else 0) - 3 + gift k A p q := by
      rw [gift, cap, chi]
      --> ⊢ (if q ∈ A then 0 else 16 + ↑(if q ∈ A then 1 else 0) * c - ↑(if q ∈ A then 4 + ∑ j ∈ range 4, gift k A q (q + dir j) else 8 + knob k A q % 8)) = … + ↑(if q ∈ A then 3 + knob k A p / 8 % 4 - knob k A q / 8 % 4 else 11 - knob k A q % 8)
      split_ifs <;> rw [Nat.cast_sub (by omega)] <;> simp only [u, Nat.cast_add] <;> ring
    simp only [this, sum_add_distrib]
    --> ⊢ ∑ x ∈ range 4, (((if p + dir x ∈ A then u (p + dir x) else 0) - if p + dir x ∈ A then u p else 0) - 3) + ∑ x ∈ range 4, ↑(gift k A p (p + dir x)) + … = ∑ x ∈ range 4, (((if p + dir x ∈ A then u (p + dir x) else 0) - if p + dir x ∈ A then u p else 0) - 3) + (12 + c)
    rw [cap, if_pos m, chi_one m]
    --> ⊢ … + (16 + ↑1 * c - ↑(4 + ∑ j ∈ range 4, gift k A p (p + dir j))) = …
    push_cast
    --> ⊢ … + (16 + 1 * c - (4 + ∑ x ∈ range 4, ↑(gift k A p (p + dir x)))) = …
    ring
  --> ⊢ ∑ p ∈ A, (∑ j ∈ range 4, (((if p + dir j ∈ A then u (p + dir j) else 0) - if p + dir j ∈ A then u p else 0) - 3) + (12 + c)) = ↑(#A) * c
  · simp only [sum_add_distrib, sum_range_succ, sum_sub_distrib, swap]
    simp [dir]
    ring

attribute [irreducible] knob gift cap

end Fast

end

section -- Gen.Lower.Fast_Look


/-! The kernel for 4 x 4 and 3 x 5 windows (src/walk/wide.txt).  Here the site is at (4, 4). -/

namespace Fast
open Problem Finset Numerics CP CP.Spec CP.Local CP.Moves CP.Board Walk

variable {A : Finset Site} {p : Site} {L P Q R a f g i j k m n t y z : ℕ} {E : Finset Site → ℕ}

def corner (g : ℕ) : ℕ × ℕ := [(3, 2), (1, 3), (0, 1), (2, 0)].getD g (2, 2)

theorem corner_eq (hg : g < 5) : fCorner g = 32040 + (corner g).1 + 181 * (corner g).2 ∧ (corner g).1 < 4 ∧ (corner g).2 < 4 ∧ (corner g).1 + (corner g).2 < 6 := by
  rw [fCorner_def]
  --> ⊢ (if g = 0 then 32405 else if g = 1 then 32584 else if g = 2 then 32221 else if g = 3 then 32042 else 32404) = … ∧ …
  decide +revert

noncomputable def seen (A : Finset Site) (p : Site) (t : ℕ) : ℕ := if fSite t = 63 then 0
  else chi A (p.1 + ((corner (t / 192)).1 + fSite t / 8 : ℕ) - 4, p.2 + ((corner (t / 192)).2 + fSite t % 8 : ℕ) - 4)

theorem seen_lt : seen A p t < 2 := by
  rw [seen]
  --> ⊢ (if fSite t = 63 then 0 else chi A (p.1 + ↑((corner (t / 192)).1 + fSite t / 8) - 4, p.2 + ↑((corner (t / 192)).2 + fSite t % 8) - 4)) < 2
  split_ifs
  --> h✝ : fSite t = 63  ⊢ 0 < 2
  exacts [two_pos, chi_lt ..]

theorem near (h : Facts) (ht : t < 960) (ne : fSite t ≠ 63) : t % 16 < 15 ∧ fNear (t / 64) (fSite t / 8) = 1 ∧
    fSite t / 8 < 6 ∧ fSite t % 8 < 6 - t / 768 ∧ (t % 16 < fQuiet (t / 16) ∨ fFar (t / 192) (fSite t) = 1) := by
  obtain ⟨a, b, c⟩ := (h.fSite t ht).resolve_left ne
  --> a : t % 16 < 15;  b : fNear (t / 64) (fSite t / 8) = 1
  --> c : fSite t % 8 < 6 - t / 768 ∧ (t % 16 < fQuiet (t / 16) ∨ fFar (t / 192) (fSite t) = 1)
  refine ⟨a, b, ?_, c⟩
  --> ⊢ fSite t / 8 < 6
  clear * - b
  simp only [fNear_def, zero_ne_one.symm.ite_eq_left_iff] at b
  omega

noncomputable def field (k : ℕ) (A : Finset Site) (p : Site) (f : ℕ) : ℕ := ∑ i ∈ range 15, seen A p (16 * f + i) * 2 ^ i + 32768 * k

theorem field_div (k : ℕ) (A : Finset Site) (p : Site) (f : ℕ) : field k A p f / 32768 = k := by
  have := bits_lt (b := fun i => seen A p (16 * f + i)) (fun _ => seen_lt) 15
  --> this : ∑ t ∈ range 15, seen A p (16 * f + t) * 2 ^ t < 2 ^ 15
  rw [field]
  --> ⊢ (∑ i ∈ range 15, seen A p (16 * f + i) * 2 ^ i + 32768 * k) / 32768 = k
  omega

theorem seen_eq (h : Facts) (hf : f < 60) (e : fWhere f i = a) (ne : a ≠ 0) : i < 15 ∧ seen A p (16 * f + i) = chi A (p + offset a) := by
  rw [fWhere_def] at e
  --> e : (if fSite (16 * f + i) = 63 ∨ 15 ≤ i then 0 else fCorner (f / 12) + fSite (16 * f + i) / 8 + 181 * (fSite (16 * f + i) % 8)) = a
  have ok := (ite_ne_left_iff.1 (e ▸ ne)).1
  --> ok : ¬(fSite (16 * f + i) = 63 ∨ 15 ≤ i)
  rw [if_neg ok] at e
  --> e : fCorner (f / 12) + fSite (16 * f + i) / 8 + 181 * (fSite (16 * f + i) % 8) = a
  have := (near h (by omega) (not_or.1 ok).1).2.2.1
  --> this : fSite (16 * f + i) / 8 < 6
  have := corner_eq (g := f / 12) (by omega)
  --> this : fCorner (f / 12) = 32040 + (corner (f / 12)).1 + 181 * (corner (f / 12)).2 ∧ (corner (f / 12)).1 < 4 ∧ (corner (f / 12)).2 < 4 ∧ (corner (f / 12)).1 + (corner (f / 12)).2 < 6
  rw [seen, if_neg (not_or.1 ok).1, show (16 * f + i) / 192 = f / 12 by omega]
  --> ⊢ i < 15 ∧ chi A (p.1 + ↑((corner (f / 12)).1 + fSite (16 * f + i) / 8) - 4, p.2 + ↑((corner (f / 12)).2 + fSite (16 * f + i) % 8) - 4) = chi A (p + offset a)
  exact ⟨by omega, congrArg _ (by simp only [offset, Prod.ext_iff, Prod.fst_add, Prod.snd_add]; /-> ⊢ … = p.1 + (↑((a + 83) % 181) - 90) ∧ … = p.2 + (↑((a + 83) / 181) - 181) -/ omega)⟩

theorem field_mod (h : Facts) : field k A p 56 % 8192 + 8192 * k = diamond k A p := by
  have e : ∀ i < 13, fWhere 56 i ≠ 0 ∧ offset (fWhere 56 i) = spot i := by
    simp only [Nat.forall_lt_succ_right, h.fDiamond, Nat.not_lt_zero, false_imp_iff, implies_true, true_and]
    and_intros <;> decide
  refine congrArg (· + _) ((bits_mod (fun _ => seen_lt) 13 2 k).trans (sum_congr rfl fun i hi => ?_))
  --> i : ℕ;  hi : i ∈ range 13  ⊢ seen A p (16 * 56 + i) * 2 ^ i = chi A (p + spot i) * 2 ^ i
  replace e := e i (mem_range.1 hi)
  --> e : fWhere 56 i ≠ 0 ∧ offset (fWhere 56 i) = spot i
  rw [(seen_eq h (by omega) rfl e.1).2, e.2]

theorem sum_fField (h : Facts) : ∑ f ∈ range 60, fField f (field k A p f) = 128 * gain k A p := by
  simp only [fField_def, fTerm_def, field_div, ← mul_sum, sum_comm (s := range 60), sum_ite_eq]
  --> ⊢ (128 * ∑ x ∈ range 4, ∑ x_1 ∈ range cTables, if fSpot x x_1 15 ∈ range 60 then cGain k x_1 (∑ i ∈ range (cLen x_1), field k A p (fSpot x x_1 15) / 2 ^ fSpot x x_1 i % 2 * 2 ^ i) else 0) = 128 * gain k A p
  refine congrArg _ (sum_congr rfl fun r hr => sum_congr rfl fun t ht => ?_)
  --> r : ℕ;  hr : r ∈ range 4;  t : ℕ;  ht : t ∈ range cTables
  --> ⊢ (if fSpot r t 15 ∈ range 60 then cGain k t (∑ i ∈ range (cLen t), field k A p (fSpot r t 15) / 2 ^ fSpot r t i % 2 * 2 ^ i) else 0) = cGain k t (∑ i ∈ range (cLen t), chi A (p + offset (cCell r t i)) * 2 ^ i)
  obtain ⟨lt, s⟩ := h.fSpot r (mem_range.1 hr) t (mem_range.1 ht)
  --> lt : fSpot r t 15 < 60
  --> s : ∀ i < cLen t, fWhere (fSpot r t 15) (fSpot r t i) = cCell r t i ∧ cCell r t i ≠ 0
  refine (if_pos (mem_range.2 lt)).trans (congrArg _ (sum_congr rfl fun i hi => congrArg (· * _) (digit_eq_chi ?_)))
  --> i : ℕ;  hi : i ∈ range (cLen t)
  --> ⊢ (field k A p (fSpot r t 15)).testBit (fSpot r t i) = true ↔ p + offset (cCell r t i) ∈ A
  replace s := (s i (mem_range.1 hi)).elim (seen_eq (A := A) (p := p) h lt)
  --> s : fSpot r t i < 15 ∧ seen A p (16 * fSpot r t 15 + fSpot r t i) = chi A (p + offset (cCell r t i))
  rw [field, add_comm, Nat.testBit_two_pow_mul_add (i := 15) _ (bits_lt (fun _ => seen_lt) _), if_pos s.1, testBit_bits fun _ => seen_lt, s.2,
    chi_eq_one, and_iff_right s.1]

noncomputable def group (k : ℕ) (A : Finset Site) (p : Site) (f : ℕ) : ℕ := fGroup (field k A p f + fBlock f)

theorem field_lt (hk : k < 2) (f : ℕ) : field k A p f < 65536 := by
  have := field_div k A p f
  --> this : field k A p f / 32768 = k
  omega

theorem sum_group (h : Facts) (hk : k < 2) : Looks k A p (∑ f ∈ range 60, group k A p f) := by
  have mod (a : ℕ) : ((a % 144115188075855872 : ℕ) : ZMod (2 ^ 57)) = a := ZMod.natCast_mod ..
  have e := sum_congr rfl fun f hf => (h.fGroup f (mem_range.1 hf) (field k A p f) (field_lt hk f)).1
  --> e : ∑ f ∈ range 60, (fGroup (field k A p f + fBlock f) % 144115188075855872 + fIdle f (field k A p f / 32768)) % 144115188075855872 = ∑ f ∈ range 60, fPart f (field k A p f)
  simp only [fPart_def, field_div, sum_add_distrib, sum_fField h, sum_ite_eq', field_mod h, mem_range, Nat.reduceLT, if_true, ← add_assoc] at e
  --> e : ∑ x ∈ range 60, (fGroup (field k A p x + fBlock x) % 144115188075855872 + fIdle x k) % 144115188075855872 = 128 * gain k A p + fCode (diamond k A p) + ∑ x ∈ range 60, fIdle x k
  replace e := congrArg (Nat.cast (R := ZMod (2 ^ 57))) e
  --> e : ↑(∑ x ∈ range 60, …) = ↑(… + ∑ x ∈ range 60, fIdle x k)
  simp only [Looks, group, Nat.cast_sum, Nat.cast_add, mod, sum_add_distrib] at e ⊢
  --> e : ∑ x ∈ range 60, ↑(fGroup (field k A p x + fBlock x)) + ∑ x ∈ range 60, ↑(fIdle x k) = ↑(128 * gain k A p) + ↑(fCode (diamond k A p)) + ∑ x ∈ range 60, ↑(fIdle x k)
  --> ⊢ ∑ x ∈ range 60, ↑(fGroup (field k A p x + fBlock x)) = ↑(128 * gain k A p) + ↑(fCode (diamond k A p))
  linear_combination e

theorem group_zero (h : Facts) (hk : k < 2) (hf : f < 48) (e : ∀ t, t / 192 = f / 12 → fSite t / 8 < 6 → fSite t % 8 < 6 → fFar (f / 12) (fSite t) = 1 → seen A p t ≠ 1) :
    group k A p f = 0 := by
  refine (or_assoc.2 (h.fGroup f (by omega) _ (field_lt hk f)).2).resolve_left (not_or.2 ⟨by omega, fun c => c.2.not_gt ?_⟩)
  --> c : f % 12 < 9 ∧ 2 ^ fQuiet f ≤ field k A p f % 32768  ⊢ field k A p f % 32768 < 2 ^ fQuiet f
  refine (bits_mod (fun _ => seen_lt) 15 0 k).trans_lt (Nat.lt_pow_two_of_testBit _ fun i le => Bool.eq_false_iff.2 fun b => ?_)
  --> i : ℕ;  le : i ≥ fQuiet f;  b : (∑ t ∈ range 15, seen A p (16 * f + t) * 2 ^ t).testBit i = true
  --> ⊢ False
  rw [testBit_bits fun _ => seen_lt] at b
  --> b : i < 15 ∧ seen A p (16 * f + i) = 1
  obtain ⟨-, -, x, y, far⟩ := near (t := 16 * f + i) h (by omega) (ite_ne_left_iff.1 (b.2.trans_ne one_ne_zero)).1
  --> x : fSite (16 * f + i) / 8 < 6;  y : fSite (16 * f + i) % 8 < 6 - (16 * f + i) / 768
  --> far : (16 * f + i) % 16 < fQuiet ((16 * f + i) / 16) ∨ fFar ((16 * f + i) / 192) (fSite (16 * f + i)) = 1
  rw [show (16 * f + i) / 16 = f by omega, show (16 * f + i) / 192 = f / 12 by omega] at far
  --> far : (16 * f + i) % 16 < fQuiet f ∨ fFar (f / 12) (fSite (16 * f + i)) = 1
  exact e _ (by omega) x (by omega) (by omega) b.2

def Sees (A : Finset Site) (p : Site) (P Q : ℕ) : Prop := ∀ x : ℕ, letI X := if x < 4 then P else Q
  X < 2 ^ 64 ∧ ∀ y : ℕ, x < 9 ∧ y < 9 ∧ x + y < 16 → (X.testBit (13 * (if x < 4 then x else x - 4) + 4 + y) ↔ (p.1 + x - 4, p.2 + y - 4) ∈ A)

/-- The part of word `j` in the first `i` columns of its square. -/
noncomputable def slices (k : ℕ) (A : Finset Site) (p : Site) (j i : ℕ) : ℕ :=
  ∑ t ∈ range 64, (if fSite (64 * j + t) / 8 < i then seen A p (64 * j + t) * 2 ^ t else 0)
    + (if 4 < (corner (j / 3)).1 + i then k else 0) * 9223512776490647552

noncomputable def slice (k : ℕ) (A : Finset Site) (p : Site) (j i : ℕ) : ℕ :=
  ∑ t ∈ range 64, (if fSite (64 * j + t) / 8 = i then seen A p (64 * j + t) * 2 ^ t else 0)
    + (if (corner (j / 3)).1 + i = 4 then k else 0) * 9223512776490647552

theorem fKernel_eq (h : Facts) (hk : k < 2) (s : Sees A p P Q) (left mid : Prop) [Decidable left] [Decidable mid] {o D M : ℕ}
    (ho : letI c := corner (o / 3120); letI x := c.1 + o / 520 % 6
      (o < 15600 ∧ o % 520 < 3) ∧ (left ↔ x < 4) ∧ (mid ↔ x = 4) ∧ M = 4 * 2 ^ (6 - o / 12480) ∧ D = 2 ^ (13 * (if x < 4 then x else x - 4) + 2 + c.2)) :
    fKernel (wadd (fEven ((if left then P else Q) / D) % M + (if mid then k else 0) * 256) o) = slice k A p (o / 3120 * 3 + o % 4) (o / 520 % 6) := by
  obtain ⟨ho, l, e, rfl, rfl⟩ := ho
  --> ho : o < 15600 ∧ o % 520 < 3;  l : left ↔ (corner (o / 3120)).1 + o / 520 % 6 < 4
  --> e : mid ↔ (corner (o / 3120)).1 + o / 520 % 6 = 4
  --> ⊢ fKernel (wadd (fEven ((if left then P else Q) / 2 ^ ((13 * if (corner (o / 3120)).1 + o / 520 % 6 < 4 then (corner (o / 3120)).1 + o / 520 % 6 else (corner (o / 3120)).1 + o / 520 % 6 - 4) + 2 + (corner (o / 3120)).2)) % (4 * 2 ^ (6 - o / 12480)) + (if mid then k else 0) * 256) o) = …
  have eg : (o / 3120 * 3 + o % 4) / 3 = o / 3120 := by clear * - ho; omega
  simp only [l, e, slice, eg]
  obtain ⟨lt, s⟩ := s ((corner (o / 3120)).1 + o / 520 % 6)
  --> lt : (if (corner (o / 3120)).1 + o / 520 % 6 < 4 then P else Q) < 2 ^ 64
  --> s : ∀ (y : ℕ), (corner (o / 3120)).1 + o / 520 % 6 < 9 ∧ y < 9 ∧ (corner (o / 3120)).1 + o / 520 % 6 + y < 16 → ((if (corner (o / 3120)).1 + o / 520 % 6 < 4 then P else Q).testBit ((13 * if (corner (o / 3120)).1 + o / 520 % 6 < 4 then (corner (o / 3120)).1 + o / 520 % 6 else (corner (o / 3120)).1 + o / 520 % 6 - 4) + 4 + y) = true ↔ (p.1 + ↑((corner (o / 3120)).1 + o / 520 % 6) - 4, p.2 + ↑y - 4) ∈ A)
  --> ⊢ (long)
  replace hk : (if (corner (o / 3120)).1 + o / 520 % 6 = 4 then k else 0) < 2 := by split_ifs <;> omega
  clear l e eg
  generalize @ite _ _ (_) k 0 = k, @ite _ _ (_) P Q = X, @ite ℕ _ (_) _ (_ - 4) = u at hk lt s ⊢
  --> X u : ℕ;  hk : k < 2;  lt : X < 2 ^ 64;  s : ∀ (y : ℕ), … → (X.testBit (13 * u + 4 + y) = true ↔ …)
  --> ⊢ fKernel (wadd (fEven (X / 2 ^ (13 * u + 2 + (corner (o / 3120)).2)) % (4 * 2 ^ (6 - o / 12480)) + k * 256) o) = (∑ t ∈ range 64, if fSite (64 * (o / 3120 * 3 + o % 4) + t) / 8 = o / 520 % 6 then seen A p (64 * (o / 3120 * 3 + o % 4) + t) * 2 ^ t else 0) + k * 9223512776490647552
  rw [fEven_def, wsub_low (Nat.div_lt_of_lt lt), Nat.mul_mod_mul_left]
  --> ⊢ fKernel (wadd (4 * (X / … / 4 % 2 ^ (6 - o / 12480)) + k * 256) o) = …
  generalize e : X / _ / 4 % _ = m
  --> m : ℕ;  e : X / 2 ^ (13 * u + 2 + (corner (o / 3120)).2) / 4 % 2 ^ (6 - o / 12480) = m
  --> ⊢ fKernel (wadd (4 * m + k * 256) o) = …
  replace lt : m < 2 ^ 6 := e ▸ (Nat.mod_lt _ (Nat.two_pow_pos _)).trans_le (Nat.pow_le_pow_right two_pos (Nat.sub_le ..))
  rw [wadd_of_lt (by omega)]
  --> ⊢ fKernel (4 * m + k * 256 + o) = …
  generalize ha : 4 * m + k * 256 + o = a
  --> a : ℕ;  ha : 4 * m + k * 256 + o = a  ⊢ fKernel a = …
  replace ha : a / 3120 = o / 3120 ∧ a / 520 = o / 520 ∧ a % 520 / 4 = 2 ^ 6 * k + m ∧ a % 4 % 3 = o % 4 ∧ a % 520 / 256 % 2 = k := by
    clear e
    rw [show a % 520 = 4 * m + k * 256 + o % 4 by omega]
    --> ⊢ a / 3120 = o / 3120 ∧ a / 520 = o / 520 ∧ (4 * m + k * 256 + o % 4) / 4 = 2 ^ 6 * k + m ∧ a % 4 % 3 = o % 4 ∧ (4 * m + k * 256 + o % 4) / 256 % 2 = k
    and_intros <;> omega
  simp only [fKernel_def, ha]
  --> ⊢ (∑ x ∈ range 64, if fSite (64 * (o / 3120 * 3 + o % 4) + x) / 8 = o / 520 % 6 then (2 ^ 6 * k + m) / 2 ^ (fSite (64 * (o / 3120 * 3 + o % 4) + x) % 8) % 2 * 2 ^ x else 0) + k * 9223512776490647552 = …
  rw [add_left_inj]
  --> ⊢ … = ∑ t ∈ range 64, …
  refine sum_congr rfl fun t ht => ite_congr rfl (fun ex => congrArg (· * _) ?_) fun _ => rfl
  --> t : ℕ;  ht : t ∈ range 64;  ex : fSite (64 * (o / 3120 * 3 + o % 4) + t) / 8 = o / 520 % 6
  --> ⊢ (2 ^ 6 * k + m) / 2 ^ (… % 8) % 2 = …
  rw [mem_range] at ht
  --> ht : t < 64
  generalize et : 64 * _ + t = T at ex ⊢
  --> T : ℕ;  et : 64 * (o / 3120 * 3 + o % 4) + t = T;  ex : fSite T / 8 = o / 520 % 6
  --> ⊢ (2 ^ 6 * k + m) / 2 ^ (fSite T % 8) % 2 = seen A p T
  replace et : T < 960 ∧ T / 192 = o / 3120 ∧ T / 768 = o / 12480 := by clear * - et ht ho; omega
  clear ha
  have y := et.2.2 ▸ (near h et.1 (by omega)).2.2.2.1
  --> y : fSite T % 8 < 6 - o / 12480
  have := (corner_eq (g := o / 3120) (by omega)).2
  --> this : (corner (o / 3120)).1 < 4 ∧ (corner (o / 3120)).2 < 4 ∧ (corner (o / 3120)).1 + (corner (o / 3120)).2 < 6
  rw [seen, if_neg (by omega), digit_eq_chi]
  --> ⊢ (2 ^ 6 * k + m).testBit (fSite T % 8) = true ↔ (p.1 + ↑((corner (T / 192)).1 + fSite T / 8) - 4, p.2 + ↑((corner (T / 192)).2 + fSite T % 8) - 4) ∈ A
  rw [Nat.testBit_two_pow_mul_add _ lt, if_pos (by omega), ← e, Nat.testBit_mod_two_pow, decide_eq_true y, Nat.testBit_div_two_pow (n := 2),
    Nat.testBit_div_two_pow, Bool.true_and, et.2.1, ex, ← s _ (by omega)]
  --> ⊢ X.testBit (fSite T % 8 + 2 + (13 * u + 2 + (corner (o / 3120)).2)) = true ↔ X.testBit (13 * u + 4 + ((corner (o / 3120)).2 + fSite T % 8)) = true
  exact Bool.eq_iff_iff.1 (congrArg _ (by omega))

theorem word_field (h : Facts) (hj : j < 15) : word (field k A p) j = ∑ t ∈ range 64, seen A p (64 * j + t) * 2 ^ t + k * 9223512776490647552 := by
  have (f) (hf : f < 60) : seen A p (16 * f + 15) = 0 := if_pos (by_contra fun ne => by have := (near h (by omega) ne).1; /-> f : ℕ;  hf : f < 60;  ne : ¬fSite (16 * f + 15) = 63;  this : (16 * f + 15) % 16 < 15  ⊢ False -/ omega)
  rw [mul_comm 64, word_bits]
  --> ⊢ word (field k A p) j = word (fun f => ∑ i ∈ range 16, seen A p (16 * f + i) * 2 ^ i) j + k * 9223512776490647552
  simp (disch := omega) only [word, field, sum_range_succ _ 15, this]
  ring

theorem slices_succ (h : Facts) (hk : k < 2) (hj : j < 15) : wadd (slice k A p j i) (slices k A p j i) = slices k A p j (i + 1) ∧
    slice k A p j i + slices k A p j i = slices k A p j (i + 1) := by
  refine (and_iff_right_of_imp fun e => (wadd_of_lt (e.trans_lt (lt_of_le_of_lt (b := word (field k A p) j) ?_ ?_))).trans e).2 ?_
  rotate_left
  --> e : slice k A p j i + slices k A p j i = slices k A p j (i + 1)
  --> ⊢ slices k A p j (i + 1) ≤ word (field k A p) j
  · rw [word_field h hj, slices]
    --> ⊢ (∑ t ∈ range 64, if fSite (64 * j + t) / 8 < i + 1 then seen A p (64 * j + t) * 2 ^ t else 0) + (if 4 < (corner (j / 3)).1 + (i + 1) then k else 0) * 9223512776490647552 ≤ ∑ t ∈ range 64, seen A p (64 * j + t) * 2 ^ t + k * 9223512776490647552
    gcongr ∑ _ ∈ _, ?_ + ?_ * _ <;> split_ifs <;> simp
  --> e : slice k A p j i + slices k A p j i = slices k A p j (i + 1)  ⊢ word (field k A p) j < 2 ^ 64
  · have (f : ℕ) : field k A p f ≤ 65535 := Nat.le_of_lt_succ (field_lt hk f)
    grw [word, this, this, this, this]
    --> ⊢ 65535 + 65536 * (65535 + 65536 * (65535 + 65536 * 65535)) < 2 ^ 64
    omega
  --> ⊢ slice k A p j i + slices k A p j i = slices k A p j (i + 1)
  · rw [slice, slices, add_add_add_comm, ← sum_add_distrib, ← add_mul, slices]
    exact congrArg₂ _ (sum_congr rfl fun _ _ => by split_ifs <;> omega) (congrArg (· * _) (by split_ifs <;> omega))

theorem slices_start (h : Facts) (hk : k < 2) (hj : j < 15 ∧ n = i + 1 ∧ (corner (j / 3)).1 + i ≤ 4 ∧ ∀ c < i, fNear j c ≠ 1) :
    wadd (slice k A p j n) (slice k A p j i) = slices k A p j (n + 1) := by
  obtain ⟨hj, rfl, le, no⟩ := hj
  --> hj : j < 15;  le : (corner (j / 3)).1 + i ≤ 4;  no : ∀ c < i, fNear j c ≠ 1
  --> ⊢ wadd (slice k A p j (i + 1)) (slice k A p j i) = slices k A p j (i + 1 + 1)
  rw [← (slices_succ h hk hj).1, ← (slices_succ h hk hj).2, slices, if_neg le.not_gt, sum_eq_zero fun t ht => if_neg fun lt => no _ lt ?_]
  --> ⊢ … = wadd (slice k A p j (i + 1)) (slice k A p j i + (0 + 0 * 9223512776490647552))
  · simp only [zero_mul, add_zero]
  --> t : ℕ;  ht : t ∈ range 64;  lt : fSite (64 * j + t) / 8 < i  ⊢ fNear j (fSite (64 * j + t) / 8) = 1
  rw [mem_range] at ht
  --> ht : t < 64
  simpa only [show (64 * j + t) / 64 = j by omega] using (near (t := 64 * j + t) h (by omega) (by omega)).2.1

theorem slices_lane (h : Facts) (hk : k < 2) (hn : n < 4) (hj : j < 15 ∧ 4 < (corner (j / 3)).1 + i ∧ ∀ c < 6, fNear j c = 1 → c < i) :
    slices k A p j i / 65536 ^ n % 65536 = field k A p (4 * j + n) := by
  rw [← word_lane (field_lt hk) hn, word_field h hj.1, slices, if_pos hj.2.1, sum_congr rfl fun t ht => ite_eq_left_iff.2 fun no => ?_]
  --> t : ℕ;  ht : t ∈ range 64;  no : ¬fSite (64 * j + t) / 8 < i  ⊢ 0 = seen A p (64 * j + t) * 2 ^ t
  rw [mem_range] at ht
  --> ht : t < 64
  rw [seen, if_pos (by_contra fun ne => no ?_), zero_mul]
  --> ne : ¬fSite (64 * j + t) = 63  ⊢ fSite (64 * j + t) / 8 < i
  obtain ⟨-, a, b, -⟩ := near h (by omega) ne
  --> a : fNear ((64 * j + t) / 64) (fSite (64 * j + t) / 8) = 1;  b : fSite (64 * j + t) / 8 < 6
  exact hj.2.2 _ b (by rwa [show (64 * j + t) / 64 = j by omega] at a)

theorem zero_bits (e : P / 2 ^ a % 2 ^ n = 0) (h : a ≤ t ∧ t - a < n) : ¬P.testBit t := by
  simpa [Nat.testBit_div_two_pow, h] using congrArg (·.testBit (t - a)) e

theorem rows_zero (lt : P < 2 ^ 64) (hi : i < 5) : (fAbove P = 0 → P / 2 ^ (13 * i + 11) % 2 ^ 2 = 0) ∧ (fBelow P = 0 → P / 2 ^ (13 * i + 4) % 2 ^ 2 = 0) := by
  have top : P / 9223372036854775808 < 2 := by omega
  have (m M x : ℕ) (e : M = m * 4) : m * x % M = m * (x % 4) := e ▸ Nat.mul_mod_mul_left ..
  simp (disch := rfl) only [fAbove_def, fBelow_def, wsub_low lt, this]
  obtain ⟨f, e⟩ : ∃ f : ℕ → ℕ, ∀ m, P / m = f m := ⟨_, fun _ => rfl⟩
  rw [e] at top
  --> top : f 9223372036854775808 < 2  ⊢ (long)
  simp (disch := omega) only [e, wadd_of_lt]
  interval_cases i <;> simp only [Nat.reduceMul, Nat.reduceAdd, Nat.reducePow] <;> omega

theorem Sees.quiet (s : Sees A p P Q) (h : Facts) (hk : k < 2) (hg : g < 4)
    (e : [Q / 35184372088832 = 0, fAbove P = 0 ∧ fAbove Q = 0, P % 16777216 = 0, fBelow P = 0 ∧ fBelow Q = 0].getD g True) (hf : f / 12 = g) :
    group k A p f = 0 := group_zero h hk (by omega) fun t et hx hy far => by
  --> ⊢ seen A p t ≠ 1
  have := (corner_eq (g := g) (by omega)).2
  --> this : (corner g).1 < 4 ∧ (corner g).2 < 4 ∧ (corner g).1 + (corner g).2 < 6
  simp only [hf, fFar_def, zero_ne_one.symm.ite_eq_left_iff] at far
  --> far : g = 0 ∧ 4 ≤ fSite t / 8 ∨ g = 1 ∧ 4 ≤ fSite t % 8 ∨ g = 2 ∧ fSite t / 8 < 2 ∨ g = 3 ∧ fSite t % 8 < 2 ∨ g = 4
  rw [seen, if_neg (by omega), Ne, chi_eq_one, et, hf, ← (s _).2 _ (by omega)]
  --> ⊢ ¬(if (corner g).1 + fSite t / 8 < 4 then P else Q).testBit ((13 * if (corner g).1 + fSite t / 8 < 4 then (corner g).1 + fSite t / 8 else (corner g).1 + fSite t / 8 - 4) + 4 + ((corner g).2 + fSite t % 8)) = true
  generalize fSite t / 8 = x, fSite t % 8 = y at *
  --> x y : ℕ;  hx : x < 6;  hy : y < 6
  --> far : g = 0 ∧ 4 ≤ x ∨ g = 1 ∧ 4 ≤ y ∨ g = 2 ∧ x < 2 ∨ g = 3 ∧ y < 2 ∨ g = 4
  --> ⊢ ¬(if (corner g).1 + x < 4 then P else Q).testBit ((13 * if (corner g).1 + x < 4 then (corner g).1 + x else (corner g).1 + x - 4) + 4 + ((corner g).2 + y)) = true
  have rows := rows_zero (i := if (corner g).1 + x < 4 then (corner g).1 + x else (corner g).1 + x - 4) (s ((corner g).1 + x)).1 (by split_ifs <;> omega)
  --> rows : (fAbove (if (corner g).1 + x < 4 then P else Q) = 0 → (if (corner g).1 + x < 4 then P else Q) / 2 ^ ((13 * if (corner g).1 + x < 4 then (corner g).1 + x else (corner g).1 + x - 4) + 11) % 2 ^ 2 = 0) ∧ (fBelow (if (corner g).1 + x < 4 then P else Q) = 0 → (if (corner g).1 + x < 4 then P else Q) / 2 ^ ((13 * if (corner g).1 + x < 4 then (corner g).1 + x else (corner g).1 + x - 4) + 4) % 2 ^ 2 = 0)
  clear * - e hx hy far rows hg
  interval_cases g <;> simp only [corner, List.getD_cons_zero, List.getD_cons_succ] at e rows ⊢
  --> hg : 0 < 4;  far : 0 = 0 ∧ 4 ≤ x ∨ 0 = 1 ∧ 4 ≤ y ∨ 0 = 2 ∧ x < 2 ∨ 0 = 3 ∧ y < 2 ∨ 0 = 4
  --> e : Q / 35184372088832 = 0
  --> rows : (fAbove (if 3 + x < 4 then P else Q) = 0 → (if 3 + x < 4 then P else Q) / 2 ^ ((13 * if 3 + x < 4 then 3 + x else 3 + x - 4) + 11) % 2 ^ 2 = 0) ∧ (fBelow (if 3 + x < 4 then P else Q) = 0 → (if 3 + x < 4 then P else Q) / 2 ^ ((13 * if 3 + x < 4 then 3 + x else 3 + x - 4) + 4) % 2 ^ 2 = 0)
  --> ⊢ ¬(if 3 + x < 4 then P else Q).testBit ((13 * if 3 + x < 4 then 3 + x else 3 + x - 4) + 4 + (2 + y)) = true
  · rw [if_neg (by omega), if_neg (by omega)]
    --> ⊢ ¬Q.testBit (13 * (3 + x - 4) + 4 + (2 + y)) = true
    exact zero_bits (a := 45) (n := 19) (by omega) (by omega)
  --> hg : 1 < 4;  far : 1 = 0 ∧ 4 ≤ x ∨ 1 = 1 ∧ 4 ≤ y ∨ 1 = 2 ∧ x < 2 ∨ 1 = 3 ∧ y < 2 ∨ 1 = 4
  --> e : fAbove P = 0 ∧ fAbove Q = 0
  --> rows : (fAbove (if 1 + x < 4 then P else Q) = 0 → (if 1 + x < 4 then P else Q) / 2 ^ ((13 * if 1 + x < 4 then 1 + x else 1 + x - 4) + 11) % 2 ^ 2 = 0) ∧ (fBelow (if 1 + x < 4 then P else Q) = 0 → (if 1 + x < 4 then P else Q) / 2 ^ ((13 * if 1 + x < 4 then 1 + x else 1 + x - 4) + 4) % 2 ^ 2 = 0)
  --> ⊢ ¬(if 1 + x < 4 then P else Q).testBit ((13 * if 1 + x < 4 then 1 + x else 1 + x - 4) + 4 + (3 + y)) = true
  · exact zero_bits (rows.1 (by split_ifs <;> simp only [e])) (by omega)
  --> hg : 2 < 4;  far : 2 = 0 ∧ 4 ≤ x ∨ 2 = 1 ∧ 4 ≤ y ∨ 2 = 2 ∧ x < 2 ∨ 2 = 3 ∧ y < 2 ∨ 2 = 4
  --> e : P % 16777216 = 0
  --> rows : (fAbove (if 0 + x < 4 then P else Q) = 0 → (if 0 + x < 4 then P else Q) / 2 ^ ((13 * if 0 + x < 4 then 0 + x else 0 + x - 4) + 11) % 2 ^ 2 = 0) ∧ (fBelow (if 0 + x < 4 then P else Q) = 0 → (if 0 + x < 4 then P else Q) / 2 ^ ((13 * if 0 + x < 4 then 0 + x else 0 + x - 4) + 4) % 2 ^ 2 = 0)
  --> ⊢ ¬(if 0 + x < 4 then P else Q).testBit ((13 * if 0 + x < 4 then 0 + x else 0 + x - 4) + 4 + (1 + y)) = true
  · rw [if_pos (by omega), if_pos (by omega)]
    --> ⊢ ¬P.testBit (13 * (0 + x) + 4 + (1 + y)) = true
    exact zero_bits (a := 0) (n := 24) (by omega) (by omega)
  --> hg : 3 < 4;  far : 3 = 0 ∧ 4 ≤ x ∨ 3 = 1 ∧ 4 ≤ y ∨ 3 = 2 ∧ x < 2 ∨ 3 = 3 ∧ y < 2 ∨ 3 = 4
  --> e : fBelow P = 0 ∧ fBelow Q = 0
  --> rows : (fAbove (if 2 + x < 4 then P else Q) = 0 → (if 2 + x < 4 then P else Q) / 2 ^ ((13 * if 2 + x < 4 then 2 + x else 2 + x - 4) + 11) % 2 ^ 2 = 0) ∧ (fBelow (if 2 + x < 4 then P else Q) = 0 → (if 2 + x < 4 then P else Q) / 2 ^ ((13 * if 2 + x < 4 then 2 + x else 2 + x - 4) + 4) % 2 ^ 2 = 0)
  --> ⊢ ¬(if 2 + x < 4 then P else Q).testBit ((13 * if 2 + x < 4 then 2 + x else 2 + x - 4) + 4 + (0 + y)) = true
  · exact zero_bits (rows.2 (by split_ifs <;> simp only [e])) (by omega)

def Total (t : ℕ) (x : ZMod (2 ^ 57)) : Prop := t < 2 ^ 64 ∧ t = x

theorem Total.add {x z} (s : Total i x) (u : Total j z) : Total (wadd i j) (x + z) := ⟨wadd_lt .., by rw [(cast_wrap s.1 u.1).1, s.2, u.2]⟩

theorem Total.skip {x z} {c : Prop} [Decidable c] (s : Total i x) (u : Total j z) (e : c → x = z) : Total (if c then i else j) z := by
  split_ifs with c
  --> e : c✝ → x = z;  c : c✝  ⊢ Total i z
  exacts [e c ▸ s, u]

theorem choose_half (lt : t < 2 ^ 64) (hi : i < 2) : wadd t (wmul i (wsub (t / 4294967296) t)) = if i = 0 then t else t / 4294967296 := by
  rw [wadd_eq lt (wmul_lt ..), wmul_eq (by omega) (wsub_lt ..), wsub_eq (by omega) lt]
  --> ⊢ (t + i * ((t / 4294967296 + 2 ^ 64 - t) % 2 ^ 64) % 2 ^ 64) % 2 ^ 64 = if i = 0 then t else t / 4294967296
  interval_cases i <;> simp only [one_ne_zero, reduceIte] <;> omega

theorem halves_add (h : (a < 1431655766 ∧ f < 1431655766) ∧ (i < 1431655766 ∧ m < 1431655766) ∧ j < 1431655766 ∧ n < 1431655766) :
    letI s := wadd (j + 4294967296 * n) (wadd (i + 4294967296 * m) (a + 4294967296 * f))
    (if t = 0 then s else s / 4294967296) % 4294967296 = if t = 0 then a + i + j else f + m + n := by
  rw [wadd_of_lt (b := a + _) (by omega), wadd_of_lt (by omega)]
  --> ⊢ (if t = 0 then j + 4294967296 * n + (i + 4294967296 * m + (a + 4294967296 * f)) else (j + 4294967296 * n + (i + 4294967296 * m + (a + 4294967296 * f))) / 4294967296) % 4294967296 = …
  split_ifs <;> omega

theorem fWiden_eq (e : t % 4294967296 = a + 256 * (i + 262144 * j) ∧ a < 256 ∧ i < 262144) : fWiden t = a * 512 + i * 8589934592 + j * 144115188075855872 := by
  rw [fWiden_def, show t % 256 = a by omega, show t / 256 % 262144 = i by omega, show t / 67108864 % 64 = j by omega]

theorem fNarrow_eq (h : Facts) (hn : n < 131072) : ∃ a < 86, ∃ i < 87382, ∃ j,
    fNarrow n = a + 256 * (i + 262144 * j) ∧ fBiased n = a * 512 + i * 8589934592 + j * 144115188075855872 := by
  obtain ⟨e, ⟨a, b, c⟩, -⟩ := h.fNarrow n hn
  --> e : fWiden (fNarrow n) = fBiased n;  a : fNarrow n % 256 < 86;  b : fNarrow n / 256 % 262144 < 87382
  --> c : fNarrow n < 1476395008
  have split := Nat.mod_add_div (fNarrow n) 256
  --> split : fNarrow n % 256 + 256 * (fNarrow n / 256) = fNarrow n
  rw [← Nat.mod_add_div (fNarrow n / 256) 262144] at split
  --> split : fNarrow n % 256 + 256 * (fNarrow n / 256 % 262144 + 262144 * (fNarrow n / 256 / 262144)) = fNarrow n
  exact ⟨_, a, _, b, _, split.symm, e.symm.trans (fWiden_eq ⟨(Nat.mod_eq_of_lt (c.trans (by decide))).trans split.symm, a.trans (by decide), b.trans (by decide)⟩)⟩

theorem fWiden_add (h : Facts) (lt : a < 131072 ∧ i < 131072 ∧ j < 131072) (e : t % 4294967296 = fNarrow a + fNarrow i + fNarrow j) :
    fWiden t = fBiased a + fBiased i + fBiased j := by
  obtain ⟨x, _, y, _, z, e₁, b₁⟩ := fNarrow_eq h lt.1
  --> x : ℕ;  left✝¹ : x < 86;  y : ℕ;  left✝ : y < 87382;  z : ℕ
  --> e₁ : fNarrow a = x + 256 * (y + 262144 * z)
  --> b₁ : fBiased a = x * 512 + y * 8589934592 + z * 144115188075855872
  obtain ⟨x', _, y', _, z', e₂, b₂⟩ := fNarrow_eq h lt.2.1
  --> x' : ℕ;  left✝¹ : x' < 86;  y' : ℕ;  left✝ : y' < 87382;  z' : ℕ
  --> e₂ : fNarrow i = x' + 256 * (y' + 262144 * z')
  --> b₂ : fBiased i = x' * 512 + y' * 8589934592 + z' * 144115188075855872
  obtain ⟨x'', _, y'', _, z'', e₃, b₃⟩ := fNarrow_eq h lt.2.2
  --> x'' : ℕ;  left✝¹ : x'' < 86;  y'' : ℕ;  left✝ : y'' < 87382;  z'' : ℕ
  --> e₃ : fNarrow j = x'' + 256 * (y'' + 262144 * z'')
  --> b₃ : fBiased j = x'' * 512 + y'' * 8589934592 + z'' * 144115188075855872
  rw [b₁, b₂, b₃]
  --> ⊢ fWiden t = x * 512 + y * 8589934592 + z * 144115188075855872 + (x' * 512 + y' * 8589934592 + z' * 144115188075855872) + (x'' * 512 + y'' * 8589934592 + z'' * 144115188075855872)
  clear b₁ b₂ b₃
  rw [fWiden_eq (a := x + x' + x'') (i := y + y' + y'') (j := z + z' + z'') ⟨by rw [e, e₁, e₂, e₃]; ring, by clear e; /-> ⊢ x + x' + x'' < 256 ∧ y + y' + y'' < 262144 -/ omega⟩]
  --> ⊢ (x + x' + x'') * 512 + (y + y' + y'') * 8589934592 + (z + z' + z'') * 144115188075855872 = …
  ring

theorem fThree_eq (h : Facts) (lt : a < 65536 ∧ i < 65536 ∧ j < 65536) (ea : a % 2 = j % 2) (ei : i % 2 = j % 2) :
    Total (fThree a i j) (fGroup (a + fBlock 3) + fGroup (i + fBlock 3) + fGroup (j + fBlock 8)) := by
  have third (b) (hb : b < 131072) : fNarrow b < 1431655766 := by have := (h.fNarrow b hb).2.1; clear * - this; /-> this : fNarrow b % 256 < 86 ∧ fNarrow b / 256 % 262144 < 87382 ∧ fNarrow b < 1476395008 -/ omega
  have small (b) (hb : b < 65536) := And.intro (third (2 * b) (by omega)) (third (2 * b + 1) (by omega))
  --> small : ∀ b < 65536, fNarrow (2 * b) < 1431655766 ∧ fNarrow (2 * b + 1) < 1431655766
  have := And.intro (small (a / 2) (by omega)) (And.intro (small (i / 2) (by omega)) (small (j / 2 + 32768) (by omega)))
  --> this : (fNarrow (2 * (a / 2)) < 1431655766 ∧ fNarrow (2 * (a / 2) + 1) < 1431655766) ∧ (fNarrow (2 * (i / 2)) < 1431655766 ∧ fNarrow (2 * (i / 2) + 1) < 1431655766) ∧ fNarrow (2 * (j / 2 + 32768)) < 1431655766 ∧ fNarrow (2 * (j / 2 + 32768) + 1) < 1431655766
  simp only [fThree_def]
  --> ⊢ Total (wsub (fWiden (wadd (wadd (fPair (j / 2 + 32768)) (wadd (fPair (i / 2)) (fPair (a / 2)))) (wmul (j % 2) (wsub (wadd (fPair (j / 2 + 32768)) (wadd (fPair (i / 2)) (fPair (a / 2))) / 4294967296) (wadd (fPair (j / 2 + 32768)) (wadd (fPair (i / 2)) (fPair (a / 2)))))))) 4324610129484887040) …
  refine ⟨wsub_lt .., ?_⟩
  --> ⊢ ↑… = … + ↑(fGroup (j + fBlock 8))
  rw [(cast_wrap (by generalize wadd _ _ = t; rw [fWiden_def, mul_comm (_ % 64), mul_comm (_ % 262144)]; clear * -; omega) (by omega)).2, fWiden_add (a := a) (i := i) (j := j + 65536) h (by omega)]
  --> ⊢ ↑(fBiased a + fBiased i + fBiased (j + 65536)) - ↑4324610129484887040 = …
  · have (b c) (hc : c < 2 ^ 64) := (cast_wrap (i := fGroup b) (by simp only [fGroup_def, wadd_lt]) hc).1
    --> this : ∀ (b c : ℕ), c < 2 ^ 64 → ↑(wadd (fGroup b) c) = ↑(fGroup b) + ↑c
    simp (disch := decide) only [fBiased_def, lt, add_lt_iff_neg_right, Nat.not_lt_zero, reduceIte, Nat.add_sub_cancel, Nat.cast_add, this, Nat.cast_ofNat]
    --> ⊢ ↑(fGroup (a + fBlock 3)) + 1441536709828297216 + (↑(fGroup (i + fBlock 3)) + 1441536709828297216) + (↑(fGroup (j + fBlock 8)) + 1441536709828292608) - 4324610129484887040 = …
    ring
  --> ⊢ wadd … … % 4294967296 = fNarrow a + fNarrow i + fNarrow (j + 65536)
  rw [choose_half (wadd_lt ..) (by omega)]
  --> ⊢ (if j % 2 = 0 then … else wadd (fPair (j / 2 + 32768)) … / 4294967296) % 4294967296 = …
  rw [fPair_def, fPair_def, fPair_def, halves_add this]
  --> ⊢ (if j % 2 = 0 then fNarrow (2 * (a / 2)) + fNarrow (2 * (i / 2)) + fNarrow (2 * (j / 2 + 32768)) else fNarrow (2 * (a / 2) + 1) + fNarrow (2 * (i / 2) + 1) + fNarrow (2 * (j / 2 + 32768) + 1)) = …
  split_ifs
  --> h✝ : j % 2 = 0
  --> ⊢ fNarrow (2 * (a / 2)) + fNarrow (2 * (i / 2)) + fNarrow (2 * (j / 2 + 32768)) = fNarrow a + fNarrow i + fNarrow (j + 65536)
  · rw [show 2 * (a / 2) = a by omega, show 2 * (i / 2) = i by omega, show 2 * (j / 2 + 32768) = j + 65536 by omega]
  --> h✝ : ¬j % 2 = 0
  --> ⊢ fNarrow (2 * (a / 2) + 1) + fNarrow (2 * (i / 2) + 1) + fNarrow (2 * (j / 2 + 32768) + 1) = fNarrow a + fNarrow i + fNarrow (j + 65536)
  · rw [show 2 * (a / 2) + 1 = a by omega, show 2 * (i / 2) + 1 = i by omega, show 2 * (j / 2 + 32768) + 1 = j + 65536 by omega]

theorem three_groups (h : Facts) (hk : k < 2) (hg : g < 4) : Total (fThree (field k A p (12 * g + 3)) (field k A p (12 * g + 7)) (field k A p (12 * g + 8)))
    (group k A p (12 * g + 3) + group k A p (12 * g + 7) + group k A p (12 * g + 8)) := by
  have low (f) : field k A p f % 2 = seen A p (16 * f) := (bits_mod (fun _ => seen_lt) 1 14 k).trans (by simp)
  have e (i) (hi : i < 2) : field k A p (12 * g + (4 * i + 3)) % 2 = field k A p (12 * g + 8) % 2 := by
    have : fSite (16 * (12 * g + (4 * i + 3))) = fSite (16 * (12 * g + 8)) :=
      ((congrArg fSite (by omega)).trans (h.fNarrow (4 * i + g) (by omega)).2.2).trans (congrArg fSite (by omega))
    rw [low, low, seen, seen, this, show 16 * (12 * g + (4 * i + 3)) / 192 = 16 * (12 * g + 8) / 192 by omega]
  have : fBlock (12 * g + 3) = fBlock 3 ∧ fBlock (12 * g + 7) = fBlock 3 ∧ fBlock (12 * g + 8) = fBlock 8 := by
    simp only [fBlock_def]
    interval_cases g <;> decide
  rw [group, group, group, this.1, this.2.1, this.2.2]
  --> ⊢ Total … (↑(fGroup (field k A p (12 * g + 3) + fBlock 3)) + ↑(fGroup (field k A p (12 * g + 7) + fBlock 3)) + ↑(fGroup (field k A p (12 * g + 8) + fBlock 8)))
  exact fThree_eq h (by simp only [field_lt hk, and_self]) (e 0 two_pos) (e 1 one_lt_two)

theorem Sees.looks (s : Sees A p P Q) (h : Facts) (hk : k < 2) : Looks k A p (fGlance k P Q) := by
  have a (o D M) := fKernel_eq (o := o) (D := D) (M := M) h hk s True False
  have b (o D M) := fKernel_eq (o := o) (D := D) (M := M) h hk s False False
  have c (o D M) := fKernel_eq (o := o) (D := D) (M := M) h hk s False True
  have lane (i j n) (hn : n ∈ [0, 1, 2, 3]) := slices_lane (A := A) (p := p) (i := i) (j := j) (n := n) h hk (by clear * - hn; /-> n : ℕ;  hn : n ∈ [0, 1, 2, 3]  ⊢ n < 4 -/ grind)
  --> lane : ∀ (i j n : ℕ), n ∈ [0, 1, 2, 3] → (j < 15 ∧ 4 < (corner (j / 3)).1 + i ∧ ∀ c < 6, fNear j c = 1 → c < i) → slices k A p j i / 65536 ^ n % 65536 = field k A p (4 * j + n)
  have block (f o) (e : fBlock f = o) : fGroup (field k A p f + o) = group k A p f := e ▸ rfl
  have start (i j n) := slices_start (A := A) (p := p) (i := i) (j := j) (n := n) h hk
  --> start : ∀ (i j n : ℕ), (j < 15 ∧ n = i + 1 ∧ (corner (j / 3)).1 + i ≤ 4 ∧ ∀ c < i, fNear j c ≠ 1) → wadd (slice k A p j n) (slice k A p j i) = slices k A p j (n + 1)
  simp only [if_true, if_false, zero_mul, add_zero, List.forall_mem_cons, Nat.reducePow, fNear_def, fBlock_def] at a b c lane block start
  simp (disch := decide +kernel) only [fGlance_def, Nat.mod_eq_of_lt hk, a, b, c, Nat.reduceDiv, Nat.reduceMod,
    Nat.reduceMul, Nat.reduceAdd, start, slices_succ h hk, lane, block]
  clear a b c lane block start
  have unused (f) (c : f = 59 ∨ f < 48 ∧ 9 ≤ f % 12) : group k A p f = 0 := (or_assoc.2 (h.fGroup f (by omega) _ (field_lt hk f)).2).resolve_left (by omega)
  have one (f) : Total (group k A p f) (group k A p f) := ⟨by simp only [group, fGroup_def, wadd_lt], rfl⟩
  have plus (l : List ℕ) {t x} (a : Total t x) : Total (l.foldr (fun f => wadd (group k A p f)) t) (l.foldr (fun f x => group k A p f + x) x) :=
    l.rec a fun f _ => (one f).add
  have arm (g) (hg) (c : Prop) [Decidable c] (e : c → _) {t x} (a : Total t x) :=
    a.skip ((three_groups (A := A) (p := p) h hk hg).add (plus ([6, 5, 4, 2, 1, 0].map (12 * g + ·)) a)) fun c => by
      --> g : ℕ;  hg : ?m.277 g < 4;  c✝ : Prop;  e : c✝ → ?m.278 g hg c✝;  t : ℕ;  x : ZMod (2 ^ 57)
      --> a : Total t x;  c : ?m.286 g hg c✝ e a
      --> ⊢ x = ↑(group k A p (12 * ?m.277 g + 3)) + ↑(group k A p (12 * ?m.277 g + 7)) + ↑(group k A p (12 * ?m.277 g + 8)) + List.foldr (fun f x => ↑(group k A p f) + x) x (List.map (fun x => 12 * g + x) [6, 5, 4, 2, 1, 0])
      have (i) (hi : i < 12) := s.quiet (f := 12 * g + i) (g := g) h hk hg (e c) (by omega)
      --> hg : g < 4
      --> e : c✝ → [Q / 35184372088832 = 0, fAbove P = 0 ∧ fAbove Q = 0, P % 16777216 = 0, fBelow P = 0 ∧ fBelow Q = 0].getD g True
      --> c : c✝;  this : ∀ i < 12, group k A p (12 * g + i) = 0
      --> ⊢ x = ↑(group k A p (12 * g + 3)) + ↑(group k A p (12 * g + 7)) + ↑(group k A p (12 * g + 8)) + …
      simp only [List.map, List.foldr, this, Nat.reduceLT, Nat.cast_zero, zero_add]
  have a := plus [58, 57, 56, 55, 54, 53, 52, 51, 50, 49] (one 48)
  --> a : Total (List.foldr (fun f => wadd (group k A p f)) (group k A p 48) [58, 57, 56, 55, 54, 53, 52, 51, 50, 49]) (List.foldr (fun f x => ↑(group k A p f) + x) ↑(group k A p 48) [58, 57, 56, 55, 54, 53, 52, 51, 50, 49])
  --> ⊢ (long)
  have a := arm 0 (by decide) (Q / 35184372088832 = 0) id a
  have a := arm 2 (by decide) (P % 16777216 = 0) id a
  have a := arm 1 (by decide) (fAbove P = 0 ∧ fAbove Q = 0) id a
  refine (arm 3 (by decide) (fBelow P = 0 ∧ fBelow Q = 0) id a).2.trans (Eq.trans ?_ (sum_group h hk))
  simp (disch := decide) only [List.map, List.foldr, sum_range_succ, sum_range_zero, Nat.reduceMul, Nat.reduceAdd, unused, Nat.cast_add]
  ring

theorem offset_wCell (h : j < 2 ∧ y < 9 ∧ 13 * i + y < 60) : offset (wCell (j * 64 + (13 * i + 4 + y))) = ((4 * j + i - 4, y - 4) : Site) := by
  rw [wCell_def, Nat.mul_add_mod_of_lt (by omega), show (j * 64 + (13 * i + 4 + y)) / 64 = j by omega, show (13 * i + 4 + y) / 13 = i by omega,
    show (13 * i + 4 + y) % 13 = 4 + y by omega, offset, Prod.mk.injEq]
  --> ⊢ ↑((31316 + j * 4 + i + 181 * (4 + y) + 83) % 181) - 90 = 4 * ↑j + ↑i - 4 ∧ ↑((31316 + j * 4 + i + 181 * (4 + y) + 83) / 181) - 181 = ↑y - 4
  omega

theorem Energy.ready (h : Energy k E) : Ready k E := ⟨h.facts, h.cert, fun A p => by
  --> ⊢ E (Insert.insert p A) = E (A.erase p) + wGain k (window wCell A p 0) (window wCell A p 1) (window wCell A p 2) (window wCell A p 3)
  rw [h.insert, wGain_def, (h.parts (Sees.looks (A := A) (p := p) (fun x => ?_) h.facts h.side)).1]
  --> x : ℕ
  --> ⊢ (if x < 4 then window wCell A p 0 else window wCell A p 1) < 2 ^ 64 ∧ ∀ (y : ℕ), x < 9 ∧ y < 9 ∧ x + y < 16 → ((if x < 4 then window wCell A p 0 else window wCell A p 1).testBit ((13 * if x < 4 then x else x - 4) + 4 + y) = true ↔ (p.1 + ↑x - 4, p.2 + ↑y - 4) ∈ A)
  split_ifs
  --> h✝ : x < 4
  --> ⊢ window wCell A p 0 < 2 ^ 64 ∧ ∀ (y : ℕ), x < 9 ∧ y < 9 ∧ x + y < 16 → ((window wCell A p 0).testBit (13 * x + 4 + y) = true ↔ (p.1 + ↑x - 4, p.2 + ↑y - 4) ∈ A)
  all_goals
    refine ⟨bits_lt (fun _ => chi_lt ..) _, fun y _ => ?_⟩
    rw [window, testBit_bits fun _ => chi_lt .., chi_eq_one, and_iff_right (by omega), offset_wCell (by omega)]
    exact mem_congr (by omega)⟩

theorem fGlance_eq (_ : Facts) (_ : k < 2) (b : On 8 A L R) (hz : z < 256) (_ : y < 10) {x : ℤ} (e : cell z = (x, (y - 1 : ℤ))) :
    fGlance k (wmul (lanes A 4 (x - 4)) (2 ^ (9 - y))) (wmul (lanes A 5 x) (2 ^ (9 - y))) = fLook k z L R := by
  rw [cell, Prod.mk.injEq] at e
  --> e : ↑(z / 16) - 7 = x ∧ ↑(z % 16) - 1 = ↑y - 1
  obtain ⟨C, hC⟩ : ∃ C : ℤ → ℕ, ∀ x, column A x = C x % 256 := ⟨_, fun _ => (Nat.mod_eq_of_lt (column_lt ..)).symm⟩
  have (i : ℕ) : ((z / 16 % 16 + i : ℕ) - 11 : ℤ) = x + (i - 4) := by omega
  simp only [fLook_def, wsPower_def, fColumn_eq b, this, show z % 16 = y by omega, lanes, hC]
  simp (disch := omega) only [wmul_eq, Nat.mod_eq_of_lt (b := 2 ^ 64), wadd_of_lt]
  congr 2 <;> push_cast <;> ring_nf

theorem fLook_looks (h : Facts) (hk : k < 2) (b : On 8 A L R) (hz : z < 256 ∧ z % 16 < 10) : Looks k A (cell z) (fLook k z L R) := by
  rw [← fGlance_eq h hk b hz.1 hz.2 rfl]
  --> ⊢ Looks k A (cell z) (fGlance k (wmul (lanes A 4 (↑(z / 16) - 7 - 4)) (2 ^ (9 - z % 16))) (wmul (lanes A 5 (↑(z / 16) - 7)) (2 ^ (9 - z % 16))))
  refine Sees.looks (fun x => ?_) h hk
  --> x : ℕ
  --> ⊢ (if x < 4 then wmul (lanes A 4 (↑(z / 16) - 7 - 4)) (2 ^ (9 - z % 16)) else wmul (lanes A 5 (↑(z / 16) - 7)) (2 ^ (9 - z % 16))) < 2 ^ 64 ∧ ∀ (y : ℕ), x < 9 ∧ y < 9 ∧ x + y < 16 → ((if x < 4 then wmul (lanes A 4 (↑(z / 16) - 7 - 4)) (2 ^ (9 - z % 16)) else wmul (lanes A 5 (↑(z / 16) - 7)) (2 ^ (9 - z % 16))).testBit ((13 * if x < 4 then x else x - 4) + 4 + y) = true ↔ ((cell z).1 + ↑x - 4, (cell z).2 + ↑y - 4) ∈ A)
  split_ifs
  --> h✝ : x < 4
  --> ⊢ … < 2 ^ 64 ∧ ∀ (y : ℕ), x < 9 ∧ y < 9 ∧ x + y < 16 → ((wmul (lanes A 4 (↑(z / 16) - 7 - 4)) (2 ^ (9 - z % 16))).testBit (13 * x + 4 + y) = true ↔ …)
  all_goals
    refine ⟨wmul_lt .., fun y _ => ?_⟩
    rw [wmul_eq (by simp only [lanes_lt]) (Nat.pow_lt_pow_right one_lt_two (by omega))]
    simp only [Nat.testBit_mod_two_pow, Nat.testBit_mul_two_pow, Bool.and_eq_true, decide_eq_true_eq, testBit_lanes b.box, ← and_assoc, cell]
    exact b.box.mem_iff (by omega)

end Fast

end

section -- Half.Span


/-! Sums of functions that each see only a small part of a set are determined by the small sets. -/

namespace CP.Half
open Problem Finset CP.Local CP.Board

variable {α ι : Type} {P : Finset α → Prop} {f g : Finset α → ℝ} {φ : ι → Finset α → ℝ}

/-- The monomials of `f` satisfy `P`. -/
def Span (P : Finset α → Prop) (f : Finset α → ℝ) : Prop := ∀ A, ¬P A → ∑ B ∈ A.powerset, (-1) ^ #B * f B = 0

namespace Span

theorem blind [DecidableEq α] (W : Finset α) (hW : ∀ B ⊆ W, P B) (h : ∀ z ∉ W, ∀ A, f (insert z A) = f A) :
    Span P f := fun A hA => by
  --> ⊢ ∑ B ∈ A.powerset, (-1) ^ #B * f B = 0
  obtain ⟨z, a, b⟩ := not_subset.1 (mt (hW A) hA)
  --> z : α;  a : z ∈ A;  b : z ∉ W
  rw [← insert_erase a, sum_powerset_insert (notMem_erase z A), ← sum_add_distrib]
  --> ⊢ ∑ x ∈ (A.erase z).powerset, ((-1) ^ #x * f x + (-1) ^ #(insert z x) * f (insert z x)) = 0
  refine sum_eq_zero fun B hB => ?_
  --> B : Finset α;  hB : B ∈ (A.erase z).powerset
  --> ⊢ (-1) ^ #B * f B + (-1) ^ #(insert z B) * f (insert z B) = 0
  rw [h z b, card_insert_of_notMem (notMem_of_mem_powerset_of_notMem hB (notMem_erase z A))]
  --> ⊢ (-1) ^ #B * f B + (-1) ^ (#B + 1) * f B = 0
  ring

theorem congr (h : Span P f) (e : ∀ A, g A = f A) : Span P g := funext e ▸ h

theorem add (a : Span P f) (b : Span P g) : Span P fun A => f A + g A := fun A h => by
  --> ⊢ ∑ B ∈ A.powerset, (-1) ^ #B * (fun A => f A + g A) B = 0
  simp only [mul_add, sum_add_distrib, a A h, b A h, add_zero]

theorem mul (c : ℝ) (a : Span P f) : Span P fun A => c * f A := fun A h => by
  --> ⊢ ∑ B ∈ A.powerset, (-1) ^ #B * (fun A => c * f A) B = 0
  simp only [mul_left_comm _ c, ← mul_sum, a A h, mul_zero]

theorem sum {S : Finset ι} (a : ∀ i ∈ S, Span P (φ i)) : Span P fun A => ∑ i ∈ S, φ i A := fun A h => by
  --> ⊢ ∑ B ∈ A.powerset, (-1) ^ #B * (fun A => ∑ i ∈ S, φ i A) B = 0
  simpa only [mul_sum, sum_comm (s := A.powerset)] using sum_eq_zero fun i hi => a i hi A h

theorem hasSum (e : ∀ A, HasSum (φ · A) (f A)) (a : ∀ i, Span P (φ i)) : Span P f := fun A h =>
  (hasSum_sum fun B _ => (e B).mul_left _).unique (by simp [a _ A h])

theorem mem (a : Span P f) (b : Span P g) (G : AddSubgroup ℝ) {A : Finset α}
    (h : ∀ B ⊆ A, P B → f B - g B ∈ G) : f A - g A ∈ G := by
  classical
  induction A using Finset.strongInduction with | H A ih
  --> ih : ∀ t ⊂ A, (∀ B ⊆ t, P B → f B - g B ∈ G) → f t - g t ∈ G
  by_cases c : P A
  --> c : P A
  · exact h A subset_rfl c
  --> c : ¬P A
  have sign (n : ℕ) (x : ℝ) : (-1) ^ n * x ∈ G ↔ x ∈ G := by obtain e | e := neg_one_pow_eq_or ℝ n <;> simp [e]
  have : ∑ B ∈ A.powerset, (-1) ^ #B * (f B - g B) ∈ G := by simp [mul_sub, a A c, b A c]
  rwa [← add_sum_erase _ _ (mem_powerset_self A), G.add_mem_cancel_right (sum_mem fun B hB => ?_), sign] at this
  --> this : (-1) ^ #A * (f A - g A) + ∑ x ∈ A.powerset.erase A, (-1) ^ #x * (f x - g x) ∈ G;  B : Finset α
  --> hB : B ∈ A.powerset.erase A  ⊢ (-1) ^ #B * (f B - g B) ∈ G
  exact (sign ..).2 (ih B (mem_ssubsets.1 hB) fun C hC => h C (hC.trans (mem_ssubsets.1 hB).1))

theorem modEq {f g : Finset α → ℕ} (a : Span P (f ·)) (b : Span P (g ·)) {m : ℕ} {A : Finset α}
    (h : ∀ B ⊆ A, P B → f B ≡ g B [MOD m]) : f A ≡ g A [MOD m] := by
  have e (x y : ℕ) : x ≡ y [MOD m] ↔ (y - x : ℝ) ∈ AddSubgroup.zmultiples (m : ℝ) := by
    simp only [Nat.modEq_iff_dvd, AddSubgroup.mem_zmultiples_iff, dvd_iff_exists_eq_mul_left, zsmul_eq_mul, eq_comm (a := _ - _)]
    --> ⊢ (∃ c, c * ↑m = ↑y - ↑x) ↔ ∃ k, ↑k * ↑m = ↑y - ↑x
    norm_cast
  simp only [e] at h ⊢
  --> h : ∀ B ⊆ A, P B → ↑(g B) - ↑(f B) ∈ AddSubgroup.zmultiples ↑m
  --> ⊢ ↑(g A) - ↑(f A) ∈ AddSubgroup.zmultiples ↑m
  exact b.mem a _ h

end Span

variable {A B : Finset Site} {σ τ : ℕ → ℕ} {a b n : ℕ}

/-- Bit `u` tells whether the cell `σ u` is in `A`. -/
def shown (A : Finset Site) (σ : ℕ → ℕ) (n : ℕ) : ℕ := ∑ u ∈ range n, chi A (cell (σ u)) * 2 ^ u

theorem shown_lt (A : Finset Site) (σ : ℕ → ℕ) (n : ℕ) : shown A σ n < 2 ^ n := bits_lt (fun _ => chi_lt ..) n

theorem shown_add (a b : ℕ) : shown A σ (a + b) = shown A σ a + 2 ^ a * shown A (fun u => σ (a + u)) b := by
  simp only [shown, sum_range_add, mul_sum, pow_add, mul_left_comm]

theorem shown_mod (h : a ≤ n) : shown A σ n % 2 ^ a = shown A σ a := by
  rw [← Nat.add_sub_cancel' h, shown_add, Nat.add_mul_mod_self_left, Nat.mod_eq_of_lt (shown_lt ..)]

theorem shown_field (h : b * a + b ≤ n) : shown A σ n / (2 ^ b) ^ a % 2 ^ b = shown A (fun u => σ (b * a + u)) b := by
  rw [← Nat.add_sub_cancel' (le_of_add_le_left h), shown_add, ← pow_mul, Nat.add_mul_div_left _ _ (Nat.two_pow_pos _),
    Nat.div_eq_of_lt (shown_lt ..), zero_add, shown_mod (by omega)]

theorem shown_mono (h : B ⊆ A) : shown B σ n ≤ shown A σ n := sum_le_sum fun _ _ => Nat.mul_le_mul_right _ (by grind [chi])

theorem shown_congr (h : ∀ u < n, σ u = τ u) : shown A σ n = shown A τ n := sum_congr rfl fun u m => by rw [h u (mem_range.1 m)]

theorem shown_blind (h : ∀ u < n, cell (σ u) ∈ A ↔ cell (σ u) ∈ B) : shown A σ n = shown B σ n :=
  sum_congr rfl fun u m => by simp only [chi, h u (mem_range.1 m)]

theorem chi_none (box : Box 8 A) : chi A (cell 0) = 0 := if_neg fun m => by simpa [cell] using box _ m

end CP.Half

end

section -- Gen.Lower.Half_Sums




/-! What `hGroup` computes (src/half/half.txt). -/

namespace CP.Half
open Problem Finset Numerics CP.Board
open CP.Local (chi chi_lt)

variable {A B : Finset Site} {E : Finset Site → ℕ} {L R f g j k n s w z : ℕ}

attribute [local irreducible] shown

noncomputable def view (v : ℕ) (A : Finset Site) : ℕ := shown A (hSeen v) 64

noncomputable def cells (w n : ℕ) : Finset Site := (range n).image fun t => cell (hSite (16 * w + t))

noncomputable def entry (k w : ℕ) (A : Finset Site) : ℕ :=
  hTable (hRecord k (w / 16) (w / 4 % 4) / 65536 ^ (w % 4) / 256 % 256 * 65536 + shown A (fun t => hSite (16 * w + t)) 16)

theorem entry_blind (h : ∀ p ∈ cells w 16, p ∈ A ↔ p ∈ B) : entry k w A = entry k w B := by
  rw [entry, entry, shown_blind fun t ht => h _ (mem_image_of_mem _ (mem_range.2 ht))]

theorem view_byte (v : ℕ) (hj : j < 8) : view v A / 256 ^ j % 256 = shown A (fun u => hSeen v (8 * j + u)) 8 :=
  shown_field (b := 8) (by omega)

theorem wadd_eight {S : ℕ → ℕ} (e : ∑ i ∈ range 8, S i = n) (lt : n < 2 ^ 64) :
    wadd (wadd (wadd (wadd (wadd (wadd (wadd (S 0) (S 1)) (S 2)) (S 3)) (S 4)) (S 5)) (S 6)) (S 7) = n := by
  have step (i) (hi : i < 8) : wadd (∑ j ∈ range i, S j) (S i) = ∑ j ∈ range (i + 1), S j := by
    rw [sum_range_succ, wadd_of_lt (by grw [← sum_range_succ, Nat.add_one_le_of_lt hi, e]; /-> ⊢ n < 2 ^ 64 -/ exact lt)]
  rw [← sum_range_one S]
  --> ⊢ wadd (wadd (wadd (wadd (wadd (wadd (wadd (∑ k ∈ range 1, S k) (S 1)) (S 2)) (S 3)) (S 4)) (S 5)) (S 6)) (S 7) = n
  simp (disch := decide) only [step, e]

theorem hSpread_eq {c i : ℕ} (hg : g < 18) (hj : j < 4) (hc : c < 256) (hi : i < 8) :
    hSpread (wadd (c * 72 + g % 32 * 4) (18432 * i + 3 + j)) = ∑ t ∈ range 64,
      if hCell ((g * 4 + j) * 64 + t) / 8 = i then c / 2 ^ (hCell ((g * 4 + j) * 64 + t) % 8) % 2 * 2 ^ t else 0 := by
  rw [wadd_of_lt (by omega), hSpread_def]
  --> ⊢ (have a := c * 72 + g % 32 * 4 + (18432 * i + 3 + j) - 3; ∑ t ∈ range 64, if hCell (a % 72 * 64 + t) / 8 = a / 18432 then a / 72 % 256 / 2 ^ (hCell (a % 72 * 64 + t) % 8) % 2 * 2 ^ t else 0) = …
  extract_lets a
  --> a : ℕ  ⊢ (∑ t ∈ range 64, …) = …
  simp only [show a % 72 = g * 4 + j ∧ a / 18432 = i ∧ a / 72 % 256 = c by omega]

theorem hSeen_none (v : ℕ) (h : 64 ≤ n) : hSeen v n = 0 := by rw [hSeen_def, if_pos (.inr h), hSpot_def, if_neg h.not_gt]

theorem hPack_eq (box : Box 8 A) (hg : g < 18) (hj : j < 4) (v : ℕ) :
    hPack g j (view v A) = shown A (fun t => hSeen v (hCell ((g * 4 + j) * 64 + t))) 64 := by
  have e := (sum_congr rfl fun i m => hSpread_eq (c := view v A / 256 ^ i % 256) hg hj (by omega) (mem_range.1 m)).trans sum_comm
  --> e : ∑ i ∈ range 8, hSpread (wadd (view v A / 256 ^ i % 256 * 72 + g % 32 * 4) (18432 * i + 3 + j)) = ∑ y ∈ range 64, ∑ x ∈ range 8, if hCell ((g * 4 + j) * 64 + y) / 8 = x then view v A / 256 ^ x % 256 / 2 ^ (hCell ((g * 4 + j) * 64 + y) % 8) % 2 * 2 ^ y else 0
  rw [shown]
  --> ⊢ hPack g j (view v A) = ∑ u ∈ range 64, chi A (cell (hSeen v (hCell ((g * 4 + j) * 64 + u)))) * 2 ^ u
  refine Eq.trans (by simp only [hPack_def, Nat.reducePow, Nat.reduceMul, Nat.reduceAdd])
    (wadd_eight (e.trans (sum_congr rfl fun t _ => ?_)) (bits_lt (fun _ => chi_lt ..) _))
  --> t : ℕ;  x✝ : t ∈ range 64
  --> ⊢ (∑ x ∈ range 8, if hCell ((g * 4 + j) * 64 + t) / 8 = x then view v A / 256 ^ x % 256 / 2 ^ (hCell ((g * 4 + j) * 64 + t) % 8) % 2 * 2 ^ t else 0) = chi A (cell (hSeen v (hCell ((g * 4 + j) * 64 + t)))) * 2 ^ t
  simp only [sum_ite_eq, mem_range]
  --> ⊢ (if hCell ((g * 4 + j) * 64 + t) / 8 < 8 then view v A / 256 ^ (hCell ((g * 4 + j) * 64 + t) / 8) % 256 / … % 2 * 2 ^ t else 0) = …
  split_ifs with c
  --> c : hCell ((g * 4 + j) * 64 + t) / 8 < 8
  --> ⊢ view v A / 256 ^ (hCell ((g * 4 + j) * 64 + t) / 8) % 256 / 2 ^ (hCell ((g * 4 + j) * 64 + t) % 8) % 2 * 2 ^ t = chi A (cell (hSeen v (hCell ((g * 4 + j) * 64 + t)))) * 2 ^ t
  · rw [view_byte v c, shown, bit_sum (fun _ => chi_lt ..) (Nat.mod_lt _ (by decide)), Nat.div_add_mod]
  --> c : ¬hCell ((g * 4 + j) * 64 + t) / 8 < 8
  --> ⊢ 0 = chi A (cell (hSeen v (hCell ((g * 4 + j) * 64 + t)))) * 2 ^ t
  · rw [hSeen_none v (by clear e; omega), chi_none box, zero_mul]

theorem hSeen_half (hs : s < 2) : hSeen s = hSpot s := funext fun _ => (hSeen_def ..).trans (if_pos (.inl hs))

theorem halves (b : On 8 A L R) : L = view 0 A ∧ R = view 1 A := by
  have e (s) (t) (m : t ∈ range 64) : cell (hSpot s t) = (if s = 0 then -((t / 8 : ℕ) : ℤ) else (t / 8 : ℕ), ((t % 8 : ℕ) : ℤ)) := by
    rw [mem_range] at m
    --> m : t < 64
    rw [hSpot_def, if_pos m, cell, Prod.mk_inj]
    --> ⊢ (↑(((16 * if s = 0 then 7 - t / 8 else 7 + t / 8) + t % 8 + 1) / 16) - 7 = …) ∧ ↑(((16 * if s = 0 then 7 - t / 8 else 7 + t / 8) + t % 8 + 1) % 16) - 1 = ↑(t % 8)
    split_ifs <;> omega
  rw [view, view, hSeen_half two_pos, hSeen_half one_lt_two, shown, shown, b.bits.left, b.bits.right]
  --> ⊢ ∑ t ∈ range 64, chi A (-↑(t / 8), ↑(t % 8)) * 2 ^ t = ∑ u ∈ range 64, chi A (cell (hSpot 0 u)) * 2 ^ u ∧ ∑ t ∈ range 64, chi A (↑(t / 8), ↑(t % 8)) * 2 ^ t = ∑ u ∈ range 64, chi A (cell (hSpot 1 u)) * 2 ^ u
  exact ⟨sum_congr rfl fun t m => by rw [e 0 t m, if_pos rfl], sum_congr rfl fun t m => by rw [e 1 t m, if_neg one_ne_zero]⟩

theorem hInner_eq (b : On 8 A L R) : hInner L R = view 2 A := by
  rw [hInner_def, (halves b).1, (halves b).2, view, view, view, show 4294967296 = 2 ^ 32 from rfl, shown_mod (by decide),
    shown_mod (by decide), shown_add 32 32, mul_comm]
  --> ⊢ shown A (hSeen 0) 32 + 2 ^ 32 * shown A (hSeen 1) 32 = shown A (hSeen 2) 32 + 2 ^ 32 * shown A (fun u => hSeen 2 (32 + u)) 32
  refine congrArg₂ (· + _ * ·) ?_ ?_ <;> refine shown_congr fun u _ => ?_
  --> u : ℕ;  x✝ : u < 32  ⊢ hSeen 0 u = hSeen 2 u
  all_goals
    rw [hSeen_half (by decide), hSeen_def, if_neg (by omega), if_pos rfl]
    apply congrArg₂ <;> omega

theorem hKey_eq (h : Facts) (b : On 8 A L R) : hKey 0 L + hKey 1 R = shown A (hSeen 3) 24 := by
  have low (σ) : shown A σ 64 % 16777216 = shown A σ 24 := shown_mod (a := 24) (by decide)
  rw [hKey_def, hKey_def, (halves b).1, (halves b).2, hPack_eq b.box (by decide) (by decide), hPack_eq b.box (by decide) (by decide), low, low]
  --> ⊢ shown A (fun t => hSeen 0 (hCell ((6 * 0 * 4 + 3) * 64 + t))) 24 + shown A (fun t => hSeen 1 (hCell ((6 * 1 * 4 + 3) * 64 + t))) 24 = shown A (hSeen 3) 24
  simp only [shown, ← sum_add_distrib]
  --> ⊢ ∑ x ∈ range 24, (chi A (cell (hSeen 0 (hCell ((6 * 0 * 4 + 3) * 64 + x)))) * 2 ^ x + chi A (cell (hSeen 1 (hCell ((6 * 1 * 4 + 3) * 64 + x)))) * 2 ^ x) = ∑ u ∈ range 24, chi A (cell (hSeen 3 u)) * 2 ^ u
  refine sum_congr rfl fun u m => ?_
  --> u : ℕ;  m : u ∈ range 24
  --> ⊢ chi A (cell (hSeen 0 (hCell ((6 * 0 * 4 + 3) * 64 + u)))) * 2 ^ u + chi A (cell (hSeen 1 (hCell ((6 * 1 * 4 + 3) * 64 + u)))) * 2 ^ u = chi A (cell (hSeen 3 u)) * 2 ^ u
  rw [mem_range] at m
  --> m : u < 24
  have := (h.hTest u (by omega)).2.1
  --> this : 64 ≤ max (hCell (192 + u % 24)) (hCell (1728 + u % 24))
  rw [Nat.mod_eq_of_lt m, le_max_iff] at this
  --> this : 64 ≤ hCell (192 + u) ∨ 64 ≤ hCell (1728 + u)
  rw [hSeen_def 3, if_neg (by omega), if_neg (by omega), if_pos m, ← hSeen_half two_pos, ← hSeen_half one_lt_two]
  --> ⊢ … = chi A (cell (hSeen 0 (hCell (192 + u)) + hSeen 1 (hCell (1728 + u)))) * 2 ^ u
  obtain c | c := this <;> simp [hSeen_none _ c, chi_none b.box]

theorem hView_eq (h : Facts) (b : On 8 A L R) (g : ℕ) : hView (hBoard g) L R = view (hBoard g) A := by
  have : hBoard g < 4 := by rw [hBoard_def]; /-> ⊢ (if g < 17 then g / 6 else 3) < 4 -/ split_ifs <;> omega
  have zero (u) : hSeen 3 (24 + u) = 0 := by rw [hSeen_def, hSpot_def]; /-> ⊢ (if 3 < 2 ∨ 64 ≤ 24 + u then if 24 + u < 64 then (16 * if 3 = 0 then 7 - (24 + u) / 8 else 7 + (24 + u) / 8) + (24 + u) % 8 + 1 else 0 else if 3 = 2 then hSpot ((24 + u) / 32) ((24 + u) % 32) else if 24 + u < 24 then hSpot 0 (hCell (192 + (24 + u))) + hSpot 1 (hCell (1728 + (24 + u))) else 0) = 0 -/ split_ifs <;> omega
  have key : view 3 A = shown A (hSeen 3) 24 := by
    simp only [view, shown_add 24 40, shown.eq_1 _ _ 40, zero, chi_none b.box, zero_mul, sum_const_zero, mul_zero, add_zero]
  rw [hView_def, hKey_eq h b, ← key, hInner_eq b, (halves b).1, (halves b).2]
  --> ⊢ (if hBoard g = 0 then view 0 A else if hBoard g = 1 then view 1 A else if hBoard g = 2 then view 2 A else view 3 A) = view (hBoard g) A
  simp only [← apply_ite (view · A)]
  --> ⊢ view (if hBoard g = 0 then 0 else if hBoard g = 1 then 1 else if hBoard g = 2 then 2 else 3) A = view (hBoard g) A
  exact congrArg (view · A) (by split_ifs <;> omega)

theorem index_eq (box : Box 8 A) (hw : w < 288) :
    hPack (w / 16) (w / 4 % 4) (view (hBoard (w / 16)) A) / 65536 ^ (w % 4) % 65536 = shown A (fun t => hSite (16 * w + t)) 16 := by
  rw [hPack_eq box (by omega) (by omega)]
  --> ⊢ shown A (fun t => hSeen (hBoard (w / 16)) (hCell ((w / 16 * 4 + w / 4 % 4) * 64 + t))) 64 / 65536 ^ (w % 4) % 65536 = …
  refine (shown_field (b := 16) (by omega)).trans (shown_congr fun u _ => ?_)
  --> u : ℕ;  x✝ : u < 16
  --> ⊢ hSeen (hBoard (w / 16)) (hCell ((w / 16 * 4 + w / 4 % 4) * 64 + (16 * (w % 4) + u))) = hSite (16 * w + u)
  rw [hSite_def]
  --> ⊢ … = hSeen (hBoard ((16 * w + u) / 256)) (hCell (16 * w + u))
  congr 2 <;> omega

theorem hGain_eq (h : Fast.Energy k E) (b : On 8 A L R) (hz : z < 256 ∧ z % 16 < 10) : hGain k z L R = Fast.gain k A (cell z) * 64 + 1 := by
  have := Fast.gain_lt h.facts h.side A (cell z)
  --> this : Fast.gain k A (cell z) < 2 ^ 50
  simp (disch := omega) only [hGain_def, fAfter_def, h.parts (Fast.fLook_looks h.facts h.side b hz), wmul_eq, wadd_of_lt]
  --> ⊢ (0 + Fast.gain k A (cell z) * 1 % 2 ^ 64) * 64 + 1 = Fast.gain k A (cell z) * 64 + 1
  omega

theorem hTest_spec (h : Fast.Energy k E) (a : On 8 A L R) {L' R' : ℕ} (b : On 8 B L' R') (sub : B ⊆ A) (rest : A \ B ⊆ cells w n)
    (e : hTest n k w L' R' (64 * E B + #B) = 0) : hWrong k w L R (64 * E A + #A) = 0 := by
  induction n generalizing B L' R' with rw [hTest_def] at e
  | zero =>
    --> rest : A \ B ⊆ cells w 0
    --> e : (have z := hSite (16 * w + (0 - 1)); if 0 = 0 then hWrong k w L' R' (64 * E B + #B) else hTest (0 - 1) k w L' R' (64 * E B + #B) + if z = 0 then 0 else hTest (0 - 1) k w (hBit 0 z + L') (hBit 1 z + R') (64 * E B + #B + hGain k z L' R')) = 0
    obtain rfl := sub.antisymm (sdiff_eq_empty_iff_subset.1 (subset_empty.1 rest))
    --> a : On 8 B L R;  sub : B ⊆ B;  rest : B \ B ⊆ cells w 0  ⊢ hWrong k w L R (64 * E B + #B) = 0
    simpa only [a.left, a.right, b.left, b.right, if_true] using e
  | succ n ih => ?_
  --> ih : ∀ {B : Finset Site} {L' R' : ℕ}, On 8 B L' R' → B ⊆ A → A \ B ⊆ cells w n → hTest n k w L' R' (64 * E B + #B) = 0 → hWrong k w L R (64 * E A + #A) = 0
  --> rest : A \ B ⊆ cells w (n + 1)
  --> e : (have z := hSite (16 * w + (n + 1 - 1)); if n + 1 = 0 then hWrong k w L' R' (64 * E B + #B) else hTest (n + 1 - 1) k w L' R' (64 * E B + #B) + if z = 0 then 0 else hTest (n + 1 - 1) k w (hBit 0 z + L') (hBit 1 z + R') (64 * E B + #B + hGain k z L' R')) = 0
  simp only [n.succ_ne_zero, if_false, Nat.add_sub_cancel, Nat.add_eq_zero_iff] at e
  --> e : hTest n k w L' R' (64 * E B + #B) = 0 ∧ (if hSite (16 * w + n) = 0 then 0 else hTest n k w (hBit 0 (hSite (16 * w + n)) + L') (hBit 1 (hSite (16 * w + n)) + R') (64 * E B + #B + hGain k (hSite (16 * w + n)) L' R')) = 0
  rw [cells, range_add_one, image_insert, subset_insert_iff] at rest
  --> rest : (A \ B).erase (cell (hSite (16 * w + n))) ⊆ image (fun t => cell (hSite (16 * w + t))) (range n)
  generalize hSite (16 * w + n) = z at e rest
  --> z : ℕ
  --> e : … ∧ (if z = 0 then 0 else hTest n k w (hBit 0 z + L') (hBit 1 z + R') (64 * E B + #B + hGain k z L' R')) = 0
  --> rest : (A \ B).erase (cell z) ⊆ image (fun t => cell (hSite (16 * w + t))) (range n)
  by_cases c : cell z ∈ A \ B
  swap
  --> c : cell z ∉ A \ B
  · exact ih b sub (erase_eq_of_notMem c ▸ rest) e.1
  --> c : cell z ∈ A \ B
  obtain ⟨m, new⟩ := mem_sdiff.1 c
  --> m : cell z ∈ A;  new : cell z ∉ B
  have box := a.box _ m
  --> box : -8 < (cell z).1 ∧ (cell z).1 < 8 ∧ 0 ≤ (cell z).2 ∧ (cell z).2 < 8
  simp only [cell] at box
  --> box : -8 < ↑(z / 16) - 7 ∧ ↑(z / 16) - 7 < 8 ∧ 0 ≤ ↑(z % 16) - 1 ∧ ↑(z % 16) - 1 < 8
  have bits (s) : hBit s z = bit s (cell z) := by
    simp only [hBit_def, bit, cell, wsPower_def]
    --> ⊢ (if s = 0 ∧ z < 128 ∨ s ≠ 0 ∧ 112 ≤ z then 2 ^ (8 * (z / 16 - 7 + (7 - z / 16)) + (z % 16 - 1)) else 0) = if if s = 0 then ↑(z / 16) - 7 ≤ 0 else 0 ≤ ↑(z / 16) - 7 then 2 ^ (8 * (↑(z / 16) - 7).natAbs + (↑(z % 16) - 1).toNat) else 0
    exact if_congr (by split_ifs <;> omega) (congrArg _ (by omega)) rfl
  refine ih ⟨fun p hp => a.box p (insert_subset m sub hp), rfl, rfl⟩ (insert_subset m sub) (sdiff_insert A B _ ▸ rest) (.trans ?_ e.2)
  --> ⊢ hTest n k w (∑ p ∈ insert (cell z) B, bit 0 p) (∑ p ∈ insert (cell z) B, bit 1 p) (64 * E (insert (cell z) B) + #(insert (cell z) B)) = if z = 0 then 0 else hTest n k w (hBit 0 z + L') (hBit 1 z + R') (64 * E B + #B + hGain k z L' R')
  rw [if_neg (by omega), hGain_eq h b (by omega), sum_insert new, sum_insert new, bits, bits, b.left, b.right, h.insert,
    erase_eq_of_notMem new, card_insert_of_notMem new]
  --> ⊢ hTest n k w (bit 0 (cell z) + ∑ x ∈ B, bit 0 x) (bit 1 (cell z) + ∑ x ∈ B, bit 1 x) (64 * (E B + Fast.gain k B (cell z)) + (#B + 1)) = hTest n k w (bit 0 (cell z) + ∑ p ∈ B, bit 0 p) (bit 1 (cell z) + ∑ p ∈ B, bit 1 p) (64 * E B + #B + (Fast.gain k B (cell z) * 64 + 1))
  exact congrArg _ (by ring)

theorem tested (h : Fast.Energy k E) (b : On 8 A L R) (hw : w < 288) (sub : A ⊆ cells w 16) :
    letI Z := view (hBoard (w / 16)) A
    hExact k L R = hWiden (64 * E A + #A) ∧ hCross k 13 L R = wadd (hCross k 15 L R) (hGroup k 17 (hView 3 L R)) ∧
    (entry k w A = 0 ∨ hRecord k (w / 16) (w / 4 % 4) % 256 ≤ hRows Z ∧
      (12 ≤ w / 16 ∨ w / 16 % 6 < 2 ∨ (if w / 16 % 6 = 2 then 4294967296 else 1099511627776) ≤ Z)) ∧
    (w / 16 < 15 ∨ 16 < w / 16 ∨ hSafe k (entry k w A) = 1) := by
  have hk := h.side
  --> hk : k < 2
  have e := (h.facts.hTest (2 * w + k) (by omega)).1
  --> e : hTest 16 ((2 * w + k) % 2) ((2 * w + k) / 2) 0 0 0 = 0
  rw [show (2 * w + k) % 2 = k by omega, show (2 * w + k) / 2 = w by omega] at e
  --> e : hTest 16 k w 0 0 0 = 0
  have := hTest_spec (B := ∅) h b ⟨nofun, rfl, rfl⟩ (empty_subset _) (sdiff_subset.trans sub) (by simpa [h.empty] using e)
  --> this : hWrong k w L R (64 * E A + #A) = 0
  simpa only [hWrong_def, zero_ne_one.ite_eq_left_iff, hView_eq h.facts b, wsPlace_def, index_eq b.box hw, entry] using this

theorem entry_spec (h : Fast.Energy k E) (box : Box 8 A) (hg : g < 18) (hn : n < 16) :
    (entry k (16 * g + n) A = 0 ∨ hRecord k g (n / 4) % 256 ≤ hRows (view (hBoard g) A) ∧
      (12 ≤ g ∨ g % 6 < 2 ∨ (if g % 6 = 2 then 4294967296 else 1099511627776) ≤ view (hBoard g) A)) ∧
    (g < 15 ∨ 16 < g ∨ hSafe k (entry k (16 * g + n) A) = 1) := by
  generalize hw : 16 * g + n = w
  --> w : ℕ;  hw : 16 * g + n = w  ⊢ (entry k w A = 0 ∨ …) ∧ (g < 15 ∨ 16 < g ∨ hSafe k (entry k w A) = 1)
  obtain ⟨B, a, b, e⟩ : ∃ B ⊆ A, B ⊆ cells w 16 ∧ entry k w B = entry k w A :=
    ⟨_, inter_subset_left, inter_subset_right, entry_blind (by simp +contextual)⟩
  have div : w / 16 = g ∧ w / 4 % 4 = n / 4 := by omega
  have := (tested h ⟨fun p m => box p (a m), rfl, rfl⟩ (by omega) b).2.2
  --> this : (entry k w B = 0 ∨ hRecord k (w / 16) (w / 4 % 4) % 256 ≤ hRows (view (hBoard (w / 16)) B) ∧ (12 ≤ w / 16 ∨ w / 16 % 6 < 2 ∨ (if w / 16 % 6 = 2 then 4294967296 else 1099511627776) ≤ view (hBoard (w / 16)) B)) ∧ (w / 16 < 15 ∨ 16 < w / 16 ∨ hSafe k (entry k w B) = 1)
  simp only [div, e] at this
  --> this : (entry k w A = 0 ∨ hRecord k g (n / 4) % 256 ≤ hRows (view (hBoard g) B) ∧ (12 ≤ g ∨ g % 6 < 2 ∨ (if g % 6 = 2 then 4294967296 else 1099511627776) ≤ view (hBoard g) B)) ∧ (g < 15 ∨ 16 < g ∨ hSafe k (entry k w A) = 1)
  refine this.imp_left (.imp_right (.imp (·.trans ?_) (.imp_right (.imp_right (·.trans (shown_mono a))))))
  --> x✝ : hRecord k g (n / 4) % 256 ≤ hRows (view (hBoard g) B)
  --> ⊢ hRows (view (hBoard g) B) ≤ hRows (view (hBoard g) A)
  have le (j) (hj : j ∈ [0, 1, 2, 3, 4, 5, 6, 7]) : view (hBoard g) B / 256 ^ j % 256 ≤ view (hBoard g) A / 256 ^ j % 256 := by
    simp only [view_byte _ (List.mem_range.1 hj), shown_mono a]
  simp only [List.forall_mem_cons, Nat.reducePow] at le
  simp only [hRows_def]
  repeat' apply max_le_max
  --> ⊢ view (hBoard g) B / 1 % 256 ≤ view (hBoard g) A / 1 % 256
  all_goals simp only [le]

theorem wadd_mod (x y : ℕ) : wadd (x % 2 ^ 64) (y % 2 ^ 64) = (x + y) % 2 ^ 64 := by rw [wadd_eq] <;> omega

theorem hGroup_eq (h : Fast.Energy k E) (box : Box 8 A) (hg : g < 18) {v : ℕ} (hv : (if g < 17 then g / 6 else 3) = v) :
    hGroup k g (view v A) = (∑ n ∈ range 16, entry k (16 * g + n) A) % 2 ^ 64 := by
  rw [← hv, ← hBoard_def]
  --> ⊢ hGroup k g (view (hBoard g) A) = (∑ n ∈ range 16, entry k (16 * g + n) A) % 2 ^ 64
  have skip (j) (hj : j < 4) : (if hRows (view (hBoard g) A) < hRecord k g j % 256 then 0 else _)
      = (∑ f ∈ range 4, entry k (16 * g + (4 * j + f)) A) % 2 ^ 64 := ite_eq_right_iff.2 fun c => by
    --> j : ℕ;  hj : j < 4;  c : hRows (view (hBoard g) A) < hRecord k g j % 256
    --> ⊢ 0 = (∑ f ∈ range 4, entry k (16 * g + (4 * j + f)) A) % 2 ^ 64
    refine congrArg (· % 2 ^ 64) (sum_eq_zero fun f m => ?_).symm
    --> f : ℕ;  m : f ∈ range 4  ⊢ entry k (16 * g + (4 * j + f)) A = 0
    rw [mem_range] at m
    --> m : f < 4
    exact (entry_spec h box hg (by omega)).1.resolve_right fun a => c.not_ge (show (4 * j + f) / 4 = j by omega |>.subst (motive := (hRecord k g · % 256 ≤ _)) a.1)
  --> skip : ∀ j < 4, (if hRows (view (hBoard g) A) < hRecord k g j % 256 then 0 else (∑ f ∈ range 4, entry k (16 * g + (4 * j + f)) A) % 2 ^ 64) = (∑ f ∈ range 4, entry k (16 * g + (4 * j + f)) A) % 2 ^ 64
  have one (f) (hf : f ∈ [0, 1, 2, 3]) (j) (hj : j < 4) : hTable (hRecord k g j / 65536 ^ f / 256 % 256 * 65536
      + hPack g j (view (hBoard g) A) / 65536 ^ f % 65536) = entry k (16 * g + (4 * j + f)) A % 2 ^ 64 := by
    replace hf : f < 4 := List.mem_range.1 hf
    generalize hw : 16 * g + _ = w
    --> w : ℕ;  hw : 16 * g + (4 * j + f) = w  ⊢ … = entry k w A % 2 ^ 64
    rw [entry, ← index_eq box (by omega), Nat.mod_eq_of_lt (a := hTable _) (by rw [hTable_def]; exact wadd_lt ..)]
    --> ⊢ … = hTable (hRecord k (w / 16) (w / 4 % 4) / 65536 ^ (w % 4) / 256 % 256 * 65536 + hPack (w / 16) (w / 4 % 4) (view (hBoard (w / 16)) A) / 65536 ^ (w % 4) % 65536)
    simp only [show w / 16 = g ∧ w / 4 % 4 = j ∧ w % 4 = f by omega]
  simp only [List.forall_mem_cons, show 65536 ^ 0 = 1 ∧ 65536 ^ 1 = 65536 ∧ 65536 ^ 2 = 4294967296 ∧ 65536 ^ 3 = 281474976710656 by decide] at one
  rw [Cert.sum_blocks _ 4 4]
  --> ⊢ hGroup k g (view (hBoard g) A) = (∑ j ∈ range 4, ∑ i ∈ range 4, entry k (16 * g + (4 * j + i)) A) % 2 ^ 64
  simp only [sum_range_succ, sum_range_zero, zero_add] at skip ⊢
  --> skip : ∀ j < 4, (if … then 0 else (entry k (16 * g + (4 * j + 0)) A + entry k (16 * g + (4 * j + 1)) A + entry k (16 * g + (4 * j + 2)) A + entry k (16 * g + (4 * j + 3)) A) % 2 ^ 64) = (entry k (16 * g + (4 * j + 0)) A + entry k (16 * g + (4 * j + 1)) A + entry k (16 * g + (4 * j + 2)) A + entry k (16 * g + (4 * j + 3)) A) % 2 ^ 64
  --> ⊢ (long)
  simp (disch := decide) only [hGroup_def, one, wadd_mod, skip]

theorem hOwn_eq (h : Fast.Energy k E) (box : Box 8 A) (hs : s < 2) :
    hOwn k s (view s A) = (∑ i ∈ range 5, ∑ n ∈ range 16, entry k (16 * (6 * s + (i + 1)) + n) A) % 2 ^ 64 := by
  have v (i) (hi : i < 6) : (if 6 * s + i < 17 then (6 * s + i) / 6 else 3) = s := by split_ifs <;> omega
  have skip (i) (hi : 2 ≤ i ∧ i < 6) (c : view s A < if i = 2 then 4294967296 else 1099511627776) :
      ∑ n ∈ range 16, entry k (16 * (6 * s + i) + n) A = 0 := sum_eq_zero fun n m => by
    --> i : ℕ;  hi : 2 ≤ i ∧ i < 6;  c : view s A < if i = 2 then 4294967296 else 1099511627776;  n : ℕ
    --> m : n ∈ range 16  ⊢ entry k (16 * (6 * s + i) + n) A = 0
    have := (entry_spec h box (g := 6 * s + i) (by omega) (mem_range.1 m)).1
    --> this : entry k (16 * (6 * s + i) + n) A = 0 ∨ hRecord k (6 * s + i) (n / 4) % 256 ≤ hRows (view (hBoard (6 * s + i)) A) ∧ (12 ≤ 6 * s + i ∨ (6 * s + i) % 6 < 2 ∨ (if (6 * s + i) % 6 = 2 then 4294967296 else 1099511627776) ≤ view (hBoard (6 * s + i)) A)
    rw [hBoard_def, v i hi.2, show (6 * s + i) % 6 = i by omega] at this
    --> this : … ∨ hRecord k (6 * s + i) (n / 4) % 256 ≤ hRows (view s A) ∧ (12 ≤ 6 * s + i ∨ i < 2 ∨ (if i = 2 then 4294967296 else 1099511627776) ≤ view s A)
    exact this.resolve_right fun a => c.not_ge ((a.2.resolve_left (by omega)).resolve_left hi.1.not_gt)
  have e (i) (hi : i < 6) := hGroup_eq h box (by omega) (v i hi)
  --> e : ∀ i < 6, hGroup k (6 * s + i) (view s A) = (∑ n ∈ range 16, entry k (16 * (6 * s + i) + n) A) % 2 ^ 64
  obtain ⟨G, hG⟩ : ∃ G : ℕ → ℕ, ∀ i, ∑ n ∈ range 16, entry k (16 * (6 * s + i) + n) A = G i := ⟨_, fun _ => rfl⟩
  simp only [hG] at e skip ⊢
  --> e : ∀ i < 6, hGroup k (6 * s + i) (view s A) = G i % 2 ^ 64
  --> skip : ∀ (i : ℕ), 2 ≤ i ∧ i < 6 → (view s A < if i = 2 then 4294967296 else 1099511627776) → G i = 0
  --> ⊢ hOwn k s (view s A) = (∑ x ∈ range 5, G (x + 1)) % 2 ^ 64
  have zero (x) : wadd (x % 2 ^ 64) 0 = x % 2 ^ 64 := wadd_mod x 0
  simp (disch := decide) only [hOwn_def, e, sum_range_succ, sum_range_zero, Nat.reduceAdd]
  --> ⊢ wadd (G 1 % 2 ^ 64) (if view s A < 4294967296 then 0 else wadd (G 2 % 2 ^ 64) (if view s A < 1099511627776 then 0 else wadd (G 3 % 2 ^ 64) (wadd (G 4 % 2 ^ 64) (G 5 % 2 ^ 64)))) = (0 + G 1 + G 2 + G 3 + G 4 + G 5) % 2 ^ 64
  generalize view s A = X at skip
  --> X : ℕ;  skip : ∀ (i : ℕ), 2 ≤ i ∧ i < 6 → (X < if i = 2 then 4294967296 else 1099511627776) → G i = 0
  --> ⊢ wadd (G 1 % 2 ^ 64) (if X < 4294967296 then 0 else wadd (G 2 % 2 ^ 64) (if X < 1099511627776 then 0 else …)) = …
  clear * - skip zero
  split_ifs <;> simp only [zero, wadd_mod] <;> refine congrArg (· % _) ?_ <;> grind [skip 2, skip 3, skip 4, skip 5]

theorem hCross_eq (h : Fast.Energy k E) (b : On 8 A L R) (hg : 12 ≤ g ∧ g < 16) :
    hCross k g L R = (∑ i ∈ range 2, ∑ n ∈ range 16, entry k (16 * (g + i) + n) A) % 2 ^ 64 := by
  rw [hCross_def, hInner_eq b, hGroup_eq h b.box, hGroup_eq h b.box, wadd_mod, sum_range_succ _ 1, sum_range_one, add_zero] <;> grind

end CP.Half

end

section -- Gen.Lower.Half_Exact


/-! The identities that `hTest` checks on small sets hold for all sets, since both sides are sums over its windows. -/

namespace CP.Half
open Problem Finset Numerics CP.Cert
open CP.Board hiding lanes
open CP.Local (chi)

variable {A : Finset Site} {L R e k t w : ℕ} {f g : Finset Site → ℕ}

def Small (B : Finset Site) : Prop := Box 8 B → ∃ w < 288, B ⊆ cells w 16

structure Windowed (f : Finset Site → ℕ) : Prop where
  span : Span Small (f ·)

theorem Windowed.add (a : Windowed f) (b : Windowed g) : Windowed fun A => f A + g A := ⟨(a.1.add b.1).congr (by simp)⟩

theorem Windowed.mul {c : ℕ} (a : Windowed f) : Windowed fun A => c * f A := ⟨(a.1.mul c).congr (by simp)⟩

theorem Windowed.sum {n : ℕ} {φ : ℕ → Finset Site → ℕ} (a : ∀ i < n, Windowed (φ i)) : Windowed fun A => ∑ i ∈ range n, φ i A :=
  ⟨(Span.sum fun i m => (a i (mem_range.1 m)).1).congr fun _ => Nat.cast_sum ..⟩

theorem windowed_entry (hw : w < 288) : Windowed (entry k w) :=
  ⟨.blind _ (fun _ h _ => ⟨w, hw, h⟩) fun _ hz _ => congrArg _ (entry_blind fun _ m => by simp [ne_of_mem_of_not_mem m hz])⟩

theorem hFind_spec {z : ℕ} (h : hFind w t z = 0) : ∃ v < w, hMisses t z v = 0 := by
  induction w with rw [hFind_def] at h
  --> h : (if 0 = 0 then 1 else if hMisses t z (0 - 1) = 0 then 0 else hFind (0 - 1) t z) = 0
  --> ⊢ ∃ v < 0, hMisses t z v = 0
  | zero => simp at h
  --> ih : hFind w t z = 0 → ∃ v < w, hMisses t z v = 0
  --> h : (if w + 1 = 0 then 1 else if hMisses t z (w + 1 - 1) = 0 then 0 else hFind (w + 1 - 1) t z) = 0
  --> ⊢ ∃ v < w + 1, hMisses t z v = 0
  | succ w ih => grind

theorem hLacks_spec {i : ℕ} {p : Site} (h : hLacks w i = 0) (e : p.1 + 7 = (i / 8 : ℕ) ∧ p.2 = (i % 8 : ℕ)) : p ∈ cells w 16 := by
  rw [hLacks_def] at h
  --> h : (1 - ∑ t ∈ range 16, if hSite (16 * w + t) = i / 8 * 16 + i % 8 + 1 then 1 else 0) = 0
  obtain ⟨t, ht, a⟩ := exists_ne_zero_of_sum_ne_zero (Nat.one_le_iff_ne_zero.1 (Nat.le_of_sub_eq_zero h))
  --> t : ℕ;  ht : t ∈ range 16;  a : (if hSite (16 * w + t) = i / 8 * 16 + i % 8 + 1 then 1 else 0) ≠ 0
  refine mem_image.2 ⟨t, ht, ?_⟩
  --> ⊢ cell (hSite (16 * w + t)) = p
  simp only [(ite_ne_right_iff.1 a).1, cell, Prod.ext_iff]
  --> ⊢ ↑((i / 8 * 16 + i % 8 + 1) / 16) - 7 = p.1 ∧ ↑((i / 8 * 16 + i % 8 + 1) % 16) - 1 = p.2
  clear h a
  omega

theorem span_val {r : ℕ} (h : ∀ z < 1880, hFind 288 (cWindow (cTurn t r)) z = 0) (z : Site) :
    Span Small (val t · (frame z r)) := by
  refine .blind ((range (cSize (cWindow t))).image fun i => frame z r (site (cWindow t) i)) (fun B hB box => ?_) fun y hy A =>
    congrArg (fun p => unbias (cVal t p)) (sum_congr rfl fun i hi => by simp [chi, show frame z r _ ≠ y from fun e => hy (mem_image.2 ⟨i, hi, e⟩)])
  --> B : Finset Site;  hB : B ⊆ image (fun i => frame z r (site (cWindow t) i)) (range (cSize (cWindow t)))
  --> box : Box 8 B  ⊢ ∃ w < 288, B ⊆ cells w 16
  obtain ⟨u, u0, hu⟩ : ∃ u < 1880, -23 ≤ z.1 ∧ z.1 ≤ 23 ∧ -16 ≤ z.2 ∧ z.2 < 24 → (u % 47 : ℕ) = z.1 + 23 ∧ (u / 47 : ℕ) = z.2 + 16 :=
    ⟨(z.1 + 23 + 47 * (z.2 + 16)).toNat % 1880, by omega⟩
  obtain ⟨w, hw, m⟩ := hFind_spec (h u u0)
  --> w : ℕ;  hw : w < 288;  m : hMisses (cWindow (cTurn t r)) u w = 0
  refine ⟨w, hw, fun p hp => ?_⟩
  --> p : Site;  hp : p ∈ B  ⊢ p ∈ cells w 16
  obtain ⟨i, hi, rfl⟩ := mem_image.1 (hB hp)
  --> i : ℕ;  hi : i ∈ range (cSize (cWindow t));  hp : frame z r (site (cWindow t) i) ∈ B
  --> ⊢ frame z r (site (cWindow t) i) ∈ cells w 16
  have e := offset_cSite (cWindow (cTurn t r)) i
  --> e : offset (cSite (cWindow (cTurn t r)) i) = site (cWindow (cTurn t r)) i
  have le := site_le r (cWindow t) i
  --> le : turn r (site (cWindow t) i) ∈ Icc (-16, -16) (16, 16)
  replace box := box _ hp
  --> box : -8 < (frame z r (site (cWindow t) i)).1 ∧ (frame z r (site (cWindow t) i)).1 < 8 ∧ 0 ≤ (frame z r (site (cWindow t) i)).2 ∧ (frame z r (site (cWindow t) i)).2 < 8
  simp only [hMisses_def, cWindow_turn, sum_eq_zero_iff, Board.offset, Prod.ext_iff, mem_Icc, Prod.le_def, frame, Prod.fst_add, Prod.snd_add] at m e le box
  --> box : -8 < z.1 + (turn r (site (cWindow t) i)).1 ∧ z.1 + (turn r (site (cWindow t) i)).1 < 8 ∧ 0 ≤ z.2 + (turn r (site (cWindow t) i)).2 ∧ z.2 + (turn r (site (cWindow t) i)).2 < 8
  --> e : ↑((cSite (cWindow (cTurn t r)) i + 83) % 181) - 90 = (turn r (site (cWindow t) i)).1 ∧ ↑((cSite (cWindow (cTurn t r)) i + 83) / 181) - 181 = (turn r (site (cWindow t) i)).2
  --> le : (-16 ≤ (turn r (site (cWindow t) i)).1 ∧ -16 ≤ (turn r (site (cWindow t) i)).2) ∧ (turn r (site (cWindow t) i)).1 ≤ 16 ∧ (turn r (site (cWindow t) i)).2 ≤ 16
  replace hu := hu (by omega)
  --> hu : ↑(u % 47) = z.1 + 23 ∧ ↑(u / 47) = z.2 + 16
  replace m := m i hi
  --> m : (if 106 ≤ (cSite (cWindow (cTurn t r)) i + 83) % 181 + u % 47 ∧ (cSite (cWindow (cTurn t r)) i + 83) % 181 + u % 47 < 121 ∧ 197 ≤ (cSite (cWindow (cTurn t r)) i + 83) / 181 + u / 47 ∧ (cSite (cWindow (cTurn t r)) i + 83) / 181 + u / 47 < 205 then hLacks w (8 * ((cSite (cWindow (cTurn t r)) i + 83) % 181 + u % 47 - 106) + ((cSite (cWindow (cTurn t r)) i + 83) / 181 + u / 47 - 197)) else 0) = 0
  generalize cSite _ i + 83 = c at m e
  --> c : ℕ
  --> m : (if 106 ≤ c % 181 + u % 47 ∧ c % 181 + u % 47 < 121 ∧ 197 ≤ c / 181 + u / 47 ∧ c / 181 + u / 47 < 205 then hLacks w (8 * (c % 181 + u % 47 - 106) + (c / 181 + u / 47 - 197)) else 0) = 0
  --> e : ↑(c % 181) - 90 = (turn r (site (cWindow t) i)).1 ∧ ↑(c / 181) - 181 = (turn r (site (cWindow t) i)).2
  rw [if_pos (by omega)] at m
  --> m : hLacks w (8 * (c % 181 + u % 47 - 106) + (c / 181 + u / 47 - 197)) = 0
  refine hLacks_spec m ?_
  --> ⊢ (frame z r (site (cWindow t) i)).1 + 7 = ↑((8 * (c % 181 + u % 47 - 106) + (c / 181 + u / 47 - 197)) / 8) ∧ (frame z r (site (cWindow t) i)).2 = ↑((8 * (c % 181 + u % 47 - 106) + (c / 181 + u / 47 - 197)) % 8)
  simp only [frame, Prod.fst_add, Prod.snd_add]
  --> ⊢ z.1 + (turn r (site (cWindow t) i)).1 + 7 = … ∧ z.2 + (turn r (site (cWindow t) i)).2 = …
  omega

theorem windowed_card (h : Facts) : Windowed card := by
  refine ⟨.hasSum (φ := fun z A => if z ∈ A then 1 else 0) (fun A => ?_) fun z => .blind {z} (fun B hB box => ?_) (by grind)⟩
  --> A : Finset Site  ⊢ HasSum (fun x => if x ∈ A then 1 else 0) ↑(#A)
  · simpa using hasSum_sum_of_ne_finset_zero (L := .unconditional _) (s := A) (f := fun z => if z ∈ A then (1 : ℝ) else 0) (by simp)
  --> z : Site;  B : Finset Site;  hB : B ⊆ {z};  box : Box 8 B  ⊢ ∃ w < 288, B ⊆ cells w 16
  obtain ⟨w, hw, e⟩ := prod_eq_zero_iff.1 (h.hTest ((8 * z.1 + 56 + z.2).toNat % 120) (by omega)).2.2
  --> w : ℕ;  hw : w ∈ range 288;  e : hLacks w ((8 * z.1 + 56 + z.2).toNat % 120 % 120) = 0
  refine ⟨w, mem_range.1 hw, fun p hp => hLacks_spec e ?_⟩
  --> p : Site;  hp : p ∈ B
  --> ⊢ p.1 + 7 = ↑((8 * z.1 + 56 + z.2).toNat % 120 % 120 / 8) ∧ p.2 = ↑((8 * z.1 + 56 + z.2).toNat % 120 % 120 % 8)
  obtain rfl := mem_singleton.1 (hB hp)
  --> hB : B ⊆ {p};  e : hLacks w ((8 * p.1 + 56 + p.2).toNat % 120 % 120) = 0
  --> ⊢ p.1 + 7 = ↑((8 * p.1 + 56 + p.2).toNat % 120 % 120 / 8) ∧ p.2 = ↑((8 * p.1 + 56 + p.2).toNat % 120 % 120 % 8)
  have := box p hp
  --> this : -8 < p.1 ∧ p.1 < 8 ∧ 0 ≤ p.2 ∧ p.2 < 8
  omega

theorem windowed_tally (h : Facts) (he : e < 3) : Windowed (tally e) := by
  have lt := he.trans_le h.cStats.1
  --> lt : e < cStats
  have : Span Small (stat e) := by
    refine (Span.sum fun r hr => .sum fun j hj => .hasSum (hasSum_val (stat_vanishes h lt (mem_range.1 hj)) · r)
      (span_val fun z hz => ?_)).congr (total_eq _)
    --> r : ℕ;  hr : r ∈ range 4;  j : ℕ;  hj : j ∈ range (cCount (cStat e 0));  z : ℕ;  hz : z < 1880
    --> ⊢ hFind 288 (cWindow (cTurn (cItem (cStat e 0) j) r)) z = 0
    rw [mem_range] at hr hj
    --> hr : r < 4;  hj : j < cCount (cStat e 0)
    have := sum_eq_zero_iff.1 (h.hFits.2 e he).2 (7520 * j + 4 * z + r) (mem_range.2 (by omega))
    --> this : hFind 288 (cWindow (cTurn (cItem (cStat e 0) ((7520 * j + 4 * z + r) / 7520)) ((7520 * j + 4 * z + r) % 4))) ((7520 * j + 4 * z + r) / 4 % 1880) = 0
    generalize hi : 7520 * j + 4 * z + r = i at this
    --> i : ℕ;  hi : 7520 * j + 4 * z + r = i
    --> this : hFind 288 (cWindow (cTurn (cItem (cStat e 0) (i / 7520)) (i % 4))) (i / 4 % 1880) = 0
    rwa [show i / 7520 = j by omega, show i % 4 = r by omega, show i / 4 % 1880 = z by omega] at this
  refine ⟨(((this.mul 67108864).add ((windowed_card h).1.mul (cBias e))).mul (cStat e 2 : ℝ)⁻¹).congr fun A => ?_⟩
  --> A : Finset Site  ⊢ ↑(tally e A) = (↑(cStat e 2))⁻¹ * (67108864 * stat e A + ↑(cBias e) * ↑(#A))
  rw [tally_eq h lt, inv_mul_cancel_left₀ (Nat.cast_ne_zero.2 (h.cStats.2 e lt).2.2.1.ne')]

theorem tally_lt (h : Facts) (hk : k < 2) (hA : #A ≤ 32) : tally 2 A < 4194304 ∧ tally k A < 2147483648 := by
  have := h.cStats.1
  --> this : 3 ≤ cStats
  have := And.intro h.hFits.1 (h.hFits.2 k (by omega)).1
  --> this : cMost 2 < 131072 ∧ cMost k < 67108864
  grw [tally_le h (by omega), tally_le h (by omega), hA]
  --> ⊢ 32 * cMost 2 < 4194304 ∧ 32 * cMost k < 2147483648
  omega

noncomputable def wide (k : ℕ) (A : Finset Site) : ℕ := 4294967296 * tally k A + 64 * tally 2 A + #A

theorem Windowed.ext (a : Windowed f) (b : Windowed g) (box : Box 8 A)
    (e : ∀ B ⊆ A, ∀ w < 288, B ⊆ cells w 16 → ∀ {L R}, On 8 B L R → f B % 2 ^ 64 = g B % 2 ^ 64) : f A % 2 ^ 64 = g A % 2 ^ 64 :=
  a.1.modEq b.1 fun B sub small =>
    have box : Box 8 B := fun p m => box p (sub m)
    let ⟨w, hw, c⟩ := small box
    e B sub w hw c ⟨box, rfl, rfl⟩

variable (h : Fast.Energy k (energy k)) (b : On 8 A L R)
include h b

theorem hExact_eq (hA : #A ≤ 32) : hExact k L R = wide k A := by
  obtain ⟨f, e, hf⟩ : ∃ f : Finset Site → ℕ, (∀ {A L R}, On 8 A L R → hExact k L R = f A % 2 ^ 64) ∧ Windowed f := by
    refine ⟨_, fun b => by
      --> b : On 8 A✝ L✝ R✝  ⊢ hExact k L✝ R✝ = ?m.56 A✝ % 2 ^ 64
      rw [hExact_def, hCross_eq h b (by decide), (halves b).1, (halves b).2, hOwn_eq h b.box two_pos, hOwn_eq h b.box one_lt_two, wadd_mod, wadd_mod], ?_⟩
    --> ⊢ Windowed fun {A} => ∑ i ∈ range 5, ∑ n ∈ range 16, entry k (16 * (6 * 0 + (i + 1)) + n) A + ∑ i ∈ range 5, ∑ n ∈ range 16, entry k (16 * (6 * 1 + (i + 1)) + n) A + ∑ i ∈ range 2, ∑ n ∈ range 16, entry k (16 * (13 + i) + n) A
    refine .add (.add ?_ ?_) ?_ <;> exact .sum fun _ _ => .sum fun _ _ => windowed_entry (by omega)
  have low {B} (sub : B ⊆ A) : wide k B % 2 ^ 64 = wide k B ∧ hWiden (64 * energy k B + #B) = wide k B := by
    have le := (card_le_card sub).trans hA
    --> le : #B ≤ 32
    have := tally_lt h.facts h.side le
    --> this : tally 2 B < 4194304 ∧ tally k B < 2147483648
    rw [hWiden_def, energy, wide]
    --> ⊢ (4294967296 * tally k B + 64 * tally 2 B + #B) % 2 ^ 64 = 4294967296 * tally k B + 64 * tally 2 B + #B ∧ (64 * (16777216 * tally k B + tally 2 B) + #B) / 1073741824 * 4294967296 + (64 * (16777216 * tally k B + tally 2 B) + #B) % 1073741824 = 4294967296 * tally k B + 64 * tally 2 B + #B
    omega
  rw [e b, ← (low subset_rfl).1]
  --> ⊢ f A % 2 ^ 64 = wide k A % 2 ^ 64
  refine hf.ext ?_ b.box fun B sub w hw c _ _ b => by rw [← e b, (tested h b hw c).1, (low sub).1, (low sub).2]
  --> ⊢ Windowed (wide k)
  unfold wide
  --> ⊢ Windowed fun A => 4294967296 * tally k A + 64 * tally 2 A + #A
  exact ((windowed_tally h.facts (h.side.trans (by decide))).mul.add (windowed_tally h.facts (by decide)).mul).add (windowed_card h.facts)

theorem hCross_split : hCross k 13 L R = wadd (hCross k 15 L R) (hGroup k 17 (hView 3 L R)) := by
  obtain ⟨f, e, hf⟩ : ∃ f : Finset Site → ℕ,
      (∀ {A L R}, On 8 A L R → wadd (hCross k 15 L R) (hGroup k 17 (hView 3 L R)) = f A % 2 ^ 64) ∧ Windowed f := by
    have key : hBoard 17 = 3 := hBoard_def _
    refine ⟨_, fun b => by
      --> b : On 8 A✝ L✝ R✝  ⊢ wadd (hCross k 15 L✝ R✝) (hGroup k 17 (hView 3 L✝ R✝)) = ?m.73 A✝ % 2 ^ 64
      rw [hCross_eq h b (by decide), ← key, hView_eq h.facts b, hGroup_eq h b.box (by decide) (hBoard_def _).symm, wadd_mod], ?_⟩
    --> ⊢ Windowed fun {A} => ∑ i ∈ range 2, ∑ n ∈ range 16, entry k (16 * (15 + i) + n) A + ∑ n ∈ range 16, entry k (16 * 17 + n) A
    refine .add (.sum fun _ _ => ?_) ?_ <;> exact .sum fun _ _ => windowed_entry (by omega)
  rw [e b, hCross_eq h b (by decide), eq_comm]
  --> ⊢ f A % 2 ^ 64 = (∑ i ∈ range 2, ∑ n ∈ range 16, entry k (16 * (13 + i) + n) A) % 2 ^ 64
  refine hf.ext (g := fun A => ∑ i ∈ range 2, ∑ n ∈ range 16, entry k (16 * (13 + i) + n) A)
    (.sum fun _ _ => .sum fun _ _ => windowed_entry (by omega)) b.box fun B _ w hw c _ _ b => ?_
  --> B : Finset Site;  x✝² : B ⊆ A;  w : ℕ;  hw : w < 288;  c : B ⊆ cells w 16;  b : On 8 B x✝¹ x✝
  --> ⊢ f B % 2 ^ 64 = (∑ i ∈ range 2, ∑ n ∈ range 16, entry k (16 * (13 + i) + n) B) % 2 ^ 64
  rw [← e b, ← (tested h b hw c).2.1, hCross_eq h b (by decide)]

theorem hExact_narrow (hA : #A ≤ 32) : hExact k L R / 4294967296 * 1073741824 + hExact k L R % 4294967296 = 64 * energy k A + #A := by
  have := tally_lt h.facts h.side hA
  --> this : tally 2 A < 4194304 ∧ tally k A < 2147483648
  simp only [hExact_eq h b hA, wide, energy]
  --> ⊢ (4294967296 * tally k A + 64 * tally 2 A + #A) / 4294967296 * 1073741824 + (4294967296 * tally k A + 64 * tally 2 A + #A) % 4294967296 = 64 * (16777216 * tally k A + tally 2 A) + #A
  omega

end CP.Half

end

section -- CP.Loss


/-! The loss of a bet in fixed point (src/slow/start.txt). -/

namespace CP.Loss

def loss (T : ℕ → ℕ) (y : ℕ) : ℕ :=
  let x := min y 4398046511103
  T (x / 33554432) - (T (x / 33554432) - T (x / 33554432 + 1)) * (x % 33554432) / 33554432

theorem chord {a b t N : ℕ} (h : b ≤ a) (ht : t < N) :
    (1 - t / N : ℝ) * a + t / N * b ≤ (a - (a - b) * t / N : ℕ) := by
  have : (a - b) * t / N ≤ a := Nat.div_le_of_le_mul (by rw [mul_comm]; gcongr; /-> ⊢ a - b ≤ a -/ omega)
  grw [Nat.cast_sub this, Nat.cast_div_le, Nat.cast_mul, Nat.cast_sub h]
  --> ⊢ (1 - ↑t / ↑N) * ↑a + ↑t / ↑N * ↑b ≤ ↑a - (↑a - ↑b) * ↑t / ↑N
  exact le_of_eq (by ring)

theorem exp_loss_le {c : ℝ} {T : ℕ → ℕ} (c0 : 0 ≤ c)
    (h : ∀ i : ℕ, i < 131073 →
      Real.exp (c * (1099511627776 - T i) / 4294967296) ≤ 1 + c * (i / 32768 - 1) ∧ T i ≤ T (i - 1))
    (y : ℕ) : Real.exp (c * (2 ^ 40 - loss T y) / 2 ^ 32) ≤ c / 2 ^ 40 * y + (1 - c) := by
  unfold loss
  --> ⊢ Real.exp (c * (2 ^ 40 - ↑(have x := min y 4398046511103; T (x / 33554432) - (T (x / 33554432) - T (x / 33554432 + 1)) * (x % 33554432) / 33554432)) / 2 ^ 32) ≤ c / 2 ^ 40 * ↑y + (1 - c)
  extract_lets x
  --> x : ℕ  ⊢ Real.exp (c * (2 ^ 40 - ↑(T (x / 33554432) - …)) / 2 ^ 32) ≤ c / 2 ^ 40 * ↑y + (1 - c)
  have hx : 33554432 * (x / 33554432) + x % 33554432 ≤ y ∧ x / 33554432 < 131072 ∧
    x % 33554432 < 33554432 := by omega
  generalize x / 33554432 = i, x % 33554432 = t at *
  --> i t : ℕ;  hx : 33554432 * i + t ≤ y ∧ i < 131072 ∧ t < 33554432
  --> ⊢ Real.exp (c * (2 ^ 40 - ↑(T i - (T i - T (i + 1)) * t / 33554432)) / 2 ^ 32) ≤ c / 2 ^ 40 * ↑y + (1 - c)
  obtain ⟨h0, -⟩ := h i (by omega)
  --> h0 : Real.exp (c * (1099511627776 - ↑(T i)) / 4294967296) ≤ 1 + c * (↑i / 32768 - 1)
  obtain ⟨h1, le⟩ := h (i + 1) (by omega)
  --> h1 : Real.exp (c * (1099511627776 - ↑(T (i + 1))) / 4294967296) ≤ 1 + c * (↑(i + 1) / 32768 - 1)
  --> le : T (i + 1) ≤ T (i + 1 - 1)
  have t1 : (0 : ℝ) ≤ 1 - t / 33554432 := by linarith [show (t : ℝ) < 33554432 from mod_cast hx.2.2]
  have cv (a b : ℝ) := convexOn_exp.2 (Set.mem_univ a) (Set.mem_univ b) t1 (by positivity)
    (sub_add_cancel 1 (t / 33554432 : ℝ))
  --> cv : ∀ (a b : ℝ), Real.exp ((1 - ↑t / 33554432) • a + (↑t / 33554432) • b) ≤ (1 - ↑t / 33554432) • Real.exp a + (↑t / 33554432) • Real.exp b
  rw [Nat.add_sub_cancel] at le
  --> le : T (i + 1) ≤ T i
  grw [← chord le hx.2.2, ← hx.1]
  --> ⊢ Real.exp (c * (2 ^ 40 - ((1 - ↑t / ↑33554432) * ↑(T i) + ↑t / ↑33554432 * ↑(T (i + 1)))) / 2 ^ 32) ≤ c / 2 ^ 40 * ↑(33554432 * i + t) + (1 - c)
  refine le_trans (le_of_eq (congrArg _ ?_)) (((cv _ _).trans (add_le_add
    (smul_le_smul_of_nonneg_left h0 t1) (smul_le_smul_of_nonneg_left h1 (by positivity)))).trans_eq ?_)
    <;> push_cast [smul_eq_mul] <;> ring

end CP.Loss

end

section -- Gen.Lower.Walk_Start




/-! From a path estimator to a bet (src/slow/start.txt). -/

namespace Walk
open Problem Finset Numerics CP CP.Spec CP.Step

theorem wAbs_near (h : Facts) (x : ℕ) :
    wAbs x ≤ 2 ^ 62 * ofLevel x ∧ 2 ^ 62 * ofLevel x ≤ wAbs x + (wAbs x / 274877906944 : ℕ) + 4 := by
  have e := wAbs_def x
  --> e : wAbs x = have t := if x / 16777216 < 64 then wExpUnit (x / 16777216) else 0; have r := wRatio (x % 16777216 + 67108864) / 8; t / 1099511627776 * r + (t / 1048576 % 1048576 * r + t % 1048576 * r / 1048576) / 1048576
  extract_lets t r at e
  --> t r : ℕ
  --> e : wAbs x = t / 1099511627776 * r + (t / 1048576 % 1048576 * r + t % 1048576 * r / 1048576) / 1048576
  have ht : |4611686018427387904 * Real.exp (-(x / 16777216 : ℕ)) - t - 0.5| ≤ 0.5 := by
    unfold t
    --> ⊢ |… - ↑(if x / 16777216 < 64 then wExpUnit (x / 16777216) else 0) - 0.5| ≤ 0.5
    split_ifs with c
    --> c : x / 16777216 < 64
    --> ⊢ |4611686018427387904 * Real.exp (-↑(x / 16777216)) - ↑(wExpUnit (x / 16777216)) - 0.5| ≤ 0.5
    · exact h.wExpUnit _ c
    --> c : ¬x / 16777216 < 64  ⊢ |4611686018427387904 * Real.exp (-↑(x / 16777216)) - ↑0 - 0.5| ≤ 0.5
    have : Real.exp (-(x / 16777216 : ℕ)) ≤ (1 / 2) ^ 64 := by
      grw [← Real.exp_neg_one_lt_half, ← Real.exp_nat_mul, ← not_lt.1 c, mul_neg_one]
    rw [abs_le, Nat.cast_zero]
    --> ⊢ -0.5 ≤ … - 0 - 0.5 ∧ 4611686018427387904 * Real.exp (-↑(x / 16777216)) - 0 - 0.5 ≤ 0.5
    constructor <;> linarith [Real.exp_pos (-(x / 16777216 : ℕ))]
  obtain ⟨up, down⟩ : (r : ℝ) ≤ _ ∧ _ ≤ (r : ℝ) := ⟨Nat.cast_div_le, le_cast_div _ (by omega)⟩
  --> up : ↑r ≤ ↑(wRatio (x % 16777216 + 67108864)) / ↑8
  --> down : ↑(wRatio (x % 16777216 + 67108864)) / ↑8 - 1 ≤ ↑r
  rw [Nat.cast_ofNat] at up down
  --> up : ↑r ≤ ↑(wRatio (x % 16777216 + 67108864)) / 8
  --> down : ↑(wRatio (x % 16777216 + 67108864)) / 8 - 1 ≤ ↑r
  obtain ⟨hi, lo⟩ := wRatio_bounds h (x := x % 16777216 + 67108864) (by omega)
  --> hi : ↑(wRatio (x % 16777216 + 67108864)) ≤ 2 ^ 43 * Real.exp (4 - ↑(x % 16777216 + 67108864) / 2 ^ 24)
  --> lo : (2 ^ 43 - 1 / 2) * Real.exp (4 - ↑(x % 16777216 + 67108864) / 2 ^ 24) - 5 / 2 ≤ ↑(wRatio (x % 16777216 + 67108864))
  have split : (x : ℝ) = 16777216 * (x / 16777216 : ℕ) + (x % 16777216 : ℕ) := mod_cast by omega
  have lt : (x % 16777216 : ℕ) < (16777216 : ℝ) := mod_cast by omega
  have third : 0.36787944116 < Real.exp (4 - (x % 16777216 + 67108864 : ℕ) / 2 ^ 24) :=
    Real.exp_neg_one_gt_d9.trans_le (Real.exp_le_exp.2 (by push_cast; /-> ⊢ -1 ≤ 4 - (↑(x % 16777216) + 67108864) / 2 ^ 24 -/ linarith))
  have top : Real.exp (4 - (x % 16777216 + 67108864 : ℕ) / 2 ^ 24) ≤ 1 :=
    Real.exp_le_one_iff.2 (by push_cast; /-> ⊢ 4 - (↑(x % 16777216) + 67108864) / 2 ^ 24 ≤ 0 -/ linarith [(x % 16777216).cast_nonneg (α := ℝ)])
  have one : ofLevel x ≤ 1 := Real.exp_le_one_iff.2 (by linarith [x.cast_nonneg (α := ℝ)])
  rw [ofLevel, show (-x / 2 ^ 24 : ℝ) = -(x / 16777216 : ℕ) + (4 - (x % 16777216 + 67108864 : ℕ) / 2 ^ 24) by
    push_cast; linarith, Real.exp_add] at one ⊢
  --> one : Real.exp (-↑(x / 16777216)) * Real.exp (4 - ↑(x % 16777216 + 67108864) / 2 ^ 24) ≤ 1
  --> ⊢ ↑(wAbs x) ≤ 2 ^ 62 * (Real.exp (-↑(x / 16777216)) * Real.exp (4 - ↑(x % 16777216 + 67108864) / 2 ^ 24)) ∧ 2 ^ 62 * (Real.exp (-↑(x / 16777216)) * Real.exp (4 - ↑(x % 16777216 + 67108864) / 2 ^ 24)) ≤ …
  clear_value t r
  generalize Real.exp (-_) = E, Real.exp (4 - _) = ρ, wAbs x = f at *
  --> E ρ : ℝ;  f : ℕ
  --> e : f = t / 1099511627776 * r + (t / 1048576 % 1048576 * r + t % 1048576 * r / 1048576) / 1048576
  --> ht : |4611686018427387904 * E - ↑t - 0.5| ≤ 0.5
  --> hi : ↑(wRatio (x % 16777216 + 67108864)) ≤ 2 ^ 43 * ρ
  --> lo : (2 ^ 43 - 1 / 2) * ρ - 5 / 2 ≤ ↑(wRatio (x % 16777216 + 67108864));  third : 0.36787944116 < ρ
  --> top : ρ ≤ 1;  one : E * ρ ≤ 1
  --> ⊢ ↑f ≤ 2 ^ 62 * (E * ρ) ∧ 2 ^ 62 * (E * ρ) ≤ ↑f + ↑(f / 274877906944) + 4
  have : t * r = 2 ^ 40 * (t / 1099511627776 * r) + 2 ^ 20 * (t / 1048576 % 1048576 * r) + t % 1048576 * r := by
    simp only [← mul_assoc, ← add_mul]
    --> ⊢ t * r = (2 ^ 40 * (t / 1099511627776) + 2 ^ 20 * (t / 1048576 % 1048576) + t % 1048576) * r
    exact congrArg (· * r) (by omega)
  obtain ⟨a, b, c⟩ : (2 ^ 40 * f : ℝ) ≤ t * r ∧ t * r ≤ (2 ^ 40 * (f + 1) : ℝ) ∧
    (f : ℝ) ≤ 2 ^ 38 * ((f / 274877906944 : ℕ) + 1) := mod_cast by omega
  rw [abs_le] at ht
  --> ht : -0.5 ≤ 4611686018427387904 * E - ↑t - 0.5 ∧ 4611686018427387904 * E - ↑t - 0.5 ≤ 0.5
  have : t * r ≤ 2 ^ 62 * E * (2 ^ 40 * ρ) := by gcongr ?_ * ?_ <;> linarith [t.cast_nonneg (α := ℝ)]
  have : (2 ^ 62 * E - 1) * ((2 ^ 40 - 3.7) * ρ) ≤ t * r := by gcongr ?_ * ?_ <;> linarith
  constructor <;> linarith

theorem wAbs_bounds (h : Facts) (x : ℕ) : wAbs x ≤ 2 ^ 62 * ofLevel x ∧ 2 ^ 62 * ofLevel x ≤ wAbs x + (wAbs x / 68719476736 : ℕ) + 4 :=
  (wAbs_near h x).imp_right (·.trans (mod_cast by omega))

theorem wScale_le (f y want : ℕ) : wScale f y want * want ≤ 8192 * (f * y) := by
  rw [wScale_def]
  --> ⊢ (have s := (f + want) / 68719476736 + 1; have num := f / s * y; have den := want / s + 1; min (num / den) 536870912 * 8192 + num % den * 8192 / den) * want ≤ 8192 * (f * y)
  extract_lets s num den
  --> s num den : ℕ  ⊢ (min (num / den) 536870912 * 8192 + num % den * 8192 / den) * want ≤ 8192 * (f * y)
  have : want ≤ den * s := (Nat.lt_mul_div_succ want (Nat.succ_pos _)).le.trans_eq (mul_comm ..)
  grw [this, ← mul_assoc, quotient_le, mul_assoc, mul_right_comm, Nat.div_mul_le_self]

theorem padded {S : Set ℕ} {Y : Chance.Draw → ℕ} {m : ℝ} {pad a j : ℕ} (hj : j ∈ S) (h : Est (S \ {j}) (fun d => a * Y d) m) :
    Est S (fun d => ((pad + a) * if pad ≠ 0 ∧ Chance.randint d j (pad + a) < pad then 134217728 else Y d : ℕ)) (2 ^ 27 * pad + m) := by
  obtain rfl | p0 := eq_or_ne pad 0
  --> ⊢ Est S (fun d => ↑((0 + a) * if 0 ≠ 0 ∧ Chance.randint d j (0 + a) < 0 then 134217728 else Y d)) (2 ^ 27 * ↑0 + m)
  · simpa using h.mono Set.sdiff_subset le_rfl
  --> p0 : pad ≠ 0
  have := h.nonneg
  --> this : 0 ≤ m
  refine ((Est.coin j hj (by omega) (pad.le_add_right a) (.const (X := fun _ => (pad + a) * 134217728) (by positivity) fun _ => le_rfl)
    (h.smul (a := (pad + a) / a) (by positivity))).le ?_).of_le fun d => ?_
  --> ⊢ (↑pad + ↑a) / ↑a * m + ↑pad / ↑(pad + a) * ((↑pad + ↑a) * 134217728 - (↑pad + ↑a) / ↑a * m) ≤ 2 ^ 27 * ↑pad + m
  · nth_rw 3 [← mul_one m]
    --> ⊢ … ≤ 2 ^ 27 * ↑pad + m * 1
    grw [← div_self_le_one (a : ℝ)]
    --> ⊢ … ≤ 2 ^ 27 * ↑pad + m * (↑a / ↑a)
    exact le_of_eq (by push_cast; /-> ⊢ (↑pad + ↑a) / ↑a * m + ↑pad / (↑pad + ↑a) * … = 2 ^ 27 * ↑pad + m * (↑a / ↑a) -/ field)
  --> d : Chance.Draw
  --> ⊢ … ≤ if Chance.randint d j (pad + a) < pad then (↑pad + ↑a) * 134217728 else (↑pad + ↑a) / ↑a * (↑a * ↑(Y d))
  have := Chance.randint_lt d j (n := pad + a) (by omega)
  --> this : Chance.randint d j (pad + a) < pad + a
  simp only [and_iff_right p0]
  --> ⊢ ↑((pad + a) * if Chance.randint d j (pad + a) < pad then 134217728 else Y d) ≤ …
  split_ifs
  --> h✝ : Chance.randint d j (pad + a) < pad  ⊢ ↑((pad + a) * 134217728) ≤ (↑pad + ↑a) * 134217728
  · simp
  --> h✝ : ¬Chance.randint d j (pad + a) < pad  ⊢ ↑((pad + a) * Y d) ≤ (↑pad + ↑a) / ↑a * (↑a * ↑(Y d))
  have : a ≠ 0 := by omega
  exact le_of_eq (by push_cast; /-> ⊢ (↑pad + ↑a) * ↑(Y d) = (↑pad + ↑a) / ↑a * (↑a * ↑(Y d)) -/ field)

theorem start_spec (h : Facts) (E : ℕ → Finset Site → ℕ) (cert : ∀ k < 2, Cert k (fun A => wLevel k #A (E k A)) (if k = 0 then 0 else cTail))
    (path : ∀ k < 2, ∀ {A L R}, Halves A L R → A.Nonempty → ∀ lv,
      Est ((Set.univ \ {5000}) \ {5001}) (fun d => wValue k lv L R * wPath d (wValue k lv L R) k #A (E k A) L R) (worth k (fun A => wLevel k #A (E k A)) A / 2))
    {energy : ℕ → ℕ → ℕ → ℕ} (computes : ∀ k < 2, ∀ {A L R}, Halves A L R → energy k L R = 64 * E k A + #A) :
    Start betC fun d k L R B q => wBet d k L R B q (energy k L R) := fun k hk A L R hA ne B q X0 q0 => by
  --> ⊢ Est Set.univ (fun d => Real.exp (betC * (2 ^ 40 - ↑((fun d k L R B q => wBet d k L R B q (energy k L R)) d k L R B q)) / 2 ^ 32)) (1 - betC + betC * Path.excess k (2 ^ 44) A B / ↑q)
  have e := computes k hk hA
  --> e : energy k L R = 64 * E k A + #A
  dsimp only
  --> ⊢ Est Set.univ (fun d => Real.exp (betC * (2 ^ 40 - ↑(wBet d k L R B q (energy k L R))) / 2 ^ 32)) …
  generalize energy k L R = en at e
  --> en : ℕ;  e : en = 64 * E k A + #A
  --> ⊢ Est Set.univ (fun d => Real.exp (betC * (2 ^ 40 - ↑(wBet d k L R B q en)) / 2 ^ 32)) …
  obtain ⟨c0, c1, table⟩ := h.wLoss
  --> c0 : 0 < betC;  c1 : betC < 1
  --> table : ∀ i < 131073, Real.exp (betC * (1099511627776 - ↑(wLossAt i)) / 4294967296) ≤ 1 + betC * (↑i / 32768 - 1) ∧ wLossAt i ≤ wLossAt (i - 1)
  have eq (d) := wBet_def d k L R B q en
  extract_lets lv f room pad gap at eq
  --> lv f room pad gap : ℕ
  --> eq : ∀ (d : Chance.Draw), wBet d k L R B q en = have win := fun v => have total := pad + (f / 67108864 * v + f % 67108864 * v / 67108864); wScale total (if pad ≠ 0 ∧ Chance.randint d 5001 total < pad then 134217728 else wPath d v k (en % 64) (en / 64) L R) (262144 * q - gap); if Chance.randint d 5000 (262144 * q) < gap then 1099511627776 else wLoss (if room = 0 then 0 else win (wValue k lv L R))
  simp only [eq]
  have loss (y) := Loss.exp_loss_le c0.le table y
  --> loss : ∀ (y : ℕ), Real.exp (betC * (2 ^ 40 - ↑(Loss.loss wLossAt y)) / 2 ^ 32) ≤ betC / 2 ^ 40 * ↑y + (1 - betC)
  --> ⊢ (long)
  simp only [← show ∀ y, wLoss y = Loss.loss wLossAt y from wLoss_def] at loss
  --> loss : ∀ (y : ℕ), Real.exp (betC * (2 ^ 40 - ↑(wLoss y)) / 2 ^ 32) ≤ betC / 2 ^ 40 * ↑y + (1 - betC)
  --> ⊢ (long)
  have c1 := sub_pos.2 c1
  --> c1 : 0 < 1 - betC  ⊢ (long)
  obtain g0 | g0 := eq_or_ne room 0
  --> g0 : room = 0  ⊢ (long)
  · refine .le (.const c1.le fun d => by simpa [gap, g0] using loss 0) (le_add_of_nonneg_right (by positivity))
  --> g0 : room ≠ 0  ⊢ (long)
  have est := path k hk hA ne lv
  --> est : Est ((Set.univ \ {5000}) \ {5001}) (fun d => ↑(wValue k lv L R) * ↑(wPath d (wValue k lv L R) k (#A) (E k A) L R)) (worth k (fun A => wLevel k (#A) (E k A)) A / 2)
  --> ⊢ (long)
  have := hA.card
  --> this : #A ≤ 32  ⊢ (long)
  obtain ⟨hn, he⟩ : en % 64 = #A ∧ en / 64 = E k A := by omega
  obtain ⟨lo, hi⟩ : (f : ℝ) ≤ _ ∧ _ ≤ (f + (f / _ : ℕ) + 4 : ℝ) := wAbs_near h (wLevel ..)
  --> lo : ↑f ≤ 2 ^ 62 * ofLevel (wLevel k (en % 64) (en / 64))
  --> hi : 2 ^ 62 * ofLevel (wLevel k (en % 64) (en / 64)) ≤ ↑f + ↑(f / 274877906944) + 4  ⊢ (long)
  have u0 := worth_nonneg (A := A) (cert k hk) (by omega)
  --> u0 : 0 ≤ worth k (fun A => wLevel k (#A) (E k A)) A  ⊢ (long)
  have τ := tail_le (cert k hk)
  --> τ : (tail k fun A => wLevel k (#A) (E k A)) ≤ ↑(if k = 0 then 0 else cTail) / 2 ^ 62  ⊢ (long)
  have F0 := ofLevel_pos (wLevel k #A (E k A))
  --> F0 : 0 < ofLevel (wLevel k (#A) (E k A))  ⊢ (long)
  simp only [hn, he, worth] at lo hi est u0 ⊢
  --> est : Est ((Set.univ \ {5000}) \ {5001}) … (2 ^ 54 * (Path.sign k * (CP.ext A - ofLevel (wLevel k (#A) (E k A))) + tail k fun A => wLevel k (#A) (E k A)) / ofLevel (wLevel k (#A) (E k A)) / 2)
  --> u0 : 0 ≤ 2 ^ 54 * (Path.sign k * (CP.ext A - ofLevel (wLevel k (#A) (E k A))) + tail k fun A => wLevel k (#A) (E k A)) / ofLevel (wLevel k (#A) (E k A))
  --> lo : ↑f ≤ 2 ^ 62 * ofLevel (wLevel k (#A) (E k A))
  --> hi : 2 ^ 62 * ofLevel (wLevel k (#A) (E k A)) ≤ ↑f + ↑(f / 274877906944) + 4  ⊢ (long)
  generalize ofLevel _ = F, tail k _ = t at lo hi est u0 F0 τ
  --> F t : ℝ;  lo : ↑f ≤ 2 ^ 62 * F;  hi : 2 ^ 62 * F ≤ ↑f + ↑(f / 274877906944) + 4
  --> est : Est ((Set.univ \ {5000}) \ {5001}) … (2 ^ 54 * (Path.sign k * (CP.ext A - F) + t) / F / 2)
  --> u0 : 0 ≤ 2 ^ 54 * (Path.sign k * (CP.ext A - F) + t) / F;  F0 : 0 < F
  --> τ : t ≤ ↑(if k = 0 then 0 else cTail) / 2 ^ 62  ⊢ (long)
  have key : room + 2 ^ 62 * (Path.sign k * (ext A - F) + t) ≤ 2 ^ 18 * Path.excess k (2 ^ 44) A B := by
    simp only [room, Path.excess, Path.sign] at g0 ⊢
    --> g0 : (if k = 0 then f - 262144 * B else 262144 * B - (f + f / 274877906944 + 4 + cTail)) ≠ 0
    --> ⊢ ↑(if k = 0 then f - 262144 * B else 262144 * B - (f + f / 274877906944 + 4 + cTail)) + 2 ^ 62 * ((if k = 0 then 1 else -1) * (CP.ext A - F) + t) ≤ 2 ^ 18 * ((if k = 0 then 1 else -1) * (2 ^ 44 * CP.ext A - ↑B))
    split_ifs at g0 τ ⊢ <;> push_cast [(Nat.lt_of_sub_ne_zero g0).le] at τ ⊢ <;> linarith
  have split : (gap + pad : ℝ) = room := mod_cast Nat.sub_add_cancel (min_le_left ..)
  have pad0 := pad.cast_nonneg (α := ℝ)
  --> pad0 : 0 ≤ ↑pad  ⊢ (long)
  clear eq
  clear_value gap pad room f
  generalize wValue .. = v at est
  --> v : ℕ;  est : Est ((Set.univ \ {5000}) \ {5001}) (fun d => ↑v * ↑(wPath d v k (#A) (E k A) L R)) …
  --> ⊢ Est Set.univ (fun d => Real.exp (betC * (2 ^ 40 - ↑(if Chance.randint d 5000 (262144 * q) < gap then 1099511627776 else wLoss (if room = 0 then 0 else wScale (pad + (f / 67108864 * v + f % 67108864 * v / 67108864)) (if pad ≠ 0 ∧ Chance.randint d 5001 (pad + (f / 67108864 * v + f % 67108864 * v / 67108864)) < pad then 134217728 else wPath d v k (#A) (E k A) L R) (262144 * q - gap)))) / 2 ^ 32)) …
  generalize _ + t = u, Path.excess _ _ A B = X at key est u0 X0
  --> u X : ℝ;  key : ↑room + 2 ^ 62 * u ≤ 2 ^ 18 * X
  --> est : Est ((Set.univ \ {5000}) \ {5001}) (fun d => ↑v * ↑(wPath d v k (#A) (E k A) L R)) (2 ^ 54 * u / F / 2)
  --> u0 : 0 ≤ 2 ^ 54 * u / F;  X0 : 0 ≤ X  ⊢ Est Set.univ … (1 - betC + betC * X / ↑q)
  replace u0 : 0 ≤ u := by linarith [(le_div_iff₀ F0).1 u0]
  obtain le | lt := le_or_gt (262144 * q) gap
  --> le : 262144 * q ≤ gap
  · have : (262144 * q : ℝ) ≤ gap := mod_cast le
    refine .le (.const zero_le_one fun d => by
      --> d : Chance.Draw
      --> ⊢ Real.exp (betC * (2 ^ 40 - ↑(if Chance.randint d 5000 (262144 * q) < gap then 1099511627776 else wLoss (if room = 0 then 0 else wScale (pad + (f / 67108864 * v + f % 67108864 * v / 67108864)) (if pad ≠ 0 ∧ Chance.randint d 5001 (pad + (f / 67108864 * v + f % 67108864 * v / 67108864)) < pad then 134217728 else wPath d v k (#A) (E k A) L R) (262144 * q - gap)))) / 2 ^ 32) ≤ 1
      norm_num [(Chance.randint_lt d 5000 (by omega)).trans_le le]) ?_
    --> ⊢ 1 ≤ 1 - betC + betC * X / ↑q
    grw [← show q ≤ X by linarith, mul_div_cancel_right₀ _ (by positivity), sub_add_cancel]
  --> lt : gap < 262144 * q
  obtain ⟨want, w0, hw⟩ := exists_pos_add_of_lt' lt
  --> want : ℕ;  w0 : 0 < want;  hw : gap + want = 262144 * q
  rw [← hw, Nat.add_sub_cancel_left]
  --> ⊢ Est Set.univ (fun d => Real.exp (betC * (2 ^ 40 - ↑(if Chance.randint d 5000 (gap + want) < gap then 1099511627776 else wLoss (if room = 0 then 0 else wScale … … want))) / 2 ^ 32)) (1 - betC + betC * X / ↑q)
  generalize ea : f / 67108864 * v + _ = a
  --> a : ℕ;  ea : f / 67108864 * v + f % 67108864 * v / 67108864 = a
  --> ⊢ Est Set.univ (fun d => Real.exp (betC * (2 ^ 40 - ↑(if … then 1099511627776 else wLoss (if room = 0 then 0 else wScale (pad + a) (if pad ≠ 0 ∧ Chance.randint d 5001 (pad + a) < pad then 134217728 else wPath d v k (#A) (E k A) L R) want))) / 2 ^ 32)) (1 - betC + betC * X / ↑q)
  replace ea : (a : ℝ) ≤ f / 2 ^ 26 * v := by
    grw [← ea, Nat.cast_add, Nat.cast_div_le]
    --> ⊢ ↑(f / 67108864 * v) + ↑(f % 67108864 * v) / ↑67108864 ≤ ↑f / 2 ^ 26 * ↑v
    nth_rw 3 [← f.div_add_mod 67108864]
    --> ⊢ … ≤ ↑(67108864 * (f / 67108864) + f % 67108864) / 2 ^ 26 * ↑v
    exact le_of_eq (by push_cast; /-> ⊢ ↑(f / 67108864) * ↑v + ↑(f % 67108864) * ↑v / 67108864 = (67108864 * ↑(f / 67108864) + ↑(f % 67108864)) / 2 ^ 26 * ↑v -/ ring)
  replace est := padded (pad := pad) (a := a) (Y := (wPath · v k #A (E k A) L R)) (by simp)
    ((est.smul (a := f / 2 ^ 26) (by positivity)).of_le fun d => by grw [ea, mul_assoc])
  --> est : Est (Set.univ \ {5000}) (fun d => ↑((pad + a) * if pad ≠ 0 ∧ Chance.randint d 5001 (pad + a) < pad then 134217728 else wPath d v k (#A) (E k A) L R)) (2 ^ 27 * ↑pad + ↑f / 2 ^ 26 * (2 ^ 54 * u / F / 2))
  refine ((Est.coin 5000 (Set.mem_univ _) (by omega) (gap.le_add_right want) (.const (X := fun _ => 1) zero_le_one
    fun _ => le_rfl) (est.affine (a := betC / (2 ^ 27 * want)) (by positivity) c1.le)).le ?_).of_le fun d => ?_
  --> ⊢ betC / (2 ^ 27 * ↑want) * (2 ^ 27 * ↑pad + ↑f / 2 ^ 26 * (2 ^ 54 * u / F / 2)) + (1 - betC) + ↑gap / ↑(gap + want) * (1 - (betC / (2 ^ 27 * ↑want) * (2 ^ 27 * ↑pad + ↑f / 2 ^ 26 * (2 ^ 54 * u / F / 2)) + (1 - betC))) ≤ 1 - betC + betC * X / ↑q
  · have : (q : ℝ) = (gap + want) / 262144 := eq_div_of_mul_eq (by norm_num) (mod_cast by omega)
    have le : (gap + pad + f / F * u) / 2 ^ 18 ≤ X := by
      grw [(div_le_iff₀ F0).2 lo]
      --> ⊢ (↑gap + ↑pad + 2 ^ 62 * u) / 2 ^ 18 ≤ X
      linarith
    grw [← le, this]
    --> ⊢ … ≤ 1 - betC + betC * ((↑gap + ↑pad + ↑f / F * u) / 2 ^ 18) / ((↑gap + ↑want) / 262144)
    exact le_of_eq (by push_cast; /-> ⊢ … + ↑gap / (↑gap + ↑want) * … = … -/ field)
  --> d : Chance.Draw
  --> ⊢ … ≤ if Chance.randint d 5000 (gap + want) < gap then 1 else betC / (2 ^ 27 * ↑want) * max 0 ↑((pad + a) * if pad ≠ 0 ∧ Chance.randint d 5001 (pad + a) < pad then 134217728 else wPath d v k (#A) (E k A) L R) + (1 - betC)
  have scale (f U : ℕ) : wScale f U want ≤ (8192 * (f * U : ℕ) / want : ℝ) := (le_div_iff₀ (by positivity)).2 (mod_cast wScale_le ..)
  by_cases c : Chance.randint d 5000 (gap + want) < gap
  --> c : Chance.randint d 5000 (gap + want) < gap
  · norm_num [c]
  --> c : ¬Chance.randint d 5000 (gap + want) < gap
  grw [if_neg c, if_neg c, loss, if_neg g0, scale, ← le_max_right]
  --> ⊢ betC / 2 ^ 40 * (8192 * … / ↑want) + (1 - betC) ≤ betC / (2 ^ 27 * ↑want) * ↑((pad + a) * if pad ≠ 0 ∧ Chance.randint d 5001 (pad + a) < pad then 134217728 else wPath d v k (#A) (E k A) L R) + (1 - betC)
  exact le_of_eq (by push_cast; /-> ⊢ betC / 2 ^ 40 * (8192 * ((↑pad + ↑a) * if … then 134217728 else ↑(wPath d v k (#A) (E k A) L R)) / ↑want) + (1 - betC) = betC / (2 ^ 27 * ↑want) * ((↑pad + ↑a) * if … then 134217728 else ↑(wPath d v k (#A) (E k A) L R)) + (1 - betC) -/ ring)

end Walk

end

section -- Gen.Lower.Half_Main



/-! The crude bound. -/

namespace CP.Half
open Problem Finset Numerics CP.Cert CP.Spec

variable {A : Finset Site} {L R k m n x y : ℕ}

/-- `x` is a sum of `m` terms that are safe to drop. -/
def Safe (k m x : ℕ) : Prop := ∃ (a b c : ℤ) (d : ℕ), x = 2 ^ 32 * a + 64 * b + 2 ^ 64 * c ∧ b.natAbs ≤ d ∧ d ≤ 2 ^ 19 * m ∧
  a.natAbs ≤ 2 ^ 25 * m ∧ (k = 0 ∧ a ≤ 0 ∨ k = 1 ∧ d ≤ m * hReach ∧ (hSteep * d : ℕ) ≤ a)

theorem safe_sum (hk : k < 2) {f : ℕ → ℕ} (h : ∀ i < n, Safe k m (f i)) : Safe k (m * n) (∑ i ∈ range n, f i) := by
  induction n with
  --> h : ∀ i < 0, Safe k m (f i)  ⊢ Safe k (m * 0) (∑ i ∈ range 0, f i)
  | zero => exact ⟨0, 0, 0, 0, by simp; /-> ⊢ k = 0 ∨ k = 1 -/ omega⟩
  | succ n ih =>
    --> ih : (∀ i < n, Safe k m (f i)) → Safe k (m * n) (∑ i ∈ range n, f i);  h : ∀ i < n + 1, Safe k m (f i)
    --> ⊢ Safe k (m * (n + 1)) (∑ i ∈ range (n + 1), f i)
    obtain ⟨a, b, c, d, _⟩ := ih fun i hi => h i (by omega)
    --> a b c : ℤ;  d : ℕ
    --> h✝ : ↑(∑ i ∈ range n, f i) = 2 ^ 32 * a + 64 * b + 2 ^ 64 * c ∧ b.natAbs ≤ d ∧ d ≤ 2 ^ 19 * (m * n) ∧ a.natAbs ≤ 2 ^ 25 * (m * n) ∧ (k = 0 ∧ a ≤ 0 ∨ k = 1 ∧ d ≤ m * n * hReach ∧ ↑(hSteep * d) ≤ a)
    obtain ⟨a', b', c', d', _⟩ := h n (by omega)
    --> a' b' c' : ℤ;  d' : ℕ
    --> h✝ : ↑(f n) = 2 ^ 32 * a' + 64 * b' + 2 ^ 64 * c' ∧ b'.natAbs ≤ d' ∧ d' ≤ 2 ^ 19 * m ∧ a'.natAbs ≤ 2 ^ 25 * m ∧ (k = 0 ∧ a' ≤ 0 ∨ k = 1 ∧ d' ≤ m * hReach ∧ ↑(hSteep * d') ≤ a')
    exact ⟨a + a', b + b', c + c', d + d', by rw [sum_range_succ, Nat.mul_succ, mul_add hSteep, add_mul]; /-> ⊢ ↑(∑ x ∈ range n, f x + f n) = 2 ^ 32 * (a + a') + 64 * (b + b') + 2 ^ 64 * (c + c') ∧ (b + b').natAbs ≤ d + d' ∧ d + d' ≤ 2 ^ 19 * (m * n + m) ∧ (a + a').natAbs ≤ 2 ^ 25 * (m * n + m) ∧ (k = 0 ∧ a + a' ≤ 0 ∨ k = 1 ∧ d + d' ≤ m * n * hReach + m * hReach ∧ ↑(hSteep * d + hSteep * d') ≤ a + a') -/ omega⟩

theorem safe_cross (h : Fast.Energy k (energy k)) (b : Board.On 8 A L R) : ∃ x, hCross k 15 L R = x % 2 ^ 64 ∧ Safe k 32 x := by
  refine ⟨_, hCross_eq h b (by decide), safe_sum (m := 16) h.side fun i _ => safe_sum (m := 1) h.side fun n hn => ?_⟩
  --> i : ℕ;  x✝ : i < 2;  n : ℕ;  hn : n < 16  ⊢ Safe k 1 (entry k (16 * (15 + i) + n) A)
  have e := (entry_spec (g := 15 + i) h b.box (by omega) hn).2
  --> e : 15 + i < 15 ∨ 16 < 15 + i ∨ hSafe k (entry k (16 * (15 + i) + n) A) = 1
  have lt : entry k (16 * (15 + i) + n) A < 2 ^ 64 := by rw [entry, hTable_def]; exact wadd_lt ..
  generalize entry .. = x at e lt
  --> x : ℕ;  e : 15 + i < 15 ∨ 16 < 15 + i ∨ hSafe k x = 1;  lt : x < 2 ^ 64  ⊢ Safe k 1 x
  rw [hSafe_def, wadd_eq lt (by decide), one_ne_zero.ite_eq_left_iff] at e
  have := Nat.mod_add_div (x + 144115188109410304) (2 ^ 64)
  --> this : (x + 144115188109410304) % 2 ^ 64 + 2 ^ 64 * ((x + 144115188109410304) / 2 ^ 64) = x + 144115188109410304
  generalize _ % 2 ^ 64 = y, _ / 2 ^ 64 = c at e this
  --> y c : ℕ
  --> e : 15 + i < 15 ∨ 16 < 15 + i ∨ y < 288230376151711744 ∧ y % 4294967296 / 64 - 524288 + (524288 - y % 4294967296 / 64) < 524288 ∧ y % 64 = 0 ∧ (k = 0 ∧ y / 4294967296 ≤ 33554432 ∨ k = 1 ∧ y % 4294967296 / 64 - 524288 + (524288 - y % 4294967296 / 64) ≤ hReach ∧ 33554432 + hSteep * (y % 4294967296 / 64 - 524288 + (524288 - y % 4294967296 / 64)) ≤ y / 4294967296)
  --> this : y + 2 ^ 64 * c = x + 144115188109410304
  generalize hd : _ + (524288 - _) = d at e
  --> d : ℕ;  hd : y % 4294967296 / 64 - 524288 + (524288 - y % 4294967296 / 64) = d
  --> e : 15 + i < 15 ∨ 16 < 15 + i ∨ y < 288230376151711744 ∧ d < 524288 ∧ y % 64 = 0 ∧ (k = 0 ∧ y / 4294967296 ≤ 33554432 ∨ k = 1 ∧ d ≤ hReach ∧ 33554432 + hSteep * d ≤ y / 4294967296)
  exact ⟨y / 2 ^ 32 - 2 ^ 25, y % 2 ^ 32 / 64 - 2 ^ 19, c, d, by omega⟩

theorem wadd_carry (hx : x < 2 ^ 64) (hy : y < 2 ^ 64) : ∃ z c, wadd x y = z ∧ z + 2 ^ 64 * c = x + y :=
  ⟨_, _, wadd_eq hx hy, Nat.mod_add_div ..⟩

theorem hShare_spec {bias : ℕ} (hk : k < 2) (most : ℕ) (hb : 2 ^ 25 ≤ bias ∧ bias < 2 ^ 27) (hx : x < 2 ^ 64) :
    ∃ p n q, hShare k most bias x = p * 65536 + n * 1024 + q ∧ (p ≤ 520192 ∧ n ≤ most ∧ q ≤ 340 * k) ∧ (p < 520192 → ∃ a b c,
      (x + 2 ^ 32 * bias + 19200 * hUnit = 2 ^ 32 * a + 64 * (b + hTrend * n) + n + 2 ^ 64 * c ∧ a < 2 ^ 30 ∧ b + hTrend * n < 2 ^ 22) ∧
      p = a / 4096 ∧ q = k * (b / 2 / hUnit)) := by
  obtain ⟨y, c, e, _⟩ := wadd_carry (y := 4294967296 * bias + 19200 * hUnit - 64 * hTrend * (x % 64)) hx (by rw [hUnit_def]; /-> ⊢ 4294967296 * bias + 19200 * 68 - 64 * hTrend * (x % 64) < 2 ^ 64 -/ omega)
  --> y c : ℕ;  e : wadd x (4294967296 * bias + 19200 * hUnit - 64 * hTrend * (x % 64)) = y
  --> right✝ : y + 2 ^ 64 * c = x + (4294967296 * bias + 19200 * hUnit - 64 * hTrend * (x % 64))
  simp only [hShare_def, e, show y % 4294967296 / 128 = y % 4294967296 / 64 / 2 by omega]
  --> ⊢ ∃ p n q, (if y < 4611686018427387904 ∧ x % 64 ≤ most ∧ y % 4294967296 < 43648 * hUnit then y / 17592186044416 * 65536 + x % 64 * 1024 + k * (y % 4294967296 / 64 / 2 / hUnit) else 34091302912) = p * 65536 + n * 1024 + q ∧ …
  clear e
  rw [hUnit_def, hTrend_def] at *
  --> right✝ : y + 2 ^ 64 * c = x + (4294967296 * bias + 19200 * 68 - 64 * 7456 * (x % 64))
  --> ⊢ ∃ p n q, (if y < 4611686018427387904 ∧ x % 64 ≤ most ∧ y % 4294967296 < 43648 * 68 then … + k * (y % 4294967296 / 64 / 2 / 68) else 34091302912) = p * 65536 + n * 1024 + q ∧ … ∧ (p < 520192 → ∃ a b c, (x + 2 ^ 32 * bias + 19200 * 68 = 2 ^ 32 * a + 64 * (b + 7456 * n) + n + 2 ^ 64 * c ∧ a < 2 ^ 30 ∧ b + 7456 * n < 2 ^ 22) ∧ p = a / 4096 ∧ q = k * (b / 2 / 68))
  split_ifs
  --> h✝ : y < 4611686018427387904 ∧ x % 64 ≤ most ∧ y % 4294967296 < 43648 * 68
  --> ⊢ ∃ p n q, … = p * 65536 + n * 1024 + q ∧ …
  · refine ⟨_, _, _, rfl, ?_, fun _ => ⟨y / 2 ^ 32, _, c, ?_, ?_, rfl⟩⟩
    --> ⊢ y / 17592186044416 ≤ 520192 ∧ x % 64 ≤ most ∧ k * (y % 4294967296 / 64 / 2 / 68) ≤ 340 * k
    on_goal 1 => interval_cases k
    --> hk : 0 < 2
    --> ⊢ y / 17592186044416 ≤ 520192 ∧ x % 64 ≤ most ∧ 0 * (y % 4294967296 / 64 / 2 / 68) ≤ 340 * 0
    all_goals and_intros <;> omega
  --> h✝ : ¬(y < 4611686018427387904 ∧ x % 64 ≤ most ∧ y % 4294967296 < 43648 * 68)
  --> ⊢ ∃ p n q, 34091302912 = p * 65536 + n * 1024 + q ∧ …
  · exact ⟨520192, 0, 0, by simp⟩

theorem hBias_spec (hk : k < 2) (x : ℕ) : (2 ^ 25 ≤ hBias k x ∧ hBias k x < 2 ^ 27) ∧ (k = 0 ∧ 2 ^ 26 ≤ hBias k x ∨ k = 1 ∧ hBias k x ≤ 2 ^ 26) := by
  rw [hBias_def]
  --> ⊢ ((2 ^ 25 ≤ if hTop x = 0 then 67108864 else 67633152 - 1048576 * k) ∧ (if hTop x = 0 then 67108864 else 67633152 - 1048576 * k) < 2 ^ 27) ∧ ((k = 0 ∧ 2 ^ 26 ≤ if hTop x = 0 then 67108864 else 67633152 - 1048576 * k) ∨ k = 1 ∧ (if hTop x = 0 then 67108864 else 67633152 - 1048576 * k) ≤ 2 ^ 26)
  split_ifs <;> omega

theorem hBound_spec (h : Facts) (hk : k < 2) {lv : ℕ} (valid : 0 ≤ Path.sign k * (ext A - ofLevel lv) + (if k = 0 then 0 else cTail : ℕ) / 2 ^ 62) (hx : x < 262144)
    (le : x < 65024 → k = 0 ∧ lv ≤ x * 32768 - 1073741824 ∨ k = 1 ∧ x * 32768 - 1073741824 ≤ lv) :
    hBound (k * 262144 + x) ≤ 17592186044416 ∧ 0 ≤ Path.excess k (2 ^ 44) A (hBound (k * 262144 + x)) := by
  simp only [hBound_def, show (k * 262144 + x) % 262144 = x ∧ (k * 262144 + x) / 262144 = k ∧ (k * 262144 + x < 262144 ↔ k = 0) by omega]
  generalize x * 32768 - _ = y at le
  --> y : ℕ;  le : x < 65024 → k = 0 ∧ lv ≤ y ∨ k = 1 ∧ y ≤ lv
  --> ⊢ (if 65024 ≤ x then k * 17592186044416 else if k = 0 then wAbs y / 262144 - 64 else min ((wAbs y + wAbs y / 68719476736 + 4 + cTail) / 262144 + 65) 17592186044416) ≤ 17592186044416 ∧ 0 ≤ Path.excess k (2 ^ 44) A (if 65024 ≤ x then k * 17592186044416 else if k = 0 then wAbs y / 262144 - 64 else min ((wAbs y + wAbs y / 68719476736 + 4 + cTail) / 262144 + 65) 17592186044416)
  obtain ⟨lo, hi⟩ := Walk.wAbs_bounds h y
  --> lo : ↑(wAbs y) ≤ 2 ^ 62 * ofLevel y
  --> hi : 2 ^ 62 * ofLevel y ≤ ↑(wAbs y) + ↑(wAbs y / 68719476736) + 4
  have anti : Antitone ofLevel := fun _ _ _ => by unfold ofLevel; /-> x✝ : x✝² ≤ x✝¹  ⊢ Real.exp (-↑x✝¹ / 2 ^ 24) ≤ Real.exp (-↑x✝² / 2 ^ 24) -/ gcongr
  have one := (anti y.zero_le).trans (c := 1) (by simp [ofLevel])
  --> one : ofLevel y ≤ 1
  generalize wAbs y = f, cTail = τ at lo hi valid
  --> f τ : ℕ;  lo : ↑f ≤ 2 ^ 62 * ofLevel y;  hi : 2 ^ 62 * ofLevel y ≤ ↑f + ↑(f / 68719476736) + 4
  --> valid : 0 ≤ Path.sign k * (ext A - ofLevel lv) + ↑(if k = 0 then 0 else τ) / 2 ^ 62
  --> ⊢ (if 65024 ≤ x then k * 17592186044416 else if k = 0 then f / 262144 - 64 else min ((f + f / 68719476736 + 4 + τ) / 262144 + 65) 17592186044416) ≤ 17592186044416 ∧ 0 ≤ Path.excess k (2 ^ 44) A (if 65024 ≤ x then k * 17592186044416 else if k = 0 then f / 262144 - 64 else min ((f + f / 68719476736 + 4 + τ) / 262144 + 65) 17592186044416)
  have e0 := ext_nonneg A
  --> e0 : 0 ≤ ext A
  have e1 := ext_le_one A
  --> e1 : ext A ≤ 1
  have : f ≤ 2 ^ 62 := by rify; /-> ⊢ ↑f ≤ 2 ^ 62 -/ linarith
  generalize hB : ite (_ ≤ x) _ _ = B
  --> B : ℕ
  --> hB : (if 65024 ≤ x then k * 17592186044416 else if k = 0 then f / 262144 - 64 else min ((f + f / 68719476736 + 4 + τ) / 262144 + 65) 17592186044416) = B
  --> ⊢ B ≤ 17592186044416 ∧ 0 ≤ Path.excess k (2 ^ 44) A B
  obtain ⟨rfl, rfl⟩ | ⟨rfl, rfl⟩ | ⟨rfl, a, b, c⟩ | ⟨rfl, a, b, c⟩ : k = 0 ∧ B = 0 ∨ k = 1 ∧ B = 17592186044416 ∨
      k = 0 ∧ B ≤ 17592186044416 ∧ lv ≤ y ∧ (2 ^ 18 * B : ℝ) ≤ f ∨
      k = 1 ∧ B ≤ 17592186044416 ∧ y ≤ lv ∧ (f + (f / 68719476736 : ℕ) + 4 + τ : ℝ) ≤ 2 ^ 18 * B := by
    norm_cast
    --> ⊢ k = 0 ∧ B = 0 ∨ k = 1 ∧ B = 17592186044416 ∨ k = 0 ∧ B ≤ 17592186044416 ∧ lv ≤ y ∧ 2 ^ 18 * B ≤ f ∨ k = 1 ∧ B ≤ 17592186044416 ∧ y ≤ lv ∧ f + f / 68719476736 + 4 + τ ≤ 2 ^ 18 * B
    split_ifs at hB <;> omega
  --> ⊢ 0 ≤ 17592186044416 ∧ 0 ≤ Path.excess 0 (2 ^ 44) A 0
  · simpa [Path.excess, Path.sign]
  --> ⊢ 17592186044416 ≤ 17592186044416 ∧ 0 ≤ Path.excess 1 (2 ^ 44) A 17592186044416
  · norm_num [Path.excess, Path.sign, e1]
  --> ⊢ B ≤ 17592186044416 ∧ 0 ≤ Path.excess 0 (2 ^ 44) A B
  all_goals
    norm_num [Path.excess, Path.sign, a] at valid ⊢
    linarith [anti b]

theorem level_eq (hk : k < 2) (hn : n < 33) (hx : x < 4194304) : level k n (16777216 * y + x) = y + hPlus (n * 2 + k) + 16384 * x
    - (1099511627776 + (hSlope (n * 2 + k) + hCurve (n * 2 + k) * x) * x / 16777216) := by
  simp only [level_def, hPlus_def, hSlope_def, hCurve_def, show n % 256 = n ∧ k % 2 = k ∧ (16777216 * y + x) / 16777216 = y
    ∧ (16777216 * y + x) % 16777216 = x ∧ (16777216 * y + x) % 4194304 = x by omega]

theorem parabola {a b c r d D most : ℕ} (U : ℕ) (hd : d ≤ D) (near : x ≤ c + r + d ∧ c ≤ x + r + d)
    (e : most = a + 2 * b * c - 274877906944 + (274877906944 - (a + 2 * b * c)) + b * (r + D)) :
    (a + b * x) * x + 274877906944 * c ≤ (a + b * c) * c + most * r + (most - U) * D + 274877906944 * x + U * d := by
  have slope : a + 2 * b * c + b * (r + d) ≤ 274877906944 + most ∧ 274877906944 + b * (r + d) ≤ a + 2 * b * c + most := by grw [hd]; /-> ⊢ a + 2 * b * c + b * (r + D) ≤ 274877906944 + most ∧ 274877906944 + b * (r + D) ≤ a + 2 * b * c + most -/ omega
  have : most * d ≤ (most - U) * D + U * d := by grw [← hd, ← add_mul, ← le_tsub_add]
  obtain ⟨t, rfl⟩ | ⟨t, rfl⟩ := (le_total c x).imp exists_add_of_le exists_add_of_le <;> have le : t ≤ r + d := by omega
  --> t : ℕ;  near : c + t ≤ c + r + d ∧ c ≤ c + t + r + d;  le : t ≤ r + d
  --> ⊢ (a + b * (c + t)) * (c + t) + 274877906944 * c ≤ … + 274877906944 * (c + t) + U * d
  · linear_combination t * slope.1 + (b * t + most) * le + this
  --> t : ℕ;  near : x ≤ x + t + r + d ∧ x + t ≤ x + r + d
  --> e : most = a + 2 * b * (x + t) - 274877906944 + (274877906944 - (a + 2 * b * (x + t))) + b * (r + D)
  --> slope : a + 2 * b * (x + t) + b * (r + d) ≤ 274877906944 + most ∧ 274877906944 + b * (r + d) ≤ a + 2 * b * (x + t) + most
  --> le : t ≤ r + d
  --> ⊢ (a + b * x) * x + 274877906944 * (x + t) ≤ (a + b * (x + t)) * (x + t) + most * r + (most - U) * D + 274877906944 * x + U * d
  · linear_combination t * slope.2 + (b * t + most) * le + this

theorem hOffset_spec {p q d : ℕ} (hn : n < 33) (hx : x < 4194304) (e : k = 0 ∧ y + 3 * 2 ^ 26 ≤ 4096 * (p + 3) ∨
      letI c := hUnit * (2 * q + 1) + hTrend * n
      k = 1 ∧ 4096 * p + hSteep * d ≤ y + 3 * 2 ^ 26 ∧ d ≤ 32 * hReach ∧ c ≤ x + 903 * hUnit + d ∧ x + 897 * hUnit ≤ c + d)
    (lt : hOffset k n q < 520192) : letI lv := (p + hOffset k n q) / 8 * 32768 - 1073741824
    k = 0 ∧ level k n (16777216 * y + x) ≤ lv ∨ k = 1 ∧ lv ≤ level k n (16777216 * y + x) := by
  rw [level_eq (by omega) hn hx]
  --> ⊢ k = 0 ∧ y + hPlus (n * 2 + k) + 16384 * x - (1099511627776 + (hSlope (n * 2 + k) + hCurve (n * 2 + k) * x) * x / 16777216) ≤ … ∨ k = 1 ∧ … ≤ y + hPlus (n * 2 + k) + 16384 * x - (1099511627776 + (hSlope (n * 2 + k) + hCurve (n * 2 + k) * x) * x / 16777216)
  have eq := hOffset_def k n q
  extract_lets i c slope most loss t at eq
  --> i c slope most loss t : ℕ
  --> eq : hOffset k n q = if n < 33 ∧ 0 < t ∧ (k = 1 ∨ most = 0) then min (t + 11 * (1 - k)) 520192 else 520192
  rw [show n * 2 + k = i from rfl]
  --> ⊢ k = 0 ∧ y + hPlus i + 16384 * x - (1099511627776 + (hSlope i + hCurve i * x) * x / 16777216) ≤ … ∨ k = 1 ∧ … ≤ y + hPlus i + 16384 * x - (1099511627776 + (hSlope i + hCurve i * x) * x / 16777216)
  split_ifs at eq with ok
  swap
  --> ok : ¬(n < 33 ∧ 0 < t ∧ (k = 1 ∨ most = 0));  eq : hOffset k n q = 520192
  · exact absurd eq lt.ne
  --> ok : n < 33 ∧ 0 < t ∧ (k = 1 ∨ most = 0);  eq : hOffset k n q = min (t + 11 * (1 - k)) 520192
  obtain ⟨rfl, e⟩ | ⟨rfl, e, hd, near⟩ := e
  --> e : y + 3 * 2 ^ 26 ≤ 4096 * (p + 3);  lt : hOffset 0 n q < 520192
  --> ok : n < 33 ∧ 0 < t ∧ (0 = 1 ∨ most = 0);  eq : hOffset 0 n q = min (t + 11 * (1 - 0)) 520192
  --> ⊢ 0 = 0 ∧ … ≤ (p + hOffset 0 n q) / 8 * 32768 - 1073741824 ∨ 0 = 1 ∧ (p + hOffset 0 n q) / 8 * 32768 - 1073741824 ≤ …
  · obtain ⟨a, b⟩ := Nat.add_eq_zero_iff.1 (ok.2.2.resolve_left zero_ne_one)
    --> a : slope - 274877906944 + (274877906944 - slope) = 0;  b : hCurve i * (3 * hUnit + 32 * hReach) = 0
    replace b := (mul_eq_zero.1 b).resolve_right (by simp [hUnit_def])
    --> b : hCurve i = 0
    replace a : hSlope i = 274877906944 := by simp only [slope, b] at a; clear * - a; /-> a : hSlope i + 2 * 0 * c - 274877906944 + (274877906944 - (hSlope i + 2 * 0 * c)) = 0 -/ omega
    have : loss = 274877906944 * c := by simp [loss, ok.2.2.resolve_left zero_ne_one, a, b]
    clear_value loss most slope c
    simp only [a, b, zero_mul]
    --> ⊢ True ∧ y + hPlus i + 16384 * x - (1099511627776 + (274877906944 + 0) * x / 16777216) ≤ … ∨ 0 = 1 ∧ … ≤ y + hPlus i + 16384 * x - (1099511627776 + (274877906944 + 0) * x / 16777216)
    exact .inl ⟨trivial, by omega⟩
  --> lt : hOffset 1 n q < 520192;  ok : n < 33 ∧ 0 < t ∧ (1 = 1 ∨ most = 0)
  --> eq : hOffset 1 n q = min (t + 11 * (1 - 1)) 520192;  e : 4096 * p + hSteep * d ≤ y + 3 * 2 ^ 26
  --> hd : d ≤ 32 * hReach
  --> near : hUnit * (2 * q + 1) + hTrend * n ≤ x + 903 * hUnit + d ∧ x + 897 * hUnit ≤ hUnit * (2 * q + 1) + hTrend * n + d
  --> ⊢ 1 = 0 ∧ … ≤ (p + hOffset 1 n q) / 8 * 32768 - 1073741824 ∨ 1 = 1 ∧ (p + hOffset 1 n q) / 8 * 32768 - 1073741824 ≤ …
  have : _ ≤ loss + _ + _ := parabola (x := x) (16777216 * hSteep) hd (by simp only [c]; clear * - near; omega) rfl
  --> this : (hSlope i + hCurve i * x) * x + 274877906944 * c ≤ loss + 274877906944 * x + 16777216 * hSteep * d
  clear_value loss most slope c
  rw [mul_assoc] at this
  --> this : (hSlope i + hCurve i * x) * x + 274877906944 * c ≤ loss + 274877906944 * x + 16777216 * (hSteep * d)
  exact .inr ⟨rfl, by omega⟩

theorem hOffset_le (k n q : ℕ) : hOffset k n q ≤ 520192 := by grw [hOffset_def, ite_le_sup, min_le_right, max_self]

theorem crude_eq {key p q z : ℕ} (lt : key < 2 ^ 24 ∧ p ≤ 3 * 2 ^ 19 ∧ m < 64 ∧ q < 1024) (hk : min q 1 = k)
    (e : x + (hShare k 0 67108864 (hGroup k 17 key) + k) = p * 65536 + m * 1024 + q) (hz : z = (16777216 * k + key) * 549755813888 + x) :
    crude z = hBound (k * 262144 + (p + hOffset k m q) / 8) := by
  have mid {i} (hi : i = 16777216 * k + key) : hMiddle i = wsub (hShare k 0 67108864 (hGroup k 17 key) + k) ((16777216 * k + key) * 549755813888) := by
    rw [hMiddle_def, show i / 16777216 = k by omega, show i % 16777216 = key by omega, hi]
  have tilt {i} (hi : i = 1024 * m + q) : hTilt i = k * 137438953472 + hOffset k m q * 65536 := by
    rw [hTilt_def, show i / 1024 = m by omega, show i % 1024 = q by omega, hk]
  have := hOffset_le k m q
  --> this : hOffset k m q ≤ 520192
  generalize hShare .. = s, hOffset .. = t at *
  --> s t : ℕ;  e : x + (s + k) = p * 65536 + m * 1024 + q
  --> mid : ∀ {i : ℕ}, i = 16777216 * k + key → hMiddle i = wsub (s + k) ((16777216 * k + key) * 549755813888)
  --> tilt : ∀ {i : ℕ}, i = 1024 * m + q → hTilt i = k * 137438953472 + t * 65536;  this : t ≤ 520192
  --> ⊢ crude z = hBound (k * 262144 + (p + t) / 8)
  replace hk : k < 2 := by omega
  rw [crude_def, mid (by omega)]
  --> ⊢ (have y := wadd z (wsub (s + k) ((16777216 * k + key) * 549755813888)); hBound (wadd y (hTilt (y % 65536)) / 524288 % 524288)) = hBound (k * 262144 + (p + t) / 8)
  extract_lets y
  --> y : ℕ  ⊢ hBound (wadd y (hTilt (y % 65536)) / 524288 % 524288) = hBound (k * 262144 + (p + t) / 8)
  have hy : y = p * 65536 + m * 1024 + q := by unfold y; /-> ⊢ wadd z (wsub (s + k) ((16777216 * k + key) * 549755813888)) = p * 65536 + m * 1024 + q -/ rw [wadd_eq _ (wsub_lt ..), wsub_eq] <;> omega
  clear_value y
  clear e hz
  rw [tilt, wadd_of_lt, Nat.div_eq_of_lt_le (k := k * 262144 + (p + t) / 8), Nat.mod_eq_of_lt] <;> omega

theorem wide_inj {a b n a' b' n' c : ℤ} (e : 2 ^ 32 * a + 64 * b + n = 2 ^ 32 * a' + 64 * b' + n' + 2 ^ 64 * c)
    (hn : (n - n').natAbs < 64) (hb : (b - b').natAbs < 2 ^ 26) (ha : (a - a').natAbs < 2 ^ 32) : n = n' ∧ b = b' ∧ a = a' := by
  obtain rfl : n = n' := by omega
  --> ⊢ n = n ∧ b = b' ∧ a = a'
  obtain rfl : b = b' := by omega
  --> ⊢ n = n ∧ b = b ∧ a = a'
  omega

theorem crude_spec (E : ∀ k < 2, Fast.Energy k (energy k))
    (cert : ∀ k < 2, Cert k (Walk.lev k (energy k)) (if k = 0 then 0 else cTail)) : Crude (fun k s X => half k s X (hOwn k s X)) crude := fun k hk A L R H => by
  --> ⊢ (fun k s X => half k s X (hOwn k s X)) k 0 L + (fun k s X => half k s X (hOwn k s X)) k 1 R < 2 ^ 64 ∧ crude ((fun k s X => half k s X (hOwn k s X)) k 0 L + (fun k s X => half k s X (hOwn k s X)) k 1 R) ≤ 17592186044416 ∧ 0 ≤ Path.excess k (2 ^ 44) A (crude ((fun k s X => half k s X (hOwn k s X)) k 0 L + (fun k s X => half k s X (hOwn k s X)) k 1 R))
  have h := E k hk
  --> h : Fast.Energy k (energy k)
  have b : Board.On 8 A L R := ⟨H.box, H.left, H.right⟩
  obtain ⟨x, hx, d1, d2, c, d, ex, near, _, _, safe⟩ := safe_cross h b
  --> x : ℕ;  hx : hCross k 15 L R = x % 2 ^ 64;  d1 d2 c : ℤ;  d : ℕ
  --> ex : ↑x = 2 ^ 32 * d1 + 64 * d2 + 2 ^ 64 * c;  near : d2.natAbs ≤ d;  left✝¹ : d ≤ 2 ^ 19 * 32
  --> left✝ : d1.natAbs ≤ 2 ^ 25 * 32;  safe : k = 0 ∧ d1 ≤ 0 ∨ k = 1 ∧ d ≤ 32 * hReach ∧ ↑(hSteep * d) ≤ d1
  have e := hExact_eq h b H.card
  --> e : hExact k L R = wide k A
  have key := (hKey_eq h.facts b).trans_lt (shown_lt ..)
  --> key : hKey 0 L + hKey 1 R < 2 ^ 24
  rw [hExact_def, hCross_split h b, hx, hView_def, wide] at e
  --> e : wadd (wadd (hOwn k 0 L) (hOwn k 1 R)) (wadd (x % 2 ^ 64) (hGroup k 17 (if 3 = 0 then L else if 3 = 1 then R else if 3 = 2 then hInner L R else hKey 0 L + hKey 1 R))) = 4294967296 * tally k A + 64 * tally 2 A + #A
  simp only [Nat.reduceEqDiff, reduceIte, half_def, Nat.mod_eq_of_lt hk] at e ⊢
  --> e : wadd (wadd (hOwn k 0 L) (hOwn k 1 R)) (wadd (x % 2 ^ 64) (hGroup k 17 (hKey 0 L + hKey 1 R))) = …
  --> ⊢ (long)
  obtain ⟨l, r, m⟩ : hOwn k 0 L < 2 ^ 64 ∧ hOwn k 1 R < 2 ^ 64 ∧ hGroup k 17 (hKey 0 L + hKey 1 R) < 2 ^ 64 := by
    simp only [hOwn_def, hGroup_def k 17, wadd_lt, and_self]
  obtain ⟨bL, padL⟩ := hBias_spec hk L
  --> bL : 2 ^ 25 ≤ hBias k L ∧ hBias k L < 2 ^ 27
  --> padL : k = 0 ∧ 2 ^ 26 ≤ hBias k L ∨ k = 1 ∧ hBias k L ≤ 2 ^ 26  ⊢ (long)
  obtain ⟨bR, padR⟩ := hBias_spec hk R
  --> bR : 2 ^ 25 ≤ hBias k R ∧ hBias k R < 2 ^ 27
  --> padR : k = 0 ∧ 2 ^ 26 ≤ hBias k R ∨ k = 1 ∧ hBias k R ≤ 2 ^ 26  ⊢ (long)
  obtain ⟨p1, n1, q1, e1, le1, s1⟩ := hShare_spec hk 31 bL l
  --> p1 n1 q1 : ℕ;  e1 : hShare k 31 (hBias k L) (hOwn k 0 L) = p1 * 65536 + n1 * 1024 + q1
  --> le1 : p1 ≤ 520192 ∧ n1 ≤ 31 ∧ q1 ≤ 340 * k
  --> s1 : p1 < 520192 → ∃ a b c, (hOwn k 0 L + 2 ^ 32 * hBias k L + 19200 * hUnit = 2 ^ 32 * a + 64 * (b + hTrend * n1) + n1 + 2 ^ 64 * c ∧ a < 2 ^ 30 ∧ b + hTrend * n1 < 2 ^ 22) ∧ p1 = a / 4096 ∧ q1 = k * (b / 2 / hUnit)
  --> ⊢ (long)
  obtain ⟨p2, n2, q2, e2, le2, s2⟩ := hShare_spec hk 31 bR r
  --> p2 n2 q2 : ℕ;  e2 : hShare k 31 (hBias k R) (hOwn k 1 R) = p2 * 65536 + n2 * 1024 + q2
  --> le2 : p2 ≤ 520192 ∧ n2 ≤ 31 ∧ q2 ≤ 340 * k
  --> s2 : p2 < 520192 → ∃ a b c, (hOwn k 1 R + 2 ^ 32 * hBias k R + 19200 * hUnit = 2 ^ 32 * a + 64 * (b + hTrend * n2) + n2 + 2 ^ 64 * c ∧ a < 2 ^ 30 ∧ b + hTrend * n2 < 2 ^ 22) ∧ p2 = a / 4096 ∧ q2 = k * (b / 2 / hUnit)
  --> ⊢ (long)
  obtain ⟨p3, n3, q3, e3, le3, s3⟩ := hShare_spec (bias := 67108864) hk 0 (by decide) m
  --> p3 n3 q3 : ℕ
  --> e3 : hShare k 0 67108864 (hGroup k 17 (hKey 0 L + hKey 1 R)) = p3 * 65536 + n3 * 1024 + q3
  --> le3 : p3 ≤ 520192 ∧ n3 ≤ 0 ∧ q3 ≤ 340 * k
  --> s3 : p3 < 520192 → ∃ a b c, (hGroup k 17 (hKey 0 L + hKey 1 R) + 2 ^ 32 * 67108864 + 19200 * hUnit = 2 ^ 32 * a + 64 * (b + hTrend * n3) + n3 + 2 ^ 64 * c ∧ a < 2 ^ 30 ∧ b + hTrend * n3 < 2 ^ 22) ∧ p3 = a / 4096 ∧ q3 = k * (b / 2 / hUnit)
  --> ⊢ (long)
  rw [wadd_eq (wadd_lt ..) (wadd_lt ..), wadd_eq l r, wadd_eq (Nat.mod_lt _ (by decide)) m, Nat.mod_add_mod x, ← Nat.add_mod] at e
  --> e : (hOwn k 0 L + hOwn k 1 R + (x + hGroup k 17 (hKey 0 L + hKey 1 R))) % 2 ^ 64 = …  ⊢ (long)
  obtain ⟨c0, e0⟩ := (Nat.mod_eq_iff.1 e).resolve_left (by simp) |>.2
  --> c0 : ℕ
  --> e0 : hOwn k 0 L + hOwn k 1 R + (x + hGroup k 17 (hKey 0 L + hKey 1 R)) = 2 ^ 64 * c0 + (4294967296 * tally k A + 64 * tally 2 A + #A)
  --> ⊢ (long)
  have lt := And.intro (tally_lt h.facts hk H.card) H.card
  --> lt : (tally 2 A < 4194304 ∧ tally k A < 2147483648) ∧ #A ≤ 32  ⊢ (long)
  have valid := (cert k hk).valid A (H.card.trans (by decide))
  --> valid : 0 ≤ Path.sign k * (ext A - ofLevel (Walk.lev k (energy k) A)) + ↑(if k = 0 then 0 else cTail) / 2 ^ 62
  --> ⊢ (long)
  rw [Walk.lev, wLevel_def, energy] at valid
  --> valid : 0 ≤ Path.sign k * (ext A - ofLevel (level k (#A) (16777216 * tally k A + tally 2 A))) + …
  --> ⊢ (long)
  have final {x} := hBound_spec (x := x) h.facts hk valid
  --> final : ∀ {x : ℕ}, x < 262144 → (x < 65024 → k = 0 ∧ level k (#A) (16777216 * tally k A + tally 2 A) ≤ x * 32768 - 1073741824 ∨ k = 1 ∧ x * 32768 - 1073741824 ≤ level k (#A) (16777216 * tally k A + tally 2 A)) → hBound (k * 262144 + x) ≤ 17592186044416 ∧ 0 ≤ Path.excess k (2 ^ 44) A (hBound (k * 262144 + x))
  --> ⊢ (long)
  generalize tally k A = y1, tally 2 A = y2, #A = n at lt final e0
  --> y1 y2 n : ℕ;  lt : (y2 < 4194304 ∧ y1 < 2147483648) ∧ n ≤ 32
  --> final : ∀ {x : ℕ}, x < 262144 → (x < 65024 → k = 0 ∧ level k n (16777216 * y1 + y2) ≤ x * 32768 - 1073741824 ∨ k = 1 ∧ x * 32768 - 1073741824 ≤ level k n (16777216 * y1 + y2)) → …
  --> e0 : … = 2 ^ 64 * c0 + (4294967296 * y1 + 64 * y2 + n)  ⊢ (long)
  clear e hx l r m valid h b H E cert
  have := hOffset_le k (n1 + n2 + n3) (q1 + q2 + q3 + k)
  --> this : hOffset k (n1 + n2 + n3) (q1 + q2 + q3 + k) ≤ 520192  ⊢ (long)
  revert safe padL padR e0 ex
  rw [crude_eq (k := k) (key := hKey 0 L + hKey 1 R) (p := p1 + p2 + p3) (m := n1 + n2 + n3) (q := q1 + q2 + q3 + k)
    (x := (p1 + p2) * 65536 + (n1 + n2) * 1024 + (q1 + q2)) (by omega) (by omega) (by omega) (by omega)]
  refine fun ex safe padL padR e0 => ⟨by clear * - hk key e1 e2 le1 le2; omega, final (by clear * - this le1 le2 le3; omega) fun small => ?_⟩
  --> small : (p1 + p2 + p3 + hOffset k (n1 + n2 + n3) (q1 + q2 + q3 + k)) / 8 < 65024
  --> ⊢ k = 0 ∧ level k n (16777216 * y1 + y2) ≤ (p1 + p2 + p3 + hOffset k (n1 + n2 + n3) (q1 + q2 + q3 + k)) / 8 * 32768 - 1073741824 ∨ k = 1 ∧ (p1 + p2 + p3 + hOffset k (n1 + n2 + n3) (q1 + q2 + q3 + k)) / 8 * 32768 - 1073741824 ≤ level k n (16777216 * y1 + y2)
  replace small : p1 + p2 + p3 + hOffset k (n1 + n2 + n3) (q1 + q2 + q3 + k) < 520192 := by clear * - small; omega
  obtain ⟨⟨a1, b1, c1, t1, rfl, r1⟩, ⟨a2, b2, c2, t2, rfl, r2⟩, a3, b3, c3, t3, rfl, r3⟩ := And.imp s1 (And.imp s2 s3) (by clear * - small; /-> ⊢ p1 < 520192 ∧ p2 < 520192 ∧ p3 < 520192 -/ omega)
  --> a1 b1 c1 : ℕ
  --> t1 : hOwn k 0 L + 2 ^ 32 * hBias k L + 19200 * hUnit = 2 ^ 32 * a1 + 64 * (b1 + hTrend * n1) + n1 + 2 ^ 64 * c1 ∧ a1 < 2 ^ 30 ∧ b1 + hTrend * n1 < 2 ^ 22
  --> r1 : q1 = k * (b1 / 2 / hUnit)
  --> e1 : hShare k 31 (hBias k L) (hOwn k 0 L) = a1 / 4096 * 65536 + n1 * 1024 + q1
  --> le1 : a1 / 4096 ≤ 520192 ∧ n1 ≤ 31 ∧ q1 ≤ 340 * k
  --> s1 : a1 / 4096 < 520192 → ∃ a b c, … ∧ a1 / 4096 = a / 4096 ∧ q1 = k * (b / 2 / hUnit);  a2 b2 c2 : ℕ
  --> t2 : hOwn k 1 R + 2 ^ 32 * hBias k R + 19200 * hUnit = 2 ^ 32 * a2 + 64 * (b2 + hTrend * n2) + n2 + 2 ^ 64 * c2 ∧ a2 < 2 ^ 30 ∧ b2 + hTrend * n2 < 2 ^ 22
  --> r2 : q2 = k * (b2 / 2 / hUnit)
  --> e2 : hShare k 31 (hBias k R) (hOwn k 1 R) = a2 / 4096 * 65536 + n2 * 1024 + q2
  --> le2 : a2 / 4096 ≤ 520192 ∧ n2 ≤ 31 ∧ q2 ≤ 340 * k
  --> s2 : a2 / 4096 < 520192 → ∃ a b c, … ∧ a2 / 4096 = a / 4096 ∧ q2 = k * (b / 2 / hUnit);  a3 b3 c3 : ℕ
  --> t3 : hGroup k 17 (hKey 0 L + hKey 1 R) + 2 ^ 32 * 67108864 + 19200 * hUnit = 2 ^ 32 * a3 + 64 * (b3 + hTrend * n3) + n3 + 2 ^ 64 * c3 ∧ a3 < 2 ^ 30 ∧ b3 + hTrend * n3 < 2 ^ 22
  --> r3 : q3 = k * (b3 / 2 / hUnit)
  --> e3 : hShare k 0 67108864 (hGroup k 17 (hKey 0 L + hKey 1 R)) = a3 / 4096 * 65536 + n3 * 1024 + q3
  --> le3 : a3 / 4096 ≤ 520192 ∧ n3 ≤ 0 ∧ q3 ≤ 340 * k
  --> s3 : a3 / 4096 < 520192 → ∃ a b c, … ∧ a3 / 4096 = a / 4096 ∧ q3 = k * (b / 2 / hUnit)
  --> small : a1 / 4096 + a2 / 4096 + a3 / 4096 + hOffset k (n1 + n2 + n3) (q1 + q2 + q3 + k) < 520192
  --> ⊢ k = 0 ∧ level k n (16777216 * y1 + y2) ≤ (a1 / 4096 + a2 / 4096 + a3 / 4096 + …) / 8 * 32768 - 1073741824 ∨ k = 1 ∧ (a1 / 4096 + a2 / 4096 + a3 / 4096 + …) / 8 * 32768 - 1073741824 ≤ level k n (16777216 * y1 + y2)
  clear e1 e2 e3 s1 s2 s3 key this
  have sum : (n : ℤ) = n1 + n2 + n3 ∧ (y2 + 900 * hUnit : ℤ) = (b1 + hTrend * n1 + b2 + hTrend * n2 + b3 + hTrend * n3 : ℕ) + d2 ∧
      (y1 + hBias k L + hBias k R + 2 ^ 26 : ℤ) = a1 + a2 + a3 + d1 := by
    have : hUnit < 2000 := by rw [hUnit_def]; /-> ⊢ 68 < 2000 -/ decide
    clear r1 r2 r3 safe padL padR small
    apply wide_inj (c := c1 + c2 + c3 + c - c0) <;> omega
  clear t1 t2 t3 e0 ex
  obtain rfl : n = n1 + n2 + n3 := mod_cast sum.1
  --> ⊢ k = 0 ∧ level k (n1 + n2 + n3) (16777216 * y1 + y2) ≤ … ∨ k = 1 ∧ … ≤ level k (n1 + n2 + n3) (16777216 * y1 + y2)
  refine hOffset_spec (d := d) (Nat.lt_succ_of_le lt.2) lt.1.1 ?_ (Nat.lt_of_add_left_lt small)
  --> ⊢ k = 0 ∧ y1 + 3 * 2 ^ 26 ≤ 4096 * (a1 / 4096 + a2 / 4096 + a3 / 4096 + 3) ∨ k = 1 ∧ 4096 * (a1 / 4096 + a2 / 4096 + a3 / 4096) + hSteep * d ≤ y1 + 3 * 2 ^ 26 ∧ d ≤ 32 * hReach ∧ hUnit * (2 * (q1 + q2 + q3 + k) + 1) + hTrend * (n1 + n2 + n3) ≤ y2 + 903 * hUnit + d ∧ y2 + 897 * hUnit ≤ hUnit * (2 * (q1 + q2 + q3 + k) + 1) + hTrend * (n1 + n2 + n3) + d
  rw [hUnit_def] at r1 r2 r3 sum ⊢
  --> r1 : q1 = k * (b1 / 2 / 68);  r2 : q2 = k * (b2 / 2 / 68);  r3 : q3 = k * (b3 / 2 / 68)
  --> sum : ↑(n1 + n2 + n3) = ↑n1 + ↑n2 + ↑n3 ∧ ↑y2 + 900 * ↑68 = … ∧ …
  --> ⊢ … ∨ k = 1 ∧ … ∧ d ≤ 32 * hReach ∧ 68 * (2 * (q1 + q2 + q3 + k) + 1) + hTrend * (n1 + n2 + n3) ≤ y2 + 903 * 68 + d ∧ y2 + 897 * 68 ≤ 68 * (2 * (q1 + q2 + q3 + k) + 1) + hTrend * (n1 + n2 + n3) + d
  rw [hTrend_def] at sum ⊢
  --> sum : ↑(n1 + n2 + n3) = ↑n1 + ↑n2 + ↑n3 ∧ ↑y2 + 900 * ↑68 = ↑(b1 + 7456 * n1 + b2 + 7456 * n2 + b3 + 7456 * n3) + d2 ∧ …
  --> ⊢ … ∨ k = 1 ∧ … ∧ d ≤ 32 * hReach ∧ 68 * (2 * (q1 + q2 + q3 + k) + 1) + 7456 * (n1 + n2 + n3) ≤ y2 + 903 * 68 + d ∧ y2 + 897 * 68 ≤ 68 * (2 * (q1 + q2 + q3 + k) + 1) + 7456 * (n1 + n2 + n3) + d
  rw [Nat.div_div_eq_div_mul] at r1 r2 r3
  --> r1 : q1 = k * (b1 / (2 * 68));  r2 : q2 = k * (b2 / (2 * 68));  r3 : q3 = k * (b3 / (2 * 68))
  clear * - r1 r2 r3 sum safe padL padR near
  obtain ⟨rfl, _⟩ | ⟨rfl, _⟩ := safe <;> [left; right] <;> and_intros <;> omega

end CP.Half

end

section -- Gen.Lower.Fast_Flip


/-! Making a move on the bitboards (src/walk/board.txt). -/

namespace Fast
open Problem Finset Numerics CP CP.Local CP.Moves CP.Board

variable {A : Finset Site} {L R c g z : ℕ}

def move (A : Finset Site) (z : ℕ) : ℕ := chi A (cell z) * 256 + z

theorem move_parts (A : Finset Site) (hz : z < 256) :
    move A z < 512 ∧ move A z % 256 = z ∧ move A z % 16 = z % 16 ∧ move A z / 256 = chi A (cell z) := by
  have := chi_lt A (cell z)
  --> this : chi A (cell z) < 2
  rw [move]
  --> ⊢ chi A (cell z) * 256 + z < 512 ∧ (chi A (cell z) * 256 + z) % 256 = z ∧ (chi A (cell z) * 256 + z) % 16 = z % 16 ∧ (chi A (cell z) * 256 + z) / 256 = chi A (cell z)
  omega

def iso (g : ℕ) (v p : Site) : Site := (if g = 0 then p else (-p.2, p.1)) + v

theorem iso_injective (g : ℕ) (v : Site) : (iso g v).Injective := fun p q e => by
  --> ⊢ p = q
  simp only [iso, add_left_inj] at e
  --> e : (if g = 0 then p else (-p.2, p.1)) = if g = 0 then q else (-q.2, q.1)
  grind

theorem Isotropic.image {α : Type} {f : Finset Site → α} (h : Isotropic f) (g : ℕ) (v : Site) : f (A.image (iso g v)) = f A := by
  refine (congrArg f image_image).symm.trans ((h.shift _ v).trans ?_)
  --> ⊢ f (Finset.image (fun p => if g = 0 then p else (-p.2, p.1)) A) = f A
  split_ifs
  --> h✝ : g = 0  ⊢ f (Finset.image (fun p => p) A) = f A
  exacts [congrArg f image_id, h.rotate A]

theorem isotropic_ext : Isotropic ext := ⟨invariant_ext.shift, fun A => by
  --> ⊢ CP.ext (image (fun p => (-p.2, p.1)) A) = CP.ext A
  rw [← invariant_ext.swap A, ← invariant_ext.flip (A.image Prod.swap), image_image]
  --> ⊢ CP.ext (image (fun p => (-p.2, p.1)) A) = CP.ext (image ((fun p => (-p.1, p.2)) ∘ Prod.swap) A)
  rfl⟩

def Shown (A : Finset Site) (L R : ℕ) : Prop := ∃ g v, On 7 (A.image (iso g v)) L R

theorem on_image (g : ℕ) (v : Site) (h : ∀ p ∈ A, -7 < (iso g v p).1 ∧ (iso g v p).1 < 7 ∧ 0 ≤ (iso g v p).2 ∧ (iso g v p).2 < 8) :
    On 7 (A.image (iso g v)) (∑ p ∈ A, bit 0 (iso g v p)) (∑ p ∈ A, bit 1 (iso g v p)) :=
  ⟨forall_mem_image.2 h, (sum_image (iso_injective g v).injOn).symm, (sum_image (iso_injective g v).injOn).symm⟩

theorem fBit_eq (h : 16 ≤ z ∧ z < 224 ∧ z % 16 < 9) (s : ℕ) : fBit s z = bit s (cell z) := by
  by_cases s0 : s = 0
  --> s0 : s = 0
  all_goals
    simp only [fBit_def, bit, cell, s0, reduceIte]
    exact ite_congr (propext (by omega)) (fun _ => congrArg _ (by omega)) fun _ => rfl

theorem fTop_eq (h : c < 2 ^ 64) : fTop c = ∑ i ∈ range 7, 2 ^ (8 * i + 7) * (c / 2 ^ (8 * i + 7) % 2) := by
  have (m M) (e : M = m * 2) : wsub c (c % m) % M = m * (c / m % 2) := by
    rw [e, wsub_low h, Nat.mul_mod_mul_left]
  simp (disch := rfl) only [fTop_def, this, sum_range_succ, sum_range_zero, Nat.reduceMul, Nat.reduceAdd, Nat.reducePow, zero_add]
  obtain ⟨f, e⟩ : ∃ f : ℕ → ℕ, ∀ m, c / m = f m := ⟨_, fun _ => rfl⟩
  simp (disch := omega) only [e, wadd_of_lt]

theorem fOff_birth (b : On 7 A L R) (hz : z < 256) (off : fOff (move A z) L R ≠ 0) : cell z ∉ A := fun m => off <| by
  --> ⊢ fOff (move A z) L R = 0
  have := b.box _ m
  --> this : -7 < (cell z).1 ∧ (cell z).1 < 7 ∧ 0 ≤ (cell z).2 ∧ (cell z).2 < 8
  simp only [cell] at this
  --> this : -7 < ↑(z / 16) - 7 ∧ ↑(z / 16) - 7 < 7 ∧ 0 ≤ ↑(z % 16) - 1 ∧ ↑(z % 16) - 1 < 8
  rw [fOff_def, (move_parts A hz).2.1, fLimit_def, if_neg (c := _ ∨ _) (by omega), if_neg (c := _ = 0) (by omega)]
  --> ⊢ (if 9223372036854775808 ≤ fTop L + fTop R then 1 else 0) = 0
  refine if_neg (not_le.2 ?_)
  --> ⊢ fTop L + fTop R < 9223372036854775808
  have le {c} (h : c < 2 ^ 64) := (fTop_eq h).trans_le (sum_le_sum fun _ _ => mul_le_of_le_one_right' (Nat.le_of_lt_succ (Nat.mod_lt _ two_pos)))
  --> le : ∀ {c : ℕ}, c < 2 ^ 64 → fTop c ≤ ∑ i ∈ range 7, 2 ^ (8 * i + 7)
  exact (add_le_add (le b.wide.lt.1) (le b.wide.lt.2)).trans_lt (by decide)

theorem fOff_zero (b : On 7 A L R) (hz : z < 256) (off : fOff (move A z) L R = 0) :
    (16 ≤ z ∧ z < 224 ∧ z % 16 < 9) ∧ ∀ p ∈ A, z % 16 = 0 → p.2 ≠ 7 := by
  simp only [fOff_def, move_parts A hz, ite_eq_right_iff, one_ne_zero, imp_false, fLimit_def] at off
  --> off : ¬(if 8 < z % 16 ∨ z < 16 ∨ 224 ≤ z then 0 else if z % 16 = 0 then 1 else 9223372036854775808) ≤ fTop L + fTop R
  refine ⟨by split_ifs at off <;> omega, fun p m z0 p7 => ?_⟩
  --> p : Site;  m : p ∈ A;  z0 : z % 16 = 0;  p7 : p.2 = 7  ⊢ False
  replace off : fTop L = 0 ∧ fTop R = 0 := by split_ifs at off <;> omega
  simp only [fTop_eq b.wide.lt.1, fTop_eq b.wide.lt.2, sum_eq_zero_iff, ← forall_and, mul_eq_zero, (Nat.two_pow_pos _).ne', false_or,
    digit_eq_chi (b.wide.testBit _).1, digit_eq_chi (b.wide.testBit _).2, chi_eq_zero] at off
  --> off : ∀ x ∈ range 7, (-(↑(8 * x + 7) / 8), ↑(8 * x + 7) % 8) ∉ A ∧ (↑(8 * x + 7) / 8, ↑(8 * x + 7) % 8) ∉ A
  have := b.box p m
  --> this : -7 < p.1 ∧ p.1 < 7 ∧ 0 ≤ p.2 ∧ p.2 < 8
  obtain ⟨l, r⟩ := off p.1.natAbs (mem_range.2 (by omega))
  --> l : (-(↑(8 * p.1.natAbs + 7) / 8), ↑(8 * p.1.natAbs + 7) % 8) ∉ A
  --> r : (↑(8 * p.1.natAbs + 7) / 8, ↑(8 * p.1.natAbs + 7) % 8) ∉ A
  obtain c | c := le_total p.1 0
  --> c : p.1 ≤ 0
  exacts [l ((mem_congr (by omega)).1 m), r ((mem_congr (by omega)).1 m)]

theorem fFlip_shown (b : On 7 A L R) (hz : z < 256) (off : fOff (move A z) L R = 0) :
    Shown (toggle A (cell z)) (fFlip 0 (move A z) (fUp (move A z % 16)) L) (fFlip 1 (move A z) (fUp (move A z % 16)) R) := by
  obtain ⟨inside, top⟩ := fOff_zero b hz off
  --> inside : 16 ≤ z ∧ z < 224 ∧ z % 16 < 9;  top : ∀ p ∈ A, z % 16 = 0 → p.2 ≠ 7
  let v : Site := (0, (1 - z % 16 : ℕ))
  have o := on_image (A := toggle A (cell z)) 0 v fun p m => by
    --> p : Site;  m : p ∈ toggle A (cell z)
    --> ⊢ -7 < (iso 0 v p).1 ∧ (iso 0 v p).1 < 7 ∧ 0 ≤ (iso 0 v p).2 ∧ (iso 0 v p).2 < 8
    simp only [iso, v, if_true, Prod.fst_add, Prod.snd_add]
    --> ⊢ -7 < p.1 + 0 ∧ p.1 + 0 < 7 ∧ 0 ≤ p.2 + ↑(1 - z % 16) ∧ p.2 + ↑(1 - z % 16) < 8
    obtain rfl | m : p = cell z ∨ p ∈ A := by clear * - m; grind [toggle]
    --> ⊢ -7 < (cell z).1 + 0 ∧ (cell z).1 + 0 < 7 ∧ 0 ≤ (cell z).2 + ↑(1 - z % 16) ∧ (cell z).2 + ↑(1 - z % 16) < 8
    · simp only [cell]
      --> ⊢ -7 < ↑(z / 16) - 7 + 0 ∧ ↑(z / 16) - 7 + 0 < 7 ∧ 0 ≤ ↑(z % 16) - 1 + ↑(1 - z % 16) ∧ ↑(z % 16) - 1 + ↑(1 - z % 16) < 8
      omega
    · have := And.intro (b.box p m) (top p m)
      --> this : (-7 < p.1 ∧ p.1 < 7 ∧ 0 ≤ p.2 ∧ p.2 < 8) ∧ (z % 16 = 0 → p.2 ≠ 7)
      omega
  --> o : On 7 (image (iso 0 v) (toggle A (cell z))) (∑ p ∈ toggle A (cell z), bit 0 (iso 0 v p)) (∑ p ∈ toggle A (cell z), bit 1 (iso 0 v p))
  suffices ∀ s < 2, ∀ x < 2 ^ 64, x = ∑ p ∈ A, bit s p → ∀ S < 2 ^ 64, S = ∑ p ∈ toggle A (cell z), bit s (iso 0 v p) →
      fFlip s (move A z) (fUp (move A z % 16)) x = S from
    ⟨0, v, o.box, this 0 two_pos L b.wide.lt.1 b.left _ o.wide.lt.1 rfl ▸ o.left,
      this 1 one_lt_two R b.wide.lt.2 b.right _ o.wide.lt.2 rfl ▸ o.right⟩
  --> ⊢ ∀ s < 2, ∀ x < 2 ^ 64, x = ∑ p ∈ A, bit s p → ∀ S < 2 ^ 64, S = ∑ p ∈ toggle A (cell z), bit s (iso 0 v p) → fFlip s (move A z) (fUp (move A z % 16)) x = S
  intro s hs x lt ex S ltS eS
  --> s : ℕ;  hs : s < 2;  x : ℕ;  lt : x < 2 ^ 64;  ex : x = ∑ p ∈ A, bit s p;  S : ℕ;  ltS : S < 2 ^ 64
  --> eS : S = ∑ p ∈ toggle A (cell z), bit s (iso 0 v p)
  have old : ∑ p ∈ A, bit s (iso 0 v p) = x * fUp (z % 16) := by
    rw [ex, sum_mul, fUp_def]
    --> ⊢ ∑ p ∈ A, bit s (iso 0 v p) = ∑ i ∈ A, bit s i * if z % 16 = 0 then 2 else 1
    refine sum_congr rfl fun p m => ?_
    --> p : Site;  m : p ∈ A  ⊢ bit s (iso 0 v p) = bit s p * if z % 16 = 0 then 2 else 1
    split_ifs with c
    --> c : z % 16 = 0  ⊢ bit s (iso 0 v p) = bit s p * 2
    · simp [bit, iso, v, c, Int.toNat_add (b.box p m).2.2.1, ← add_assoc, pow_succ]
    --> c : ¬z % 16 = 0  ⊢ bit s (iso 0 v p) = bit s p * 1
    · simp [bit, iso, v, show 1 - z % 16 = 0 by omega]
  have new : bit s (iso 0 v (cell z)) = fBit s z := by
    rw [fBit_eq inside, bit, show (iso 0 v (cell z)).1 = (cell z).1 from add_zero _,
      show (iso 0 v (cell z)).2.toNat = (cell z).2.toNat by simp only [iso, v, cell, if_true, Prod.snd_add]; omega, bit]
  have small : fBit s z < 2 ^ 64 := by
    simp only [fBit_def]
    --> ⊢ (if (7 ≤ if s = 0 then 14 - z / 16 else z / 16) ∧ (if s = 0 then 14 - z / 16 else z / 16) < 14 ∧ z % 16 < 9 then 2 ^ (8 * ((if s = 0 then 14 - z / 16 else z / 16) - 7) + (z % 16 - 1)) else 0) < 2 ^ 64
    split_ifs <;> first | omega | exact Nat.pow_lt_pow_right one_lt_two (by omega)
  obtain ⟨m512, -, m16, -⟩ := move_parts A hz
  --> m512 : move A z < 512;  m16 : move A z % 16 = z % 16
  rw [fFlip_def, m16, wmul_eq lt (by rw [fUp_def]; split_ifs <;> omega), wadd_of_lt (a := _ % 512) (by omega), fDeltas_def,
    show (move A z % 512 + 512 * s) / 512 = s by omega, show (move A z % 512 + 512 * s) % 512 = move A z by omega, fDelta_def, move]
  --> ⊢ wadd (x * fUp (z % 16) % 2 ^ 64) (if chi A (cell z) * 256 + z < 256 then fBit s (chi A (cell z) * 256 + z) else wsub 0 (fBit s (chi A (cell z) * 256 + z - 256))) = S
  rw [toggle] at eS
  --> eS : S = ∑ p ∈ if cell z ∈ A then A.erase (cell z) else insert (cell z) A, bit s (iso 0 v p)
  clear o ex off m512 m16
  split_ifs at eS with m
  --> m : cell z ∈ A;  eS : S = ∑ x ∈ A.erase (cell z), bit s (iso 0 v x)
  · rw [← sum_erase_add _ _ m, ← eS, new] at old
    --> old : S + fBit s z = x * fUp (z % 16)
    rw [chi_one m, if_neg (by omega), one_mul, Nat.add_sub_cancel_left, wsub_eq, wadd_eq] <;> omega
  --> m : cell z ∉ A;  eS : S = ∑ x ∈ insert (cell z) A, bit s (iso 0 v x)
  · rw [sum_insert m, old, new] at eS
    --> eS : S = fBit s z + x * fUp (z % 16)
    rw [chi_zero m, zero_mul, zero_add, if_pos hz, wadd_eq] <;> omega

theorem wsMember_eq (b : On 8 A L R) (z c : ℕ) : wsMember L R z c = chi (insert (cell z) A) (cell c) := by
  simp only [wsMember_def, wsPower_def, digit_eq_chi (b.testBit _).1, digit_eq_chi (b.testBit _).2]
  --> ⊢ (if c = z then 1 else if c % 16 = 0 ∨ 8 < c % 16 ∨ 240 ≤ c then 0 else if c < 128 then chi A (-(↑(8 * (7 - c / 16) + (c % 16 - 1)) / 8), ↑(8 * (7 - c / 16) + (c % 16 - 1)) % 8) else chi A (↑(8 * (c / 16 - 7) + (c % 16 - 1)) / 8, ↑(8 * (c / 16 - 7) + (c % 16 - 1)) % 8)) = chi (insert (cell z) A) (cell c)
  obtain rfl | ne := eq_or_ne c z
  --> ⊢ (if c = c then 1 else …) = chi (insert (cell c) A) (cell c)
  · simp [chi]
  --> ne : c ≠ z
  rw [if_neg ne, show chi (insert (cell z) A) (cell c) = chi A (cell c) by simp [chi, cell_injective.ne ne], cell]
  --> ⊢ (if c % 16 = 0 ∨ 8 < c % 16 ∨ 240 ≤ c then 0 else …) = chi A (↑(c / 16) - 7, ↑(c % 16) - 1)
  split_ifs
  --> h✝ : c % 16 = 0 ∨ 8 < c % 16 ∨ 240 ≤ c  ⊢ 0 = chi A (↑(c / 16) - 7, ↑(c % 16) - 1)
  · exact (chi_zero fun m => by have := b.box _ m; omega).symm
  --> h✝¹ : ¬(c % 16 = 0 ∨ 8 < c % 16 ∨ 240 ≤ c);  h✝ : c < 128
  --> ⊢ chi A (-(↑(8 * (7 - c / 16) + (c % 16 - 1)) / 8), ↑(8 * (7 - c / 16) + (c % 16 - 1)) % 8) = chi A (↑(c / 16) - 7, ↑(c % 16) - 1)
  all_goals exact congrArg _ (Prod.ext (by omega) (by omega))

theorem fMap_eq (g : ℕ) : ∃ v, ∀ c, fMap g c ≠ 0 →
    cell (fMap g c) = iso (g % 2) v (cell c) ∧ (16 ≤ fMap g c ∧ fMap g c < 224 ∧ fMap g c % 16 < 9) ∧ fMap g c % 16 ≠ 0 := by
  refine ⟨if g % 2 = 0 then (g / 64 - 16, g / 2 % 32 - 16) else (g / 64 - 9, g / 2 % 32 - 10), fun c => ?_⟩
  --> c : ℕ
  --> ⊢ fMap g c ≠ 0 → cell (fMap g c) = iso (g % 2) (if g % 2 = 0 then (↑g / 64 - 16, ↑g / 2 % 32 - 16) else (↑g / 64 - 9, ↑g / 2 % 32 - 10)) (cell c) ∧ …
  rw [fMap_def]
  extract_lets x y
  --> x y : ℕ  ⊢ (long)
  intro ne
  --> ne : (if 16 < x ∧ x < 30 ∧ 16 < y ∧ y < 25 then 16 * (x - 16) + (y - 16) else 0) ≠ 0  ⊢ (long)
  have ok := (ite_ne_right_iff.1 ne).1
  --> ok : 16 < x ∧ x < 30 ∧ 16 < y ∧ y < 25  ⊢ (long)
  have e : (16 * (x - 16) + (y - 16)) / 16 = x - 16 ∧ (16 * (x - 16) + (y - 16)) % 16 = y - 16 := by clear_value x y; omega
  rw [if_pos ok, cell, e.1, e.2]
  --> ⊢ (↑(x - 16) - 7, ↑(y - 16) - 1) = … ∧ (16 ≤ 16 * (x - 16) + (y - 16) ∧ 16 * (x - 16) + (y - 16) < 224 ∧ y - 16 < 9) ∧ y - 16 ≠ 0
  clear ne e
  refine ⟨?_, by clear_value x y; /-> ⊢ (16 ≤ 16 * (x - 16) + (y - 16) ∧ 16 * (x - 16) + (y - 16) < 224 ∧ y - 16 < 9) ∧ y - 16 ≠ 0 -/ omega⟩
  --> ⊢ (↑(x - 16) - 7, ↑(y - 16) - 1) = iso (g % 2) (if g % 2 = 0 then (↑g / 64 - 16, ↑g / 2 % 32 - 16) else (↑g / 64 - 9, ↑g / 2 % 32 - 10)) (cell c)
  by_cases g0 : g % 2 = 0 <;> simp only [x, y, iso, cell, g0, reduceIte, Prod.mk_add_mk, Prod.mk.injEq] at ok ⊢ <;> omega

theorem fImage_shown (b : On 7 A L R) (hz : z < 256) (ok : fImage 2 g z L R = 0) :
    Shown (insert (cell z) A) (fImage 0 g z L R) (fImage 1 g z L R) := by
  obtain ⟨v, hv⟩ := fMap_eq g
  --> v : Site
  --> hv : ∀ (c : ℕ), fMap g c ≠ 0 → cell (fMap g c) = iso (g % 2) v (cell c) ∧ (16 ≤ fMap g c ∧ fMap g c < 224 ∧ fMap g c % 16 < 9) ∧ fMap g c % 16 ≠ 0
  have cells := (forall_mem_insert (cell z) A _).2 ⟨⟨z, mem_range.2 hz, rfl⟩, b.box.cells⟩
  --> cells : ∀ x ∈ insert (cell z) A, ∃ z ∈ range 256, cell z = x
  simp only [fImage_def, wsMember_eq b.wide, chi_eq_zero, ite_not, lt_irrefl, two_pos, one_lt_two, if_false, if_true,
    sum_eq_zero_iff, ite_eq_right_iff] at ok ⊢
  --> ok : ∀ i ∈ range 256, cell i ∈ insert (cell z) A → 1 - fMap g i = 0
  --> ⊢ Shown (insert (cell z) A) (∑ x ∈ range 256, if cell x ∈ insert (cell z) A then fBit 0 (fMap g x) else 0) (∑ x ∈ range 256, if cell x ∈ insert (cell z) A then fBit 1 (fMap g x) else 0)
  generalize insert (cell z) A = B at *
  --> B : Finset Site;  cells : ∀ x ∈ B, ∃ z ∈ range 256, cell z = x
  --> ok : ∀ i ∈ range 256, cell i ∈ B → 1 - fMap g i = 0
  --> ⊢ Shown B (∑ x ∈ range 256, if cell x ∈ B then fBit 0 (fMap g x) else 0) (∑ x ∈ range 256, if cell x ∈ B then fBit 1 (fMap g x) else 0)
  replace hv (c hc m) := hv c (by have := ok c hc m; /-> c : ℕ;  hc : c ∈ range 256;  m : cell c ∈ B;  this : 1 - fMap g c = 0  ⊢ fMap g c ≠ 0 -/ omega)
  --> hv : ∀ c ∈ range 256, cell c ∈ B → …
  have e (s) : ∑ c ∈ range 256, (if cell c ∈ B then fBit s (fMap g c) else 0) = ∑ p ∈ B, bit s (iso (g % 2) v p) := by
    rw [sum_cells cells]
    --> ⊢ … = ∑ z ∈ range 256, if cell z ∈ B then bit s (iso (g % 2) v (cell z)) else 0
    exact sum_congr rfl fun c hc => ite_congr rfl (fun m => by rw [fBit_eq (hv c hc m).2.1, (hv c hc m).1]) fun _ => rfl
  rw [e, e]
  --> ⊢ Shown B (∑ p ∈ B, bit 0 (iso (g % 2) v p)) (∑ p ∈ B, bit 1 (iso (g % 2) v p))
  refine ⟨_, v, on_image _ v fun p m => ?_⟩
  --> p : Site;  m : p ∈ B
  --> ⊢ -7 < (iso (g % 2) v p).1 ∧ (iso (g % 2) v p).1 < 7 ∧ 0 ≤ (iso (g % 2) v p).2 ∧ (iso (g % 2) v p).2 < 8
  obtain ⟨c, hc, rfl⟩ := cells p m
  --> c : ℕ;  hc : c ∈ range 256;  m : cell c ∈ B
  --> ⊢ -7 < (iso (g % 2) v (cell c)).1 ∧ (iso (g % 2) v (cell c)).1 < 7 ∧ 0 ≤ (iso (g % 2) v (cell c)).2 ∧ (iso (g % 2) v (cell c)).2 < 8
  obtain ⟨eq, ok⟩ := hv c hc m
  --> eq : cell (fMap g c) = iso (g % 2) v (cell c)
  --> ok : (16 ≤ fMap g c ∧ fMap g c < 224 ∧ fMap g c % 16 < 9) ∧ fMap g c % 16 ≠ 0
  rw [← eq, cell]
  --> ⊢ -7 < (↑(fMap g c / 16) - 7, ↑(fMap g c % 16) - 1).1 ∧ (↑(fMap g c / 16) - 7, ↑(fMap g c % 16) - 1).1 < 7 ∧ 0 ≤ (↑(fMap g c / 16) - 7, ↑(fMap g c % 16) - 1).2 ∧ (↑(fMap g c / 16) - 7, ↑(fMap g c % 16) - 1).2 < 8
  omega

end Fast

end

section -- Fast.Pays


/-! Programs that return a token.  A multiple of 1024 ends the walk and pays its top bits.
Any other token `t` is handed to the caller, who can redeem it for `c` if `Q t c`. -/

namespace CP
open Chance Finset

/-- `P q` holds for a price that is `m` on average over `q < N`. -/
def Pool (N : ℕ) (P : ℕ → ℝ → Prop) (m : ℝ) : Prop := ∃ e : ℕ → ℝ, ∑ q ∈ range N, e q ≤ N * m ∧ ∀ q < N, P q (e q)

noncomputable def mean (f : ℕ → ℝ) (lo hi : ℕ) : ℝ := (∑ t ∈ Ico lo hi, f t) / (hi - lo : ℕ)

theorem mul_mean (f : ℕ → ℝ) (lo hi : ℕ) : (hi - lo : ℕ) * mean f lo hi = ∑ t ∈ Ico lo hi, f t :=
  mul_div_cancel_of_imp' fun h => by rw [sum_Ico_eq_sum_range, Nat.cast_eq_zero.1 h, sum_range_zero]

theorem mean_nonneg {f : ℕ → ℝ} (h : ∀ t, 0 ≤ f t) (lo hi : ℕ) : 0 ≤ mean f lo hi :=
  div_nonneg (sum_nonneg fun t _ => h t) (Nat.cast_nonneg _)

theorem mean_const {f : ℕ → ℝ} {lo hi : ℕ} {c : ℝ} (lt : lo < hi) (h : ∀ t < hi, f t = c) : mean f lo hi = c := by
  rw [mean, sum_eq_card_nsmul fun t ht => h t (mem_Ico.1 ht).2, Nat.card_Ico, nsmul_eq_mul,
    mul_div_cancel_left₀ _ (Nat.cast_ne_zero.2 (Nat.sub_ne_zero_of_lt lt))]

theorem sum_mean (f : ℕ → ℝ) (lo w n : ℕ) :
    w * ∑ i ∈ range n, mean f (lo + i * w) (lo + (i + 1) * w) = ∑ t ∈ Ico lo (lo + n * w), f t := by
  induction n with
  --> ⊢ ↑w * ∑ i ∈ range 0, mean f (lo + i * w) (lo + (i + 1) * w) = ∑ t ∈ Ico lo (lo + 0 * w), f t
  | zero => simp
  | succ n ih =>
    --> ih : ↑w * ∑ i ∈ range n, mean f (lo + i * w) (lo + (i + 1) * w) = ∑ t ∈ Ico lo (lo + n * w), f t
    --> ⊢ ↑w * ∑ i ∈ range (n + 1), mean f (lo + i * w) (lo + (i + 1) * w) = ∑ t ∈ Ico lo (lo + (n + 1) * w), f t
    rw [sum_range_succ, mul_add, ih, add_one_mul, ← sum_Ico_consecutive f (n := lo + n * w) (k := lo + (n * w + w)) (by omega) (by omega),
      ← mul_mean f (lo + n * w), ← add_assoc, Nat.add_sub_cancel_left]

theorem sum_Ico_ite (f g : ℕ → ℝ) (a b c : ℕ) :
    ∑ t ∈ Ico a b, (if t < c then f t else g t) = ∑ t ∈ Ico a (min b c), f t + ∑ t ∈ Ico (max a c) b, g t := by
  simp only [sum_ite, not_lt, Ico_filter_lt, Ico_filter_le]

namespace Pool

variable {N n lo hi : ℕ} {P P' : ℕ → ℝ → Prop} {R : ℕ → ℕ → ℝ → Prop} {m y : ℝ}

theorem const (h : ∀ q, P q m) : Pool N P m := ⟨fun _ => m, by simp, fun q _ => h q⟩

theorem imp (h : Pool N P m) (hP : ∀ q c, P q c → P' q c) : Pool N P' m :=
  Exists.imp (fun _ h => ⟨h.1, fun q hq => hP q _ (h.2 q hq)⟩) h

theorem mean {f : ℕ → ℝ} (h : ∀ r, lo + r < hi → P r (y * f (lo + r))) : Pool (hi - lo) P (y * mean f lo hi) :=
  ⟨_, by rw [mul_left_comm, mul_mean, mul_sum, sum_Ico_eq_sum_range], fun r hr => h r (by omega)⟩

theorem both (h : Pool n (fun r => Pool N (R r)) m) :
    ∃ f : ℕ → ℕ → ℝ, ∑ r ∈ range n, ∑ q ∈ range N, f r q ≤ N * n * m ∧ ∀ r < n, ∀ q < N, R r q (f r q) := by
  obtain ⟨e, fair, h⟩ := h
  --> e : ℕ → ℝ;  fair : ∑ q ∈ range n, e q ≤ ↑n * m;  h : ∀ q < n, (fun r => Pool N (R r)) q (e q)
  choose! f le h using h
  --> f : ℕ → ℕ → ℝ;  le : ∀ q < n, ∑ q_1 ∈ range N, f q q_1 ≤ ↑N * e q
  --> h : ∀ q < n, ∀ q_1 < N, R q q_1 (f q q_1)
  exact ⟨f, by grw [sum_le_sum fun r hr => le r (mem_range.1 hr), ← mul_sum, fair, mul_assoc], h⟩

theorem digit (h : Pool n (fun r => Pool N (R r)) m) (hn : 0 < n) : Pool (N * n) (fun q => R (q % n) (q / n)) m :=
  let ⟨f, le, h⟩ := h.both
  ⟨fun q => f (q % n) (q / n), by rwa [sum_digits, Nat.cast_mul],
    fun _ hq => h _ (Nat.mod_lt _ hn) _ ((Nat.div_lt_iff_lt_mul hn).2 hq)⟩

theorem swap (h : Pool n (fun r => Pool N (R r)) m) (hn : 0 < n) : Pool N (fun q => Pool n (R · q)) m := by
  obtain ⟨f, le, h⟩ := h.both
  --> f : ℕ → ℕ → ℝ;  le : ∑ r ∈ range n, ∑ q ∈ range N, f r q ≤ ↑N * ↑n * m
  --> h : ∀ r < n, ∀ q < N, R r q (f r q)
  have n0 : (0 : ℝ) < n := Nat.cast_pos.2 hn
  exact ⟨fun q => (∑ r ∈ range n, f r q) / n, by rwa [← sum_div, sum_comm, div_le_iff₀ n0, mul_right_comm],
    fun q hq => ⟨(f · q), (mul_div_cancel₀ _ n0.ne').ge, fun r hr => h r hr q hq⟩⟩

end Pool

def Stops (t : ℕ) (c : ℝ) : Prop := t % 1024 = 0 ∧ (t / 68719476736 : ℕ) ≤ c

def Pays (S : Set ℕ) (Q : ℕ → ℝ → Prop) (X : Draw → ℕ) (m : ℝ) : Prop :=
  ∃ g : Draw → Option ℕ × ℝ, (∀ d, (g d).1.elim (Stops (X d) (g d).2) (X d = ·)) ∧
    Bet S m g fun x c => x.2 ≤ c ∧ x.1.elim (0 ≤ x.2) (Q · x.2)

namespace Pays

variable {S T : Set ℕ} {Q R : ℕ → ℝ → Prop} {X X' : Draw → ℕ} {m m' : ℝ} {i n t : ℕ}

theorem ret (h : Q t m) : Pays S Q (fun _ => t) m := ⟨fun _ => (some t, m), fun _ => rfl, .ret ⟨le_rfl, h⟩⟩

theorem of_est {Y : Draw → ℝ} (h : Est S Y m) (hX : ∀ d, Stops (X d) (Y d)) : Pays S Q X m :=
  let ⟨g, le, h⟩ := h
  ⟨fun d => (none, g d), fun d => ⟨(hX d).1, (hX d).2.trans (max_le_iff.1 (le d)).2⟩, h.map _ fun _ _ q => q.symm⟩

theorem stop (h : Stops t m) : Pays S Q (fun _ => t) m :=
  of_est (.const ((Nat.cast_nonneg _).trans h.2) fun _ => le_rfl) fun _ => h

theorem congr (h : Pays S Q X m) (e : ∀ d, X' d = X d) : Pays S Q X' m := funext e ▸ h

theorem zero (h : 0 ≤ m) (e : ∀ d, X d = 0) : Pays S Q X m := (stop ⟨rfl, by simpa⟩).congr e

theorem mono (h : Pays S Q X m) (hS : S ⊆ T) : Pays T Q X m := Exists.imp (fun _ h => ⟨h.1, h.2.mono hS le_rfl⟩) h

theorem le (h : Pays S Q X m) (hm : m ≤ m') : Pays S Q X m' := Exists.imp (fun _ h => ⟨h.1, h.2.le hm⟩) h

theorem part (h : Pays S Q X m) (hi : i ∈ T) : Pays T Q (fun d => X (part d i)) m :=
  h.elim fun _ h => ⟨_, fun _ => h.1 _, (h.2.part i).mono (Set.singleton_subset_iff.2 hi) le_rfl⟩

theorem randint {Y : ℕ → Draw → ℕ} (h : Pool n (fun r => Pays S Q (Y r)) m) (hn : 0 < n) (hi : i ∈ T) (hS : S ⊆ T \ {i}) :
    Pays T Q (fun d => Y (randint d i n) d) m := by
  obtain ⟨e, fair, h⟩ := h
  --> e : ℕ → ℝ;  fair : ∑ q ∈ range n, e q ≤ ↑n * m;  h : ∀ q < n, (fun r => Pays S Q (Y r)) q (e q)
  choose! g le h using h
  --> g : ℕ → Draw → Option ℕ × ℝ
  --> le : ∀ q < n, ∀ (d : Draw), (g q d).1.elim (Stops (Y q d) (g q d).2) fun x => Y q d = x
  --> h : ∀ q < n, Bet S (e q) (g q) fun x c => x.2 ≤ c ∧ x.1.elim (0 ≤ x.2) fun x_1 => Q x_1 x.2
  exact ⟨fun d => g (Chance.randint d i n) d, fun d => le _ (randint_lt d i hn) d,
    .randint i n (fun r d e => by rw [e]) e hi hn fair fun r hr => (h r hr).mono hS le_rfl⟩

/-- A program that looks at one random number, which may be from an empty range. -/
theorem draw {y : ℕ} (Y : ℕ → ℕ) (e : ℕ → ℝ) (empty : n = 0 → y = 0) (h : ∀ r, Pays ∅ Q (fun _ => Y r) (y * e r)) :
    Pays {i} Q (fun d => Y (Chance.randint d i n)) (y * mean e 0 n) := by
  obtain rfl | n0 := n.eq_zero_or_pos
  --> empty : 0 = 0 → y = 0  ⊢ Pays {i} Q (fun d => Y (Chance.randint d i 0)) (↑y * mean e 0 0)
  · exact (((h 0).le (by simp [empty])).mono (Set.empty_subset _)).congr fun d => by simp [Chance.randint]
  --> n0 : n > 0
  · exact randint (Y := fun r _ => Y r) (.mean (lo := 0) (hi := n) fun r _ => (zero_add r).symm ▸ h r) n0 rfl (Set.empty_subset _)

theorem bind (h : Pays S Q X m) (Y : ℕ → Draw → ℕ) (hS : S ⊆ T) (stop : ∀ t d, t % 1024 = 0 → Y t d = t)
    (hY : ∀ t c, Q t c → Pays (T \ S) R (Y t) c) : Pays T R (fun d => Y (X d) d) m := by
  obtain ⟨g, hg, h⟩ := h
  --> g : Draw → Option ℕ × ℝ;  hg : ∀ (d : Draw), (g d).1.elim (Stops (X d) (g d).2) fun x => X d = x
  --> h : Bet S m g fun x c => x.2 ≤ c ∧ x.1.elim (0 ≤ x.2) fun x_1 => Q x_1 x.2
  choose! f hf hY using hY
  --> f : ℕ → ℝ → Draw → Option ℕ × ℝ
  --> hf : ∀ (t : ℕ) (c : ℝ), Q t c → ∀ (d : Draw), (f t c d).1.elim (Stops (Y t d) (f t c d).2) fun x => Y t d = x
  --> hY : ∀ (t : ℕ) (c : ℝ), Q t c → Bet (T \ S) c (f t c) fun x c => x.2 ≤ c ∧ x.1.elim (0 ≤ x.2) fun x_1 => R x_1 x.2
  refine ⟨_, fun d => ?_, h.seq (fun x d => x.1.elim x (f · x.2 d)) hS ?_⟩
  --> d : Draw
  --> ⊢ ((g d).1.elim (g d) fun x => f x (g d).2 d).1.elim (Stops ((fun d => Y (X d) d) d) ((g d).1.elim (g d) fun x => f x (g d).2 d).2) fun x => (fun d => Y (X d) d) d = x
  · obtain ⟨c, -, q⟩ := h.always d
    --> c : ℝ;  q : (g d).1.elim (0 ≤ (g d).2) fun x => Q x (g d).2
    specialize hg d
    --> hg : (g d).1.elim (Stops (X d) (g d).2) fun x => X d = x
    generalize g d = x at *
    --> x : Option ℕ × ℝ;  hg : x.1.elim (Stops (X d) x.2) fun x => X d = x
    --> q : x.1.elim (0 ≤ x.2) fun x_1 => Q x_1 x.2
    --> ⊢ (x.1.elim x fun x_1 => f x_1 x.2 d).1.elim (Stops ((fun d => Y (X d) d) d) (x.1.elim x fun x_1 => f x_1 x.2 d).2) fun x => (fun d => Y (X d) d) d = x
    obtain ⟨_ | t, x⟩ := x
    --> x : ℝ;  hg : (none, x).1.elim (Stops (X d) (none, x).2) fun x => X d = x
    --> q : (none, x).1.elim (0 ≤ (none, x).2) fun x_1 => Q x_1 (none, x).2
    --> ⊢ ((none, x).1.elim (none, x) fun x_1 => f x_1 (none, x).2 d).1.elim (Stops ((fun d => Y (X d) d) d) ((none, x).1.elim (none, x) fun x_1 => f x_1 (none, x).2 d).2) fun x => (fun d => Y (X d) d) d = x
    · rwa [← stop _ d hg.1] at hg
    --> x : ℝ;  t : ℕ;  hg : (some t, x).1.elim (Stops (X d) (some t, x).2) fun x => X d = x
    --> q : (some t, x).1.elim (0 ≤ (some t, x).2) fun x_1 => Q x_1 (some t, x).2
    --> ⊢ ((some t, x).1.elim (some t, x) fun x_1 => f x_1 (some t, x).2 d).1.elim (Stops ((fun d => Y (X d) d) d) ((some t, x).1.elim (some t, x) fun x_1 => f x_1 (some t, x).2 d).2) fun x => (fun d => Y (X d) d) d = x
    · obtain rfl : X d = t := hg
      --> ⊢ ((some (X d), x).1.elim (some (X d), x) fun x_1 => f x_1 (some (X d), x).2 d).1.elim (Stops ((fun d => Y (X d) d) d) ((some (X d), x).1.elim (some (X d), x) fun x_1 => f x_1 (some (X d), x).2 d).2) fun x => (fun d => Y (X d) d) d = x
      exact hf _ x q d
  --> ⊢ ∀ (x : Option ℕ × ℝ) (c : ℝ), (x.2 ≤ c ∧ x.1.elim (0 ≤ x.2) fun x_1 => Q x_1 x.2) → Bet (T \ S) c (fun d => x.1.elim x fun x_1 => f x_1 x.2 d) fun x c => x.2 ≤ c ∧ x.1.elim (0 ≤ x.2) fun x_1 => R x_1 x.2
  · rintro ⟨_ | t, x⟩ c q
    --> x c : ℝ;  q : (none, x).2 ≤ c ∧ (none, x).1.elim (0 ≤ (none, x).2) fun x_1 => Q x_1 (none, x).2
    --> ⊢ Bet (T \ S) c (fun d => (none, x).1.elim (none, x) fun x_1 => f x_1 (none, x).2 d) …
    exacts [.ret q, (hY t x q.2).le q.1]

theorem imp (h : Pays S Q X m) (hQ : ∀ t c, Q t c → R t c) : Pays S R X m :=
  h.bind (fun t _ => t) subset_rfl (fun _ _ _ => rfl) fun t c q => ret (hQ t c q)

theorem est (h : Pays S Q X m) (hQ : ∀ t c, ¬Q t c) : Est S (fun d => (X d / 68719476736 : ℕ)) m := by
  obtain ⟨g, hg, h⟩ := h
  --> g : Draw → Option ℕ × ℝ;  hg : ∀ (d : Draw), (g d).1.elim (Stops (X d) (g d).2) fun x => X d = x
  --> h : Bet S m g fun x c => x.2 ≤ c ∧ x.1.elim (0 ≤ x.2) fun x_1 => Q x_1 x.2
  refine ⟨_, fun d => ?_, h.map (·.2) ?_⟩
  --> d : Draw  ⊢ max 0 ((fun d => ↑(X d / 68719476736)) d) ≤ (g d).2
  · obtain ⟨c, -, q⟩ := h.always d
    --> c : ℝ;  q : (g d).1.elim (0 ≤ (g d).2) fun x => Q x (g d).2
    specialize hg d
    --> hg : (g d).1.elim (Stops (X d) (g d).2) fun x => X d = x
    generalize g d = x at *
    --> x : Option ℕ × ℝ;  hg : x.1.elim (Stops (X d) x.2) fun x => X d = x
    --> q : x.1.elim (0 ≤ x.2) fun x_1 => Q x_1 x.2  ⊢ max 0 ((fun d => ↑(X d / 68719476736)) d) ≤ x.2
    obtain ⟨_ | t, x⟩ := x
    --> x : ℝ;  hg : (none, x).1.elim (Stops (X d) (none, x).2) fun x => X d = x
    --> q : (none, x).1.elim (0 ≤ (none, x).2) fun x_1 => Q x_1 (none, x).2
    --> ⊢ max 0 ((fun d => ↑(X d / 68719476736)) d) ≤ (none, x).2
    exacts [max_le q hg.2, (hQ _ _ q).elim]
  --> ⊢ ∀ (x : Option ℕ × ℝ) (c : ℝ), (x.2 ≤ c ∧ x.1.elim (0 ≤ x.2) fun x_1 => Q x_1 x.2) → 0 ≤ x.2 ∧ x.2 ≤ c
  · rintro ⟨_ | t, x⟩ c q
    --> x c : ℝ;  q : (none, x).2 ≤ c ∧ (none, x).1.elim (0 ≤ (none, x).2) fun x_1 => Q x_1 (none, x).2
    --> ⊢ 0 ≤ (none, x).2 ∧ (none, x).2 ≤ c
    exacts [q.symm, (hQ _ _ q.2).elim]

end Pays

theorem exists_hit {wt : ℕ → ℕ} {r K : ℕ} (h : r < ∑ k ∈ range K, wt k) : ∃ i, Hit wt i r :=
  (Nat.exists_not_and_succ_of_not_zero_of_exists (p := fun i => r < ∑ k ∈ range i, wt k) (by simp) ⟨K, h⟩).imp
    fun i h => ⟨not_lt.1 h.1, sum_range_succ wt i ▸ h.2⟩

/-- The intervals `[lo i, lo i + len i)` laid end to end, with each point `rate i` times. -/
def Joined (rate len lo : ℕ → ℕ) (f : ℕ → ℕ → ℝ) (K : ℕ) (e : ℕ → ℝ) : Prop := (∀ r, 0 ≤ e r) ∧
    (∀ i r, Hit (fun i => rate i * len i) i r → e r = f i (lo i + (r - ∑ k ∈ range i, rate k * len k) / rate i)) ∧
    ∑ r ∈ range (∑ i ∈ range K, rate i * len i), e r = ∑ i ∈ range K, rate i * ∑ t ∈ range (len i), f i (lo i + t)

theorem exists_joined (rate len lo : ℕ → ℕ) (f : ℕ → ℕ → ℝ) (h : ∀ i t, 0 ≤ f i t) (K : ℕ) : ∃ e, Joined rate len lo f K e := by
  obtain ⟨g, hg⟩ : ∃ g : ℕ → ℕ, ∀ i r, Hit (fun i => rate i * len i) i r → g r = i :=
    ⟨fun r => Classical.epsilon (Hit _ · r), fun i r h => (Classical.epsilon_spec (p := (Hit _ · r)) ⟨i, h⟩).unique h⟩
  refine ⟨fun r => f (g r) (lo (g r) + (r - ∑ k ∈ range (g r), rate k * len k) / rate (g r)), fun _ => h .., fun i r h => by rw [← hg i r h], ?_⟩
  --> ⊢ ∑ r ∈ range (∑ i ∈ range K, rate i * len i), (fun r => f (g r) (lo (g r) + (r - ∑ k ∈ range (g r), rate k * len k) / rate (g r))) r = ∑ i ∈ range K, ↑(rate i) * ∑ t ∈ range (len i), f i (lo i + t)
  induction K with
  --> ⊢ ∑ r ∈ range (∑ i ∈ range 0, rate i * len i), … = ∑ i ∈ range 0, …
  | zero => rfl
  | succ K ih =>
    --> ih : ∑ r ∈ range (∑ i ∈ range K, rate i * len i), (fun r => f (g r) (lo (g r) + (r - ∑ k ∈ range (g r), rate k * len k) / rate (g r))) r = ∑ i ∈ range K, ↑(rate i) * ∑ t ∈ range (len i), f i (lo i + t)
    --> ⊢ ∑ r ∈ range (∑ i ∈ range (K + 1), rate i * len i), … = ∑ i ∈ range (K + 1), …
    have := sum_digits (fun _ t => f K (lo K + t)) (rate K) (len K)
    --> this : ∑ r ∈ range (len K * rate K), f K (lo K + r / rate K) = ∑ i ∈ range (rate K), ∑ q ∈ range (len K), f K (lo K + q)
    rw [sum_const, card_range, nsmul_eq_mul, mul_comm] at this
    --> this : ∑ r ∈ range (rate K * len K), f K (lo K + r / rate K) = ↑(rate K) * ∑ q ∈ range (len K), f K (lo K + q)
    rw [sum_range_succ, sum_range_add, ih, sum_range_succ, ← this]
    --> ⊢ ∑ i ∈ range K, … + ∑ x ∈ range (rate K * len K), f (g (∑ x ∈ range K, rate x * len x + x)) (lo (g (∑ x ∈ range K, rate x * len x + x)) + (∑ x ∈ range K, rate x * len x + x - ∑ k ∈ range (g (∑ x ∈ range K, rate x * len x + x)), rate k * len k) / rate (g (∑ x ∈ range K, rate x * len x + x))) = ∑ x ∈ range K, ↑(rate x) * ∑ t ∈ range (len x), f x (lo x + t) + ∑ r ∈ range (rate K * len K), f K (lo K + r / rate K)
    refine congrArg _ (sum_congr rfl fun r hr => ?_)
    --> r : ℕ;  hr : r ∈ range (rate K * len K)
    --> ⊢ f (g (∑ x ∈ range K, rate x * len x + r)) (lo (g (∑ x ∈ range K, rate x * len x + r)) + (∑ x ∈ range K, rate x * len x + r - ∑ k ∈ range (g (∑ x ∈ range K, rate x * len x + r)), rate k * len k) / rate (g (∑ x ∈ range K, rate x * len x + r))) = f K (lo K + r / rate K)
    simp only [hg K (_ + r) ⟨Nat.le_add_right .., Nat.add_lt_add_left (mem_range.1 hr) _⟩, Nat.add_sub_cancel_left]

end CP

end

section -- Gen.Lower.Fast_Pick



/-! The law of a proposal (src/walk/board.txt). -/

namespace Fast
open Problem Finset Numerics CP CP.Local CP.Moves CP.Board

variable {A : Finset Site} {L R i j k m y z : ℕ} {c : ℕ → ℕ}

noncomputable def ahead (J : ℕ) (c : ℕ → ℕ) : ℕ → ℕ
  | 0 => J
  | j + 1 => ahead J c j + fPop (c j)

noncomputable def best (J : ℕ) (c : ℕ → ℕ) : ℕ → ℕ
  | 0 => 0
  | j + 1 => max (best J c j) (wsub (wadd (ahead J c j) (c j)) (261632 - 256 * j))

theorem ahead_mono (J : ℕ) (c : ℕ → ℕ) : Monotone (ahead J c) := monotone_nat_of_le_succ fun _ => Nat.le_add_right ..

theorem best_eq {J u : ℕ} (hc : ∀ j, c j < 256) (hj : j < 13) (lo : ahead J c j + 4096 * u = 258048) (hi : 262144 ≤ ahead J c (j + 1))
    (top : ahead J c 13 < 2 ^ 20) (hm : m ≤ 13) : letI K := 2 ^ 64 - 3584 - 4096 * u + 256 * j + c j
    best J c m ≤ K ∧ (j < m → best J c m = K) := by
  induction m with
  --> hm : 0 ≤ 13  ⊢ best J c 0 ≤ … ∧ (j < 0 → best J c 0 = …)
  | zero => exact ⟨Nat.zero_le _, nofun⟩
  | succ m ih =>
    --> ih : m ≤ 13 → best J c m ≤ 2 ^ 64 - 3584 - 4096 * u + 256 * j + c j ∧ (j < m → best J c m = 2 ^ 64 - 3584 - 4096 * u + 256 * j + c j)
    --> hm : m + 1 ≤ 13  ⊢ best J c (m + 1) ≤ … ∧ (j < m + 1 → best J c (m + 1) = …)
    have mono {a b} (h : a ≤ b) := ahead_mono J c h
    --> mono : ∀ {a b : ℕ}, a ≤ b → ahead J c a ≤ ahead J c b
    specialize ih (by omega)
    --> ih : best J c m ≤ 2 ^ 64 - 3584 - 4096 * u + 256 * j + c j ∧ (j < m → best J c m = 2 ^ 64 - 3584 - 4096 * u + 256 * j + c j)
    have := And.intro (hc j) (hc m)
    --> this : c j < 256 ∧ c m < 256
    have := mono (Nat.le_of_lt hm)
    --> this : ahead J c m ≤ ahead J c 13
    rw [best, wadd_of_lt (by omega), wsub_eq (by omega) (by omega)]
    --> ⊢ max (best J c m) ((ahead J c m + c m + 2 ^ 64 - (261632 - 256 * m)) % 2 ^ 64) ≤ … ∧ (j < m + 1 → max (best J c m) ((ahead J c m + c m + 2 ^ 64 - (261632 - 256 * m)) % 2 ^ 64) = …)
    obtain l | rfl | l := lt_trichotomy m j
    --> l : m < j
    on_goal 1 => have := mono l.le
    on_goal 3 => have := mono (a := j + 1) l
    --> this : ahead J c m ≤ ahead J c j
    all_goals omega

theorem fFind_best (hc : ∀ j, c j = if j < 6 then R / 256 ^ (6 - j) % 256 else L / 256 ^ (j - 6) % 256) :
    fFind i L R = best (4096 * (63 - i % 64)) c 13 := by
  rw [fFind_def, mul_comm _ 4096]
  have : 4096 * (63 - i % 64) < 262144 := by omega
  generalize 4096 * (63 - i % 64) = J at *
  --> J : ℕ;  this : J < 262144  ⊢ (long)
  simp only [best, ahead, hc, Nat.reduceLT, Nat.reduceSub, Nat.reduceMul, Nat.reducePow, if_true, if_false, Nat.zero_max,
    fun x => wadd_of_lt (a := J) (b := x % 256) (by omega)]

theorem key_parts (K : ℕ) : letI D := 18446744073709551615 - K
    fPoint K = 16 * (D / 256 % 16) + fNth (D / 4096 % 8 * 256 + K % 256) % 16 ∧ fX K = fPoint K / 16 ∧ fY K % 65536 = 2 ^ (15 - fPoint K % 16) := by
  simp only [fPoint_def, fX_def, fY_def, fLift_def]
  generalize fNth _ = y, (18446744073709551615 - K) / 256 = x
  --> y x : ℕ
  --> ⊢ 16 * (x % 16) + (65536 * (y % 16) + 2 ^ (15 - y % 16)) / 65536 = 16 * (x % 16) + y % 16 ∧ x % 16 = (16 * (x % 16) + (65536 * (y % 16) + 2 ^ (15 - y % 16)) / 65536) / 16 ∧ (65536 * (y % 16) + 2 ^ (15 - y % 16)) % 65536 = 2 ^ (15 - (16 * (x % 16) + (65536 * (y % 16) + 2 ^ (15 - y % 16)) / 65536) % 16)
  have : 2 ^ (15 - y % 16) < 65536 := Nat.pow_lt_pow_right (n := 16) one_lt_two (by omega)
  rw [Nat.mul_add_div this.pos, Nat.div_eq_of_lt this, add_zero, Nat.mul_add_mod, Nat.mul_add_mod, Nat.mod_mod, Nat.mod_eq_of_lt this]
  --> ⊢ 16 * (x % 16) + y % 16 = 16 * (x % 16) + y % 16 ∧ x % 16 = (16 * (x % 16) + y % 16) / 16 ∧ 2 ^ (15 - y % 16) = 2 ^ (15 - y % 16)
  omega

theorem decode_key {K C u : ℕ} (e : K = 2 ^ 64 - 3584 - 4096 * u + 256 * j + C) (hC : C < 256) (hj : j < 13) (hy : y < 8) (hu : u ≤ y)
    (nth : fNth (4096 * u / 16 + C) = y + 1) : fPoint K = (13 - j) * 16 + (y + 1) := by
  rw [(key_parts K).1]
  --> ⊢ 16 * ((18446744073709551615 - K) / 256 % 16) + fNth ((18446744073709551615 - K) / 4096 % 8 * 256 + K % 256) % 16 = (13 - j) * 16 + (y + 1)
  generalize hD : 18446744073709551615 - K = D
  --> D : ℕ;  hD : 18446744073709551615 - K = D
  --> ⊢ 16 * (D / 256 % 16) + fNth (D / 4096 % 8 * 256 + K % 256) % 16 = (13 - j) * 16 + (y + 1)
  obtain ⟨a, b⟩ : D = 4096 * u + 256 * (13 - j) + (255 - C) ∧ K % 256 = C := by omega
  clear e hD
  rw [b, show D / 4096 % 8 * 256 = 4096 * u / 16 by omega, nth]
  --> ⊢ 16 * (D / 256 % 16) + (y + 1) % 16 = (13 - j) * 16 + (y + 1)
  omega

theorem fPop_eq (c : ℕ) : fPop c = 4096 * ∑ y ∈ range 8, c / 2 ^ y % 2 := by simp [fPop_def, sum_range_succ]

theorem fPoint_eq (h : Facts) (b : On 7 A L R) (lt : #A < 64) (hj : j < 13) (hy : y < 8) (m : ((6 - j, y) : Site) ∈ A) :
    ∃ i < #A, fPoint (fFind i L R) = (13 - j) * 16 + (y + 1) := by
  let c (j : ℕ) := column A (6 - j)
  let pop (j y : ℕ) := ∑ t ∈ range y, chi A (6 - j, t)
  have digit (j t) : c j / 2 ^ t % 2 = _ := digit_eq_chi (testBit_column b.wide.box)
  --> digit : ∀ (j t : ℕ), c j / 2 ^ t % 2 = chi A (6 - ↑j, ↑t)
  have e (J j) : ahead J c j = J + 4096 * ∑ x ∈ range j, pop x 8 := by
    induction j with
    --> hj : j < 13;  m : (6 - ↑j, ↑y) ∈ A  ⊢ ahead J c 0 = J + 4096 * ∑ x ∈ range 0, pop x 8
    | zero => rfl
    --> ih : ahead J c j = J + 4096 * ∑ x ∈ range j, pop x 8
    --> ⊢ ahead J c (j + 1) = J + 4096 * ∑ x ∈ range (j + 1), pop x 8
    | succ j ih => simp only [ahead, ih, fPop_eq, digit, sum_range_succ _ j, mul_add, add_assoc, pop]
  have all (j) : ∑ x ∈ range j, pop x 8 ≤ #A := by
    refine (sum_product' ..).ge.trans ((card_filter ..).ge.trans ?_)
    --> ⊢ #({i ∈ range j ×ˢ range 8 | (6 - ↑i.1, ↑i.2) ∈ A}) ≤ #A
    exact card_le_card_of_injOn (fun p => (6 - p.1, p.2)) (fun _ m => (mem_filter.1 m).2) fun _ _ _ _ => by simp [Prod.ext_iff]
  have more : pop j y < pop j 8 := sum_lt_sum_of_subset (range_mono hy.le) (mem_range.2 hy) notMem_range_self (chi_one m).ge (by simp)
  have few : pop j y ≤ y := by simpa using sum_le_card_nsmul (range y) _ 1 fun t _ => Nat.le_of_lt_succ (chi_lt A (6 - j, t))
  have nth := (h.fNth (c j) (column_lt ..) y hy).resolve_left (by simp [digit, chi_one m])
  --> nth : fNth (fPop (c j % 2 ^ y) / 16 + c j) = y + 1
  have low : fPop (c j % 2 ^ y) = 4096 * pop j y := by
    simp only [fPop_eq, pop, ← digit, ← Nat.toNat_testBit, Nat.testBit_mod_two_pow]
    --> ⊢ 4096 * ∑ x ∈ range 8, (decide (x < y) && (c j).testBit x).toNat = 4096 * ∑ x ∈ range y, ((c j).testBit x).toNat
    exact congrArg _ (sum_subset_zero_on_sdiff (range_mono hy.le) (by simp +contextual [-not_lt]) (by simp +contextual)).symm
  have le := all (j + 1)
  --> le : ∑ x ∈ range (j + 1), pop x 8 ≤ #A
  rw [sum_range_succ] at le
  --> le : ∑ x ∈ range j, pop x 8 + pop j 8 ≤ #A
  obtain ⟨i, hi⟩ : ∃ i, i = ∑ x ∈ range j, pop x 8 + pop j y := ⟨_, rfl⟩
  have key := (best_eq (J := 4096 * (63 - i % 64)) (c := c) (u := pop j y) (fun _ => column_lt ..) hj (by rw [e]; /-> ⊢ 4096 * (63 - i % 64) + 4096 * ∑ x ∈ range j, pop x 8 + 4096 * pop j y = 258048 -/ omega)
    (by rw [e, sum_range_succ]; omega) (by have := all 13; rw [e]; omega) le_rfl).2 hj
  --> key : best (4096 * (63 - i % 64)) c 13 = 2 ^ 64 - 3584 - 4096 * pop j y + 256 * j + c j
  refine ⟨i, by omega, ?_⟩
  --> ⊢ fPoint (fFind i L R) = (13 - j) * 16 + (y + 1)
  have byte (j) : c j = if j < 6 then R / 256 ^ (6 - j) % 256 else L / 256 ^ (j - 6) % 256 := by
    simp only [b.wide.byte, c]
    --> ⊢ column A (6 - ↑j) = if j < 6 then column A ↑(6 - j) else column A (-↑(j - 6))
    split_ifs <;> exact congrArg _ (by omega)
  exact decode_key ((fFind_best byte).trans key) (column_lt ..) hj hy few (low ▸ nth)

theorem fPoint_image (h : Facts) (b : On 7 A L R) (lt : #A < 64) : A = (range #A).image fun i => cell (fPoint (fFind i L R)) := by
  refine eq_of_subset_of_card_le (fun ⟨x, y⟩ m => ?_) (card_image_le.trans_eq (card_range _))
  --> x✝ : Site;  x y : ℤ;  m : (x, y) ∈ A
  --> ⊢ (x, y) ∈ image (fun i => cell (fPoint (fFind i L R))) (range #A)
  have := b.box _ m
  --> this : -7 < (x, y).1 ∧ (x, y).1 < 7 ∧ 0 ≤ (x, y).2 ∧ (x, y).2 < 8
  obtain ⟨i, hi, e⟩ := fPoint_eq (j := (6 - x).toNat) (y := y.toNat) h b lt (by omega) (by omega) ((mem_congr (by omega)).1 m)
  --> i : ℕ;  hi : i < #A;  e : fPoint (fFind i L R) = (13 - (6 - x).toNat) * 16 + (y.toNat + 1)
  exact mem_image.2 ⟨i, mem_range.2 hi, by rw [e, cell, Prod.mk.injEq]; /-> ⊢ ↑(((13 - (6 - x).toNat) * 16 + (y.toNat + 1)) / 16) - 7 = x ∧ ↑(((13 - (6 - x).toNat) * 16 + (y.toNat + 1)) % 16) - 1 = y -/ omega⟩

theorem fDiamond_eq (b : On 8 A L R) (hk : k < 2) (z : ℕ) : fDiamond k (z / 16) (2 ^ (15 - z % 16)) L R = diamond k A (cell z) := by
  have e (r) (hr : r ∈ [0, 1, 2]) (i) : fColumn (z / 16 + i) L R * 2 ^ (15 - z % 16) / 2 ^ (14 - r) % 2 ^ (2 * r + 1)
      = ∑ t ∈ range (2 * r + 1), chi A (cell z + ((i - 4, t - r) : Site)) * 2 ^ t := by
    replace hr : r ≤ 2 := by grind
    refine (mod_bits ..).trans (sum_congr rfl fun t _ => congrArg (· * _) (digit_eq_chi ?_))
    --> t : ℕ;  x✝ : t ∈ range (2 * r + 1)
    --> ⊢ (… / 2 ^ (14 - r)).testBit t = true ↔ cell z + (↑i - 4, ↑t - ↑r) ∈ A
    rw [fColumn_eq b, Nat.testBit_div_two_pow, testBit_shifted b.box, cell, Prod.mk_add_mk]
    --> ⊢ (↑(z / 16 + i) - 11, ↑(t + (14 - r)) - ↑(15 - z % 16)) ∈ A ↔ (↑(z / 16) - 7 + (↑i - 4), ↑(z % 16) - 1 + (↑t - ↑r)) ∈ A
    exact mem_congr (by omega)
  simp only [List.forall_mem_cons, Nat.reducePow, Nat.reduceSub, Nat.reduceMul, Nat.reduceAdd] at e
  simp only [fDiamond_def, e, Nat.mod_eq_of_lt hk]
  --> ⊢ (∑ t ∈ range 1, chi A (cell z + (↑2 - 4, ↑t - ↑0)) * 2 ^ t) * 1 + (∑ t ∈ range 3, chi A (cell z + (↑3 - 4, ↑t - ↑1)) * 2 ^ t) * 2 + ((∑ t ∈ range 5, chi A (cell z + (↑4 - 4, ↑t - ↑2)) * 2 ^ t) * 16 + (∑ t ∈ range 3, chi A (cell z + (↑5 - 4, ↑t - ↑1)) * 2 ^ t) * 512) + ((∑ t ∈ range 1, chi A (cell z + (↑6 - 4, ↑t - ↑0)) * 2 ^ t) * 4096 + k * 8192) = diamond k A (cell z)
  simp [diamond, spot, sum_range_succ, Prod.mk_zero_zero]
  omega

theorem sum_ways (h : Facts) (hm : m < 16384) (F : ℕ → ℕ → ℝ) (null : ∀ t, F 5 t = 0) :
    ∑ s ∈ range 80, F (fWay (fLanes m s)) (fRank (fLanes m s) (fWay (fLanes m s))) = ∑ j ∈ range 5, ∑ t ∈ range (fSlots m j), F j t := by
  obtain ⟨le, e⟩ := h.fWay m hm
  --> le : fStart m 5 ≤ 80
  --> e : ∀ j < 6, ∀ t < if j < 5 then fSlots m j else 80 - fStart m 5, fWay (fLanes m (fStart m j + t)) = j ∧ fRank (fLanes m (fStart m j + t)) j = t
  rw [← Nat.add_sub_cancel' le, sum_range_add, sum_eq_zero (s := range (80 - _)) fun t ht => ?_, add_zero]
  on_goal 2 => simp only [e 5 (by omega) t (mem_range.1 ht), null]
  --> ⊢ ∑ x ∈ range (fStart m 5), F (fWay (fLanes m x)) (fRank (fLanes m x) (fWay (fLanes m x))) = …
  refine (sum_range_induction _ (fun j => ∑ s ∈ range (fStart m j), F (fWay (fLanes m s)) (fRank (fLanes m s) (fWay (fLanes m s)))) ?_ 5 fun j hj => ?_).symm
  --> ⊢ ∑ s ∈ range (fStart m 0), F (fWay (fLanes m s)) (fRank (fLanes m s) (fWay (fLanes m s))) = 0
  · simp [fStart_def]
  --> j : ℕ;  hj : j < 5
  --> ⊢ ∑ s ∈ range (fStart m (j + 1)), F (fWay (fLanes m s)) (fRank (fLanes m s) (fWay (fLanes m s))) = ∑ s ∈ range (fStart m j), F (fWay (fLanes m s)) (fRank (fLanes m s) (fWay (fLanes m s))) + ∑ t ∈ range (fSlots m j), F j t
  rw [fStart_def, sum_range_succ, ← fStart_def, sum_range_add]
  --> ⊢ ∑ x ∈ range (fStart m j), F (fWay (fLanes m x)) (fRank (fLanes m x) (fWay (fLanes m x))) + ∑ x ∈ range (fSlots m j), F (fWay (fLanes m (fStart m j + x))) (fRank (fLanes m (fStart m j + x)) (fWay (fLanes m (fStart m j + x)))) = …
  exact congrArg _ (sum_congr rfl fun t ht => by simp only [e j (by omega) t (by rwa [if_pos hj, ← mem_range])])

theorem step_cell (b : Box 7 A) (m : cell z ∈ A) (j : ℕ) : ∃ c < 256, cell c = cell z + dir j ∧
    wadd (z + 496) (fStep j) % 512 = (if j < 4 then 0 else 1) * 256 + c := by
  have := b _ m
  --> this : -7 < (cell z).1 ∧ (cell z).1 < 7 ∧ 0 ≤ (cell z).2 ∧ (cell z).2 < 8
  rw [cell] at this
  --> this : -7 < (↑(z / 16) - 7, ↑(z % 16) - 1).1 ∧ (↑(z / 16) - 7, ↑(z % 16) - 1).1 < 7 ∧ 0 ≤ (↑(z / 16) - 7, ↑(z % 16) - 1).2 ∧ (↑(z / 16) - 7, ↑(z % 16) - 1).2 < 8
  obtain hj | hj := le_or_gt 4 j
  --> hj : 4 ≤ j
  · refine ⟨z, by omega, by simp [dir, hj], ?_⟩
    --> ⊢ wadd (z + 496) (fStep j) % 512 = (if j < 4 then 0 else 1) * 256 + z
    simp (disch := omega) only [fStep_def, if_neg, wadd_of_lt]
    --> ⊢ (z + 496 + 272) % 512 = 1 * 256 + z
    omega
  --> hj : j < 4
  use z + fStep j - 16
  --> ⊢ z + fStep j - 16 < 256 ∧ cell (z + fStep j - 16) = cell z + dir j ∧ wadd (z + 496) (fStep j) % 512 = (if j < 4 then 0 else 1) * 256 + (z + fStep j - 16)
  interval_cases j <;> simp (disch := omega) [fStep_def, wadd_of_lt, dir, cell] <;> omega

theorem fSlot_eq (lt : m < 64) : fSlot (m % 64) % 65536 = fSlot m := by
  rw [Nat.mod_eq_of_lt lt, fSlot_def, Nat.mod_eq_of_lt (Nat.div_lt_of_lt (by omega))]

theorem sum_fPick (h : Facts) (hk : k < 2) (b : On 7 A L R) (n0 : 0 < #A) (lt : #A < 64) (G : ℕ → ℝ) (G0 : G 0 = 0) {T : ℕ} (hT : T = 32768) :
    ∑ r ∈ range T, G (fPick r k #A L R)
      = ∑ z ∈ range 256, rateAt A (cell z) * ∑ t ∈ range (cap k A (cell z) * fSlot #A), G (1024 * t + (512 + move A z)) := by
  have e := fPoint_image h b lt
  --> e : A = image (fun i => cell (fPoint (fFind i L R))) (range #A)
  have test (x u j s : ℕ) : x * ((s % 65536 + (65535 - u)) / 65536 * ((12 - j) / 8)) = if u < s % 65536 ∧ j < 5 then x else 0 := by
    rw [← mul_boole, ← one_mul 1, ← ite_zero_mul_ite_zero]
    --> ⊢ … = x * ((if u < s % 65536 then 1 else 0) * if j < 5 then 1 else 0)
    congr 2 <;> split_ifs <;> omega
  let F (z u j t) := if u < fSlot #A ∧ j < 5 then G (1024 * (u + fSlot #A * t) + (512 + wadd (z + 496) (fStep j) % 512)) else 0
  let W (z s u) := letI l := fLanes (diamond k A (cell z)) s; F z u (fWay l) (fRank l (fWay l))
  trans ∑ r ∈ range T, W (fPoint (fFind (r % #A) L R)) (r / #A % 80) (r / #A / 80)
  --> ⊢ … = ∑ r ∈ range T, W (fPoint (fFind (r % #A) L R)) (r / #A % 80) (r / #A / 80)
  · exact sum_congr rfl fun r hr => by
      --> r : ℕ;  hr : r ∈ range T
      --> ⊢ G (fPick r k (#A) L R) = W (fPoint (fFind (r % #A) L R)) (r / #A % 80) (r / #A / 80)
      rw [fPick_def, test]
      simp only [fun K => (key_parts K).2, fDiamond_eq b.wide hk, fSlot_eq lt,
        Nat.mod_eq_of_lt (Nat.div_lt_of_lt ((mem_range.1 hr).trans_eq hT)), apply_ite G, G0, W, F]
  --> ⊢ ∑ r ∈ range T, W (fPoint (fFind (r % #A) L R)) (r / #A % 80) (r / #A / 80) = …
  have le : fSlot #A * 80 * #A ≤ T := by grw [fSlot_def, mul_assoc, Nat.div_mul_le_self, hT]
  obtain ⟨S, hS⟩ := cell_injective.surjective_comp_right fun z => ∑ t ∈ range (cap k A (cell z) * fSlot #A), G (1024 * t + (512 + move A z))
  --> S : Site → ℝ
  --> hS : (fun g => g ∘ cell) S = fun z => ∑ t ∈ range (cap k A (cell z) * fSlot #A), G (1024 * t + (512 + move A z))
  simp only [funext_iff, Function.comp] at hS
  --> hS : ∀ (x : ℕ), S (cell x) = ∑ t ∈ range (cap k A (cell x) * fSlot #A), G (1024 * t + (512 + move A x))
  simp only [← hS]
  --> ⊢ … = ∑ x ∈ range 256, ↑(rateAt A (cell x)) * S (cell x)
  rw [← sum_subset (range_mono le) fun r _ hr => if_neg (mt And.left (by simpa [Nat.le_div_iff_mul_le, n0, -card_pos] using hr)),
    sum_digits fun i s => W (fPoint (fFind i L R)) (s % 80) (s / 80), ← b.box.moves, moves_eq_points, sum_congr e fun _ _ => rfl,
    sum_image (card_image_iff.1 (by rw [← e, card_range]))]
  --> ⊢ ∑ i ∈ range #A, ∑ q ∈ range (fSlot #A * 80), W (fPoint (fFind i L R)) (q % 80) (q / 80) = ∑ x ∈ range #A, ((∑ j ∈ range 4, if cell (fPoint (fFind x L R)) + dir j ∈ A then 0 else S (cell (fPoint (fFind x L R)) + dir j)) + S (cell (fPoint (fFind x L R))))
  refine sum_congr rfl fun i hi => ?_
  --> i : ℕ;  hi : i ∈ range #A
  --> ⊢ … = (∑ j ∈ range 4, if cell (fPoint (fFind i L R)) + dir j ∈ A then 0 else S (cell (fPoint (fFind i L R)) + dir j)) + S (cell (fPoint (fFind i L R)))
  have m := e.ge (mem_image_of_mem _ hi)
  --> m : cell (fPoint (fFind i L R)) ∈ A
  generalize fPoint (fFind i L R) = z at m ⊢
  --> z : ℕ;  m : cell z ∈ A
  --> ⊢ ∑ q ∈ range (fSlot #A * 80), W z (q % 80) (q / 80) = (∑ j ∈ range 4, if cell z + dir j ∈ A then 0 else S (cell z + dir j)) + S (cell z)
  rw [sum_digits, sum_ways h (by have := diamond_div k A (cell z); omega) (fun j t => ∑ u ∈ range _, F z u j t) (by simp [F])]
  --> ⊢ ∑ j ∈ range 5, ∑ t ∈ range (fSlots (diamond k A (cell z)) j), ∑ u ∈ range (fSlot #A), F z u j t = …
  trans ∑ j ∈ range 5, if j < 4 ∧ cell z + dir j ∈ A then 0 else S (cell z + dir j)
  swap
  --> ⊢ (∑ j ∈ range 5, if j < 4 ∧ cell z + dir j ∈ A then 0 else S (cell z + dir j)) = …
  · simp [sum_range_succ, show dir 4 = 0 from rfl]
  --> ⊢ … = ∑ j ∈ range 5, if j < 4 ∧ cell z + dir j ∈ A then 0 else S (cell z + dir j)
  refine sum_congr rfl fun j hj => ?_
  --> j : ℕ;  hj : j ∈ range 5
  --> ⊢ ∑ t ∈ range (fSlots (diamond k A (cell z)) j), ∑ u ∈ range (fSlot #A), F z u j t = if j < 4 ∧ cell z + dir j ∈ A then 0 else S (cell z + dir j)
  rw [mem_range] at hj
  --> hj : j < 5
  obtain ⟨c, -, ec, mv⟩ := step_cell b.box m j
  --> c : ℕ;  ec : cell c = cell z + dir j
  --> mv : wadd (z + 496) (fStep j) % 512 = (if j < 4 then 0 else 1) * 256 + c
  rw [fSlots_eq m hj]
  --> ⊢ ∑ t ∈ range (if j < 4 ∧ cell z + dir j ∈ A then 0 else cap k A (cell z + dir j)), ∑ u ∈ range (fSlot #A), F z u j t = …
  split_ifs with taken
  --> taken : j < 4 ∧ cell z + dir j ∈ A  ⊢ ∑ x ∈ range 0, ∑ u ∈ range (fSlot #A), F z u j x = 0
  · rfl
  --> taken : ¬(j < 4 ∧ cell z + dir j ∈ A)
  --> ⊢ ∑ x ∈ range (cap k A (cell z + dir j)), ∑ u ∈ range (fSlot #A), F z u j x = S (cell z + dir j)
  rw [show (if j < 4 then 0 else 1) = chi A (cell z + dir j) by clear * - taken m hj; interval_cases j <;> simp_all [chi, dir]] at mv
  --> mv : wadd (z + 496) (fStep j) % 512 = chi A (cell z + dir j) * 256 + c
  rw [← ec, hS, sum_comm, ← sum_digits]
  --> ⊢ ∑ r ∈ range (cap k A (cell c) * fSlot #A), F z (r % fSlot #A) j (r / fSlot #A) = ∑ t ∈ range (cap k A (cell c) * fSlot #A), G (1024 * t + (512 + move A c))
  refine sum_congr rfl fun t ht => (if_pos ⟨t.mod_lt (Nat.pos_of_lt_mul_left (mem_range.1 ht)), hj⟩).trans ?_
  --> t : ℕ;  ht : t ∈ range (cap k A (cell c) * fSlot #A)
  --> ⊢ G (1024 * (t % fSlot #A + fSlot #A * (t / fSlot #A)) + (512 + wadd (z + 496) (fStep j) % 512)) = G (1024 * t + (512 + move A c))
  rw [t.mod_add_div, mv, ← ec, move]

/-- A pick is null, or a ticket of a move.  The price `m` is fair if the tickets are worth `m` on average. -/
theorem fPick_pool (h : Facts) (hk : k < 2) (b : On 7 A L R) (n0 : 0 < #A) (lt : #A < 64) {P : ℕ → ℝ → Prop} {m : ℝ} (G : ℕ → ℕ → ℝ) (null : P 0 m)
    (live : ∀ z, rateAt A (cell z) ≠ 0 → ∀ t < cap k A (cell z) * fSlot #A, P (1024 * t + (512 + move A z)) (G z t))
    (fair : ∑ z ∈ range 256, rateAt A (cell z) * ∑ t ∈ range (cap k A (cell z) * fSlot #A), (G z t - m) ≤ 0) :
    Pool 32768 (fun r => P (fPick r k #A L R)) m := by
  classical
  generalize hT : 32768 = T
  --> T : ℕ;  hT : 32768 = T  ⊢ Pool T (fun r => P (fPick r k (#A) L R)) m
  have law (G G0) := sum_fPick h hk b n0 lt G G0 hT.symm
  --> law : ∀ (G : ℕ → ℝ), G 0 = 0 → ∑ r ∈ range T, G (fPick r k (#A) L R) = ∑ z ∈ range 256, ↑(rateAt A (cell z)) * ∑ t ∈ range (cap k A (cell z) * fSlot #A), G (1024 * t + (512 + move A z))
  obtain ⟨e, e0, e1⟩ : ∃ e : ℕ → ℝ, e 0 = m ∧ ∀ z ∈ range 256, ∀ t, e (1024 * t + (512 + move A z)) = G z t :=
    ⟨fun p => if p = 0 then m else G (p % 256) (p / 1024), rfl, fun z hz t =>
      have := move_parts A (mem_range.1 hz)
      (if_neg (by omega)).trans (congrArg₂ _ (by omega) (by omega))⟩
  refine ⟨fun r => e (fPick r k #A L R), ?_, fun r hr => ?_⟩
  --> ⊢ ∑ q ∈ range T, (fun r => e (fPick r k (#A) L R)) q ≤ ↑T * m
  · simpa using ((law (e · - m) (sub_eq_zero.2 e0)).trans (sum_congr rfl fun z hz => by simp only [e1 z hz])).trans_le fair
  --> r : ℕ;  hr : r < T  ⊢ (fun r => P (fPick r k (#A) L R)) r ((fun r => e (fPick r k (#A) L R)) r)
  have ok := (law (fun p => if P p (e p) then 0 else 1) (if_pos (e0 ▸ null))).trans (sum_eq_zero fun z hz =>
    mul_eq_zero_of_ne_zero_imp_eq_zero fun r0 => sum_eq_zero fun t ht => if_pos (e1 z hz t ▸ live z (mod_cast r0) t (mem_range.1 ht)))
  --> ok : (∑ r ∈ range T, if P (fPick r k (#A) L R) (e (fPick r k (#A) L R)) then 0 else 1) = 0
  simpa using (sum_eq_zero_iff_of_nonneg fun _ _ => by positivity).1 ok r (mem_range.2 hr)

end Fast

end

section -- Gen.Lower.Fast_Node



/-! A node of the fast walker, and the numbers that belong to each of its moves (notes/walker.md). -/

namespace Fast
open Problem Finset Numerics CP CP.Spec CP.Local CP.Moves CP.Board Walk

structure Node where
  (k L R keep : ℕ)
  E : Finset Site → ℕ
  A : Finset Site
  energy : Energy k E
  board : On 7 A L R
  pos : 0 < #A
  lt : #A < 64

theorem Energy.lev_lt {k : ℕ} {E : Finset Site → ℕ} (h : Energy k E) {A : Finset Site} (le : #A ≤ 64) : lev k E A < 2 ^ 63 := by
  have := h.le A
  --> this : E A ≤ 2 ^ 50 * #A
  simp only [lev, wLevel_def, level_def]
  --> ⊢ E A / 16777216 + cPlus (#A % 256 * 2 + k % 2) % 281474976710656 + 16384 * (E A % 4194304) - (1099511627776 + (cSlope (#A % 256 * 2 + k % 2) % 1099511627776 + cSlope (#A % 256 * 2 + k % 2) / 35184372088832 * (E A % 4194304)) * (E A % 4194304) / 16777216) < 2 ^ 63
  omega

namespace Node

variable (N : Node) (f : ℕ → ℕ) (z : ℕ)

noncomputable def lv : ℕ := lev N.k N.E N.A
def rate : ℕ := rateAt N.A (cell z)
noncomputable def room : ℕ := cap N.k N.A (cell z) * fSlot #N.A
def next : Finset Site := toggle N.A (cell z)
noncomputable def look : ℕ := if z < 256 ∧ z % 16 < 10 then fLook N.k z N.L N.R else 128 * gain N.k N.A (cell z) + fCode (diamond N.k N.A (cell z))
noncomputable def rise : ℕ := fRise N.lv (lev N.k N.E (N.next z))
noncomputable def ratio : ℕ := wRatio (N.rise z)
noncomputable def size : ℕ := fSize N.keep #N.A (N.look z) (N.ratio z)
noncomputable def want : ℕ := fWant N.keep (N.look z) (N.ratio z) (N.size z) % 512
noncomputable def rho : ℕ := fRho #N.A (N.ratio z)
noncomputable def promise : ℕ := fValue N.k (lev N.k N.E (N.next z)) (fChild (move N.A z) N.L N.R)
def before : ℕ := ∑ c ∈ range z, N.rate c * f c
noncomputable def free : ℕ := fUnit #N.A * N.before 1 256 - N.before N.size 256
noncomputable def counts : ℕ := N.before (1024 * N.size · + 1) z
def Exact : Prop := ∀ z, N.rate z ≠ 0 → N.rise z < 134217728
open Classical in noncomputable def sums : ℕ := if N.Exact then fTotals N.k #N.A (N.before N.ratio 256) (N.counts 256) else N.free

variable {z}

theorem rate_zero (h : 240 ≤ z ∨ 10 ≤ z % 16) : N.rate z = 0 := by
  have (p : Site) (h : 7 ≤ p.1 ∨ 8 ≤ p.2) : chi N.A p = 0 := chi_zero (mt (N.board.box p) (by omega))
  refine Nat.le_zero.1 ((rateAt_le ..).trans_eq ?_)
  --> ⊢ chi N.A (cell z) + count N.A (cell z) = 0
  simp (disch := omega) only [count, cell, Prod.mk_add_mk, this]

theorem live (r0 : N.rate z ≠ 0) : z < 256 ∧ z % 16 < 10 := by_contra fun _ => r0 (N.rate_zero (by omega))

theorem card_next : #(N.next z) ≤ 64 := by
  have := N.lt
  --> this : #N.A < 64
  rw [next, Step.card_toggle]
  --> ⊢ (if cell z ∈ N.A then #N.A - 1 else #N.A + 1) ≤ 64
  split_ifs <;> omega

theorem promise_lt : N.promise z < 67108864 := (fValue_def ..).trans_lt (Nat.mod_lt _ (by omega))

theorem fLook_eq (hz : z < 256 ∧ z % 16 < 10) : fLook N.k z N.L N.R = N.look z := (if_pos hz).symm

theorem parts : N.look z % 144115188075855872 / 128 = gain N.k N.A (cell z) ∧ N.look z % 2 = chi N.A (cell z) ∧
    fRate (N.look z % 128) = N.rate z ∧ fCap (N.look z % 128) = cap N.k N.A (cell z) := N.energy.parts <| by
  --> ⊢ Looks N.k N.A (cell z) (N.look z)
  rw [look]
  --> ⊢ Looks N.k N.A (cell z) (if z < 256 ∧ z % 16 < 10 then fLook N.k z N.L N.R else 128 * gain N.k N.A (cell z) + fCode (diamond N.k N.A (cell z)))
  split_ifs with hz
  --> hz : z < 256 ∧ z % 16 < 10  ⊢ Looks N.k N.A (cell z) (fLook N.k z N.L N.R)
  exacts [fLook_looks N.energy.facts N.energy.side N.board.wide hz, rfl]

theorem after : wadd #N.A (fSign (chi N.A (cell z))) = #(N.next z) ∧
    fAfter (fSign (chi N.A (cell z))) (N.E N.A) (N.look z) = N.E (N.next z) := by
  have e := N.energy.insert N.A (cell z)
  --> e : N.E (insert (cell z) N.A) = N.E (N.A.erase (cell z)) + gain N.k N.A (cell z)
  have := And.intro (N.energy.le N.A) (gain_lt N.energy.facts N.energy.side N.A (cell z))
  --> this : N.E N.A ≤ 2 ^ 50 * #N.A ∧ gain N.k N.A (cell z) < 2 ^ 50
  have := And.intro N.pos N.lt
  --> this : 0 < #N.A ∧ #N.A < 64
  simp only [fAfter_def, fSign_def, parts, next, Step.card_toggle]
  --> ⊢ (wadd (#N.A) (wsub 1 (wadd (chi N.A (cell z)) (chi N.A (cell z)))) = if cell z ∈ N.A then #N.A - 1 else #N.A + 1) ∧ wadd (N.E N.A) (wmul (gain N.k N.A (cell z)) (wsub 1 (wadd (chi N.A (cell z)) (chi N.A (cell z))))) = N.E (toggle N.A (cell z))
  rw [toggle, chi]
  --> ⊢ (wadd (#N.A) (wsub 1 (wadd (if cell z ∈ N.A then 1 else 0) (if cell z ∈ N.A then 1 else 0))) = …) ∧ wadd (N.E N.A) (wmul (gain N.k N.A (cell z)) (wsub 1 (wadd (if cell z ∈ N.A then 1 else 0) (if cell z ∈ N.A then 1 else 0)))) = N.E (if cell z ∈ N.A then N.A.erase (cell z) else insert (cell z) N.A)
  split_ifs with m
  --> m : cell z ∈ N.A
  --> ⊢ wadd (#N.A) (wsub 1 (wadd 1 1)) = #N.A - 1 ∧ wadd (N.E N.A) (wmul (gain N.k N.A (cell z)) (wsub 1 (wadd 1 1))) = N.E (N.A.erase (cell z))
  on_goal 1 => rw [insert_eq_of_mem m] at e
  on_goal 2 => rw [erase_eq_of_notMem m] at e
  --> e : N.E N.A = N.E (N.A.erase (cell z)) + gain N.k N.A (cell z)
  all_goals
    generalize gain .. = g, N.E N.A = a, #N.A = n at *
    simp (disch := omega) only [wadd_eq, wsub_eq, wmul_eq, Nat.reducePow, Nat.reduceAdd, Nat.reduceMod, Nat.reduceSub, mul_comm g]
    omega

theorem folds : fArgument (N.look z) N.lv N.k #N.A (N.E N.A) = N.rise z ∧ wRatio (N.rise z) = N.ratio z ∧ fRho #N.A (N.ratio z) = N.rho z ∧
    fSize N.keep #N.A (N.look z) (N.ratio z) = N.size z ∧ fWant N.keep (N.look z) (N.ratio z) (N.size z) % 512 = N.want z :=
  ⟨by simp only [fArgument_def, parts, after, rise], rfl, rfl, rfl, rfl⟩

theorem rise_eq (lt : N.rise z < 134217728) : N.rise z + N.lv = lev N.k N.E (N.next z) + 67108864 := by
  have a : N.lv < _ := N.energy.lev_lt N.lt.le
  --> a : N.lv < 2 ^ 63
  have b := N.energy.lev_lt (N.card_next (z := z))
  --> b : lev N.k N.E (N.next z) < 2 ^ 63
  rw [rise, fRise_def] at lt ⊢
  --> lt : wsub (wadd (lev N.k N.E (N.next z)) 67108864) N.lv < 134217728
  --> ⊢ wsub (wadd (lev N.k N.E (N.next z)) 67108864) N.lv + N.lv = lev N.k N.E (N.next z) + 67108864
  generalize N.lv = x, lev N.k N.E (N.next z) = y at *
  --> x y : ℕ;  lt : wsub (wadd y 67108864) x < 134217728;  a : x < 2 ^ 63;  b : y < 2 ^ 63
  --> ⊢ wsub (wadd y 67108864) x + x = y + 67108864
  rw [wadd_of_lt (by omega), wsub_eq (by omega) (by omega)] at lt ⊢
  --> lt : (y + 67108864 + 2 ^ 64 - x) % 2 ^ 64 < 134217728
  --> ⊢ (y + 67108864 + 2 ^ 64 - x) % 2 ^ 64 + x = y + 67108864
  omega

theorem rho_zero (ge : ¬N.rise z < 134217728) : N.rho z = 0 := by simp only [rho, ratio, fRho_def, wRatio_def, if_neg ge, mul_zero, Nat.zero_div]

theorem promise_eq (ne : N.rho z ≠ 0) : fValue N.k (N.rise z + N.lv - 67108864) (fChild (move N.A z) N.L N.R) = N.promise z := by
  rw [N.rise_eq (not_imp_comm.1 N.rho_zero ne), Nat.add_sub_cancel, promise]

theorem rho_mul : N.rho z * fValue N.k (N.rise z + N.lv - 67108864) (fChild (move N.A z) N.L N.R) = N.rho z * N.promise z :=
  mul_eq_mul_left_iff.2 (or_iff_not_imp_right.2 N.promise_eq)

theorem rho_le : N.rho z ≤ 2 ^ 22 * fUnit #N.A * Step.ratio (lev N.k N.E) N.A (cell z) := by
  by_cases lt : N.rise z < 134217728
  --> lt : N.rise z < 134217728
  · grw [rho, fRho_def, Nat.cast_div_le, Nat.cast_mul, ratio, Nat.eq_sub_of_add_eq (N.rise_eq lt),
      wRatio_le_div N.energy.facts, Step.ratio, lv, next]
    --> ⊢ ↑(fUnit #N.A) * (2 ^ 43 * (ofLevel (lev N.k N.E (toggle N.A (cell z))) / ofLevel (lev N.k N.E N.A))) / ↑2097152 ≤ 2 ^ 22 * ↑(fUnit #N.A) * (ofLevel (lev N.k N.E (toggle N.A (cell z))) / ofLevel (lev N.k N.E N.A))
    exact le_of_eq (by push_cast; /-> ⊢ … / 2097152 = … -/ ring)
  --> lt : ¬N.rise z < 134217728
  · rw [N.rho_zero lt, Nat.cast_zero, Step.ratio, ofLevel, ofLevel]
    --> ⊢ 0 ≤ 2 ^ 22 * ↑(fUnit #N.A) * (Real.exp (-↑(lev N.k N.E (toggle N.A (cell z))) / 2 ^ 24) / Real.exp (-↑(lev N.k N.E N.A) / 2 ^ 24))
    positivity

theorem before_succ : N.before f (z + 1) = N.before f z + N.rate z * f z := sum_range_succ ..

theorem before_mono {c : ℕ} (h : z ≤ c) : N.before f z ≤ N.before f c := sum_le_sum_of_subset (range_mono h)

theorem le_before {c : ℕ} (h : z < c) : N.rate z * f z ≤ N.before f c :=
  le_add_self.trans ((N.before_succ f).ge.trans (N.before_mono f h))

theorem rates_le : N.before 1 256 ≤ 5 * #N.A :=
  (sum_le_sum fun _ _ => (mul_one _).trans_le (rateAt_le ..)).trans_eq N.board.box.covers

theorem tickets_le : fUnit #N.A * N.before 1 256 ≤ 32768 := by
  grw [rates_le, fUnit_def, fSlot_eq N.lt, fSlot_def]
  --> ⊢ 16 * (32768 / (80 * #N.A)) * (5 * #N.A) ≤ 32768
  exact (Nat.div_mul_le_self 32768 (80 * #N.A)).trans_eq' (by ring)

theorem size_le : N.size z ≤ N.room z := (fSize_def ..).trans_le (by grw [min_le_right, Nat.mod_le, N.parts.2.2.2, fSlot_eq N.lt, room])

theorem small : N.rate z < 256 ∧ N.size z < 8192 ∧ N.want z < 512 ∧ N.ratio z < 2 ^ 49 :=
  ⟨by grw [rate, rateAt_le, chi_lt, count_le]; omega, by rw [size, fSize_def]; omega, Nat.mod_lt _ (by omega),
    (wRatio_eq N.energy.facts _).2⟩

theorem cast_before : ∑ z ∈ range 256, (N.rate z * f z : ℝ) = N.before f 256 := by simp only [before, Nat.cast_sum, Nat.cast_mul]

theorem caps_eq : N.before N.room 256 = fUnit #N.A * N.before 1 256 := by
  rw [← Nat.cast_inj (R := ℝ), Nat.cast_mul, ← cast_before, ← cast_before, ← sub_eq_zero, ← mul_zero (-fSlot #N.A : ℝ), ← mul_zero (#N.A : ℝ),
    ← moves_cap N.k, N.board.box.moves, mul_sum, mul_sum, ← sum_sub_distrib, fUnit_def, fSlot_eq N.lt]
  --> ⊢ ∑ x ∈ range 256, (↑(N.rate x) * ↑(N.room x) - ↑(16 * fSlot #N.A) * (↑(N.rate x) * ↑(1 x))) = ∑ i ∈ range 256, -↑(fSlot #N.A) * (↑(rateAt N.A (cell i)) * (16 + ↑(chi N.A (cell i)) * 0 - ↑(cap N.k N.A (cell i))))
  exact sum_congr rfl fun z _ => by push_cast [room, rate, Pi.one_apply]; /-> z : ℕ;  x✝ : z ∈ range 256  ⊢ ↑(rateAt N.A (cell z)) * (↑(cap N.k N.A (cell z)) * ↑(fSlot #N.A)) - 16 * ↑(fSlot #N.A) * (↑(rateAt N.A (cell z)) * 1) = -↑(fSlot #N.A) * (↑(rateAt N.A (cell z)) * (16 + ↑(chi N.A (cell z)) * 0 - ↑(cap N.k N.A (cell z)))) -/ ring

theorem covers : N.before (fun z => 16 + chi N.A (cell z) * 64 - cap N.k N.A (cell z)) 256 = 64 * #N.A := by
  have (p : Site) : cap N.k N.A p ≤ 16 + chi N.A p * 64 := by grw [cap_lt]; /-> ⊢ 16 + chi N.A p * 48 ≤ 16 + chi N.A p * 64 -/ omega
  rw [← Nat.cast_inj (R := ℝ), ← cast_before, mul_comm]
  --> ⊢ ∑ z ∈ range 256, ↑(N.rate z) * ↑(16 + chi N.A (cell z) * 64 - cap N.k N.A (cell z)) = ↑(#N.A * 64)
  push_cast [this, ← moves_cap N.k, N.board.box.moves, rate]
  --> ⊢ ∑ z ∈ range 256, ↑(rateAt N.A (cell z)) * (16 + ↑(chi N.A (cell z)) * 64 - ↑(cap N.k N.A (cell z))) = ∑ z ∈ range 256, ↑(rateAt N.A (cell z)) * (16 + ↑(chi N.A (cell z)) * 64 - ↑(cap N.k N.A (cell z)))
  rfl

theorem free_add : N.free + N.before N.size 256 = fUnit #N.A * N.before 1 256 :=
  Nat.sub_add_cancel ((sum_le_sum fun _ _ => Nat.mul_le_mul_left _ N.size_le).trans_eq N.caps_eq)

theorem before_le (hz : z ≤ 256) : N.before 1 z < 320 ∧ N.free + N.before N.size z ≤ 32768 ∧ N.before N.ratio z ≤ 2 ^ 49 * N.before 1 z := by
  refine ⟨by grw [N.before_mono _ hz, rates_le]; have := N.lt; omega, by grw [N.before_mono _ hz, free_add, tickets_le], ?_⟩
  --> ⊢ N.before N.ratio z ≤ 2 ^ 49 * N.before 1 z
  rw [before, before, mul_sum]
  --> ⊢ ∑ c ∈ range z, N.rate c * N.ratio c ≤ ∑ i ∈ range z, 2 ^ 49 * (N.rate i * 1 i)
  exact sum_le_sum fun c _ => by grw [ratio, (wRatio_eq N.energy.facts _).2, Pi.one_apply, mul_one, mul_comm]

theorem counts_eq : N.counts z = 1024 * N.before N.size z + N.before 1 z := by
  simp only [counts, before, mul_add, sum_add_distrib, mul_sum, mul_left_comm, Pi.one_apply]

theorem sums_eq (h : N.Exact) : fTotals N.k #N.A (N.before N.ratio 256) (N.counts 256) = N.sums := (if_pos h).symm

theorem sums_parts : N.sums % 65536 = N.free ∧ (N.sums / 65536 : ℕ) ≤ 2 ^ 43 * Step.slack N.k (lev N.k N.E) N.A := by
  obtain ⟨a, b, -⟩ := N.before_le le_rfl
  --> a : N.before 1 256 < 320;  b : N.free + N.before N.size 256 ≤ 32768
  have lt : N.free < 65536 := by omega
  rw [sums]
  --> ⊢ (if N.Exact then fTotals N.k (#N.A) (N.before N.ratio 256) (N.counts 256) else N.free) % 65536 = N.free ∧ ↑((if N.Exact then fTotals N.k (#N.A) (N.before N.ratio 256) (N.counts 256) else N.free) / 65536) ≤ …
  split_ifs with h
  swap
  --> h : ¬N.Exact
  --> ⊢ N.free % 65536 = N.free ∧ ↑(N.free / 65536) ≤ 2 ^ 43 * Step.slack N.k (lev N.k N.E) N.A
  · simp [lt, Nat.div_eq_of_lt, Step.slack_nonneg N.energy.cert N.lt]
  --> h : N.Exact  ⊢ … % 65536 = N.free ∧ ↑(… / 65536) ≤ …
  have slack := wSlack_le N.energy.facts N.energy.cert N.lt cell N.rate N.rise N.board.box.moves fun z _ r0 => ⟨N.rise_eq (h z r0), h z r0⟩
  --> slack : ↑(wSlack N.k (∑ t ∈ range 256, N.rate t) (∑ t ∈ range 256, N.rate t * wRatio (N.rise t))) ≤ 2 ^ 43 * Step.slack N.k (lev N.k N.E) N.A
  have : N.counts 256 % 1024 = N.before 1 256 ∧ N.counts 256 / 1024 = N.before N.size 256 := by
    rw [counts_eq]
    --> ⊢ (1024 * N.before N.size 256 + N.before 1 256) % 1024 = N.before 1 256 ∧ (1024 * N.before N.size 256 + N.before 1 256) / 1024 = N.before N.size 256
    generalize N.before = B at *
    --> B : (ℕ → ℕ) → ℕ → ℕ;  a : B 1 256 < 320;  b : N.free + B N.size 256 ≤ 32768
    --> ⊢ (1024 * B N.size 256 + B 1 256) % 1024 = B 1 256 ∧ (1024 * B N.size 256 + B 1 256) / 1024 = B N.size 256
    omega
  simp only [fTotals_def, this, ← free.eq_1, Nat.mul_add_mod, Nat.mul_add_div (m := 65536) (by omega), Nat.mod_eq_of_lt lt, Nat.div_eq_of_lt lt]
  --> ⊢ True ∧ ↑(min (wSlack N.k (N.before 1 256) (N.before N.ratio 256)) 281474976710655 + 0) ≤ …
  grw [true_and, add_zero, min_le_left]
  --> ⊢ ↑(wSlack N.k (N.before 1 256) (N.before N.ratio 256)) ≤ 2 ^ 43 * Step.slack N.k (lev N.k N.E) N.A
  simpa only [before, ratio, Pi.one_apply, mul_one] using slack

attribute [irreducible] counts sums lv look rise ratio size want rho promise before free

end Node

scoped macro:80 f:term:81 " ⊚ " N:term:81 : term =>
  `($f (Node.keep $N) (Node.lv $N) (Node.k $N) #(Node.A $N) (Node.E $N (Node.A $N)) (Node.L $N) (Node.R $N))

end Fast

end

section -- Gen.Lower.Fast_Scan


/-! Sums over all moves, without the model (fScan in src/walk/fast.txt). -/

namespace Fast
open Problem Finset Numerics CP CP.Spec CP.Local CP.Moves CP.Board Walk

variable {A : Finset Site} {m u y z : ℕ}

theorem fMask_lt (a c b : ℕ) : fMask a c b < 1024 := (fMask_def ..).trans_lt (Nat.mod_lt _ (by omega))

theorem fMask_bits (h : Facts) {a c b : ℕ} (ha : a < 256) (hc : c < 256) (hb : b < 256) (e : fMask a c b / 2 ^ y % 2 = 0) :
    2 * a / 2 ^ y % 2 + 4 * c / 2 ^ y % 8 + 2 * b / 2 ^ y % 2 = 0 := by
  obtain ge | lt := le_or_gt 10 y
  --> ge : 10 ≤ y
  · have := Nat.pow_le_pow_right two_pos ge
    --> this : 2 ^ 10 ≤ 2 ^ y
    simp (disch := omega) only [Nat.div_eq_of_lt]
  --> lt : y < 10
  obtain ⟨i, hi, parts⟩ : ∃ i < 16777216, i / 65536 = a ∧ i / 256 % 256 = c ∧ i % 256 = b := ⟨65536 * a + 256 * c + b, by clear e; /-> ⊢ 65536 * a + 256 * c + b < 16777216 ∧ (65536 * a + 256 * c + b) / 65536 = a ∧ (65536 * a + 256 * c + b) / 256 % 256 = c ∧ (65536 * a + 256 * c + b) % 256 = b -/ omega⟩
  have : ∑ y ∈ range 10, (1 - fMask a c b / 2 ^ y % 2) * (2 * a / 2 ^ y % 2 + 4 * c / 2 ^ y % 8 + 2 * b / 2 ^ y % 2) = 0 := by
    simpa only [parts, fMissed_def, sum_range_succ, sum_range_zero, zero_add, Nat.reducePow] using h.fMask i hi
  simpa only [e, Nat.sub_zero, one_mul] using sum_eq_zero_iff.1 this y (mem_range.2 lt)

theorem fMask_rate (h : Facts) (b : Box 8 A) {x : ℤ} (e : fMask (column A (x - 1)) (column A x) (column A (x + 1)) / 2 ^ y % 2 = 0) :
    rateAt A (x, y - 1) = 0 := by
  have bits := fMask_bits h (column_lt ..) (column_lt ..) (column_lt ..) e
  --> bits : 2 * column A (x - 1) / 2 ^ y % 2 + 4 * column A x / 2 ^ y % 8 + 2 * column A (x + 1) / 2 ^ y % 2 = 0
  have no (x) (s i : ℕ) {p} (e : 2 ^ s * column A x / 2 ^ y / 2 ^ i % 2 = 0) (hp : (x, ((y + i : ℕ) - s : ℤ)) = p) : chi A p = 0 := by
    rwa [Nat.div_div_eq_div_mul, ← pow_add, mul_comm, digit_eq_chi (testBit_shifted b), hp] at e
  refine Nat.le_zero.1 ((rateAt_le ..).trans_eq ?_)
  --> ⊢ chi A (x, ↑y - 1) + count A (x, ↑y - 1) = 0
  simp only [count, Nat.add_eq_zero_iff, Prod.mk_add_mk]
  --> ⊢ chi A (x, ↑y - 1) = 0 ∧ ((chi A (x + 1, ↑y - 1 + 0) = 0 ∧ chi A (x + -1, ↑y - 1 + 0) = 0) ∧ chi A (x + 0, ↑y - 1 + 1) = 0) ∧ chi A (x + 0, ↑y - 1 + -1) = 0
  clear e
  refine ⟨no x 2 1 ?_ ?_, ⟨⟨no (x + 1) 1 0 ?_ ?_, no (x - 1) 1 0 ?_ ?_⟩, no x 2 2 ?_ ?_⟩, no x 2 0 ?_ ?_⟩
  --> ⊢ 2 ^ 2 * column A x / 2 ^ y / 2 ^ 1 % 2 = 0
  all_goals
    generalize 2 ^ y = Y at bits ⊢
    simp only [Nat.reducePow, Prod.mk.injEq, true_and]
    omega

theorem lanes_step (A : Finset Site) (x : ℤ) : letI Q := lanes A 5 (x - 1)
    Q % 256 = column A (x - 1) ∧ Q / 8192 % 256 = column A x ∧ Q / 67108864 % 256 = column A (x + 1) ∧
    lanes A 4 (x - 1 - 4) / 8192 + 549755813888 * column A (x - 1) = lanes A 4 (x - 4) ∧
    Q / 8192 + 4503599627370496 * column A (x + 4) = lanes A 5 x := by
  have div (n x) : lanes A (n + 1) x / 8192 = lanes A n (x + 1) ∧ lanes A (n + 1) x % 256 = column A x := by
    have := column_lt A x
    --> this : column A x < 256
    rw [lanes]
    --> ⊢ (2 ^ 13 * lanes A n (x + 1) + column A x) / 8192 = lanes A n (x + 1) ∧ (2 ^ 13 * lanes A n (x + 1) + column A x) % 256 = column A x
    omega
  simp only [← Nat.div_div_eq_div_mul _ 8192 8192, div, sub_add_cancel, true_and]
  --> ⊢ lanes A 3 (x - 1 - 4 + 1) + 549755813888 * column A (x - 1) = lanes A 4 (x - 4) ∧ lanes A 4 x + 4503599627370496 * column A (x + 4) = lanes A 5 x
  simp only [lanes, sub_eq_add_neg, add_assoc x, Int.reduceAdd]
  omega

namespace Node

variable (N : Node)

/-- The scan at the cell `z` of column `7 - u`, with `m` left of the mask. -/
noncomputable def scan (u m f r c : ℕ) : ℕ := fScan (1024 * (u + 1) + m) (lanes N.A 4 (7 - u - 4)) (lanes N.A 5 (7 - u)) f r c ⊚ N

theorem sums_succ (hz : z < 256) : wadd (N.before N.ratio z) (wmul (N.rate z) (N.ratio z)) = N.before N.ratio (z + 1) ∧
    wadd (N.counts z) (wmul (N.rate z) (wadd (1024 * N.size z) 1)) = N.counts (z + 1) := by
  obtain ⟨a, b, c⟩ := N.before_le (z := z + 1) hz
  --> a : N.before 1 (z + 1) < 320;  b : N.free + N.before N.size (z + 1) ≤ 32768
  --> c : N.before N.ratio (z + 1) ≤ 2 ^ 49 * N.before 1 (z + 1)
  have small := N.small (z := z)
  --> small : N.rate z < 256 ∧ N.size z < 8192 ∧ N.want z < 512 ∧ N.ratio z < 2 ^ 49
  have step (f : ℕ → ℕ) (lt : f z < 2 ^ 64 ∧ N.before f (z + 1) < 2 ^ 64) : wadd (N.before f z) (wmul (N.rate z) (f z)) = N.before f (z + 1) := by
    rw [before_succ] at lt ⊢
    --> lt : f z < 2 ^ 64 ∧ N.before f z + N.rate z * f z < 2 ^ 64
    --> ⊢ wadd (N.before f z) (wmul (N.rate z) (f z)) = N.before f z + N.rate z * f z
    rw [wmul_eq (by omega) lt.1, Nat.mod_eq_of_lt (by omega), wadd_of_lt lt.2]
  rw [wadd_of_lt (b := 1) (by omega), counts, counts]
  --> ⊢ … ∧ wadd (N.before (fun x => 1024 * N.size x + 1) z) (wmul (N.rate z) (1024 * N.size z + 1)) = N.before (fun x => 1024 * N.size x + 1) (z + 1)
  exact ⟨step _ (by omega), step (1024 * N.size · + 1) (by rw [← counts, counts_eq]; /-> ⊢ 1024 * N.size z + 1 < 2 ^ 64 ∧ 1024 * N.before N.size (z + 1) + N.before 1 (z + 1) < 2 ^ 64 -/ omega)⟩

/-- The result of `s` is right, if its pending look `f` completes the sums before `z`. -/
def Scans (z : ℕ) (s : ℕ → ℕ → ℕ → ℕ) : Prop := ∀ f r c, letI x := fArgument f N.lv N.k #N.A (N.E N.A)
  wadd r (wmul (fRate (f % 128)) (wRatio x)) = N.before N.ratio z ∧
    wadd c (wmul (fRate (f % 128)) (wadd (1024 * fSize N.keep #N.A f (wRatio x)) 1)) = N.counts z → s f r c ≠ 0 →
  x < 134217728 ∧ s f r c = fTotals N.k #N.A (N.before N.ratio 256) (N.counts 256) ∧ ∀ c, z ≤ c → N.rate c ≠ 0 → N.rise c < 134217728

theorem scan_move (hu : u ≤ 14) (hy : y < 10) (hz : z = 16 * (14 - u) + y) (lt : m < 1024) (low : m % 2 ^ (y + 1) = 2 ^ y)
    (s : N.Scans (z + 1) (N.scan u (m - 2 ^ y))) : N.Scans z (N.scan u m) := fun f r c sums => by
  --> ⊢ N.scan u m f r c ≠ 0 → fArgument f N.lv N.k (#N.A) (N.E N.A) < 134217728 ∧ N.scan u m f r c = fTotals N.k (#N.A) (N.before N.ratio 256) (N.counts 256) ∧ ∀ (c : ℕ), z ≤ c → N.rate c ≠ 0 → N.rise c < 134217728
  have first := (N.energy.facts.fFirst m lt y hy).neg_resolve_left low
  --> first : fFirst m = 65536 * (2 ^ y - 1) + 2 ^ (9 - y)
  have le := low ▸ m.mod_le _
  --> le : 2 ^ y ≤ m
  have pos := y.two_pow_pos
  --> pos : 0 < 2 ^ y
  clear low
  replace first : fFirst m % 65536 = 2 ^ (9 - y) ∧ fFirst m / 65536 = 2 ^ y - 1 := by
    have := Nat.pow_le_pow_right two_pos (Nat.sub_le 9 y)
    --> this : 2 ^ (9 - y) ≤ 2 ^ 9
    generalize 2 ^ (9 - y) = a, 2 ^ y - 1 = b at *
    --> a b : ℕ;  first : fFirst m = 65536 * b + a;  this : a ≤ 2 ^ 9
    --> ⊢ fFirst m % 65536 = a ∧ fFirst m / 65536 = b
    omega
  obtain ⟨z256, todo⟩ : z < 256 ∧ (1024 * (u + 1) + m) % 1024 = m ∧ m ≠ 0 ∧ 1024 * (u + 1) + m ≠ 0 ∧
    1024 * (u + 1) + m - 1 - (2 ^ y - 1) = 1024 * (u + 1) + (m - 2 ^ y) := by omega
  have look := (fGlance_eq N.energy.facts N.energy.side N.board.wide z256 hy (x := 7 - u)
    (by clear * - hz hu hy; rw [cell, Prod.mk.injEq]; omega)).trans (N.fLook_eq (by clear * - hz hy; /-> ⊢ z < 256 ∧ z % 16 < 10 -/ omega))
  --> look : fGlance N.k (wmul (lanes N.A 4 (7 - ↑u - 4)) (2 ^ (9 - y))) (wmul (lanes N.A 5 (7 - ↑u)) (2 ^ (9 - y))) = N.look z
  replace s := s (N.look z) (N.before N.ratio z) (N.counts z)
  rw [scan, fScan_def]
  simp only [todo, first, look, sums, folds, parts, N.sums_succ z256, if_false, false_or, scan, ite_ne_left_iff] at s ⊢
  rintro ⟨ok, ne⟩
  --> ok : ¬134217728 ≤ fArgument f N.lv N.k (#N.A) (N.E N.A)
  --> ne : 0 ≠ fScan (1024 * (u + 1) + (m - 2 ^ y)) (lanes N.A 4 (7 - ↑u - 4)) (lanes N.A 5 (7 - ↑u)) (N.look z) (N.before N.ratio z) (N.counts z) N.keep N.lv N.k (#N.A) (N.E N.A) N.L N.R
  --> ⊢ … ∧ (if 134217728 ≤ fArgument f N.lv N.k (#N.A) (N.E N.A) then 0 else fScan (1024 * (u + 1) + (m - 2 ^ y)) (lanes N.A 4 (7 - ↑u - 4)) (lanes N.A 5 (7 - ↑u)) (N.look z) (N.before N.ratio z) (N.counts z) N.keep N.lv N.k (#N.A) (N.E N.A) N.L N.R) = … ∧ …
  obtain ⟨here, e, later⟩ := s ⟨trivial, trivial⟩ ne.symm
  --> here : N.rise z < 134217728
  --> e : fScan (1024 * (u + 1) + (m - 2 ^ y)) (lanes N.A 4 (7 - ↑u - 4)) (lanes N.A 5 (7 - ↑u)) (N.look z) (N.before N.ratio z) (N.counts z) N.keep N.lv N.k (#N.A) (N.E N.A) N.L N.R = fTotals N.k (#N.A) (N.before N.ratio 256) (N.counts 256)
  --> later : ∀ (c : ℕ), z + 1 ≤ c → N.rate c ≠ 0 → N.rise c < 134217728
  exact ⟨not_le.1 ok, (if_neg ok).trans e, fun c le r0 => le.eq_or_lt.elim (· ▸ here) (later c · r0)⟩

theorem scan_advance (hu : u ≤ 14) :
    N.scan (u + 1) 0 = N.scan u (fMask (column N.A (7 - u - 1)) (column N.A (7 - u)) (column N.A (7 - u + 1))) := by
  ext f r c
  --> f r c : ℕ  ⊢ N.scan (u + 1) 0 f r c = N.scan u … f r c
  rw [scan, fScan_def, Nat.cast_succ, ← sub_sub]
  generalize ht : 1024 * (u + 1 + 1) + 0 = t
  --> t : ℕ;  ht : 1024 * (u + 1 + 1) + 0 = t  ⊢ (long)
  have todo : t % 1024 = 0 ∧ ¬t < 1024 ∧ t ≠ 1024 ∧ ((23 - (t - 1024) / 1024 % 16 : ℕ) - 11 : ℤ) = 7 - u + 4 := by omega
  have e (m) (h : m < 1024) : t - 1 - (1023 - m) = 1024 * (u + 1) + m := by omega
  simp only [todo, fColumn_eq N.board.wide, lanes_step, mul_comm (column ..), e _ (fMask_lt ..), if_true, if_false, scan]

variable {N} {s : ℕ → ℕ → ℕ → ℕ}

theorem Scans.skip (h : N.Scans (z + 1) s) (r0 : N.rate z = 0) : N.Scans z s := fun f r c sums ne =>
  (h f r c (by simpa only [counts, before_succ, r0, zero_mul, add_zero] using sums) ne).imp_right
    (.imp_right fun h c le r => h c (le.lt_of_ne fun e => r (e ▸ r0)) r)

theorem scans_end (hz : z ≤ 256) (lo : 240 ≤ z) : N.Scans z (N.scan 0 0) := by
  induction hz using Nat.decreasingInduction with
  | self =>
    --> lo : 240 ≤ 256  ⊢ N.Scans 256 (N.scan 0 0)
    intro f r c sums
    --> f r c : ℕ
    --> sums : wadd r (wmul (fRate (f % 128)) (wRatio (fArgument f N.lv N.k (#N.A) (N.E N.A)))) = N.before N.ratio 256 ∧ wadd c (wmul (fRate (f % 128)) (wadd (1024 * fSize N.keep (#N.A) f (wRatio (fArgument f N.lv N.k (#N.A) (N.E N.A)))) 1)) = N.counts 256
    --> ⊢ N.scan 0 0 f r c ≠ 0 → fArgument f N.lv N.k (#N.A) (N.E N.A) < 134217728 ∧ N.scan 0 0 f r c = fTotals N.k (#N.A) (N.before N.ratio 256) (N.counts 256) ∧ ∀ (c : ℕ), 256 ≤ c → N.rate c ≠ 0 → N.rise c < 134217728
    rw [scan]
    --> ⊢ fScan (1024 * (0 + 1) + 0) (lanes N.A 4 (7 - ↑0 - 4)) (lanes N.A 5 (7 - ↑0)) f r c N.keep N.lv N.k (#N.A) (N.E N.A) N.L N.R ≠ 0 → … ∧ fScan (1024 * (0 + 1) + 0) (lanes N.A 4 (7 - ↑0 - 4)) (lanes N.A 5 (7 - ↑0)) f r c N.keep N.lv N.k (#N.A) (N.E N.A) N.L N.R = … ∧ …
    iterate 3 rw [fScan_def]; simp only [sums, Nat.reduceAdd, Nat.reduceMul, Nat.reduceSub, Nat.reduceMod, Nat.reduceLT, one_ne_zero, Nat.zero_sub, ↓reduceIte]
    --> ⊢ (if False ∨ 134217728 ≤ … then 0 else …) ≠ 0 → fArgument f N.lv N.k (#N.A) (N.E N.A) < 134217728 ∧ (if False ∨ 134217728 ≤ fArgument f N.lv N.k (#N.A) (N.E N.A) then 0 else fTotals N.k (#N.A) (N.before N.ratio 256) (N.counts 256)) = fTotals N.k (#N.A) (N.before N.ratio 256) (N.counts 256) ∧ …
    exact fun ne => have ok := (ite_ne_left_iff.1 ne).1
      ⟨not_le.1 (not_or.1 ok).2, if_neg ok, fun c le r0 => absurd le (N.live r0).1.not_ge⟩
  --> h✝ : z < 256;  ih : 240 ≤ z + 1 → N.Scans (z + 1) (N.scan 0 0)
  | of_succ z _ ih => exact (ih (by omega)).skip (N.rate_zero (.inl lo))

theorem scans_column (hu : u ≤ 14) (hm : m = fMask (column N.A (7 - u - 1)) (column N.A (7 - u)) (column N.A (7 - u + 1)))
    (s : N.Scans (16 * (15 - u)) (N.scan u 0)) (hy : y ≤ 16) : N.Scans (16 * (14 - u) + y) (N.scan u (2 ^ y * (m / 2 ^ y))) := by
  have lt : m < 2 ^ 10 := hm ▸ fMask_lt ..
  induction hy using Nat.decreasingInduction with
  --> ⊢ N.Scans (16 * (14 - u) + 16) (N.scan u (2 ^ 16 * (m / 2 ^ 16)))
  | self => rwa [Nat.div_eq_of_lt (by omega), mul_zero, show 16 * (14 - u) + 16 = 16 * (15 - u) by omega]
  | of_succ y hy ih =>
    --> hy : y < 16;  ih : N.Scans (16 * (14 - u) + (y + 1)) (N.scan u (2 ^ (y + 1) * (m / 2 ^ (y + 1))))
    have split : 2 ^ y * (m / 2 ^ y) = 2 ^ (y + 1) * (m / 2 ^ (y + 1)) + 2 ^ y * (m / 2 ^ y % 2) := by
      rw [pow_succ, ← Nat.div_div_eq_div_mul, mul_assoc, ← mul_add, Nat.div_add_mod]
    obtain e | e := (m / 2 ^ y).mod_two_eq_zero_or_one
    --> e : m / 2 ^ y % 2 = 0
    · rw [split, e, mul_zero, add_zero]
      --> ⊢ N.Scans (16 * (14 - u) + y) (N.scan u (2 ^ (y + 1) * (m / 2 ^ (y + 1))))
      exact ih.skip (z := _ + y) (.trans (congrArg (rateAt _) (by clear * - hu hy; rw [cell, Prod.mk.injEq]; /-> ⊢ ↑((16 * (14 - u) + y) / 16) - 7 = 7 - ↑u ∧ ↑((16 * (14 - u) + y) % 16) - 1 = ↑y - 1 -/ omega))
        (fMask_rate N.energy.facts N.board.wide.box (hm ▸ e)))
    --> e : m / 2 ^ y % 2 = 1
    refine N.scan_move hu (not_le.1 fun ge => ?_) rfl ((Nat.mul_div_le ..).trans_lt lt) (by rw [pow_succ, Nat.mul_mod_mul_left, e, mul_one]) ?_
    --> ge : 10 ≤ y  ⊢ False
    · simp [Nat.div_eq_of_lt (lt.trans_le (Nat.pow_le_pow_right two_pos ge))] at e
    --> ⊢ N.Scans (16 * (14 - u) + y + 1) (N.scan u (2 ^ y * (m / 2 ^ y) - 2 ^ y))
    · rwa [split, e, mul_one, Nat.add_sub_cancel]

variable (N)

theorem fSums_eq : fSums ⊚ N = 0 ∨ fSums ⊚ N = N.sums := by
  have s (u) (hu : u ≤ 15) : N.Scans (16 * (15 - u)) (N.scan u 0) := by
    induction u with
    --> hu : 0 ≤ 15  ⊢ N.Scans (16 * (15 - 0)) (N.scan 0 0)
    | zero => exact scans_end (by omega) le_rfl
    --> ih : u ≤ 15 → N.Scans (16 * (15 - u)) (N.scan u 0);  hu : u + 1 ≤ 15
    --> ⊢ N.Scans (16 * (15 - (u + 1))) (N.scan (u + 1) 0)
    | succ u ih => simpa [N.scan_advance (u := u) (by omega)] using scans_column (by omega) rfl (ih (by omega)) (Nat.zero_le _)
  rw [show fSums ⊚ N = N.scan 15 0 0 0 0 from ?_]
  --> ⊢ N.scan 15 0 0 0 0 = 0 ∨ N.scan 15 0 0 0 0 = N.sums
  · refine or_iff_not_imp_left.2 fun ne => (s 15 le_rfl 0 0 0 ?_ ne).2.elim fun e h => e.trans (N.sums_eq fun c => h c c.zero_le)
    --> ne : ¬N.scan 15 0 0 0 0 = 0
    --> ⊢ wadd 0 (wmul (fRate (0 % 128)) (wRatio (fArgument 0 N.lv N.k (#N.A) (N.E N.A)))) = N.before N.ratio (16 * (15 - 15)) ∧ wadd 0 (wmul (fRate (0 % 128)) (wadd (1024 * fSize N.keep (#N.A) 0 (wRatio (fArgument 0 N.lv N.k (#N.A) (N.E N.A)))) 1)) = N.counts (16 * (15 - 15))
    have zero {x} (lt : x < 2 ^ 64) : wadd 0 (wmul (fRate 0) x) = 0 := by simp (disch := omega) [fRate_def, wmul_eq, wadd_of_lt]
    simp only [counts, before]
    --> ⊢ … = ∑ c ∈ range (16 * (15 - 15)), N.rate c * N.ratio c ∧ … = ∑ c ∈ range (16 * (15 - 15)), N.rate c * (1024 * N.size c + 1)
    exact ⟨zero ((wRatio_eq N.energy.facts _).2.trans (by omega)), zero (wadd_lt ..)⟩
  --> ⊢ fSums N.keep N.lv N.k (#N.A) (N.E N.A) N.L N.R = N.scan 15 0 0 0 0
  have a (i) (_ : i ∈ [4, 5, 6]) := (N.board.wide.byte i).1
  --> a : ∀ i ∈ [4, 5, 6], N.L / 256 ^ i % 256 = column N.A (-↑i)
  simp only [List.forall_mem_cons, Nat.reducePow, Nat.cast_ofNat] at a
  --> a : N.L / 4294967296 % 256 = column N.A (-4) ∧ N.L / 1099511627776 % 256 = column N.A (-5) ∧ N.L / 281474976710656 % 256 = column N.A (-6) ∧ ∀ x ∈ [], N.L / 256 ^ x % 256 = column N.A (-↑x)
  simp (disch := decide) only [fSums_def, scan, a, lanes, Nat.cast_ofNat, Int.reduceSub, Int.reduceAdd, column_zero N.board.box]
  --> ⊢ fScan 16384 0 (column N.A (-6) * 67108864 + column N.A (-5) * 549755813888 + column N.A (-4) * 4503599627370496) 0 0 0 N.keep N.lv N.k (#N.A) (N.E N.A) N.L N.R = fScan (1024 * (15 + 1) + 0) (2 ^ 13 * (2 ^ 13 * (2 ^ 13 * (2 ^ 13 * 0 + 0) + 0) + 0) + 0) (2 ^ 13 * (2 ^ 13 * (2 ^ 13 * (2 ^ 13 * (2 ^ 13 * 0 + column N.A (-4)) + column N.A (-5)) + column N.A (-6)) + 0) + 0) 0 0 0 N.keep N.lv N.k (#N.A) (N.E N.A) N.L N.R
  exact congrArg (fScan _ _ · _ _ _ ⊚ N) (by ring)

end Node

end Fast

end

section -- Gen.Lower.Fast_Hard


/-! Tokens, and the evaluation of all moves (fHard in src/walk/fast.txt). -/

namespace Fast
open Problem Finset Numerics Chance CP CP.Local CP.Moves CP.Board

/-- The promise and the blind mass of a node, and the prices of a failure and of the forced moves. -/
structure Deal where
  (v V : ℕ)
  K : NNReal
  S : ℕ → NNReal
  v_lt : v < 67108864
  V_lt : V < 67108864
  pos : 0 < V

def Fails (v V : ℕ) (K : ℝ) (t : ℕ) (c : ℝ) : Prop := v < V ∧ ∃ y, t = fToken y v 1 ∧ c = y * K

variable (N : Node) (D : Deal) {T : Set ℕ} {Q : ℕ → ℝ → Prop} {j s size t w y z : ℕ}

def Token (t : ℕ) (c : ℝ) : Prop := Fails D.v D.V D.K t c ∨
  ∃ z, N.rate z ≠ 0 ∧ 4194304 * N.size z * D.V < N.rho z * N.promise z ∧ ∃ y, t = fToken y (N.promise z) (512 + move N.A z) ∧ c = y * D.S z

def Deal.outlet (size : ℕ) (s : NNReal) (t : ℕ) : ℝ := if t < 4194304 * size * D.V then D.K else s

theorem Deal.outlet_nonneg (size : ℕ) (s : NNReal) (t : ℕ) : 0 ≤ D.outlet size s t := ite_nonneg D.K.2 s.2

theorem stops (y : ℕ) : Stops (fToken y 0 0) y := by
  rw [Stops, fToken_def, Nat.cast_le]
  --> ⊢ (68719476736 * y + 1024 * 0 + 0) % 1024 = 0 ∧ (68719476736 * y + 1024 * 0 + 0) / 68719476736 ≤ y
  omega

theorem pays_fail (h : D.v < D.V) : Pays T (Token N D) (fun _ => fToken y D.v 1) (y * D.K) := .ret (.inl ⟨h, y, rfl, rfl⟩)

theorem pays_outlet {s : NNReal} {v code : ℕ} (lo : 4194304 * size * D.v ≤ t)
    (h : 4194304 * size * D.V ≤ t → Pays T (Token N D) (fun _ => fToken y v code) (y * s)) :
    Pays T (Token N D) (fun _ => fOutlet t size D.V D.v y v code) (y * D.outlet size s t) := by
  rw [fOutlet_def, Deal.outlet]
  --> ⊢ Pays T (Token N D) (fun x => if t < 4194304 * size * D.V then fToken y D.v 1 else fToken y v code) (↑y * if t < 4194304 * size * D.V then ↑D.K else ↑s)
  split_ifs with c
  --> c : t < 4194304 * size * D.V  ⊢ Pays T (Token N D) (fun x => fToken y D.v 1) (↑y * ↑D.K)
  exacts [pays_fail N D (Nat.lt_of_mul_lt_mul_left (lo.trans_lt c)), h (not_lt.1 c)]

theorem pays_move (hz : N.rate z ≠ 0) (lo : 4194304 * N.size z * D.v ≤ t) (hi : t < N.rho z * N.promise z) :
    Pays T (Token N D) (fun _ => fOutlet t (N.size z) D.V D.v y
      (fValue N.k (N.rise z + N.lv - 67108864) (fChild (move N.A z) N.L N.R)) (512 + move N.A z)) (y * D.outlet (N.size z) (D.S z) t) := by
  rw [N.promise_eq (left_ne_zero_of_mul hi.ne_zero)]
  --> ⊢ Pays T (Token N D) (fun x => fOutlet t (N.size z) D.V D.v y (N.promise z) (512 + move N.A z)) …
  exact pays_outlet N D lo fun le => .ret (.inr ⟨z, hz, le.trans_lt hi, y, rfl, rfl⟩)

theorem fScale_le (y total den : ℕ) : fScale y total den * (den + 1) ≤ y * total := by
  rw [fScale_def]
  --> ⊢ (have s := max total den / 68719476736 + 1; min (y * (total / s) / (den / s + 1)) 268435455) * (den + 1) ≤ y * total
  extract_lets s
  --> s : ℕ  ⊢ min (y * (total / s) / (den / s + 1)) 268435455 * (den + 1) ≤ y * total
  have : den + 1 ≤ (den / s + 1) * s := (Nat.lt_mul_div_succ den (Nat.succ_pos _)).trans_eq (mul_comm ..)
  clear_value s
  grw [min_le_left, this, ← mul_assoc, Nat.div_mul_le_self, mul_assoc, Nat.div_mul_le_self]

structure Entry (s z : ℕ) : Prop where
  rate : fRate (s / 256 % 128) = N.rate z
  parts : N.rate z ≠ 0 → N.rise z < 134217728 ∧ s / 137438953472 = N.rise z ∧ s / 268435456 % 512 = N.want z ∧ s / 32768 % 8192 = N.size z ∧
    s / 256 % 128 = N.look z % 128 ∧ s % 256 = z ∧ s % 512 = move N.A z

theorem exists_entry (hz : z < 256) : ∃ c, Entry N (fEntry z ⊚ N) c := by
  have r0 := N.rate_zero (.inl le_rfl)
  --> r0 : N.rate 240 = 0
  have zero : ∃ c, Entry N 0 c := ⟨240, by simp [r0, fRate_def], absurd r0⟩
  by_cases hy : z % 16 < 10
  swap
  --> hy : ¬z % 16 < 10
  · simpa only [fEntry_def, hy, and_false, if_false]
  --> hy : z % 16 < 10
  simp only [fEntry_def, N.fLook_eq ⟨hz, hy⟩, N.folds]
  --> ⊢ ∃ c, Entry N (if N.rise z < 134217728 ∧ z % 16 < 10 then 137438953472 * (N.rise z % 134217728) + 268435456 * N.want z + (32768 * N.size z + (256 * (N.look z % 128) + z)) else 0) c
  split_ifs with lt
  swap
  --> lt : ¬(N.rise z < 134217728 ∧ z % 16 < 10)  ⊢ ∃ c, Entry N 0 c
  · exact zero
  --> lt : N.rise z < 134217728 ∧ z % 16 < 10  ⊢ ∃ c, Entry N (… + …) c
  have parts {x w s f t} (e : t = 137438953472 * x + 268435456 * w + (32768 * s + (256 * (f % 128) + z))) (hs : s < 8192) (hw : w < 512) :
      t / 137438953472 = x ∧ t / 268435456 % 512 = w ∧ t / 32768 % 8192 = s ∧ t / 256 % 128 = f % 128 ∧ t % 256 = z ∧ t % 512 = f % 2 * 256 + z := by
    clear * - e hs hw hz
    and_intros <;> omega
  rw [Nat.mod_eq_of_lt lt.1]
  --> ⊢ ∃ c, Entry N (137438953472 * N.rise z + 268435456 * N.want z + …) c
  specialize parts (x := N.rise z) (f := N.look z) rfl (N.small (z := z)).2.1 (N.small (z := z)).2.2.1
  exact ⟨z, by simp only [parts, N.parts], fun _ => ⟨lt.1, by rwa [N.parts.2.1] at parts⟩⟩

noncomputable def share (scale z : ℕ) : ℕ := 4194304 * N.size z * D.v + N.want z * scale

theorem Entry.times (h : Entry N s z) : fTimes s = N.rate z := by rw [fTimes_def, h.rate, Nat.mod_eq_of_lt N.small.1]

theorem Entry.terms (h : Entry N s z) : fTimes s * wRatio (s / 137438953472) = N.rate z * N.ratio z ∧
    fTimes s * (1024 * (s / 32768 % 8192) + 1) = N.rate z * (1024 * N.size z + 1) ∧ fTimes s * (s / 268435456 % 512) = N.rate z * N.want z ∧
    (∀ scale, fTimes s * fShare s scale D.v = N.rate z * share N D scale z) ∧ fTimes s * fRho #N.A (wRatio (s / 137438953472))
      * fValue N.k (s / 137438953472 + N.lv - 67108864) (fChild (s % 512) N.L N.R) = N.rate z * (N.rho z * N.promise z) := by
  rw [h.times]
  --> ⊢ N.rate z * wRatio (s / 137438953472) = N.rate z * N.ratio z ∧ N.rate z * (1024 * (s / 32768 % 8192) + 1) = N.rate z * (1024 * N.size z + 1) ∧ N.rate z * (s / 268435456 % 512) = N.rate z * N.want z ∧ (∀ (scale : ℕ), N.rate z * fShare s scale D.v = N.rate z * share N D scale z) ∧ N.rate z * … * … = N.rate z * (N.rho z * N.promise z)
  by_cases r0 : N.rate z = 0
  --> r0 : N.rate z = 0
  · simp only [r0, zero_mul, implies_true, and_self]
  --> r0 : ¬N.rate z = 0
  simp only [fShare_def, share, h.parts r0, N.folds, mul_assoc, N.rho_mul, implies_true, true_and]

theorem listed {s z : ℕ → ℕ} {n : ℕ} (h : ∀ i, Entry N (s i) (z i))
    (e : ∑ i ∈ range n, (if i = 0 ∨ s (i - 1) % 256 < s i % 256 then fCovers (s i / 256 % 128) else 4096) = 64 * #N.A) : N.Exact ∧
    (∀ f : ℕ → ℝ, ∑ c ∈ range 256, N.rate c * f c = ∑ i ∈ range n, N.rate (z i) * f (z i)) ∧
    ∀ f, ∑ i ∈ range n, N.rate (z i) * f (z i) = N.before f 256 ∧ ∀ k < n, ∑ i ∈ range k, N.rate (z i) * f (z i) = N.before f (z k) := by
  have up (i) (hi : i < n) : (i = 0 ∨ s (i - 1) % 256 < s i % 256) ∧ N.rate (z i) ≠ 0 := by
    rw [← add_sum_erase _ _ (mem_range.2 hi), fCovers_def, (h i).rate] at e
    --> e : ((if i = 0 ∨ s (i - 1) % 256 < s i % 256 then if N.rate (z i) = 0 then 4096 else N.rate (z i) * (16 + s i / 256 % 128 % 2 * 64 - fCap (s i / 256 % 128)) else 4096) + ∑ x ∈ (range n).erase i, if x = 0 ∨ s (x - 1) % 256 < s x % 256 then fCovers (s x / 256 % 128) else 4096) = 64 * #N.A
    have := N.lt
    --> this : #N.A < 64
    split_ifs at e with a b
    --> a : i = 0 ∨ s (i - 1) % 256 < s i % 256;  b : N.rate (z i) = 0;  e : (4096 + …) = 64 * #N.A
    exacts [by omega, ⟨a, b⟩, by omega]
  have parts (i hi) := (h i).parts (up i hi).2
  --> parts : ∀ i < n, N.rise (z i) < 134217728 ∧ s i / 137438953472 = N.rise (z i) ∧ s i / 268435456 % 512 = N.want (z i) ∧ s i / 32768 % 8192 = N.size (z i) ∧ s i / 256 % 128 = N.look (z i) % 128 ∧ s i % 256 = z i ∧ s i % 512 = move N.A (z i)
  have small (i hi) := (N.live (up i hi).2).1
  --> small : ∀ i < n, z i < 256
  have mono : StrictMonoOn z (Set.Iio n) := (strictMonoOn_Iic_of_lt_succ (n := n - 1) fun i hi => by
    --> i : ℕ;  hi : i < n - 1  ⊢ z i < z (Order.succ i)
    simpa [parts i (by omega), parts (i + 1) (by omega)] using (up (i + 1) (by omega)).1).mono fun _ => Nat.le_sub_one_of_lt
  have inj {k} (le : k ≤ n) : Set.InjOn z (range k) := mono.injOn.mono fun _ m => (mem_range.1 m).trans_le le
  have all (c) (r0 : N.rate c ≠ 0) : ∃ i < n, z i = c := by
    rw [← N.covers, Node.before, ← sum_sdiff (image_subset_iff.2 fun i hi => mem_range.2 (small i (mem_range.1 hi))), sum_image (inj le_rfl)] at e
    --> e : … = ∑ x ∈ range 256 \ image z (range n), N.rate x * (16 + chi N.A (cell x) * 64 - cap N.k N.A (cell x)) + ∑ x ∈ range n, N.rate (z x) * (16 + chi N.A (cell (z x)) * 64 - cap N.k N.A (cell (z x)))
    replace e := right_eq_add.1 (.trans (sum_congr rfl fun i hi => by
      --> i : ℕ;  hi : i ∈ range n
      --> ⊢ N.rate (z i) * (16 + chi N.A (cell (z i)) * 64 - cap N.k N.A (cell (z i))) = if i = 0 ∨ s (i - 1) % 256 < s i % 256 then fCovers (s i / 256 % 128) else 4096
      simp only [up i (mem_range.1 hi), fCovers_def, (parts i (mem_range.1 hi)).2.2.2.2.1, Nat.mod_mod_of_dvd _ (by omega : 2 ∣ 128), N.parts, if_true, if_false]) e)
    --> e : ∑ x ∈ range 256 \ image z (range n), N.rate x * (16 + chi N.A (cell x) * 64 - cap N.k N.A (cell x)) = 0
    by_contra no
    --> no : ¬∃ i < n, z i = c  ⊢ False
    have := (mul_eq_zero.1 (sum_eq_zero_iff.1 e c (by simpa [(N.live r0).1] using no))).resolve_left r0
    --> this : 16 + chi N.A (cell c) * 64 - cap N.k N.A (cell c) = 0
    have := cap_lt N.k N.A (cell c)
    --> this : cap N.k N.A (cell c) < 16 + chi N.A (cell c) * 48
    omega
  have key {M : Type} [AddCommMonoid M] (f : ℕ → M) {k c} (le : k ≤ n) (lt : ∀ i < n, z i < c ↔ i < k) :
      ∑ i ∈ range k, N.rate (z i) • f (z i) = ∑ c ∈ range c, N.rate c • f c := by
    refine sum_of_injOn z (inj le) (fun i => by clear * - le lt; grind) (fun x hx no => ?_) fun _ _ => rfl
    --> x : ℕ;  hx : x ∈ range c;  no : x ∉ z '' ↑(range k)  ⊢ N.rate x • f x = 0
    rw [not_imp_comm.1 (all x) fun ⟨i, hi, e⟩ => no ⟨i, mem_range.2 ((lt i hi).1 (e ▸ mem_range.1 hx)), e⟩, zero_smul]
  have whole (i hi) := iff_of_true (small i hi) hi
  --> whole : ∀ i < n, z i < 256 ↔ i < n
  exact ⟨fun c r0 => (all c r0).elim fun i h => h.2 ▸ (parts i h.1).1, fun f => by simpa only [nsmul_eq_mul] using (key f le_rfl whole).symm,
    fun f => by simpa only [Node.before, smul_eq_mul] using And.intro (key f le_rfl whole) fun k (hk : k < n) => key f hk.le fun i hi => mono.lt_iff_lt hi hk⟩

theorem gap_parts {g r c s M : ℕ} (e : g = M + r * c - r * s) (le : r * s ≤ M) :
    g - M = r * (c - s) ∧ max g M - M = r * (c - s) ∧ M - min g M = r * (s - c) := by
  rw [Nat.mul_sub, Nat.mul_sub]
  --> ⊢ g - M = r * c - r * s ∧ max g M - M = r * c - r * s ∧ M - min g M = r * s - r * c
  omega

theorem exists_price {a b : ℝ} (a0 : 0 ≤ a) (b0 : 0 < b) : ∃ H : NNReal, H * b = a :=
  ⟨⟨a / b, by positivity⟩, div_mul_cancel₀ _ b0.ne'⟩

theorem fToken_ne (y v : ℕ) {code : ℕ} (h : code % 1024 ≠ 2) : fToken y v code ≠ 2 := by
  rw [fToken_def]
  --> ⊢ 68719476736 * y + 1024 * v + code ≠ 2
  omega

noncomputable def redirect (H : NNReal) (z t : ℕ) : ℝ := if t < N.rho z * N.promise z then D.outlet (N.size z) (D.S z) t else H

/-- The parts of the free channel, and the prices of hard() and the extras. -/
structure Split where
  (b c debt scale : ℕ)
  H : NNReal
  extra : ℕ → ℝ
  b_eq : 4194304 * N.free * D.v = b
  c_eq : fStops N.keep D.V #N.A N.sums = c
  debt_eq : 32 * fUnit #N.A * (N.sums / 65536) - c = debt
  scale_eq : (min b (fSpend N.keep D.v N.free - debt) - c) / N.before N.want 256 = scale
  hard : H * (N.before (fun z => share N D scale z - N.rho z * N.promise z) 256 + (b - c - N.before N.want 256 * scale) + 1 : ℕ)
    = ∑ z ∈ range 256, N.rate z * ∑ t ∈ Ico (share N D scale z) (N.rho z * N.promise z), D.outlet (N.size z) (D.S z) t
      + ∑ t ∈ Ico b c, D.outlet N.free 1 t + debt
  joined : Joined N.rate (N.want · * scale) (4194304 * N.size · * D.v) (redirect N D H) 256 extra

theorem exists_split : Nonempty (Split N D) := by
  refine (exists_price ?_ ?_).elim fun H hH => (exists_joined _ _ _ (redirect N D H) (fun _ _ => ite_nonneg (D.outlet_nonneg ..) H.2) _).elim
    fun e he => ⟨_, _, _, _, H, e, rfl, rfl, rfl, rfl, hH, he⟩
  · simp only [Deal.outlet]
    positivity
  · positivity

variable {N D} (S : Split N D)

theorem Split.extras_le : N.before N.want 256 * S.scale ≤ S.b - S.c := by grw [← S.scale_eq, Nat.mul_div_le, min_le_left]

theorem sum_wants (z : ℕ) : ∑ i ∈ range z, N.rate i * (N.want i * s) = N.before N.want z * s := by simp only [Node.before, sum_mul, mul_assoc]

theorem Split.small (z : ℕ) : N.rate z * share N D S.scale z ≤ 9223372036854775808 := by
  by_cases r0 : N.rate z = 0
  --> r0 : N.rate z = 0
  · simp only [r0, zero_mul, Nat.zero_le]
  --> r0 : ¬N.rate z = 0
  grw [N.le_before _ (N.live r0).1]
  --> ⊢ N.before (share N D S.scale) 256 ≤ 9223372036854775808
  trans 4194304 * (N.free + N.before N.size 256) * D.v
  --> ⊢ N.before (share N D S.scale) 256 ≤ 4194304 * (N.free + N.before N.size 256) * D.v
  · simp only [Node.before, share, mul_add, sum_add_distrib]
    --> ⊢ ∑ x ∈ range 256, N.rate x * (4194304 * N.size x * D.v) + ∑ x ∈ range 256, N.rate x * (N.want x * S.scale) ≤ (4194304 * N.free + 4194304 * ∑ c ∈ range 256, N.rate c * N.size c) * D.v
    grw [sum_wants, S.extras_le, Nat.sub_le, add_mul, S.b_eq, add_comm, mul_sum, sum_mul]
    --> ⊢ S.b + … ≤ S.b + ∑ i ∈ range 256, 4194304 * (N.rate i * N.size i) * D.v
    simp only [mul_assoc, mul_left_comm (N.rate _), le_rfl]
  --> ⊢ 4194304 * (N.free + N.before N.size 256) * D.v ≤ 9223372036854775808
  · grw [N.free_add, N.tickets_le, D.v_lt]

/-- `X` follows the free channel, or gives up. -/
def Split.Soft (j y w : ℕ) (X : Draw → ℕ) : Prop := (∀ d, X d = 0) ∨ ∃ Y : ℕ → Draw → ℕ,
  (∀ u, Pays {j + 1} (Token N D) (Y u) (y * if u < N.before N.want 256 * S.scale then S.extra u else S.H)) ∧
  ∀ d, letI t := fFree d j D.V w N.free; X d = if t < S.c then fToken y 0 0 else if S.b ≤ t then fToken y D.v 1 else Y (t - S.c) d

scoped macro "subst_let " x:ident e:term : tactic => `(tactic| (have : $x = _ := $e; clear_value $x:ident; subst $x))

theorem Split.fHard_pays (own : fOwn D.v N.k N.lv N.L N.R = D.v) (j y w : ℕ) :
    Pays {j + 1} (Token N D) (fun d => fHard d j 0 y D.v w D.V ⊚ N) (y * S.H) ∧ S.Soft j y w fun d => fHard d j 1 y D.v w D.V ⊚ N := by
  have eq (d soft) := fHard_def d j soft y D.v w D.V ⊚ N
  extract_lets -merge at eq
  --> seen✝ wanted✝ extra✝ refs✝ gap✝ weight✝ outlet✝ : ℕ → ℕ
  expose_names
  --> key0 key1 key2 key3 key4 key5 key6 key7 key8 key9 key10 key11 key12 key13 key14 count : ℕ
  --> seen : ℕ → ℕ;  covered totals : ℕ;  wanted : ℕ → ℕ;  sums free c v b wants debt scale : ℕ
  --> extra refs : ℕ → ℕ;  touch warm : ℕ;  gap weight : ℕ → ℕ;  inflow go y1 : ℕ;  outlet : ℕ → ℕ
  have cells (i) : ∃ z, Entry N (seen i) z := exists_entry N (Nat.mod_lt _ (by decide))
  clear_value seen count
  choose z entry using cells
  --> z : ℕ → ℕ;  entry : ∀ (i : ℕ), Entry N (seen i) (z i)
  obtain bad | ok := em (covered ≠ 64 * #N.A)
  --> bad : covered ≠ 64 * #N.A
  · exact ⟨.zero (by positivity) fun d => (eq d 0).trans (if_pos bad), .inl fun d => (eq d 1).trans (if_pos bad)⟩
  --> ok : ¬covered ≠ 64 * #N.A
  obtain ⟨exact, enum, sum⟩ := listed N entry (not_not.1 ok)
  --> exact : N.Exact
  --> enum : ∀ (f : ℕ → ℝ), ∑ c ∈ range 256, ↑(N.rate c) * f c = ∑ i ∈ range count, ↑(N.rate (z i)) * f (z i)
  --> sum : ∀ (f : ℕ → ℕ), ∑ i ∈ range count, N.rate (z i) * f (z i) = N.before f 256 ∧ ∀ k < count, ∑ i ∈ range k, N.rate (z i) * f (z i) = N.before f (z k)
  have terms (i) := (entry i).terms N D
  subst_let sums (by simp only [sums, totals, terms, sum, sum (1024 * N.size · + 1), ← N.sums_eq exact, Node.counts] : sums = N.sums)
  subst_let wants (by simp only [wants, wanted, terms, sum] : wants = N.before N.want 256)
  subst_let free N.sums_parts.1
  subst_let v own
  subst_let b S.b_eq
  subst_let c S.c_eq
  subst_let debt S.debt_eq
  subst_let scale S.scale_eq
  suffices hard : Pays {j + 1} (Token N D) (fun d => outlet (randint d (j + 1) (go + (S.c - S.b) + S.debt))) (y * S.H) by
    --> hard : Pays {j + 1} (Token N D) (fun d => outlet (randint d (j + 1) (go + (S.c - S.b) + S.debt))) (↑y * ↑S.H)
    refine ⟨hard.congr fun d => by simp only [eq, ok, lt_irrefl, if_true, if_false], .inr ⟨fun u d =>
      letI out := if u < N.before N.want 256 * S.scale then extra u else 2
      if out = 2 then outlet (randint d (j + 1) (go + (S.c - S.b) + S.debt)) else out, fun u => ?_, fun d => ?_⟩⟩
    swap
    --> d : Draw
    --> ⊢ (fun d => …) d = if fFree d j D.V w N.free < S.c then fToken y 0 0 else if S.b ≤ fFree d j D.V w N.free then fToken y D.v 1 else (fun u d => if (if u < N.before N.want 256 * S.scale then extra u else 2) = 2 then outlet (randint d (j + 1) (go + (S.c - S.b) + S.debt)) else if u < N.before N.want 256 * S.scale then extra u else 2) (fFree d j D.V w N.free - S.c) d
    · by_cases ge : S.b ≤ fFree d j D.V w N.free <;> simp only [eq, ok, ge, one_ne_zero, if_true, if_false, fToken_ne y D.v (code := 1) (by decide)]
    --> u : ℕ
    --> ⊢ Pays {j + 1} (Token N D) ((fun u d => if (if u < N.before N.want 256 * S.scale then extra u else 2) = 2 then outlet (randint d (j + 1) (go + (S.c - S.b) + S.debt)) else if u < N.before N.want 256 * S.scale then extra u else 2) u) (↑y * if u < N.before N.want 256 * S.scale then S.extra u else ↑S.H)
    by_cases lt : u < N.before N.want 256 * S.scale
    swap
    --> lt : ¬u < N.before N.want 256 * S.scale
    · simpa only [lt, if_true, if_false] using hard
    --> lt : u < N.before N.want 256 * S.scale
    simp only [if_pos lt]
    --> ⊢ Pays {j + 1} (Token N D) (fun d => if extra u = 2 then … else extra u) (↑y * S.extra u)
    generalize eo : extra u = out
    --> out : ℕ;  eo : extra u = out
    --> ⊢ Pays {j + 1} (Token N D) (fun d => if out = 2 then … else out) (↑y * S.extra u)
    unfold extra at eo
    extract_lets -merge +onlyGivenNames _ i at eo
    --> find✝ : ℕ → ℕ → ℕ;  i : ℕ
    clear_value i
    simp only [terms, ← mul_assoc] at eo
    obtain ⟨-, rfl⟩ | ⟨hit, eo⟩ := ite_eq_iff.1 eo
    --> ⊢ Pays {j + 1} (Token N D) (fun d => if 0 = 2 then … else 0) (↑y * S.extra u)
    · exact .zero (mul_nonneg y.cast_nonneg (S.joined.1 u)) fun _ => rfl
    --> hit : ¬(count ≤ i ∨ u < wanted i * S.scale ∨ wanted i * S.scale + N.rate (z i) * N.want (z i) * S.scale ≤ u)
    simp only [not_or, not_le, not_lt] at hit
    --> hit : i < count ∧ wanted i * S.scale ≤ u ∧ u < wanted i * S.scale + N.rate (z i) * N.want (z i) * S.scale
    have before : wanted i = N.before N.want (z i) := by simp only [wanted, terms, (sum _).2 i hit.1]
    rw [before, ← sum_wants, mul_assoc] at hit
    --> hit : i < count ∧ ∑ i ∈ range (z i), N.rate i * (N.want i * S.scale) ≤ u ∧ u < ∑ i ∈ range (z i), N.rate i * (N.want i * S.scale) + N.rate (z i) * (N.want (z i) * S.scale)
    have r0 : N.rate (z i) ≠ 0 := left_ne_zero_of_mul (Nat.pos_of_lt_add_right (hit.2.1.trans_lt hit.2.2)).ne'
    simp only [(entry i).parts r0, (entry i).times, N.folds, N.rho_mul, before] at eo
    --> eo : (if 4194304 * N.size (z i) * D.v + (u - N.before N.want (z i) * S.scale) / N.rate (z i) < N.rho (z i) * N.promise (z i) then fOutlet (4194304 * N.size (z i) * D.v + (u - N.before N.want (z i) * S.scale) / N.rate (z i)) (N.size (z i)) D.V D.v y (fValue N.k (N.rise (z i) + N.lv - 67108864) (fChild (move N.A (z i)) N.L N.R)) (512 + move N.A (z i)) else 2) = out
    rw [S.joined.2.1 _ _ hit.2, sum_wants, redirect]
    --> ⊢ Pays {j + 1} (Token N D) … (↑y * if (fun x => 4194304 * N.size x * D.v) (z i) + (u - N.before N.want (z i) * S.scale) / N.rate (z i) < N.rho (z i) * N.promise (z i) then D.outlet (N.size (z i)) (D.S (z i)) ((fun x => 4194304 * N.size x * D.v) (z i) + (u - N.before N.want (z i) * S.scale) / N.rate (z i)) else ↑S.H)
    obtain ⟨lt, rfl⟩ | ⟨ge, rfl⟩ := ite_eq_iff.1 eo
    swap
    --> ge : ¬4194304 * N.size (z i) * D.v + (u - N.before N.want (z i) * S.scale) / N.rate (z i) < N.rho (z i) * N.promise (z i)
    --> eo : (if 4194304 * N.size (z i) * D.v + (u - N.before N.want (z i) * S.scale) / N.rate (z i) < N.rho (z i) * N.promise (z i) then fOutlet (4194304 * N.size (z i) * D.v + (u - N.before N.want (z i) * S.scale) / N.rate (z i)) (N.size (z i)) D.V D.v y (fValue N.k (N.rise (z i) + N.lv - 67108864) (fChild (move N.A (z i)) N.L N.R)) (512 + move N.A (z i)) else 2) = 2
    --> ⊢ Pays {j + 1} (Token N D) (fun d => if 2 = 2 then … else 2) …
    · simpa only [ge, if_true, if_false] using hard
    --> lt : 4194304 * N.size (z i) * D.v + (u - N.before N.want (z i) * S.scale) / N.rate (z i) < N.rho (z i) * N.promise (z i)
    --> eo : … = fOutlet (4194304 * N.size (z i) * D.v + (u - N.before N.want (z i) * S.scale) / N.rate (z i)) (N.size (z i)) D.V D.v y (fValue N.k (N.rise (z i) + N.lv - 67108864) (fChild (move N.A (z i)) N.L N.R)) (512 + move N.A (z i))
    --> ⊢ (long)
    rw [if_pos lt]
    refine (pays_move N D r0 le_self_add lt).congr fun _ => if_neg ?_
    --> x✝ : Draw
    --> ⊢ ¬fOutlet (4194304 * N.size (z i) * D.v + …) (N.size (z i)) D.V D.v y (fValue N.k (N.rise (z i) + N.lv - 67108864) (fChild (move N.A (z i)) N.L N.R)) (512 + move N.A (z i)) = 2
    have := (move_parts N.A (N.live r0).1).1
    --> this : move N.A (z i) < 512
    clear * - this
    rw [fOutlet_def]
    --> ⊢ ¬(if 4194304 * N.size (z i) * D.v + … < 4194304 * N.size (z i) * D.V then fToken y D.v 1 else fToken y … (512 + move N.A (z i))) = 2
    split_ifs <;> exact fToken_ne _ _ (by omega)
  have gaps (i) := gap_parts (g := gap i) (c := N.rho (z i) * N.promise (z i)) (by simp only [gap, refs, terms]) (S.small (z i))
  --> gaps : ∀ (i : ℕ), gap i - 9223372036854775808 = N.rate (z i) * (N.rho (z i) * N.promise (z i) - share N D S.scale (z i)) ∧ max (gap i) 9223372036854775808 - 9223372036854775808 = N.rate (z i) * (N.rho (z i) * N.promise (z i) - share N D S.scale (z i)) ∧ 9223372036854775808 - min (gap i) 9223372036854775808 = N.rate (z i) * (share N D S.scale (z i) - N.rho (z i) * N.promise (z i))
  obtain ⟨e, e0, hit, total⟩ := exists_joined (fun i => N.rate (z i)) (fun i => N.rho (z i) * N.promise (z i) - share N D S.scale (z i))
    (fun i => share N D S.scale (z i)) _ (fun i => D.outlet_nonneg (N.size (z i)) (D.S (z i))) count
  --> e : ℕ → ℝ;  e0 : ∀ (r : ℕ), 0 ≤ e r
  --> hit : ∀ (i r : ℕ), Hit (fun i => (fun i => N.rate (z i)) i * (fun i => N.rho (z i) * N.promise (z i) - share N D S.scale (z i)) i) i r → e r = (fun i => D.outlet (N.size (z i)) (D.S (z i))) i ((fun i => share N D S.scale (z i)) i + (r - ∑ k ∈ range i, (fun i => N.rate (z i)) k * (fun i => N.rho (z i) * N.promise (z i) - share N D S.scale (z i)) k) / (fun i => N.rate (z i)) i)
  --> total : ∑ r ∈ range (∑ i ∈ range count, (fun i => N.rate (z i)) i * (fun i => N.rho (z i) * N.promise (z i) - share N D S.scale (z i)) i), e r = ∑ i ∈ range count, ↑((fun i => N.rate (z i)) i) * ∑ t ∈ range ((fun i => N.rho (z i) * N.promise (z i) - share N D S.scale (z i)) i), (fun i => D.outlet (N.size (z i)) (D.S (z i))) i ((fun i => share N D S.scale (z i)) i + t)
  simp only [Hit, ← (gaps _).2.1] at hit total
  --> hit : ∀ (i r : ℕ), ∑ x ∈ range i, (max (gap x) 9223372036854775808 - 9223372036854775808) ≤ r ∧ r < ∑ x ∈ range i, (max (gap x) 9223372036854775808 - 9223372036854775808) + (max (gap i) 9223372036854775808 - 9223372036854775808) → e r = D.outlet (N.size (z i)) (D.S (z i)) (share N D S.scale (z i) + (r - ∑ x ∈ range i, (max (gap x) 9223372036854775808 - 9223372036854775808)) / N.rate (z i))
  --> total : ∑ x ∈ range (∑ x ∈ range count, (max (gap x) 9223372036854775808 - 9223372036854775808)), e x = ∑ x ∈ range count, ↑(N.rate (z x)) * ∑ x_1 ∈ range (N.rho (z x) * N.promise (z x) - share N D S.scale (z x)), D.outlet (N.size (z x)) (D.S (z x)) (share N D S.scale (z x) + x_1)
  have le : y1 * (inflow + _ + 1) ≤ y * (go + (S.c - S.b) + S.debt) := fScale_le ..
  --> le : y1 * (inflow + (S.b - S.c - N.before N.want 256 * S.scale) + 1) ≤ y * (go + (S.c - S.b) + S.debt)
  let f (r) := if r < go + (S.c - S.b) then if r < go then e r else D.outlet N.free 1 (S.b + (r - go)) else 1
  refine (Pays.draw (y := y1) outlet f (fun e => by simpa only [e, mul_zero, Nat.le_zero,
      mul_eq_zero, Nat.add_one_ne_zero, or_false] using le) fun r => ?_).le ?_
  --> r : ℕ  ⊢ Pays ∅ (Token N D) (fun x => outlet r) (↑y1 * f r)
  · unfold outlet f
    extract_lets -merge +onlyGivenNames _ i
    --> find✝ : ℕ → ℕ → ℕ;  i : ℕ  ⊢ (long)
    clear_value i
    simp only [← not_le, ite_not, (gaps i).1, ← (gaps i).2.1]
    split_ifs with _ _ miss
    --> _ : go + (S.c - S.b) ≤ r  ⊢ Pays ∅ (Token N D) (fun x => fToken y1 0 0) (↑y1 * 1)
    · exact .stop (by simpa only [mul_one] using stops y1)
    --> _✝ : ¬go + (S.c - S.b) ≤ r;  _ : go ≤ r
    --> ⊢ Pays ∅ (Token N D) (fun x => fOutlet (S.b + (r - go)) N.free D.V D.v y1 0 0) (↑y1 * D.outlet N.free 1 (S.b + (r - go)))
    · exact pays_outlet N D (le_add_right S.b_eq.le) fun _ => .stop (by simpa only [NNReal.coe_one, mul_one] using stops y1)
    --> _✝ : ¬go + (S.c - S.b) ≤ r;  _ : ¬go ≤ r
    --> miss : count ≤ i ∨ ¬weight i ≤ r ∨ weight i + (max (gap i) 9223372036854775808 - 9223372036854775808) ≤ r
    --> ⊢ Pays ∅ (Token N D) (fun x => 0) (↑y1 * e r)
    · exact .zero (mul_nonneg y1.cast_nonneg (e0 r)) fun _ => rfl
    --> _✝ : ¬go + (S.c - S.b) ≤ r;  _ : ¬go ≤ r
    --> miss : ¬(count ≤ i ∨ ¬weight i ≤ r ∨ weight i + (max (gap i) 9223372036854775808 - 9223372036854775808) ≤ r)
    --> ⊢ Pays ∅ (Token N D) (fun x => fOutlet (fShare (seen i) S.scale D.v + (r - weight i) / fTimes (seen i)) (seen i / 32768 % 8192) D.V D.v y1 (fValue N.k (seen i / 137438953472 + N.lv - 67108864) (refs i)) (512 + seen i % 512)) (↑y1 * e r)
    simp only [not_or, not_le, not_lt] at miss
    --> miss : i < count ∧ weight i ≤ r ∧ r < weight i + (max (gap i) 9223372036854775808 - 9223372036854775808)
    have lt := (Nat.sub_lt_left_of_lt_add miss.2.1 miss.2.2).trans_eq (gaps i).2.1
    --> lt : r - weight i < N.rate (z i) * (N.rho (z i) * N.promise (z i) - share N D S.scale (z i))
    have r0 := left_ne_zero_of_mul lt.ne_zero
    --> r0 : N.rate (z i) ≠ 0
    simp only [hit i r miss.2, (entry i).parts r0, (entry i).times, refs, fShare_def]
    --> ⊢ Pays ∅ (Token N D) (fun x => fOutlet (4194304 * N.size (z i) * D.v + N.want (z i) * S.scale + (r - weight i) / N.rate (z i)) (N.size (z i)) D.V D.v y1 (fValue N.k (N.rise (z i) + N.lv - 67108864) (fChild (move N.A (z i)) N.L N.R)) (512 + move N.A (z i))) (↑y1 * D.outlet (N.size (z i)) (D.S (z i)) (share N D S.scale (z i) + (r - ∑ x ∈ range i, (max (gap x) 9223372036854775808 - 9223372036854775808)) / N.rate (z i)))
    exact pays_move N D r0 (le_add_right le_self_add) (Nat.add_lt_of_lt_sub' (Nat.div_lt_of_lt_mul lt))
  --> ⊢ ↑y1 * mean f 0 (go + (S.c - S.b) + S.debt) ≤ ↑y * ↑S.H
  have back : N.before (fun z => share N D S.scale z - N.rho z * N.promise z) 256 = inflow := by simp only [inflow, gaps, ← (sum _).1]
  change ∑ r ∈ range go, e r = _ at total
  --> total : ∑ r ∈ range go, e r = …
  have hH := S.hard
  --> hH : ↑S.H * ↑(N.before (fun z => share N D S.scale z - N.rho z * N.promise z) 256 + (S.b - S.c - N.before N.want 256 * S.scale) + 1) = ∑ z ∈ range 256, ↑(N.rate z) * ∑ t ∈ Ico (share N D S.scale z) (N.rho z * N.promise z), D.outlet (N.size z) (D.S z) t + ∑ t ∈ Ico S.b S.c, D.outlet N.free 1 t + ↑S.debt
  simp only [enum, sum_Ico_eq_sum_range _ (share ..), ← total, back] at hH
  --> hH : ↑S.H * ↑(inflow + … + 1) = ∑ r ∈ range go, e r + … + ↑S.debt
  clear * - hH le e0
  clear_value y1 go inflow
  generalize inflow + (S.b - S.c - N.before N.want 256 * S.scale) = den at hH le
  --> den : ℕ
  --> hH : ↑S.H * ↑(den + 1) = ∑ r ∈ range go, e r + ∑ t ∈ Ico S.b S.c, D.outlet N.free 1 t + ↑S.debt
  --> le : y1 * (den + 1) ≤ y * (go + (S.c - S.b) + S.debt)
  refine le_of_mul_le_mul_right ?_ (Nat.cast_pos.2 den.add_one_pos)
  --> ⊢ ↑y1 * mean f 0 (go + (S.c - S.b) + S.debt) * ↑(den + 1) ≤ ↑y * ↑S.H * ↑(den + 1)
  grw [mul_right_comm, ← Nat.cast_mul, le, Nat.cast_mul, mul_assoc, mul_assoc, hH]
  --> ⊢ ↑y * (↑(go + (S.c - S.b) + S.debt) * …) ≤ ↑y * (∑ r ∈ range go, e r + ∑ t ∈ Ico S.b S.c, D.outlet N.free 1 t + ↑S.debt)
  · refine (congrArg _ ((mul_mean _ 0 _).trans ?_)).le
    --> ⊢ ∑ t ∈ Ico 0 ((go + (S.c - S.b)).add S.debt), f t = … + ↑S.debt
    rw [sum_Ico_ite, sum_Ico_ite]
    --> ⊢ ∑ t ∈ Ico 0 (min (min ((go + (S.c - S.b)).add S.debt) (go + (S.c - S.b))) go), e t + ∑ t ∈ Ico (max 0 go) (min ((go + (S.c - S.b)).add S.debt) (go + (S.c - S.b))), D.outlet N.free 1 (S.b + (t - go)) + ∑ t ∈ Ico (max 0 (go + (S.c - S.b))) ((go + (S.c - S.b)).add S.debt), 1 = …
    simp [sum_Ico_eq_sum_range]
  --> ⊢ 0 ≤ mean f 0 (go + (S.c - S.b) + S.debt)
  · exact mean_nonneg (fun _ => ite_nonneg (ite_nonneg (e0 _) (D.outlet_nonneg ..)) zero_le_one) ..

end Fast

end

section -- Gen.Lower.Fast_Full



/-! The free channel (fQuick and fFull in src/walk/fast.txt). -/

namespace Fast
open Problem Finset Numerics Chance CP CP.Local CP.Moves CP.Board

variable (N : Node) (D : Deal) {T : Set ℕ} {Q : ℕ → ℝ → Prop} {a b j scale size t w y z : ℕ}

theorem own_cases {v : ℕ} (h : fOwn w N.k N.lv N.L N.R = v) : (w = 0 ∨ w = v) ∧ fOwn v N.k N.lv N.L N.R = v := by
  simp only [fOwn_def] at h ⊢
  --> h : (if w = 0 then fValue N.k N.lv (fRefer N.L N.R) else w) = v
  --> ⊢ (w = 0 ∨ w = v) ∧ (if v = 0 then fValue N.k N.lv (fRefer N.L N.R) else v) = v
  grind

theorem fHeight_lt (h : a < b) : fHeight D.V w size a < fHeight D.V w size b := by
  rw [fHeight_def, fHeight_def]
  --> ⊢ (4194304 * if D.V < w then size * D.V + a * (w - D.V) else a * D.V) < 4194304 * if D.V < w then size * D.V + b * (w - D.V) else b * D.V
  have := D.pos
  --> this : 0 < D.V
  split_ifs <;> gcongr
  --> h✝ : D.V < w  ⊢ 0 < w - D.V
  omega

theorem lt_of_height (own : fOwn w N.k N.lv N.L N.R = D.v) (le : a ≤ size) (lo : 4194304 * size * D.v ≤ t)
    (hi : t < fHeight D.V w size a) : D.v < D.V := not_le.1 fun ge => (lo.trans_lt hi).not_ge <| by
  --> ⊢ fHeight D.V w size a ≤ 4194304 * size * D.v
  rw [fHeight_def, mul_assoc]
  --> ⊢ (4194304 * if D.V < w then size * D.V + a * (w - D.V) else a * D.V) ≤ 4194304 * (size * D.v)
  have := (own_cases N own).1
  --> this : w = 0 ∨ w = D.v
  split_ifs
  --> h✝ : D.V < w  ⊢ 4194304 * (size * D.V + a * (w - D.V)) ≤ 4194304 * (size * D.v)
  · grw [le, ← mul_add, show D.V + (w - D.V) = D.v by omega]
  --> h✝ : ¬D.V < w  ⊢ 4194304 * (a * D.V) ≤ 4194304 * (size * D.v)
  · grw [le, ge]

theorem sum_extra (f : ℕ → ℝ) (H : ℝ) (b c x : ℕ) : ∑ t ∈ range x, (if b + t < c then f (b + t) else H)
    = ∑ t ∈ Ico b c, f t - ∑ t ∈ Ico (b + x) c, f t + H * (b + x - c : ℕ) - H * (b - c : ℕ) := by
  induction x with
  --> ⊢ (∑ t ∈ range 0, if b + t < c then f (b + t) else H) = ∑ t ∈ Ico b c, f t - ∑ t ∈ Ico (b + 0) c, f t + H * ↑(b + 0 - c) - H * ↑(b - c)
  | zero => simp
  | succ x ih =>
    --> ih : (∑ t ∈ range x, if b + t < c then f (b + t) else H) = ∑ t ∈ Ico b c, f t - ∑ t ∈ Ico (b + x) c, f t + H * ↑(b + x - c) - H * ↑(b - c)
    --> ⊢ (∑ t ∈ range (x + 1), if b + t < c then f (b + t) else H) = ∑ t ∈ Ico b c, f t - ∑ t ∈ Ico (b + (x + 1)) c, f t + H * ↑(b + (x + 1) - c) - H * ↑(b - c)
    rw [sum_range_succ, ih, ← add_assoc]
    --> ⊢ (∑ t ∈ Ico b c, f t - ∑ t ∈ Ico (b + x) c, f t + H * ↑(b + x - c) - H * ↑(b - c) + if b + x < c then f (b + x) else H) = ∑ t ∈ Ico b c, f t - ∑ t ∈ Ico (b + x + 1) c, f t + H * ↑(b + x + 1 - c) - H * ↑(b - c)
    split_ifs with h
    --> h : b + x < c  ⊢ … + f (b + x) = …
    · rw [sum_eq_sum_Ico_succ_bot h, show b + x + 1 - c = b + x - c by omega]
      --> ⊢ ∑ t ∈ Ico b c, f t - (f (b + x) + ∑ k ∈ Ico (b + x + 1) c, f k) + H * ↑(b + x - c) - H * ↑(b - c) + f (b + x) = … + H * ↑(b + x - c) - H * ↑(b - c)
      ring
    --> h : ¬b + x < c
    --> ⊢ ∑ t ∈ Ico b c, f t - ∑ t ∈ Ico (b + x) c, f t + H * ↑(b + x - c) - H * ↑(b - c) + H = ∑ t ∈ Ico b c, f t - ∑ t ∈ Ico (b + x + 1) c, f t + H * ↑(b + x + 1 - c) - H * ↑(b - c)
    · rw [show b + x + 1 - c = b + x - c + 1 by omega, Nat.cast_succ, Ico_eq_empty h, Ico_eq_empty (a := b + x + 1) (by omega)]
      --> ⊢ ∑ t ∈ Ico b c, f t - ∑ t ∈ ∅, f t + H * ↑(b + x - c) - H * ↑(b - c) + H = ∑ t ∈ Ico b c, f t - ∑ t ∈ ∅, f t + H * (↑(b + x - c) + 1) - H * ↑(b - c)
      ring

theorem sum_free (e : ℕ → ℝ) (H K : ℝ) (Q : ℕ) {c X : ℕ} (h : X ≤ b - c) :
    ∑ t ∈ range (max Q b), (if t < c then 1 else if t < b then if t < c + X then e (t - c) else H else K)
      + ∑ t ∈ Ico b c, (if t < Q then K else 1) = c + (Q - b : ℕ) * K + ∑ t ∈ range X, e t + (b - c - X : ℕ) * H := by
  rw [range_eq_Ico]
  --> ⊢ ((∑ t ∈ Ico 0 (max Q b), …) + …) = …
  simp only [sum_Ico_ite, sum_const, Nat.card_Ico, nsmul_eq_mul, Nat.zero_max, Nat.sub_zero, min_eq_right (le_max_right Q b),
    max_eq_right (c.le_add_right X), Nat.sub_sub]
  --> ⊢ ↑(min (max Q b) c) * 1 + (∑ t ∈ Ico c (min b (c + X)), e (t - c) + ↑(b - (c + X)) * H + ↑(max Q b - max c b) * K) + (↑(min c Q - b) * K + ↑(c - max b Q) * 1) = … + ↑(b - (c + X)) * H
  simp only [sum_Ico_eq_sum_range, show min b (c + X) - c = X by omega, Nat.add_sub_cancel_left]
  --> ⊢ ↑(min (max Q b) c) * 1 + (∑ x ∈ range X, e x + ↑(b - (c + X)) * H + ↑(max Q b - max c b) * K) + … = ↑c + ↑(Q - b) * K + ∑ x ∈ range X, e x + ↑(b - (c + X)) * H
  have a : (min (max Q b) c : ℕ) + (c - max b Q : ℕ) = (c : ℝ) := mod_cast by omega
  have b : (max Q b - max c b : ℕ) + (min c Q - b : ℕ) = ((Q - b : ℕ) : ℝ) := mod_cast by omega
  --> ⊢ ↑(min (max Q b✝) c) * 1 + (∑ x ∈ range X, e x + ↑(b✝ - (c + X)) * H + ↑(max Q b✝ - max c b✝) * K) + (↑(min c Q - b✝) * K + ↑(c - max b✝ Q) * 1) = ↑c + ↑(Q - b✝) * K + ∑ x ∈ range X, e x + ↑(b✝ - (c + X)) * H
  linear_combination a + K * b

theorem Split.fFull_soft (S : Split N D) (own : fOwn w N.k N.lv N.L N.R = D.v) (j y : ℕ) : S.Soft j y w fun d => fFull d j y w D.V ⊚ N := by
  have same (d) : fHard d j 1 y w w D.V ⊚ N = fHard d j 1 y D.v w D.V ⊚ N := by rw [fHard_def, fHard_def, own, (own_cases N own).2]
  have h := (S.fHard_pays (own_cases N own).2 j y w).2
  --> h : S.Soft j y w fun d => fHard d j 1 y D.v w D.V N.keep N.lv N.k (#N.A) (N.E N.A) N.L N.R
  simp +contextual only [fFull_def, same, fQuick_def, own, if_false]
  obtain e | ne := eq_or_ne (fSums ⊚ N) 0
  --> e : fSums N.keep N.lv N.k (#N.A) (N.E N.A) N.L N.R = 0  ⊢ (long)
  · convert h using 2
    --> x✝ : Draw  ⊢ (long)
    simp only [e, fStops_def, Nat.zero_div, mul_zero, Nat.zero_min, Nat.not_lt_zero, ne_eq, not_true, false_and, if_false]
    --> ⊢ (if (if fEager x✝ j N.keep w D.V = 0 then 0 else fHard x✝ j 1 y D.v w D.V N.keep N.lv N.k (#N.A) (N.E N.A) N.L N.R) = 0 then fHard x✝ j 1 y D.v w D.V N.keep N.lv N.k (#N.A) (N.E N.A) N.L N.R else if fEager x✝ j N.keep w D.V = 0 then 0 else fHard x✝ j 1 y D.v w D.V N.keep N.lv N.k (#N.A) (N.E N.A) N.L N.R) = fHard x✝ j 1 y D.v w D.V N.keep N.lv N.k (#N.A) (N.E N.A) N.L N.R
    exact ite_eq_left_iff.2 fun ne => if_neg (ite_ne_left_iff.1 ne).1
  --> ne : fSums N.keep N.lv N.k (#N.A) (N.E N.A) N.L N.R ≠ 0  ⊢ (long)
  have e := N.fSums_eq.resolve_left ne
  --> e : fSums N.keep N.lv N.k (#N.A) (N.E N.A) N.L N.R = N.sums  ⊢ (long)
  simp only [e, and_iff_right (e ▸ ne), N.sums_parts.1, S.c_eq, S.b_eq]
  obtain h | ⟨Y, pays, h⟩ := h
  --> h : ∀ (d : Draw), (fun d => fHard d j 1 y D.v w D.V N.keep N.lv N.k (#N.A) (N.E N.A) N.L N.R) d = 0
  --> ⊢ (long)
  · exact .inr ⟨0, fun u => .zero (mul_nonneg y.cast_nonneg (ite_nonneg (S.joined.1 u) S.H.2)) fun _ => rfl,
      by simp only [h, ite_self, if_true, Pi.zero_apply, implies_true]⟩
  --> Y : ℕ → Draw → ℕ
  --> pays : ∀ (u : ℕ), Pays {j + 1} (Token N D) (Y u) (↑y * if u < N.before N.want 256 * S.scale then S.extra u else ↑S.H)
  --> h : ∀ (d : Draw), (fun d => …) d = if fFree d j D.V w N.free < S.c then fToken y 0 0 else if S.b ≤ fFree d j D.V w N.free then fToken y D.v 1 else Y (fFree d j D.V w N.free - S.c) d
  --> ⊢ (long)
  refine .inr ⟨Y, pays, fun d => ?_⟩
  --> d : Draw  ⊢ (long)
  simp +contextual only [h, if_false]
  exact ite_eq_left_iff.2 fun ne => if_neg (ite_ne_left_iff.1 ne).1

/-- `H` is the price of going straight to `fHard`, and `full t` that of the height `t` in the free channel. -/
structure Full (H : NNReal) (full : ℕ → ℝ) : Prop where
  nonneg : ∀ t, 0 ≤ full t
  fair : ∑ t ∈ range (4194304 * N.free * max D.V D.v), full t
      + H * N.before (fun z => 4194304 * N.size z * D.v - N.rho z * N.promise z) 256
    ≤ 2 ^ 48 * fUnit #N.A * Step.slack N.k (Walk.lev N.k N.E) N.A + (4194304 * N.free * D.V - 4194304 * N.free * D.v : ℕ) * D.K
      + ∑ z ∈ range 256, N.rate z * ∑ t ∈ Ico (4194304 * N.size z * D.v) (N.rho z * N.promise z), D.outlet (N.size z) (D.S z) t
  hard : ∀ {w}, fOwn w N.k N.lv N.L N.R = D.v → ∀ j y, Pays {j + 1} (Token N D) (fun d => fHard d j 0 y D.v D.v D.V ⊚ N) (y * H)
  soft : ∀ {w}, fOwn w N.k N.lv N.L N.R = D.v → 0 < N.free → ∀ j y, Pays {j, j + 1} (Token N D) (fun d => fFull d j y w D.V ⊚ N)
    (y * mean full (fHeight D.V w N.free 0) (fHeight D.V w N.free N.free))

theorem exists_full : ∃ H full, Full N D H full := by
  obtain ⟨S⟩ := exists_split N D
  --> S : Split N D
  let full (t) := if t < S.c then 1 else if t < S.b then if t < S.c + N.before N.want 256 * S.scale then S.extra (t - S.c) else S.H else D.K
  have nonneg (t) : 0 ≤ full t := ite_nonneg zero_le_one (ite_nonneg (ite_nonneg (S.joined.1 _) S.H.2) D.K.2)
  refine ⟨S.H, full, nonneg, ?_, fun own j y => (S.fHard_pays (own_cases N own).2 ..).1, fun {w} own pos j y => ?_⟩
  --> ⊢ ∑ t ∈ range (4194304 * N.free * max D.V D.v), full t + ↑S.H * ↑(N.before (fun z => 4194304 * N.size z * D.v - N.rho z * N.promise z) 256) ≤ 2 ^ 48 * ↑(fUnit #N.A) * Step.slack N.k (Walk.lev N.k N.E) N.A + ↑(4194304 * N.free * D.V - 4194304 * N.free * D.v) * ↑D.K + ∑ z ∈ range 256, ↑(N.rate z) * ∑ t ∈ Ico (4194304 * N.size z * D.v) (N.rho z * N.promise z), D.outlet (N.size z) (D.S z) t
  · have total := sum_free S.extra S.H D.K (4194304 * N.free * D.V) S.extras_le
    --> total : ((∑ t ∈ range (max (4194304 * N.free * D.V) S.b), if t < S.c then 1 else if t < S.b then if t < S.c + N.before N.want 256 * S.scale then S.extra (t - S.c) else ↑S.H else ↑D.K) + ∑ t ∈ Ico S.b S.c, if t < 4194304 * N.free * D.V then ↑D.K else 1) = ↑S.c + ↑(4194304 * N.free * D.V - S.b) * ↑D.K + ∑ t ∈ range (N.before N.want 256 * S.scale), S.extra t + ↑(S.b - S.c - N.before N.want 256 * S.scale) * ↑S.H
    have sum := S.joined.2.2
    --> sum : ∑ r ∈ range (∑ i ∈ range 256, N.rate i * (fun x => N.want x * S.scale) i), S.extra r = ∑ i ∈ range 256, ↑(N.rate i) * ∑ t ∈ range ((fun x => N.want x * S.scale) i), redirect N D S.H i ((fun x => 4194304 * N.size x * D.v) i + t)
    have hH := S.hard
    --> hH : ↑S.H * ↑(N.before (fun z => share N D S.scale z - N.rho z * N.promise z) 256 + (S.b - S.c - N.before N.want 256 * S.scale) + 1) = ∑ z ∈ range 256, ↑(N.rate z) * ∑ t ∈ Ico (share N D S.scale z) (N.rho z * N.promise z), D.outlet (N.size z) (D.S z) t + ∑ t ∈ Ico S.b S.c, D.outlet N.free 1 t + ↑S.debt
    have ec := S.debt_eq ▸ Nat.sub_add_cancel (S.c_eq.ge.trans ((fStops_def ..).trans_le (min_le_left ..)))
    --> ec : S.debt + S.c = 32 * fUnit #N.A * (N.sums / 65536)
    simp only [sum_wants, redirect, sum_extra, mul_sub, mul_add, sum_add_distrib, sum_sub_distrib, mul_left_comm _ (S.H : ℝ), ← mul_sum,
      N.cast_before] at sum
    simp only [Deal.outlet.eq_1 D N.free, NNReal.coe_one, share, Nat.cast_add, Nat.cast_one] at hH
    --> hH : ↑S.H * (↑(N.before (fun z => 4194304 * N.size z * D.v + N.want z * S.scale - N.rho z * N.promise z) 256) + ↑… + 1) = (∑ z ∈ range 256, ↑(N.rate z) * ∑ t ∈ Ico (4194304 * N.size z * D.v + N.want z * S.scale) (N.rho z * N.promise z), D.outlet (N.size z) (D.S z) t + ∑ t ∈ Ico S.b S.c, if t < 4194304 * N.free * D.V then ↑D.K else 1) + ↑S.debt
    rw [mul_max, S.b_eq]
    --> ⊢ ∑ t ∈ range (max (4194304 * N.free * D.V) S.b), full t + … ≤ … + ↑(4194304 * N.free * D.V - S.b) * ↑D.K + …
    simp only [← Nat.cast_inj (R := ℝ), Nat.cast_add, Nat.cast_mul, Nat.cast_ofNat] at ec
    --> ec : ↑S.debt + ↑S.c = 32 * ↑(fUnit #N.A) * ↑(N.sums / 65536)
    linear_combination total + sum + hH + ec + 32 * fUnit #N.A * N.sums_parts.2 + S.H.coe_nonneg
  --> w : ℕ;  own : fOwn w N.k N.lv N.L N.R = D.v;  pos : 0 < N.free;  j y : ℕ
  --> ⊢ Pays {j, j + 1} (Token N D) (fun d => fFull d j y w D.V N.keep N.lv N.k (#N.A) (N.E N.A) N.L N.R) (↑y * mean full (fHeight D.V w N.free 0) (fHeight D.V w N.free N.free))
  obtain h | ⟨Y, pays, h⟩ := S.fFull_soft N D own j y
  --> h : ∀ (d : Draw), (fun d => fFull d j y w D.V N.keep N.lv N.k (#N.A) (N.E N.A) N.L N.R) d = 0
  · exact .zero (mul_nonneg y.cast_nonneg (mean_nonneg nonneg ..)) h
  --> Y : ℕ → Draw → ℕ
  --> pays : ∀ (u : ℕ), Pays {j + 1} (Token N D) (Y u) (↑y * if u < N.before N.want 256 * S.scale then S.extra u else ↑S.H)
  --> h : ∀ (d : Draw), (fun d => fFull d j y w D.V N.keep N.lv N.k (#N.A) (N.E N.A) N.L N.R) d = if fFree d j D.V w N.free < S.c then fToken y 0 0 else if S.b ≤ fFree d j D.V w N.free then fToken y D.v 1 else Y (fFree d j D.V w N.free - S.c) d
  simp only [fFree_def, fBetween_def] at h
  --> h : ∀ (d : Draw), … = if fHeight D.V w N.free 0 + randint d j (fHeight D.V w N.free N.free - fHeight D.V w N.free 0) < S.c then fToken y 0 0 else if S.b ≤ fHeight D.V w N.free 0 + randint d j (fHeight D.V w N.free N.free - fHeight D.V w N.free 0) then fToken y D.v 1 else Y (fHeight D.V w N.free 0 + randint d j (fHeight D.V w N.free N.free - fHeight D.V w N.free 0) - S.c) d
  refine (Pays.randint (S := {j + 1}) (Y := fun r d => letI t := fHeight D.V w N.free 0 + r
      if t < S.c then fToken y 0 0 else if S.b ≤ t then fToken y D.v 1 else Y (t - S.c) d)
    (.mean fun r hr => ?_) (Nat.sub_pos_of_lt (fHeight_lt D pos)) (Set.mem_insert ..) (by simp)).congr h
  --> r : ℕ;  hr : fHeight D.V w N.free 0 + r < fHeight D.V w N.free N.free
  --> ⊢ Pays {j + 1} (Token N D) (fun d => if fHeight D.V w N.free 0 + r < S.c then fToken y 0 0 else if S.b ≤ fHeight D.V w N.free 0 + r then fToken y D.v 1 else Y (fHeight D.V w N.free 0 + r - S.c) d) (↑y * full (fHeight D.V w N.free 0 + r))
  generalize _ + r = t at hr ⊢
  --> t : ℕ;  hr : t < fHeight D.V w N.free N.free
  --> ⊢ Pays {j + 1} (Token N D) (fun d => if t < S.c then fToken y 0 0 else if S.b ≤ t then fToken y D.v 1 else Y (t - S.c) d) (↑y * full t)
  by_cases stop : t < S.c
  --> stop : t < S.c
  · simpa only [full, if_pos stop, mul_one] using .stop (stops y)
  --> stop : ¬t < S.c
  obtain ge | lt := le_or_gt S.b t
  --> ge : S.b ≤ t
  · simpa only [full, stop, ge, ge.not_gt, if_true, if_false] using pays_fail N D (lt_of_height N D own le_rfl (S.b_eq.trans_le ge) hr)
  --> lt : t < S.b
  simpa only [full, stop, lt, lt.not_ge, ← Nat.sub_lt_iff_lt_add' (not_lt.1 stop), if_true, if_false] using pays _

end Fast

end

section -- Gen.Lower.Fast_Child


/-! The claim about fWalk (notes/walker.md), and what it says of the node after a move. -/

namespace Fast
open Problem Finset Numerics Chance CP CP.Local CP.Moves CP.Board CP.Step Walk

def below (j : ℕ) : Set ℕ := {i | i = 0 ∨ 8192 ≤ i ∧ i < j}

def Never (_ : ℕ) (_ : ℝ) : Prop := False

/-- `X fuel pool y` pays `y * m` on average, for any fuel below `F`. -/
def Fair (F o : ℕ) (Q : ℕ → ℝ → Prop) (X : ℕ → ℕ → ℕ → Draw → ℕ) (m : ℝ) : Prop :=
  ∀ fuel < F, ∀ y, Pool (32768 ^ (fuel % 4 + 1)) (fun q => Pays (below (16 * (fuel + 1) + o)) Q (X fuel q y)) (y * m)

def Valid (F o : ℕ) (U : ℝ) (v V : ℕ) (blind sighted : ℕ → ℕ → ℕ → Draw → ℕ) : Prop :=
  ∃ S : NNReal, (V < v → Fair F o Never sighted S) ∧ ∀ K : NNReal, ∃ B : NNReal,
    (0 < V → Fair F o (Fails v V K) blind B) ∧ V * B + (v - V : ℕ) * S ≤ U / 2 ^ 28 + (V - v : ℕ) * K

noncomputable def Node.walk (N : Node) (w V fuel q y : ℕ) (d : Draw) : ℕ := fWalk d fuel q (fPick (q % 32768) N.k #N.A N.L N.R) 0 y w V ⊚ N

def Claim (F : ℕ) : Prop := ∀ (N : Node) {v V w}, v < 67108864 → V < 67108864 → 0 < V → fOwn w N.k N.lv N.L N.R = v → w ≤ V →
  Valid F 8184 (worth N.k (lev N.k N.E) N.A) v V (N.walk w V) (N.walk v V)

variable {F L R V W c fuel i j k o v z : ℕ} {Q Q' : ℕ → ℝ → Prop} {X Y : ℕ → ℕ → ℕ → Draw → ℕ} {U m m' : ℝ} {E : Finset Site → ℕ} {A B : Finset Site}

theorem Fair.imp (h : Fair F o Q X m) (hQ : ∀ t c, Q t c → Q' t c) (le : m ≤ m') : Fair F o Q' X m' := fun fuel lt y =>
  Exists.imp (fun _ h => ⟨by grw [h.1, le], fun q hq => (h.2 q hq).imp hQ⟩) (h fuel lt y)

theorem Fair.zero : Fair F o Q (fun _ _ _ _ => 0) 0 := fun _ _ _ => .const fun _ => .zero (mul_zero _).ge fun _ => rfl

theorem Valid.of_fair (U0 : 0 ≤ U) (h : 0 < v → Fair F o Never Y (U / 2 ^ 28 / v)) : Valid F o U v 0 X Y :=
  ⟨⟨_, by positivity⟩, h, fun _ => ⟨0, nofun, by
    --> ⊢ ↑0 * ↑0 + ↑(v - 0) * ↑⟨U / 2 ^ 28 / ↑v, ⋯⟩ ≤ U / 2 ^ 28 + ↑(0 - v) * ↑x✝
    simp only [Nat.zero_sub, Nat.cast_zero, zero_mul, zero_add, add_zero]
    --> ⊢ ↑(v - 0) * ↑⟨U / 2 ^ 28 / ↑v, ⋯⟩ ≤ U / 2 ^ 28
    exact (mul_div_left_comm ..).trans_le (mul_le_of_le_one_right (by positivity) (div_self_le_one (v : ℝ)))⟩⟩

theorem Claim.checkpoint (h : Claim F) (N : Node) (lt : v < 67108864) (pos : 0 < v) :
    Fair F 8184 Never (N.walk v v) (worth N.k (lev N.k N.E) N.A / 2 ^ 28 / v) := by
  obtain ⟨S, -, h⟩ := h N lt lt pos ((fOwn_def ..).trans (if_neg pos.ne')) le_rfl
  --> S : NNReal
  --> h : ∀ (K : NNReal), ∃ B, (0 < v → Fair F 8184 (Fails v v ↑K) (N.walk v v) ↑B) ∧ ↑v * ↑B + ↑(v - v) * ↑S ≤ worth N.k (lev N.k N.E) N.A / 2 ^ 28 + ↑(v - v) * ↑K
  obtain ⟨B, h, le⟩ := h 0
  --> B : NNReal;  h : 0 < v → Fair F 8184 (Fails v v ↑0) (N.walk v v) ↑B
  --> le : ↑v * ↑B + ↑(v - v) * ↑S ≤ worth N.k (lev N.k N.E) N.A / 2 ^ 28 + ↑(v - v) * ↑0
  exact (h pos).imp (fun _ _ h => h.1.false) ((le_div_iff₀' (by positivity)).2 (by simpa using le))

theorem fSlow_pays (h : Energy k E) (b : On 8 B L R) (hA : A = if z < 256 then insert (cell z) B else B) (lt : #A < 64) (pos : 0 < v)
    {S : Set ℕ} (hS : 0 ∈ S) (y : ℕ) : Pays S Q (fun d => fSlow d y v k #A (E A) L R z) (y * (worth k (lev k E) A / 2 ^ 28 / v)) := by
  refine .of_est ((((wSlow_spec (v := (v + 3) / 4) h.ready b.bits hA lt hS).est h.cert lt.le).smul (a := y / 2 ^ 28 / v) (by positivity)).le
    (le_of_eq (by ring))) fun d => ?_
  --> d : Draw
  --> ⊢ Stops (fSlow d y v k (#A) (E A) L R z) (↑y / 2 ^ 28 / ↑v * (↑((v + 3) / 4) * ↑(wSlow (part d 0) k (#A) (E A) ((v + 3) / 4) L R z)))
  rw [fSlow_def]
  --> ⊢ Stops (fToken (min (y * min … 4294967296 / 1073741824) 268435455) 0 0) (↑y / 2 ^ 28 / ↑v * (↑((v + 3) / 4) * ↑(wSlow (part d 0) k (#A) (E A) ((v + 3) / 4) L R z)))
  refine (stops _).imp_right fun le => le.trans ?_
  --> le : ↑(fToken (min (y * min (wSlow (part d 0) k (#A) (E A) ((v + 3) / 4) L R z) 4294967296 / 1073741824) 268435455) 0 0 / 68719476736) ≤ ↑(min (y * min (wSlow (part d 0) k (#A) (E A) ((v + 3) / 4) L R z) 4294967296 / 1073741824) 268435455)
  --> ⊢ ↑… ≤ ↑y / 2 ^ 28 / ↑v * …
  grw [min_le_left, min_le_left, Nat.cast_div_le]
  --> ⊢ ↑(y * wSlow (part d 0) k (#A) (E A) ((v + 3) / 4) L R z) / ↑1073741824 ≤ …
  generalize e : (v + 3) / 4 = u
  --> u : ℕ;  e : (v + 3) / 4 = u
  --> ⊢ ↑(y * wSlow (part d 0) k (#A) (E A) u L R z) / ↑1073741824 ≤ ↑y / 2 ^ 28 / ↑v * (↑u * ↑(wSlow (part d 0) k (#A) (E A) u L R z))
  grw [← (div_le_iff₀ four_pos).2 (show (v : ℝ) ≤ u * 4 from mod_cast by omega)]
  --> ⊢ … ≤ ↑y / 2 ^ 28 / ↑v * (↑v / 4 * …)
  exact le_of_eq (by push_cast; /-> ⊢ ↑y * … / 1073741824 = ↑y / 2 ^ 28 / ↑v * (↑v / 4 * ↑(wSlow (part d 0) k (#A) (E A) u L R z)) -/ field)

theorem Shown.node (s : Shown A L R) (h : Energy k E) (ok : 0 < #A ∧ #A < 64) (keep : ℕ) : ∃ N : Node,
    worth N.k (lev N.k N.E) N.A = worth k (lev k E) A ∧ fOwn 0 N.k N.lv N.L N.R = fValue k (lev k E A) (fRefer L R) ∧
    N.walk = fun w V fuel q y d => fWalk d fuel q (fPick (q % 32768) k #A L R) 0 y w V keep (lev k E A) k #A (E A) L R := by
  obtain ⟨g, v, b⟩ := s
  --> g : ℕ;  v : Site;  b : On 7 (image (iso g v) A) L R
  have card := card_image_of_injective A (iso_injective g v)
  --> card : #(image (iso g v) A) = #A
  use ⟨k, L, R, keep, E, _, h, b, card ▸ ok.1, card ▸ ok.2⟩
  unfold Node.walk
  simp only [worth, Node.lv, lev, card, h.iso.image, isotropic_ext.image, fOwn_def, if_true, and_self]

theorem fToken_parts (y : ℕ) (hv : v < 67108864) (hc : c < 1024) : fToken y v c % 2 = c % 2 ∧ fToken y v c % 1024 = c ∧
    fToken y v c / 1024 % 67108864 = v ∧ fToken y v c / 68719476736 = y := by
  rw [fToken_def]
  --> ⊢ (68719476736 * y + 1024 * v + c) % 2 = c % 2 ∧ (68719476736 * y + 1024 * v + c) % 1024 = c ∧ (68719476736 * y + 1024 * v + c) / 1024 % 67108864 = v ∧ (68719476736 * y + 1024 * v + c) / 68719476736 = y
  and_intros <;> omega

theorem fresh_pool {S T : Set ℕ} {X : ℕ → Draw → ℕ} (h : Pool (32768 ^ (fuel % 4 + 1)) (fun q => Pays S Q (X q)) m) (hi : i ∈ T) (hj : {j} ⊆ T \ {i}) :
    Pays T Q (fun d => X (fPool d i fuel) (part d j)) m := by
  simp only [fPool_def, wsPower_def, ← add_one_mul (fuel % 4), pow_mul', Nat.reducePow]
  --> ⊢ Pays T Q (fun d => X (randint d i (32768 ^ (fuel % 4 + 1))) (part d j)) m
  exact .randint (h.imp fun _ _ h => h.part (Set.mem_singleton j)) (by positivity) hi hj

/-- A failure of the walk with mass `W` goes to the checkpoint `C`, unless it is also one for the mass `V`. -/
noncomputable def again (C : ℕ → ℕ → ℕ → ℕ → Draw → ℕ) (V W w fuel t : ℕ) (d : Draw) : ℕ :=
  letI v := t / 1024 % 67108864
  letI j := 16 * (fuel + 1)
  if t % 2 = 0 then t else if w = 0 ∧ W * v ≤ fBetween d (j + 8191) (V * v) (V * W) then t
  else C v fuel (fPool d (j + 8190) fuel) (t / 68719476736) (part d (j + 8189))

theorem sum_mix (le : V ≤ W) (S C K : ℝ) :
    W * (v - V : ℕ) * mean (if · < V * v then S else C) (V * W) (W * v) + V * (W - v : ℕ) * mean (if · < W * v then C else K) (V * v) (V * W)
      = V * (v - W : ℕ) * S + (W - V : ℕ) * v * C + W * (V - v : ℕ) * K := by
  have h := Nat.mul_le_mul_right v le
  --> h : V * v ≤ W * v
  simp only [← Nat.cast_mul, Nat.mul_sub, Nat.sub_mul, mul_comm W V, mul_mean, sum_Ico_ite, sum_const, Nat.card_Ico, nsmul_eq_mul,
    min_eq_right h, max_eq_right h]
  --> ⊢ ↑(V * v - V * W) * S + ↑(W * v - max (V * W) (V * v)) * C + (↑(min (V * W) (W * v) - V * v) * C + ↑(V * W - W * v) * K) = ↑(V * v - V * W) * S + ↑(W * v - V * v) * C + ↑(V * W - W * v) * K
  have e : (W * v - max (V * W) (V * v) : ℕ) + (min (V * W) (W * v) - V * v : ℕ) = ((W * v - V * v : ℕ) : ℝ) := mod_cast by omega
  linear_combination C * e

theorem Valid.mix {C X : ℕ → ℕ → ℕ → ℕ → Draw → ℕ} (U0 : 0 ≤ U) (hv : v < 67108864) (le : V ≤ W)
    (hC : 0 < v → Fair F 8184 Never (C v) (U / 2 ^ 28 / v)) (hX : 0 < W → Valid F 8184 U v W (X 0) (X v)) :
    letI Z (w fuel q y d) := again C V W w fuel
      (if w ≠ 0 ∧ V * w ≤ fBetween d (16 * (fuel + 1) + 8191) (V * W) (W * w) then fToken y w 1 else X w fuel q y d) d
    Valid F 8192 U v V (Z 0) (Z v) := by
  have check {fuel} (hf : fuel < F) (y pos) := fresh_pool (i := 16 * (fuel + 1) + 8190) (j := 16 * (fuel + 1) + 8189) (hC pos fuel hf y)
    (Set.mem_insert _ {16 * (fuel + 1) + 8189}) (by simp)
  --> check : ∀ {fuel : ℕ}, fuel < F → ∀ (y : ℕ), 0 < v → Pays {16 * (fuel + 1) + 8190, 16 * (fuel + 1) + 8189} Never (fun d => C v fuel (fPool d (16 * (fuel + 1) + 8190) fuel) y (part d (16 * (fuel + 1) + 8189))) (↑y * (U / 2 ^ 28 / ↑v))
  have stop {w fuel} (t d) (h : t % 1024 = 0) : again C V W w fuel t d = t := if_pos (by omega)
  have parts (y) := fToken_parts (c := 1) y hv (by omega)
  --> parts : ∀ (y : ℕ), fToken y v 1 % 2 = 1 % 2 ∧ fToken y v 1 % 1024 = 1 ∧ fToken y v 1 / 1024 % 67108864 = v ∧ fToken y v 1 / 68719476736 = y
  have direct {fuel} (hf : fuel < F) (y) (pos : 0 < v) :
      Pays (below (16 * (fuel + 1) + 8191)) Never (again C V W v fuel (fToken y v 1)) (y * (U / 2 ^ 28 / v)) :=
    ((check hf y pos).mono (by clear * -; grind [below])).congr fun d => by
      --> fuel : ℕ;  hf : fuel < F;  y : ℕ;  pos : 0 < v;  d : Draw
      --> ⊢ again C V W v fuel (fToken y v 1) d = C v fuel (fPool d (16 * (fuel + 1) + 8190) fuel) y (part d (16 * (fuel + 1) + 8189))
      simp only [again, parts, Nat.one_mod, one_ne_zero, pos.ne', false_and, if_false]
  simp only [ne_eq, not_true, false_and, if_false, fBetween_def]
  --> ⊢ Valid F 8192 U v V (fun fuel q y d => again C V W 0 fuel (X 0 fuel q y d) d) fun fuel q y d => again C V W v fuel (if ¬v = 0 ∧ V * v ≤ V * W + randint d (16 * (fuel + 1) + 8191) (W * v - V * W) then fToken y v 1 else X v fuel q y d) d
  obtain rfl | V0 := V.eq_zero_or_pos
  --> le : 0 ≤ W;  stop : ∀ {w fuel : ℕ} (t : ℕ) (d : Draw), t % 1024 = 0 → again C 0 W w fuel t d = t
  --> direct : ∀ {fuel : ℕ}, fuel < F → ∀ (y : ℕ), 0 < v → Pays (below (16 * (fuel + 1) + 8191)) Never (again C 0 W v fuel (fToken y v 1)) (↑y * (U / 2 ^ 28 / ↑v))
  --> ⊢ Valid F 8192 U v 0 (fun fuel q y d => again C 0 W 0 fuel (X 0 fuel q y d) d) fun fuel q y d => again C 0 W v fuel (if ¬v = 0 ∧ 0 * v ≤ 0 * W + randint d (16 * (fuel + 1) + 8191) (W * v - 0 * W) then fToken y v 1 else X v fuel q y d) d
  · refine .of_fair U0 fun pos fuel hf y => .const fun _ => ((direct hf y pos).mono (by clear * -; grind [below])).congr fun d => ?_
    --> pos : 0 < v;  fuel : ℕ;  hf : fuel < F;  y : ℕ;  d : Draw
    --> ⊢ again C 0 W v fuel (if … then fToken y v 1 else X v fuel x✝ y d) d = again C 0 W v fuel (fToken y v 1) d
    simp only [pos.ne', not_false_iff, zero_mul, Nat.zero_le, and_self, if_true]
  --> V0 : V > 0
  have W0 := V0.trans_le le
  --> W0 : 0 < W
  have c0 : 0 ≤ U / 2 ^ 28 / v := by positivity
  have hc : v * (U / 2 ^ 28 / v) ≤ U / 2 ^ 28 := (mul_div_left_comm ..).trans_le (mul_le_of_le_one_right (by positivity) (div_self_le_one _))
  generalize U / 2 ^ 28 / v = c at *
  --> c : ℝ;  hC : 0 < v → Fair F 8184 Never (C v) c
  --> check : ∀ {fuel : ℕ}, fuel < F → ∀ (y : ℕ), 0 < v → Pays … Never … (↑y * c)
  --> direct : ∀ {fuel : ℕ}, fuel < F → ∀ (y : ℕ), 0 < v → Pays (below (16 * (fuel + 1) + 8191)) Never (again C V W v fuel (fToken y v 1)) (↑y * c)
  --> c0 : 0 ≤ c;  hc : ↑v * c ≤ U / 2 ^ 28
  obtain ⟨S, hS, hB⟩ := hX W0
  --> S : NNReal;  hS : W < v → Fair F 8184 Never (X v) ↑S
  --> hB : ∀ (K : NNReal), ∃ B, (0 < W → Fair F 8184 (Fails v W ↑K) (X 0) ↑B) ∧ ↑W * ↑B + ↑(v - W) * ↑S ≤ U / 2 ^ 28 + ↑(W - v) * ↑K
  refine ⟨.mk (mean (if · < V * v then S else c) (V * W) (W * v)) (mean_nonneg (fun _ => ite_nonneg S.coe_nonneg c0) ..), fun lt fuel hf y => ?_, fun K => ?_⟩
  --> lt : V < v;  fuel : ℕ;  hf : fuel < F;  y : ℕ
  --> ⊢ Pool (32768 ^ (fuel % 4 + 1)) (fun q => Pays (below (16 * (fuel + 1) + 8192)) Never ((fun fuel q y d => …) fuel q y)) (↑y * ↑(NNReal.mk (mean (fun x => if x < V * v then ↑S else c) (V * W) (W * v)) ⋯))
  · have pos := Nat.sub_pos_of_lt (mul_comm W V ▸ Nat.mul_lt_mul_of_pos_left lt W0)
    --> pos : 0 < W * v - V * W
    refine Pool.imp (.swap (R := fun r q => Pays (below (16 * (fuel + 1) + 8191)) Never fun d =>
        again C V W v fuel (if ¬v = 0 ∧ V * v ≤ V * W + r then fToken y v 1 else X v fuel q y d) d) (.mean fun r _ => ?_) pos)
      fun _ _ h => .randint h pos (by clear * -; grind [below]) (by clear * -; /-> ⊢ below (16 * (fuel + 1) + 8191) ⊆ below (16 * (fuel + 1) + 8192) \ {16 * (fuel + 1) + 8191} -/ grind [below])
    --> r : ℕ;  x✝ : V * W + r < W * v
    --> ⊢ Pool (32768 ^ (fuel % 4 + 1)) (fun q => Pays (below (16 * (fuel + 1) + 8191)) Never fun d => again C V W v fuel (if ¬v = 0 ∧ V * v ≤ V * W + r then fToken y v 1 else X v fuel q y d) d) (↑y * if V * W + r < V * v then ↑S else c)
    simp only [lt.ne_zero, not_false_iff, true_and, ← not_lt, ite_not]
    --> ⊢ Pool (32768 ^ (fuel % 4 + 1)) (fun q => Pays (below (16 * (fuel + 1) + 8191)) Never fun d => again C V W v fuel (if V * W + r < V * v then X v fuel q y d else fToken y v 1) d) …
    split_ifs with a
    --> a : V * W + r < V * v
    --> ⊢ Pool (32768 ^ (fuel % 4 + 1)) (fun q => Pays (below (16 * (fuel + 1) + 8191)) Never fun d => again C V W v fuel (X v fuel q y d) d) (↑y * ↑S)
    exacts [(hS (Nat.lt_of_mul_lt_mul_left (le_self_add.trans_lt a)) fuel hf y).imp fun _ _ h =>
      h.bind _ (by clear * -; grind [below]) stop fun _ _ => False.elim, .const fun _ => direct hf y lt.pos]
  --> K : NNReal
  --> ⊢ ∃ B, (0 < V → Fair F 8192 (Fails v V ↑K) … ↑B) ∧ ↑V * ↑B + ↑(v - V) * ↑(NNReal.mk (mean (fun x => if x < V * v then ↑S else c) (V * W) (W * v)) ⋯) ≤ U / 2 ^ 28 + ↑(V - v) * ↑K
  obtain ⟨B, hB, fair⟩ := hB (.mk (mean (if · < W * v then c else K) (V * v) (V * W)) (mean_nonneg (fun _ => ite_nonneg c0 K.coe_nonneg) ..))
  --> B : NNReal
  --> hB : 0 < W → Fair F 8184 (Fails v W ↑(NNReal.mk (mean (fun x => if x < W * v then c else ↑K) (V * v) (V * W)) ⋯)) (X 0) ↑B
  --> fair : ↑W * ↑B + ↑(v - W) * ↑S ≤ U / 2 ^ 28 + ↑(W - v) * ↑(NNReal.mk (mean (fun x => if x < W * v then c else ↑K) (V * v) (V * W)) ⋯)
  refine ⟨B, fun _ fuel hf y => (hB W0 fuel hf y).imp fun _ _ h => h.bind (again C V W 0 fuel) (by clear * -; grind [below]) stop ?_,
    le_of_mul_le_mul_left ?_ (Nat.cast_pos.2 W0)⟩
  swap
  --> ⊢ ↑W * (↑V * ↑B + …) ≤ ↑W * (U / 2 ^ 28 + ↑(V - v) * ↑K)
  · simp only [NNReal.coe_mk] at fair ⊢
    --> fair : ↑W * ↑B + ↑(v - W) * ↑S ≤ U / 2 ^ 28 + ↑(W - v) * mean (fun x => if x < W * v then c else ↑K) (V * v) (V * W)
    --> ⊢ ↑W * (↑V * ↑B + ↑(v - V) * mean … (V * W) (W * v)) ≤ ↑W * (U / 2 ^ 28 + ↑(V - v) * ↑K)
    linear_combination (V : ℝ) * fair + sum_mix (v := v) le S c K + ((W - V : ℕ) : ℝ) * hc + U / 2 ^ 28 * Nat.cast_sub (R := ℝ) le
  --> x✝² : 0 < V;  fuel : ℕ;  hf : fuel < F;  y : ℕ
  --> h : Pays (below (16 * (fuel + 1) + 8184)) (Fails v W ↑(NNReal.mk (mean (fun x => if x < W * v then c else ↑K) (V * v) (V * W)) ⋯)) (X 0 fuel x✝¹ y) x✝
  --> ⊢ ∀ (t : ℕ) (c_1 : ℝ), Fails v W (↑(NNReal.mk (mean (fun x => if x < W * v then c else ↑K) (V * v) (V * W)) ⋯)) t c_1 → Pays (below (16 * (fuel + 1) + 8192) \ below (16 * (fuel + 1) + 8184)) (Fails v V ↑K) (again C V W 0 fuel t) c_1
  rintro _ _ ⟨lt, y, rfl, rfl⟩
  --> h : Pays (below (16 * (fuel + 1) + 8184)) … (X 0 fuel x✝¹ y✝) x✝;  lt : v < W
  --> ⊢ Pays … (Fails v V ↑K) (again C V W 0 fuel (fToken y v 1)) (↑y * ↑(NNReal.mk (mean (fun x => if x < W * v then c else ↑K) (V * v) (V * W)) ⋯))
  unfold again
  --> ⊢ Pays … (Fails v V ↑K) (fun d => if fToken y v 1 % 2 = 0 then fToken y v 1 else if 0 = 0 ∧ W * (fToken y v 1 / 1024 % 67108864) ≤ fBetween d (16 * (fuel + 1) + 8191) (V * (fToken y v 1 / 1024 % 67108864)) (V * W) then fToken y v 1 else C (fToken y v 1 / 1024 % 67108864) fuel (fPool d (16 * (fuel + 1) + 8190) fuel) (fToken y v 1 / 68719476736) (part d (16 * (fuel + 1) + 8189))) …
  simp only [parts, Nat.one_mod, one_ne_zero, true_and, if_false, fBetween_def, ← not_lt, ite_not, NNReal.coe_mk]
  --> ⊢ Pays … (Fails v V ↑K) (fun d => if V * v + randint d (16 * (fuel + 1) + 8191) (V * W - V * v) < W * v then C v fuel … y (part d (16 * (fuel + 1) + 8189)) else fToken y v 1) (↑y * mean … (V * v) (V * W))
  refine .randint (S := {16 * (fuel + 1) + 8190, 16 * (fuel + 1) + 8189}) (Y := fun r d => if V * v + r < W * v
      then C v fuel (fPool d (16 * (fuel + 1) + 8190) fuel) y (part d (16 * (fuel + 1) + 8189)) else fToken y v 1)
    (.mean fun r hr => ?_) (Nat.sub_pos_of_lt (Nat.mul_lt_mul_of_pos_left lt V0)) (by clear * -; grind [below]) (by clear * -; /-> ⊢ {16 * (fuel + 1) + 8190, 16 * (fuel + 1) + 8189} ⊆ … \ {16 * (fuel + 1) + 8191} -/ grind [below])
  --> r : ℕ;  hr : V * v + r < V * W
  --> ⊢ Pays {16 * (fuel + 1) + 8190, 16 * (fuel + 1) + 8189} (Fails v V ↑K) (fun d => if V * v + r < W * v then … else fToken y v 1) (↑y * if V * v + r < W * v then c else ↑K)
  split_ifs with a
  --> a : V * v + r < W * v  ⊢ Pays … (Fails v V ↑K) (fun d => …) (↑y * c)
  exacts [(check hf y (Nat.pos_of_lt_mul_left a)).imp fun _ _ => False.elim,
    .ret ⟨Nat.lt_of_mul_lt_mul_left ((not_lt.1 a).trans_lt (mul_comm V W ▸ hr)), y, rfl, rfl⟩]

namespace Node

variable (N : Node)

noncomputable def guess (V z : ℕ) : ℕ := if fOff (move N.A z) N.L N.R = 0 then fMass N.keep (N.look z) V % 67108864 else 0

noncomputable def mass (V z : ℕ) : ℕ := min (4194304 * N.size z * V / N.rho z) (N.guess V z)

noncomputable def check (z v fuel q y : ℕ) (d : Draw) : ℕ :=
  letI mv := move N.A z
  letI off := fOff mv N.L N.R
  letI g := if off = 0 then 0 else fPlace mv N.L N.R
  letI L := if off = 0 then fFlip 0 mv (fUp (mv % 16)) N.L else fImage 0 g mv N.L N.R
  letI R := if off = 0 then fFlip 1 mv (fUp (mv % 16)) N.R else fImage 1 g mv N.L N.R
  if off ≠ 0 ∧ fImage 2 g mv N.L N.R ≠ 0 then fSlow d y v N.k #(N.next z) (N.E (N.next z)) N.L N.R mv
  else fWalk d fuel q (fPick (q % 32768) N.k #(N.next z) L R) 0 y v v (fKeep N.k #(N.next z) L R)
    (lev N.k N.E (N.next z)) N.k #(N.next z) (N.E (N.next z)) L R

noncomputable def inner (z V w fuel q y : ℕ) (d : Draw) : ℕ :=
  letI mv := move N.A z
  letI L := fFlip 0 mv (fUp (mv % 16)) N.L
  letI R := fFlip 1 mv (fUp (mv % 16)) N.R
  fWalk d fuel q (fPick (q % 32768) N.k #(N.next z) L R) 0 y w V (fKeep N.k #(N.next z) L R)
    (lev N.k N.E (N.next z)) N.k #(N.next z) (N.E (N.next z)) L R

theorem mass_le (V z : ℕ) : N.rho z * N.mass V z ≤ 4194304 * N.size z * V := by grw [mass, min_le_left, Nat.mul_div_le]

theorem check_fair (ih : Claim F) (hz : z < 256) (ok : 0 < #(N.next z) ∧ #(N.next z) < 64) (pos : 0 < N.promise z) :
    Fair F 8184 Never (N.check z (N.promise z)) (worth N.k (lev N.k N.E) (N.next z) / 2 ^ 28 / N.promise z) := by
  unfold check
  by_cases off : fOff (move N.A z) N.L N.R = 0
  --> off : fOff (move N.A z) N.L N.R = 0  ⊢ (long)
  · simp only [off, ne_eq, not_true, false_and, if_true, if_false]
    generalize fKeep .. = keep
    --> keep : ℕ
    --> ⊢ Fair F 8184 Never (fun fuel q y d => fWalk d fuel q (fPick (q % 32768) N.k (#(N.next z)) (fFlip 0 (move N.A z) (fUp (move N.A z % 16)) N.L) (fFlip 1 (move N.A z) (fUp (move N.A z % 16)) N.R)) 0 y (N.promise z) (N.promise z) keep (lev N.k N.E (N.next z)) N.k (#(N.next z)) (N.E (N.next z)) (fFlip 0 (move N.A z) (fUp (move N.A z % 16)) N.L) (fFlip 1 (move N.A z) (fUp (move N.A z % 16)) N.R)) …
    obtain ⟨M, eU, -, e⟩ := (fFlip_shown N.board hz off).node (A := N.next z) N.energy ok keep
    --> M : Node;  eU : worth M.k (lev M.k M.E) M.A = worth N.k (lev N.k N.E) (N.next z)
    --> e : M.walk = fun w V fuel q y d => fWalk d fuel q (fPick (q % 32768) N.k (#(N.next z)) (fFlip 0 (move N.A z) (fUp (move N.A z % 16)) N.L) (fFlip 1 (move N.A z) (fUp (move N.A z % 16)) N.R)) 0 y w V keep (lev N.k N.E (N.next z)) N.k (#(N.next z)) (N.E (N.next z)) (fFlip 0 (move N.A z) (fUp (move N.A z % 16)) N.L) (fFlip 1 (move N.A z) (fUp (move N.A z % 16)) N.R)
    simpa only [e, eU] using ih.checkpoint M N.promise_lt pos
  --> off : ¬fOff (move N.A z) N.L N.R = 0  ⊢ (long)
  have birth := fOff_birth N.board hz off
  --> birth : cell z ∉ N.A  ⊢ (long)
  have next : N.next z = insert (cell z) N.A := if_neg birth
  simp only [off, ne_eq, not_false_iff, true_and, if_false, ite_not]
  rw [move, chi_zero birth, zero_mul, zero_add]
  generalize fKeep .. = keep
  --> keep : ℕ  ⊢ (long)
  split_ifs with fits
  --> fits : fImage 2 (fPlace z N.L N.R) z N.L N.R = 0
  --> ⊢ Fair F 8184 Never (fun fuel q y d => fWalk d fuel q (fPick (q % 32768) N.k (#(N.next z)) (fImage 0 (fPlace z N.L N.R) z N.L N.R) (fImage 1 (fPlace z N.L N.R) z N.L N.R)) 0 y (N.promise z) (N.promise z) keep (lev N.k N.E (N.next z)) N.k (#(N.next z)) (N.E (N.next z)) (fImage 0 (fPlace z N.L N.R) z N.L N.R) (fImage 1 (fPlace z N.L N.R) z N.L N.R)) …
  · obtain ⟨M, eU, -, e⟩ := (next ▸ fImage_shown N.board hz fits).node N.energy ok keep
    --> M : Node;  eU : worth M.k (lev M.k M.E) M.A = worth N.k (lev N.k N.E) (N.next z)
    --> e : M.walk = fun w V fuel q y d => fWalk d fuel q (fPick (q % 32768) N.k (#(N.next z)) (fImage 0 (fPlace z N.L N.R) z N.L N.R) (fImage 1 (fPlace z N.L N.R) z N.L N.R)) 0 y w V keep (lev N.k N.E (N.next z)) N.k (#(N.next z)) (N.E (N.next z)) (fImage 0 (fPlace z N.L N.R) z N.L N.R) (fImage 1 (fPlace z N.L N.R) z N.L N.R)
    simpa only [e, eU] using ih.checkpoint M N.promise_lt pos
  --> fits : ¬fImage 2 (fPlace z N.L N.R) z N.L N.R = 0
  --> ⊢ Fair F 8184 Never (fun fuel q y d => fSlow d y (N.promise z) N.k (#(N.next z)) (N.E (N.next z)) N.L N.R z) …
  · exact fun _ _ y => .const fun _ => fSlow_pays N.energy N.board.wide (next.trans (if_pos hz).symm) ok.2 pos (.inl rfl) y

theorem inner_valid (ih : Claim F) (hz : z < 256) (ok : 0 < #(N.next z) ∧ #(N.next z) < 64) (pos : 0 < N.guess V z) :
    Valid F 8184 (worth N.k (lev N.k N.E) (N.next z)) (N.promise z) (N.guess V z) (N.inner z (N.guess V z) 0) (N.inner z (N.guess V z) (N.promise z)) := by
  have off := (ite_ne_right_iff.1 pos.ne').1
  --> off : fOff (move N.A z) N.L N.R = 0
  unfold inner
  generalize fKeep .. = keep
  --> keep : ℕ  ⊢ (long)
  obtain ⟨M, eU, own, e⟩ := (fFlip_shown N.board hz off).node (A := N.next z) N.energy ok keep
  --> M : Node;  eU : worth M.k (lev M.k M.E) M.A = worth N.k (lev N.k N.E) (N.next z)
  --> own : fOwn 0 M.k M.lv M.L M.R = fValue N.k (lev N.k N.E (N.next z)) (fRefer (fFlip 0 (move N.A z) (fUp (move N.A z % 16)) N.L) (fFlip 1 (move N.A z) (fUp (move N.A z % 16)) N.R))
  --> e : M.walk = fun w V fuel q y d => fWalk d fuel q (fPick (q % 32768) N.k (#(N.next z)) (fFlip 0 (move N.A z) (fUp (move N.A z % 16)) N.L) (fFlip 1 (move N.A z) (fUp (move N.A z % 16)) N.R)) 0 y w V keep (lev N.k N.E (N.next z)) N.k (#(N.next z)) (N.E (N.next z)) (fFlip 0 (move N.A z) (fUp (move N.A z % 16)) N.L) (fFlip 1 (move N.A z) (fUp (move N.A z % 16)) N.R)
  --> ⊢ (long)
  simpa only [e, eU] using ih M N.promise_lt (by rw [guess, if_pos off]; omega) pos
    (own.trans (by rw [promise.eq_1 N z, fChild_def, if_pos off])) (Nat.zero_le _)

noncomputable def child (V z w fuel q y : ℕ) (d : Draw) : ℕ := again (N.check z) (N.mass V z) (N.guess V z) w fuel
  (if #(N.next z) = 0 ∨ 64 ≤ #(N.next z) then 0
    else if w ≠ 0 ∧ N.mass V z * w ≤ fBetween d (16 * (fuel + 1) + 8191) (N.mass V z * N.guess V z) (N.guess V z * w) then fToken y w 1
    else N.inner z (N.guess V z) w fuel q y d) d

theorem child_valid (ih : Claim F) (V : ℕ) (hz : z < 256) :
    Valid F 8192 (worth N.k (lev N.k N.E) (N.next z)) (N.promise z) (N.mass V z) (N.child V z 0) (N.child V z (N.promise z)) := by
  have U0 := worth_nonneg N.energy.cert (N.card_next (z := z))
  --> U0 : 0 ≤ worth N.k (lev N.k N.E) (N.next z)
  unfold child
  by_cases ok : #(N.next z) = 0 ∨ 64 ≤ #(N.next z)
  --> ok : #(N.next z) = 0 ∨ 64 ≤ #(N.next z)  ⊢ (long)
  · simp only [if_pos ok, again, Nat.zero_mod, if_true]
    --> ⊢ Valid F 8192 … (N.promise z) (N.mass V z) (fun fuel q y d => 0) fun fuel q y d => 0
    exact ⟨0, fun _ => .zero, fun _ => ⟨0, fun _ => .zero, by simp only [NNReal.coe_zero, mul_zero, add_zero]; /-> x✝ : NNReal  ⊢ 0 ≤ worth N.k (lev N.k N.E) (N.next z) / 2 ^ 28 + ↑(N.mass V z - N.promise z) * ↑x✝ -/ positivity⟩⟩
  --> ok : ¬(#(N.next z) = 0 ∨ 64 ≤ #(N.next z))  ⊢ (long)
  simp only [if_neg ok]
  rw [not_or, not_le, ← Ne, ← Nat.pos_iff_ne_zero] at ok
  --> ok : 0 < #(N.next z) ∧ #(N.next z) < 64  ⊢ (long)
  exact .mix U0 N.promise_lt (min_le_right ..) (N.check_fair ih hz ok) (N.inner_valid ih hz ok)

attribute [irreducible] guess mass check inner child walk

end Node

end Fast

end

section -- Gen.Lower.Fast_Step



/-! What each ticket of a step of fWalk pays (src/walk/fast.txt). -/

namespace Fast
open Problem Finset Numerics Chance CP CP.Local CP.Moves CP.Board CP.Step Walk

variable (N : Node) (D : Deal) {H : NNReal} {full : ℕ → ℝ} {B : ℕ → NNReal} {F P V c fuel i j pick size t v w y z τ : ℕ} {m : ℝ}

namespace Node

/-- What the node makes of the token `out` of the next one. -/
noncomputable def handle (V w z τ j y t out : ℕ) (d : Draw) : ℕ :=
  if out % 2 = 0 then out else if N.size z ≤ τ then fFull d j y w V ⊚ N
  else fBack d j t (N.rho z * (out / 1024 % 67108864)) (N.rho z * N.mass V z) (N.size z) (out / 68719476736) w V ⊚ N

noncomputable def offer (V w z τ fuel q y t w1 : ℕ) (d : Draw) : ℕ := N.handle V w z τ (16 * (fuel + 1) + 8192) y t
  (if N.rho z * N.mass V z ≤ t ∧ N.rho z * w1 ≤ t then fToken y w1 1 else N.child V z w1 fuel q y d) d

noncomputable def propose (V w z τ fuel q y t : ℕ) (d : Draw) : ℕ :=
  N.offer V w z τ fuel q y t (if t < N.rho z * N.mass V z ∨ N.size z ≤ τ then 0 else N.promise z) d

noncomputable def ticket (V w z τ fuel q y : ℕ) (d : Draw) : ℕ := N.propose V w z τ fuel q y
  (if w ≤ V ∧ 4194304 * (τ + 1) * V ≤ N.rho z * N.mass V z then 0 else fDraw d (16 * (fuel + 1) + 8192 + 4) V w (N.size z) τ) d

noncomputable def finish (V fuel next : ℕ) (d : Draw) : ℕ :=
  letI j := 16 * (fuel + 1) + 8192
  if next % 1024 < 512 then next
  else fWalk (part d (j + 5)) fuel (fPool d (j + 6) fuel) (next % 1024) (next % 1024) (next / 68719476736) (next / 1024 % 67108864) V ⊚ N

end Node

noncomputable def refill (fuel q : ℕ) (d : Draw) : ℕ := if (fuel + 1) % 4 = 0 then fPool d (16 * (fuel + 1) + 8192 + 3) 3 else q

theorem fWalk_step {q forced : ℕ} (lt : V < 67108864) (hz : N.rate z ≠ 0)
    (ne : pick ≠ 0) (mv : pick % 512 = move N.A z) (hτ : pick / 1024 = τ) (d : Draw) :
    letI t := if w ≤ V ∧ 4194304 * (τ + 1) * V ≤ N.rho z * N.mass V z ∨ forced ≠ 0 then 0
      else fDraw d (16 * (fuel + 1) + 8192 + 4) V w (N.size z) τ
    fWalk d (fuel + 1) q pick forced y w V ⊚ N = N.finish V fuel (N.offer V w z τ fuel (refill fuel (q / 32768) d) y t
      (if forced ≠ 0 then w else if t < N.rho z * N.mass V z ∨ N.size z ≤ τ then 0 else N.promise z) d) d := by
  rw [fWalk_def, Node.finish, Node.offer]
  simp only [mv, move_parts N.A (N.live hz).1 |>.2.1, move_parts N.A (N.live hz).1 |>.2.2.2, N.fLook_eq (N.live hz), N.after, ← Node.rise.eq_1, N.folds, hτ,
    Nat.mod_eq_of_lt lt, ← Node.guess.eq_1, ← Node.mass.eq_1, ← Node.promise.eq_1, if_pos ne, if_neg fuel.add_one_ne_zero,
    Nat.add_sub_cancel, Nat.reduceSubDiff, or_iff_right fuel.add_one_ne_zero, ← refill.eq_1, ← Node.check.eq_1, ← Node.inner.eq_1, ← again.eq_1 (N.check z),
    ← Node.child.eq_1, ← Node.handle.eq_1]

theorem refill_pool {S T : Set ℕ} {Q : ℕ → ℝ → Prop} {X Y : ℕ → Draw → ℕ} (h : Pool (32768 ^ (fuel % 4 + 1)) (fun q => Pays S Q (Y q)) m)
    (hi : 16 * (fuel + 1) + 8192 + 3 ∈ T) (hS : S ⊆ T \ {16 * (fuel + 1) + 8192 + 3}) (e : ∀ q d, X q d = Y (refill fuel q d) d) :
    Pool (32768 ^ ((fuel + 1) % 4)) (fun q => Pays T Q (X q)) m := by
  by_cases c : (fuel + 1) % 4 = 0
  --> c : (fuel + 1) % 4 = 0
  · rw [show fuel % 4 = 3 by omega] at h
    --> h : Pool (32768 ^ (3 + 1)) (fun q => Pays S Q (Y q)) m
    exact .const fun q => (Pays.randint h (by omega) hi hS).congr fun d => by
      --> q : ℕ;  d : Draw  ⊢ X q d = Y (randint d (16 * (fuel + 1) + 8192 + 3) (32768 ^ (3 + 1))) d
      simp only [e, refill, if_pos c, fPool_def, wsPower_def, Nat.reduceMod, Nat.reduceMul, Nat.reduceAdd, Nat.reducePow]
  --> c : ¬(fuel + 1) % 4 = 0
  · rw [show (fuel + 1) % 4 = fuel % 4 + 1 by omega]
    --> ⊢ Pool (32768 ^ (fuel % 4 + 1)) (fun q => Pays T Q (X q)) m
    exact h.imp fun q _ h => (h.mono (hS.trans Set.sdiff_subset)).congr fun d => by rw [e, refill, if_neg c]

theorem digit_pool {R : ℕ → ℝ → Prop} {n : ℕ} (n0 : 0 < n) (h : Pool n (fun r m => r < n → Pool (n ^ i) (fun q => R (r + n * q)) m) m) :
    Pool (n ^ (i + 1)) R m := by
  simpa only [Nat.mod_add_div, pow_succ] using Pool.digit (Exists.imp (fun _ h => ⟨h.1, fun r lt => h.2 r lt lt⟩) h) n0

def Deal.back (H : NNReal) (size t : ℕ) : ℝ := if t < 4194304 * size * D.v then H else D.K

/-- The price of the height `t` in the channel of `z`. -/
noncomputable def direct (H : NNReal) (B : ℕ → NNReal) (z t : ℕ) : ℝ :=
  if t < N.rho z * N.mass D.V z then B z else if t < N.rho z * N.promise z then D.S z else D.back H (N.size z) t

/-- The price of a failure of the next node. -/
noncomputable def bounce (H : NNReal) (z : ℕ) : ℝ := mean (D.back H (N.size z)) (N.rho z * N.promise z) (N.rho z * N.mass D.V z)

structure Prices (F : ℕ) (H : NNReal) (full : ℕ → ℝ) (B : ℕ → NNReal) : Prop extends Full N D H full where
  sighted : ∀ z, N.rate z ≠ 0 → N.mass D.V z < N.promise z → Fair F 8192 Never (N.child D.V z (N.promise z)) (D.S z)
  blind : ∀ z, N.rate z ≠ 0 → 0 < N.mass D.V z → Fair F 8192 (Fails (N.promise z) (N.mass D.V z) (bounce N D H z)) (N.child D.V z 0) (B z)
  le : ∀ z, N.rate z ≠ 0 → N.mass D.V z * B z + (N.promise z - N.mass D.V z : ℕ) * D.S z
    ≤ worth N.k (lev N.k N.E) (N.next z) / 2 ^ 28 + (N.mass D.V z - N.promise z : ℕ) * bounce N D H z

noncomputable def price (H : NNReal) (full : ℕ → ℝ) (B : ℕ → NNReal) (w z τ : ℕ) : ℝ :=
  if τ < N.size z then mean (direct N D H B z) (fHeight D.V w (N.size z) τ) (fHeight D.V w (N.size z) (τ + 1))
  else mean full (fHeight D.V w N.free 0) (fHeight D.V w N.free N.free)

variable {N D} (p : Prices N D F H full B) (own : fOwn w N.k N.lv N.L N.R = D.v)

theorem handle_stop (out : ℕ) (d : Draw) (h : out % 1024 = 0) : N.handle V w z τ j y t out d = out := if_pos (by omega)

include p

theorem Prices.offer (hz : N.rate z ≠ 0) (hf : fuel < F) (lt : N.rho z * N.mass D.V z < N.rho z * N.promise z) (ht : t < N.rho z * N.promise z) :
    Pool (32768 ^ (fuel % 4 + 1)) (fun q => Pays (below (16 * (fuel + 1) + 8192)) Never (N.offer D.V w z τ fuel q y t (N.promise z))) (y * D.S z) :=
  (p.sighted z hz (Nat.lt_of_mul_lt_mul_left lt) fuel hf y).imp fun _ _ h =>
    (h.bind (N.handle D.V w z τ (16 * (fuel + 1) + 8192) y t) subset_rfl handle_stop fun _ _ => False.elim).congr fun _ => by
      --> ⊢ N.offer D.V w z τ fuel x✝² y t (N.promise z) x✝ = N.handle D.V w z τ (16 * (fuel + 1) + 8192) y t (N.child D.V z (N.promise z) fuel x✝² y x✝) x✝
      rw [Node.offer, if_neg (ht.not_ge ·.2)]

theorem Prices.forced {Q : ℕ → ℝ → Prop} (hz : N.rate z ≠ 0) (hf : fuel < F) (lt : N.rho z * N.mass D.V z < N.rho z * N.promise z) :
    Pool (32768 ^ (fuel % 4 + 1)) (fun q => Pays .univ Q fun d =>
      fWalk d fuel q (512 + move N.A z) (512 + move N.A z) y (N.promise z) D.V ⊚ N) (y * D.S z) := by
  obtain _ | fuel := fuel
  --> hf : 0 < F
  --> ⊢ Pool (32768 ^ (0 % 4 + 1)) (fun q => Pays Set.univ Q fun d => fWalk d 0 q (512 + move N.A z) (512 + move N.A z) y (N.promise z) D.V N.keep N.lv N.k (#N.A) (N.E N.A) N.L N.R) (↑y * ↑(D.S z))
  · exact .const fun _ => .zero (by positivity) fun _ => (fWalk_def ..).trans (if_pos rfl)
  --> hf : fuel + 1 < F
  --> ⊢ Pool (32768 ^ ((fuel + 1) % 4 + 1)) (fun q => Pays Set.univ Q fun d => fWalk d (fuel + 1) q (512 + move N.A z) (512 + move N.A z) y (N.promise z) D.V N.keep N.lv N.k (#N.A) (N.E N.A) N.L N.R) (↑y * ↑(D.S z))
  have := (move_parts N.A (N.live hz).1).1
  --> this : move N.A z < 512
  have ne : 512 + move N.A z ≠ 0 := by omega
  have h := (p.offer (w := N.promise z) (τ := (512 + move N.A z) / 1024) (y := y) hz (Nat.lt_of_succ_lt hf) lt lt.pos).imp
    fun _ _ h => h.bind (R := Q) (N.finish D.V fuel) subset_rfl (fun _ _ _ => if_pos (by omega)) fun _ _ => False.elim
  --> h : Pool (32768 ^ (fuel % 4 + 1)) (fun x x_1 => Pays (below (16 * (fuel + 1) + 8192)) Q (fun d => N.finish D.V fuel (N.offer D.V (N.promise z) z ((512 + move N.A z) / 1024) fuel x y 0 (N.promise z) d) d) x_1) (↑y * ↑(D.S z))
  refine digit_pool (by omega) (.const fun r hr => refill_pool h trivial (by simp [below, Set.subset_sdiff]) fun q d => ?_)
  --> r : ℕ;  hr : r < 32768;  q : ℕ;  d : Draw
  --> ⊢ fWalk d (fuel + 1) (r + 32768 * q) (512 + move N.A z) (512 + move N.A z) y (N.promise z) D.V N.keep N.lv N.k (#N.A) (N.E N.A) N.L N.R = N.finish D.V fuel (N.offer D.V (N.promise z) z ((512 + move N.A z) / 1024) fuel (refill fuel q d) y 0 (N.promise z) d) d
  rw [fWalk_step N D.V_lt hz ne (by omega) rfl, if_pos ne, if_pos (.inr ne), show (r + 32768 * q) / 32768 = q by omega]

theorem Prices.finish {X : Draw → ℕ} (hf : fuel < F) (hj : 16 * (fuel + 1) + 8192 = j) (h : Pays (below (j + 5) \ {j + 3}) (Token N D) X m) :
    Pays (below (j + 8) \ {j + 3}) (Fails D.v D.V D.K) (fun d => N.finish D.V fuel (X d) d) m := by
  refine h.bind _ (by clear * -; grind [below]) (fun _ _ _ => if_pos (by omega)) ?_
  --> ⊢ ∀ (t : ℕ) (c : ℝ), Token N D t c → Pays ((below (j + 8) \ {j + 3}) \ (below (j + 5) \ {j + 3})) (Fails D.v D.V ↑D.K) (N.finish D.V fuel t) c
  unfold Node.finish
  --> ⊢ ∀ (t : ℕ) (c : ℝ), Token N D t c → Pays … (Fails D.v D.V ↑D.K) (fun d => if t % 1024 < 512 then t else fWalk (part d (16 * (fuel + 1) + 8192 + 5)) fuel (fPool d (16 * (fuel + 1) + 8192 + 6) fuel) (t % 1024) (t % 1024) (t / 68719476736) (t / 1024 % 67108864) D.V N.keep N.lv N.k (#N.A) (N.E N.A) N.L N.R) c
  rintro _ _ (⟨lt, y, rfl, rfl⟩ | ⟨z, hz, lt, y, rfl, rfl⟩)
  --> lt : D.v < D.V;  y : ℕ
  --> ⊢ Pays … (Fails D.v D.V ↑D.K) (fun d => if fToken y D.v 1 % 1024 < 512 then fToken y D.v 1 else fWalk … fuel … (fToken y D.v 1 % 1024) (fToken y D.v 1 % 1024) (fToken y D.v 1 / 68719476736) (fToken y D.v 1 / 1024 % 67108864) D.V N.keep N.lv N.k (#N.A) (N.E N.A) N.L N.R) (↑y * ↑D.K)
  · simp only [fToken_parts (c := 1) y D.v_lt (by omega), Nat.one_lt_ofNat, if_true]
    --> ⊢ Pays … (Fails D.v D.V ↑D.K) (fun d => fToken y D.v 1) (↑y * ↑D.K)
    exact .ret ⟨lt, y, rfl, rfl⟩
  --> z : ℕ;  hz : N.rate z ≠ 0;  lt : 4194304 * N.size z * D.V < N.rho z * N.promise z;  y : ℕ  ⊢ (long)
  have := (move_parts N.A (N.live hz).1).1
  --> this : move N.A z < 512  ⊢ (long)
  simp only [fToken_parts (c := 512 + move N.A z) y N.promise_lt (by omega), if_neg le_self_add.not_gt, hj]
  --> ⊢ Pays … (Fails D.v D.V ↑D.K) (fun d => fWalk (part d (j + 5)) fuel (fPool d (j + 6) fuel) (512 + move N.A z) (512 + move N.A z) y (N.promise z) D.V N.keep N.lv N.k (#N.A) (N.E N.A) N.L N.R) (↑y * ↑(D.S z))
  exact fresh_pool (p.forced hz hf ((N.mass_le ..).trans_lt lt))
    (by clear * - hj; grind [below]) (by clear * - hj; /-> ⊢ {j + 5} ⊆ ((below (j + 8) \ {j + 3}) \ (below (j + 5) \ {j + 3})) \ {j + 6} -/ grind [below])

include own

theorem Prices.back (h : 4194304 * size * D.v ≤ t → D.v < D.V) : Pays {j + 1} (Token N D)
    (fun d => if 4194304 * size * D.v ≤ t then fToken y D.v 1 else fHard d j 0 y D.v D.v D.V ⊚ N) (y * D.back H size t) := by
  simp only [Deal.back, ← not_le, ite_not]
  --> ⊢ Pays {j + 1} (Token N D) … (↑y * if 4194304 * size * D.v ≤ t then ↑D.K else ↑H)
  split_ifs with c
  --> c : 4194304 * size * D.v ≤ t  ⊢ Pays {j + 1} (Token N D) (fun d => fToken y D.v 1) (↑y * ↑D.K)
  exacts [pays_fail N D (h c), p.hard (own_cases N own).2 j y]

theorem Prices.propose (hz : N.rate z ≠ 0) (hf : fuel < F) (hj : 16 * (fuel + 1) + 8192 = j) (hτ : τ < N.size z)
    (ht : t < fHeight D.V w (N.size z) (τ + 1)) :
    Pool (32768 ^ (fuel % 4 + 1)) (fun q => Pays (below (j + 3)) (Token N D) (N.propose D.V w z τ fuel q y t)) (y * direct N D H B z t) := by
  have sub : below (16 * (fuel + 1) + 8192) ⊆ below (j + 3) := by clear * - hj; grind [below]
  unfold Node.propose direct
  --> ⊢ Pool (32768 ^ (fuel % 4 + 1)) (fun q => Pays (below (j + 3)) (Token N D) fun d => N.offer D.V w z τ fuel q y t (if t < N.rho z * N.mass D.V z ∨ N.size z ≤ τ then 0 else N.promise z) d) (↑y * if t < N.rho z * N.mass D.V z then ↑(B z) else if t < N.rho z * N.promise z then ↑(D.S z) else D.back H (N.size z) t)
  simp only [hτ.not_ge, or_false]
  --> ⊢ Pool (32768 ^ (fuel % 4 + 1)) (fun q => Pays (below (j + 3)) (Token N D) fun d => N.offer D.V w z τ fuel q y t (if t < N.rho z * N.mass D.V z then 0 else N.promise z) d) …
  split_ifs with a b
  --> a : t < N.rho z * N.mass D.V z
  --> ⊢ Pool (32768 ^ (fuel % 4 + 1)) (fun q => Pays (below (j + 3)) (Token N D) fun d => N.offer D.V w z τ fuel q y t 0 d) (↑y * ↑(B z))
  · refine (p.blind z hz (Nat.pos_of_lt_mul_left a) fuel hf y).imp fun _ _ h =>
      (h.bind (N.handle D.V w z τ j y t) sub handle_stop ?_).congr fun _ => by rw [Node.offer, hj, if_neg (a.not_ge ·.1)]
    --> x✝ : ℝ
    --> h : Pays (below (16 * (fuel + 1) + 8192)) (Fails (N.promise z) (N.mass D.V z) (bounce N D H z)) (N.child D.V z 0 fuel x✝¹ y) x✝
    --> ⊢ ∀ (t_1 : ℕ) (c : ℝ), Fails (N.promise z) (N.mass D.V z) (bounce N D H z) t_1 c → Pays (below (j + 3) \ below (16 * (fuel + 1) + 8192)) (Token N D) (N.handle D.V w z τ j y t t_1) c
    rintro _ _ ⟨lt, y, rfl, rfl⟩
    --> h : Pays (below (16 * (fuel + 1) + 8192)) … (N.child D.V z 0 fuel x✝¹ y✝) x✝
    --> lt : N.promise z < N.mass D.V z
    --> ⊢ Pays … (Token N D) (N.handle D.V w z τ j y✝ t (fToken y (N.promise z) 1)) (↑y * bounce N D H z)
    refine (Pays.randint (i := j + 2) (.mean fun r hr => p.back (j := j) own fun le =>
      Nat.lt_of_mul_lt_mul_left (le.trans_lt (hr.trans_le (N.mass_le ..))))
      (Nat.sub_pos_of_lt (Nat.mul_lt_mul_of_pos_left lt (Nat.pos_of_lt_mul_right a)))
      (by clear * - hj; grind [below]) (by clear * - hj; grind [below])).congr fun d => ?_
    --> d : Draw
    --> ⊢ N.handle D.V w z τ j y✝ t (fToken y (N.promise z) 1) d = if 4194304 * N.size z * D.v ≤ N.rho z * N.promise z + randint d (j + 2) (N.rho z * N.mass D.V z - N.rho z * N.promise z) then fToken y D.v 1 else fHard d j 0 y D.v D.v D.V N.keep N.lv N.k (#N.A) (N.E N.A) N.L N.R
    simp only [Node.handle, fToken_parts (c := 1) y N.promise_lt (by omega), Nat.one_mod, one_ne_zero, hτ.not_ge, if_false, fBack_def, own,
      if_pos a, fBetween_def]
  --> a : ¬t < N.rho z * N.mass D.V z;  b : t < N.rho z * N.promise z
  --> ⊢ Pool (32768 ^ (fuel % 4 + 1)) (fun q => Pays (below (j + 3)) (Token N D) fun d => N.offer D.V w z τ fuel q y t (N.promise z) d) (↑y * ↑(D.S z))
  · exact (p.offer hz hf ((not_lt.1 a).trans_lt b) b).imp fun _ _ h => (h.mono sub).imp fun _ _ => False.elim
  --> a : ¬t < N.rho z * N.mass D.V z;  b : ¬t < N.rho z * N.promise z
  --> ⊢ Pool (32768 ^ (fuel % 4 + 1)) (fun q => Pays (below (j + 3)) (Token N D) fun d => N.offer D.V w z τ fuel q y t (N.promise z) d) (↑y * D.back H (N.size z) t)
  refine .const fun _ => ((p.back (j := j) own (lt_of_height N D own hτ · ht)).mono (by clear * - hj; grind [below])).congr fun d => ?_
  --> d : Draw
  --> ⊢ N.offer D.V w z τ fuel x✝ y t (N.promise z) d = if 4194304 * N.size z * D.v ≤ t then fToken y D.v 1 else fHard d j 0 y D.v D.v D.V N.keep N.lv N.k (#N.A) (N.E N.A) N.L N.R
  simp only [Node.offer, hj, not_lt.1 a, not_lt.1 b, and_self, if_true, Node.handle, fToken_parts (c := 1) y N.promise_lt (by omega),
    Nat.one_mod, one_ne_zero, hτ.not_ge, if_false, fBack_def, own, a]

theorem Prices.ticket (hz : N.rate z ≠ 0) (hf : fuel < F) (hj : 16 * (fuel + 1) + 8192 = j) (free : N.size z ≤ τ → 0 < N.free) :
    Pool (32768 ^ (fuel % 4 + 1)) (fun q => Pays (below (j + 5) \ {j + 3}) (Token N D) (N.ticket D.V w z τ fuel q y))
      (y * price N D H full B w z τ) := by
  have step := fHeight_lt D (w := w) (size := N.size z) τ.lt_add_one
  --> step : fHeight D.V w (N.size z) τ < fHeight D.V w (N.size z) (τ + 1)
  unfold Node.ticket
  --> ⊢ Pool (32768 ^ (fuel % 4 + 1)) (fun q => Pays (below (j + 5) \ {j + 3}) (Token N D) fun d => N.propose D.V w z τ fuel q y (if w ≤ D.V ∧ 4194304 * (τ + 1) * D.V ≤ N.rho z * N.mass D.V z then 0 else fDraw d (16 * (fuel + 1) + 8192 + 4) D.V w (N.size z) τ) d) (↑y * price N D H full B w z τ)
  obtain ge | lt := le_or_gt (N.size z) τ
  --> ge : N.size z ≤ τ
  · have a : N.rho z * N.mass D.V z < 4194304 * (τ + 1) * D.V := (N.mass_le ..).trans_lt (Nat.mul_lt_mul_of_pos_right (by omega) D.pos)
    have b : N.rho z * N.mass D.V z ≤ fHeight D.V w (N.size z) (τ + 1) := by
      grw [(N.mass_le ..), fHeight_def, mul_assoc]
      --> ⊢ 4194304 * (N.size z * D.V) ≤ 4194304 * if D.V < w then N.size z * D.V + (τ + 1) * (w - D.V) else (τ + 1) * D.V
      split_ifs
      --> h✝ : D.V < w  ⊢ 4194304 * (N.size z * D.V) ≤ 4194304 * (N.size z * D.V + (τ + 1) * (w - D.V))
      exacts [Nat.mul_le_mul_left _ le_self_add, by grw [ge, ← τ.le_add_right 1]]
    rw [price, if_neg ge.not_gt]
    --> ⊢ Pool (32768 ^ (fuel % 4 + 1)) … (↑y * mean full (fHeight D.V w N.free 0) (fHeight D.V w N.free N.free))
    refine .const fun _ => ((p.soft own (free ge) j y).mono (by clear * - hj; grind [below])).congr fun d => ?_
    --> d : Draw
    --> ⊢ N.propose D.V w z τ fuel x✝ y … d = fFull d j y w D.V N.keep N.lv N.k (#N.A) (N.E N.A) N.L N.R
    simp only [a.not_ge, and_false, fDraw_def, ge, Node.propose, or_true, Node.offer, hj, b, mul_zero, Nat.zero_le, and_self, Node.handle,
      fToken_parts (v := 0) (c := 1) y (by omega) (by omega), Nat.one_mod, one_ne_zero, if_true, if_false]
  --> lt : τ < N.size z
  simp only [price, if_pos lt, fDraw_def, if_neg lt.not_ge, fBetween_def, hj]
  --> ⊢ Pool (32768 ^ (fuel % 4 + 1)) (fun q => Pays (below (j + 5) \ {j + 3}) (Token N D) fun d => N.propose D.V w z τ fuel q y (if … then 0 else fHeight D.V w (N.size z) τ + randint d (j + 4) (fHeight D.V w (N.size z) (τ + 1) - fHeight D.V w (N.size z) τ)) d) (↑y * mean (direct N D H B z) (fHeight D.V w (N.size z) τ) (fHeight D.V w (N.size z) (τ + 1)))
  split_ifs with c
  --> c : w ≤ D.V ∧ 4194304 * (τ + 1) * D.V ≤ N.rho z * N.mass D.V z
  --> ⊢ Pool (32768 ^ (fuel % 4 + 1)) (fun q => Pays (below (j + 5) \ {j + 3}) (Token N D) fun d => N.propose D.V w z τ fuel q y 0 d) …
  · have le : fHeight D.V w (N.size z) (τ + 1) ≤ N.rho z * N.mass D.V z := by simpa only [fHeight_def, if_neg c.1.not_gt, mul_assoc] using c.2
    rw [mean_const (f := direct N D H B z) (c := direct N D H B z 0) step fun t ht =>
      (if_pos (ht.trans_le le)).trans (if_pos (ht.pos.trans_le le)).symm]
    --> ⊢ Pool (32768 ^ (fuel % 4 + 1)) … (↑y * direct N D H B z 0)
    exact (p.propose own hz hf hj lt step.pos).imp fun _ _ h => h.mono (by clear * -; /-> ⊢ below (j + 3) ⊆ below (j + 5) \ {j + 3} -/ grind [below])
  --> c : ¬(w ≤ D.V ∧ 4194304 * (τ + 1) * D.V ≤ N.rho z * N.mass D.V z)
  --> ⊢ Pool (32768 ^ (fuel % 4 + 1)) (fun q => Pays (below (j + 5) \ {j + 3}) (Token N D) fun d => N.propose D.V w z τ fuel q y (fHeight D.V w (N.size z) τ + …) d) …
  · have pos := Nat.sub_pos_of_lt step
    --> pos : 0 < fHeight D.V w (N.size z) (τ + 1) - fHeight D.V w (N.size z) τ
    exact ((Pool.mean fun _ => p.propose own hz hf hj lt).swap pos).imp fun _ _ h =>
      .randint h pos (by clear * - hj; grind [below]) (by clear * -; /-> ⊢ below (j + 3) ⊆ (below (j + 5) \ {j + 3}) \ {j + 4} -/ grind [below])

end Fast

end

section -- Gen.Lower.Fast_Main


/-! The prices of a step add up, so the fast walker is valid (notes/walker.md). -/

namespace Fast
open Problem Finset Numerics Chance CP CP.Local CP.Moves CP.Board CP.Step Walk

variable (N : Node) (D : Deal) (H : NNReal) (full : ℕ → ℝ) (B : ℕ → NNReal) {F W lo w z : ℕ} {m : ℝ}

/-- The price of the first `x` units of mass, in all channels. -/
noncomputable def upTo (x : ℕ) : ℝ :=
  ∑ z ∈ range 256, N.rate z * ∑ t ∈ range (4194304 * N.size z * x), direct N D H B z t + ∑ t ∈ range (4194304 * N.free * x), full t

theorem Deal.back_nonneg (size t : ℕ) : 0 ≤ D.back H size t := ite_nonneg H.2 D.K.2

theorem Node.free_eq : N.before (fun z => N.room z - N.size z) 256 = N.free := by
  simp only [free, ← N.caps_eq]
  --> ⊢ N.before (fun z => N.room z - N.size z) 256 = N.before N.room 256 - N.before N.size 256
  simp only [before, Nat.mul_sub, sum_tsub_distrib _ fun z _ => Nat.mul_le_mul_left (N.rate z) (N.size_le (z := z))]

theorem Node.tickets_pos : 0 < fUnit #N.A * N.before 1 256 := by
  obtain ⟨p, m⟩ := card_pos.1 N.pos
  --> p : Site;  m : p ∈ N.A
  obtain ⟨z, hz, rfl⟩ := N.board.box.cells p m
  --> z : ℕ;  hz : z ∈ range 256;  m : cell z ∈ N.A
  have := And.intro N.pos N.lt
  --> this : 0 < #N.A ∧ #N.A < 64
  grw [← N.le_before 1 (mem_range.1 hz), rate, rateAt, if_pos m, fUnit_def, fSlot_eq N.lt, fSlot_def]
  --> ⊢ 0 < 16 * (32768 / (80 * #N.A)) * (1 * 1 z)
  exact Nat.mul_pos (Nat.mul_pos (by omega) (Nat.div_pos (by omega) (by omega))) one_pos

theorem sum_price (mode : ∀ size τ, fHeight D.V w size τ = 4194304 * size * lo + τ * (4194304 * W)) :
    (4194304 * W : ℕ) * ∑ z ∈ range 256, N.rate z * ∑ τ ∈ range (N.room z), price N D H full B w z τ
      = upTo N D H full B (lo + W) - upTo N D H full B lo := by
  have diff (f : ℕ → ℝ) (s : ℕ) : ∑ t ∈ Ico (4194304 * s * lo) (4194304 * s * lo + s * (4194304 * W)), f t
      = ∑ t ∈ range (4194304 * s * (lo + W)), f t - ∑ t ∈ range (4194304 * s * lo), f t := by
    rw [sum_Ico_eq_sub _ le_self_add, mul_add, mul_left_comm s, mul_assoc _ s W]
  have split (z) : ∑ τ ∈ Ico 0 (N.room z), price N D H full B w z τ = _ := sum_Ico_ite ..
  --> split : ∀ (z : ℕ), ∑ τ ∈ Ico 0 (N.room z), price N D H full B w z τ = ∑ t ∈ Ico 0 (min (N.room z) (N.size z)), mean (direct N D H B z) (fHeight D.V w (N.size z) t) (fHeight D.V w (N.size z) (t + 1)) + ∑ t ∈ Ico (max 0 (N.size z)) (N.room z), mean full (fHeight D.V w N.free 0) (fHeight D.V w N.free N.free)
  simp only [min_eq_right N.size_le, Nat.zero_max, sum_const, Nat.card_Ico, nsmul_eq_mul, ← range_eq_Ico, mode, zero_mul, add_zero] at split
  --> split : ∀ (z : ℕ), ∑ x ∈ range (N.room z), price N D H full B w z x = ∑ x ∈ range (N.size z), mean (direct N D H B z) (4194304 * N.size z * lo + x * (4194304 * W)) (4194304 * N.size z * lo + (x + 1) * (4194304 * W)) + ↑(N.room z - N.size z) * mean full (4194304 * N.free * lo) (4194304 * N.free * lo + N.free * (4194304 * W))
  rw [upTo, upTo, add_sub_add_comm, ← sum_sub_distrib, ← diff, ← mul_mean, Nat.add_sub_cancel_left, Nat.cast_mul N.free]
  --> ⊢ … = ∑ x ∈ range 256, (↑(N.rate x) * ∑ t ∈ range (4194304 * N.size x * (lo + W)), direct N D H B x t - ↑(N.rate x) * ∑ t ∈ range (4194304 * N.size x * lo), direct N D H B x t) + ↑N.free * ↑(4194304 * W) * mean full (4194304 * N.free * lo) (4194304 * N.free * lo + N.free * (4194304 * W))
  simp only [← mul_sub, ← diff, ← sum_mean, split]
  generalize mean full _ _ = m
  --> m : ℝ  ⊢ (long)
  rw [← N.free_eq, ← N.cast_before, mul_sum, sum_mul, sum_mul, ← sum_add_distrib]
  exact sum_congr rfl fun _ _ => by ring

theorem sum_direct (B S H K : ℝ) (c b : ℕ) {P Q : ℕ} (h : P ≤ Q) :
    ∑ t ∈ range (max Q b), (if t < P then B else if t < c then S else if t < b then H else K) + ∑ t ∈ Ico b c, (if t < Q then K else S)
      + ∑ t ∈ Ico c P, (if t < b then H else K) = P * B + (c - P : ℕ) * S + (b - c : ℕ) * H + (Q - b : ℕ) * K := by
  simp only [range_eq_Ico, sum_Ico_ite, sum_const, Nat.card_Ico, nsmul_eq_mul, Nat.zero_max, Nat.sub_zero,
    min_eq_right (le_max_right Q b), min_eq_right (le_max_of_le_left h)]
  --> ⊢ ↑P * B + (↑(min (max Q b) c - P) * S + (↑(b - max P c) * H + ↑(max Q b - max (max P c) b) * K)) + (↑(min c Q - b) * K + ↑(c - max b Q) * S) + (↑(min P b - c) * H + ↑(P - max c b) * K) = …
  have s : (min (max Q b) c - P : ℕ) + (c - max b Q : ℕ) = ((c - P : ℕ) : ℝ) := mod_cast by omega
  have k : (max Q b - max (max P c) b : ℕ) + (min c Q - b : ℕ) + (P - max c b : ℕ) = ((Q - b : ℕ) : ℝ) := mod_cast by omega
  have h : (b - max P c : ℕ) + (min P b - c : ℕ) = ((b - c : ℕ) : ℝ) := mod_cast by omega
  linear_combination S * s + K * k + H * h

theorem rate_mul_le {a b : ℝ} (h : z ≠ 0 → a ≤ b) : z * a ≤ z * b := by
  obtain rfl | ne := eq_or_ne z 0
  --> h : 0 ≠ 0 → a ≤ b  ⊢ ↑0 * a ≤ ↑0 * b
  exacts [by simp, by grw [h ne]]

variable {N D H full B} (p : Prices N D F H full B)

include p in
theorem Prices.channel (hz : N.rate z ≠ 0) : letI U := worth N.k (lev N.k N.E)
    ∑ t ∈ range (4194304 * N.size z * max D.V D.v), direct N D H B z t
      + ∑ t ∈ Ico (4194304 * N.size z * D.v) (N.rho z * N.promise z), D.outlet (N.size z) (D.S z) t
      + fUnit #N.A / 64 * (U N.A - ratio (lev N.k N.E) N.A (cell z) * U (N.next z))
    ≤ H * (4194304 * N.size z * D.v - N.rho z * N.promise z : ℕ) + 2 ^ 22 * (D.V - D.v : ℕ) * D.K * N.size z
      + fUnit #N.A / 64 * U N.A * (1 : ℕ → ℕ) z := by
  have e := sum_direct (B z) (D.S z) H D.K (N.rho z * N.promise z) (4194304 * N.size z * D.v) (N.mass_le D.V z)
  have b : _ * bounce N D H z = _ := mul_mean ..
  --> b : ↑(N.rho z * N.mass D.V z - N.rho z * N.promise z) * bounce N D H z = ∑ t ∈ Ico (N.rho z * N.promise z) (N.rho z * N.mass D.V z), D.back H (N.size z) t
  have r := mul_le_mul_of_nonneg_right (N.rho_le (z := z)) (worth_nonneg N.energy.cert (N.card_next (z := z)))
  --> r : ↑(N.rho z) * worth N.k (lev N.k N.E) (N.next z) ≤ 2 ^ 22 * ↑(fUnit #N.A) * ratio (lev N.k N.E) N.A (cell z) * worth N.k (lev N.k N.E) (N.next z)
  simp only [direct, Deal.back, Deal.outlet, mul_max, ← Nat.mul_sub, Nat.cast_mul, Nat.cast_ofNat, Pi.one_apply, Nat.cast_one] at e b ⊢
  --> b : ↑(N.rho z) * ↑(N.mass D.V z - N.promise z) * bounce N D H z = ∑ t ∈ …, if t < 4194304 * N.size z * D.v then ↑H else ↑D.K
  --> ⊢ ((∑ t ∈ range (max (4194304 * N.size z * D.V) (4194304 * N.size z * D.v)), if t < N.rho z * N.mass D.V z then ↑(B z) else if t < N.rho z * N.promise z then ↑(D.S z) else if t < 4194304 * N.size z * D.v then ↑H else ↑D.K) + ∑ t ∈ …, if t < 4194304 * N.size z * D.V then ↑D.K else ↑(D.S z)) + … ≤ … + … * 1
  linear_combination e + b + (N.rho z : ℝ) * p.le z hz + r / 2 ^ 28

include p in
theorem Prices.upTo_le : upTo N D H full B (max D.V D.v)
    ≤ 2 ^ 22 * (fUnit #N.A * N.before 1 256 : ℕ) * (worth N.k (lev N.k N.E) N.A / 2 ^ 28 + (D.V - D.v : ℕ) * D.K) := by
  have c := sum_le_sum (s := range 256) fun z _ => rate_mul_le (p.channel (z := z))
  have b := bellman N.k (lev N.k N.E) N.A
  --> b : 2 ^ 54 * slack N.k (lev N.k N.E) N.A = moves N.A fun z => worth N.k (lev N.k N.E) N.A - ratio (lev N.k N.E) N.A z * worth N.k (lev N.k N.E) (toggle N.A z)
  simp only [N.board.box.moves, ← Node.rate.eq_1, ← Node.next.eq_1] at b
  --> b : … = ∑ x ∈ range 256, ↑(N.rate x) * (worth N.k (lev N.k N.E) N.A - ratio (lev N.k N.E) N.A (cell x) * worth N.k (lev N.k N.E) (N.next x))
  simp only [mul_add, sum_add_distrib, mul_left_comm (N.rate _ : ℝ), ← mul_sum, N.cast_before, ← b] at c
  have f := N.free_add
  --> f : N.free + N.before N.size 256 = fUnit #N.A * N.before 1 256
  rify at f
  --> f : ↑N.free + ↑(N.before N.size 256) = ↑(fUnit #N.A) * ↑(N.before 1 256)
  have fair := p.fair
  --> fair : ∑ t ∈ range (4194304 * N.free * max D.V D.v), full t + ↑H * ↑(N.before (fun z => 4194304 * N.size z * D.v - N.rho z * N.promise z) 256) ≤ 2 ^ 48 * ↑(fUnit #N.A) * slack N.k (lev N.k N.E) N.A + ↑(4194304 * N.free * D.V - 4194304 * N.free * D.v) * ↑D.K + ∑ z ∈ range 256, ↑(N.rate z) * ∑ t ∈ Ico (4194304 * N.size z * D.v) (N.rho z * N.promise z), D.outlet (N.size z) (D.S z) t
  rw [← Nat.mul_sub, Nat.cast_mul, Nat.cast_mul, Nat.cast_ofNat] at fair
  --> fair : … ≤ … + 4194304 * ↑N.free * ↑(D.V - D.v) * ↑D.K + …
  rw [upTo, Nat.cast_mul]
  --> ⊢ ∑ z ∈ range 256, ↑(N.rate z) * ∑ t ∈ range (4194304 * N.size z * max D.V D.v), direct N D H B z t + ∑ t ∈ range (4194304 * N.free * max D.V D.v), full t ≤ 2 ^ 22 * (↑(fUnit #N.A) * ↑(N.before 1 256)) * …
  linear_combination c + fair + 2 ^ 22 * (D.V - D.v : ℕ) * D.K * f

include p in
theorem Prices.walk {m : NNReal} (own : fOwn w N.k N.lv N.L N.R = D.v) (fair : ∑ z ∈ range 256,
      N.rate z * ∑ τ ∈ range (N.room z), price N D H full B w z τ = (fUnit #N.A * N.before 1 256 : ℕ) * m) :
    Fair (F + 1) 8184 (Fails D.v D.V D.K) (N.walk w D.V) m := fun fuel hf y => by
  --> ⊢ Pool (32768 ^ (fuel % 4 + 1)) (fun q => Pays (below (16 * (fuel + 1) + 8184)) (Fails D.v D.V ↑D.K) (N.walk w D.V fuel q y)) (↑y * ↑m)
  induction fuel with
  --> hf : 0 < F + 1
  --> ⊢ Pool (32768 ^ (0 % 4 + 1)) (fun q => Pays (below (16 * (0 + 1) + 8184)) (Fails D.v D.V ↑D.K) (N.walk w D.V 0 q y)) (↑y * ↑m)
  | zero => exact .const fun _ => .zero (y * m).2 fun _ => (Node.walk.eq_1 ..).trans ((fWalk_def ..).trans (if_pos rfl))
  | succ fuel ih => ?_
  --> ih : fuel < F + 1 → Pool (32768 ^ (fuel % 4 + 1)) (fun q => Pays (below (16 * (fuel + 1) + 8184)) (Fails D.v D.V ↑D.K) (N.walk w D.V fuel q y)) (↑y * ↑m)
  --> hf : fuel + 1 < F + 1
  --> ⊢ Pool (32768 ^ ((fuel + 1) % 4 + 1)) (fun q => Pays (below (16 * (fuel + 1 + 1) + 8184)) (Fails D.v D.V ↑D.K) (N.walk w D.V (fuel + 1) q y)) (↑y * ↑m)
  have digits {r} (lt : r < 32768) (q) : (r + 32768 * q) % 32768 = r ∧ (r + 32768 * q) / 32768 = q := by omega
  have lt := Nat.lt_of_succ_lt_succ hf
  --> lt : fuel < F
  refine digit_pool (by omega) ((fPick_pool N.energy.facts N.energy.side N.board N.pos N.lt (P := fun pick m => ∀ r < 32768, fPick r N.k #N.A N.L N.R = pick →
      Pool (32768 ^ ((fuel + 1) % 4)) (fun q => Pays (below (16 * (fuel + 1 + 1) + 8184)) (Fails D.v D.V D.K)
        (N.walk w D.V (fuel + 1) (r + 32768 * q) y)) m)
    (y * price N D H full B w · ·) (fun r hr e => ?_) (fun z hz τ cap r hr e => ?_) ?_).imp fun r _ h lt => h r lt rfl)
  --> r : ℕ;  hr : r < 32768;  e : fPick r N.k (#N.A) N.L N.R = 0
  --> ⊢ Pool (32768 ^ ((fuel + 1) % 4)) (fun q => Pays … (Fails D.v D.V ↑D.K) (N.walk w D.V (fuel + 1) (r + 32768 * q) y)) (↑y * ↑m)
  · refine refill_pool (ih (by omega)) (.inr (by omega)) (by clear * -; grind [below]) fun q d => ?_
    --> q : ℕ;  d : Draw
    --> ⊢ N.walk w D.V (fuel + 1) (r + 32768 * q) y d = N.walk w D.V fuel (refill fuel q d) y d
    rw [Node.walk, Node.walk, fWalk_def, refill]
    simp only [digits hr, e, ne_eq, not_true, fuel.add_one_ne_zero, ↓reduceIte, Nat.add_sub_cancel]
  --> z : ℕ;  hz : rateAt N.A (cell z) ≠ 0;  τ : ℕ;  cap : τ < Fast.cap N.k N.A (cell z) * fSlot #N.A
  --> r : ℕ;  hr : r < 32768;  e : fPick r N.k (#N.A) N.L N.R = 1024 * τ + (512 + move N.A z)
  --> ⊢ Pool (32768 ^ ((fuel + 1) % 4)) (fun q => Pays … (Fails D.v D.V ↑D.K) (N.walk w D.V (fuel + 1) (r + 32768 * q) y)) (↑y * price N D H full B w z τ)
  · have free (le : N.size z ≤ τ) : 0 < N.free :=
      N.free_eq ▸ (N.le_before _ (N.live hz).1).trans_lt' (Nat.mul_pos (Nat.pos_of_ne_zero hz) (Nat.sub_pos_of_lt (le.trans_lt cap)))
    refine refill_pool ((p.ticket own hz lt rfl free).imp fun _ _ => p.finish lt rfl) (.inr (by omega)) (by clear * -; grind [below]) fun q d => ?_
    --> q : ℕ;  d : Draw
    --> ⊢ N.walk w D.V (fuel + 1) (r + 32768 * q) y d = N.finish D.V fuel (N.ticket D.V w z τ fuel (refill fuel q d) y d) d
    have := (move_parts N.A (N.live hz).1).1
    --> this : move N.A z < 512
    rw [Node.walk, (digits hr q).1, e, fWalk_step (τ := τ) N D.V_lt hz (by omega) (by omega) (by omega), Node.ticket, Node.propose]
    simp only [digits hr, ne_eq, not_true, or_false, if_false]
  --> ⊢ ∑ z ∈ range 256, ↑(rateAt N.A (cell z)) * ∑ t ∈ range (cap N.k N.A (cell z) * fSlot #N.A), (↑y * price N D H full B w z t - ↑y * ↑m) ≤ 0
  · simp only [← mul_sub, ← mul_sum, mul_left_comm _ (y : ℝ), ← Node.rate.eq_1, ← Node.room.eq_1]
    --> ⊢ ↑y * ∑ i ∈ range 256, ↑(N.rate i) * ∑ i_1 ∈ range (N.room i), (price N D H full B w i i_1 - ↑m) ≤ 0
    refine (mul_eq_zero_of_right _ ?_).le
    --> ⊢ ∑ i ∈ range 256, ↑(N.rate i) * ∑ i_1 ∈ range (N.room i), (price N D H full B w i i_1 - ↑m) = 0
    simp only [sum_sub_distrib, mul_sub, fair, sum_const, card_range, nsmul_eq_mul, ← mul_assoc, ← sum_mul, N.cast_before, N.caps_eq, sub_self]

include p in
theorem Prices.mode (own : fOwn w N.k N.lv N.L N.R = D.v) (W0 : 0 < W)
    (mode : ∀ size τ, fHeight D.V w size τ = 4194304 * size * lo + τ * (4194304 * W)) : ∃ m : NNReal,
    m * (2 ^ 22 * (fUnit #N.A * N.before 1 256 : ℕ) * W) = upTo N D H full B (lo + W) - upTo N D H full B lo ∧
      Fair (F + 1) 8184 (Fails D.v D.V D.K) (N.walk w D.V) m := by
  have pos := N.tickets_pos
  --> pos : 0 < fUnit #N.A * N.before 1 256
  refine Exists.imp (fun m e => ⟨e, p.walk own (mul_left_cancel₀ (Nat.cast_ne_zero.2 (by omega)) ((sum_price N D H full B mode).trans ?_))⟩)
    (exists_price (sub_nonneg.2 ?_) (by positivity))
  --> m : NNReal
  --> e : ↑m * (2 ^ 22 * ↑(fUnit #N.A * N.before 1 256) * ↑W) = upTo N D H full B (lo + W) - upTo N D H full B lo
  --> ⊢ upTo N D H full B (lo + W) - upTo N D H full B lo = ↑(4194304 * W) * (↑(fUnit #N.A * N.before 1 256) * ↑m)
  · rw [← e]
    --> ⊢ ↑m * (2 ^ 22 * ↑(fUnit #N.A * N.before 1 256) * ↑W) = ↑(4194304 * W) * (↑(fUnit #N.A * N.before 1 256) * ↑m)
    push_cast
    --> ⊢ ↑m * (2 ^ 22 * (↑(fUnit #N.A) * ↑(N.before 1 256)) * ↑W) = 4194304 * ↑W * (↑(fUnit #N.A) * ↑(N.before 1 256) * ↑m)
    ring
  --> ⊢ upTo N D H full B lo ≤ upTo N D H full B (lo + W)
  have mono (s) {f : ℕ → ℝ} (h : ∀ t, 0 ≤ f t) :=
    sum_le_sum_of_subset_of_nonneg (range_mono (Nat.mul_le_mul_left s (lo.le_add_right W))) fun t _ _ => h t
  --> mono : ∀ (s : ℕ) {f : ℕ → ℝ}, (∀ (t : ℕ), 0 ≤ f t) → ∑ i ∈ range (s * lo), f i ≤ ∑ i ∈ range (s * (lo + W)), f i
  exact add_le_add (sum_le_sum fun _ _ => mul_le_mul_of_nonneg_left
    (mono _ fun _ => ite_nonneg (B _).2 (ite_nonneg (D.S _).2 (D.back_nonneg ..))) (Nat.cast_nonneg _)) (mono _ p.nonneg)

theorem Claim.succ (ih : Claim F) : Claim (F + 1) := fun N v V w hv hV V0 own blind => by
  --> ⊢ Valid (F + 1) 8184 (worth N.k (lev N.k N.E) N.A) v V (N.walk w V) (N.walk v V)
  suffices key : ∀ K : NNReal, ∃ S B : NNReal, (V < v → Fair (F + 1) 8184 Never (N.walk v V) S) ∧ Fair (F + 1) 8184 (Fails v V K) (N.walk w V) B ∧
      V * B + (v - V : ℕ) * S ≤ worth N.k (lev N.k N.E) N.A / 2 ^ 28 + (V - v : ℕ) * K by
    --> key : ∀ (K : NNReal), ∃ S B, (V < v → Fair (F + 1) 8184 Never (N.walk v V) ↑S) ∧ Fair (F + 1) 8184 (Fails v V ↑K) (N.walk w V) ↑B ∧ ↑V * ↑B + ↑(v - V) * ↑S ≤ worth N.k (lev N.k N.E) N.A / 2 ^ 28 + ↑(V - v) * ↑K
    obtain lt | le := lt_or_ge v V
    --> lt : v < V
    · choose S B _ h le using key
      --> S B : NNReal → NNReal;  h✝ : ∀ (K : NNReal), V < v → Fair (F + 1) 8184 Never (N.walk v V) ↑(S K)
      --> h : ∀ (K : NNReal), Fair (F + 1) 8184 (Fails v V ↑K) (N.walk w V) ↑(B K)
      --> le : ∀ (K : NNReal), ↑V * ↑(B K) + ↑(v - V) * ↑(S K) ≤ worth N.k (lev N.k N.E) N.A / 2 ^ 28 + ↑(V - v) * ↑K
      exact ⟨0, (absurd · lt.not_gt), fun K => ⟨B K, fun _ => h K, by simpa [Nat.sub_eq_zero_of_le lt.le] using le K⟩⟩
    --> le : V ≤ v
    · obtain ⟨S, B, s, b, h⟩ := key 0
      --> S B : NNReal;  s : V < v → Fair (F + 1) 8184 Never (N.walk v V) ↑S
      --> b : Fair (F + 1) 8184 (Fails v V ↑0) (N.walk w V) ↑B
      --> h : ↑V * ↑B + ↑(v - V) * ↑S ≤ worth N.k (lev N.k N.E) N.A / 2 ^ 28 + ↑(V - v) * ↑0
      exact ⟨S, s, fun K => ⟨B, fun _ => b.imp (fun _ _ h => absurd h.1 le.not_gt) le_rfl, by simpa [Nat.sub_eq_zero_of_le le] using h⟩⟩
  intro K
  --> K : NNReal
  choose! S hS B hB le using fun z (hz : N.rate z ≠ 0) => N.child_valid ih V (N.live hz).1
  --> S : ℕ → NNReal
  --> hS : ∀ (z : ℕ), N.rate z ≠ 0 → N.mass V z < N.promise z → Fair F 8192 Never (N.child V z (N.promise z)) ↑(S z)
  --> B : ℕ → NNReal → NNReal
  --> hB : ∀ (z : ℕ), N.rate z ≠ 0 → ∀ (K : NNReal), 0 < N.mass V z → Fair F 8192 (Fails (N.promise z) (N.mass V z) ↑K) (N.child V z 0) ↑(B z K)
  --> le : ∀ (z : ℕ), N.rate z ≠ 0 → ∀ (K : NNReal), ↑(N.mass V z) * ↑(B z K) + ↑(N.promise z - N.mass V z) * ↑(S z) ≤ worth N.k (lev N.k N.E) (N.next z) / 2 ^ 28 + ↑(N.mass V z - N.promise z) * ↑K
  let D : Deal := ⟨v, V, K, S, hv, hV, V0⟩
  obtain ⟨H, full, h⟩ := exists_full N D
  --> H : NNReal;  full : ℕ → ℝ;  h : Full N D H full
  let K' (z) : NNReal := ⟨bounce N D H z, mean_nonneg (D.back_nonneg H _) ..⟩
  obtain ⟨B, p⟩ : ∃ B, Prices N D F H full B := ⟨fun z => B z (K' z), h, hS, fun z hz => hB z hz (K' z), fun z hz => le z hz (K' z)⟩
  obtain ⟨b, eb, hb⟩ := p.mode (lo := 0) own V0 fun _ _ => by rw [fHeight_def, if_neg blind.not_gt]; /-> ⊢ 4194304 * (x✝ * D.V) = 4194304 * x✝¹ * 0 + x✝ * (4194304 * V) -/ ring
  --> b : NNReal
  --> eb : ↑b * (2 ^ 22 * ↑(fUnit #N.A * N.before 1 256) * ↑V) = upTo N D H full B (0 + V) - upTo N D H full B 0
  --> hb : Fair (F + 1) 8184 (Fails D.v D.V ↑D.K) (N.walk w D.V) ↑b
  obtain ⟨s, es, hs⟩ : ∃ s : NNReal, s * (2 ^ 22 * (fUnit #N.A * N.before 1 256 : ℕ) * (v - V : ℕ))
      = upTo N D H full B (V + (v - V)) - upTo N D H full B V ∧ (V < v → Fair (F + 1) 8184 Never (N.walk v V) s) := by
    obtain lt | le := lt_or_ge V v
    --> lt : V < v
    · exact (p.mode (own_cases N own).2 (Nat.sub_pos_of_lt lt) fun _ _ => by rw [fHeight_def, if_pos lt]; ring).imp
        fun _ h => ⟨h.1, fun _ => h.2.imp (fun _ _ h => lt.not_gt h.1) le_rfl⟩
    --> le : v ≤ V
    · exact ⟨0, by simp [Nat.sub_eq_zero_of_le le], (absurd · le.not_gt)⟩
  refine ⟨s, b, hs, hb, le_of_mul_le_mul_left ?_ (Nat.cast_pos.2 N.tickets_pos)⟩
  --> ⊢ ↑(fUnit #N.A * N.before 1 256) * (↑V * ↑b + ↑(v - V) * ↑s) ≤ ↑(fUnit #N.A * N.before 1 256) * (… + ↑(V - v) * ↑K)
  rw [zero_add, show upTo N D H full B 0 = 0 by simp [upTo]] at eb
  --> eb : ↑b * (2 ^ 22 * ↑(fUnit #N.A * N.before 1 256) * ↑V) = upTo N D H full B V - 0
  rw [add_tsub_eq_max] at es
  --> es : ↑s * (2 ^ 22 * ↑(fUnit #N.A * N.before 1 256) * ↑(v - V)) = upTo N D H full B (max V v) - upTo N D H full B V
  linear_combination (eb + es + p.upTo_le) / 2 ^ 22

theorem claim : ∀ F, Claim F
  | 0 => fun N _ _ _ _ _ _ _ _ => ⟨0, nofun, fun _ => ⟨0, nofun, by
    --> ⊢ ↑x✝⁷ * ↑0 + ↑(x✝⁸ - x✝⁷) * ↑0 ≤ worth N.k (lev N.k N.E) N.A / 2 ^ 28 + ↑(x✝⁷ - x✝⁸) * ↑x✝
    have := worth_nonneg N.energy.cert N.lt.le
    --> this : 0 ≤ worth N.k (lev N.k N.E) N.A
    simp only [NNReal.coe_zero, mul_zero, add_zero]
    --> ⊢ 0 ≤ worth N.k (lev N.k N.E) N.A / 2 ^ 28 + ↑(x✝⁷ - x✝⁸) * ↑x✝
    positivity⟩⟩
  | F + 1 => (claim F).succ

theorem path {k L R : ℕ} {E : Finset Site → ℕ} {A : Finset Site} (h : Energy k E) (hA : Spec.Halves A L R) (ne : A.Nonempty) (lv : ℕ) :
    Est ((Set.univ \ {5000}) \ {5001}) (fun d => wValue k lv L R * wPath d (wValue k lv L R) k #A (E A) L R) (worth k (lev k E) A / 2) := by
  have b : On 8 A L R := ⟨hA.box, hA.left, hA.right⟩
  have lt : #A < 64 := hA.card.trans_lt (by omega)
  have U0 := worth_nonneg h.cert lt.le
  --> U0 : 0 ≤ worth k (lev k E) A
  have hv : wValue k lv L R < 67108864 := by rw [wValue_def, fValue_def]; /-> ⊢ fPromise k lv (if max L R < 72057594037927936 then fRefer L R else fTall 256 L R) % 67108864 < 67108864 -/ omega
  generalize wValue .. = v at hv
  --> v : ℕ;  hv : v < 67108864
  --> ⊢ Est ((Set.univ \ {5000}) \ {5001}) (fun d => ↑v * ↑(wPath d v k (#A) (E A) L R)) (worth k (lev k E) A / 2)
  simp only [wPath_def]
  --> ⊢ Est ((Set.univ \ {5000}) \ {5001}) (fun d => ↑v * ↑((if max L R < 72057594037927936 then fWalk d 1999 (randint d 1 1152921504606846976) (fPick (randint d 1 1152921504606846976 % 32768) k (#A) L R) 0 134217728 v v (fKeep k (#A) L R) (wLevel k (#A) (E A)) k (#A) (E A) L R else fSlow d 134217728 v k (#A) (E A) L R 256) / 68719476736)) (worth k (lev k E) A / 2)
  obtain rfl | v0 := v.eq_zero_or_pos
  --> hv : 0 < 67108864
  --> ⊢ Est ((Set.univ \ {5000}) \ {5001}) (fun d => ↑0 * ↑((if max L R < 72057594037927936 then fWalk d 1999 (randint d 1 1152921504606846976) … 0 134217728 0 0 (fKeep k (#A) L R) (wLevel k (#A) (E A)) k (#A) (E A) L R else fSlow d 134217728 0 k (#A) (E A) L R 256) / 68719476736)) (worth k (lev k E) A / 2)
  · exact .const (by positivity) fun _ => by rw [Nat.cast_zero, zero_mul]; /-> x✝ : Draw  ⊢ 0 ≤ worth k (lev k E) A / 2 -/ positivity
  --> v0 : v > 0
  refine ((Pays.est (Q := Never) (m := (134217728 : ℕ) * (worth k (lev k E) A / 2 ^ 28 / v)) ?_ fun _ _ => id).smul (by positivity)).le
    (le_of_eq (by push_cast; /-> ⊢ ↑v * (134217728 * (worth k (lev k E) A / 2 ^ 28 / ↑v)) = worth k (lev k E) A / 2 -/ field))
  --> ⊢ Pays ((Set.univ \ {5000}) \ {5001}) Never (fun d => if max L R < 72057594037927936 then … else …) (↑134217728 * (worth k (lev k E) A / 2 ^ 28 / ↑v))
  split_ifs with narrow
  --> narrow : max L R < 72057594037927936  ⊢ Pays ((Set.univ \ {5000}) \ {5001}) Never (fun d => …) …
  · have := (claim 2000).checkpoint ⟨k, L, R, fKeep k #A L R, E, A, h, b.narrow narrow, ne.card_pos, lt⟩ hv v0 1999 (by omega) 134217728
    unfold Node.walk Node.lv at this
    exact .randint this (by decide) (by simp) (by clear * -; /-> ⊢ below (16 * (1999 + 1) + 8184) ⊆ ((Set.univ \ {5000}) \ {5001}) \ {1} -/ grind [below])
  --> narrow : ¬max L R < 72057594037927936  ⊢ Pays ((Set.univ \ {5000}) \ {5001}) Never (fun d => …) …
  · exact fSlow_pays h b (if_neg (lt_irrefl _)).symm lt v0 (by simp) _

end Fast

end

section -- Gen.Lower.Engine_Sealed


/-! A kernel that meets a closed term such as `eValid 0 0` may try to evaluate it.  So the proofs use opaque copies of the program's constants:
for each `Numerics.x`, a `Hull.x` with `Hull.x.same : Numerics.x = Hull.x`.  The lemmas and facts are restated for the copies. -/

namespace CP.Hull
open Lean Meta

structure Facts : Prop where
  out : _root_.Facts

def hide (α : Type) (a : α) : {b // a = b} := ⟨a, rfl⟩

def restate (name : Name) (xs : Array Expr) (proof : Expr) : MetaM Unit := do
  let type ← inferType proof
  let env ← getEnv
  let copy (c : Name) := c.updatePrefix `CP.Hull
  let cs := type.getUsedConstants.filter fun c => c.getPrefix == `Numerics && env.contains (copy c ++ `same)
  let motive ← withLocalDeclsD (cs.map fun c => (`f, fun _ => inferType (mkConst c))) fun fs =>
    mkLambdaFVars fs <| type.replace fun e => do fs[← cs.idxOf? (← e.constName?)]?
  let eq ← cs.foldlM (fun e c => mkCongr e (mkConst (copy c ++ `same))) (← mkEqRefl motive)
  let new := mkAppN motive (cs.map (mkConst <| copy ·))
  let value ← mkLambdaFVars xs (mkApp4 (mkConst ``Eq.mp [0]) (mkAppN motive (cs.map mkConst)) new eq proof)
  addDecl <| .thmDecl {name, value, levelParams := [], type := ← mkForallFVars xs new.headBeta}

run_meta do
  let ours (s : String) := [`wadd, `wsub, `wmul, `side, `betC, `hOwn, `half, `crude, `start, `engine].contains (.mkSimple (s.splitOn "_")[0]!) ||
    s.front == 'e' && (s.drop 1).front.isUpper
  let (lemmas, values) := Array.partition (·.isTheorem) <| (← getEnv).constants.fold (init := #[]) fun
    | all, .str `Numerics s, c | all, .str `Facts s, c => if ours s then all.push c else all
    | all, _, _ => all
  for c in values do
    let name := c.name.updatePrefix `CP.Hull
    let value := mkApp2 (mkConst ``hide) c.type (mkConst c.name)
    addDecl <| .opaqueDecl {name := name ++ `pair, value, levelParams := [], type := ← inferType value, isUnsafe := false}
    let part i := Expr.proj ``Subtype i (mkConst (name ++ `pair))
    addDecl <| .defnDecl {name, value := part 0, levelParams := [], type := c.type, hints := .regular 0, safety := .safe}
    addDecl <| .thmDecl {name := name ++ `same, value := part 1, levelParams := [], type := ← mkEq (mkConst c.name) (mkConst name)}
    setIrreducibleAttribute name
    modifyEnv (addNoncomputable · name)
  for c in lemmas do
    if c.name.getPrefix == `Numerics then restate (c.name.updatePrefix `CP.Hull) #[] (mkConst c.name)
    else withLocalDeclD `h (mkConst ``Facts) fun h => restate (`CP.Hull ++ c.name) #[h] (.app (mkConst c.name) (.app (mkConst ``Facts.out) h))

end CP.Hull

end

section -- Engine.Bits


/-! Sums over the binary digits of a number. -/

namespace CP.Hull
open Finset

variable {M : Type} [AddCommMonoid M] {a b d i v : ℕ}

def bits (v : ℕ) : Finset ℕ := v.bitIndices.toFinset

theorem mem_bits : i ∈ bits v ↔ v.testBit i := by simp [bits]

@[simp] theorem bits_zero : bits 0 = ∅ := by simp [bits]

theorem sum_bits_pow (v : ℕ) : ∑ i ∈ bits v, 2 ^ i = v := equivBitIndices.left_inv v

theorem bits_sum (S : Finset ℕ) : bits (∑ i ∈ S, 2 ^ i) = S := equivBitIndices.right_inv S

theorem bits_inj (h : bits a = bits b) : a = b := equivBitIndices.injective h

theorem bits_lt (h : v < 2 ^ d) (hi : i ∈ bits v) : i < d :=
  (Nat.pow_lt_pow_iff_right one_lt_two).1 ((Nat.ge_two_pow_of_testBit (mem_bits.1 hi)).trans_lt h)

theorem bits_ones (d : ℕ) : bits (2 ^ d - 1) = range d := by
  ext
  --> ⊢ a✝ ∈ bits (2 ^ d - 1) ↔ a✝ ∈ range d
  simp [mem_bits]

theorem sum_bits_split (k v : ℕ) (f : ℕ → M) :
    ∑ i ∈ bits v, f i = ∑ i ∈ bits (v % 2 ^ k), f i + ∑ i ∈ bits (v / 2 ^ k), f (k + i) := by
  rw [← sum_filter_add_sum_filter_not _ (· < k), ← sum_image (add_right_injective k).injOn]
  --> ⊢ ∑ x ∈ bits v with x < k, f x + ∑ x ∈ bits v with ¬x < k, f x = ∑ i ∈ bits (v % 2 ^ k), f i + ∑ x ∈ image (fun x => k + x) (bits (v / 2 ^ k)), f x
  congr 2 <;> ext i <;> simp [mem_bits, Nat.testBit_div_two_pow, and_comm]
  --> i : ℕ  ⊢ k ≤ i ∧ v.testBit i = true ↔ ∃ a, k + a = i ∧ v.testBit (a + k) = true
  exact ⟨fun ⟨h, e⟩ => ⟨i - k, by omega, by rwa [Nat.sub_add_cancel h]⟩, by grind⟩

theorem sum_bits_append (h : a < 2 ^ d) (b : ℕ) (f : ℕ → M) :
    ∑ i ∈ bits (2 ^ d * b + a), f i = ∑ i ∈ bits a, f i + ∑ i ∈ bits b, f (d + i) := by
  rw [sum_bits_split d, Nat.mul_add_mod, Nat.mod_eq_of_lt h, Nat.mul_add_div (by omega), Nat.div_eq_of_lt h, add_zero]

theorem sum_bits_step (v : ℕ) (f : ℕ → M) : ∑ i ∈ bits v, f i = (v % 2) • f 0 + ∑ i ∈ bits (v / 2), f (1 + i) := by
  rw [sum_bits_split 1]
  --> ⊢ ∑ i ∈ bits (v % 2 ^ 1), f i + ∑ i ∈ bits (v / 2 ^ 1), f (1 + i) = …
  rcases v.mod_two_eq_zero_or_one with h | h <;> simp [h, bits]

theorem sum_bits_low (h : v < 8) (f : ℕ → M) : ∑ i ∈ bits v, f i = (v % 2) • f 0 + (v / 2 % 2) • f 1 + (v / 4) • f 2 := by
  rw [sum_bits_step, sum_bits_step, sum_bits_step]
  --> ⊢ (v % 2) • f 0 + ((v / 2 % 2) • f (1 + 0) + ((v / 2 / 2 % 2) • f (1 + (1 + 0)) + ∑ i ∈ bits (v / 2 / 2 / 2), f (1 + (1 + (1 + i))))) = …
  interval_cases v <;> simp [add_assoc]

theorem card_bits_append (h : a < 2 ^ d) (b : ℕ) : #(bits (2 ^ d * b + a)) = #(bits a) + #(bits b) := by
  simpa using sum_bits_append (M := ℕ) h b 1

theorem card_bits_low (h : v < 8) : #(bits v) = v % 2 + v / 2 % 2 + v / 4 := by
  simpa using sum_bits_low (M := ℕ) h 1

theorem mem_bits_xor : i ∈ bits (b ^^^ 2 ^ d) ↔ (i ∈ bits b ↔ i ≠ d) := by
  simp only [mem_bits, Nat.testBit_xor, Nat.testBit_two_pow]
  --> ⊢ (b.testBit i ^^ decide (d = i)) = true ↔ (b.testBit i = true ↔ i ≠ d)
  grind

theorem xor_pow (b d : ℕ) : (b ^^^ 2 ^ d) + b / 2 ^ d % 2 * (2 * 2 ^ d) = b + 2 ^ d := by
  have (x y) (h : d ∉ bits x) (e : bits y = insert d (bits x)) : y = 2 ^ d + x := by
    rw [← sum_bits_pow y, e, sum_insert h, sum_bits_pow]
  have m : d ∈ bits b ↔ b / 2 ^ d % 2 = 1 := by simp [mem_bits, Nat.testBit_eq_decide_div_mod_eq]
  rcases (b / 2 ^ d).mod_two_eq_zero_or_one with h | h <;> simp only [h, zero_ne_one, iff_false, iff_true] at m ⊢
  --> h : b / 2 ^ d % 2 = 0;  m : d ∉ bits b  ⊢ (b ^^^ 2 ^ d) + 0 * (2 * 2 ^ d) = b + 2 ^ d
  · have := this b (b ^^^ 2 ^ d) m (by ext; /-> ⊢ a✝ ∈ bits (b ^^^ 2 ^ d) ↔ a✝ ∈ insert d (bits b) -/ grind only [mem_bits_xor, mem_insert])
    --> this : b ^^^ 2 ^ d = 2 ^ d + b
    omega
  --> h : b / 2 ^ d % 2 = 1;  m : d ∈ bits b  ⊢ (b ^^^ 2 ^ d) + 1 * (2 * 2 ^ d) = b + 2 ^ d
  · have := this (b ^^^ 2 ^ d) b (by simp [mem_bits_xor, m]) (by ext; /-> ⊢ a✝ ∈ bits b ↔ a✝ ∈ insert d (bits (b ^^^ 2 ^ d)) -/ grind only [mem_bits_xor, mem_insert])
    --> this : b = 2 ^ d + (b ^^^ 2 ^ d)
    omega

theorem mul_add_lt {k n : ℕ} (hk : k < a) (hi : i < n) : n * k + i < a * n := by nlinarith

theorem mul_add_div {n : ℕ} (hi : i < n) (k : ℕ) : (n * k + i) / n = k ∧ (n * k + i) % n = i :=
  (Nat.div_mod_unique (by omega)).2 ⟨add_comm .., hi⟩

theorem sum_mul_add (n m : ℕ) (f : ℕ → M) : ∑ i ∈ range (m * n), f i = ∑ q ∈ range m, ∑ r ∈ range n, f (n * q + r) := by
  induction m with
  --> ⊢ ∑ i ∈ range (0 * n), f i = ∑ q ∈ range 0, ∑ r ∈ range n, f (n * q + r)
  | zero => simp
  --> ih : ∑ i ∈ range (m * n), f i = ∑ q ∈ range m, ∑ r ∈ range n, f (n * q + r)
  --> ⊢ ∑ i ∈ range ((m + 1) * n), f i = ∑ q ∈ range (m + 1), ∑ r ∈ range n, f (n * q + r)
  | succ m ih => rw [add_one_mul, sum_range_add, ih, sum_range_succ, mul_comm]

theorem sum_div_mod (n m : ℕ) (f : ℕ → ℕ → M) : ∑ i ∈ range (m * n), f (i / n) (i % n) = ∑ q ∈ range m, ∑ r ∈ range n, f q r := by
  rw [sum_mul_add]
  --> ⊢ ∑ q ∈ range m, ∑ r ∈ range n, f ((n * q + r) / n) ((n * q + r) % n) = ∑ q ∈ range m, ∑ r ∈ range n, f q r
  refine sum_congr rfl fun q _ => sum_congr rfl fun r h => ?_
  --> q : ℕ;  x✝ : q ∈ range m;  r : ℕ;  h : r ∈ range n  ⊢ f ((n * q + r) / n) ((n * q + r) % n) = f q r
  rw [mem_range] at h
  --> h : r < n
  rw [Nat.mul_add_mod, Nat.mod_eq_of_lt h, Nat.mul_add_div (by omega), Nat.div_eq_of_lt h, add_zero]

theorem sum_guard (h : a ≤ b) (f : ℕ → M) : ∑ i ∈ range b, (if i < a then f i else 0) = ∑ i ∈ range a, f i := by
  rw [← sum_filter]
  --> ⊢ ∑ a ∈ range b with a < a, f a = ∑ i ∈ range a, f i
  exact sum_congr (by grind) fun _ _ => rfl

theorem sum_octets (n : ℕ) (f : ℕ → M) :
    ∑ o ∈ range ((n + 7) / 8), ∑ i ∈ range 8, (if 8 * o + i < n then f (8 * o + i) else 0) = ∑ i ∈ range n, f i := by
  rw [← sum_guard (a := n) (b := (n + 7) / 8 * 8) (by omega), sum_mul_add]

theorem sum_range_le {f : ℕ → ℕ} (b : ℕ) (hd : d ≤ a) (h : ∀ i, f i ≤ b) : ∑ i ∈ range d, f i ≤ a * b := by
  grw [sum_le_card_nsmul _ _ _ fun i _ => h i, card_range, smul_eq_mul, hd]

theorem hermite (n x : ℕ) : ∑ i ∈ range (n + 1), (x + i) / (n + 1) = x := by
  induction x with
  --> ⊢ ∑ i ∈ range (n + 1), (0 + i) / (n + 1) = 0
  | zero => exact sum_eq_zero fun i h => Nat.div_eq_of_lt (by simpa using h)
  | succ x ih =>
    --> ih : ∑ i ∈ range (n + 1), (x + i) / (n + 1) = x  ⊢ ∑ i ∈ range (n + 1), (x + 1 + i) / (n + 1) = x + 1
    rw [sum_range_succ', add_zero] at ih
    --> ih : ∑ k ∈ range n, (x + (k + 1)) / (n + 1) + x / (n + 1) = x
    simp only [sum_range_succ, add_assoc, add_comm 1, Nat.add_div_right _ n.add_one_pos]
    --> ⊢ ∑ x_1 ∈ range n, (x + (x_1 + 1)) / (n + 1) + (x / (n + 1) + 1) = x + 1
    omega

theorem loop_eq {F : ℕ → ℕ → ℕ} {t : ℕ → ℕ} (h : ∀ n acc, F n acc = if n = 0 then acc else F (n - 1) (acc + t (n - 1))) {n : ℕ} :
    F n 0 = ∑ i ∈ range n, t i := by
  suffices ∀ acc, F n acc = acc + ∑ i ∈ range n, t i by simpa using this 0
  induction n with (intro acc; rw [h])
  --> acc : ℕ  ⊢ (if 0 = 0 then acc else F (0 - 1) (acc + t (0 - 1))) = acc + ∑ i ∈ range 0, t i
  | zero => rfl
  --> ih : ∀ (acc : ℕ), F n acc = acc + ∑ i ∈ range n, t i;  acc : ℕ
  --> ⊢ (if n + 1 = 0 then acc else F (n + 1 - 1) (acc + t (n + 1 - 1))) = acc + ∑ i ∈ range (n + 1), t i
  | succ n ih => simp [ih, sum_range_succ_comm, add_assoc]

open Lean Meta Elab Tactic in
/-- For `h : ∀ ys, a = let ..`, `lets h` turns each outer `let x` into a variable with an equation `x_eq`, or with none if its name starts
with `hint`.  Functions that depend on `ys` take them as arguments.  Numbers that do are unfolded, and with `lets h !` so are those whose names end in a digit. -/
elab "lets " h:ident digits:"!"? : tactic => withMainContext do
  let h ← getFVarId h
  let goal ← getMainGoal
  let (type, proofs) ← forallTelescope (← instantiateMVars (← h.getType)) fun bound eq => do
    let some (_, left, right) := eq.eq? | throwError "not an equation"
    let mut (e, ctx, all, vars, values, proofs) := (right.headBeta, ← getLCtx, #[], #[], #[], #[])
    for _ in [:10000] do
      let .letE n t v b _ := e.consumeMData | break
      let hint := n.toString.startsWith "hint"
      let value := v.instantiateRev values
      let mut x := v.instantiateRev vars
      let ys := bound.filter (x.containsFVar ·.fvarId!)
      unless !ys.isEmpty && !x.isLambda || digits.isSome && !hint && n.toString.back.isDigit do
        let (old, value, t, i, j) := (← mkLambdaFVars ys x, ← mkLambdaFVars ys value, ← mkForallFVars ys t, ← mkFreshFVarId, ← mkFreshFVarId)
        (x, ctx, all, proofs) := (mkAppN (.fvar i) ys, ctx.mkLocalDecl i n t, all.push (.fvar i), proofs.push value)
        unless hint do
          let eq ← withLCtx' ctx <| lambdaTelescope old fun ys b => do mkForallFVars ys (← mkEq (mkAppN (.fvar i) ys) b)
          (ctx, all) := (ctx.mkLocalDecl j (n.appendAfter "_eq") eq, all.push (.fvar j))
          proofs := proofs.push (← lambdaTelescope value fun ys b => mkLambdaFVars ys (mkApp2 (.const ``Eq.refl [1]) t.getForallBody b))
      (e, vars, values) := (b, vars.push x, values.push value)
    withLCtx' ctx do
      let eq ← mkForallFVars bound (← mkEq left (← Core.betaReduce (e.instantiateRev vars)))
      return (← mkForallFVars all (.forallE (← h.getUserName) eq (← goal.getType) .default), proofs)
  let new ← mkFreshExprSyntheticOpaqueMVar type
  goal.assign (.app (mkAppN (mkApp2 (.const ``id [0]) type new) proofs) (.fvar h))
  replaceMainGoal [← (← new.mvarId!.introNP (proofs.size + 1)).2.tryClear h]

macro "omega_on " hs:(colGt ident)* : tactic => `(tactic| (clear * - $hs*; omega))

end CP.Hull

end

section -- Gen.Lower.Engine_Sites




/-! Arithmetic mod 2^64, and the process on sets of numbered sites. -/

namespace CP.Hull
open Problem Finset Numerics CP.Core

variable {A N : Finset ℕ} {g n p q z : ℕ} {x : ℤ}

irreducible_def wrap (x : ℤ) : ℕ := (x : ZMod (2 ^ 64)).val

theorem cast_wrap (x : ℤ) : (wrap x : ℤ) = x % 2 ^ 64 := by
  rw [wrap_def, ZMod.val_intCast]
  --> ⊢ x % ↑(2 ^ 64) = x % 2 ^ 64
  norm_num

theorem wrap_lt (x : ℤ) : wrap x < 2 ^ 64 := by
  have := cast_wrap x
  --> this : ↑(wrap x) = x % 2 ^ 64
  omega

theorem wrap_eq (e : x = n) (h : n < 2 ^ 64) : wrap x = n := by
  have := cast_wrap x
  --> this : ↑(wrap x) = x % 2 ^ 64
  omega

theorem wrap_cast (h : n < 2 ^ 64) : wrap n = n := wrap_eq rfl h

theorem wrap_zero : wrap 0 = 0 := wrap_eq rfl (by omega)

theorem wadd_wrap (x y : ℤ) : wadd (wrap x) (wrap y) = wrap (x + y) := by simp only [wrap_def, wadd_val, Int.cast_add]

theorem wsub_wrap (x y : ℤ) : wsub (wrap x) (wrap y) = wrap (x - y) := by simp only [wrap_def, wsub_val, Int.cast_sub]

theorem wmul_wrap (x y : ℤ) : wmul (wrap x) (wrap y) = wrap (x * y) := by simp only [wrap_def, wmul_val, Int.cast_mul]

theorem wmul_cast (x : ℤ) (h : n < 2 ^ 64) : wmul (wrap x) n = wrap (x * n) := by rw [← wmul_wrap, wrap_cast h]

theorem cast_wmul (x : ℤ) (h : n < 2 ^ 64) : wmul n (wrap x) = wrap (n * x) := by rw [← wmul_wrap, wrap_cast h]

theorem wadd_cast (x : ℤ) (h : n < 2 ^ 64) : wadd (wrap x) n = wrap (x + n) := by rw [← wadd_wrap, wrap_cast h]

theorem wmul_nat (hp : p < 2 ^ 64) (hq : q < 2 ^ 64) : wmul p q = wrap (p * q) := by rw [← wmul_cast _ hq, wrap_cast hp]

theorem eTwo_eq (n : ℕ) : eTwo n = 2 ^ n := by rw [eTwo_def, ePowers_def]

theorem flag_one {P : Prop} [Decidable P] : (if P then 1 else 0) = 1 ↔ P := one_ne_zero.ite_eq_left_iff

theorem flag_zero {P : Prop} [Decidable P] : (if P then 0 else 1) = 0 ↔ P := zero_ne_one.ite_eq_left_iff

def site (p : ℕ) : Site := (p / 128 - 48, p % 128 - 45)

theorem site_inj : Function.Injective site := fun p q h => by
  --> ⊢ p = q
  simp only [site, Prod.mk_inj] at h
  --> h : ↑p / 128 - 48 = ↑q / 128 - 48 ∧ ↑p % 128 - 45 = ↑q % 128 - 45
  omega

abbrev Box (p : ℕ) : Prop := 5376 ≤ p ∧ p < 7040 ∧ 45 ≤ p % 128 ∧ p % 128 < 52

abbrev Grid (p : ℕ) : Prop := 5248 ≤ p ∧ p < 7168 ∧ 44 ≤ p % 128 ∧ p % 128 < 53

abbrev Dom (p : ℕ) : Prop := p / 4096 = 1 ∧ p / 32 % 4 = 1

theorem Box.dom (h : Box p) : Dom p := by omega

theorem eInside_iff {lo hi : ℕ} : eInside p lo hi = 1 ↔ 5248 ≤ p ∧ p < 7168 ∧ lo ≤ p % 128 ∧ p % 128 < hi := by
  rw [eInside_def, flag_one]

noncomputable def worth (A : Finset ℕ) : ℝ := ext (A.image site)

noncomputable def nb (A : Finset ℕ) (z : ℕ) : ℕ := ∑ p ∈ A, eAdj p z

noncomputable def speed (A : Finset ℕ) (z : ℕ) : ℕ := if z ∈ A then 1 else nb A z

noncomputable def leave (A : Finset ℕ) : ℕ := ∑ p ∈ A, (5 - nb A p)

def turn (A : Finset ℕ) (z : ℕ) : Finset ℕ := if z ∈ A then A.erase z else insert z A

theorem mem_turn : p ∈ turn A z ↔ (p ∈ A ↔ p ≠ z) := by grind [turn]

theorem turn_turn : turn (turn A z) z = A := by
  ext
  --> ⊢ a✝ ∈ turn (turn A z) z ↔ a✝ ∈ A
  grind only [mem_turn]

theorem card_turn (A : Finset ℕ) (z : ℕ) : #(turn A z) + 1 = #A + if z ∈ A then 0 else 2 := by
  by_cases h : z ∈ A <;> simp only [turn, h, if_true, if_false]
  --> h : z ∈ A  ⊢ #(A.erase z) + 1 = #A + 0
  exacts [card_erase_add_one h, by simp [h]]

theorem eAdj_comm (p q : ℕ) : eAdj p q = eAdj q p := by simp only [eAdj_def, max_comm, min_comm, eq_comm]

theorem eAdj_self (p : ℕ) : eAdj p p = 0 := by simp [eAdj_def]

theorem eAdj_le (p q : ℕ) : eAdj p q ≤ 1 := by
  simp only [eAdj_def]
  --> ⊢ (if max p q - min p q = 128 ∨ max p q - min p q = 1 ∧ p / 128 = q / 128 then 1 else 0) ≤ 1
  split_ifs <;> omega

def around (p : ℕ) : Finset ℕ := {p + 128, p - 128, p + 1, p - 1}

theorem mem_around : q ∈ around p ↔ q = p + 128 ∨ q = p - 128 ∨ q = p + 1 ∨ q = p - 1 := by simp [around]

theorem Box.adj (h : Box p) (q : ℕ) : eAdj p q = if q ∈ around p then 1 else 0 := by
  simp only [eAdj_def, mem_around]
  --> ⊢ (if max p q - min p q = 128 ∨ max p q - min p q = 1 ∧ p / 128 = q / 128 then 1 else 0) = if q = p + 128 ∨ q = p - 128 ∨ q = p + 1 ∨ q = p - 1 then 1 else 0
  exact if_congr (by omega) rfl rfl

theorem nb_le (A : Finset ℕ) (z : ℕ) : nb A z ≤ 4 := by
  refine (sum_le_sum (g := fun p => if p ∈ around z then 1 else 0) fun p _ => ?_).trans ?_
  --> p : ℕ;  x✝ : p ∈ A  ⊢ eAdj p z ≤ if p ∈ around z then 1 else 0
  · simp only [eAdj_def, mem_around]
    --> ⊢ (if max p z - min p z = 128 ∨ max p z - min p z = 1 ∧ p / 128 = z / 128 then 1 else 0) ≤ if p = z + 128 ∨ p = z - 128 ∨ p = z + 1 ∨ p = z - 1 then 1 else 0
    split_ifs <;> omega
  --> ⊢ (∑ i ∈ A, if i ∈ around z then 1 else 0) ≤ 4
  · simpa using (card_le_card (inter_subset_right (s₁ := A) (s₂ := around z))).trans card_le_four

theorem nb_turn : nb (turn A z) z = nb A z := by
  unfold turn
  --> ⊢ nb (if z ∈ A then A.erase z else insert z A) z = nb A z
  split_ifs
  --> h✝ : z ∈ A  ⊢ nb (A.erase z) z = nb A z
  exacts [sum_erase _ (eAdj_self z), sum_insert_zero (eAdj_self z)]

theorem speed_le (A : Finset ℕ) (z : ℕ) : speed A z ≤ 4 := by grind [speed, nb_le]

theorem speed_turn : speed (turn A z) z = if z ∈ A then nb A z else 1 := by simp [speed, mem_turn, nb_turn]

theorem leave_le (A : Finset ℕ) : leave A ≤ #A * 5 := sum_le_card_nsmul _ _ _ fun _ _ => Nat.sub_le ..

theorem cast_leave {R : Type} [Ring R] : (leave A : R) = ∑ p ∈ A, (5 - nb A p : R) := by
  rw [leave, Nat.cast_sum]
  --> ⊢ ∑ x ∈ A, ↑(5 - nb A x) = ∑ p ∈ A, (5 - ↑(nb A p))
  exact sum_congr rfl fun p _ => Nat.cast_sub ((nb_le A p).trans (by omega))

theorem harmonic (hA : ∀ p ∈ A, Box p ∧ p ∈ N ∧ around p ⊆ N) : ∑ z ∈ N, speed A z * worth (turn A z) = leave A * worth A := by
  have (z : ℕ) : speed A z * worth (turn A z) = (if z ∈ A then worth (A.erase z) - nb A z * worth A else 0) + ∑ p ∈ A, eAdj p z * worth (insert z A) := by
    by_cases h : z ∈ A <;> simp [speed, turn, h, nb, sum_mul]
  simp only [this, sum_add_distrib, sum_ite_mem, inter_eq_right.2 fun p h => (hA p h).2.1]
  --> ⊢ ∑ x ∈ A, (worth (A.erase x) - ↑(nb A x) * worth A) + ∑ x ∈ N, ∑ p ∈ A, ↑(eAdj p x) * worth (insert x A) = ↑(leave A) * worth A
  rw [sum_comm, cast_leave, sum_mul, ← sub_eq_zero, ← sum_add_distrib, ← sum_sub_distrib, ← gen_ext (A.image site), gen, sum_image site_inj.injOn]
  --> ⊢ ∑ x ∈ A, (worth (A.erase x) - ↑(nb A x) * worth A + ∑ x_1 ∈ N, ↑(eAdj x x_1) * worth (insert x_1 A) - (5 - ↑(nb A x)) * worth A) = ∑ x ∈ A, (ext ((image site A).erase (site x)) - ext (image site A) + ∑ y ∈ neighbours (site x), (ext (insert y (image site A)) - ext (image site A)))
  refine sum_congr rfl fun p hp => ?_
  --> p : ℕ;  hp : p ∈ A
  --> ⊢ worth (A.erase p) - ↑(nb A p) * worth A + ∑ x ∈ N, ↑(eAdj p x) * worth (insert x A) - (5 - ↑(nb A p)) * worth A = ext ((image site A).erase (site p)) - ext (image site A) + ∑ y ∈ neighbours (site p), …
  obtain ⟨b, -, s⟩ := hA p hp
  --> b : Box p;  s : around p ⊆ N
  simp only [b.adj, Nat.cast_ite, Nat.cast_one, Nat.cast_zero, boole_mul, sum_ite_mem, inter_eq_right.2 s]
  --> ⊢ … + ∑ x ∈ around p, worth (insert x A) - (5 - ↑(nb A p)) * worth A = …
  have : site (p + 128) = site p + (1, 0) ∧ site (p - 128) = site p - (1, 0) ∧ site (p + 1) = site p + (0, 1) ∧ site (p - 1) = site p - (0, 1) := by
    simp only [site, Prod.mk_add_mk, Prod.mk_sub_mk, Prod.mk_inj]
    --> ⊢ (↑(p + 128) / 128 - 48 = ↑p / 128 - 48 + 1 ∧ ↑(p + 128) % 128 - 45 = ↑p % 128 - 45 + 0) ∧ (↑(p - 128) / 128 - 48 = ↑p / 128 - 48 - 1 ∧ ↑(p - 128) % 128 - 45 = ↑p % 128 - 45 - 0) ∧ (↑(p + 1) / 128 - 48 = ↑p / 128 - 48 + 0 ∧ ↑(p + 1) % 128 - 45 = ↑p % 128 - 45 + 1) ∧ ↑(p - 1) / 128 - 48 = ↑p / 128 - 48 - 0 ∧ ↑(p - 1) % 128 - 45 = ↑p % 128 - 45 - 1
    omega
  rw [around, sum_insert, sum_insert, sum_pair, sum_neighbours]
  · simp only [worth, image_insert, image_erase site_inj, this]
    ring
  --> ⊢ p + 1 ≠ p - 1
  all_goals simp only [mem_insert, mem_singleton, ne_eq]; omega

def aut (g : ℕ) (x : Site) : Site :=
  let u := if g % 2 = 0 then x.1 + 16 else x.2 + 13
  let v := if g % 2 = 0 then x.2 + 13 else x.1 + 16
  ((g / 1024 % 64 : ℕ) + (if g / 2 % 2 = 0 then u else 31 - u) - 48, (g / 8 % 64 : ℕ) + (if g / 4 % 2 = 0 then v else 31 - v) - 45)

theorem isAut_aut (g : ℕ) : IsAut (aut g) := by
  unfold aut
  --> ⊢ IsAut fun x => have u := if g % 2 = 0 then x.1 + 16 else x.2 + 13; have v := if g % 2 = 0 then x.2 + 13 else x.1 + 16; ((↑(g / 1024 % 64) + if g / 2 % 2 = 0 then u else 31 - u) - 48, (↑(g / 8 % 64) + if g / 4 % 2 = 0 then v else 31 - v) - 45)
  generalize g / 8 % 64 = y, g / 1024 % 64 = x, g % 2 = i, g / 2 % 2 = j, g / 4 % 2 = k
  --> y x i j k : ℕ
  --> ⊢ IsAut fun x_1 => have u := if i = 0 then x_1.1 + 16 else x_1.2 + 13; have v := if i = 0 then x_1.2 + 13 else x_1.1 + 16; ((↑x + if j = 0 then u else 31 - u) - 48, (↑y + if k = 0 then v else 31 - v) - 45)
  constructor <;> intro x y <;> simp only [mem_neighbours, Prod.ext_iff] <;> split_ifs <;> grind only

theorem Dom.place (h : Dom p) : site (ePlace g p) = aut g (site p) := by
  have a : p / 128 = p / 128 % 32 + 32 ∧ (p : ℤ) / 128 = (p / 128 % 32 : ℕ) + 32 ∧ (p : ℤ) % 128 = (p % 32 : ℕ) + 32 := by omega
  have b : p / 128 % 32 < 32 ∧ p % 32 < 32 ∧ g / 8 % 64 < 64 := by omega
  simp only [site, ePlace_def, aut, Prod.mk_inj, a.2]
  clear a h
  generalize p / 128 % 32 = u, p % 32 = v, g / 8 % 64 = y, g / 1024 % 64 = x, g % 2 = i, g / 2 % 2 = j, g / 4 % 2 = k at b ⊢
  --> u v y x i j k : ℕ;  b : u < 32 ∧ v < 32 ∧ y < 64  ⊢ (long)
  split_ifs <;> omega

theorem Dom.inj (hp : Dom p) (hq : Dom q) (h : ePlace g p = ePlace g q) : p = q :=
  site_inj ((isAut_aut g).inj (by rw [← hp.place, h, hq.place]))

theorem worth_image (h : ∀ p ∈ A, Box p) : worth (A.image (ePlace g)) = worth A := by
  rw [worth, image_image, image_congr (f := site ∘ _) (g := aut g ∘ site) fun p hp => (h p hp).dom.place, ← image_image]
  --> ⊢ ext (image (aut g) (image site A)) = worth A
  simp only [worth, CP.ext, alive_image (isAut_aut g)]

theorem eCode_eq (s p : ℕ) (h : 45 ≤ p % 128) : eCode s p =
    if (if s = 0 then (site p).1 ≤ 0 else 0 ≤ (site p).1) then 2 ^ (8 * (site p).1.natAbs + (site p).2.toNat) else 0 := by
  rw [eCode_def, eTwo_eq, ← ite_not, site]
  --> ⊢ (if ¬if s = 0 then 48 < p / 128 else p / 128 < 48 then 2 ^ (8 * (max 48 (p / 128) - min 48 (p / 128)) + (p % 128 - 45)) else 0) = if if s = 0 then (↑p / 128 - 48, ↑p % 128 - 45).1 ≤ 0 else 0 ≤ (↑p / 128 - 48, ↑p % 128 - 45).1 then 2 ^ (8 * (↑p / 128 - 48, ↑p % 128 - 45).1.natAbs + (↑p / 128 - 48, ↑p % 128 - 45).2.toNat) else 0
  exact if_congr (by split_ifs <;> omega) (congrArg _ (by omega)) rfl

/-- The set that job `z` evaluates in state `A`. -/
def target (A : Finset ℕ) (z : ℕ) : Finset ℕ := if z < 2 then A else insert z A

def Codes (x : ℝ) (L R : ℕ) : Prop := ∃ T, Spec.Halves T L R ∧ T.Nonempty ∧ ext T = x

theorem codes_target (hA : ∀ p ∈ A, Box p) (ne : A.Nonempty) (card : #A < 32) (hz : z < 2 ∨ Grid z ∧ z ∉ A) :
    Codes (worth (target A z)) (eUp z * ∑ p ∈ A, eCode 0 p + eExtra 0 z) (eUp z * ∑ p ∈ A, eCode 2 p + eExtra 2 z) := by
  obtain ⟨u, e, hu⟩ : ∃ u, eUp z = u + 1 ∧ (u = 0 ∧ z % 128 ≠ 44 ∨ u = 1 ∧ z % 128 = 44) := by
    by_cases h : z % 128 = 44 <;> simp [eUp_def, h]
  have box (p) (h : p ∈ target A z) : Grid (p + u) ∧ 45 ≤ (p + u) % 128 := by
    have : Box p ∨ p = z ∧ Grid z := by grind only [target, mem_insert]
    omega
  have inj := site_inj.comp (add_left_injective u)
  --> inj : Function.Injective (site ∘ fun x => x + u)
  have (s : ℕ) : eUp z * ∑ p ∈ A, eCode s p + eExtra s z = ∑ p ∈ target A z, eCode s (p + u) := by
    rw [mul_sum, sum_congr rfl (g := fun p => eCode s (p + u)) fun p hp => ?_, eExtra_def, target, e]
    --> ⊢ (∑ p ∈ A, eCode s (p + u) + if z < 2 then 0 else eCode s (z + (u + 1) - 1)) = ∑ p ∈ if z < 2 then A else insert z A, eCode s (p + u)
    · split_ifs with h
      --> h : z < 2  ⊢ ∑ p ∈ A, eCode s (p + u) + 0 = ∑ p ∈ A, eCode s (p + u)
      · rfl
      --> h : ¬z < 2
      --> ⊢ ∑ p ∈ A, eCode s (p + u) + eCode s (z + (u + 1) - 1) = ∑ p ∈ insert z A, eCode s (p + u)
      · rw [sum_insert (hz.resolve_left h).2, add_comm, ← add_assoc, Nat.add_sub_cancel]
    --> p : ℕ;  hp : p ∈ A  ⊢ eUp z * eCode s p = eCode s (p + u)
    obtain ⟨rfl, -⟩ | ⟨rfl, -⟩ := hu
    --> e : eUp z = 0 + 1;  box : ∀ p ∈ target A z, Grid (p + 0) ∧ 45 ≤ (p + 0) % 128
    --> inj : Function.Injective (site ∘ fun x => x + 0)  ⊢ eUp z * eCode s p = eCode s (p + 0)
    · simp [e]
    --> e : eUp z = 1 + 1;  box : ∀ p ∈ target A z, Grid (p + 1) ∧ 45 ≤ (p + 1) % 128
    --> inj : Function.Injective (site ∘ fun x => x + 1)  ⊢ eUp z * eCode s p = eCode s (p + 1)
    have := hA p hp
    --> this : Box p
    have : (p + 1) / 128 = p / 128 ∧ (p + 1) % 128 - 45 = p % 128 - 45 + 1 := by omega
    simp only [eCode_def, this, e, eTwo_eq, ← add_assoc, pow_succ', mul_ite, mul_zero]
  refine ⟨(target A z).image (site ∘ (· + u)), ⟨forall_mem_image.2 fun p hp => ?_, card_image_le.trans (by grind [target]), ?_, ?_⟩,
    .image (by unfold target; split_ifs <;> simp [ne]) _, ?_⟩
  --> p : ℕ;  hp : p ∈ target A z
  --> ⊢ -8 < ((site ∘ fun x => x + u) p).1 ∧ ((site ∘ fun x => x + u) p).1 < 8 ∧ 0 ≤ ((site ∘ fun x => x + u) p).2 ∧ ((site ∘ fun x => x + u) p).2 < 8
  · have := box p hp
    --> this : Grid (p + u) ∧ 45 ≤ (p + u) % 128
    simp only [Function.comp, site]
    --> ⊢ -8 < ↑(p + u) / 128 - 48 ∧ ↑(p + u) / 128 - 48 < 8 ∧ 0 ≤ ↑(p + u) % 128 - 45 ∧ ↑(p + u) % 128 - 45 < 8
    omega
  --> ⊢ eUp z * ∑ p ∈ A, eCode 0 p + eExtra 0 z = ∑ p ∈ image (site ∘ fun x => x + u) (target A z), if p.1 ≤ 0 then 2 ^ (8 * p.1.natAbs + p.2.toNat) else 0
  iterate 2
    rw [this, sum_image inj.injOn]
    exact sum_congr rfl fun p hp => by simp [eCode_eq _ _ (box p hp).2]
  --> ⊢ ext (image (site ∘ fun x => x + u) (target A z)) = worth (target A z)
  rw [worth, ← invariant_ext.shift (image site _) (0, u), image_image]
  --> ⊢ ext (image (site ∘ fun x => x + u) (target A z)) = ext (image ((fun x => x + (0, ↑u)) ∘ site) (target A z))
  refine congrArg _ (image_congr fun p hp => ?_)
  --> p : ℕ;  hp : p ∈ ↑(target A z)  ⊢ (site ∘ fun x => x + u) p = ((fun x => x + (0, ↑u)) ∘ site) p
  have := box p hp
  --> this : Grid (p + u) ∧ 45 ≤ (p + u) % 128
  simp only [Function.comp, site, Prod.mk_add_mk, Prod.mk_inj]
  --> ⊢ ↑(p + u) / 128 - 48 = ↑p / 128 - 48 + 0 ∧ ↑(p + u) % 128 - 45 = ↑p % 128 - 45 + ↑u
  omega

end CP.Hull

end

section -- Gen.Lower.Engine_Classes


/-! What the checks say about a class, and its states. -/

namespace CP.Hull
open Finset Numerics

variable {M : Type} [AddCommMonoid M] {a b c f i k n p s t z : ℕ}

theorem eTotal_eq : eTotal t f c n 0 = ∑ i ∈ range n, eTest t f c i := loop_eq (eTotal_def t f c)

theorem eExits_zero : eExits c p n 0 = 0 ↔ ∀ i < n, eJob c (i + 2) ≠ p := by
  rw [loop_eq (t := fun i => if eJob c (i + 2) = p then 1 else 0) (eExits_def c p)]
  --> ⊢ (∑ i ∈ range n, if eJob c (i + 2) = p then 1 else 0) = 0 ↔ ∀ i < n, eJob c (i + 2) ≠ p
  simp

theorem eMatches_zero : eMatches a s n 0 = 0 ↔ ∀ i < n, eItem (a + i) ≠ s := by
  rw [loop_eq (t := fun i => if eItem (a + i) = s then 1 else 0) (eMatches_def a s)]
  --> ⊢ (∑ i ∈ range n, if eItem (a + i) = s then 1 else 0) = 0 ↔ ∀ i < n, eItem (a + i) ≠ s
  simp

structure Valid (f c : ℕ) : Prop where
  size : eFree c + min c 1 ≤ eSize c ∧ eSize c < 30 ∧ eFree c < 20 ∧ eScale c < 4194304 ∧ eUnit c < 4194304 ∧ 2 ≤ eJobs c ∧ eJobs c ≤ 64
  base : 32768 ≤ eBase c ∧ eBase c + 2 ^ eHigh c ≤ if eBase c < eNarrow then eWide else eWords
  width : 64 * ePageStart 1 c + eExtent 1 c ≤ eLimit ∧ eWidth c ≤ 1024
  t0 : ∀ i < eSize c, eTest0 0 c i = 0
  t1 : ∀ i < 135, eTest1 0 c i = 0
  t2 : ∀ i < eSize c, eTest2 f c i = 0
  t3 : ∀ i < eJobs c, eTest3 f c i = 0
  t4 : ∀ i < eLength c 0, eTest4 0 c i = 0
  t5 : ∀ i < eLength c 1, eTest5 0 c i = 0
  t6 : ∑ i ∈ range (eLength c 0), eTest6 0 c i < 268435456
  t9 : ∀ t < 2, ∀ i < eExtent t c / 64 + 1, eTest9 t c i = 0
  cut : eBits c 0 + eBits (eStart f) 1 + eBits (eStart f) 2 = eFree c
  rest : c = 0 ∨ eRest c 2 = eRest (eStart f) 2
  swept : (eEndEven ≤ eBase c ∨ eBase c + 2 ^ eHigh c ≤ eEndEven) ∧ (eEndOdd ≤ eBase c ∨ eBase c + 2 ^ eHigh c ≤ eEndOdd)

theorem valid_of (h : eValid f c = 1) : Valid f c := by
  rw [eValid_def, flag_one] at h
  simp only [eTotal_eq, eTest_def, Nat.reduceEqDiff, if_true, if_false, sum_eq_zero_iff, mem_range, eTwo_eq] at h
  obtain ⟨h, t0, t1, t2, t3, t4, t5, t6, t7, t8, cut, rest, swept⟩ := h
  --> h : eFree c + min c 1 ≤ eSize c ∧ eSize c < 30 ∧ eFree c < 20 ∧ eScale c < 4194304 ∧ eUnit c < 4194304 ∧ 32768 ≤ eBase c ∧ (eBase c + 2 ^ eHigh c ≤ if eBase c < eNarrow then eWide else eWords) ∧ 64 * ePageStart 1 c + eExtent 1 c ≤ eLimit ∧ eWidth c ≤ 1024 ∧ 2 ≤ eJobs c ∧ eJobs c ≤ 64
  --> t0 : ∀ i < eSize c, eTest0 0 c i = 0;  t1 : ∀ i < 135, eTest1 0 c i = 0
  --> t2 : ∀ i < eSize c, eTest2 f c i = 0;  t3 : ∀ i < eJobs c, eTest3 f c i = 0
  --> t4 : ∀ i < eLength c 0, eTest4 0 c i = 0;  t5 : ∀ i < eLength c 1, eTest5 0 c i = 0
  --> t6 : ∑ x ∈ range (eLength c 0), eTest6 0 c x < 268435456
  --> t7 : ∀ i < eExtent 0 c / 64 + 1, eTest9 0 c i = 0;  t8 : ∀ i < eExtent 1 c / 64 + 1, eTest9 1 c i = 0
  --> cut : eBits c 0 + eBits (eStart f) 1 + eBits (eStart f) 2 = eFree c
  --> rest : c = 0 ∨ eRest c 2 = eRest (eStart f) 2
  --> swept : (eEndEven ≤ eBase c ∨ eBase c + 2 ^ eHigh c ≤ eEndEven) ∧ (eEndOdd ≤ eBase c ∨ eBase c + 2 ^ eHigh c ≤ eEndOdd)
  refine ⟨?_, ?_, ?_, t0, t1, t2, t3, t4, t5, t6, fun t _ => by interval_cases t; exacts [t7, t8], cut, rest, swept⟩ <;> simp only [h, and_self]

structure Ok (c : ℕ) : Prop where
  facts : Facts
  lt : c < eCount

theorem eStart_le (h : Facts) (hn : n ≤ eFamilies) (hf : f ≤ n) : eStart f ≤ eStart n := by
  induction n, hf using Nat.le_induction with
  --> hn : f ≤ eFamilies  ⊢ eStart f ≤ eStart f
  | base => exact le_rfl
  --> ih : n ≤ eFamilies → eStart f ≤ eStart n;  hn : n + 1 ≤ eFamilies  ⊢ eStart f ≤ eStart (n + 1)
  | succ n _ ih => exact (ih (by omega)).trans (h.eChecks n hn).1

theorem member (h : Facts) (hf : f < eFamilies) (hi : i < eStart (f + 1) - eStart f) :
    Ok (eStart f + i) ∧ Valid f (eStart f + i) ∧ eStart f + i ≠ 0 := by
  have := eStart_le h le_rfl (f := f + 1) hf
  --> this : eStart (f + 1) ≤ eStart eFamilies
  have := eStart_le h hf.le f.zero_le
  --> this : eStart 0 ≤ eStart f
  have := h.eRoots
  --> this : 1 < eCount ∧ eCount ≤ 131072 ∧ eWords ≤ 268435456 ∧ eLimit ≤ 4294967296 ∧ eNarrow = 2 * eWide ∧ eNarrow ≤ eWords ∧ eSize 0 = 0 ∧ eSize 1 = 1 ∧ 0 < eOne ∧ eOne ≤ 1152921504606846976 ∧ eStart 0 = 1 ∧ eStart eFamilies = eCount ∧ eValid 0 0 = 1
  exact ⟨⟨h, by omega⟩, valid_of ((h.eChecks f hf).2 i hi), by omega⟩

theorem sum_families (h : Facts) (g : ℕ → M) :
    ∑ c ∈ range eCount, g c = g 0 + ∑ f ∈ range eFamilies, ∑ i ∈ range (eStart (f + 1) - eStart f), g (eStart f + i) := by
  have r : eStart 0 = 1 ∧ eCount = eStart eFamilies := by have := h.eRoots; /-> this : 1 < eCount ∧ eCount ≤ 131072 ∧ eWords ≤ 268435456 ∧ eLimit ≤ 4294967296 ∧ eNarrow = 2 * eWide ∧ eNarrow ≤ eWords ∧ eSize 0 = 0 ∧ eSize 1 = 1 ∧ 0 < eOne ∧ eOne ≤ 1152921504606846976 ∧ eStart 0 = 1 ∧ eStart eFamilies = eCount ∧ eValid 0 0 = 1 -/ omega
  have m := fun f hf => (h.eChecks f hf).1
  --> m : ∀ f < eFamilies, eStart f ≤ eStart (f + 1)
  rw [r.2]
  --> ⊢ ∑ c ∈ range (eStart eFamilies), g c = …
  generalize eFamilies = n at m
  --> n : ℕ;  m : ∀ f < n, eStart f ≤ eStart (f + 1)
  --> ⊢ ∑ c ∈ range (eStart n), g c = g 0 + ∑ f ∈ range n, ∑ i ∈ range (eStart (f + 1) - eStart f), g (eStart f + i)
  induction n with
  --> m : ∀ f < 0, eStart f ≤ eStart (f + 1)
  --> ⊢ ∑ c ∈ range (eStart 0), g c = g 0 + ∑ f ∈ range 0, ∑ i ∈ range (eStart (f + 1) - eStart f), g (eStart f + i)
  | zero => simp [r.1]
  --> ih : (∀ f < n, eStart f ≤ eStart (f + 1)) → ∑ c ∈ range (eStart n), g c = g 0 + ∑ f ∈ range n, ∑ i ∈ range (eStart (f + 1) - eStart f), g (eStart f + i)
  --> m : ∀ f < n + 1, eStart f ≤ eStart (f + 1)
  --> ⊢ ∑ c ∈ range (eStart (n + 1)), g c = g 0 + ∑ f ∈ range (n + 1), …
  | succ n ih => rw [sum_range_succ, ← add_assoc, ← ih fun f _ => m f (by omega), ← sum_range_add, Nat.add_sub_cancel' (m n (by omega))]

theorem Grid.square (h : Grid p) : ∃ i < 135, eSquare i = p :=
  ⟨(p / 128 - 41) * 9 + (p % 128 - 44), by omega, by rw [eSquare_def]; /-> ⊢ ((p / 128 - 41) * 9 + (p % 128 - 44)) / 9 * 128 + ((p / 128 - 41) * 9 + (p % 128 - 44)) % 9 + 5292 = p -/ omega⟩

noncomputable def present (c b : ℕ) : Finset ℕ := {i ∈ range (eSize c) | i < eFree c → i ∈ bits b}

noncomputable def state (c b : ℕ) : Finset ℕ := (present c b).image (eCell c)

theorem mem_present : i ∈ present c b ↔ i < eSize c ∧ (i < eFree c → i ∈ bits b) := by simp [present]

noncomputable irreducible_def linked (c : ℕ) : Finset ℕ := image eSquare {i ∈ range 135 | eLinked c (eSquare i) = 1}

theorem mem_linked : p ∈ linked c ↔ eLinked c p = 1 := by
  rw [linked_def]
  --> ⊢ p ∈ image eSquare ({i ∈ range 135 | eLinked c (eSquare i) = 1}) ↔ eLinked c p = 1
  refine ⟨by grind, fun h => ?_⟩
  --> h : eLinked c p = 1  ⊢ p ∈ image eSquare ({i ∈ range 135 | eLinked c (eSquare i) = 1})
  obtain ⟨i, hi, rfl⟩ := Grid.square (eInside_iff.1 (flag_one.1 ((eLinked_def c p).symm.trans h)).1)
  --> i : ℕ;  hi : i < 135;  h : eLinked c (eSquare i) = 1
  --> ⊢ eSquare i ∈ image eSquare ({i ∈ range 135 | eLinked c (eSquare i) = 1})
  exact mem_image_of_mem _ (by simp [hi, h])

namespace Ok

variable (h : Ok c)
include h

theorem valid : ∃ f, Valid f c := by
  classical
  have := sum_families h.facts fun c => if ∃ f, Valid f c then 0 else 1
  --> this : (∑ c ∈ range eCount, if ∃ f, Valid f c then 0 else 1) = (if ∃ f, Valid f 0 then 0 else 1) + ∑ f ∈ range eFamilies, ∑ i ∈ range (eStart (f + 1) - eStart f), if ∃ f_1, Valid f_1 (eStart f + i) then 0 else 1
  rw [if_pos ⟨0, valid_of (by have := h.facts.eRoots; omega)⟩, sum_eq_zero (s := range eFamilies) fun f hf =>
    sum_eq_zero fun i hi => if_pos ⟨f, (member h.facts (mem_range.1 hf) (mem_range.1 hi)).2.1⟩] at this
  --> this : (∑ c ∈ range eCount, if ∃ f, Valid f c then 0 else 1) = 0 + 0
  exact flag_zero.1 (sum_eq_zero_iff.1 this c (mem_range.2 h.lt))

theorem size : eFree c ≤ eSize c ∧ eSize c < 30 ∧ eFree c < 20 ∧ eScale c < 2 ^ 22 ∧ eUnit c < 2 ^ 22 := by
  have := h.valid.choose_spec.size
  --> this : eFree c + min c 1 ≤ eSize c ∧ eSize c < 30 ∧ eFree c < 20 ∧ eScale c < 4194304 ∧ eUnit c < 4194304 ∧ 2 ≤ eJobs c ∧ eJobs c ≤ 64
  omega

theorem base : 32768 ≤ eBase c ∧ eBase c + 2 ^ eHigh c ≤ eWords ∧ (eBase c < eNarrow → eBase c + 2 ^ eHigh c ≤ eWide) ∧
    eNarrow = 2 * eWide ∧ eNarrow ≤ eWords ∧ eWords ≤ 2 ^ 28 := by
  have := h.facts.eRoots
  --> this : 1 < eCount ∧ eCount ≤ 131072 ∧ eWords ≤ 268435456 ∧ eLimit ≤ 4294967296 ∧ eNarrow = 2 * eWide ∧ eNarrow ≤ eWords ∧ eSize 0 = 0 ∧ eSize 1 = 1 ∧ 0 < eOne ∧ eOne ≤ 1152921504606846976 ∧ eStart 0 = 1 ∧ eStart eFamilies = eCount ∧ eValid 0 0 = 1
  have := h.valid.choose_spec.base
  --> this : 32768 ≤ eBase c ∧ eBase c + 2 ^ eHigh c ≤ if eBase c < eNarrow then eWide else eWords
  split_ifs at this <;> omega

theorem cell (hi : i < eSize c) : ePos c (eCell c i) = i + 1 ∧ Box (eCell c i) ∧ (11 ≤ i → i < eFree c → ∀ k < 3, eAdj (eCell c k) (eCell c i) = 0) := by
  have t := h.valid.choose_spec.t0 i hi
  --> t : eTest0 0 c i = 0
  rw [eTest0_def, flag_zero] at t
  --> t : ePos c (eCell c i) = i + 1 ∧ 5376 ≤ eCell c i ∧ eCell c i < 7040 ∧ (i < 11 ∨ eFree c ≤ i ∨ eAdj (eCell c 0) (eCell c i) + eAdj (eCell c 1) (eCell c i) + eAdj (eCell c 2) (eCell c i) = 0)
  have := eInside_iff.1 (ite_ne_right_iff.1 ((ePos_def c (eCell c i)).symm.trans_ne (by omega))).1
  --> this : 5248 ≤ eCell c i ∧ eCell c i < 7168 ∧ 45 ≤ eCell c i % 128 ∧ eCell c i % 128 < 52
  exact ⟨t.1, by omega, fun _ _ k _ => by interval_cases k <;> omega⟩

theorem pos : ePos c p = i + 1 ↔ i < eSize c ∧ eCell c i = p := by
  refine ⟨fun e => ?_, fun e => e.2 ▸ (h.cell e.1).1⟩
  --> e : ePos c p = i + 1  ⊢ i < eSize c ∧ eCell c i = p
  have := eInside_iff.1 (ite_ne_right_iff.1 ((ePos_def c p).symm.trans_ne (by omega))).1
  --> this : 5248 ≤ p ∧ p < 7168 ∧ 45 ≤ p % 128 ∧ p % 128 < 52
  obtain ⟨k, hk, rfl⟩ := Grid.square (p := p) (by omega)
  --> k : ℕ;  hk : k < 135;  e : ePos c (eSquare k) = i + 1
  --> this : 5248 ≤ eSquare k ∧ eSquare k < 7168 ∧ 45 ≤ eSquare k % 128 ∧ eSquare k % 128 < 52
  --> ⊢ i < eSize c ∧ eCell c i = eSquare k
  have t := h.valid.choose_spec.t1 k hk
  --> t : eTest1 0 c k = 0
  simp only [eTest1_def, flag_zero, e, Nat.add_sub_cancel] at t
  --> t : i + 1 = 0 ∨ i + 1 ≤ eSize c ∧ eCell c i = eSquare k
  omega

theorem inj (hi : i < eSize c) (hk : k < eSize c) : eCell c i = eCell c k ↔ i = k :=
  ⟨fun e => Nat.add_right_cancel ((h.pos.2 ⟨hi, e⟩).symm.trans (h.cell hk).1), congrArg _⟩

theorem injOn : Set.InjOn (eCell c) (present c b) := fun _ hi _ hk => (h.inj (mem_present.1 hi).1 (mem_present.1 hk).1).1

theorem mem_state : p ∈ state c b ↔ ePos c p ≠ 0 ∧ (ePos c p ≤ eFree c → ePos c p - 1 ∈ bits b) := by
  have := fun i => h.pos (p := p) (i := i)
  --> this : ∀ (i : ℕ), ePos c p = i + 1 ↔ i < eSize c ∧ eCell c i = p
  have := this (ePos c p - 1)
  --> this : ePos c p = ePos c p - 1 + 1 ↔ ePos c p - 1 < eSize c ∧ eCell c (ePos c p - 1) = p
  simp only [state, mem_image, mem_present]
  --> ⊢ (∃ a, (a < eSize c ∧ (a < eFree c → a ∈ bits b)) ∧ eCell c a = p) ↔ …
  grind only

theorem cell_mem (hi : i < eSize c) : eCell c i ∈ state c b ↔ (i < eFree c → i ∈ bits b) := by simp [h.mem_state, (h.cell hi).1]

theorem box : ∀ p ∈ state c b, Box p := forall_mem_image.2 fun _ hi => (h.cell (mem_present.1 hi).1).2.1

theorem card_lt (b : ℕ) : #(state c b) < 30 := card_image_le.trans_lt ((card_filter_le ..).trans_lt (by simp [h.size]))

theorem sum_present (g : ℕ → M) :
    ∑ i ∈ present c b, g i = ∑ i ∈ range (eSize c - eFree c), g (eFree c + i) + ∑ i ∈ bits b, if i < eFree c then g i else 0 := by
  have := h.size.1
  --> this : eFree c ≤ eSize c
  rw [← sum_Ico_eq_sum_range, ← sum_filter, ← sum_filter_not_add_sum_filter _ (· < eFree c)]
  --> ⊢ ∑ x ∈ present c b with ¬x < eFree c, g x + ∑ x ∈ present c b with x < eFree c, g x = ∑ k ∈ Ico (eFree c) (eSize c), g k + ∑ a ∈ bits b with a < eFree c, g a
  congr 2 <;> ext <;> grind [mem_present]

theorem sum_small (hb : b < 2 ^ eFree c) (g : ℕ → M) : ∑ i ∈ present c b, g i = ∑ i ∈ range (eSize c - eFree c), g (eFree c + i) + ∑ i ∈ bits b, g i := by
  rw [h.sum_present, sum_ite_of_true fun _ => bits_lt hb]

theorem card_state (hb : b < 2 ^ eFree c) : #(state c b) = eSize c - eFree c + #(bits b) := by
  simpa [state, card_image_of_injOn h.injOn] using h.sum_small (M := ℕ) hb 1

theorem state_inj (ha : a < 2 ^ eFree c) (hb : b < 2 ^ eFree c) (e : state c a = state c b) : a = b := by
  refine bits_inj (Finset.ext fun i => ?_)
  --> i : ℕ  ⊢ i ∈ bits a ↔ i ∈ bits b
  by_cases hi : i < eFree c
  --> hi : i < eFree c
  · simpa [h.cell_mem (hi.trans_le h.size.1), hi] using congr(eCell c i ∈ $e)
  --> hi : ¬i < eFree c
  · exact iff_of_false (mt (bits_lt ha) hi) (mt (bits_lt hb) hi)

theorem state_xor (hi : i < eFree c) : state c (b ^^^ 2 ^ i) = turn (state c b) (eCell c i) := by
  ext p
  --> p : ℕ  ⊢ p ∈ state c (b ^^^ 2 ^ i) ↔ p ∈ turn (state c b) (eCell c i)
  have := h.pos (p := p) (i := i)
  --> this : ePos c p = i + 1 ↔ i < eSize c ∧ eCell c i = p
  have := h.size.1
  --> this : eFree c ≤ eSize c
  rw [mem_turn, h.mem_state, h.mem_state, mem_bits_xor]
  --> ⊢ ePos c p ≠ 0 ∧ (ePos c p ≤ eFree c → (ePos c p - 1 ∈ bits b ↔ ePos c p - 1 ≠ i)) ↔ (ePos c p ≠ 0 ∧ (ePos c p ≤ eFree c → ePos c p - 1 ∈ bits b) ↔ p ≠ eCell c i)
  grind only

theorem address (hb : b < 2 ^ eFree c) : b / 8 < 2 ^ eHigh c ∧ let e := eBase c + eOffset c b
    e < 2 ^ 30 ∧ e % 2 ^ 28 < eWords ∧ (e % 2 ^ 28 < eNarrow → e / 2 ^ 28 % 2 = 0) := by
  have := h.base
  --> this : 32768 ≤ eBase c ∧ eBase c + 2 ^ eHigh c ≤ eWords ∧ (eBase c < eNarrow → eBase c + 2 ^ eHigh c ≤ eWide) ∧ eNarrow = 2 * eWide ∧ eNarrow ≤ eWords ∧ eWords ≤ 2 ^ 28
  have : 2 ^ eFree c ≤ 2 ^ (eHigh c + 3) := Nat.pow_le_pow_right two_pos (by rw [eHigh_def]; /-> ⊢ eFree c ≤ eFree c - 3 + 3 -/ omega)
  simp only [eOffset_def, pow_add] at this ⊢
  --> this : 2 ^ eFree c ≤ 2 ^ eHigh c * 2 ^ 3  ⊢ (long)
  rcases (b / 2).mod_two_eq_zero_or_one with e | e <;> rw [e] <;> split_ifs <;> omega

theorem exit (hi : i + 2 < eJobs c) : Grid (eJob c (i + 2)) ∧ ePos c (eJob c (i + 2)) = 0 ∧ ∀ k < i, eJob c (k + 2) ≠ eJob c (i + 2) := by
  obtain ⟨f, v⟩ := h.valid
  --> f : ℕ;  v : Valid f c
  have t := v.t3 _ hi
  --> t : eTest3 f c (i + 2) = 0
  simp only [eTest3_def, flag_zero, show ¬i + 2 < 2 by omega, if_false, eInside_iff, eExits_zero, Nat.add_sub_cancel] at t
  exact t.1

theorem harmonic (b : ℕ) : let g z := speed (state c b) z * worth (turn (state c b) z)
    leave (state c b) * worth (state c b) = ∑ z ∈ linked c, g z + ∑ i ∈ range (eInner c), g (eCell c i) + ∑ i ∈ range (eJobs c - 2), g (eJob c (i + 2)) := by
  have le : eInner c ≤ eSize c := by grind only [eInner_def, h.size.1]
  have m (p : ℕ) := (mem_linked (c := c) (p := p)).trans (by rw [eLinked_def, flag_one, eInside_iff, eExits_zero])
  --> m : ∀ (p : ℕ), p ∈ linked c ↔ (5248 ≤ p ∧ p < 7168 ∧ 44 ≤ p % 128 ∧ p % 128 < 53) ∧ (eInner c < ePos c p ∨ ePos c p = 0 ∧ eAround c p ≠ 0 ∧ ∀ i < eJobs c - 2, eJob c (i + 2) ≠ p)
  have ex := fun i => h.exit (i := i)
  --> ex : ∀ (i : ℕ), i + 2 < eJobs c → Grid (eJob c (i + 2)) ∧ ePos c (eJob c (i + 2)) = 0 ∧ ∀ k < i, eJob c (k + 2) ≠ eJob c (i + 2)
  have pos := fun i p => h.pos (i := i) (p := p)
  --> pos : ∀ (i p : ℕ), ePos c p = i + 1 ↔ i < eSize c ∧ eCell c i = p
  rw [← Hull.harmonic (N := linked c ∪ (range (eInner c)).image (eCell c) ∪ (range (eJobs c - 2)).image fun i => eJob c (i + 2)),
    sum_union, sum_union, sum_image, sum_image] <;>
    try simp only [Set.InjOn, mem_coe, mem_range, disjoint_right, forall_mem_image]
  --> ⊢ ∀ ⦃x₁ : ℕ⦄, x₁ < eJobs c - 2 → ∀ ⦃x₂ : ℕ⦄, x₂ < eJobs c - 2 → eJob c (x₁ + 2) = eJob c (x₂ + 2) → x₁ = x₂
  · intro i hi k hk e
    --> i : ℕ;  hi : i < eJobs c - 2;  k : ℕ;  hk : k < eJobs c - 2;  e : eJob c (i + 2) = eJob c (k + 2)
    --> ⊢ i = k
    have := (ex i (by omega)).2.2 k
    --> this : k < i → eJob c (k + 2) ≠ eJob c (i + 2)
    have := (ex k (by omega)).2.2 i
    --> this : i < k → eJob c (i + 2) ≠ eJob c (k + 2)
    omega
  --> ⊢ ∀ ⦃x₁ : ℕ⦄, x₁ < eInner c → ∀ ⦃x₂ : ℕ⦄, x₂ < eInner c → eCell c x₁ = eCell c x₂ → x₁ = x₂
  · exact fun i hi k hk => (h.inj (by omega) (by omega)).1
  --> ⊢ ∀ ⦃x : ℕ⦄, x < eInner c → eCell c x ∉ linked c
  · intro i hi
    --> i : ℕ;  hi : i < eInner c  ⊢ eCell c i ∉ linked c
    simp [m, (h.cell (hi.trans_le le)).1, hi]
  --> ⊢ ∀ ⦃x : ℕ⦄, x < eJobs c - 2 → eJob c (x + 2) ∉ linked c ∪ image (eCell c) (range (eInner c))
  · intro i hi
    --> i : ℕ;  hi : i < eJobs c - 2  ⊢ eJob c (i + 2) ∉ linked c ∪ image (eCell c) (range (eInner c))
    have e := (ex i (by omega)).2.1
    --> e : ePos c (eJob c (i + 2)) = 0
    simp only [mem_union, mem_image, mem_range, m, e]
    --> ⊢ ¬((5248 ≤ eJob c (i + 2) ∧ eJob c (i + 2) < 7168 ∧ 44 ≤ eJob c (i + 2) % 128 ∧ eJob c (i + 2) % 128 < 53) ∧ (eInner c < 0 ∨ True ∧ eAround c (eJob c (i + 2)) ≠ 0 ∧ ∀ i_1 < eJobs c - 2, eJob c (i_1 + 2) ≠ eJob c (i + 2)) ∨ ∃ a < eInner c, eCell c a = eJob c (i + 2))
    rintro (⟨-, n | ⟨-, -, n⟩⟩ | ⟨k, hk, n⟩)
    --> n : eInner c < 0  ⊢ False
    exacts [by omega, n i hi rfl, by have := h.pos.2 ⟨by omega, n⟩; /-> k : ℕ;  hk : k < eInner c;  n : eCell c k = eJob c (i + 2);  this : ePos c (eJob c (i + 2)) = k + 1 -/ omega]
  --> ⊢ ∀ p ∈ state c b, Box p ∧ p ∈ linked c ∪ image (eCell c) (range (eInner c)) ∪ image (fun i => eJob c (i + 2)) (range (eJobs c - 2)) ∧ around p ⊆ linked c ∪ image (eCell c) (range (eInner c)) ∪ image (fun i => eJob c (i + 2)) (range (eJobs c - 2))
  intro p hp
  --> p : ℕ;  hp : p ∈ state c b
  have box := h.box p hp
  --> box : Box p
  have ne := (h.mem_state.1 hp).1
  --> ne : ePos c p ≠ 0
  refine ⟨box, insert_subset_iff.1 fun z hz => ?_⟩
  --> z : ℕ;  hz : z ∈ insert p (around p)
  --> ⊢ z ∈ linked c ∪ image (eCell c) (range (eInner c)) ∪ image (fun i => eJob c (i + 2)) (range (eJobs c - 2))
  rw [mem_insert, mem_around] at hz
  --> hz : z = p ∨ z = p + 128 ∨ z = p - 128 ∨ z = p + 1 ∨ z = p - 1
  have g : Grid z := by omega
  have : ePos c z = 0 → eAround c z ≠ 0 := by
    rw [eAround_def]
    --> ⊢ ePos c z = 0 → max (max (ePos c (z - 1)) (ePos c (z + 1))) (max (ePos c (z - 128)) (ePos c (z + 128))) ≠ 0
    obtain e | e | e | e | e : p = z ∨ p = z - 1 ∨ p = z + 1 ∨ p = z - 128 ∨ p = z + 128 := by omega
    all_goals rw [e] at ne; clear * - ne; omega
  have e := pos (ePos c z - 1) z
  --> e : ePos c z = ePos c z - 1 + 1 ↔ ePos c z - 1 < eSize c ∧ eCell c (ePos c z - 1) = z
  simp only [mem_union, mem_image, mem_range, m, g, true_and]
  --> ⊢ ((eInner c < ePos c z ∨ ePos c z = 0 ∧ eAround c z ≠ 0 ∧ ∀ i < eJobs c - 2, eJob c (i + 2) ≠ z) ∨ ∃ a < eInner c, eCell c a = z) ∨ ∃ a < eJobs c - 2, eJob c (a + 2) = z
  clear * - this e
  grind only

end CP.Hull.Ok

end

section -- Gen.Lower.Engine_Links


/-! The column of a link finds the source of each state, and no two links take the same move. -/

namespace CP.Hull
open Finset Numerics

variable {a b c i k n p s t : ℕ}

noncomputable def column (c k b : ℕ) : ℤ :=
  eFixed c k (eIn c (k - 5)) (eSize c - eFree c) + ∑ i ∈ bits b, (ePadded c k (eIn c (k - 5)) i : ℤ)

theorem Ok.column_eq (h : Ok c) {x : ℤ} {g : ℕ → ℤ} (h0 : eConst c k (eIn c (k - 5)) = wrap x)
    (h1 : ∀ i < eSize c, eCoef c k (eIn c (k - 5)) i = wrap (g i)) (b : ℕ) : wrap (column c k b) = wrap (x + ∑ i ∈ present c b, g i) := by
  have (n) (hn : n ≤ eSize c - eFree c) : eFixed c k (eIn c (k - 5)) n = wrap (x + ∑ i ∈ range n, g (eFree c + i)) := by
    induction n with rw [eFixed_def]
    --> hn : 0 ≤ eSize c - eFree c
    --> ⊢ (if 0 = 0 then eConst c k (eIn c (k - 5)) else wadd (eFixed c k (eIn c (k - 5)) (0 - 1)) (eCoef c k (eIn c (k - 5)) (eFree c + (0 - 1)))) = wrap (x + ∑ i ∈ range 0, g (eFree c + i))
    | zero => simpa using h0
    --> ih : n ≤ eSize c - eFree c → eFixed c k (eIn c (k - 5)) n = wrap (x + ∑ i ∈ range n, g (eFree c + i))
    --> hn : n + 1 ≤ eSize c - eFree c
    --> ⊢ (if n + 1 = 0 then eConst c k (eIn c (k - 5)) else wadd (eFixed c k (eIn c (k - 5)) (n + 1 - 1)) (eCoef c k (eIn c (k - 5)) (eFree c + (n + 1 - 1)))) = wrap (x + ∑ i ∈ range (n + 1), g (eFree c + i))
    | succ n ih => simp [ih (by omega), h1 (eFree c + n) (by omega), wadd_wrap, sum_range_succ, add_assoc]
  rw [column, this _ le_rfl, h.sum_present, ← add_assoc]
  --> ⊢ wrap (↑(wrap (x + ∑ i ∈ range (eSize c - eFree c), g (eFree c + i))) + ∑ i ∈ bits b, ↑(ePadded c k (eIn c (k - 5)) i)) = wrap (x + ∑ i ∈ range (eSize c - eFree c), g (eFree c + i) + ∑ i ∈ bits b, if i < eFree c then g i else 0)
  have (i) (hi : i < eFree c) := h1 i (hi.trans_le h.size.1)
  --> this : ∀ i < eFree c, eCoef c k (eIn c (k - 5)) i = wrap (g i)
  simp +contextual only [ePadded_def, this, wrap_def, Int.cast_add, Int.cast_natCast, Int.cast_sum, ZMod.natCast_zmod_val, Nat.cast_ite, Int.cast_ite, Nat.cast_zero]

theorem ePadded_lt (c k s i : ℕ) : ePadded c k s i < 2 ^ 64 := by
  simp only [ePadded_def, eCoef_def]
  --> ⊢ (if i < eFree c then if k < 5 then wsub (eDigits c k (eCell c i) (eSize c) 0) (eGap c k i) else if ePlace (eMap s) (eCell c i) = eSite s then if eBorn s = 0 then 144115188075855872 else 18302628885633695744 else wadd (eWeight (eFrom s) (ePlace (eMap s) (eCell c i))) (if eBorn s = 0 ∨ eAdj (ePlace (eMap s) (eCell c i)) (eSite s) = 0 then 0 else 4294967296 * eFactor s) else 0) < 2 ^ 64
  split_ifs <;> first | apply wsub_lt | apply wadd_lt | omega

theorem eCoefs_lt (i : ℕ) : eCoefs i < 2 ^ 64 := by
  have e := eCoefs_def i
  --> e : eCoefs i = have c := ePage 0 (i / 64); have n := eHigh c + 5; have y := i - 64 * ePageStart 0 c; have k := y / n; have s := if k < eWidth c then eIn c (k - 5) else 0; if eWidth c ≤ k then 0 else if y % n = 0 then wsub 0 (eLift c k s) else if y % n = 1 then wadd (eFixed c k s (eSize c - eFree c)) (eLift c k s) else ePadded c k s (y % n - 2)
  lets e
  --> c : ℕ;  c_eq : c = ePage 0 (i / 64);  n : ℕ;  n_eq : n = eHigh c + 5;  y : ℕ
  --> y_eq : y = i - 64 * ePageStart 0 c;  k : ℕ;  k_eq : k = y / n;  s : ℕ
  --> s_eq : s = if k < eWidth c then eIn c (k - 5) else 0;  e : eCoefs i = …
  rw [e]
  --> ⊢ (if eWidth c ≤ k then 0 else if y % n = 0 then wsub 0 (eLift c k s) else if y % n = 1 then wadd (eFixed c k s (eSize c - eFree c)) (eLift c k s) else ePadded c k s (y % n - 2)) < 2 ^ 64
  split_ifs
  --> h✝ : eWidth c ≤ k  ⊢ 0 < 2 ^ 64
  exacts [by omega, wsub_lt .., wadd_lt .., ePadded_lt ..]

theorem Ok.page (h : Ok c) (ht : t < 2) (hi : i < eExtent t c) : ePage t ((64 * ePageStart t c + i) / 64) = c := by
  have := h.valid.choose_spec.t9 t ht (i / 64) (by omega)
  --> this : eTest9 t c (i / 64) = 0
  rwa [eTest9_def, flag_zero, ← Nat.mul_add_div (by omega)] at this

noncomputable def coefs (c k : ℕ) : ℕ := 64 * ePageStart 0 c + (eHigh c + 5) * k

theorem Ok.coefs (h : Ok c) (hk : k < eWidth c) : eCoefs (coefs c k) = wsub 0 (eLift c k (eIn c (k - 5))) ∧
    eCoefs (coefs c k + 1) = wadd (eFixed c k (eIn c (k - 5)) (eSize c - eFree c)) (eLift c k (eIn c (k - 5))) ∧
    ∀ i < eHigh c + 3, eCoefs (coefs c k + 2 + i) = ePadded c k (eIn c (k - 5)) i := by
  have (i) (hi : i < eHigh c + 5) := (eCoefs_def (Hull.coefs c k + i)).trans (by
    --> i : ℕ;  hi : i < eHigh c + 5
    --> ⊢ (have c_1 := ePage 0 ((Hull.coefs c k + i) / 64); have n := eHigh c_1 + 5; have y := Hull.coefs c k + i - 64 * ePageStart 0 c_1; have k := y / n; have s := if k < eWidth c_1 then eIn c_1 (k - 5) else 0; if eWidth c_1 ≤ k then 0 else if y % n = 0 then wsub 0 (eLift c_1 k s) else if y % n = 1 then wadd (eFixed c_1 k s (eSize c_1 - eFree c_1)) (eLift c_1 k s) else ePadded c_1 k s (y % n - 2)) = ?m.81 i hi
    simp only [Hull.coefs, add_assoc, h.page two_pos ((mul_add_lt hk hi).trans_eq (eExtent_def 0 c).symm), Nat.add_sub_cancel_left,
      mul_add_div hi, hk, hk.not_ge, if_true, if_false]
    --> ⊢ (if i = 0 then wsub 0 (eLift c k (eIn c (k - 5))) else if i = 1 then wadd (eFixed c k (eIn c (k - 5)) (eSize c - eFree c)) (eLift c k (eIn c (k - 5))) else ePadded c k (eIn c (k - 5)) (i - 2)) = ?m.81 i hi
    rfl)
  --> this : ∀ i < eHigh c + 5, eCoefs (Hull.coefs c k + i) = if i = 0 then wsub 0 (eLift c k (eIn c (k - 5))) else if i = 1 then wadd (eFixed c k (eIn c (k - 5)) (eSize c - eFree c)) (eLift c k (eIn c (k - 5))) else ePadded c k (eIn c (k - 5)) (i - 2)
  exact ⟨by simpa using this 0, by simpa using this 1, fun i hi => by simpa [add_assoc, add_comm 2] using this (i + 2) (by omega)⟩

theorem eDrop_eq (x : ℤ) (hn : n < 2 ^ 64) : eDrop (wrap x) n = wrap (x + (n / 2 ^ 63 : ℕ) * n) := by
  rw [eDrop_def, wadd_cast _ hn]
  --> ⊢ (if n < 9223372036854775808 then wrap x else wrap (x + ↑n)) = wrap (x + ↑(n / 2 ^ 63) * ↑n)
  split_ifs with h
  --> h : n < 9223372036854775808  ⊢ wrap x = wrap (x + ↑(n / 2 ^ 63) * ↑n)
  · rw [show n / 2 ^ 63 = 0 by omega, Nat.cast_zero, zero_mul, add_zero]
  --> h : ¬n < 9223372036854775808  ⊢ wrap (x + ↑n) = wrap (x + ↑(n / 2 ^ 63) * ↑n)
  · rw [show n / 2 ^ 63 = 1 by omega, Nat.cast_one, one_mul]

theorem eLift_lt (c k s : ℕ) : eLift c k s < 2 ^ 64 := by
  simp only [eLift_def, eDrop_def]
  split_ifs <;> first | apply wadd_lt | omega

theorem eDigits_eq : eDigits c k p n 0 = ∑ i ∈ range n, if p = 0 then eGap c k i else eAdj p (eCell c i) * eRadix c k i := loop_eq (eDigits_def c k p)

theorem radix_le (c k i : ℕ) : eRadix c k i ≤ 2 ^ 56 ∧ eGap c k i ≤ 2 ^ 59 := by
  have : 2 ^ (i % 8 * 8) ≤ 2 ^ 56 := Nat.pow_le_pow_right two_pos (by omega)
  simp only [eGap_def, eRadix_def, eTwo_eq]
  --> ⊢ (if i < eFree c then if i / 8 = k then 2 ^ (i % 8 * 8) else 0 else if k = 3 then 1 else 0) ≤ 2 ^ 56 ∧ (if k < 3 then 8 * if i < eFree c then if i / 8 = k then 2 ^ (i % 8 * 8) else 0 else if k = 3 then 1 else 0 else 1) ≤ 2 ^ 59
  split_ifs <;> omega

theorem Ok.digits_lt (h : Ok c) (k p : ℕ) : eDigits c k p (eSize c) 0 < 2 ^ 64 := by
  refine eDigits_eq.trans_lt ((sum_range_le (2 ^ 59) h.size.2.1.le fun i => ?_).trans_lt (by norm_num))
  --> i : ℕ  ⊢ (if p = 0 then eGap c k i else eAdj p (eCell c i) * eRadix c k i) ≤ 2 ^ 59
  have := radix_le c k i
  --> this : eRadix c k i ≤ 2 ^ 56 ∧ eGap c k i ≤ 2 ^ 59
  have := mul_le_of_le_one_left' (a := eRadix c k i) (eAdj_le p (eCell c i))
  --> this : eAdj p (eCell c i) * eRadix c k i ≤ eRadix c k i
  split_ifs <;> omega

theorem Ok.fixed_lt (h : Ok c) (k s n : ℕ) : eFixed c k s n < 2 ^ 64 := by
  rw [eFixed_def, eConst_def]
  --> ⊢ (if n = 0 then have a := eFrom s; if k < 5 then eDigits c k 0 (eSize c) 0 else wadd (eBase a + 144115188075855872 * (eSize a - eFree a)) (if eBorn s = 0 then wadd (eWeight a (eSite s)) (4294967296 * eFactor s) else 144115188075855872) else wadd (eFixed c k s (n - 1)) (eCoef c k s (eFree c + (n - 1)))) < 2 ^ 64
  split_ifs
  --> h✝¹ : n = 0;  h✝ : k < 5  ⊢ (have a := eFrom s; eDigits c k 0 (eSize c) 0) < 2 ^ 64
  exacts [h.digits_lt .., wadd_lt .., wadd_lt .., wadd_lt ..]

noncomputable def weight (c p : ℕ) : ℤ :=
  if ePos c p = 0 then 2 ^ 57 else if ePos c p ≤ eFree c then eOffset c (2 ^ (ePos c p - 1)) else -2 ^ 57

theorem Ok.weight_eq (h : Ok c) (p : ℕ) : eWeight c p = wrap (weight c p) := by
  have e := cast_wrap (weight c p)
  --> e : ↑(wrap (weight c p)) = weight c p % 2 ^ 64
  generalize wrap _ = w at e
  --> w : ℕ;  e : ↑w = weight c p % 2 ^ 64  ⊢ eWeight c p = w
  simp only [eWeight_def, ePowers_def, weight] at e ⊢
  --> e : ↑w = (if ePos c p = 0 then 2 ^ 57 else if ePos c p ≤ eFree c then ↑(eOffset c (2 ^ (ePos c p - 1))) else -2 ^ 57) % 2 ^ 64
  --> ⊢ (if ePos c p = 0 then 144115188075855872 else if ePos c p ≤ eFree c then eOffset c (2 ^ (ePos c p - 1)) else 18302628885633695744) = w
  split_ifs at e ⊢ <;> try omega
  --> h✝¹ : ¬ePos c p = 0;  h✝ : ePos c p ≤ eFree c;  e : ↑w = ↑(eOffset c (2 ^ (ePos c p - 1))) % 2 ^ 64
  --> ⊢ eOffset c (2 ^ (ePos c p - 1)) = w
  have := (h.address (Nat.pow_lt_pow_right one_lt_two (m := ePos c p - 1) (by omega))).2.1
  --> this : eBase c + eOffset c (2 ^ (ePos c p - 1)) < 2 ^ 30
  omega

theorem sum_offset (c b : ℕ) : ∑ i ∈ bits b, eOffset c (2 ^ i) = eOffset c b := by
  rw [sum_bits_split 3, sum_bits_low (v := b % _) (by omega), sum_congr rfl (g := (2 ^ ·)) fun i _ => ?_, sum_bits_pow]
  --> ⊢ (b % 2 ^ 3 % 2) • eOffset c (2 ^ 0) + (b % 2 ^ 3 / 2 % 2) • eOffset c (2 ^ 1) + (b % 2 ^ 3 / 4) • eOffset c (2 ^ 2) + b / 2 ^ 3 = eOffset c b
  · simp [eOffset_def, show b % 8 / 2 % 2 = b / 2 % 2 by omega]
    --> ⊢ (if eBase c < eNarrow then b / 2 % 2 * eWide else b / 2 % 2 * 268435456) + b % 8 / 4 * 536870912 + b / 8 = b / 8 + 536870912 * (b / 4 % 2) + if eBase c < eNarrow then b / 2 % 2 * eWide else b / 2 % 2 * 268435456
    omega
  --> i : ℕ;  x✝ : i ∈ bits (b / 2 ^ 3)  ⊢ eOffset c (2 ^ (3 + i)) = 2 ^ i
  · rw [eOffset_def, pow_add, show 2 ^ 3 * 2 ^ i / 2 % 2 = 0 by omega]
    --> ⊢ (2 ^ 3 * 2 ^ i / 8 + 536870912 * (2 ^ 3 * 2 ^ i / 4 % 2) + 0 * if eBase c < eNarrow then eWide else 268435456) = 2 ^ i
    omega

theorem Ok.sum_weight (h : Ok c) (A : Finset ℕ) : ∃ b < 2 ^ eFree c, ∃ m < #A + 30, (m = 0 → state c b = A) ∧
    2 ^ 57 * (eSize c - eFree c : ℕ) + ∑ p ∈ A, weight c p = 2 ^ 57 * m + eOffset c b := by
  have size := h.size
  --> size : eFree c ≤ eSize c ∧ eSize c < 30 ∧ eFree c < 20 ∧ eScale c < 2 ^ 22 ∧ eUnit c < 2 ^ 22
  refine ⟨∑ i ∈ range (eFree c) with eCell c i ∈ A, 2 ^ i, Nat.geomSum_lt le_rfl (by grind),
    #{p ∈ A | ePos c p = 0} + #{i ∈ Ico (eFree c) (eSize c) | eCell c i ∉ A}, ?_, fun e => ?_, ?_⟩
  --> ⊢ #({p ∈ A | ePos c p = 0}) + #({i ∈ Ico (eFree c) (eSize c) | eCell c i ∉ A}) < #A + 30
  · exact add_lt_add_of_le_of_lt (card_filter_le ..) ((card_filter_le ..).trans_lt (by rw [Nat.card_Ico]; /-> ⊢ eSize c - eFree c < 30 -/ omega))
  --> e : #({p ∈ A | ePos c p = 0}) + #({i ∈ Ico (eFree c) (eSize c) | eCell c i ∉ A}) = 0
  --> ⊢ state c (∑ i ∈ range (eFree c) with eCell c i ∈ A, 2 ^ i) = A
  · simp only [Nat.add_eq_zero_iff, card_filter_eq_zero_iff, mem_Ico] at e
    --> e : (∀ x ∈ A, ¬ePos c x = 0) ∧ ∀ (x : ℕ), eFree c ≤ x ∧ x < eSize c → ¬eCell c x ∉ A
    ext p
    --> p : ℕ  ⊢ p ∈ state c (∑ i ∈ range (eFree c) with eCell c i ∈ A, 2 ^ i) ↔ p ∈ A
    have := h.pos (p := p) (i := ePos c p - 1)
    --> this : ePos c p = ePos c p - 1 + 1 ↔ ePos c p - 1 < eSize c ∧ eCell c (ePos c p - 1) = p
    have := e.2 (ePos c p - 1)
    --> this : eFree c ≤ ePos c p - 1 ∧ ePos c p - 1 < eSize c → ¬eCell c (ePos c p - 1) ∉ A
    have := e.1 p
    --> this : p ∈ A → ¬ePos c p = 0
    rw [h.mem_state, bits_sum, mem_filter, mem_range]
    --> ⊢ ePos c p ≠ 0 ∧ (ePos c p ≤ eFree c → ePos c p - 1 < eFree c ∧ eCell c (ePos c p - 1) ∈ A) ↔ p ∈ A
    grind only
  --> ⊢ … = 2 ^ 57 * ↑(#({p ∈ A | ePos c p = 0}) + #({i ∈ Ico (eFree c) (eSize c) | eCell c i ∉ A})) + ↑(eOffset c (∑ i ∈ range (eFree c) with eCell c i ∈ A, 2 ^ i))
  have (p : ℕ) : weight c p = (if ePos c p = 0 then 2 ^ 57 else 0) +
      ∑ i ∈ range (eSize c), if eCell c i = p then (if i < eFree c then eOffset c (2 ^ i) else -2 ^ 57 : ℤ) else 0 := by
    rw [sum_congr rfl fun i hi => if_congr (h.pos.trans (and_iff_right (mem_range.1 hi))).symm rfl rfl, weight]
    --> ⊢ (if ePos c p = 0 then 2 ^ 57 else if ePos c p ≤ eFree c then ↑(eOffset c (2 ^ (ePos c p - 1))) else -2 ^ 57) = … + ∑ i ∈ range (eSize c), if ePos c p = i + 1 then … else 0
    rcases e : ePos c p with _ | i
    --> e : ePos c p = 0
    --> ⊢ (if 0 = 0 then 2 ^ 57 else if 0 ≤ eFree c then ↑(eOffset c (2 ^ (0 - 1))) else -2 ^ 57) = (if 0 = 0 then 2 ^ 57 else 0) + ∑ i ∈ range (eSize c), if 0 = i + 1 then … else 0
    · simp
    --> i : ℕ;  e : ePos c p = i + 1
    --> ⊢ (if i + 1 = 0 then 2 ^ 57 else if i + 1 ≤ eFree c then ↑(eOffset c (2 ^ (i + 1 - 1))) else -2 ^ 57) = (if i + 1 = 0 then 2 ^ 57 else 0) + ∑ i_1 ∈ range (eSize c), if i + 1 = i_1 + 1 then if i_1 < eFree c then ↑(eOffset c (2 ^ i_1)) else -2 ^ 57 else 0
    · simp [(h.pos.1 e).1]
  simp only [this, sum_add_distrib]
  --> ⊢ 2 ^ 57 * ↑(eSize c - eFree c) + ((∑ x ∈ A, if ePos c x = 0 then 2 ^ 57 else 0) + ∑ x ∈ A, ∑ i ∈ range (eSize c), if eCell c i = x then if i < eFree c then ↑(eOffset c (2 ^ i)) else -2 ^ 57 else 0) = …
  rw [sum_comm, ← sum_offset, bits_sum, ← sum_filter, ← sum_range_add_sum_Ico _ size.1, ← Nat.card_Ico, ← card_filter_add_card_filter_not (eCell c · ∈ A)]
  simp only [sum_ite_eq]
  rw [← sum_filter, ← sum_filter, sum_ite_of_true (by grind), sum_ite_of_false (by grind)]
  simp only [sum_const, nsmul_eq_mul, Nat.cast_add, Nat.cast_sum]
  ring

structure Link (c s : ℕ) : Prop where
  dest : eTo s = c
  ok : Ok c
  src : Ok (eFrom s)
  site : eSite s ∈ linked (eFrom s)
  small : eFactor s < 8388608
  factor : 8 * eFactor s * 2 ^ (eSize (eFrom s) - eFree (eFrom s)) = ePiece s * eScale (eFrom s) * 2 ^ (eSize c - eFree c) * if eBorn s = 0 then 4 else 1
  out : ∃ i < eLength (eFrom s) 1, eItem (eFirst (eFrom s) 1 + i) = s

theorem Ok.link (h : Ok c) (hk : k < eLength c 0) : Link c (eIn c k) ∧ ∀ i < k, eIn c i ≠ eIn c k := by
  have t := h.valid.choose_spec.t4 k hk
  --> t : eTest4 0 c k = 0
  simp only [eTest4_def, flag_zero, eTwo_eq, ne_eq, eMatches_zero, ← eIn_def] at t
  obtain ⟨a, b, c, d, e, f, g⟩ := t
  --> h : Ok c✝;  hk : k < eLength c✝ 0;  a : eTo (eIn c✝ k) = c✝;  b : eFrom (eIn c✝ k) < eCount
  --> c : eLinked (eFrom (eIn c✝ k)) (eSite (eIn c✝ k)) = 1;  d : eFactor (eIn c✝ k) < 8388608
  --> e : 8 * eFactor (eIn c✝ k) * 2 ^ (eSize (eFrom (eIn c✝ k)) - eFree (eFrom (eIn c✝ k))) = ePiece (eIn c✝ k) * eScale (eFrom (eIn c✝ k)) * 2 ^ (eSize c✝ - eFree c✝) * if eBorn (eIn c✝ k) = 0 then 4 else 1
  --> f : ∀ i < k, ¬eIn c✝ i = eIn c✝ k
  --> g : ¬∀ i < eLength (eFrom (eIn c✝ k)) 1, ¬eItem (eFirst (eFrom (eIn c✝ k)) 1 + i) = eIn c✝ k
  --> ⊢ Link c✝ (eIn c✝ k) ∧ ∀ i < k, eIn c✝ i ≠ eIn c✝ k
  exact ⟨⟨a, h, ⟨h.facts, b⟩, mem_linked.2 c, d, e, by simpa using g⟩, f⟩

noncomputable def placed (s b : ℕ) : Finset ℕ := (state (eTo s) b).image (ePlace (eMap s))

/-- Link `s` takes state `a` to state `b`. -/
def Takes (s a b : ℕ) : Prop := turn (state (eFrom s) a) (eSite s) = placed s b ∧ (eSite s ∈ state (eFrom s) a ↔ eBorn s = 0)

theorem Link.column (h : Link c s) (hs : eIn c k = s) (b : ℕ) : wrap (column c (k + 5) b) < 2 ^ 63 ∧ (wrap (column c (k + 5) b) < 2 ^ 57 →
    ∃ a < 2 ^ eFree (eFrom s), Takes s a b ∧
      wrap (column c (k + 5) b) = eBase (eFrom s) + eOffset (eFrom s) a + 2 ^ 32 * (eFactor s * speed (state (eFrom s) a) (eSite s))) := by
  have small := h.small
  --> small : eFactor s < 8388608
  have base := h.src.base
  --> base : 32768 ≤ eBase (eFrom s) ∧ eBase (eFrom s) + 2 ^ eHigh (eFrom s) ≤ eWords ∧ (eBase (eFrom s) < eNarrow → eBase (eFrom s) + 2 ^ eHigh (eFrom s) ≤ eWide) ∧ eNarrow = 2 * eWide ∧ eNarrow ≤ eWords ∧ eWords ≤ 2 ^ 28
  have size := h.src.size
  --> size : eFree (eFrom s) ≤ eSize (eFrom s) ∧ eSize (eFrom s) < 30 ∧ eFree (eFrom s) < 20 ∧ eScale (eFrom s) < 2 ^ 22 ∧ eUnit (eFrom s) < 2 ^ 22
  have e := h.ok.column_eq (k := k + 5) (b := b) (x := (eBase (eFrom s) + 144115188075855872 * (eSize (eFrom s) - eFree (eFrom s)) : ℕ) +
      if eBorn s = 0 then weight (eFrom s) (eSite s) + (4294967296 * eFactor s : ℕ) else (144115188075855872 : ℕ))
    (g := (fun p => if p = eSite s then (if eBorn s = 0 then 2 ^ 57 else -2 ^ 57)
      else weight (eFrom s) p + ((if eBorn s = 0 then 0 else 4294967296 * eFactor s) * eAdj p (eSite s) : ℕ)) ∘ ePlace (eMap s) ∘ eCell c) ?_ fun i _ => ?_
  rotate_left
  --> ⊢ eConst c (k + 5) (eIn c (k + 5 - 5)) = wrap (↑(eBase (eFrom s) + 144115188075855872 * (eSize (eFrom s) - eFree (eFrom s))) + if eBorn s = 0 then weight (eFrom s) (eSite s) + ↑(4294967296 * eFactor s) else ↑144115188075855872)
  · simp (disch := omega) only [eConst_def, Nat.add_sub_cancel, hs, ← wadd_wrap, apply_ite wrap, wrap_cast, if_neg, h.src.weight_eq]
    --> ⊢ wadd … (if eBorn s = 0 then wadd (wrap (weight (eFrom s) (eSite s))) (4294967296 * eFactor s) else 144115188075855872) = wadd (wrap ↑(eBase (eFrom s) + 144115188075855872 * (eSize (eFrom s) - eFree (eFrom s)))) (if eBorn s = 0 then wadd (wrap (weight (eFrom s) (eSite s))) (4294967296 * eFactor s) else 144115188075855872)
    rw [wrap_cast (by lia)]
  --> i : ℕ;  x✝ : i < eSize c
  --> ⊢ eCoef c (k + 5) (eIn c (k + 5 - 5)) i = wrap (((fun p => if p = eSite s then if eBorn s = 0 then 2 ^ 57 else -2 ^ 57 else weight (eFrom s) p + ↑((if eBorn s = 0 then 0 else 4294967296 * eFactor s) * eAdj p (eSite s))) ∘ ePlace (eMap s) ∘ eCell c) i)
  · simp only [eCoef_def, Nat.add_sub_cancel, hs, Function.comp, apply_ite wrap, h.src.weight_eq]
    rw [if_neg (by omega), ← wadd_wrap]
    congr 2
    --> ⊢ 144115188075855872 = wrap (2 ^ 57)
    iterate 2 exact Int.natCast_inj.1 (by rw [cast_wrap]; norm_num)
    --> ⊢ (if eBorn s = 0 ∨ eAdj (ePlace (eMap s) (eCell c i)) (eSite s) = 0 then 0 else 4294967296 * eFactor s) = wrap ↑(… * eAdj (ePlace (eMap s) (eCell c i)) (eSite s))
    rcases Nat.le_one_iff_eq_zero_or_eq_one.1 (eAdj_le (ePlace (eMap s) (eCell c i)) (eSite s)) with e | e <;> rw [wrap_cast] <;> grind only
  have (g : ℕ → ℤ) : ∑ i ∈ present c b, (g ∘ ePlace (eMap s) ∘ eCell c) i = ∑ p ∈ placed s b, g p := by
    rw [placed, h.dest, sum_image fun p hp q hq => (h.ok.box p hp).dom.inj (h.ok.box q hq).dom, state, sum_image h.ok.injOn]
    --> ⊢ ∑ i ∈ present c b, (g ∘ ePlace (eMap s) ∘ eCell c) i = ∑ x ∈ present c b, g (ePlace (eMap s) (eCell c x))
    rfl
  rw [this, sum_ite, filter_eq', filter_ne', sum_add_distrib, ← Nat.cast_sum, ← mul_sum, ← nb, sum_const] at e
  have card : #((placed s b).erase (eSite s)) < 30 := (card_erase_le.trans card_image_le).trans_lt (h.dest ▸ h.ok.card_lt b)
  obtain ⟨a, ha, m, hm, eq, sum⟩ := h.src.sum_weight (if eBorn s = 0 then insert (eSite s) ((placed s b).erase (eSite s)) else (placed s b).erase (eSite s))
  --> a : ℕ;  ha : a < 2 ^ eFree (eFrom s);  m : ℕ
  --> hm : m < #(if eBorn s = 0 then insert (eSite s) ((placed s b).erase (eSite s)) else (placed s b).erase (eSite s)) + 30
  --> eq : m = 0 → state (eFrom s) a = if eBorn s = 0 then insert (eSite s) ((placed s b).erase (eSite s)) else (placed s b).erase (eSite s)
  --> sum : 2 ^ 57 * ↑(eSize (eFrom s) - eFree (eFrom s)) + ∑ p ∈ if eBorn s = 0 then insert (eSite s) ((placed s b).erase (eSite s)) else (placed s b).erase (eSite s), weight (eFrom s) p = 2 ^ 57 * ↑m + ↑(eOffset (eFrom s) a)
  have address := (h.src.address ha).2.1
  --> address : eBase (eFrom s) + eOffset (eFrom s) a < 2 ^ 30
  have rate := Nat.mul_le_mul_left (eFactor s) (nb_le ((placed s b).erase (eSite s)) (eSite s))
  --> rate : eFactor s * nb ((placed s b).erase (eSite s)) (eSite s) ≤ eFactor s * 4
  replace e := (congrArg Nat.cast e).trans (cast_wrap _)
  generalize wrap _ = w at e
  --> w : ℕ  ⊢ w < 2 ^ 63 ∧ (w < 2 ^ 57 → ∃ a < 2 ^ eFree (eFrom s), Takes s a b ∧ w = …)
  suffices w < 2 ^ 63 ∧ (w < 2 ^ 57 → m = 0 ∧ (eSite s ∈ placed s b ↔ eBorn s ≠ 0) ∧
      w = eBase (eFrom s) + eOffset (eFrom s) a + 2 ^ 32 * (eFactor s * if eBorn s = 0 then 1 else nb ((placed s b).erase (eSite s)) (eSite s))) by
    --> this : w < 2 ^ 63 ∧ (w < 2 ^ 57 → m = 0 ∧ (eSite s ∈ placed s b ↔ eBorn s ≠ 0) ∧ w = eBase (eFrom s) + eOffset (eFrom s) a + 2 ^ 32 * (eFactor s * if eBorn s = 0 then 1 else nb ((placed s b).erase (eSite s)) (eSite s)))
    refine this.imp_right fun this lt => ⟨a, ha, ?_⟩
    --> this : w < 2 ^ 57 → …;  lt : w < 2 ^ 57
    --> ⊢ Takes s a b ∧ w = eBase (eFrom s) + eOffset (eFrom s) a + 2 ^ 32 * (eFactor s * speed (state (eFrom s) a) (eSite s))
    obtain ⟨m0, mem, e⟩ := this lt
    --> m0 : m = 0;  mem : eSite s ∈ placed s b ↔ eBorn s ≠ 0
    --> e : w = eBase (eFrom s) + eOffset (eFrom s) a + 2 ^ 32 * (eFactor s * if eBorn s = 0 then 1 else nb ((placed s b).erase (eSite s)) (eSite s))
    rw [Takes, eq m0, e]
    by_cases z : eBorn s = 0 <;> simp [turn, speed, z, mem]
  clear eq base size this
  by_cases z : eBorn s = 0 <;> by_cases mem : eSite s ∈ placed s b <;>
    simp only [z, mem, if_true, if_false, sum_insert (notMem_erase _ _), card_insert_of_notMem (notMem_erase _ _), card_singleton, card_empty,
      one_smul, zero_smul, mul_assoc, ne_eq, not_true, not_false_eq_true, iff_true, iff_false, true_and, false_and, and_false, imp_false] at e hm sum ⊢ <;> omega

theorem Link.apart (hs : Link c s) (ht : Link k t) (e : placed s a = placed t b) (hn : n ≤ eSize c) : eApart s t (eFree c) n = 0 := by
  induction n with rw [eApart_def]
  --> hn : 0 ≤ eSize c
  --> ⊢ (if 0 ≤ eFree c then 0 else if eNever t (ePlace (eMap s) (eCell (eTo s) (0 - 1))) = 1 then 1 else eApart s t (eFree c) (0 - 1)) = 0
  | zero => simp
  | succ n ih =>
    --> ih : n ≤ eSize c → eApart s t (eFree c) n = 0;  hn : n + 1 ≤ eSize c
    --> ⊢ (if n + 1 ≤ eFree c then 0 else if eNever t (ePlace (eMap s) (eCell (eTo s) (n + 1 - 1))) = 1 then 1 else eApart s t (eFree c) (n + 1 - 1)) = 0
    simp only [Nat.add_sub_cancel, ih (by omega), eNever_def, flag_one, hs.dest, ht.dest]
    --> ⊢ (if n + 1 ≤ eFree c then 0 else if ePos k (eBack (eMap t) (ePlace (eMap s) (eCell c n))) = 0 ∧ eBack (eMap t) (ePlace (eMap s) (eCell c n)) / 4096 = 1 ∧ eBack (eMap t) (ePlace (eMap s) (eCell c n)) / 32 % 4 = 1 ∧ ePlace (eMap t) (eBack (eMap t) (ePlace (eMap s) (eCell c n))) = ePlace (eMap s) (eCell c n) then 1 else 0) = 0
    split_ifs with lt h <;> try rfl
    --> lt : ¬n + 1 ≤ eFree c
    --> h : ePos k (eBack (eMap t) (ePlace (eMap s) (eCell c n))) = 0 ∧ eBack (eMap t) (ePlace (eMap s) (eCell c n)) / 4096 = 1 ∧ eBack (eMap t) (ePlace (eMap s) (eCell c n)) / 32 % 4 = 1 ∧ ePlace (eMap t) (eBack (eMap t) (ePlace (eMap s) (eCell c n))) = ePlace (eMap s) (eCell c n)
    --> ⊢ False
    simp only [placed, hs.dest, ht.dest] at e
    --> e : image (ePlace (eMap s)) (state c a) = image (ePlace (eMap t)) (state k b)
    obtain ⟨q, hq, eq⟩ := mem_image.1 (e ▸ mem_image_of_mem (ePlace (eMap s)) ((hs.ok.cell_mem hn).2 (by omega)))
    --> q : ℕ;  hq : q ∈ state k b;  eq : ePlace (eMap t) q = ePlace (eMap s) (eCell c n)
    rw [(ht.ok.box q hq).dom.inj ⟨h.2.1, h.2.2.1⟩ (eq.trans h.2.2.2.symm)] at hq
    --> hq : eBack (eMap t) (ePlace (eMap s) (eCell c n)) ∈ state k b
    exact absurd h.1 (ht.ok.mem_state.1 hq).1

theorem Link.unique (hs : Link c s) (ms : Takes s a b) (mt : Takes s a n) : state c b = state c n := by
  have e := ms.1.symm.trans mt.1
  --> e : placed s b = placed s n
  rw [placed, placed, hs.dest] at e
  --> e : image (ePlace (eMap s)) (state c b) = image (ePlace (eMap s)) (state c n)
  have := forall_mem_union.2 ⟨hs.ok.box (b := b), hs.ok.box (b := n)⟩
  --> this : ∀ a ∈ state c b ∪ state c n, Box a
  exact (image_eq_image_iff_of_injOn (s := state c b ∪ state c n) (fun p hp q hq => (this p hp).dom.inj (this q hq).dom) subset_union_left subset_union_right).1 e

theorem sum_pieces {z : ℕ} {S : Finset ℕ} (h : ∀ s ∈ S, ∃ k b, Link k s ∧ eFrom s = c ∧ eSite s = z ∧ Takes s a b) : ∑ s ∈ S, ePiece s ≤ 8 := by
  suffices ∀ n ≤ eLength c 1, ∑ i ∈ range n with eItem (eFirst c 1 + i) ∈ S, ePiece (eItem (eFirst c 1 + i)) ≤ 8 by
    --> this : ∀ n ≤ eLength c 1, ∑ i ∈ range n with eItem (eFirst c 1 + i) ∈ S, ePiece (eItem (eFirst c 1 + i)) ≤ 8
    refine (sum_le_sum_of_subset fun s hs => ?_).trans ((sum_image_le_of_nonneg fun _ _ => Nat.zero_le _).trans (this _ le_rfl))
    --> s : ℕ;  hs : s ∈ S
    --> ⊢ s ∈ image (fun u => eItem (eFirst c 1 + u)) ({i ∈ range (eLength c 1) | eItem (eFirst c 1 + i) ∈ S})
    obtain ⟨_, _, l, rfl, -⟩ := h s hs
    --> l : Link w✝¹ s
    --> h : ∀ s_1 ∈ S, ∃ k b, Link k s_1 ∧ eFrom s_1 = eFrom s ∧ eSite s_1 = z ∧ Takes s_1 a b
    --> this : ∀ n ≤ eLength (eFrom s) 1, ∑ i ∈ range n with eItem (eFirst (eFrom s) 1 + i) ∈ S, ePiece (eItem (eFirst (eFrom s) 1 + i)) ≤ 8
    --> ⊢ s ∈ image (fun u => eItem (eFirst (eFrom s) 1 + u)) ({i ∈ range (eLength (eFrom s) 1) | eItem (eFirst (eFrom s) 1 + i) ∈ S})
    obtain ⟨i, hi, e⟩ := l.out
    --> i : ℕ;  hi : i < eLength (eFrom s) 1;  e : eItem (eFirst (eFrom s) 1 + i) = s
    exact mem_image.2 ⟨i, by simp [hi, e, hs], e⟩
  intro n hn
  --> n : ℕ;  hn : n ≤ eLength c 1
  rw [sum_filter]
  --> ⊢ (∑ a ∈ range n, if eItem (eFirst c 1 + a) ∈ S then ePiece (eItem (eFirst c 1 + a)) else 0) ≤ 8
  induction n with
  --> hn : 0 ≤ eLength c 1
  --> ⊢ (∑ a ∈ range 0, if eItem (eFirst c 1 + a) ∈ S then ePiece (eItem (eFirst c 1 + a)) else 0) ≤ 8
  | zero => simp
  | succ n ih =>
    --> ih : n ≤ eLength c 1 → (∑ a ∈ range n, if eItem (eFirst c 1 + a) ∈ S then ePiece (eItem (eFirst c 1 + a)) else 0) ≤ 8
    --> hn : n + 1 ≤ eLength c 1
    --> ⊢ (∑ a ∈ range (n + 1), if eItem (eFirst c 1 + a) ∈ S then ePiece (eItem (eFirst c 1 + a)) else 0) ≤ 8
    rw [sum_range_succ]
    --> ⊢ ((∑ x ∈ range n, if eItem (eFirst c 1 + x) ∈ S then ePiece (eItem (eFirst c 1 + x)) else 0) + if eItem (eFirst c 1 + n) ∈ S then ePiece (eItem (eFirst c 1 + n)) else 0) ≤ 8
    split_ifs with m
    swap
    --> m : eItem (eFirst c 1 + n) ∉ S
    --> ⊢ (∑ x ∈ range n, if eItem (eFirst c 1 + x) ∈ S then ePiece (eItem (eFirst c 1 + x)) else 0) + 0 ≤ 8
    · exact ih (by omega)
    --> m : eItem (eFirst c 1 + n) ∈ S  ⊢ … + ePiece (eItem (eFirst c 1 + n)) ≤ 8
    obtain ⟨_, _, ht, ft, zt, mt⟩ := h _ m
    --> ht : Link w✝¹ (eItem (eFirst c 1 + n));  ft : eFrom (eItem (eFirst c 1 + n)) = c
    --> zt : eSite (eItem (eFirst c 1 + n)) = z;  mt : Takes (eItem (eFirst c 1 + n)) a w✝
    have := Nat.le_of_sub_eq_zero ((eTest5_def ..).symm.trans ((ft ▸ ht.src).valid.choose_spec.t5 n hn))
    --> this : eClashes (eFirst c 1) (eItem (eFirst c 1 + n)) n 0 + ePiece (eItem (eFirst c 1 + n)) ≤ 8
    rw [loop_eq (t := fun i => if eSite (eItem (_ + i)) = _ then eOverlap (eItem (_ + i)) _ else 0) (eClashes_def _ _)] at this
    --> this : (∑ i ∈ range n, if eSite (eItem (eFirst c 1 + i)) = eSite (eItem (eFirst c 1 + n)) then eOverlap (eItem (eFirst c 1 + i)) (eItem (eFirst c 1 + n)) else 0) + ePiece (eItem (eFirst c 1 + n)) ≤ 8
    refine (Nat.add_le_add_right (sum_le_sum fun i _ => ?_) _).trans this
    --> i : ℕ;  x✝ : i ∈ range n
    --> ⊢ (if eItem (eFirst c 1 + i) ∈ S then ePiece (eItem (eFirst c 1 + i)) else 0) ≤ if eSite (eItem (eFirst c 1 + i)) = eSite (eItem (eFirst c 1 + n)) then eOverlap (eItem (eFirst c 1 + i)) (eItem (eFirst c 1 + n)) else 0
    by_cases m : eItem (eFirst c 1 + i) ∈ S
    swap
    --> m : eItem (eFirst c 1 + i) ∉ S
    · simp [m]
    --> m : eItem (eFirst c 1 + i) ∈ S
    obtain ⟨_, _, hs, fs, zs, ms⟩ := h _ m
    --> ht : Link w✝³ (eItem (eFirst c 1 + n));  mt : Takes (eItem (eFirst c 1 + n)) a w✝²
    --> hs : Link w✝¹ (eItem (eFirst c 1 + i));  fs : eFrom (eItem (eFirst c 1 + i)) = c
    --> zs : eSite (eItem (eFirst c 1 + i)) = z;  ms : Takes (eItem (eFirst c 1 + i)) a w✝
    simp only [Takes, fs, ft, zs, zt] at ms mt
    --> ms : turn (state c a) z = placed (eItem (eFirst c 1 + i)) w✝ ∧ (z ∈ state c a ↔ eBorn (eItem (eFirst c 1 + i)) = 0)
    --> mt : turn (state c a) z = placed (eItem (eFirst c 1 + n)) w✝² ∧ (z ∈ state c a ↔ eBorn (eItem (eFirst c 1 + n)) = 0)
    have e := ms.1.symm.trans mt.1
    --> e : placed (eItem (eFirst c 1 + i)) w✝ = placed (eItem (eFirst c 1 + n)) w✝²
    have born := ms.2.symm.trans mt.2
    --> born : eBorn (eItem (eFirst c 1 + i)) = 0 ↔ eBorn (eItem (eFirst c 1 + n)) = 0
    rw [if_pos m, if_pos (zs.trans zt.symm), eOverlap_def, hs.dest, ht.dest, hs.apart ht e le_rfl, ht.apart hs e.symm le_rfl, if_neg (by omega_on born)]

theorem eCovered_le (x y : ℤ) (h : x ≤ y ∧ y ≤ x + s) :
    eCovered n i (wrap x) s ≤ ∑ b ∈ range (2 ^ n), if wrap (y + ∑ t ∈ bits b, (eCoefs (i + t) : ℤ)) < 2 ^ 57 then 1 else 0 := by
  induction n generalizing x y s with rw [eCovered_def]
  | zero =>
    --> ⊢ (have w := eCoefs (i + (0 - 1)); if 0 = 0 then if wrap x + s < 144115188075855872 then 1 else 0 else (if w < 144115188075855872 then 2 else 1) * eCovered (0 - 1) i (eDrop (wrap x) w) (s + if w < 144115188075855872 then w else 0)) ≤ ∑ b ∈ range (2 ^ 0), …
    have := cast_wrap x
    --> this : ↑(wrap x) = x % 2 ^ 64
    have := cast_wrap y
    --> this : ↑(wrap y) = y % 2 ^ 64
    simp only [if_true, pow_zero, sum_range_one, bits_zero, sum_empty, add_zero]
    --> ⊢ (if wrap x + s < 144115188075855872 then 1 else 0) ≤ if wrap y < 2 ^ 57 then 1 else 0
    split_ifs <;> omega
  | succ n ih =>
    --> ih : ∀ {s : ℕ} (x y : ℤ), x ≤ y ∧ y ≤ x + ↑s → eCovered n i (wrap x) s ≤ ∑ b ∈ range (2 ^ n), if wrap (y + ∑ t ∈ bits b, ↑(eCoefs (i + t))) < 2 ^ 57 then 1 else 0
    --> ⊢ (have w := eCoefs (i + (n + 1 - 1)); if n + 1 = 0 then if wrap x + s < 144115188075855872 then 1 else 0 else (if w < 144115188075855872 then 2 else 1) * eCovered (n + 1 - 1) i (eDrop (wrap x) w) (s + if w < 144115188075855872 then w else 0)) ≤ ∑ b ∈ range (2 ^ (n + 1)), …
    have (b) (hb : b ∈ range (2 ^ n)) : y + ∑ t ∈ bits (2 ^ n + b), (eCoefs (i + t) : ℤ) = y + eCoefs (i + n) + ∑ t ∈ bits b, (eCoefs (i + t) : ℤ) := by
      rw [← mul_one (2 ^ n), sum_bits_append (mem_range.1 hb), sum_bits_step 1]
      --> ⊢ y + (∑ i_1 ∈ bits b, ↑(eCoefs (i + i_1)) + ((1 % 2) • ↑(eCoefs (i + (n + 0))) + ∑ i_1 ∈ bits (1 / 2), ↑(eCoefs (i + (n + (1 + i_1)))))) = …
      simp [add_assoc, add_comm (Finset.sum ..)]
    rw [Nat.two_pow_succ n, sum_range_add]
    --> ⊢ … ≤ (∑ x ∈ range (2 ^ n), if wrap (y + ∑ t ∈ bits x, ↑(eCoefs (i + t))) < 2 ^ 57 then 1 else 0) + ∑ x ∈ range (2 ^ n), if wrap (y + ∑ t ∈ bits (2 ^ n + x), ↑(eCoefs (i + t))) < 2 ^ 57 then 1 else 0
    simp +contextual only [this, n.succ_ne_zero, if_false, Nat.add_sub_cancel, eDrop_def, wadd_cast _ (eCoefs_lt _)]
    --> ⊢ (if eCoefs (i + n) < 144115188075855872 then 2 else 1) * eCovered n i (if eCoefs (i + n) < 9223372036854775808 then wrap x else wrap (x + ↑(eCoefs (i + n)))) (s + if eCoefs (i + n) < 144115188075855872 then eCoefs (i + n) else 0) ≤ … + ∑ x ∈ range (2 ^ n), if wrap (y + ↑(eCoefs (i + n)) + ∑ t ∈ bits x, ↑(eCoefs (i + t))) < 2 ^ 57 then 1 else 0
    split_ifs with a b b
    --> a : eCoefs (i + n) < 144115188075855872;  b : eCoefs (i + n) < 9223372036854775808
    --> ⊢ 2 * eCovered n i (wrap x) (s + eCoefs (i + n)) ≤ …
    · exact (two_mul _).trans_le (add_le_add (ih _ _ (by omega)) (ih _ _ (by omega)))
    --> a : eCoefs (i + n) < 144115188075855872;  b : ¬eCoefs (i + n) < 9223372036854775808
    --> ⊢ 2 * eCovered n i (wrap (x + ↑(eCoefs (i + n)))) (s + eCoefs (i + n)) ≤ …
    · omega
    --> a : ¬eCoefs (i + n) < 144115188075855872;  b : eCoefs (i + n) < 9223372036854775808
    --> ⊢ 1 * eCovered n i (wrap x) (s + 0) ≤ …
    · exact (one_mul _).trans_le (le_add_right (ih _ _ (by omega)))
    --> a : ¬eCoefs (i + n) < 144115188075855872;  b : ¬eCoefs (i + n) < 9223372036854775808
    --> ⊢ 1 * eCovered n i (wrap (x + ↑(eCoefs (i + n)))) (s + 0) ≤ …
    · exact (one_mul _).trans_le (le_add_left (ih _ _ (by omega)))

theorem Ok.covered (h : Ok c) (hk : k < eLength c 0) : eTest8 0 c k ≤ #{b ∈ range (2 ^ eFree c) | wrap (column c (k + 5) b) < 2 ^ 57} * ePiece (eIn c k) := by
  obtain ⟨e0, e1, e2⟩ := h.coefs (k := k + 5) (by rw [eWidth_def]; /-> ⊢ k + 5 < eLength c 0 + 5 -/ omega)
  --> e0 : eCoefs (Hull.coefs c (k + 5)) = wsub 0 (eLift c (k + 5) (eIn c (k + 5 - 5)))
  --> e1 : eCoefs (Hull.coefs c (k + 5) + 1) = wadd (eFixed c (k + 5) (eIn c (k + 5 - 5)) (eSize c - eFree c)) (eLift c (k + 5) (eIn c (k + 5 - 5)))
  --> e2 : ∀ i < eHigh c + 3, eCoefs (Hull.coefs c (k + 5) + 2 + i) = ePadded c (k + 5) (eIn c (k + 5 - 5)) i
  simp only [eTest8_def, mul_comm (ePiece _)]
  --> ⊢ eCovered (eFree c) (64 * ePageStart 0 c + (eHigh c + 5) * (k + 5) + 2) (wadd (eCoefs (64 * ePageStart 0 c + (eHigh c + 5) * (k + 5))) (eCoefs (64 * ePageStart 0 c + (eHigh c + 5) * (k + 5) + 1))) 0 * ePiece (eIn c k) ≤ …
  refine Nat.mul_le_mul_right _ ?_
  --> ⊢ eCovered (eFree c) (64 * ePageStart 0 c + (eHigh c + 5) * (k + 5) + 2) (wadd (eCoefs (64 * ePageStart 0 c + (eHigh c + 5) * (k + 5))) (eCoefs (64 * ePageStart 0 c + (eHigh c + 5) * (k + 5) + 1))) 0 ≤ #({b ∈ range (2 ^ eFree c) | wrap (column c (k + 5) b) < 2 ^ 57})
  rw [← Hull.coefs, e0, e1, ← wrap_cast (eLift_lt ..), ← wrap_cast (h.fixed_lt ..), wadd_wrap, show wsub 0 = wsub (wrap 0) by rw [wrap_zero], wsub_wrap, wadd_wrap, card_filter]
  --> ⊢ eCovered (eFree c) (Hull.coefs c (k + 5) + 2) (wrap (0 - ↑(eLift c (k + 5) (eIn c (k + 5 - 5))) + (↑(eFixed c (k + 5) (eIn c (k + 5 - 5)) (eSize c - eFree c)) + ↑(eLift c (k + 5) (eIn c (k + 5 - 5)))))) 0 ≤ ∑ i ∈ range (2 ^ eFree c), if wrap (column c (k + 5) i) < 2 ^ 57 then 1 else 0
  refine (eCovered_le _ (eFixed c (k + 5) (eIn c (k + 5 - 5)) (eSize c - eFree c)) (by omega)).trans_eq (sum_congr rfl fun b hb => ?_)
  --> b : ℕ;  hb : b ∈ range (2 ^ eFree c)
  --> ⊢ (if wrap (… + ∑ t ∈ bits b, ↑(eCoefs (Hull.coefs c (k + 5) + 2 + t))) < 2 ^ 57 then 1 else 0) = if wrap (column c (k + 5) b) < 2 ^ 57 then 1 else 0
  rw [column, sum_congr rfl fun i hi => congrArg Nat.cast (e2 i ((bits_lt (mem_range.1 hb) hi).trans_le (by rw [eHigh_def]; /-> i : ℕ;  hi : i ∈ bits b  ⊢ eFree c ≤ eFree c - 3 + 3 -/ omega)))]

end CP.Hull

end

section -- Gen.Lower.Engine_Flow


/-! Whatever times are stored, the leftovers and the exits are worth exactly as much as a single point. -/

namespace CP.Hull
open Finset Numerics

variable {a b c i k s : ℕ}

noncomputable section

def stored (c b : ℕ) : ℕ := eStored c (#(state c b) % 2) b

def term (odd e : ℕ) : ℕ := if e < 2 ^ 57 then e / 4294967296 * eUnpack (eWord odd (e % 268435456)) e (e % 268435456) else 0

def pull (c b i : ℕ) : ℕ := if eCell c i ∈ state c b then nb (state c b) (eCell c i) else 4

def inflow (c b : ℕ) : ℕ := (if c = 1 then eOne else 0) + ∑ k ∈ range (eLength c 0), term ((#(state c b) + 1) % 2) (wrap (column c (k + 5) b)) +
  eScale c * ∑ i ∈ range (eInner c), stored c (b ^^^ 2 ^ i) * pull c b i

def net (c b : ℕ) : ℤ := inflow c b - (stored c b * (2 * eScale c) * leave (state c b) : ℕ)

def amount (c j b : ℕ) : ℤ := if j = 0 then net c b else if j = 1 then 0 else (2 * eScale c * nb (state c b) (eJob c j) * stored c b : ℕ)

/-- The value of job `j` in state `b`, per unit of `amount`. -/
def price (c j b : ℕ) : ℝ := 2 ^ #(bits b) * worth (target (state c b) (eJob c j))

def total (c : ℕ) : ℝ := ∑ b ∈ range (2 ^ eFree c), ∑ j ∈ range (eJobs c), amount c j b * price c j b

def outflow (c b z : ℕ) : ℝ := 2 ^ #(bits b) * (2 * eScale c) * stored c b * (speed (state c b) z * worth (turn (state c b) z))

end

theorem Ok.job (h : Ok c) (hi : i < 2) : eJob c i = i := by
  obtain ⟨f, v⟩ := h.valid
  --> f : ℕ;  v : Valid f c
  have t := v.t3 i (by have := v.size; /-> this : eFree c + min c 1 ≤ eSize c ∧ eSize c < 30 ∧ eFree c < 20 ∧ eScale c < 4194304 ∧ eUnit c < 4194304 ∧ 2 ≤ eJobs c ∧ eJobs c ≤ 64  ⊢ i < eJobs c -/ omega)
  --> t : eTest3 f c i = 0
  simp only [eTest3_def, flag_zero, hi, if_true] at t
  --> t : (eJob c i = i ∧ eLeader c i = 0 ∧ eSeat c i = 0) ∧ eSeat c i < min (eVariants f) 64 ∧ eLeader c i < eJobs c ∧ eLeader c (eLeader c i) = eLeader c i ∧ eAlike 0 (eJob c (eLeader c i)) (eJob c i) = 1 ∧ eAlike 2 (eVariant f (eSeat c i)) (eJob c i) = 1 ∧ (eAlone (eLeader c i) (eJob c (eLeader c i)) ≠ 1 ∨ i = eLeader c i)
  exact t.1.1

theorem Ok.flips (h : Ok c) (hi : i < eFree c) :
    ∑ b ∈ range (2 ^ eFree c), (eScale c * (stored c (b ^^^ 2 ^ i) * pull c b i)) * (2 ^ #(bits b) * worth (state c b)) =
      ∑ b ∈ range (2 ^ eFree c), outflow c b (eCell c i) := by
  have lt (b) (hb : b < 2 ^ eFree c) := Nat.xor_lt_two_pow hb (Nat.pow_lt_pow_right one_lt_two hi)
  --> lt : ∀ b < 2 ^ eFree c, b ^^^ 2 ^ i < 2 ^ eFree c
  refine sum_nbij' (· ^^^ 2 ^ i) (· ^^^ 2 ^ i) (by simpa using lt) (by simpa using lt) (by simp) (by simp) fun b hb => ?_
  --> b : ℕ;  hb : b ∈ range (2 ^ eFree c)  ⊢ … = outflow c (b ^^^ 2 ^ i) (eCell c i)
  rw [mem_range] at hb
  --> hb : b < 2 ^ eFree c
  have := card_turn (state c b) (eCell c i)
  --> this : #(turn (state c b) (eCell c i)) + 1 = #(state c b) + if eCell c i ∈ state c b then 0 else 2
  rw [← h.state_xor hi, h.card_state hb, h.card_state (lt b hb)] at this
  --> this : eSize c - eFree c + #(bits (b ^^^ 2 ^ i)) + 1 = eSize c - eFree c + #(bits b) + …
  rw [outflow, h.state_xor hi, turn_turn, speed_turn, pull]
  --> ⊢ ↑(eScale c) * (↑(stored c (b ^^^ 2 ^ i)) * ↑(if eCell c i ∈ state c b then nb (state c b) (eCell c i) else 4)) * (2 ^ #(bits b) * worth (state c b)) = 2 ^ #(bits (b ^^^ 2 ^ i)) * (2 * ↑(eScale c)) * ↑(stored c (b ^^^ 2 ^ i)) * (↑(if eCell c i ∈ state c b then nb (state c b) (eCell c i) else 1) * worth (state c b))
  split_ifs at this ⊢
  --> h✝ : eCell c i ∈ state c b
  --> this : eSize c - eFree c + #(bits (b ^^^ 2 ^ i)) + 1 = eSize c - eFree c + #(bits b) + 0
  --> ⊢ ↑(eScale c) * (↑(stored c (b ^^^ 2 ^ i)) * ↑(nb (state c b) (eCell c i))) * (2 ^ #(bits b) * worth (state c b)) = … * (↑(nb (state c b) (eCell c i)) * worth (state c b))
  · rw [show #(bits b) = #(bits (b ^^^ 2 ^ i)) + 1 by omega]
    --> ⊢ … * (2 ^ (#(bits (b ^^^ 2 ^ i)) + 1) * worth (state c b)) = …
    ring
  --> h✝ : eCell c i ∉ state c b
  --> this : eSize c - eFree c + #(bits (b ^^^ 2 ^ i)) + 1 = eSize c - eFree c + #(bits b) + 2
  --> ⊢ ↑(eScale c) * (↑(stored c (b ^^^ 2 ^ i)) * ↑4) * (2 ^ #(bits b) * worth (state c b)) = … * (↑1 * worth (state c b))
  · rw [show #(bits (b ^^^ 2 ^ i)) = #(bits b) + 1 by omega]
    --> ⊢ … = 2 ^ (#(bits b) + 1) * (2 * ↑(eScale c)) * ↑(stored c (b ^^^ 2 ^ i)) * (↑1 * worth (state c b))
    ring

theorem Link.flow (h : Link c s) (hs : eIn c k = s) (hb : b < 2 ^ eFree c) (lt : wrap (Hull.column c (k + 5) b) < 2 ^ 57) :
    ∃ a < 2 ^ eFree (eFrom s), Takes s a b ∧
      term ((#(state c b) + 1) % 2) (wrap (Hull.column c (k + 5) b)) * (2 ^ #(bits b) * worth (state c b)) = ePiece s * outflow (eFrom s) a (eSite s) / 8 := by
  obtain ⟨a, ha, takes, e⟩ := (h.column hs b).2 lt
  --> a : ℕ;  ha : a < 2 ^ eFree (eFrom s);  takes : Takes s a b
  --> e : wrap (Hull.column c (k + 5) b) = eBase (eFrom s) + eOffset (eFrom s) a + 2 ^ 32 * (eFactor s * speed (state (eFrom s) a) (eSite s))
  refine ⟨a, ha, takes, ?_⟩
  --> ⊢ ↑(term ((#(state c b) + 1) % 2) (wrap (Hull.column c (k + 5) b))) * (2 ^ #(bits b) * worth (state c b)) = ↑(ePiece s) * outflow (eFrom s) a (eSite s) / 8
  have card := card_turn (state (eFrom s) a) (eSite s)
  --> card : #(turn (state (eFrom s) a) (eSite s)) + 1 = #(state (eFrom s) a) + if eSite s ∈ state (eFrom s) a then 0 else 2
  rw [takes.1, placed, h.dest, card_image_of_injOn (s := state c b) fun p hp q hq => (h.ok.box p hp).dom.inj (h.ok.box q hq).dom] at card
  --> card : #(state c b) + 1 = #(state (eFrom s) a) + if eSite s ∈ state (eFrom s) a then 0 else 2
  simp only [takes.2] at card
  --> card : #(state c b) + 1 = #(state (eFrom s) a) + if eBorn s = 0 then 0 else 2
  have (e m : ℕ) (h : e < 2 ^ 30) : (e + 2 ^ 32 * m) / 4294967296 = m ∧ (e + 2 ^ 32 * m) % 268435456 = e % 268435456 ∧
      (e + 2 ^ 32 * m) % 4294967296 = e % 4294967296 := by omega
  have t : term ((#(state c b) + 1) % 2) (wrap (Hull.column c (k + 5) b)) = eFactor s * speed (state (eFrom s) a) (eSite s) * stored (eFrom s) a := by
    rw [term, if_pos lt, e, show (#(state c b) + 1) % 2 = #(state (eFrom s) a) % 2 by split_ifs at card <;> omega]
    simp only [stored, eStored_def, eUnpack_def, this _ _ (h.src.address ha).2.1]
  have w : 8 * eFactor s * 2 ^ #(bits b) = ePiece s * 2 ^ #(bits a) * (2 * eScale (eFrom s)) := by
    rw [h.ok.card_state hb, h.src.card_state ha] at card
    --> card : eSize c - eFree c + #(bits b) + 1 = eSize (eFrom s) - eFree (eFrom s) + #(bits a) + if eBorn s = 0 then 0 else 2
    have f := h.factor
    --> f : 8 * eFactor s * 2 ^ (eSize (eFrom s) - eFree (eFrom s)) = ePiece s * eScale (eFrom s) * 2 ^ (eSize c - eFree c) * if eBorn s = 0 then 4 else 1
    replace card := congr(2 ^ $card)
    --> card : 2 ^ (eSize c - eFree c + #(bits b) + 1) = 2 ^ (… + if eBorn s = 0 then 0 else 2)
    refine Nat.eq_of_mul_eq_mul_right (Nat.two_pow_pos (eSize (eFrom s) - eFree (eFrom s))) ?_
    --> ⊢ 8 * eFactor s * 2 ^ #(bits b) * 2 ^ (eSize (eFrom s) - eFree (eFrom s)) = … * 2 ^ (eSize (eFrom s) - eFree (eFrom s))
    simp only [pow_add] at card
    --> card : 2 ^ (eSize c - eFree c) * 2 ^ #(bits b) * 2 ^ 1 = 2 ^ (eSize (eFrom s) - eFree (eFrom s)) * 2 ^ #(bits a) * 2 ^ if eBorn s = 0 then 0 else 2
    rw [mul_right_comm, f]
    --> ⊢ (ePiece s * eScale (eFrom s) * 2 ^ (eSize c - eFree c) * if eBorn s = 0 then 4 else 1) * 2 ^ #(bits b) = …
    split_ifs at card ⊢ <;> linarith [congr(ePiece s * eScale (eFrom s) * $card)]
  rw [t, outflow, takes.1, placed, h.dest, worth_image h.ok.box]
  --> ⊢ ↑(eFactor s * speed (state (eFrom s) a) (eSite s) * stored (eFrom s) a) * (2 ^ #(bits b) * worth (state c b)) = ↑(ePiece s) * (2 ^ #(bits a) * (2 * ↑(eScale (eFrom s))) * ↑(stored (eFrom s) a) * (↑(speed (state (eFrom s) a) (eSite s)) * worth (state c b))) / 8
  rify at w
  --> w : 8 * ↑(eFactor s) * 2 ^ #(bits b) = ↑(ePiece s) * 2 ^ #(bits a) * (2 * ↑(eScale (eFrom s)))
  push_cast
  --> ⊢ ↑(eFactor s) * … * ↑(stored (eFrom s) a) * (2 ^ #(bits b) * worth (state c b)) = ↑(ePiece s) * (2 ^ #(bits a) * (2 * ↑(eScale (eFrom s))) * ↑(stored (eFrom s) a) * (↑(speed (state (eFrom s) a) (eSite s)) * worth (state c b))) / 8
  linear_combination w * speed (state (eFrom s) a) (eSite s) * stored (eFrom s) a * worth (state c b) / 8

theorem sum_of_cover {α β : Type} [Nonempty β] {S : Finset α} {T : Finset β} {f : α → ℝ} {g : β → ℝ} (R : α → β → Prop) (w : α → ℕ)
    (card : ∑ _ ∈ T, 8 ≤ ∑ x ∈ S, w x) (ex : ∀ x ∈ S, ∃ y ∈ T, R x y ∧ f x = w x * g y / 8) (le : ∀ y U, (∀ x ∈ U, x ∈ S ∧ R x y) → ∑ x ∈ U, w x ≤ 8) :
    ∑ x ∈ S, f x = ∑ y ∈ T, g y := by
  classical
  choose! i mem rel eq using ex
  --> i : α → β;  mem : ∀ x ∈ S, i x ∈ T;  rel : ∀ x ∈ S, R x (i x)
  --> eq : ∀ x ∈ S, f x = ↑(w x) * g (i x) / 8
  rw [← sum_fiberwise_of_maps_to mem] at card ⊢
  --> card : ∑ x ∈ T, 8 ≤ ∑ j ∈ T, ∑ i ∈ S with i i = j, w i
  --> ⊢ ∑ j ∈ T, ∑ i ∈ S with i i = j, f i = ∑ y ∈ T, g y
  have (y) (_ : y ∈ T) := le y {x ∈ S | i x = y} (by grind only [mem_filter])
  --> this : ∀ y ∈ T, ∑ x ∈ S with i x = y, w x ≤ 8
  refine sum_congr rfl fun y hy => ?_
  --> y : β;  hy : y ∈ T  ⊢ ∑ i ∈ S with i i = y, f i = g y
  rw [sum_congr rfl (g := fun x => w x * g y / 8) fun x hx => (mem_filter.1 hx).2 ▸ eq x (mem_filter.1 hx).1, ← sum_div, ← sum_mul, ← Nat.cast_sum,
    (sum_eq_sum_iff_of_le this).1 ((sum_le_sum this).antisymm card) y hy]
  --> ⊢ ↑8 * g y / 8 = g y
  ring

theorem card_linked (c : ℕ) : #(linked c) ≤ eTotal 7 0 c 135 0 := by
  rw [linked_def]
  --> ⊢ #(image eSquare ({i ∈ range 135 | eLinked c (eSquare i) = 1})) ≤ eTotal 7 0 c 135 0
  generalize 135 = n
  --> n : ℕ  ⊢ #(image eSquare ({i ∈ range n | eLinked c (eSquare i) = 1})) ≤ eTotal 7 0 c n 0
  grw [card_image_le, card_filter, eTotal_eq]
  --> ⊢ (∑ i ∈ range n, if eLinked c (eSquare i) = 1 then 1 else 0) ≤ ∑ i ∈ range n, eTest 7 0 c i
  refine sum_le_sum fun i _ => ?_
  --> i : ℕ;  x✝ : i ∈ range n  ⊢ (if eLinked c (eSquare i) = 1 then 1 else 0) ≤ eTest 7 0 c i
  simp only [eTest_def, Nat.reduceEqDiff, ↓reduceIte, eTest7_def]
  --> ⊢ (if eLinked c (eSquare i) = 1 then 1 else 0) ≤ eLinked c (eSquare i)
  split_ifs <;> omega

theorem sum_le_of_bias {f g e : ℕ → ℕ} (h : ∑ c ∈ range a, e c = b * a) (le : ∀ c ∈ range a, b + f c ≤ e c + g c) : ∑ c ∈ range a, f c ≤ ∑ c ∈ range a, g c := by
  simpa [sum_add_distrib, h, mul_comm] using sum_le_sum le

theorem links (h : Facts) : ∑ c ∈ range eCount, ∑ k ∈ range (eLength c 0), ∑ b ∈ range (2 ^ eFree c),
    term ((#(state c b) + 1) % 2) (wrap (column c (k + 5) b)) * (2 ^ #(bits b) * worth (state c b)) =
      ∑ c ∈ range eCount, ∑ b ∈ range (2 ^ eFree c), ∑ z ∈ linked c, outflow c b z := by
  refine (sum_congr rfl fun c _ => sum_congr rfl fun k _ => (sum_filter_of_ne (p := fun b => wrap (column c (k + 5) b) < 2 ^ 57)
    fun b _ => not_imp_comm.1 fun n => by rw [term, if_neg n, Nat.cast_zero, zero_mul]).symm).trans ?_
  --> ⊢ ∑ c ∈ range eCount, ∑ k ∈ range (eLength c 0), ∑ x ∈ range (2 ^ eFree c) with wrap (column c (k + 5) x) < 2 ^ 57, ↑(term ((#(state c x) + 1) % 2) (wrap (column c (k + 5) x))) * (2 ^ #(bits x) * worth (state c x)) = …
  simp only [sum_sigma']
  --> ⊢ ∑ x ∈ (range eCount).sigma fun a => (range (eLength a 0)).sigma fun a_1 => {x ∈ range (2 ^ eFree a) | wrap (column a (a_1 + 5) x) < 2 ^ 57}, ↑(term ((#(state x.fst x.snd.snd) + 1) % 2) (wrap (column x.fst (x.snd.fst + 5) x.snd.snd))) * (2 ^ #(bits x.snd.snd) * worth (state x.fst x.snd.snd)) = ∑ x ∈ (range eCount).sigma fun a => (range (2 ^ eFree a)).sigma fun a_1 => linked a, outflow x.fst x.snd.fst x.snd.snd
  refine sum_of_cover (fun x y => eFrom (eIn x.1 x.2.1) = y.1 ∧ eSite (eIn x.1 x.2.1) = y.2.2 ∧ Takes (eIn x.1 x.2.1) y.2.1 x.2.2) (fun x => ePiece (eIn x.1 x.2.1))
    ?_ ?_ ?_ <;> simp only [↓sum_sigma, sum_const, card_range, smul_eq_mul, Sigma.forall, Sigma.exists, mem_sigma, mem_range, mem_filter]
  --> ⊢ ∑ x ∈ range eCount, 2 ^ eFree x * (#(linked x) * 8) ≤ ∑ x ∈ range eCount, ∑ x_1 ∈ range (eLength x 0), #({x_2 ∈ range (2 ^ eFree x) | wrap (column x (x_1 + 5) x_2) < 2 ^ 57}) * ePiece (eIn x x_1)
  · refine sum_le_of_bias h.eCovers fun c hc => ?_
    --> c : ℕ;  hc : c ∈ range eCount
    --> ⊢ 1099511627776 + 2 ^ eFree c * (#(linked c) * 8) ≤ 1099511627776 + eTwo (eFree c) * (eTotal 7 0 c 135 0 * 8) - eTotal 8 0 c (eLength c 0) 0 + ∑ x ∈ range (eLength c 0), #({x_1 ∈ range (2 ^ eFree c) | wrap (column c (x + 5) x_1) < 2 ^ 57}) * ePiece (eIn c x)
    grw [card_linked, eTwo_eq, eTotal_eq (t := 8)]
    --> ⊢ 1099511627776 + 2 ^ eFree c * (eTotal 7 0 c 135 0 * 8) ≤ 1099511627776 + 2 ^ eFree c * (eTotal 7 0 c 135 0 * 8) - ∑ i ∈ range (eLength c 0), eTest 8 0 c i + …
    refine le_tsub_add.trans (Nat.add_le_add_left (sum_le_sum fun k hk => ?_) _)
    --> k : ℕ;  hk : k ∈ range (eLength c 0)
    --> ⊢ eTest 8 0 c k ≤ #({x ∈ range (2 ^ eFree c) | wrap (column c (k + 5) x) < 2 ^ 57}) * ePiece (eIn c k)
    simpa only [eTest_def, Nat.reduceEqDiff, ↓reduceIte] using Ok.covered ⟨h, mem_range.1 hc⟩ (mem_range.1 hk)
  --> ⊢ ∀ (a a_1 b : ℕ), a < eCount ∧ a_1 < eLength a 0 ∧ b < 2 ^ eFree a ∧ wrap (column a (a_1 + 5) b) < 2 ^ 57 → ∃ a_3 a_4 b_1, (a_3 < eCount ∧ a_4 < 2 ^ eFree a_3 ∧ b_1 ∈ linked a_3) ∧ (eFrom (eIn a a_1) = a_3 ∧ eSite (eIn a a_1) = b_1 ∧ Takes (eIn a a_1) a_4 b) ∧ ↑(term ((#(state a b) + 1) % 2) (wrap (column a (a_1 + 5) b))) * (2 ^ #(bits b) * worth (state a b)) = ↑(ePiece (eIn a a_1)) * outflow a_3 a_4 b_1 / 8
  · intro c k b ⟨hc, hk, hb, lt⟩
    --> c k b : ℕ;  hc : c < eCount;  hk : k < eLength c 0;  hb : b < 2 ^ eFree c
    --> lt : wrap (column c (k + 5) b) < 2 ^ 57
    --> ⊢ ∃ a a_1 b_1, (a < eCount ∧ a_1 < 2 ^ eFree a ∧ b_1 ∈ linked a) ∧ (eFrom (eIn c k) = a ∧ eSite (eIn c k) = b_1 ∧ Takes (eIn c k) a_1 b) ∧ ↑(term ((#(state c b) + 1) % 2) (wrap (column c (k + 5) b))) * (2 ^ #(bits b) * worth (state c b)) = ↑(ePiece (eIn c k)) * outflow a a_1 b_1 / 8
    have l := (Ok.link ⟨h, hc⟩ hk).1
    --> l : Link c (eIn c k)
    obtain ⟨a, ha, takes, e⟩ := l.flow rfl hb lt
    --> a : ℕ;  ha : a < 2 ^ eFree (eFrom (eIn c k));  takes : Takes (eIn c k) a b
    --> e : ↑(term ((#(state c b) + 1) % 2) (wrap (column c (k + 5) b))) * (2 ^ #(bits b) * worth (state c b)) = ↑(ePiece (eIn c k)) * outflow (eFrom (eIn c k)) a (eSite (eIn c k)) / 8
    exact ⟨_, a, _, ⟨l.src.lt, ha, l.site⟩, ⟨rfl, rfl, takes⟩, e⟩
  --> ⊢ ∀ (a a_1 b : ℕ) (U : Finset ((_ : ℕ) × (_ : ℕ) × ℕ)), (∀ (a_2 a_3 b_1 : ℕ), ⟨a_2, ⟨a_3, b_1⟩⟩ ∈ U → (a_2 < eCount ∧ a_3 < eLength a_2 0 ∧ b_1 < 2 ^ eFree a_2 ∧ wrap (column a_2 (a_3 + 5) b_1) < 2 ^ 57) ∧ eFrom (eIn a_2 a_3) = a ∧ eSite (eIn a_2 a_3) = b ∧ Takes (eIn a_2 a_3) a_1 b_1) → ∑ x ∈ U, ePiece (eIn x.fst x.snd.fst) ≤ 8
  · intro _ _ _ U hU
    --> a✝¹ a✝ b✝ : ℕ;  U : Finset ((_ : ℕ) × (_ : ℕ) × ℕ)
    --> hU : ∀ (a a_1 b : ℕ), ⟨a, ⟨a_1, b⟩⟩ ∈ U → (a < eCount ∧ a_1 < eLength a 0 ∧ b < 2 ^ eFree a ∧ wrap (column a (a_1 + 5) b) < 2 ^ 57) ∧ eFrom (eIn a a_1) = a✝¹ ∧ eSite (eIn a a_1) = b✝ ∧ Takes (eIn a a_1) a✝ b
    rw [← sum_image (f := ePiece)]
    --> ⊢ ∑ x ∈ image (fun x => eIn x.fst x.snd.fst) U, ePiece x ≤ 8
    · refine sum_pieces (forall_mem_image.2 fun ⟨c, k, b⟩ m => ⟨c, b, ?_, (hU c k b m).2⟩)
      --> x✝ : (_ : ℕ) × (_ : ℕ) × ℕ;  c k b : ℕ;  m : ⟨c, ⟨k, b⟩⟩ ∈ U
      --> ⊢ Link c (eIn ⟨c, ⟨k, b⟩⟩.fst ⟨c, ⟨k, b⟩⟩.snd.fst)
      obtain ⟨⟨hc, hk, -⟩, -⟩ := hU c k b m
      --> hc : c < eCount;  hk : k < eLength c 0
      exact (Ok.link ⟨h, hc⟩ hk).1
    --> ⊢ Set.InjOn (fun x => eIn x.fst x.snd.fst) ↑U
    intro ⟨c, k, b⟩ m ⟨c', k', b'⟩ m' (e : eIn c k = eIn c' k')
    --> c k b : ℕ;  m : ⟨c, ⟨k, b⟩⟩ ∈ ↑U;  c' k' b' : ℕ;  m' : ⟨c', ⟨k', b'⟩⟩ ∈ ↑U;  e : eIn c k = eIn c' k'
    --> ⊢ ⟨c, ⟨k, b⟩⟩ = ⟨c', ⟨k', b'⟩⟩
    obtain ⟨⟨hc, hk, hb, -⟩, -, -, r⟩ := hU c k b m
    --> hc : c < eCount;  hk : k < eLength c 0;  hb : b < 2 ^ eFree c;  r : Takes (eIn c k) a✝ b
    obtain ⟨⟨hc', hk', hb', -⟩, -, -, r'⟩ := hU c' k' b' m'
    --> hc' : c' < eCount;  hk' : k' < eLength c' 0;  hb' : b' < 2 ^ eFree c';  r' : Takes (eIn c' k') a✝ b'
    have l := Ok.link ⟨h, hc⟩ hk
    --> l : Link c (eIn c k) ∧ ∀ i < k, eIn c i ≠ eIn c k
    have l' := Ok.link ⟨h, hc'⟩ hk'
    --> l' : Link c' (eIn c' k') ∧ ∀ i < k', eIn c' i ≠ eIn c' k'
    obtain rfl : c = c' := l.1.dest.symm.trans (e ▸ l'.1.dest)
    --> ⊢ ⟨c, ⟨k, b⟩⟩ = ⟨c, ⟨k', b'⟩⟩
    obtain rfl : k = k' := le_antisymm (not_lt.1 fun lt => l.2 _ lt e.symm) (not_lt.1 fun lt => l'.2 _ lt e)
    --> ⊢ ⟨c, ⟨k, b⟩⟩ = ⟨c, ⟨k, b'⟩⟩
    rw [l.1.ok.state_inj hb hb' (l.1.unique r (e ▸ r'))]

theorem Ok.total_eq (h : Ok c) : total c = (if c = 1 then eOne * ext {(0, 0)} else 0) +
    ∑ k ∈ range (eLength c 0), ∑ b ∈ range (2 ^ eFree c), term ((#(state c b) + 1) % 2) (wrap (column c (k + 5) b)) * (2 ^ #(bits b) * worth (state c b)) -
      ∑ b ∈ range (2 ^ eFree c), ∑ z ∈ linked c, outflow c b z := by
  have size := h.valid.choose_spec.size
  --> size : eFree c + min c 1 ≤ eSize c ∧ eSize c < 30 ∧ eFree c < 20 ∧ eScale c < 4194304 ∧ eUnit c < 4194304 ∧ 2 ≤ eJobs c ∧ eJobs c ≤ 64
  have source : (if c = 1 then eOne * ext {(0, 0)} else 0) = ∑ b ∈ range (2 ^ eFree c), (if c = 1 then eOne else 0 : ℕ) * (2 ^ #(bits b) * worth (state c b)) := by
    split_ifs with e
    swap
    --> e : ¬c = 1  ⊢ 0 = ∑ x ∈ range (2 ^ eFree c), ↑0 * (2 ^ #(bits x) * worth (state c x))
    · simp
    --> e : c = 1
    --> ⊢ ↑eOne * ext {(0, 0)} = ∑ x ∈ range (2 ^ eFree c), ↑eOne * (2 ^ #(bits x) * worth (state c x))
    subst e
    --> h : Ok 1
    --> size : eFree 1 + min 1 1 ≤ eSize 1 ∧ eSize 1 < 30 ∧ eFree 1 < 20 ∧ eScale 1 < 4194304 ∧ eUnit 1 < 4194304 ∧ 2 ≤ eJobs 1 ∧ eJobs 1 ≤ 64
    --> ⊢ ↑eOne * ext {(0, 0)} = ∑ x ∈ range (2 ^ eFree 1), ↑eOne * (2 ^ #(bits x) * worth (state 1 x))
    have : eSize 1 = 1 ∧ eFree 1 = 0 := by have := h.facts.eRoots; omega
    rw [← invariant_ext.shift _ (site (eCell 1 0))]
    --> ⊢ ↑eOne * ext (image (fun x => x + site (eCell 1 0)) {(0, 0)}) = …
    simp [this, worth, state, present, Prod.mk_zero_zero]
  have flips := sum_congr (s₁ := range (eInner c)) rfl fun i hi => h.flips (i := i) (by grind only [eInner_def, mem_range])
  --> flips : ∑ i ∈ range (eInner c), ∑ b ∈ range (2 ^ eFree c), ↑(eScale c) * (↑(stored c (b ^^^ 2 ^ i)) * ↑(pull c b i)) * (2 ^ #(bits b) * worth (state c b)) = ∑ i ∈ range (eInner c), ∑ b ∈ range (2 ^ eFree c), outflow c b (eCell c i)
  simp only [sum_comm (t := range (2 ^ eFree c))] at flips ⊢
  --> flips : ∑ y ∈ range (2 ^ eFree c), ∑ x ∈ range (eInner c), ↑(eScale c) * (↑(stored c (y ^^^ 2 ^ x)) * ↑(pull c y x)) * (2 ^ #(bits y) * worth (state c y)) = ∑ y ∈ range (2 ^ eFree c), ∑ x ∈ range (eInner c), outflow c y (eCell c x)
  --> ⊢ total c = … + ∑ y ∈ range (2 ^ eFree c), ∑ x ∈ range (eLength c 0), ↑(term ((#(state c y) + 1) % 2) (wrap (column c (x + 5) y))) * (2 ^ #(bits y) * worth (state c y)) - …
  rw [← sub_eq_zero] at flips ⊢
  --> flips : ∑ y ∈ range (2 ^ eFree c), ∑ x ∈ range (eInner c), ↑(eScale c) * (↑(stored c (y ^^^ 2 ^ x)) * ↑(pull c y x)) * (2 ^ #(bits y) * worth (state c y)) - ∑ y ∈ range (2 ^ eFree c), ∑ x ∈ range (eInner c), outflow c y (eCell c x) = 0
  --> ⊢ total c - (… - …) = 0
  rw [source, total, ← flips]
  --> ⊢ ∑ b ∈ range (2 ^ eFree c), ∑ j ∈ range (eJobs c), ↑(amount c j b) * price c j b - (∑ b ∈ range (2 ^ eFree c), ↑(if c = 1 then eOne else 0) * (2 ^ #(bits b) * worth (state c b)) + … - …) = ∑ y ∈ range (2 ^ eFree c), ∑ x ∈ range (eInner c), ↑(eScale c) * (↑(stored c (y ^^^ 2 ^ x)) * ↑(pull c y x)) * (2 ^ #(bits y) * worth (state c y)) - ∑ y ∈ range (2 ^ eFree c), ∑ x ∈ range (eInner c), outflow c y (eCell c x)
  simp only [← sum_add_distrib, ← sum_sub_distrib (s := range (2 ^ eFree c))]
  refine sum_congr rfl fun b _ => ?_
  --> b : ℕ;  x✝ : b ∈ range (2 ^ eFree c)
  --> ⊢ … - (… + ∑ x ∈ range (eLength c 0), ↑(term ((#(state c b) + 1) % 2) (wrap (column c (x + 5) b))) * (2 ^ #(bits b) * worth (state c b)) - ∑ z ∈ linked c, outflow c b z) = ∑ x ∈ range (eInner c), ↑(eScale c) * (↑(stored c (b ^^^ 2 ^ x)) * ↑(pull c b x)) * (2 ^ #(bits b) * worth (state c b)) - ∑ x ∈ range (eInner c), outflow c b (eCell c x)
  rw [← Nat.add_sub_cancel' (m := 2) (n := eJobs c) (by omega), sum_range_add, sum_congr (s₁ := range (_ - 2)) rfl (g := fun i => outflow c b (eJob c (i + 2)))]
  --> ⊢ ∑ x ∈ range 2, ↑(amount c x b) * price c x b + ∑ i ∈ range (eJobs c - 2), outflow c b (eJob c (i + 2)) - … = …
  · have e := congrArg (Int.cast (R := ℝ)) (net.eq_1 c b)
    --> e : ↑(net c b) = ↑(↑(inflow c b) - ↑(stored c b * (2 * eScale c) * leave (state c b)))
    simp only [sum_range_succ, sum_range_zero, amount, price, target, h.job two_pos, Nat.reduceLT, Nat.reduceEqDiff, if_true, if_false,
      outflow, ← mul_sum, ← sum_mul, inflow] at e ⊢
    --> e : ↑(net c b) = ↑(↑((if c = 1 then eOne else 0) + ∑ k ∈ range (eLength c 0), term ((#(state c b) + 1) % 2) (wrap (column c (k + 5) b)) + eScale c * ∑ i ∈ range (eInner c), stored c (b ^^^ 2 ^ i) * pull c b i) - …)
    --> ⊢ (long)
    push_cast at e ⊢
    --> e : ↑(net c b) = (if c = 1 then ↑eOne else 0) + ∑ x ∈ range (eLength c 0), ↑(term ((#(state c b) + 1) % 2) (wrap (column c (x + 5) b))) + ↑(eScale c) * ∑ x ∈ range (eInner c), ↑(stored c (b ^^^ 2 ^ x)) * ↑(pull c b x) - ↑(stored c b) * (2 * ↑(eScale c)) * ↑(leave (state c b))
    --> ⊢ (long)
    linear_combination 2 ^ #(bits b) * (worth (state c b) * e - 2 * eScale c * stored c b * h.harmonic b)
  --> ⊢ ∀ x ∈ range (eJobs c - 2), ↑(amount c (2 + x) b) * price c (2 + x) b = outflow c b (eJob c (x + 2))
  intro i hi
  --> i : ℕ;  hi : i ∈ range (eJobs c - 2)
  --> ⊢ ↑(amount c (2 + i) b) * price c (2 + i) b = outflow c b (eJob c (i + 2))
  obtain ⟨g, e, -⟩ := h.exit (i := i) (by grind only [mem_range])
  --> g : Grid (eJob c (i + 2));  e : ePos c (eJob c (i + 2)) = 0
  have : eJob c (i + 2) ∉ state c b := by simp [h.mem_state, e]
  simp [add_comm 2 i, amount, price, target, outflow, speed, turn, this, show ¬eJob c (i + 2) ≤ 1 by omega]
  --> ⊢ 2 * ↑(eScale c) * ↑(nb (state c b) (eJob c (i + 2))) * ↑(stored c b) * (2 ^ #(bits b) * worth (insert (eJob c (i + 2)) (state c b))) = 2 ^ #(bits b) * (2 * ↑(eScale c)) * ↑(stored c b) * (↑(nb (state c b) (eJob c (i + 2))) * worth (insert (eJob c (i + 2)) (state c b)))
  ring

end CP.Hull

end

section -- Gen.Lower.Engine_Tables


/-! The tables give the columns, and the first five columns give the rates. -/

namespace CP.Hull
open Finset Numerics

variable {b c i j k m p r r0 r1 t v lanes : ℕ}

theorem Ok.head (h : Ok c) (ht : t < 32) : (c % 131072 * 32 + t) / 32 = c ∧ (c % 131072 * 32 + t) % 32 = t := by
  have := h.facts.eRoots.2.1
  --> this : eCount ≤ 131072
  have := h.lt
  --> this : c < eCount
  omega

theorem Ok.field (h : Ok c) : eField c 0 = eBase c ∧ eField c 1 = 64 * ePageStart 1 c ∧ eField c 2 = eWidth c ∧ eField c 3 = 2 ^ (eHigh c / 2) ∧
    eField c 4 = 2 ^ (20 - eHigh c / 2) ∧ eField c 5 = 64 * ePageStart 1 c + eWidth c * eRows c ∧ eField c 6 = (if c = 1 then eOne else 0) ∧
    eField c 7 = 21474836485 * eSize c ∧ eField c 8 = 2 * eScale c ∧ eField c 9 = (if eBase c < eNarrow then 0 else eScale c) ∧
    eField c 10 = eUnit c ∧ eField c 11 = eHigh c ∧ eField c 12 = 64 * ePageStart 0 c := by
  simp only [eField_def, eHead_def, h.head, h.lt.not_ge, Nat.reduceLT, Nat.reduceMod, Nat.reduceLeDiff, Nat.reduceEqDiff, ↓reduceIte, eTwo_eq, and_self]

theorem eBitSum_eq (v i : ℕ) (x : ℤ) : eBitSum v i (wrap x) = wrap (x + ∑ t ∈ bits v, (eCoefs (i + t) : ℤ)) := by
  induction v using Nat.strong_induction_on generalizing i x with | _ v ih
  --> ih : ∀ m < v, ∀ (i : ℕ) (x : ℤ), eBitSum m i (wrap x) = wrap (x + ∑ t ∈ bits m, ↑(eCoefs (i + t)))
  rw [eBitSum_def]
  --> ⊢ (if v = 0 then wrap x else eBitSum (v / 2) (i + 1) (wadd (wrap x) (v % 2 * eCoefs i))) = …
  split_ifs with h
  --> h : v = 0  ⊢ wrap x = wrap (x + ∑ t ∈ bits v, ↑(eCoefs (i + t)))
  · simp [h]
  --> h : ¬v = 0
  --> ⊢ eBitSum (v / 2) (i + 1) (wadd (wrap x) (v % 2 * eCoefs i)) = wrap (x + ∑ t ∈ bits v, ↑(eCoefs (i + t)))
  rw [wadd_cast _ ((mul_le_of_le_one_left' (by omega)).trans_lt (eCoefs_lt i)), ih _ (by omega), sum_bits_step v]
  --> ⊢ wrap (x + ↑(v % 2 * eCoefs i) + ∑ t ∈ bits (v / 2), ↑(eCoefs (i + 1 + t))) = wrap (x + ((v % 2) • ↑(eCoefs (i + 0)) + ∑ i_1 ∈ bits (v / 2), ↑(eCoefs (i + (1 + i_1)))))
  simp only [add_assoc, add_zero, nsmul_eq_mul, Nat.cast_mul]

noncomputable def chunk (c k i v : ℕ) : ℤ := ∑ t ∈ bits v, (ePadded c k (eIn c (k - 5)) (i + t) : ℤ)

theorem Ok.chunk (h : Ok c) (hk : k < eWidth c) (i : ℕ) (hv : v < 2 ^ m) (hm : i + m ≤ eHigh c + 3) (x : ℤ) :
    eBitSum v (Hull.coefs c k + (2 + i)) (wrap x) = wrap (x + chunk c k i v) := by
  rw [eBitSum_eq, Hull.chunk, sum_congr rfl fun t ht => ?_]
  --> t : ℕ;  ht : t ∈ bits v
  --> ⊢ ↑(eCoefs (Hull.coefs c k + (2 + i) + t)) = ↑(ePadded c k (eIn c (k - 5)) (i + t))
  rw [← (h.coefs hk).2.2 _ (by have := bits_lt hv ht; /-> this : t < m  ⊢ i + t < eHigh c + 3 -/ omega)]
  --> ⊢ ↑(eCoefs (Hull.coefs c k + (2 + i) + t)) = ↑(eCoefs (Hull.coefs c k + 2 + (i + t)))
  simp only [add_assoc]

theorem Ok.row (h : Ok c) (hk : k < eWidth c) (hr : r < eRows c) : eT (min (64 * ePageStart 1 c + eWidth c * r) eLimit + k % 1024) =
    if r < 2 ^ (eHigh c / 2) then eBitSum r (Hull.coefs c k + 5) (wrap 0)
    else eBitSum (r - 2 ^ (eHigh c / 2)) (Hull.coefs c k + (2 + (3 + eHigh c / 2))) (eCoefs (Hull.coefs c k + 1)) := by
  have w := h.valid.choose_spec.width
  --> w : 64 * ePageStart 1 c + eExtent 1 c ≤ eLimit ∧ eWidth c ≤ 1024
  have e : eExtent 1 c = eWidth c * eRows c + eWidth c * 8 := by simp [eExtent_def, mul_add]
  have lt := (mul_add_lt hr hk).trans_eq (mul_comm ..)
  --> lt : eWidth c * r + k < eWidth c * eRows c
  rw [min_eq_left (by omega), Nat.mod_eq_of_lt (by omega), add_assoc, eT_def]
  simp only [h.page one_lt_two (lt.trans_le (by omega)), h.field, Nat.add_sub_cancel_left, mul_add_div hk, add_lt_add_iff_left, add_le_add_iff_left, lt, lt.not_ge, ↓reduceIte]
  --> ⊢ (if eLimit ≤ 64 * ePageStart 1 c + (eWidth c * r + k) then eTwo (48 - (64 * ePageStart 1 c + (eWidth c * r + k) - eLimit) % 4 * 16) else if r < 2 ^ (eHigh c / 2) then eBitSum r (64 * ePageStart 0 c + (eHigh c + 5) * k + 5) 0 else eBitSum (r - 2 ^ (eHigh c / 2)) (64 * ePageStart 0 c + (eHigh c + 5) * k + 5 + eHigh c / 2) (eCoefs (64 * ePageStart 0 c + (eHigh c + 5) * k + 1))) = …
  rw [if_neg (by omega), wrap_zero, Hull.coefs, ← add_assoc 2, ← add_assoc]

theorem Ok.pattern (h : Ok c) (hk : k < eWidth c) (hp : p < 2) (hj : j < 4) :
    eT (min (wadd (64 * ePageStart 1 c + eWidth c * eRows c + 4 * p) (k * 8)) eLimit + j) =
      eBitSum (ePattern (4 * p + j)) (Hull.coefs c k + 2) (eCoefs (Hull.coefs c k)) := by
  have w := h.valid.choose_spec.width
  --> w : 64 * ePageStart 1 c + eExtent 1 c ≤ eLimit ∧ eWidth c ≤ 1024
  have := h.facts.eRoots.2.2.2.1
  --> this : eLimit ≤ 4294967296
  have e : eExtent 1 c = eWidth c * eRows c + eWidth c * 8 := by simp [eExtent_def, mul_add]
  rw [wadd_of_lt (by omega)]
  --> ⊢ eT (min (… + 4 * p + k * 8) eLimit + j) = …
  refine (congrArg eT (by omega)).trans ((eT_def (64 * ePageStart 1 c + (eWidth c * eRows c + (8 * k + (4 * p + j))))).trans ?_)
  rw [h.page one_lt_two (by omega)]
  simp only [h.field, Nat.add_sub_add_left, Nat.add_sub_cancel_left, mul_add_div (show 4 * p + j < 8 by omega), ← not_le, add_le_add_iff_left, Nat.le_add_right, not_true, ↓reduceIte]
  --> ⊢ (if eLimit ≤ 64 * ePageStart 1 c + (eWidth c * eRows c + (8 * k + (4 * p + j))) then eTwo (48 - (64 * ePageStart 1 c + (eWidth c * eRows c + (8 * k + (4 * p + j))) - eLimit) % 4 * 16) else eBitSum (ePattern (4 * p + j)) (64 * ePageStart 0 c + (eHigh c + 5) * k + 2) (eCoefs (64 * ePageStart 0 c + (eHigh c + 5) * k))) = …
  rw [if_neg (by omega), Hull.coefs]

theorem ePattern_lt (r : ℕ) : ePattern r < 2 ^ 3 := by
  rw [ePattern_def]
  --> ⊢ r % 4 * 2 + (r % 2 + r / 2 % 2 + r / 4 % 2) % 2 < 2 ^ 3
  omega

theorem column_add (hr : r < 2 ^ 3) : column c k (8 * v + r) = column c k (8 * v) + chunk c k 0 r := by
  have (r) (hr : r < 8) := sum_bits_append (d := 3) hr v fun i => (ePadded c k (eIn c (k - 5)) i : ℤ)
  --> this : ∀ r < 8, ∑ i ∈ bits (2 ^ 3 * v + r), ↑(ePadded c k (eIn c (k - 5)) i) = ∑ i ∈ bits r, ↑(ePadded c k (eIn c (k - 5)) i) + ∑ i ∈ bits v, ↑(ePadded c k (eIn c (k - 5)) (3 + i))
  have e := this 0 (by omega)
  --> e : ∑ i ∈ bits (2 ^ 3 * v + 0), ↑(ePadded c k (eIn c (k - 5)) i) = ∑ i ∈ bits 0, ↑(ePadded c k (eIn c (k - 5)) i) + ∑ i ∈ bits v, ↑(ePadded c k (eIn c (k - 5)) (3 + i))
  simp only [Nat.reducePow, add_zero] at this e
  --> this : ∀ r < 8, ∑ i ∈ bits (8 * v + r), ↑(ePadded c k (eIn c (k - 5)) i) = …
  --> e : ∑ x ∈ bits (8 * v), ↑(ePadded c k (eIn c (k - 5)) x) = ∑ x ∈ bits 0, ↑(ePadded c k (eIn c (k - 5)) x) + …
  simp [column, chunk, this r hr, e]
  --> ⊢ ↑(eFixed c k (eIn c (k - 5)) (eSize c - eFree c)) + (∑ i ∈ bits r, ↑(ePadded c k (eIn c (k - 5)) i) + ∑ i ∈ bits v, ↑(ePadded c k (eIn c (k - 5)) (3 + i))) = ↑(eFixed c k (eIn c (k - 5)) (eSize c - eFree c)) + ∑ i ∈ bits v, ↑(ePadded c k (eIn c (k - 5)) (3 + i)) + ∑ i ∈ bits r, ↑(ePadded c k (eIn c (k - 5)) i)
  ring

theorem shift_eq (h : m ≤ 20) (v : ℕ) : v * 2 ^ (20 - m) / 1048576 = v / 2 ^ m := by
  rw [← Nat.mul_div_mul_right v _ (Nat.two_pow_pos (20 - m)), pow_mul_pow_sub 2 h]
  --> ⊢ v * 2 ^ (20 - m) / 1048576 = v * 2 ^ (20 - m) / 2 ^ 20
  norm_num

theorem wsub_zero (h : m < 2 ^ 64) : wsub 0 m = wrap (-m) := by rw [← zero_sub, ← wsub_wrap, wrap_zero, wrap_cast h]

/-- Rows `r0` and `r1` are those of word `v`. -/
def Rows (c v r0 r1 : ℕ) : Prop := ∀ k < eWidth c, eColumn r0 r1 k = wrap (column c k (8 * v) + eLift c k (eIn c (k - 5)))

theorem Ok.rows (h : Ok c) (hv : v < 2 ^ eHigh c) : let n := 2 ^ (eHigh c / 2)
    Rows c v (64 * ePageStart 1 c + eWidth c * (v % n)) (64 * ePageStart 1 c + eWidth c * (n + v / n)) := by
  intro n k hk
  --> n k : ℕ;  hk : k < eWidth c
  --> ⊢ eColumn … … k = wrap (column c k (8 * v) + ↑(eLift c k (eIn c (k - 5))))
  have lo : v % n < n := Nat.mod_lt _ (Nat.two_pow_pos _)
  have hi : v / n < 2 ^ (eHigh c - eHigh c / 2) := Nat.div_lt_of_lt_mul (by rwa [pow_mul_pow_sub 2 (by omega)])
  have e : eRows c = n + 2 ^ (eHigh c - eHigh c / 2) := by rw [eRows_def, eTwo_eq, eTwo_eq]
  rw [eColumn_def, h.row hk (e ▸ lo.trans_le le_self_add), h.row hk (by omega), if_pos lo, if_neg (Nat.le_add_right ..).not_gt, Nat.add_sub_cancel_left,
    (h.coefs hk).2.1, ← wrap_cast (h.fixed_lt ..), wadd_cast _ (eLift_lt ..), h.chunk hk 3 lo (by omega), h.chunk hk _ hi (by omega), wadd_wrap,
    column, sum_bits_split 3, sum_bits_split (eHigh c / 2) (_ / _)]
  exact congrArg _ (by simp [Hull.chunk, n, add_assoc]; ring)

theorem Rows.lane (r : Rows c v r0 r1) (h : Ok c) (hk : k < eWidth c) (hp : p < 2) (j : ℕ) (hj : j < 4) :
    wadd (eColumn r0 r1 k) (eT (min (wadd (64 * ePageStart 1 c + eWidth c * eRows c + 4 * p) (k * 8)) eLimit + j)) =
      wrap (column c k (8 * v + ePattern (4 * p + j))) := by
  rw [h.pattern hk hp hj, r k hk, (h.coefs hk).1, wsub_zero (eLift_lt ..), h.chunk hk 0 (ePattern_lt _) (by omega), wadd_wrap, column_add (ePattern_lt _)]
  --> ⊢ wrap (column c k (8 * v) + ↑(eLift c k (eIn c (k - 5))) + (-↑(eLift c k (eIn c (k - 5))) + chunk c k 0 (ePattern (4 * p + j)))) = wrap (column c k (8 * v) + chunk c k 0 (ePattern (4 * p + j)))
  exact congrArg _ (by ring)

theorem Rows.special (r : Rows c v r0 r1) (hk : k < 5) : eColumn r0 r1 k = wrap (column c k (8 * v)) := by
  simpa [eLift_def, hk] using r k (by rw [eWidth_def]; /-> ⊢ k < eLength c 0 + 5 -/ omega)

theorem Rows.pair (r : Rows c v r0 r1) (h : Ok c) (hk : k < 4) (hp : p < 2) (hj : j < 2) : ePair r0 r1 c p k j =
    wadd (wrap (column c k (8 * v + ePattern (4 * p + j)))) (wmul (eSpacing k) (wrap (column c k (8 * v + ePattern (4 * p + (j + 2)))))) := by
  have (r : ℕ) : eLanePart c k r = wrap (chunk c k 0 (ePattern r)) := by
    simpa [eLanePart_def, coefs, wrap_zero] using h.chunk (k := k) (by rw [eWidth_def]; omega) 0 (ePattern_lt r) (by omega) 0
  have s : eSpacing k < 2 ^ 33 := by grind only [eSpacing_def]
  rw [ePair_def, r.special (by omega)]
  --> ⊢ wadd (wmul (wrap (column c k (8 * v))) (1 + eSpacing k)) (eField c (16 + 2 * k + j + p % 2 * 8)) = …
  generalize e : 16 + 2 * k + j + p % 2 * 8 = t
  --> t : ℕ;  e : 16 + 2 * k + j + p % 2 * 8 = t  ⊢ wadd … (eField c t) = …
  have e : 16 ≤ t % 32 ∧ t % 32 / 2 % 4 = k ∧ t % 32 / 8 % 2 * 4 + t % 32 % 2 = 4 * p + j := by omega
  simp (disch := omega) only [eField_def, eHead_def, h.head, h.lt.not_ge, e, ↓reduceIte, this, wmul_cast, cast_wmul, wadd_wrap, column_add (ePattern_lt _)]
  --> ⊢ wrap (column c k (8 * v) * ↑(1 + eSpacing k) + (chunk c k 0 (ePattern (4 * p + j)) + ↑(eSpacing k) * chunk c k 0 (ePattern (4 * p + j + 2)))) = wrap (column c k (8 * v) + chunk c k 0 (ePattern (4 * p + j)) + ↑(eSpacing k) * (column c k (8 * v) + chunk c k 0 (ePattern (4 * p + (j + 2)))))
  exact congrArg _ (by simp only [Nat.add_assoc, Nat.cast_add, Nat.cast_one]; /-> ⊢ column c k (8 * v) * (1 + ↑(eSpacing k)) + (chunk c k 0 (ePattern (4 * p + j)) + ↑(eSpacing k) * …) = column c k (8 * v) + chunk c k 0 (ePattern (4 * p + j)) + ↑(eSpacing k) * (column c k (8 * v) + chunk c k 0 (ePattern (4 * p + (j + 2)))) -/ ring1)

noncomputable def special (c k b : ℕ) : ℕ :=
  ∑ t ∈ range (eSize c), (nb (state c b) (eCell c t) * eRadix c k t + if eCell c t ∈ state c b then 0 else eGap c k t)

theorem Ok.special (h : Ok c) (hk : k < 5) (b : ℕ) : wrap (column c k b) = wrap (special c k b) := by
  rw [h.column_eq (x := eDigits c k 0 (eSize c) 0) (g := fun i => eDigits c k (eCell c i) (eSize c) 0 - eGap c k i)]
  --> ⊢ wrap (↑(eDigits c k 0 (eSize c) 0) + ∑ i ∈ present c b, (↑(eDigits c k (eCell c i) (eSize c) 0) - ↑(eGap c k i))) = wrap ↑(Hull.special c k b)
  · have (i) (hi : i ∈ present c b) : eCell c i ≠ 0 := by have := (h.cell (mem_present.1 hi).1).2.1; /-> this : Box (eCell c i) -/ omega
    simp +contextual only [eDigits_eq, this, ↓reduceIte, sum_sub_distrib, Nat.cast_sum, Hull.special]
    --> ⊢ wrap (∑ x ∈ range (eSize c), ↑(eGap c k x) + (∑ x ∈ present c b, ∑ x_1 ∈ range (eSize c), ↑(eAdj (eCell c x) (eCell c x_1) * eRadix c k x_1) - ∑ x ∈ present c b, ↑(eGap c k x))) = wrap (∑ x ∈ range (eSize c), ↑(nb (state c b) (eCell c x) * eRadix c k x + if eCell c x ∈ state c b then 0 else eGap c k x))
    rw [sum_comm, sum_congr (f := fun i => (eGap c k i : ℤ)) (present.eq_1 c b) fun _ _ => rfl, sum_filter, ← sum_sub_distrib, ← sum_add_distrib]
    --> ⊢ wrap (∑ x ∈ range (eSize c), (↑(eGap c k x) + (∑ x_1 ∈ present c b, ↑(eAdj (eCell c x_1) (eCell c x) * eRadix c k x) - if x < eFree c → x ∈ bits b then ↑(eGap c k x) else 0))) = …
    refine congrArg _ (sum_congr rfl fun t ht => ?_)
    --> t : ℕ;  ht : t ∈ range (eSize c)
    --> ⊢ ↑(eGap c k t) + (∑ x ∈ present c b, ↑(eAdj (eCell c x) (eCell c t) * eRadix c k t) - if t < eFree c → t ∈ bits b then ↑(eGap c k t) else 0) = ↑(nb (state c b) (eCell c t) * eRadix c k t + if eCell c t ∈ state c b then 0 else eGap c k t)
    simp only [h.cell_mem (mem_range.1 ht)]
    --> ⊢ … = ↑(… + if t < eFree c → t ∈ bits b then 0 else eGap c k t)
    rw [nb, state, sum_image h.injOn, sum_mul]
    --> ⊢ … = ↑(∑ i ∈ present c b, eAdj (eCell c i) (eCell c t) * eRadix c k t + …)
    split_ifs <;> push_cast <;> ring
  --> ⊢ eConst c k (eIn c (k - 5)) = wrap ↑(eDigits c k 0 (eSize c) 0)
  · simp only [eConst_def, hk, if_true, wrap_cast (h.digits_lt ..)]
  --> ⊢ ∀ i < eSize c, eCoef c k (eIn c (k - 5)) i = wrap (↑(eDigits c k (eCell c i) (eSize c) 0) - ↑(eGap c k i))
  · intro i _
    --> i : ℕ;  a✝ : i < eSize c
    simp only [eCoef_def, hk, if_true, ← wsub_wrap, wrap_cast (h.digits_lt ..), wrap_cast ((radix_le c k i).2.trans_lt (by omega))]

noncomputable def digit (c b t : ℕ) : ℕ := if t < eFree c then nb (state c b) (eCell c t) + (if eCell c t ∈ state c b then 0 else 8) else 0

theorem digit_lt (c b t : ℕ) : digit c b t < 16 := by grind only [digit, nb_le]

theorem rate_digit (c b t : ℕ) : eRate (digit c b t) = if t < eFree c then pull c b t else 0 := by grind only [digit, nb_le, eRate_def, pull]

theorem pull_le (c b t : ℕ) : pull c b t ≤ 4 := by grind only [pull, nb_le]

theorem Ok.special_digits (h : Ok c) (hk : k < 3) (b : ℕ) : Hull.special c k b = ∑ t ∈ range 8, 256 ^ t * digit c b (8 * k + t) := by
  have := h.size
  --> this : eFree c ≤ eSize c ∧ eSize c < 30 ∧ eFree c < 20 ∧ eScale c < 2 ^ 22 ∧ eUnit c < 2 ^ 22
  rw [Hull.special, ← sum_guard (b := 4 * 8) (by omega)]
  --> ⊢ (∑ i ∈ range (4 * 8), if i < eSize c then nb (state c b) (eCell c i) * eRadix c k i + if eCell c i ∈ state c b then 0 else eGap c k i else 0) = …
  refine (sum_congr rfl fun t _ => ?_).trans ((sum_div_mod 8 4 fun q t => if q = k then 256 ^ t * digit c b (8 * q + t) else 0).trans (by simp [hk.trans]))
  --> t : ℕ;  x✝ : t ∈ range (4 * 8)
  --> ⊢ (if t < eSize c then nb (state c b) (eCell c t) * eRadix c k t + if eCell c t ∈ state c b then 0 else eGap c k t else 0) = if t / 8 = k then 256 ^ (t % 8) * digit c b (8 * (t / 8) + t % 8) else 0
  have := h.cell_mem (i := t) (b := b)
  --> this : t < eSize c → (eCell c t ∈ state c b ↔ t < eFree c → t ∈ bits b)
  simp only [Nat.div_add_mod, digit, eGap_def, hk, if_true, eRadix_def, hk.ne, if_false, eTwo_eq, pow_mul', Nat.reducePow]
  --> ⊢ (if t < eSize c then (nb (state c b) (eCell c t) * if t < eFree c then if t / 8 = k then 256 ^ (t % 8) else 0 else 0) + if eCell c t ∈ state c b then 0 else 8 * if t < eFree c then if t / 8 = k then 256 ^ (t % 8) else 0 else 0 else 0) = if t / 8 = k then 256 ^ (t % 8) * if t < eFree c then nb (state c b) (eCell c t) + if eCell c t ∈ state c b then 0 else 8 else 0 else 0
  split_ifs <;> grind only

theorem Ok.sum_state (h : Ok c) (g : ℕ → ℕ) : ∑ p ∈ state c b, g p = ∑ t ∈ range (eSize c), if eCell c t ∈ state c b then g (eCell c t) else 0 := by
  conv_lhs => rw [state, sum_image h.injOn, present, sum_filter]
  --> ⊢ (∑ a ∈ range (eSize c), if a < eFree c → a ∈ bits b then g (eCell c a) else 0) = …
  exact sum_congr rfl fun t ht => by simp only [h.cell_mem (mem_range.1 ht)]

theorem Ok.special_leave (h : Ok c) (b : ℕ) : Hull.special c 3 b + ∑ t ∈ range 19, eRate (digit c b t) + leave (state c b) = eSize c * 5 := by
  have size := h.size
  --> size : eFree c ≤ eSize c ∧ eSize c < 30 ∧ eFree c < 20 ∧ eScale c < 2 ^ 22 ∧ eUnit c < 2 ^ 22
  simp only [rate_digit]
  --> ⊢ (Hull.special c 3 b + ∑ x ∈ range 19, if x < eFree c then pull c b x else 0) + leave (state c b) = eSize c * 5
  rw [sum_guard (by omega), ← sum_guard size.1, leave, h.sum_state, Hull.special, ← sum_add_distrib, ← sum_add_distrib, sum_const_nat fun t ht => ?_, card_range]
  --> t : ℕ;  ht : t ∈ range (eSize c)
  --> ⊢ (((nb (state c b) (eCell c t) * eRadix c 3 t + if eCell c t ∈ state c b then 0 else eGap c 3 t) + if t < eFree c then pull c b t else 0) + if eCell c t ∈ state c b then 5 - nb (state c b) (eCell c t) else 0) = 5
  have := h.cell_mem (b := b) (mem_range.1 ht)
  --> this : eCell c t ∈ state c b ↔ t < eFree c → t ∈ bits b
  have := nb_le (state c b) (eCell c t)
  --> this : nb (state c b) (eCell c t) ≤ 4
  simp only [eGap_def, eRadix_def, pull, lt_irrefl, ↓reduceIte]
  --> ⊢ ((((nb (state c b) (eCell c t) * if t < eFree c then if t / 8 = 3 then eTwo (t % 8 * 8) else 0 else 1) + if eCell c t ∈ state c b then 0 else 1) + if t < eFree c then if eCell c t ∈ state c b then nb (state c b) (eCell c t) else 4 else 0) + …) = 5
  split_ifs <;> grind only

theorem Ok.special_card (h : Ok c) (b : ℕ) : Hull.special c 4 b + #(state c b) = eSize c * 1 := by
  have size := h.size
  --> size : eFree c ≤ eSize c ∧ eSize c < 30 ∧ eFree c < 20 ∧ eScale c < 2 ^ 22 ∧ eUnit c < 2 ^ 22
  rw [card_eq_sum_ones, h.sum_state, Hull.special, ← sum_add_distrib, sum_const_nat fun t ht => ?_, card_range]
  --> t : ℕ;  ht : t ∈ range (eSize c)
  --> ⊢ ((nb (state c b) (eCell c t) * eRadix c 4 t + if eCell c t ∈ state c b then 0 else eGap c 4 t) + if eCell c t ∈ state c b then 1 else 0) = 1
  simp only [eGap_def, eRadix_def, Nat.reduceLT, Nat.reduceEqDiff, ↓reduceIte]
  --> ⊢ (((nb (state c b) (eCell c t) * if t < eFree c then if t / 8 = 4 then eTwo (t % 8 * 8) else 0 else 0) + if eCell c t ∈ state c b then 0 else 1) + …) = 1
  split_ifs <;> omega

theorem Ok.digit_far (h : Ok c) (hr : r < 2 ^ 3) (ht : 11 ≤ t) : digit c (8 * v + r) t = digit c (8 * v) t := by
  have (i) (hi : 3 ≤ i) : i ∈ bits (2 ^ 3 * v + r) ↔ i ∈ bits (2 ^ 3 * v + 0) := by
    simp only [mem_bits, Nat.testBit_two_pow_mul_add v hr, Nat.testBit_two_pow_mul_add v (Nat.two_pow_pos 3), hi.not_gt, if_false]
  simp only [Nat.reducePow, add_zero] at this
  --> this : ∀ (i : ℕ), 3 ≤ i → (i ∈ bits (8 * v + r) ↔ i ∈ bits (8 * v))
  refine ite_congr rfl (fun lt => ?_) fun _ => rfl
  --> lt : t < eFree c
  --> ⊢ (nb (state c (8 * v + r)) (eCell c t) + if eCell c t ∈ state c (8 * v + r) then 0 else 8) = nb (state c (8 * v)) (eCell c t) + if eCell c t ∈ state c (8 * v) then 0 else 8
  have size := lt.trans_le h.size.1
  --> size : t < eSize c
  simp only [h.cell_mem size, this t (by omega), add_left_inj]
  --> ⊢ nb (state c (8 * v + r)) (eCell c t) = nb (state c (8 * v)) (eCell c t)
  rw [nb, nb, h.sum_state, h.sum_state]
  --> ⊢ (∑ t_1 ∈ range (eSize c), if eCell c t_1 ∈ state c (8 * v + r) then eAdj (eCell c t_1) (eCell c t) else 0) = ∑ t_1 ∈ range (eSize c), if eCell c t_1 ∈ state c (8 * v) then eAdj (eCell c t_1) (eCell c t) else 0
  refine sum_congr rfl fun i hi => ?_
  --> i : ℕ;  hi : i ∈ range (eSize c)
  --> ⊢ (if eCell c i ∈ state c (8 * v + r) then eAdj (eCell c i) (eCell c t) else 0) = if eCell c i ∈ state c (8 * v) then eAdj (eCell c i) (eCell c t) else 0
  rcases lt_or_ge i 3 with e | e
  --> e : i < 3
  · simp [(h.cell size).2.2 ht lt i e]
  --> e : 3 ≤ i
  · simp only [h.cell_mem (mem_range.1 hi), this i e]

end CP.Hull

end

section -- Gen.Lower.Engine_Finish


/-! The flips within a class, four lanes at a time. -/

namespace CP.Hull
open Finset Numerics

variable {a0 a1 a2 a3 b c j k mode old p r0 r1 t v w : ℕ}

def lane (x j : ℕ) : ℕ := x / 65536 ^ j % 65536

theorem lane_lt (x j : ℕ) : lane x j < 65536 := Nat.mod_lt _ (by omega)

theorem lane_eq (x : ℕ) : x / 1 % 65536 = lane x 0 ∧ x / 65536 % 65536 = lane x 1 ∧ x / 4294967296 % 65536 = lane x 2 ∧ x / 281474976710656 % 65536 = lane x 3 := by
  simp only [lane, Nat.reducePow, and_self]

theorem lane_pack (y : ℕ → ℕ) (h : ∀ j, y j < 65536) (e : w = y 0 + 65536 * y 1 + 4294967296 * (y 2 + 65536 * y 3)) (hj : j < 4) : lane w j = y j := by
  have := And.intro (And.intro (h 0) (h 1)) (And.intro (h 2) (h 3))
  --> this : (y 0 < 65536 ∧ y 1 < 65536) ∧ y 2 < 65536 ∧ y 3 < 65536
  interval_cases j <;> simp only [lane, Nat.reducePow] <;> omega

theorem eHalves_eq (h : w < 2 ^ 64) : eHalves (w / 65536) = lane w 1 + 4294967296 * lane w 3 := by
  simp (disch := omega) only [eHalves_def, wsub_of_le, wadd_of_lt, lane]
  --> ⊢ (w / 65536 - w / 65536 % 1) % 65536 + (w / 65536 - w / 65536 % 4294967296) % 281474976710656 = w / 65536 ^ 1 % 65536 + 4294967296 * (w / 65536 ^ 3 % 65536)
  omega

theorem wrap_pair {x : ℤ} (h0 : a0 < 2 ^ 32) (h1 : a1 < 2 ^ 32) (e : x = a0 + 4294967296 * a1) : wrap x % 4294967296 = a0 ∧ wrap x / 4294967296 = a1 := by
  rw [wrap_eq (n := a0 + 4294967296 * a1) (by omega) (by omega)]
  --> ⊢ (a0 + 4294967296 * a1) % 4294967296 = a0 ∧ (a0 + 4294967296 * a1) / 4294967296 = a1
  omega

noncomputable def result (c mode old : ℕ) (flow z : ℕ → ℕ) : ℕ := eResult c mode old (flow 0) (z 0) (flow 1) (z 1) (flow 2) (z 2) (flow 3) (z 3)

def flipped (x : ℕ → ℕ) (j t : ℕ) : ℕ := if t < 3 then lane (x 0) (j ^^^ t) else lane (x t) j

theorem eFinish_eq (a x W Z : ℕ → ℕ) (ρ : ℕ → ℕ → ℕ) (n : ℕ) (hn : n < 30) (hx : ∀ t, x t < 2 ^ 64) (hρ : ∀ j t, ρ j t ≤ 4)
    (far : ∀ t < 8, eRates (eColumn r0 r1 ((t + 11) / 8) / 256 ^ ((t + 11) % 8) % 256) = ρ 0 (t + 11)) (same : ∀ j t, 11 ≤ t → ρ (j + 1) t = ρ 0 t)
    (near : ∀ j < 2, ∀ t < 11, eRates (ePair r0 r1 c p (t / 8) j / 256 ^ (t % 8) % 256) = ρ j t + 4294967296 * ρ (j + 2) t)
    (rest : ∀ j < 2, ePair r0 r1 c p 3 j = W j + 4294967296 * W (j + 2)) (total : eField c 7 = 21474836485 * n)
    (sum : ∀ j, W j + ∑ t ∈ range 19, ρ j t + Z j = n * 5) :
    eFinish (a 0) (a 1) (a 2) (a 3) r0 r1 c p mode old (x 0) (x 3) (x 4) (x 5) (x 6) (x 7) (x 8) (x 9) (x 10) (x 11) (x 12) (x 13) (x 14) (x 15) (x 16) (x 17) (x 18) =
      result c mode old (fun j => wadd (a j) (wmul (eField c 9) (∑ t ∈ range 19, flipped x j t * ρ j t))) Z := by
  have m1 (t : ℕ) : wmul (x t) (ρ 0 t) = wrap ((lane (x t) 0 + 2 ^ 16 * lane (x t) 1 + 2 ^ 32 * lane (x t) 2 + 2 ^ 48 * lane (x t) 3 : ℕ) * ρ 0 t) := by
    rw [wmul_nat (hx t) (by grind only)]
    --> ⊢ wrap (↑(x t) * ↑(ρ 0 t)) = …
    congr 3
    --> ⊢ x t = lane (x t) 0 + 2 ^ 16 * lane (x t) 1 + 2 ^ 32 * lane (x t) 2 + 2 ^ 48 * lane (x t) 3
    have := hx t
    --> this : x t < 2 ^ 64
    simp only [lane]
    --> ⊢ x t = x t / 65536 ^ 0 % 65536 + 2 ^ 16 * (x t / 65536 ^ 1 % 65536) + 2 ^ 32 * (x t / 65536 ^ 2 % 65536) + 2 ^ 48 * (x t / 65536 ^ 3 % 65536)
    omega
  have m2 (t : ℕ) : wmul (eHalves (x t / 65536)) (ρ 0 t) = wrap ((lane (x t) 1 + 4294967296 * lane (x t) 3 : ℕ) * ρ 0 t) := by
    rw [eHalves_eq (hx t), wmul_nat] <;> linarith only [lane_lt (x t) 1, lane_lt (x t) 3, hρ 0 t]
  have m3 (w i j k t : ℕ) := wmul_nat (p := lane w i) (q := ρ j t + 4294967296 * ρ k t) ((lane_lt ..).trans (by norm_num)) (by linarith only [hρ j t, hρ k t])
  --> m3 : ∀ (w i j k t : ℕ), wmul (lane w i) (ρ j t + 4294967296 * ρ k t) = wrap (↑(lane w i) * ↑(ρ j t + 4294967296 * ρ k t))
  have m4 (y : ℤ) : wadd 0 (wrap y) = wrap y := by rw [← wrap_zero, wadd_wrap, zero_add]
  have lt (σ : ℕ → ℕ) (h : ∀ t, σ t ≤ 65536 * 4) : ∑ t ∈ range 19, σ t < 2 ^ 32 := (sum_range_le _ le_rfl h).trans_lt (by simp)
  have le (i j t : ℕ) : flipped x i t * ρ j t ≤ 65536 * 4 := Nat.mul_le_mul (by unfold flipped; split_ifs <;> exact (lane_lt ..).le) (hρ ..)
  have own (j : ℕ) := lt _ (le j j)
  --> own : ∀ (j : ℕ), ∑ t ∈ range 19, flipped x j t * ρ j t < 2 ^ 32
  have other (i j : ℕ) := lt _ fun t => le (if t < 11 then i else j) j t
  --> other : ∀ (i j : ℕ), ∑ t ∈ range 19, flipped x (if t < 11 then i else j) t * ρ j t < 2 ^ 32
  have z (j s r y : ℕ) (hs : s = ∑ t ∈ range 8, ρ 0 (t + 11)) (hr : r = ∑ t ∈ range 11, (ρ j t + 4294967296 * ρ (j + 2) t))
      (e : wadd (W j + 4294967296 * W (j + 2)) (wmul s 4294967297) + r < 2 ^ 64 → y = wadd (W j + 4294967296 * W (j + 2)) (wmul s 4294967297) + r) :
      wsub (21474836485 * n) y % 4294967296 = Z j ∧ wsub (21474836485 * n) y / 4294967296 = Z (j + 2) := by
    have (j : ℕ) : W j + (∑ t ∈ range 11, ρ j t + s) + Z j = n * 5 := by
      rw [← sum j, sum_range_add _ 11 8, hs]
      --> ⊢ W j + (∑ t ∈ range 11, ρ j t + ∑ t ∈ range 8, ρ 0 (t + 11)) + Z j = W j + (∑ x ∈ range 11, ρ j x + ∑ x ∈ range 8, ρ j (11 + x)) + Z j
      cases j <;> simp only [add_comm 11, same, Nat.le_add_left]
    have := And.intro (this j) (this (j + 2))
    --> this : … ∧ W (j + 2) + (∑ t ∈ range 11, ρ (j + 2) t + s) + Z (j + 2) = n * 5
    rw [sum_add_distrib, ← mul_sum] at hr
    --> hr : r = ∑ x ∈ range 11, ρ j x + 4294967296 * ∑ i ∈ range 11, ρ (j + 2) i
    clear * - this hr e hn
    rw [wmul_nat (by omega) (by omega), wrap_eq (n := s * 4294967297) (by omega) (by omega), wadd_of_lt (by omega)] at e
    --> e : W j + 4294967296 * W (j + 2) + s * 4294967297 + r < 2 ^ 64 → y = W j + 4294967296 * W (j + 2) + s * 4294967297 + r
    rw [e (by lia), wsub_of_le (by lia) (by omega), Nat.sub_eq_of_eq_add (c := Z j + 4294967296 * Z (j + 2))] <;> lia
  simp only [Nat.forall_lt_succ_right, Nat.reduceAdd, Nat.reduceDiv, Nat.reduceMod, Nat.reducePow, Nat.not_lt_zero, false_imp_iff, implies_true, true_and] at far near rest
  --> rest : ePair r0 r1 c p 3 0 = W 0 + 4294967296 * W 2 ∧ ePair r0 r1 c p 3 1 = W 1 + 4294967296 * W 3
  rw [eFinish_def, result]
  simp only [far, near, rest, total, lane_eq, m1, m2, m3, m4, wadd_wrap, wmul_cast _ (show 65536 < _ by norm_num), wsub_wrap]
  clear far near rest m1 m2 m3
  have s_eq := Eq.refl (∑ t ∈ range 8, ρ 0 (t + 11))
  --> s_eq : ∑ t ∈ range 8, ρ 0 (t + 11) = ∑ t ∈ range 8, ρ 0 (t + 11)  ⊢ (long)
  conv_lhs at s_eq => simp only [sum_range_succ, sum_range_zero, Nat.reduceAdd]
  --> s_eq : 0 + ρ 0 11 + ρ 0 12 + ρ 0 13 + ρ 0 14 + ρ 0 15 + ρ 0 16 + ρ 0 17 + ρ 0 18 = ∑ t ∈ range 8, ρ 0 (t + 11)
  --> ⊢ (long)
  have add (y : ℤ) (t : ℕ) := wadd_cast y (n := ρ 0 t + 4294967296 * ρ 2 t) (by linarith only [hρ 0 t, hρ 2 t])
  --> add : ∀ (y : ℤ) (t : ℕ), wadd (wrap y) (ρ 0 t + 4294967296 * ρ 2 t) = wrap (y + ↑(ρ 0 t + 4294967296 * ρ 2 t))
  --> ⊢ (long)
  rw [(wrap_pair (own 0) (other 0 2) _).1, (wrap_pair (own 1) (other 1 3) _).1, (wrap_pair (other 2 0) (own 2) _).2, (wrap_pair (other 3 1) (own 3) _).2,
    (z 0 _ _ _ s_eq rfl ?even).1, (z 1 _ _ _ s_eq rfl ?odd).1, (z 0 _ _ _ s_eq rfl ?even).2, (z 1 _ _ _ s_eq rfl ?odd).2]
  case even =>
    intro h
    --> h : wadd (W 0 + 4294967296 * W (0 + 2)) (wmul (0 + ρ 0 11 + ρ 0 12 + ρ 0 13 + ρ 0 14 + ρ 0 15 + ρ 0 16 + ρ 0 17 + ρ 0 18) 4294967297) + ∑ t ∈ range 11, (ρ 0 t + 4294967296 * ρ (0 + 2) t) < 2 ^ 64
    --> ⊢ (long)
    conv_lhs => rw [← wrap_cast (wadd_lt (W 0 + _) _)]
    simp only [add]
    exact wrap_eq (by simp only [sum_range_succ, sum_range_zero]; push_cast; ring) h
  case odd => exact fun _ => by simp only [sum_range_succ, sum_range_zero]; /-> x✝ : wadd (W 1 + 4294967296 * W (1 + 2)) (wmul (0 + ρ 0 11 + ρ 0 12 + ρ 0 13 + ρ 0 14 + ρ 0 15 + ρ 0 16 + ρ 0 17 + ρ 0 18) 4294967297) + ∑ t ∈ range 11, (ρ 1 t + 4294967296 * ρ (1 + 2) t) < 2 ^ 64  ⊢ (long) -/ ring
  all_goals
    simp only [sum_range_succ, sum_range_zero, flipped, Nat.reduceLT, Nat.reduceLeDiff, Nat.reduceXor, ↓reduceIte, same]
    simp only [Int.natCast_add, Int.natCast_mul]
    ring

theorem byte_sum (f : ℕ → ℕ) (h : ∀ t, f t < 256) : ∑ t ∈ range 8, 256 ^ t * f t < 2 ^ 64 ∧ ∀ t < 8, (∑ t ∈ range 8, 256 ^ t * f t) / 256 ^ t % 256 = f t := by
  have : ∀ t < 8, f t < 256 := fun t _ => h t
  simp only [Nat.forall_lt_succ_right, sum_range_succ, sum_range_zero, Nat.not_lt_zero, false_imp_iff, implies_true, true_and] at this ⊢
  --> this : ((((((f 0 < 256 ∧ f 1 < 256) ∧ f 2 < 256) ∧ f 3 < 256) ∧ f 4 < 256) ∧ f 5 < 256) ∧ f 6 < 256) ∧ f 7 < 256
  --> ⊢ (long)
  and_intros <;> omega

theorem eRates_eq (h0 : a0 < 16) (h1 : a1 < 16) : eRates (16 * a1 + a0) = eRate a0 + 4294967296 * eRate a1 := by
  rw [eRates_def, if_pos (by omega)]
  --> ⊢ eRate ((16 * a1 + a0) % 16) + 4294967296 * eRate ((16 * a1 + a0) / 16) = eRate a0 + 4294967296 * eRate a1
  simp only [mul_add_div h0]

theorem Rows.finish (r : Rows c v r0 r1) (h : Ok c) (hp : p < 2) (a x : ℕ → ℕ) (hx : ∀ t, x t < 2 ^ 64) :
    eFinish (a 0) (a 1) (a 2) (a 3) r0 r1 c p mode old (x 0) (x 3) (x 4) (x 5) (x 6) (x 7) (x 8) (x 9) (x 10) (x 11) (x 12) (x 13) (x 14) (x 15) (x 16) (x 17) (x 18) =
      result c mode old (fun j => wadd (a j) (wmul (eField c 9) (∑ t ∈ range 19, flipped x j t * eRate (digit c (8 * v + ePattern (4 * p + j)) t))))
        fun j => leave (state c (8 * v + ePattern (4 * p + j))) := by
  have one (k b : ℕ) := byte_sum (fun t => digit c b (8 * k + t)) fun t => (digit_lt ..).trans (by omega)
  --> one : ∀ (k b : ℕ), ∑ t ∈ range 8, 256 ^ t * digit c b (8 * k + t) < 2 ^ 64 ∧ ∀ t < 8, (∑ t ∈ range 8, 256 ^ t * digit c b (8 * k + t)) / 256 ^ t % 256 = digit c b (8 * k + t)
  refine eFinish_eq a x _ _ _ _ h.size.2.1 hx (fun j t => by grind only [rate_digit, pull_le]) (fun t ht => ?_) (fun j t ht => ?_) (fun j hj t ht => ?_)
    (fun j hj => ?_) (by simp only [h.field]) fun j => h.special_leave (8 * v + ePattern (4 * p + j))
  --> t : ℕ;  ht : t < 8
  --> ⊢ eRates (eColumn r0 r1 ((t + 11) / 8) / 256 ^ ((t + 11) % 8) % 256) = eRate (digit c (8 * v + ePattern (4 * p + 0)) (t + 11))
  · rw [r.special (by omega), h.special (by omega), h.special_digits (by omega), wrap_cast (one ..).1, (one ..).2 _ (by omega), Nat.div_add_mod,
      h.digit_far (ePattern_lt _) (by omega)]
    --> ⊢ eRates (digit c (8 * v) (t + 11)) = eRate (digit c (8 * v) (t + 11))
    simpa [eRate_def 0] using eRates_eq (a1 := 0) (digit_lt c (8 * v) (t + 11))
  --> j t : ℕ;  ht : 11 ≤ t
  --> ⊢ eRate (digit c (8 * v + ePattern (4 * p + (j + 1))) t) = eRate (digit c (8 * v + ePattern (4 * p + 0)) t)
  · simp only [h.digit_far (ePattern_lt _) ht]
  --> j : ℕ;  hj : j < 2;  t : ℕ;  ht : t < 11
  --> ⊢ eRates (ePair r0 r1 c p (t / 8) j / 256 ^ (t % 8) % 256) = … + 4294967296 * eRate (digit c (8 * v + ePattern (4 * p + (j + 2))) t)
  all_goals
    rw [r.pair h (by omega) hp hj, h.special (by omega), h.special (by omega), eSpacing_def]
    generalize 8 * v + ePattern (4 * p + j) = b, 8 * v + ePattern (4 * p + (j + 2)) = b'
  --> b b' : ℕ
  --> ⊢ eRates (wadd (wrap ↑(Hull.special c (t / 8) b)) (wmul (if t / 8 < 3 then 16 else 4294967296) (wrap ↑(Hull.special c (t / 8) b'))) / 256 ^ (t % 8) % 256) = eRate (digit c b t) + 4294967296 * eRate (digit c b' t)
  · have two := byte_sum (fun i => 16 * digit c b' (8 * (t / 8) + i) + digit c b (8 * (t / 8) + i)) fun i => by grind only [digit_lt]
    --> two : ∑ t_1 ∈ range 8, 256 ^ t_1 * (16 * digit c b' (8 * (t / 8) + t_1) + digit c b (8 * (t / 8) + t_1)) < 2 ^ 64 ∧ ∀ t_1 < 8, (∑ t_2 ∈ range 8, 256 ^ t_2 * (16 * digit c b' (8 * (t / 8) + t_2) + digit c b (8 * (t / 8) + t_2))) / 256 ^ t_1 % 256 = 16 * digit c b' (8 * (t / 8) + t_1) + digit c b (8 * (t / 8) + t_1)
    simp only [mul_add, sum_add_distrib, mul_left_comm _ 16, ← mul_sum] at two
    --> two : 16 * ∑ i ∈ range 8, 256 ^ i * digit c b' (8 * (t / 8) + i) + ∑ x ∈ range 8, 256 ^ x * digit c b (8 * (t / 8) + x) < 2 ^ 64 ∧ ∀ t_1 < 8, (16 * ∑ i ∈ range 8, 256 ^ i * digit c b' (8 * (t / 8) + i) + ∑ x ∈ range 8, 256 ^ x * digit c b (8 * (t / 8) + x)) / 256 ^ t_1 % 256 = …
    rw [if_pos (by omega), cast_wmul _ (by omega), wadd_wrap, h.special_digits (by omega), h.special_digits (by omega), wrap_eq (by omega) two.1,
      two.2 _ (by omega), Nat.div_add_mod, eRates_eq (digit_lt ..) (digit_lt ..)]
  --> b b' : ℕ
  --> ⊢ wadd (wrap ↑(Hull.special c 3 b)) (wmul (if 3 < 3 then 16 else 4294967296) (wrap ↑(Hull.special c 3 b'))) = Hull.special c 3 b + 4294967296 * Hull.special c 3 b'
  · have := And.intro h.size.2.1 (And.intro (h.special_leave b) (h.special_leave b'))
    --> this : eSize c < 30 ∧ Hull.special c 3 b + ∑ t ∈ range 19, eRate (digit c b t) + leave (state c b) = eSize c * 5 ∧ Hull.special c 3 b' + ∑ t ∈ range 19, eRate (digit c b' t) + leave (state c b') = eSize c * 5
    rw [if_neg (by omega), cast_wmul _ (by omega), wadd_wrap]
    --> ⊢ wrap (↑(Hull.special c 3 b) + ↑4294967296 * ↑(Hull.special c 3 b')) = …
    exact wrap_eq (by omega) (by omega)

end CP.Hull

end

section -- Gen.Lower.Engine_Kernel


/-! `eBalance` computes the net inflow. -/

namespace CP.Hull
open Finset Numerics

variable {b c e j k mode n odd old p r r0 r1 s t v w lanes : ℕ}

theorem eQuarter_lt (x j : ℕ) : eQuarter x j < 65536 := by grind only [eQuarter_def, wmul_lt]

theorem eQuarter_eq (h : w < 2 ^ 64) (j : ℕ) : eQuarter w j = lane w (j % 4) := by
  simp only [eQuarter_def, eT_def, Nat.le_add_right, ↓reduceIte, Nat.add_sub_cancel_left, eTwo_eq, lane]
  --> ⊢ wmul (2 ^ (48 - j % 4 * 16)) w / 281474976710656 = w / 65536 ^ (j % 4) % 65536
  have := j.mod_lt four_pos
  --> this : j % 4 < 4
  interval_cases j % 4 <;> rw [wmul_eq (by decide) h] <;> omega

theorem eUnpack_lt (x e u : ℕ) : eUnpack x e u < 2 ^ 32 := by grind only [eUnpack_def, eTop_def, wmul_lt]

/-- The table that has the words of a class with base `b`. -/
noncomputable def home (b odd u : ℕ) : ℕ :=
  if odd = 0 then if b < eEndEven then eXEven u else min (eGuess u) 18446744073709551615
  else if b < eEndOdd then eXOdd u else min (eGuess (wadd eOdd u)) 18446744073709551615

theorem home_lt (b odd u : ℕ) : home b odd u < 2 ^ 64 := by
  have (x : ℕ) : min x 18446744073709551615 < 2 ^ 64 := by omega
  rw [home]
  --> ⊢ (if odd = 0 then if b < eEndEven then eXEven u else min (eGuess u) 18446744073709551615 else if b < eEndOdd then eXOdd u else min (eGuess (wadd eOdd u)) 18446744073709551615) < 2 ^ 64
  split_ifs <;> [have h := eXEven_def u; apply this; have h := eXOdd_def u; apply this] <;> lets h <;> exact h.trans_lt (this _)

theorem eWord_eq : eWord odd w = home w odd w := by rw [eWord_def, eGetEven_def, eGetOdd_def, home]

theorem eWord_lt (odd u : ℕ) : eWord odd u < 2 ^ 64 := eWord_eq.trans_lt (home_lt ..)

theorem eUnpack_narrow (h : ¬w < eNarrow) : eUnpack (eWord odd v) e w = lane (eWord odd v) (e / 268435456 % 4) := by
  rw [eUnpack_def, eTop_def, if_neg h, if_neg h, add_comm, ← eQuarter_def, eQuarter_eq (eWord_lt ..)]
  --> ⊢ lane (eWord odd v) (e % 4294967296 / 268435456 % 4) = lane (eWord odd v) (e / 268435456 % 4)
  exact congrArg _ (by omega)

theorem stored_lt (c b : ℕ) : stored c b < 2 ^ 32 := by
  rw [stored, eStored_def]
  --> ⊢ (have e := eBase c + eOffset c b; eUnpack (eWord (#(state c b) % 2) (e % 268435456)) e (e % 268435456)) < 2 ^ 32
  apply eUnpack_lt

theorem Ok.stored_narrow (h : Ok c) (hb : b < 2 ^ eFree c) (narrow : ¬eBase c < eNarrow) :
    stored c b = lane (eWord (#(state c b) % 2) (eBase c + b / 8)) (b / 2 % 4) := by
  have := h.base
  --> this : 32768 ≤ eBase c ∧ eBase c + 2 ^ eHigh c ≤ eWords ∧ (eBase c < eNarrow → eBase c + 2 ^ eHigh c ≤ eWide) ∧ eNarrow = 2 * eWide ∧ eNarrow ≤ eWords ∧ eWords ≤ 2 ^ 28
  have := (h.address hb).1
  --> this : b / 8 < 2 ^ eHigh c
  simp only [stored, eStored_def, eOffset_def, narrow, if_false]
  --> ⊢ eUnpack (eWord (#(state c b) % 2) ((eBase c + (b / 8 + 536870912 * (b / 4 % 2) + b / 2 % 2 * 268435456)) % 268435456)) (eBase c + (b / 8 + 536870912 * (b / 4 % 2) + b / 2 % 2 * 268435456)) ((eBase c + (b / 8 + 536870912 * (b / 4 % 2) + b / 2 % 2 * 268435456)) % 268435456) = …
  rw [eUnpack_narrow (by omega)]
  --> ⊢ lane … (… / 268435456 % 4) = …
  exact congr(lane (eWord _ $(by omega)) $(by omega))

noncomputable def step (odd e w j a : ℕ) : ℕ :=
  if 144115188075855872 ≤ e then a else if e % 4294967296 < eWords then wadd a (wmul (e / 4294967296) (lane (eWord odd (e % 4294967296)) j))
  else if eWords ≤ eAddress w then a else wadd a (wmul (w / 4294967296) (eUnpack (eWord odd (eAddress w)) w (eAddress w)))

noncomputable def loop (odd n : ℕ) (a : ℕ → ℕ) := (if odd = 0 then eLinksEven else eLinksOdd) n (a 0) (a 1) (a 2) (a 3)

theorem loop_succ (lt : n + 5 < 1024) (a : ℕ → ℕ) : loop odd (n + 5) a r0 r1 lanes s old = loop odd (n + 4) (fun j => step odd (eColumn r0 r1 (n + 5))
    (wadd (eColumn r0 r1 (n + 5)) (eT (min (wadd lanes ((n + 5) * 8)) eLimit + j))) j (a j)) r0 r1 lanes s old := by
  have : ¬n + 5 < 5 ∧ ¬1024 ≤ n + 5 ∧ n + 5 - 1 = n + 4 := by omega
  rw [eColumn_def, Nat.mod_eq_of_lt lt]
  --> ⊢ … = loop odd (n + 4) (fun j => step odd (wadd (eT (min r0 eLimit + (n + 5))) (eT (min r1 eLimit + (n + 5)))) (wadd (wadd (eT (min r0 eLimit + (n + 5))) (eT (min r1 eLimit + (n + 5)))) …) j (a j)) r0 r1 lanes s old
  by_cases h : odd = 0 <;> simp only [loop, step, eWord_def, h, ↓reduceIte, ← eTermEven_def, ← eTermOdd_def] <;> [rw [eLinksEven_def]; rw [eLinksOdd_def]] <;>
    simp only [this, or_self, ↓reduceIte, lane_eq] <;> split_ifs <;> rfl

def Sane (w : ℕ) : Prop :=
  w < 2 ^ 63 ∧ (w < 2 ^ 57 → w % 2 ^ 32 < 2 ^ 30 ∧ w % 2 ^ 28 < eWords ∧ (w % 2 ^ 28 < eNarrow → w / 2 ^ 28 % 2 = 0))

theorem Ok.sane (h : Ok c) (hk : k < eLength c 0) (b : ℕ) :
    Sane (wrap (column c (k + 5) b)) ∧ ∀ odd, term odd (wrap (column c (k + 5) b)) ≤ eTest6 0 c k * 4 * 2 ^ 32 := by
  have l := (h.link hk).1
  --> l : Link c (eIn c k)
  obtain ⟨lt, ex⟩ := l.column rfl b
  --> lt : wrap (column c (k + 5) b) < 2 ^ 63
  --> ex : wrap (column c (k + 5) b) < 2 ^ 57 → ∃ a < 2 ^ eFree (eFrom (eIn c k)), Takes (eIn c k) a b ∧ wrap (column c (k + 5) b) = eBase (eFrom (eIn c k)) + eOffset (eFrom (eIn c k)) a + 2 ^ 32 * (eFactor (eIn c k) * speed (state (eFrom (eIn c k)) a) (eSite (eIn c k)))
  generalize wrap _ = w at lt ex
  --> w : ℕ;  lt : w < 2 ^ 63
  --> ex : w < 2 ^ 57 → ∃ a < 2 ^ eFree (eFrom (eIn c k)), Takes (eIn c k) a b ∧ w = …
  --> ⊢ Sane w ∧ ∀ (odd : ℕ), term odd w ≤ eTest6 0 c k * 4 * 2 ^ 32
  by_cases small : w < 2 ^ 57
  swap
  --> small : ¬w < 2 ^ 57
  · simp only [Sane, term, small, lt, false_imp_iff, if_false, zero_le, implies_true, and_self]
  --> small : w < 2 ^ 57
  obtain ⟨a, ha, -, e⟩ := ex small
  --> a : ℕ;  ha : a < 2 ^ eFree (eFrom (eIn c k))
  --> e : w = eBase (eFrom (eIn c k)) + eOffset (eFrom (eIn c k)) a + 2 ^ 32 * (eFactor (eIn c k) * speed (state (eFrom (eIn c k)) a) (eSite (eIn c k)))
  have := (l.src.address ha).2
  --> this : have e := eBase (eFrom (eIn c k)) + eOffset (eFrom (eIn c k)) a; e < 2 ^ 30 ∧ e % 2 ^ 28 < eWords ∧ (e % 2 ^ 28 < eNarrow → e / 2 ^ 28 % 2 = 0)
  dsimp only at this
  --> this : … < 2 ^ 30 ∧ (eBase (eFrom (eIn c k)) + eOffset (eFrom (eIn c k)) a) % 2 ^ 28 < eWords ∧ ((eBase (eFrom (eIn c k)) + eOffset (eFrom (eIn c k)) a) % 2 ^ 28 < eNarrow → (eBase (eFrom (eIn c k)) + eOffset (eFrom (eIn c k)) a) / 2 ^ 28 % 2 = 0)
  refine ⟨⟨lt, fun _ => by omega⟩, fun odd => ?_⟩
  --> odd : ℕ
  rw [term, if_pos small, eTest6_def]
  --> ⊢ w / 4294967296 * eUnpack (eWord odd (w % 268435456)) w (w % 268435456) ≤ eFactor (eIn c k) * 4 * 2 ^ 32
  exact Nat.mul_le_mul (le_trans (by omega) (Nat.mul_le_mul_left _ (speed_le (state (eFrom (eIn c k)) a) (eSite (eIn c k))))) (eUnpack_lt ..).le

theorem step_eq (h : Ok c) (s : Sane w) (a : ℤ) (skip : 2 ^ 57 ≤ e → 2 ^ 57 ≤ w) (hj : j < 4)
    (aligned : e < 2 ^ 57 → e % 2 ^ 32 < 2 ^ 28 → w = e + 2 ^ 28 * j ∧ eNarrow ≤ e % 2 ^ 32) : step odd e w j (wrap a) = wrap (a + term odd w) := by
  have base := h.base.2.2.2.2.2
  --> base : eWords ≤ 2 ^ 28
  have mul (y) (hy : y < 2 ^ 32) : wadd (wrap a) (wmul (w / 4294967296) y) = wrap (a + (w / 4294967296 * y : ℕ)) := by
    rw [wmul_nat (by have := s.1; omega) (by omega), wadd_wrap, Nat.cast_mul]
  have : eAddress w = w % 268435456 + 2 ^ 57 * (w / 2 ^ 57) := by
    have := s.1
    --> this : w < 2 ^ 63
    clear * - this
    simp (disch := omega) only [eAddress_def, wsub_of_le, wadd_of_lt]
    --> ⊢ (w - w % 1) % 268435456 + (w - w % 144115188075855872) = w % 268435456 + 2 ^ 57 * (w / 2 ^ 57)
    omega
  rw [step, term, mul _ (eUnpack_lt ..)]
  --> ⊢ (if 144115188075855872 ≤ e then wrap a else if e % 4294967296 < eWords then wadd (wrap a) (wmul (e / 4294967296) (lane (eWord odd (e % 4294967296)) j)) else if eWords ≤ eAddress w then wrap a else wrap (a + ↑(w / 4294967296 * eUnpack (eWord odd (eAddress w)) w (eAddress w)))) = wrap (a + ↑(if w < 2 ^ 57 then w / 4294967296 * eUnpack (eWord odd (w % 268435456)) w (w % 268435456) else 0))
  split_ifs with h1 h2 h3 h2 h4 h2 h2
  --> h1 : 144115188075855872 ≤ e;  h2 : w < 2 ^ 57
  --> ⊢ wrap a = wrap (a + ↑(w / 4294967296 * eUnpack (eWord odd (w % 268435456)) w (w % 268435456)))
  · omega
  --> h1 : 144115188075855872 ≤ e;  h2 : ¬w < 2 ^ 57  ⊢ wrap a = wrap (a + ↑0)
  · simp
  --> h1 : ¬144115188075855872 ≤ e;  h3 : e % 4294967296 < eWords;  h2 : w < 2 ^ 57
  --> ⊢ … = wrap (a + ↑(w / 4294967296 * …))
  · obtain ⟨eq, le⟩ := aligned (by omega) (by omega)
    --> eq : w = e + 2 ^ 28 * j;  le : eNarrow ≤ e % 2 ^ 32
    have : e / 4294967296 = w / 4294967296 ∧ w / 268435456 % 4 = j ∧ w % 268435456 = e % 4294967296 := by clear * - eq h3 base hj; omega
    rw [this.1, mul _ ((lane_lt ..).trans (by norm_num)), this.2.2, eUnpack_narrow (by omega), this.2.1]
  --> h1 : ¬144115188075855872 ≤ e;  h3 : e % 4294967296 < eWords;  h2 : ¬w < 2 ^ 57
  --> ⊢ wadd (wrap a) (wmul (e / 4294967296) (lane (eWord odd (e % 4294967296)) j)) = wrap (a + ↑0)
  · clear this
    omega
  --> h1 : ¬144115188075855872 ≤ e;  h3 : ¬e % 4294967296 < eWords;  h4 : eWords ≤ eAddress w
  --> h2 : w < 2 ^ 57
  --> ⊢ wrap a = wrap (a + ↑(w / 4294967296 * eUnpack (eWord odd (w % 268435456)) w (w % 268435456)))
  · have := s.2 h2
    --> this : w % 2 ^ 32 < 2 ^ 30 ∧ w % 2 ^ 28 < eWords ∧ (w % 2 ^ 28 < eNarrow → w / 2 ^ 28 % 2 = 0)
    omega
  --> h1 : ¬144115188075855872 ≤ e;  h3 : ¬e % 4294967296 < eWords;  h4 : eWords ≤ eAddress w
  --> h2 : ¬w < 2 ^ 57  ⊢ wrap a = wrap (a + ↑0)
  · simp
  --> h1 : ¬144115188075855872 ≤ e;  h3 : ¬e % 4294967296 < eWords;  h4 : ¬eWords ≤ eAddress w
  --> h2 : w < 2 ^ 57  ⊢ … = wrap (a + ↑(w / 4294967296 * …))
  · rw [this, Nat.div_eq_of_lt h2, mul_zero, add_zero]
  --> h1 : ¬144115188075855872 ≤ e;  h3 : ¬e % 4294967296 < eWords;  h4 : ¬eWords ≤ eAddress w
  --> h2 : ¬w < 2 ^ 57
  --> ⊢ wrap (a + ↑(w / 4294967296 * eUnpack (eWord odd (eAddress w)) w (eAddress w))) = wrap (a + ↑0)
  · omega

theorem wrap_least {C : ℤ} (hw : w < 2 ^ 64) (h : ∀ x < 2, wrap (C + (x : ℕ) * w) < 2 ^ 63) (hr : r < 2) :
    wrap (C + (w / 2 ^ 63 : ℕ) * w) ≤ wrap (C + r * w) := by
  have a := h 0
  --> a : 0 < 2 → wrap (C + ↑0 * ↑w) < 2 ^ 63
  have b := h 1
  --> b : 1 < 2 → wrap (C + ↑1 * ↑w) < 2 ^ 63
  have c := And.intro (cast_wrap C) (cast_wrap (C + w))
  --> c : ↑(wrap C) = C % 2 ^ 64 ∧ ↑(wrap (C + ↑w)) = (C + ↑w) % 2 ^ 64
  obtain e | e : w / 2 ^ 63 = 0 ∨ w / 2 ^ 63 = 1 := by omega
  all_goals interval_cases r <;> simp only [e, Nat.cast_zero, Nat.cast_one, zero_mul, one_mul, add_zero] at a b ⊢ <;> omega

theorem Ok.step (h : Ok c) (hk : k < eLength c 0) (hj : j < 4) (a : ℤ) : let w := wrap (column c (k + 5) (8 * v + ePattern (4 * p + j)))
    step odd (wrap (column c (k + 5) (8 * v) + eLift c (k + 5) (eIn c k))) w j (wrap a) = wrap (a + term odd w) := by
  have e := eLift_def c (k + 5) (eIn c k)
  --> e : eLift c (k + 5) (eIn c k) = have w0 := ePadded c (k + 5) (eIn c k) 0; have w1 := ePadded c (k + 5) (eIn c k) 1; have w2 := ePadded c (k + 5) (eIn c k) 2; if k + 5 < 5 ∨ w0 = 0 ∧ w1 = 268435456 ∧ w2 = 536870912 then 0 else eDrop (eDrop (eDrop 2147483648 w0) w1) w2
  lets e
  --> w0 : ℕ;  w0_eq : w0 = ePadded c (k + 5) (eIn c k) 0;  w1 : ℕ
  --> w1_eq : w1 = ePadded c (k + 5) (eIn c k) 1;  w2 : ℕ;  w2_eq : w2 = ePadded c (k + 5) (eIn c k) 2
  --> e : eLift c (k + 5) (eIn c k) = …
  obtain ⟨l0, l1, l2⟩ : w0 < 2 ^ 64 ∧ w1 < 2 ^ 64 ∧ w2 < 2 ^ 64 := by simp only [w0_eq, w1_eq, w2_eq, ePadded_lt, and_self]
  have col {x y z : ℕ} (hx : x < 2) (hy : y < 2) (hz : z < 2) :
      column c (k + 5) (8 * v + (x + 2 * y + 4 * z)) = column c (k + 5) (8 * v) + x * w0 + y * w1 + z * w2 := by
    rw [column_add (by omega), Hull.chunk, sum_bits_low (by omega)]
    --> ⊢ column c (k + 5) (8 * v) + (((x + 2 * y + 4 * z) % 2) • ↑(ePadded c (k + 5) (eIn c (k + 5 - 5)) (0 + 0)) + ((x + 2 * y + 4 * z) / 2 % 2) • ↑(ePadded c (k + 5) (eIn c (k + 5 - 5)) (0 + 1)) + ((x + 2 * y + 4 * z) / 4) • ↑(ePadded c (k + 5) (eIn c (k + 5 - 5)) (0 + 2))) = …
    have : (x + 2 * y + 4 * z) % 2 = x ∧ (x + 2 * y + 4 * z) / 2 % 2 = y ∧ (x + 2 * y + 4 * z) / 4 = z := by clear e; omega
    simp only [this]
    --> ⊢ column c (k + 5) (8 * v) + (x • … + y • … + z • …) = …
    simp [w0_eq, w1_eq, w2_eq, add_assoc]
  have sane (x hx y hy z hz) := @col x y z hx hy hz ▸ (h.sane hk (8 * v + (x + 2 * y + 4 * z))).1
  --> sane : ∀ x < 2, ∀ y < 2, ∀ z < 2, Sane (wrap (column c (k + 5) (8 * v) + ↑x * ↑w0 + ↑y * ↑w1 + ↑z * ↑w2))
  obtain ⟨x, hx, y, hy, z, hz, eq, rfl⟩ : ∃ x < 2, ∃ y < 2, ∃ z < 2, ePattern (4 * p + j) = x + 2 * y + 4 * z ∧ j = y + 2 * z := by
    clear e
    exact ⟨ePattern (4 * p + j) % 2, by omega, j % 2, by omega, j / 2, by omega, by rw [ePattern_def]; /-> ⊢ (4 * p + j) % 4 * 2 + ((4 * p + j) % 2 + (4 * p + j) / 2 % 2 + (4 * p + j) / 4 % 2) % 2 = ((4 * p + j) % 4 * 2 + ((4 * p + j) % 2 + (4 * p + j) / 2 % 2 + (4 * p + j) / 4 % 2) % 2) % 2 + 2 * (j % 2) + 4 * (j / 2) ∧ j = j % 2 + 2 * (j / 2) -/ omega⟩
  --> ⊢ let w := wrap (column c (k + 5) (8 * v + ePattern (4 * p + (y + 2 * z)))); Hull.step odd … w (y + 2 * z) (wrap a) = wrap (a + ↑(term odd w))
  rw [eq, col hx hy hz, e]
  --> ⊢ let w := wrap (column c (k + 5) (8 * v) + ↑x * ↑w0 + ↑y * ↑w1 + ↑z * ↑w2); Hull.step odd (wrap (column c (k + 5) (8 * v) + ↑(if k + 5 < 5 ∨ w0 = 0 ∧ w1 = 268435456 ∧ w2 = 536870912 then 0 else eDrop (eDrop (eDrop 2147483648 w0) w1) w2))) w (y + 2 * z) (wrap a) = wrap (a + ↑(term odd w))
  generalize column c (k + 5) (8 * v) = C at sane
  --> C : ℤ;  sane : ∀ x < 2, ∀ y < 2, ∀ z < 2, Sane (wrap (C + ↑x * ↑w0 + ↑y * ↑w1 + ↑z * ↑w2))
  --> ⊢ let w := wrap (C + ↑x * ↑w0 + ↑y * ↑w1 + ↑z * ↑w2); Hull.step odd (wrap (C + …)) w (y + 2 * z) (wrap a) = wrap (a + ↑(term odd w))
  clear col eq e w0_eq w1_eq w2_eq
  split_ifs with e
  --> e : k + 5 < 5 ∨ w0 = 0 ∧ w1 = 268435456 ∧ w2 = 536870912
  --> ⊢ have w := …; Hull.step odd (wrap (C + ↑0)) w (y + 2 * z) (wrap a) = wrap (a + ↑(term odd w))
  · obtain ⟨rfl, rfl, rfl⟩ := e.resolve_left (by omega)
    --> l0 : 0 < 2 ^ 64;  l1 : 268435456 < 2 ^ 64;  l2 : 536870912 < 2 ^ 64
    --> sane : ∀ x < 2, ∀ y < 2, ∀ z < 2, Sane (wrap (C + ↑x * ↑0 + ↑y * ↑268435456 + ↑z * ↑536870912))
    --> e : k + 5 < 5 ∨ 0 = 0 ∧ 268435456 = 268435456 ∧ 536870912 = 536870912
    --> ⊢ have w := wrap (C + ↑x * ↑0 + ↑y * ↑268435456 + ↑z * ↑536870912); …
    have s0 := (sane 0 two_pos 0 two_pos 0 two_pos).1
    --> s0 : wrap (C + ↑0 * ↑0 + ↑0 * ↑268435456 + ↑0 * ↑536870912) < 2 ^ 63
    have s1 := (sane 0 two_pos 1 one_lt_two 0 two_pos).2
    --> s1 : wrap (C + ↑0 * ↑0 + ↑1 * ↑268435456 + ↑0 * ↑536870912) < 2 ^ 57 → wrap (C + ↑0 * ↑0 + ↑1 * ↑268435456 + ↑0 * ↑536870912) % 2 ^ 32 < 2 ^ 30 ∧ wrap (C + ↑0 * ↑0 + ↑1 * ↑268435456 + ↑0 * ↑536870912) % 2 ^ 28 < eWords ∧ (wrap (C + ↑0 * ↑0 + ↑1 * ↑268435456 + ↑0 * ↑536870912) % 2 ^ 28 < eNarrow → wrap (C + ↑0 * ↑0 + ↑1 * ↑268435456 + ↑0 * ↑536870912) / 2 ^ 28 % 2 = 0)
    simp only [Nat.cast_zero, zero_mul, add_zero, Nat.cast_one, one_mul] at s0 s1
    --> s0 : wrap C < 2 ^ 63
    --> s1 : wrap (C + ↑268435456) < 2 ^ 57 → wrap (C + ↑268435456) % 2 ^ 32 < 2 ^ 30 ∧ wrap (C + ↑268435456) % 2 ^ 28 < eWords ∧ (wrap (C + ↑268435456) % 2 ^ 28 < eNarrow → wrap (C + ↑268435456) / 2 ^ 28 % 2 = 0)
    have add (n : ℕ) (hn : n < 2 ^ 30) (D : ℤ) (e : D = C + n) : wrap D = wrap C + n := by
      rw [e, ← wadd_cast _ (by omega), wadd_of_lt (by omega)]
    rw [add _ (by norm_num) _ rfl] at s1
    --> s1 : wrap C + 268435456 < 2 ^ 57 → (wrap C + 268435456) % 2 ^ 32 < 2 ^ 30 ∧ (wrap C + 268435456) % 2 ^ 28 < eWords ∧ ((wrap C + 268435456) % 2 ^ 28 < eNarrow → (wrap C + 268435456) / 2 ^ 28 % 2 = 0)
    refine step_eq h (sane x hx y hy z hz) a ?_ hj ?_ <;> rw [add (2 ^ 28 * (y + 2 * z)) (by omega) (_ + z * _) (by omega), Nat.cast_zero, add_zero] <;> omega
  --> e : ¬(k + 5 < 5 ∨ w0 = 0 ∧ w1 = 268435456 ∧ w2 = 536870912)
  --> ⊢ have w := …; Hull.step odd (wrap (C + ↑(eDrop (eDrop (eDrop 2147483648 w0) w1) w2))) w (y + 2 * z) (wrap a) = wrap (a + ↑(term odd w))
  obtain ⟨s0, s1, s2⟩ : w0 / 2 ^ 63 < 2 ∧ w1 / 2 ^ 63 < 2 ∧ w2 / 2 ^ 63 < 2 := by omega
  have le0 := wrap_least (C := C + y * w1 + z * w2) l0 (fun x hx => (congrArg wrap (by ring)).trans_lt (sane x hx y hy z hz).1) hx
  --> le0 : wrap (C + ↑y * ↑w1 + ↑z * ↑w2 + ↑(w0 / 2 ^ 63) * ↑w0) ≤ wrap (C + ↑y * ↑w1 + ↑z * ↑w2 + ↑x * ↑w0)
  have le1 := wrap_least (C := C + (w0 / 2 ^ 63 : ℕ) * w0 + z * w2) l1 (fun y hy => (congrArg wrap (by ring)).trans_lt (sane _ s0 y hy z hz).1) hy
  --> le1 : wrap (C + ↑(w0 / 2 ^ 63) * ↑w0 + ↑z * ↑w2 + ↑(w1 / 2 ^ 63) * ↑w1) ≤ wrap (C + ↑(w0 / 2 ^ 63) * ↑w0 + ↑z * ↑w2 + ↑y * ↑w1)
  have le2 := wrap_least l2 (fun z hz => (sane _ s0 _ s1 z hz).1) hz
  --> le2 : wrap (C + ↑(w0 / 2 ^ 63) * ↑w0 + ↑(w1 / 2 ^ 63) * ↑w1 + ↑(w2 / 2 ^ 63) * ↑w2) ≤ wrap (C + ↑(w0 / 2 ^ 63) * ↑w0 + ↑(w1 / 2 ^ 63) * ↑w1 + ↑z * ↑w2)
  have le := ((le2.trans_eq (congrArg wrap (by ring))).trans (le1.trans_eq (congrArg wrap (by ring)))).trans
    (le0.trans_eq (congrArg wrap (a₂ := C + x * w0 + y * w1 + z * w2) (by ring)))
  --> le : wrap (C + ↑(w0 / 2 ^ 63) * ↑w0 + ↑(w1 / 2 ^ 63) * ↑w1 + ↑(w2 / 2 ^ 63) * ↑w2) ≤ wrap (C + ↑x * ↑w0 + ↑y * ↑w1 + ↑z * ↑w2)
  obtain ⟨lt, low⟩ := sane _ s0 _ s1 _ s2
  --> lt : wrap (C + ↑(w0 / 2 ^ 63) * ↑w0 + ↑(w1 / 2 ^ 63) * ↑w1 + ↑(w2 / 2 ^ 63) * ↑w2) < 2 ^ 63
  have : wrap (C + eDrop (eDrop (eDrop 2147483648 w0) w1) w2) =
      wadd (wrap (C + (w0 / 2 ^ 63 : ℕ) * w0 + (w1 / 2 ^ 63 : ℕ) * w1 + (w2 / 2 ^ 63 : ℕ) * w2)) 2147483648 := by
    rw [← wrap_cast (n := 2147483648) (by norm_num), eDrop_eq _ l0, eDrop_eq _ l1, eDrop_eq _ l2, ← wadd_cast _ (wrap_lt _), wadd_wrap, wadd_wrap]
    --> ⊢ wrap (C + (↑2147483648 + ↑(w0 / 2 ^ 63) * ↑w0 + ↑(w1 / 2 ^ 63) * ↑w1 + ↑(w2 / 2 ^ 63) * ↑w2)) = wrap (… + ↑(w2 / 2 ^ 63) * ↑w2 + ↑2147483648)
    exact congrArg _ (by ring)
  rw [this]
  --> ⊢ have w := …; Hull.step odd (wadd (wrap (C + ↑(w0 / 2 ^ 63) * ↑w0 + ↑(w1 / 2 ^ 63) * ↑w1 + ↑(w2 / 2 ^ 63) * ↑w2)) 2147483648) w (y + 2 * z) (wrap a) = wrap (a + ↑(term odd w))
  clear this le0 le1 le2 e s0 s1 s2
  refine step_eq h (sane x hx y hy z hz) a ?_ hj ?_ <;> rw [wadd_of_lt (by omega)] <;> omega

theorem Rows.loop (r : Rows c v r0 r1) (h : Ok c) (hp : p < 2) (hj : j < 4) (odd : ℕ) (hn : n ≤ eLength c 0) (a : ℕ → ℕ) (x : ℤ) (e : a j = wrap x) :
    ∃ a' : ℕ → ℕ, a' j = wrap (x + ∑ k ∈ range n, (term odd (wrap (column c (k + 5) (8 * v + ePattern (4 * p + j)))) : ℤ)) ∧ ∀ s old,
      loop odd (n + 4) a r0 r1 (64 * ePageStart 1 c + eWidth c * eRows c + 4 * p) s old = loop odd 4 a' r0 r1 (64 * ePageStart 1 c + eWidth c * eRows c + 4 * p) s old := by
  induction n generalizing a x with
  --> hn : 0 ≤ eLength c 0
  --> ⊢ ∃ a', a' j = wrap (x + ∑ k ∈ range 0, …) ∧ ∀ (s old : ℕ), Hull.loop odd (0 + 4) a r0 r1 … s old = …
  | zero => exact ⟨a, by simpa using e, by simp⟩
  | succ n ih =>
    --> ih : n ≤ eLength c 0 → ∀ (a : ℕ → ℕ) (x : ℤ), a j = wrap x → ∃ a', a' j = wrap (x + ∑ k ∈ range n, ↑(term odd (wrap (column c (k + 5) (8 * v + ePattern (4 * p + j)))))) ∧ ∀ (s old : ℕ), Hull.loop odd (n + 4) a r0 r1 (64 * ePageStart 1 c + eWidth c * eRows c + 4 * p) s old = Hull.loop odd 4 a' r0 r1 (64 * ePageStart 1 c + eWidth c * eRows c + 4 * p) s old
    --> hn : n + 1 ≤ eLength c 0
    --> ⊢ ∃ a', a' j = wrap (x + ∑ k ∈ range (n + 1), …) ∧ ∀ (s old : ℕ), Hull.loop odd (n + 1 + 4) a r0 r1 … s old = …
    have lt : n + 5 < eWidth c := by rw [eWidth_def]; /-> ⊢ n + 5 < eLength c 0 + 5 -/ omega
    simp only [sum_range_succ_comm, ← add_assoc x, show n + 1 + 4 = n + 5 by omega, loop_succ (lt.trans_le h.valid.choose_spec.width.2)]
    --> ⊢ ∃ a', a' j = wrap (x + ↑(term odd (wrap (column c (n + 5) (8 * v + ePattern (4 * p + j))))) + ∑ k ∈ range n, …) ∧ ∀ (s old : ℕ), Hull.loop odd (n + 4) (fun j => step odd (eColumn r0 r1 (n + 5)) (wadd (eColumn r0 r1 (n + 5)) (eT (min (wadd … ((n + 5) * 8)) eLimit + j))) j (a j)) r0 r1 … s old = Hull.loop odd 4 a' r0 r1 (64 * ePageStart 1 c + eWidth c * eRows c + 4 * p) s old
    refine ih (by omega) _ _ ?_
    --> ⊢ … = wrap (x + ↑(term odd (wrap (column c (n + 5) (8 * v + ePattern (4 * p + j))))))
    rw [r.lane h lt hp j hj, r _ lt, e, Nat.add_sub_cancel]
    --> ⊢ step odd (wrap (column c (n + 5) (8 * v) + ↑(eLift c (n + 5) (eIn c n)))) … j (wrap x) = wrap (x + ↑(term odd (wrap (column c (n + 5) (8 * v + ePattern (4 * p + j))))))
    exact h.step hn hj x

theorem Ok.home (h : Ok c) (hv : v < 2 ^ eHigh c) : eWord odd (eBase c + v) = home (eBase c) odd (eBase c + v) := by
  have := h.valid.choose_spec.swept
  --> this : (eEndEven ≤ eBase c ∨ eBase c + 2 ^ eHigh c ≤ eEndEven) ∧ (eEndOdd ≤ eBase c ∨ eBase c + 2 ^ eHigh c ≤ eEndOdd)
  exact eWord_eq.trans (if_congr .rfl (if_congr (by omega) rfl rfl) (if_congr (by omega) rfl rfl))

noncomputable def words (c odd v t : ℕ) : ℕ := home (eBase c) odd (eBase c + (v ^^^ 2 ^ t / 8))

theorem Rows.loop_end (r : Rows c v r0 r1) (h : Ok c) (hp : p < 2) (hv : v < 2 ^ eHigh c) (hm : mode ≤ 4) (a : ℕ → ℕ)
    (e : s = v % 65536 + c % 2 ^ 17 * 65536 + (p * 2 ^ 33 + mode % 256 * 2 ^ 34)) : Hull.loop odd 4 a r0 r1 lanes s old =
    result c mode old (fun j => wadd (a j) (wmul (eField c 9) (∑ t ∈ range 19, flipped (words c odd v) j t * eRate (digit c (8 * v + ePattern (4 * p + j)) t))))
      fun j => leave (state c (8 * v + ePattern (4 * p + j))) := by
  have u {n} (_ : n ≤ eBase c ∨ eBase c + 2 ^ eHigh c ≤ n) :
      (n ≤ max (min (eField c 0 + v) n) 32768 ↔ ¬eBase c < n) ∧ (eBase c < n → max (min (eField c 0 + v) n) 32768 = eBase c + v) := by
    have := h.base.1
    --> this : 32768 ≤ eBase c
    rw [h.field.1]
    --> ⊢ (n ≤ max (min (eBase c + v) n) 32768 ↔ ¬eBase c < n) ∧ (eBase c < n → max (min (eBase c + v) n) 32768 = eBase c + v)
    omega
  have all := (u (.inr h.base.2.1)).2 (by have := h.base.2.1; /-> this : eBase c + 2 ^ eHigh c ≤ eWords  ⊢ eBase c < eWords -/ omega)
  --> all : max (min (eField c 0 + v) eWords) 32768 = eBase c + v
  obtain ⟨ev, od⟩ := h.valid.choose_spec.swept.imp u u
  --> ev : (eEndEven ≤ max (min (eField c 0 + v) eEndEven) 32768 ↔ ¬eBase c < eEndEven) ∧ (eBase c < eEndEven → max (min (eField c 0 + v) eEndEven) 32768 = eBase c + v)
  --> od : (eEndOdd ≤ max (min (eField c 0 + v) eEndOdd) 32768 ↔ ¬eBase c < eEndOdd) ∧ (eBase c < eEndOdd → max (min (eField c 0 + v) eEndOdd) 32768 = eBase c + v)
  have lv : v < 2 ^ 16 := hv.trans_le (Nat.pow_le_pow_right two_pos (by have := h.size; rw [eHigh_def]; /-> this : eFree c ≤ eSize c ∧ eSize c < 30 ∧ eFree c < 20 ∧ eScale c < 2 ^ 22 ∧ eUnit c < 2 ^ 22  ⊢ eFree c - 3 ≤ 16 -/ omega_on this))
  replace e : s % 65536 = v ∧ s / 65536 % 131072 = c ∧ s / 8589934592 % 2 = p ∧ s / 17179869184 = mode := by
    have := h.lt.trans_le h.facts.eRoots.2.1
    --> this : c < 131072
    omega_on e this lv hp hm
  have : ∀ t < 16, eBase c + v + 2 * (65535 - v % 65536) / (2 * 2 ^ t) % 2 * (2 * 2 ^ t) - 2 ^ t = eBase c + (v ^^^ 2 ^ t) := fun t ht => by
    --> t : ℕ;  ht : t < 16
    --> ⊢ eBase c + v + 2 * (65535 - v % 65536) / (2 * 2 ^ t) % 2 * (2 * 2 ^ t) - 2 ^ t = eBase c + (v ^^^ 2 ^ t)
    have := xor_pow v t
    --> this : (v ^^^ 2 ^ t) + v / 2 ^ t % 2 * (2 * 2 ^ t) = v + 2 ^ t
    rw [Nat.mod_eq_of_lt (b := 65536) lv, Nat.mul_div_mul_left _ _ two_pos]
    --> ⊢ eBase c + v + (65535 - v) / 2 ^ t % 2 * (2 * 2 ^ t) - 2 ^ t = eBase c + (v ^^^ 2 ^ t)
    clear * - this lv ht
    interval_cases t <;> omega
  simp only [Nat.forall_lt_succ_right, Nat.reducePow, Nat.reduceMul] at this
  replace r : Rows c v (min r0 eLimit) (min r1 eLimit) := by simpa only [Rows, eColumn_def, min_assoc, min_self] using r
  rw [← r.finish h hp a (words c odd v) fun _ => home_lt ..]
  by_cases h : odd = 0 <;> simp only [Hull.loop, words, home, h, ↓reduceIte, Nat.reducePow, Nat.reduceDiv, Nat.xor_zero] <;>
    [(rw [eLinksEven_def]; by_cases l : eBase c < eEndEven); (rw [eLinksOdd_def]; by_cases l : eBase c < eEndOdd)] <;>
    simp only [Nat.reduceLT, true_or, ↓reduceIte, eFlipsEven_def, eFlipsOdd_def, eFlips0_def, eFlips1_def, e] <;>
    simp only [↓reduceIte, ↓ev.1, ↓od.1, ev.2, od.2, l, not_true, not_false_iff, all, this]

theorem Ok.flipped (h : Ok c) (hb : b < 2 ^ eFree c) (ht : t < eFree c) (narrow : ¬eBase c < eNarrow) :
    flipped (words c ((#(state c b) + 1) % 2) (b / 8)) (b / 2 % 4) t = stored c (b ^^^ 2 ^ t) := by
  have lt := Nat.xor_lt_two_pow hb (Nat.pow_lt_pow_right one_lt_two ht)
  --> lt : b ^^^ 2 ^ t < 2 ^ eFree c
  have : #(turn (state c b) (eCell c t)) % 2 = (#(state c b) + 1) % 2 := by have := card_turn (state c b) (eCell c t); /-> this : #(turn (state c b) (eCell c t)) + 1 = #(state c b) + if eCell c t ∈ state c b then 0 else 2 -/ split_ifs at this <;> omega
  have d (a b : ℕ) : (a ^^^ b) / 8 = a / 8 ^^^ b / 8 := Nat.xor_div_two_pow (n := 3)
  have m (a b : ℕ) : (a ^^^ b) % 4 = a % 4 ^^^ b % 4 := Nat.xor_mod_two_pow (n := 2)
  rw [h.stored_narrow lt narrow, h.home (h.address lt).1, h.state_xor ht, this, d, Nat.xor_div_two, m, Hull.flipped]
  --> ⊢ (if t < 3 then lane (words c ((#(state c b) + 1) % 2) (b / 8) 0) (b / 2 % 4 ^^^ t) else lane (words c ((#(state c b) + 1) % 2) (b / 8) t) (b / 2 % 4)) = lane (Hull.home (eBase c) ((#(state c b) + 1) % 2) (eBase c + (b / 8 ^^^ 2 ^ t / 8))) (b / 2 % 4 ^^^ 2 ^ t / 2 % 4)
  split_ifs with lt
  --> lt : t < 3
  --> ⊢ lane (words c ((#(state c b) + 1) % 2) (b / 8) 0) (b / 2 % 4 ^^^ t) = lane (Hull.home (eBase c) ((#(state c b) + 1) % 2) (eBase c + (b / 8 ^^^ 2 ^ t / 8))) (b / 2 % 4 ^^^ 2 ^ t / 2 % 4)
  · interval_cases t <;> simp [words]
  --> lt : ¬t < 3
  --> ⊢ lane (words c ((#(state c b) + 1) % 2) (b / 8) t) (b / 2 % 4) = lane (Hull.home (eBase c) ((#(state c b) + 1) % 2) (eBase c + (b / 8 ^^^ 2 ^ t / 8))) (b / 2 % 4 ^^^ 2 ^ t / 2 % 4)
  · rw [words, show 2 ^ t / 2 % 4 = 0 by have := pow_mul_pow_sub 2 (not_lt.1 lt); omega, Nat.xor_zero]

theorem Ok.balance (h : Ok c) (hb : b < 2 ^ eFree c) : ∃ flow z : ℕ → ℕ,
    (∀ mode ≤ 4, ∀ old, eBalance c (#(state c b) % 2) (b / 8) mode old = result c mode old flow z) ∧ flow (b / 2 % 4) = wrap (inflow c b) ∧ z (b / 2 % 4) = leave (state c b) := by
  have size := h.size
  --> size : eFree c ≤ eSize c ∧ eSize c < 30 ∧ eFree c < 20 ∧ eScale c < 2 ^ 22 ∧ eUnit c < 2 ^ 22
  have hv := (h.address hb).1
  --> hv : b / 8 < 2 ^ eHigh c
  have r := h.rows hv
  --> r : have n := 2 ^ (eHigh c / 2); Rows c (b / 8) (64 * ePageStart 1 c + eWidth c * (b / 8 % n)) (64 * ePageStart 1 c + eWidth c * (n + b / 8 / n))
  obtain ⟨p, ep⟩ : ∃ p, (wrap (column c 4 (8 * (b / 8))) + 21474836485 * eSize c + #(state c b) % 2) % 2 = p := ⟨_, rfl⟩
  have hp : p < 2 := by omega
  have eb : 8 * (b / 8) + ePattern (4 * p + b / 2 % 4) = b := by
    have e := h.special_card (8 * (b / 8))
    --> e : Hull.special c 4 (8 * (b / 8)) + #(state c (8 * (b / 8))) = eSize c * 1
    have e1 := card_bits_append (a := b % 8) (d := 3) (by omega) (b / 8)
    --> e1 : #(bits (2 ^ 3 * (b / 8) + b % 8)) = #(bits (b % 8)) + #(bits (b / 8))
    have e0 := card_bits_append (a := 0) (d := 3) (by omega) (b / 8)
    --> e0 : #(bits (2 ^ 3 * (b / 8) + 0)) = #(bits 0) + #(bits (b / 8))
    simp only [Nat.reducePow, Nat.div_add_mod, add_zero, bits_zero, card_empty, card_bits_low (b.mod_lt (by omega))] at e0 e1
    --> e0 : #(bits (8 * (b / 8))) = 0 + #(bits (b / 8))
    --> e1 : #(bits b) = b % 8 % 2 + b % 8 / 2 % 2 + b % 8 / 4 + #(bits (b / 8))
    rw [h.special (by omega), wrap_cast (by omega), h.card_state hb] at ep
    --> ep : (Hull.special c 4 (8 * (b / 8)) + 21474836485 * eSize c + (eSize c - eFree c + #(bits b)) % 2) % 2 = p
    rw [h.card_state (by omega)] at e
    --> e : Hull.special c 4 (8 * (b / 8)) + (eSize c - eFree c + #(bits (8 * (b / 8)))) = eSize c * 1
    obtain rfl : p = (b % 8 % 2 + b % 8 / 2 % 2 + b % 8 / 4) % 2 := by lia
    --> ⊢ 8 * (b / 8) + ePattern (4 * ((b % 8 % 2 + b % 8 / 2 % 2 + b % 8 / 4) % 2) + b / 2 % 4) = b
    clear * -
    rw [ePattern_def, show b / 2 % 4 = b % 8 / 2 by omega]
    --> ⊢ 8 * (b / 8) + ((… + b % 8 / 2) % 4 * 2 + ((4 * ((b % 8 % 2 + b % 8 / 2 % 2 + b % 8 / 4) % 2) + b % 8 / 2) % 2 + (4 * ((b % 8 % 2 + b % 8 / 2 % 2 + b % 8 / 4) % 2) + b % 8 / 2) / 2 % 2 + (4 * ((b % 8 % 2 + b % 8 / 2 % 2 + b % 8 / 4) % 2) + b % 8 / 2) / 4 % 2) % 2) = b
    have : b % 8 < 8 := by omega
    interval_cases e : b % 8 <;> omega
  obtain ⟨a, ea, e⟩ := r.loop h hp (j := b / 2 % 4) (by omega) ((#(state c b) + 1) % 2) le_rfl (fun j => if j = 0 then (if c = 1 then eOne else 0) else 0)
    (if c = 1 then eOne else 0 : ℕ) (by
      --> ⊢ (if b / 2 % 4 = 0 then if c = 1 then eOne else 0 else 0) = wrap ↑(if c = 1 then eOne else 0)
      have := h.facts.eRoots
      --> this : 1 < eCount ∧ eCount ≤ 131072 ∧ eWords ≤ 268435456 ∧ eLimit ≤ 4294967296 ∧ eNarrow = 2 * eWide ∧ eNarrow ≤ eWords ∧ eSize 0 = 0 ∧ eSize 1 = 1 ∧ 0 < eOne ∧ eOne ≤ 1152921504606846976 ∧ eStart 0 = 1 ∧ eStart eFamilies = eCount ∧ eValid 0 0 = 1
      rw [wrap_cast (by split_ifs <;> omega), ite_eq_left_iff]
      --> ⊢ ¬b / 2 % 4 = 0 → 0 = if c = 1 then eOne else 0
      refine fun ne => (if_neg fun e => ?_).symm
      --> ne : ¬b / 2 % 4 = 0;  e : c = 1  ⊢ False
      have := h.valid.choose_spec.size.1
      --> this : eFree c + min c 1 ≤ eSize c
      subst e
      --> h : Ok 1;  hb : b < 2 ^ eFree 1
      --> size : eFree 1 ≤ eSize 1 ∧ eSize 1 < 30 ∧ eFree 1 < 20 ∧ eScale 1 < 2 ^ 22 ∧ eUnit 1 < 2 ^ 22
      --> hv : b / 8 < 2 ^ eHigh 1
      --> r : have n := 2 ^ (eHigh 1 / 2); Rows 1 (b / 8) (64 * ePageStart 1 1 + eWidth 1 * (b / 8 % n)) (64 * ePageStart 1 1 + eWidth 1 * (n + b / 8 / n))
      --> ep : (wrap (column 1 4 (8 * (b / 8))) + 21474836485 * eSize 1 + #(state 1 b) % 2) % 2 = p
      --> this : eFree 1 + min 1 1 ≤ eSize 1
      rw [show eFree 1 = 0 by omega] at hb
      --> hb : b < 2 ^ 0
      omega)
  --> a : ℕ → ℕ
  --> ea : a (b / 2 % 4) = wrap (↑(if c = 1 then eOne else 0) + ∑ k ∈ range (eLength c 0), ↑(term ((#(state c b) + 1) % 2) (wrap (column c (k + 5) (8 * (b / 8) + ePattern (4 * p + b / 2 % 4))))))
  refine ⟨_, _, fun mode hm old => .trans ?_ ((e _ old).trans (r.loop_end h hp hv hm a rfl)), ?_, by simp only [eb]⟩
  --> mode : ℕ;  hm : mode ≤ 4;  old : ℕ
  --> ⊢ … = loop ((#(state c b) + 1) % 2) (eLength c 0 + 4) (fun j => if j = 0 then if c = 1 then eOne else 0 else 0) (64 * ePageStart 1 c + eWidth c * (b / 8 % 2 ^ (eHigh c / 2))) (64 * ePageStart 1 c + eWidth c * (2 ^ (eHigh c / 2) + b / 8 / 2 ^ (eHigh c / 2))) (64 * ePageStart 1 c + eWidth c * eRows c + 4 * p) (b / 8 % 65536 + c % 2 ^ 17 * 65536 + (p * 2 ^ 33 + mode % 256 * 2 ^ 34)) old
  · simp only [eBalance_def, h.field, shift_eq (show eHigh c / 2 ≤ 20 by rw [eHigh_def]; omega), ← Nat.mod_def, r.special (k := 4) (by omega), ep]
    rw [show eWidth c - 1 = eLength c 0 + 4 by rw [eWidth_def]; omega, ← Nat.mod_add_mod _ 2 1]
    rcases (#(state c b)).mod_two_eq_zero_or_one with e | e <;> simp only [e, loop, Nat.reduceAdd, Nat.reduceMod, Nat.reduceEqDiff, ↓reduceIte]
  --> ⊢ wadd (a (b / 2 % 4)) (wmul (eField c 9) (∑ t ∈ range 19, Hull.flipped (words c ((#(state c b) + 1) % 2) (b / 8)) (b / 2 % 4) t * eRate (digit c (8 * (b / 8) + ePattern (4 * p + b / 2 % 4)) t))) = wrap ↑(inflow c b)
  simp only [ea, eb, h.field, rate_digit, mul_ite, mul_zero]
  --> ⊢ wadd (wrap (↑(if c = 1 then eOne else 0) + ∑ x ∈ range (eLength c 0), ↑(term ((#(state c b) + 1) % 2) (wrap (column c (x + 5) b))))) (wmul (if eBase c < eNarrow then 0 else eScale c) (∑ x ∈ range 19, if x < eFree c then Hull.flipped … (b / 2 % 4) x * pull c b x else 0)) = wrap ↑(inflow c b)
  rw [sum_guard (by omega), wmul_nat (by split_ifs <;> omega), wadd_wrap, inflow, eInner_def]
  --> ⊢ wrap (↑(if c = 1 then eOne else 0) + … + ↑… * ↑(∑ i ∈ range (eFree c), Hull.flipped … (b / 2 % 4) i * pull c b i)) = wrap ↑((if c = 1 then eOne else 0) + ∑ k ∈ range (eLength c 0), term ((#(state c b) + 1) % 2) (wrap (column c (k + 5) b)) + eScale c * ∑ i ∈ range (if eBase c < eNarrow then 0 else eFree c), stored c (b ^^^ 2 ^ i) * pull c b i)
  · by_cases narrow : eBase c < eNarrow
    --> narrow : eBase c < eNarrow
    · simp [narrow]
    --> narrow : ¬eBase c < eNarrow
    · rw [sum_congr (s₁ := range (eFree c)) rfl fun t ht => congrArg (· * pull c b t) (h.flipped hb (mem_range.1 ht) narrow)]
      --> ⊢ wrap (… + … * ↑(∑ t ∈ range (eFree c), stored c (b ^^^ 2 ^ t) * pull c b t)) = …
      simp [narrow]
  --> ⊢ ∑ i ∈ range (eFree c), Hull.flipped … (b / 2 % 4) i * pull c b i < 2 ^ 64
  refine (sum_range_le (65536 * 4) le_rfl fun t => Nat.mul_le_mul ?_ (pull_le ..)).trans_lt (by omega)
  --> t : ℕ  ⊢ Hull.flipped (words c ((#(state c b) + 1) % 2) (b / 8)) (b / 2 % 4) t ≤ 65536
  unfold Hull.flipped
  --> ⊢ (if t < 3 then lane (words c ((#(state c b) + 1) % 2) (b / 8) 0) (b / 2 % 4 ^^^ t) else lane (words c ((#(state c b) + 1) % 2) (b / 8) t) (b / 2 % 4)) ≤ 65536
  split_ifs <;> exact (lane_lt ..).le

theorem Ok.net_lt (h : Ok c) (b : ℕ) : -7 * 2 ^ 60 < net c b ∧ net c b < 7 * 2 ^ 60 := by
  have size := h.size
  --> size : eFree c ≤ eSize c ∧ eSize c < 30 ∧ eFree c < 20 ∧ eScale c < 2 ^ 22 ∧ eUnit c < 2 ^ 22
  have : stored c b * (2 * eScale c) * leave (state c b) ≤ 2 ^ 32 * (2 * 2 ^ 22) * (30 * 5) := by
    grw [(stored_lt c b).le, size.2.2.2.1.le, leave_le, (h.card_lt b).le]
  have : inflow c b ≤ 2 ^ 60 + 268435456 * 4 * 2 ^ 32 + 2 ^ 22 * (20 * (2 ^ 32 * 4)) := by
    refine add_le_add (add_le_add (by have := h.facts.eRoots; split_ifs <;> omega) ?_) (Nat.mul_le_mul (by omega) ?_)
    --> ⊢ ∑ k ∈ range (eLength c 0), term ((#(state c b) + 1) % 2) (wrap (column c (k + 5) b)) ≤ 268435456 * 4 * 2 ^ 32
    · grw [sum_le_sum fun k hk => (h.sane (mem_range.1 hk) b).2 _, ← sum_mul, ← sum_mul, h.valid.choose_spec.t6.le]
    --> ⊢ ∑ i ∈ range (eInner c), stored c (b ^^^ 2 ^ i) * pull c b i ≤ 20 * (2 ^ 32 * 4)
    · exact sum_range_le _ (by grind only [eInner_def]) fun _ => Nat.mul_le_mul (stored_lt ..).le (pull_le ..)
  rw [net]
  --> ⊢ -7 * 2 ^ 60 < ↑(inflow c b) - ↑(stored c b * (2 * eScale c) * leave (state c b)) ∧ ↑(inflow c b) - ↑(stored c b * (2 * eScale c) * leave (state c b)) < 7 * 2 ^ 60
  omega

/-- `k` is 0, or the short form of the net. -/
def Short (c b k : ℕ) : Prop := k ≠ 0 → net c b = eUnit c * (k - 32768)

theorem eShort_lt (u w x : ℕ) : eShort u w x < 65536 := by grind only [eShort_def, wmul_lt]

theorem wadd_pack (y : ℕ → ℕ) (h : ∀ j, y j < 65536) : wadd (wadd (y 0) (wmul (y 1) 65536)) (wmul (wadd (y 2) (wmul (y 3) 65536)) 4294967296) =
    y 0 + 65536 * y 1 + 4294967296 * (y 2 + 65536 * y 3) := by
  have (i j : ℕ) : wadd (y i) (wmul (y j) 65536) = y i + 65536 * y j := by rw [wmul_eq, wadd_of_lt] <;> grind only
  rw [this, this, wmul_eq, Nat.mod_eq_of_lt, wadd_of_lt] <;> grind only

theorem Ok.net_eq (h : Ok c) (hb : b < 2 ^ eFree c) : eBalance c (#(state c b) % 2) (b / 8) (b / 2 % 4) (stored c b) = 2 ^ 63 + net c b ∧
    (¬eBase c < eNarrow → Short c b (eQuarter (eBalance c (#(state c b) % 2) (b / 8) 4 (eWord (#(state c b) % 2) (eBase c + b / 8))) (b / 2 % 4))) := by
  obtain ⟨flow, z, e, ef, ez⟩ := h.balance hb
  --> flow z : ℕ → ℕ
  --> e : ∀ mode ≤ 4, ∀ (old : ℕ), eBalance c (#(state c b) % 2) (b / 8) mode old = result c mode old flow z
  --> ef : flow (b / 2 % 4) = wrap ↑(inflow c b);  ez : z (b / 2 % 4) = leave (state c b)
  have size := h.size
  --> size : eFree c ≤ eSize c ∧ eSize c < 30 ∧ eFree c < 20 ∧ eScale c < 2 ^ 22 ∧ eUnit c < 2 ^ 22
  have bound := h.net_lt b
  --> bound : -7 * 2 ^ 60 < net c b ∧ net c b < 7 * 2 ^ 60
  have st := h.stored_narrow hb
  --> st : ¬eBase c < eNarrow → stored c b = lane (eWord (#(state c b) % 2) (eBase c + b / 8)) (b / 2 % 4)
  have hj : b / 2 % 4 < 4 := by omega
  generalize b / 2 % 4 = j at *
  --> j : ℕ;  ef : flow j = wrap ↑(inflow c b);  ez : z j = leave (state c b)
  --> st : ¬eBase c < eNarrow → stored c b = lane (eWord (#(state c b) % 2) (eBase c + b / 8)) j
  --> hj : j < 4
  --> ⊢ ↑(eBalance c (#(state c b) % 2) (b / 8) j (stored c b)) = 2 ^ 63 + net c b ∧ (¬eBase c < eNarrow → Short c b (eQuarter … j))
  have : eNet (2 * eScale c) (stored c b) (flow j) (z j) = wrap (net c b) := by
    rw [eNet_def, ef, ez, wmul_nat ((stored_lt ..).trans (by omega)) (by omega), wmul_cast _ (by have := h.card_lt b; have := leave_le (state c b); omega), wsub_wrap, net]
    --> ⊢ wrap (↑(inflow c b) - ↑(stored c b) * ↑(2 * eScale c) * ↑(leave (state c b))) = wrap (↑(inflow c b) - ↑(stored c b * (2 * eScale c) * leave (state c b)))
    simp only [Nat.cast_mul]
  simp only [e _ hj.le, e _ le_rfl, result, eResult_def, hj.not_gt, hj.ne, lt_irrefl, ↓reduceIte, ← lane.eq_1, h.field]
  refine ⟨?_, fun narrow => ?_⟩
  --> ⊢ ↑(wadd (eNet (2 * eScale c) (stored c b) (if j = 0 then flow 0 else if j = 1 then flow 1 else if j = 2 then flow 2 else flow 3) (if j = 0 then z 0 else if j = 1 then z 1 else if j = 2 then z 2 else z 3)) 9223372036854775808) = 2 ^ 63 + net c b
  · have pick (f : ℕ → ℕ) : (if j = 0 then f 0 else if j = 1 then f 1 else if j = 2 then f 2 else f 3) = f j := by interval_cases j <;> rfl
    rw [pick, pick, this, wadd_cast _ (by omega), cast_wrap]
    --> ⊢ (net c b + ↑9223372036854775808) % 2 ^ 64 = 2 ^ 63 + net c b
    omega
  --> narrow : ¬eBase c < eNarrow  ⊢ (long)
  let short j := eShort (eUnit c) (eField c 13) (eNet (2 * eScale c) (lane (eWord (#(state c b) % 2) (eBase c + b / 8)) j) (flow j) (z j))
  have lt j : short j < 65536 := eShort_lt ..
  rw [eQuarter_eq (wadd_lt ..), Nat.mod_eq_of_lt hj, lane_pack _ lt (wadd_pack _ lt) hj]
  --> ⊢ Short c b (short j)
  specialize lt j
  --> lt : short j < 65536
  simp only [short, ← st narrow, this] at lt ⊢
  --> lt : eShort (eUnit c) (eField c 13) (wrap (net c b)) < 65536
  --> ⊢ Short c b (eShort (eUnit c) (eField c 13) (wrap (net c b)))
  have e := eShort_def (eUnit c) (eField c 13) (wrap (net c b))
  --> e : eShort (eUnit c) (eField c 13) (wrap (net c b)) = have y := wadd (wrap (net c b)) (wmul (eUnit c) 32768); have k := wmul y (eField c 13) / 281474976710656; if wmul k (eUnit c) = y then k else 0
  lets e
  --> y : ℕ;  y_eq : y = wadd (wrap (net c b)) (wmul (eUnit c) 32768);  k : ℕ
  --> k_eq : k = wmul y (eField c 13) / 281474976710656
  --> e : eShort (eUnit c) (eField c 13) (wrap (net c b)) = if wmul k (eUnit c) = y then k else 0
  rw [e] at lt ⊢
  --> lt : (if wmul k (eUnit c) = y then k else 0) < 65536
  --> ⊢ Short c b (if wmul k (eUnit c) = y then k else 0)
  split_ifs at lt ⊢ with eq
  swap
  --> eq : ¬wmul k (eUnit c) = y;  lt : 0 < 65536  ⊢ Short c b 0
  · simp [Short]
  --> eq : wmul k (eUnit c) = y;  lt : k < 65536  ⊢ Short c b k
  rw [y_eq, wmul_nat (by omega) (by omega), wmul_nat (by omega) (by omega), wadd_wrap, ← Int.natCast_inj, cast_wrap, cast_wrap, ← Nat.cast_mul] at eq
  --> eq : ↑(k * eUnit c) % 2 ^ 64 = (net c b + ↑(eUnit c) * ↑32768) % 2 ^ 64
  have le := Nat.mul_le_mul lt.le size.2.2.2.2.le
  --> le : k * eUnit c ≤ 65536 * 2 ^ 22
  intro _
  --> a✝ : k ≠ 0  ⊢ net c b = ↑(eUnit c) * (↑k - 32768)
  rw [mul_sub, mul_comm _ (k : ℤ), ← Nat.cast_mul]
  --> ⊢ net c b = ↑(k * eUnit c) - ↑(eUnit c) * 32768
  clear * - eq le bound size
  omega

end CP.Hull

end

section -- Gen.Lower.Engine_Shares


/-! A state as a left part, a right part and a middle. -/

namespace CP.Hull
open Finset Numerics

variable {M : Type} [AddCommMonoid M] {R a b c f i j k s v w z : ℕ} {e : ℕ → ℕ}

theorem ePart_eq (c s v i a : ℕ) : ePart c s v i a = a + ∑ t ∈ bits v, eShare c s (i + t) := by
  induction v using Nat.strong_induction_on generalizing i a with | _ v ih
  --> ih : ∀ m < v, ∀ (i a : ℕ), ePart c s m i a = a + ∑ t ∈ bits m, eShare c s (i + t)
  rw [ePart_def]
  --> ⊢ (if v = 0 then a else ePart c s (v / 2) (i + 1) (a + v % 2 * eShare c s i)) = …
  split_ifs with h
  --> h : v = 0  ⊢ a = a + ∑ t ∈ bits v, eShare c s (i + t)
  · simp [h]
  --> h : ¬v = 0
  --> ⊢ ePart c s (v / 2) (i + 1) (a + v % 2 * eShare c s i) = a + ∑ t ∈ bits v, eShare c s (i + t)
  rw [ih _ (by omega), sum_bits_step v]
  --> ⊢ a + v % 2 * eShare c s i + ∑ t ∈ bits (v / 2), eShare c s (i + 1 + t) = a + ((v % 2) • eShare c s (i + 0) + ∑ i_1 ∈ bits (v / 2), eShare c s (i + (1 + i_1)))
  simp only [add_assoc, add_zero, smul_eq_mul]

theorem eDoubling_eq (v : ℕ) : eDoubling v = 2 ^ #(bits v) := by
  induction v using Nat.strong_induction_on with | _ v ih
  --> ih : ∀ m < v, eDoubling m = 2 ^ #(bits m)
  rw [eDoubling_def]
  --> ⊢ (if v = 0 then 1 else (1 + v % 2) * eDoubling (v / 2)) = 2 ^ #(bits v)
  split_ifs with h
  --> h : v = 0  ⊢ 1 = 2 ^ #(bits v)
  · simp [h]
  --> h : ¬v = 0  ⊢ (1 + v % 2) * eDoubling (v / 2) = 2 ^ #(bits v)
  rw [ih _ (by omega), card_eq_sum_ones (bits v), sum_bits_step v]
  --> ⊢ (1 + v % 2) * 2 ^ #(bits (v / 2)) = 2 ^ ((v % 2) • 1 + ∑ i ∈ bits (v / 2), 1)
  rcases v.mod_two_eq_zero_or_one with h | h <;> simp [h, pow_add]

theorem Valid.order (v : Valid f c) (hi : i < eFree c) : eOrder c i < eFree c ∧ eRank c (eOrder c i) = i ∧
    eShare c 2 i = (if i < eBits c 0 then 0 else eShare (eStart f) 2 (eBits (eStart f) 0 + (i - eBits c 0))) ∧
    (i < eBits c 0 ∨ eBits c 0 + eBits (eStart f) 1 ≤ i ∨ eShare c 0 i = 0) := by
  simpa only [eTest2_def, flag_zero, hi.not_ge, if_false] using v.t2 i (by have := v.size; /-> this : eFree c + min c 1 ≤ eSize c ∧ eSize c < 30 ∧ eFree c < 20 ∧ eScale c < 4194304 ∧ eUnit c < 4194304 ∧ 2 ≤ eJobs c ∧ eJobs c ≤ 64  ⊢ i < eSize c -/ omega)

noncomputable def perm (c b : ℕ) : ℕ := ∑ i ∈ (bits b).image (eOrder c), 2 ^ i

theorem Valid.injOn (v : Valid f c) : Set.InjOn (eOrder c) (Set.Iio (eFree c)) := Set.LeftInvOn.injOn fun _ hi => (v.order hi).2.1

theorem Valid.perm_lt (v : Valid f c) (hb : b < 2 ^ eFree c) : perm c b < 2 ^ eFree c :=
  Nat.geomSum_lt le_rfl (forall_mem_image.2 fun _ hi => (v.order (bits_lt hb hi)).1)

theorem Valid.bits_perm (v : Valid f c) (hb : b < 2 ^ eFree c) (g : ℕ → M) : ∑ i ∈ bits (perm c b), g i = ∑ i ∈ bits b, g (eOrder c i) := by
  rw [perm, bits_sum, sum_image (v.injOn.mono fun _ => bits_lt hb)]

theorem Valid.sum_perm (v : Valid f c) (g : ℕ → ℝ) : ∑ b ∈ range (2 ^ eFree c), g (perm c b) = ∑ b ∈ range (2 ^ eFree c), g b := by
  have inj : Set.InjOn (perm c) (range (2 ^ eFree c)) := fun a ha b hb e => by
    --> a : ℕ;  ha : a ∈ ↑(range (2 ^ eFree c));  b : ℕ;  hb : b ∈ ↑(range (2 ^ eFree c))
    --> e : perm c a = perm c b  ⊢ a = b
    refine bits_inj ((image_eq_image_iff_of_injOn (s := range (eFree c)) (by simpa using v.injOn)
      (fun _ h => mem_range.2 (bits_lt (mem_range.1 ha) h)) fun _ h => mem_range.2 (bits_lt (mem_range.1 hb) h)).1 ?_)
    --> ⊢ image (eOrder c) (bits a) = image (eOrder c) (bits b)
    simpa only [perm, bits_sum] using congrArg bits e
  rw [← sum_image inj, eq_of_subset_of_card_le (image_subset_iff.2 fun b hb => mem_range.2 (v.perm_lt (mem_range.1 hb))) (card_image_of_injOn inj).ge]

theorem Valid.sum_share (v : Valid f c) (h : Ok c) (hb : b < 2 ^ eFree c) (g : ℕ → ℕ) (e : ∀ i, eShare c s i = g (eOrder c i)) :
    ePart c s b 0 (eRest c s) = ∑ i ∈ present c (perm c b), g i := by
  simp only [h.sum_small (v.perm_lt hb), v.bits_perm hb, eRest_def, ePart_eq, zero_add, eTwo_eq, bits_ones, e, add_left_inj]
  --> ⊢ ∑ x ∈ range (eSize c - eFree c), g (eOrder c (eFree c + x)) = ∑ i ∈ range (eSize c - eFree c), g (eFree c + i)
  refine sum_congr rfl fun i hi => congrArg g ?_
  --> i : ℕ;  hi : i ∈ range (eSize c - eFree c)  ⊢ eOrder c (eFree c + i) = eFree c + i
  simpa only [eTest2_def, flag_zero, Nat.le_add_right, if_true] using v.t2 (eFree c + i) (by grind only [mem_range])

/-- State `b` has the total share `e j` for job `j`, the right code `R` and the doubling `w`. -/
structure At (c b : ℕ) (e : ℕ → ℕ) (R w : ℕ) : Prop where
  lt : b < 2 ^ eFree c
  left : e 0 = ∑ p ∈ state c b, eCode 0 p
  index : e 1 = 4294967296 * #(state c b) + b
  rate : ∀ j < eJobs c, 2 ≤ j → e j = nb (state c b) (eJob c j)
  right : R = ∑ p ∈ state c b, eCode 2 p
  doubling : w = 2 ^ #(bits b)

theorem Valid.at (v : Valid f c) (h : Ok c) (hb : b < 2 ^ eFree c) (he : ∀ j, e j = ePart c (eJob c j) b 0 (eRest c (eJob c j)))
    (hR : R = ePart c 2 b 0 (eRest c 2)) (hw : w = 2 ^ #(bits b)) : At c (perm c b) e R w := by
  have (s) (g : ℕ → ℕ) (e : ∀ i, eShare c s i = g (eCell c (eOrder c i))) : ePart c s b 0 (eRest c s) = ∑ p ∈ state c (perm c b), g p := by
    rw [state, sum_image h.injOn, v.sum_share h hb (g <| eCell c ·) e]
  refine ⟨v.perm_lt hb, ?_, ?_, fun j hj le => ?_, hR.trans (this _ _ (by simp [eShare_def])), ?_⟩
  --> ⊢ e 0 = ∑ p ∈ state c (perm c b), eCode 0 p
  · exact (he 0).trans (this _ _ (by simp [eShare_def, h.job]))
  --> ⊢ e 1 = 4294967296 * #(state c (perm c b)) + perm c b
  · rw [he, v.sum_share h hb (fun i => 4294967296 + if i < eFree c then 2 ^ i else 0) (by simp [eShare_def, h.job, eTwo_eq]), sum_add_distrib,
      sum_const_nat fun _ _ => rfl, state, card_image_of_injOn h.injOn, mul_comm, h.sum_small (v.perm_lt hb), sum_ite_of_false (by simp),
      sum_ite_of_true fun _ => bits_lt (v.perm_lt hb), sum_bits_pow, sum_const_zero, zero_add]
  --> j : ℕ;  hj : j < eJobs c;  le : 2 ≤ j  ⊢ e j = nb (state c (perm c b)) (eJob c j)
  · obtain ⟨i, rfl⟩ := Nat.exists_eq_add_of_le' le
    --> i : ℕ;  hj : i + 2 < eJobs c;  le : 2 ≤ i + 2  ⊢ e (i + 2) = nb (state c (perm c b)) (eJob c (i + 2))
    exact (he _).trans (this _ _ fun _ => by rw [eShare_def]; /-> ⊢ (have k := eOrder c x✝; have p := eCell c k; if 2 < eJob c (i + 2) then eAdj p (eJob c (i + 2)) else if eJob c (i + 2) ≠ 1 then eCode (eJob c (i + 2)) p else 4294967296 + if k < eFree c then eTwo k else 0) = eAdj (eCell c (eOrder c x✝)) (eJob c (i + 2)) -/ exact if_pos (by have := (h.exit hj).1; /-> this : Grid (eJob c (i + 2))  ⊢ 2 < eJob c (i + 2) -/ omega))
  --> ⊢ w = 2 ^ #(bits (perm c b))
  · rw [hw, card_eq_sum_ones, card_eq_sum_ones, v.bits_perm hb]

theorem Valid.states (v : Valid f c) (h : Ok c) (ne : c ≠ 0) {c0 dP dQ nP nQ nm N : ℕ} {share codeJ : ℕ → ℕ} (e0 : c0 = eStart f) (eP : dP = eBits c 0)
    (eQ : dQ = eBits c0 1) (hP : nP = eTwo dP) (hQ : nQ = eTwo dQ) (hm : nm = eTwo (eBits c0 2)) (eN : N = nP + nQ + nm)
    (eJ : ∀ J, codeJ J = ePart c0 2 J (eBits c0 0) (eRest c0 2)) (es : ∀ i, share i = let z := eJob c (i / N); let v := i % N
      if v < nP then ePart c z v 0 0 else if v < nP + nQ then ePart c z (v - nP) dP 0 else ePart c z (v - (nP + nQ)) (dP + dQ) (eRest c z)) :
    ∃ b : ℕ → ℕ → ℕ → ℕ, (∀ g : ℕ → ℝ, ∑ m ∈ range nm, ∑ Q ∈ range nQ, ∑ P ∈ range nP, g (b m Q P) = ∑ b ∈ range (2 ^ eFree c), g b) ∧
      (∀ j, j = 0 ∨ j < eJobs c ∧ 2 ≤ j ∧ eJob c j < 6144 → ∀ Q < nQ, share (N * j + nP + Q) = 0) ∧
      (∀ j p, 8 * p + 7 < nP → ∀ i < 8, share (N * j + (8 * p + i)) ≤ share (N * j + (8 * p + 7))) ∧
      ∀ m < nm, ∀ Q < nQ, ∀ P < nP, At c (b m Q P) (fun j => share (N * j + P) + share (N * j + nP + nQ + m) + share (N * j + nP + Q))
        (codeJ (nQ * m + Q)) (eDoubling P * eDoubling m * eDoubling Q) := by
  rw [eTwo_eq] at hP hQ hm
  --> hP : nP = 2 ^ dP;  hQ : nQ = 2 ^ dQ;  hm : nm = 2 ^ eBits c0 2
  have all : 2 ^ eFree c = nm * nQ * nP := by
    rw [← v.cut, hP, hQ, hm, eP, eQ, e0]
    --> ⊢ 2 ^ (eBits c 0 + eBits (eStart f) 1 + eBits (eStart f) 2) = 2 ^ eBits (eStart f) 2 * 2 ^ eBits (eStart f) 1 * 2 ^ eBits c 0
    ring
  refine ⟨fun m Q P => perm c (nP * (nQ * m + Q) + P), fun g => by rw [← v.sum_perm, all, sum_mul_add, sum_mul_add],
    fun j far Q lQ => ?_, fun j p lp i li => ?_, fun m lm Q lQ P lP => ?_⟩
  --> j : ℕ;  far : j = 0 ∨ j < eJobs c ∧ 2 ≤ j ∧ eJob c j < 6144;  Q : ℕ;  lQ : Q < nQ
  --> ⊢ share (N * j + nP + Q) = 0
  · replace far : eJob c j = 0 ∨ 2 < eJob c j ∧ eJob c j < 6144 := far.imp (fun e : j = 0 => by rw [e, h.job two_pos]) <| by
      --> ⊢ j < eJobs c ∧ 2 ≤ j ∧ eJob c j < 6144 → 2 < eJob c j ∧ eJob c j < 6144
      rintro ⟨hj, le, _⟩
      --> hj : j < eJobs c;  le : 2 ≤ j;  right✝ : eJob c j < 6144
      obtain ⟨i, rfl⟩ := Nat.exists_eq_add_of_le' le
      --> i : ℕ;  far : i + 2 = 0 ∨ i + 2 < eJobs c ∧ 2 ≤ i + 2 ∧ eJob c (i + 2) < 6144;  hj : i + 2 < eJobs c
      --> le : 2 ≤ i + 2;  right✝ : eJob c (i + 2) < 6144  ⊢ 2 < eJob c (i + 2) ∧ eJob c (i + 2) < 6144
      have := (h.exit hj).1
      --> this : Grid (eJob c (i + 2))
      omega
    have (i) (hi : i ∈ bits Q) : eShare c (eJob c j) (dP + i) = 0 := by
      have := And.intro (bits_lt (hQ ▸ lQ) hi) v.cut
      --> this : i < dQ ∧ eBits c 0 + eBits (eStart f) 1 + eBits (eStart f) 2 = eFree c
      subst e0
      --> eQ : dQ = eBits (eStart f) 1;  hm : nm = 2 ^ eBits (eStart f) 2
      --> eJ : ∀ (J : ℕ), codeJ J = ePart (eStart f) 2 J (eBits (eStart f) 0) (eRest (eStart f) 2)
      replace : eShare c 0 (dP + i) = 0 := by have := (v.order (i := dP + i) (by omega)).2.2.2; /-> this : dP + i < eBits c 0 ∨ eBits c 0 + eBits (eStart f) 1 ≤ dP + i ∨ eShare c 0 (dP + i) = 0 -/ omega
      simp [eShare_def, eCode_def, eTwo_eq, eAdj_def] at this ⊢
      --> this : 48 < eCell c (eOrder c (dP + i)) / 128  ⊢ (long)
      clear * - this far
      split_ifs <;> omega
    simpa [add_assoc, es, mul_add_div (show nP + Q < N by omega), lQ, ePart_eq, -Nat.mul_add_mod_self_left] using this
  --> j p : ℕ;  lp : 8 * p + 7 < nP;  i : ℕ;  li : i < 8
  --> ⊢ share (N * j + (8 * p + i)) ≤ share (N * j + (8 * p + 7))
  · have (i) (li : i < 2 ^ 3) : share (N * j + (8 * p + i)) = ePart c (eJob c j) (2 ^ 3 * p + i) 0 0 := by
      simp only [es, mul_add_div (show 8 * p + i < N by omega)]
      --> ⊢ (if 8 * p + i < nP then ePart c (eJob c j) (8 * p + i) 0 0 else if 8 * p + i < nP + nQ then ePart c (eJob c j) (8 * p + i - nP) dP 0 else ePart c (eJob c j) (8 * p + i - (nP + nQ)) (dP + dQ) (eRest c (eJob c j))) = …
      exact if_pos (by omega)
    rw [this i li, this 7 (by decide), ePart_eq, ePart_eq, sum_bits_append (d := 3) li, sum_bits_append (by decide)]
    --> ⊢ 0 + (∑ i ∈ bits i, eShare c (eJob c j) (0 + i) + ∑ i ∈ bits p, eShare c (eJob c j) (0 + (3 + i))) ≤ 0 + (∑ i ∈ bits 7, eShare c (eJob c j) (0 + i) + ∑ i ∈ bits p, eShare c (eJob c j) (0 + (3 + i)))
    gcongr
    --> ⊢ bits i ⊆ bits 7
    exact bits_ones 3 ▸ fun _ m => mem_range.2 (bits_lt (d := 3) li m)
  --> m : ℕ;  lm : m < nm;  Q : ℕ;  lQ : Q < nQ;  P : ℕ;  lP : P < nP
  --> ⊢ At c ((fun m Q P => perm c (nP * (nQ * m + Q) + P)) m Q P) … (codeJ (nQ * m + Q)) …
  have sP := hP ▸ sum_bits_append (M := ℕ) (hP ▸ lP)
  --> sP : ∀ (b : ℕ) (f : ℕ → ℕ), ∑ i ∈ bits (nP * b + P), f i = ∑ i ∈ bits P, f i + ∑ i ∈ bits b, f (dP + i)
  have sQ := hQ ▸ sum_bits_append (M := ℕ) (hQ ▸ lQ)
  --> sQ : ∀ (b : ℕ) (f : ℕ → ℕ), ∑ i ∈ bits (nQ * b + Q), f i = ∑ i ∈ bits Q, f i + ∑ i ∈ bits b, f (dQ + i)
  have lt := (mul_add_lt (mul_add_lt lm lQ) lP).trans_eq all.symm
  --> lt : nP * (nQ * m + Q) + P < 2 ^ eFree c
  refine v.at h lt (fun j => ?_) ?_ ?_
  --> j : ℕ  ⊢ … = ePart c (eJob c j) (nP * (nQ * m + Q) + P) 0 (eRest c (eJob c j))
  · simp only [add_assoc (N * j), es, mul_add_div (show P < N by omega), mul_add_div (show nP + Q < N by omega),
      mul_add_div (show nP + nQ + m < N by omega), ePart_eq, sP, sQ, Nat.add_sub_cancel_left, zero_add]
    rw [if_pos lP, if_neg (by omega), if_neg (by omega), if_neg (by omega), if_pos (by omega)]
    --> ⊢ ∑ x ∈ bits P, eShare c (eJob c j) x + (eRest c (eJob c j) + ∑ t ∈ bits m, eShare c (eJob c j) (dP + dQ + t)) + ∑ t ∈ bits Q, eShare c (eJob c j) (dP + t) = eRest c (eJob c j) + (∑ x ∈ bits P, eShare c (eJob c j) x + (∑ t ∈ bits Q, eShare c (eJob c j) (dP + t) + ∑ i ∈ bits m, eShare c (eJob c j) (dP + (dQ + i))))
    simp only [add_assoc dP]
    --> ⊢ ∑ x ∈ bits P, eShare c (eJob c j) x + (eRest c (eJob c j) + ∑ x ∈ bits m, eShare c (eJob c j) (dP + (dQ + x))) + … = …
    ring
  --> ⊢ codeJ (nQ * m + Q) = ePart c 2 (nP * (nQ * m + Q) + P) 0 (eRest c 2)
  · simp only [ePart_eq, zero_add]
    --> ⊢ codeJ (nQ * m + Q) = eRest c 2 + ∑ x ∈ bits (nP * (nQ * m + Q) + P), eShare c 2 x
    rw [sum_congr rfl fun i hi => (v.order (bits_lt lt hi)).2.2.1, sP, v.rest.resolve_left ne, ← eP,
      sum_ite_of_true fun _ => bits_lt (hP ▸ lP)]
    --> ⊢ codeJ (nQ * m + Q) = eRest (eStart f) 2 + (∑ x ∈ bits P, 0 + ∑ i ∈ bits (nQ * m + Q), if dP + i < dP then 0 else eShare (eStart f) 2 (eBits (eStart f) 0 + (dP + i - dP)))
    simp [eJ, ePart_eq, e0]
  --> ⊢ eDoubling P * eDoubling m * eDoubling Q = 2 ^ #(bits (nP * (nQ * m + Q) + P))
  · simp only [eDoubling_eq, card_eq_sum_ones, sP, sQ]
    --> ⊢ ((2 ^ ∑ x ∈ bits P, 1) * 2 ^ ∑ x ∈ bits m, 1) * 2 ^ ∑ x ∈ bits Q, 1 = 2 ^ (∑ x ∈ bits P, 1 + (∑ x ∈ bits Q, 1 + ∑ x ∈ bits m, 1))
    ring

theorem Ok.decode (h : Ok c) (hb : b < 2 ^ eFree c) (n : ℕ) : (4294967296 * n + b) / 4294967296 = n ∧ (4294967296 * n + b) % 4294967296 = b :=
  mul_add_div (hb.trans ((Nat.pow_lt_pow_right one_lt_two h.size.2.2.1).trans (by norm_num))) n

theorem At.small (a : At c b e R w) (h : Ok c) {own : ℕ → ℕ} {small : ℕ → ℕ → ℕ}
    (eo : ∀ i, own i = let old := eWord (i % 2) (eBase c + i / 4); if eBase c < eNarrow then 0 else if i / 2 % 2 = 0 then old else eBalance c (i % 2) (i / 4) 4 old)
    (es : ∀ k x, small k x = eQuarter (own (x % 4294967296 / 8 * 4 + k * 2 + x / 4294967296 % 2)) (x / 2 % 4)) :
    Short c b (small 1 (e 1)) ∧ (eNarrow ≤ eBase c → small 0 (e 1) = stored c b) := by
  have (k n : ℕ) (_ : k < 2) : letI i := b / 8 * 4 + k * 2 + n % 2; i % 2 = n % 2 ∧ i / 4 = b / 8 ∧ i / 2 % 2 = k := by omega
  simp only [es, eo, a.index, h.decode a.lt, this, Nat.reduceLT, show (4294967296 * #(state c b) + b) / 2 % 4 = b / 2 % 4 by clear * -; omega]
  by_cases narrow : eBase c < eNarrow
  --> narrow : eBase c < eNarrow  ⊢ (long)
  · simp [narrow, narrow.not_ge, Short, eQuarter_eq, lane]
  --> narrow : ¬eBase c < eNarrow  ⊢ (long)
  · simpa [narrow, h.stored_narrow a.lt narrow, eQuarter_eq (eWord_lt ..)] using (h.net_eq a.lt).2 narrow

def biased (x : ℤ) : ℕ := (9223372036854775808 + x).toNat

theorem Ok.biased (h : Ok c) : (biased (amount c j b) - 9223372036854775808 : ℝ) = amount c j b := by
  have := (h.net_lt b).1
  --> this : -7 * 2 ^ 60 < net c b
  rw [sub_eq_iff_eq_add']
  --> ⊢ ↑(Hull.biased (amount c j b)) = 9223372036854775808 + ↑(amount c j b)
  exact_mod_cast Int.toNat_of_nonneg (by rw [amount]; /-> ⊢ 0 ≤ 9223372036854775808 + if j = 0 then net c b else if j = 1 then 0 else ↑(2 * eScale c * nb (state c b) (eJob c j) * stored c b) -/ split_ifs <;> omega)

theorem At.amount (a : At c b e R w) (h : Ok c) (hj : j < eJobs c) (ne : j ≠ 1) (short : Short c b k) : eAmount c j (e 1) (e j) k = biased (amount c j b) := by
  simp only [eAmount_def, a.index, h.decode a.lt, h.field, ← stored.eq_1, Hull.amount, biased]
  --> ⊢ (if j ≠ 0 then 9223372036854775808 + 2 * eScale c * e j * stored c b else if k = 0 then eBalance c (#(state c b) % 2) (b / 8) (b / 2 % 4) (stored c b) else 9223372036854775808 + eUnit c * k - eUnit c * 32768) = (9223372036854775808 + if j = 0 then net c b else if j = 1 then 0 else ↑(2 * eScale c * nb (state c b) (eJob c j) * stored c b)).toNat
  by_cases z : j = 0 <;> simp only [z, ne, ite_not, ↓reduceIte]
  --> z : j = 0  ⊢ (if k = 0 then … else …) = (9223372036854775808 + net c b).toNat
  · have e := (h.net_eq a.lt).1
    --> a : At c b e✝ R w
    --> e : ↑(eBalance c (#(state c b) % 2) (b / 8) (b / 2 % 4) (stored c b)) = 2 ^ 63 + net c b
    rw [Short, mul_sub, ← Nat.cast_mul] at short
    --> short : k ≠ 0 → net c b = ↑(eUnit c * k) - ↑(eUnit c) * 32768
    split_ifs <;> omega
  --> z : ¬j = 0  ⊢ … = (9223372036854775808 + …).toNat
  rw [a.rate j hj] <;> omega

theorem At.exit (a : At c b e R w) (h : Ok c) (hj : j < eJobs c) (le : 2 ≤ j) : e j ≤ 4 ∧ Hull.amount c j b = (eField c 8 * e j * stored c b : ℕ) := by
  simp only [Hull.amount, show j ≠ 0 ∧ j ≠ 1 by omega, ↓reduceIte, a.rate j hj le, nb_le, h.field, true_and]

theorem Valid.seat (v : Valid f c) : eLeader c 0 = 0 ∧ eSeat c 0 = 0 := by
  have := (flag_zero.1 ((eTest3_def ..).symm.trans (v.t3 0 (by have := v.size; omega)))).1
  --> this : if 0 < 2 then eJob c 0 = 0 ∧ eLeader c 0 = 0 ∧ eSeat c 0 = 0 else eInside (eJob c 0) 44 53 = 1 ∧ ePos c (eJob c 0) = 0 ∧ eExits c (eJob c 0) (0 - 2) 0 = 0
  exact ((if_pos two_pos).mp this).2

theorem Valid.job (v : Valid f c) (hj : j < eJobs c) : eSeat c j < min (eVariants f) 64 ∧ eLeader c j < eJobs c ∧ eLeader c (eLeader c j) = eLeader c j ∧
    eAlike 0 (eJob c (eLeader c j)) (eJob c j) = 1 ∧ eAlike 2 (eVariant f (eSeat c j)) (eJob c j) = 1 ∧
    (eAlone (eLeader c j) (eJob c (eLeader c j)) ≠ 1 ∨ j = eLeader c j) :=
  (flag_zero.1 ((eTest3_def ..).symm.trans (v.t3 j hj))).2

theorem Valid.alone (v : Valid f c) (hi : i < eJobs c) (leads : eLeader c i = i) (a : eAlone i (eJob c i) = 1) (g : ℕ → M) :
    ∑ j ∈ range (eJobs c), (if eLeader c j = i then g j else 0) = g i := by
  rw [sum_eq_single_of_mem i (mem_range.2 hi) fun j hj ne => if_neg fun e => ?_, if_pos leads]
  --> j : ℕ;  hj : j ∈ range (eJobs c);  ne : j ≠ i;  e : eLeader c j = i  ⊢ False
  simpa [e, a, ne] using (v.job (mem_range.1 hj)).2.2.2.2.2

theorem alike (h : eAlike s a z = 1) : eUp a = eUp z ∧ eExtra s a = eExtra s z := by rwa [eAlike_def, flag_one] at h

theorem At.codes (a : At c b e R w) (h : Ok c) (ne : c ≠ 0) (hj : j < eJobs c) :
    Codes (worth (target (state c b) (eJob c j))) (eUp (eJob c j) * e 0 + eExtra 0 (eJob c j)) (eUp (eJob c j) * R + eExtra 2 (eJob c j)) := by
  rw [a.left, a.right]
  --> ⊢ Codes … (eUp (eJob c j) * ∑ p ∈ state c b, eCode 0 p + eExtra 0 (eJob c j)) (eUp (eJob c j) * ∑ p ∈ state c b, eCode 2 p + eExtra 2 (eJob c j))
  refine codes_target h.box ⟨_, (h.cell_mem (i := eFree c) (by have := h.valid.choose_spec.size; omega)).2 (by omega)⟩ ((h.card_lt b).trans (by omega))
    ((lt_or_ge j 2).imp (fun lt => by rwa [h.job lt]) fun le => ?_)
  --> le : 2 ≤ j  ⊢ Grid (eJob c j) ∧ eJob c j ∉ state c b
  obtain ⟨i, rfl⟩ := Nat.exists_eq_add_of_le' le
  --> i : ℕ;  hj : i + 2 < eJobs c;  le : 2 ≤ i + 2  ⊢ Grid (eJob c (i + 2)) ∧ eJob c (i + 2) ∉ state c b
  exact ⟨(h.exit hj).1, by simp [h.mem_state, (h.exit hj).2.1]⟩

end CP.Hull

end

section -- Gen.Lower.Engine_Settle



/-! Costs, which estimate their targets from above, and the sampling of a group of eight sets. -/

namespace CP.Hull
open Finset Numerics Chance
open Real hiding sign
open CP.Path (sign)

variable {S T : Set ℕ} {Q R claim f i k n r N : ℕ} {X X' : Draw → ℝ} {t t' : ℝ}

theorem est_add (h : Est S (fun d => exp (X d)) t) (h' : Est (T \ S) (fun d => exp (X' d)) t') (hS : S ⊆ T) :
    Est T (fun d => exp (X d + X' d)) (t * t') := by
  simpa only [exp_add, max_eq_right (exp_nonneg _)] using h.mul h' hS

theorem est_sum (key : ℕ → ℕ) {X : ℕ → Draw → ℝ} {t : ℕ → ℝ} (h : ∀ i < n, Est {j ∈ S | key j = i} (fun d => exp (X i d)) (t i)) :
    Est S (fun d => exp (∑ i ∈ range n, X i d)) (∏ i ∈ range n, t i) := by
  induction n generalizing S with
  --> h : ∀ i < 0, Est {j | j ∈ S ∧ key j = i} (fun d => rexp (X i d)) (t i)
  --> ⊢ Est S (fun d => rexp (∑ i ∈ range 0, X i d)) (∏ i ∈ range 0, t i)
  | zero => exact .const zero_le_one (by simp)
  | succ n ih =>
    --> ih : ∀ {S : Set ℕ}, (∀ i < n, Est {j | j ∈ S ∧ key j = i} (fun d => rexp (X i d)) (t i)) → Est S (fun d => rexp (∑ i ∈ range n, X i d)) (∏ i ∈ range n, t i)
    --> h : ∀ i < n + 1, Est {j | j ∈ S ∧ key j = i} (fun d => rexp (X i d)) (t i)
    --> ⊢ Est S (fun d => rexp (∑ i ∈ range (n + 1), X i d)) (∏ i ∈ range (n + 1), t i)
    simp only [sum_range_succ_comm, prod_range_succ_comm]
    --> ⊢ Est S (fun d => rexp (X n d + ∑ i ∈ range n, X i d)) (t n * ∏ i ∈ range n, t i)
    exact est_add (h n (by omega)) (ih fun i hi => (h i (by omega)).mono (by grind) le_rfl) (by grind)

/-- `Y d n` is a bet that the fraction `x / n` of a claim holds. -/
def Pays (x : ℝ) (Y : Draw → ℕ → ℕ) : Prop :=
  0 ≤ x ∧ ∀ n, 0 < n → Est .univ (fun d => exp (betC * (2 ^ 40 - Y d n) / 2 ^ 32)) (1 - betC + betC * x / n)

theorem ePick_spec (rest f e0 e1 e2 e3 e4 e5 e6 : ℕ) :
    ∃ I : ℕ → Finset ℕ, ∀ r < rest, ∃ j < 8, r ∈ I j ∧ ePick r rest f e0 e1 e2 e3 e4 e5 e6 = j + 8 * #(I j) := by
  have e := (ePick_def · rest f e0 e1 e2 e3 e4 e5 e6)
  lets e
  --> s0 : ℕ;  s0_eq : s0 = 0;  s1 : ℕ;  s1_eq : s1 = min (wadd s0 (wmul (wmul f e0) 1)) rest;  s2 : ℕ
  --> s2_eq : s2 = min (wadd s1 (wmul (wmul f e1) 2)) rest;  s3 : ℕ
  --> s3_eq : s3 = min (wadd s2 (wmul (wmul f e2) 2)) rest;  s4 : ℕ
  --> s4_eq : s4 = min (wadd s3 (wmul (wmul f e3) 4)) rest;  s5 : ℕ
  --> s5_eq : s5 = min (wadd s4 (wmul (wmul f e4) 2)) rest;  s6 : ℕ
  --> s6_eq : s6 = min (wadd s5 (wmul (wmul f e5) 4)) rest;  s7 : ℕ
  --> s7_eq : s7 = min (wadd s6 (wmul (wmul f e6) 4)) rest
  --> e : ∀ (x : ℕ), ePick x rest f e0 e1 e2 e3 e4 e5 e6 = if x < s1 then 0 + 8 * (s1 - s0) else if x < s2 then 1 + 8 * (s2 - s1) else if x < s3 then 2 + 8 * (s3 - s2) else if x < s4 then 3 + 8 * (s4 - s3) else if x < s5 then 4 + 8 * (s5 - s4) else if x < s6 then 5 + 8 * (s6 - s5) else if x < s7 then 6 + 8 * (s7 - s6) else 7 + 8 * (rest - s7)
  let s (j : ℕ) := [s0, s1, s2, s3, s4, s5, s6, s7].getD j rest
  refine ⟨fun j => Ico (s j) (s (j + 1)), fun r hr => ?_⟩
  --> r : ℕ;  hr : r < rest
  --> ⊢ ∃ j < 8, r ∈ (fun j => Ico (s j) (s (j + 1))) j ∧ ePick r rest f e0 e1 e2 e3 e4 e5 e6 = j + 8 * #((fun j => Ico (s j) (s (j + 1))) j)
  have : ¬r < s0 := s0_eq ▸ r.not_lt_zero
  simp only [e, mem_Ico, Nat.card_Ico, ← not_lt]
  --> ⊢ ∃ j < 8, (¬r < s j ∧ r < s (j + 1)) ∧ (if r < s1 then 0 + 8 * (s1 - s0) else if r < s2 then 1 + 8 * (s2 - s1) else if r < s3 then 2 + 8 * (s3 - s2) else if r < s4 then 3 + 8 * (s4 - s3) else if r < s5 then 4 + 8 * (s5 - s4) else if r < s6 then 5 + 8 * (s6 - s5) else if r < s7 then 6 + 8 * (s7 - s6) else 7 + 8 * (rest - s7)) = j + 8 * (s (j + 1) - s j)
  let P x := ∃ j < 8, (¬r < s j ∧ r < s (j + 1)) ∧ x = j + 8 * (s (j + 1) - s j)
  have step (j : Fin 8) {x} (h : ¬r < s (j + 1) → P x) (a : ¬r < s j) : P (if r < s (j + 1) then j + 8 * (s (j + 1) - s j) else x) :=
    iteInduction (fun b => ⟨j, j.2, ⟨a, b⟩, rfl⟩) h
  exact step 0 (step 1 <| step 2 <| step 3 <| step 4 <| step 5 <| step 6 fun a => ⟨7, by decide, ⟨a, hr⟩, rfl⟩) this

theorem est_trial (h : Facts) {rest : ℕ} {pick : ℕ → ℕ} (hI : ∃ I : ℕ → Finset ℕ, ∀ r < rest, ∃ j < 8, r ∈ I j ∧ pick r = j + 8 * #(I j))
    (Y : Draw → ℕ → ℕ → ℕ) (x : ℕ → ℝ) (hi : i ∈ S) (hk : k ∈ S \ {i}) (hN : 0 < N) (le : rest ≤ N) (hY : ∀ j < 8, Pays (x j) (Y · j)) :
    Est S (fun d => exp (betC * (2 ^ 40 - (if rest ≤ randint d i N then 1099511627776 else
      Y (part d k) (pick (randint d i N) % 8) (pick (randint d i N) / 8) : ℕ)) / 2 ^ 32)) (1 + betC * (∑ j ∈ range 8, x j - rest) / N) := by
  obtain ⟨I, hI⟩ := hI
  --> I : ℕ → Finset ℕ;  hI : ∀ r < rest, ∃ j < 8, r ∈ I j ∧ pick r = j + 8 * #(I j)
  have c0 := h.eParameters.1
  --> c0 : 0 ≤ betC
  let g (r j : ℕ) := if r ∈ I j then betC * x j / #(I j) else 0
  have pos (r j) (hj : j ∈ range 8) : 0 ≤ g r j := ite_nonneg (by have := (hY j (mem_range.1 hj)).1; positivity) le_rfl
  refine .randint i N (fun r d => exp (betC * (2 ^ 40 - (if rest ≤ r then 1099511627776 else Y (part d k) (pick r % 8) (pick r / 8) : ℕ)) / 2 ^ 32))
    (fun r => 1 - (if r < rest then betC else 0) + ∑ j ∈ range 8, g r j) hi hN ?_ fun r _ => ?_
  --> ⊢ ∑ r ∈ range N, ((1 - if r < rest then betC else 0) + ∑ j ∈ range 8, g r j) ≤ ↑N * …
  · rw [sum_add_distrib, sum_sub_distrib, sum_guard le, sum_comm, mul_add, mul_div_cancel₀ _ (by positivity), mul_sub, mul_sum]
    --> ⊢ ∑ x ∈ range N, 1 - ∑ i ∈ range rest, betC + ∑ y ∈ range 8, ∑ x ∈ range N, g x y ≤ ↑N * 1 + (∑ i ∈ range 8, betC * x i - betC * ↑rest)
    grw [sum_le_sum (s := range 8) (g := fun j => betC * x j) fun j hj => ?_]
    --> ⊢ … + ∑ i ∈ range 8, betC * x i ≤ …
    · simp only [sum_const, card_range, nsmul_eq_mul]
      --> ⊢ ↑N * 1 - ↑rest * betC + ∑ i ∈ range 8, betC * x i ≤ ↑N * 1 + (∑ i ∈ range 8, betC * x i - betC * ↑rest)
      linarith
    --> j : ℕ;  hj : j ∈ range 8  ⊢ ∑ x ∈ range N, g x j ≤ betC * x j
    have := (hY j (mem_range.1 hj)).1
    --> this : 0 ≤ x j
    grw [sum_ite_mem, sum_const, nsmul_eq_mul, inter_subset_right]
    --> ⊢ ↑(#(I j)) * (betC * x j / ↑(#(I j))) ≤ betC * x j
    exact le_of_eq_of_le (by ring) (mul_le_of_le_one_right (by positivity) (div_self_le_one (#(I j) : ℝ)))
  --> r : ℕ;  x✝ : r < N
  --> ⊢ Est (S \ {i}) (fun d => rexp (betC * (2 ^ 40 - ↑(if rest ≤ r then 1099511627776 else Y (part d k) (pick r % 8) (pick r / 8))) / 2 ^ 32)) ((1 - if r < rest then betC else 0) + ∑ j ∈ range 8, g r j)
  have := sum_nonneg (pos r)
  --> this : 0 ≤ ∑ i ∈ range 8, g r i
  simp only [← not_le, ite_not]
  --> ⊢ Est (S \ {i}) … ((1 - if rest ≤ r then 0 else betC) + ∑ j ∈ range 8, g r j)
  split_ifs with lt
  --> lt : rest ≤ r
  --> ⊢ Est (S \ {i}) (fun d => rexp (betC * (2 ^ 40 - ↑1099511627776) / 2 ^ 32)) (1 - 0 + ∑ j ∈ range 8, g r j)
  · exact .const (by linarith) (by norm_num [this])
  --> lt : ¬rest ≤ r
  --> ⊢ Est (S \ {i}) (fun d => rexp (betC * (2 ^ 40 - ↑(Y (part d k) (pick r % 8) (pick r / 8))) / 2 ^ 32)) (1 - betC + ∑ j ∈ range 8, g r j)
  obtain ⟨j, hj, hit, e⟩ := hI r (not_le.1 lt)
  --> j : ℕ;  hj : j < 8;  hit : r ∈ I j;  e : pick r = j + 8 * #(I j)
  simp only [e, add_comm j, mul_add_div hj]
  --> ⊢ Est (S \ {i}) (fun d => rexp (betC * (2 ^ 40 - ↑(Y (part d k) j #(I j))) / 2 ^ 32)) (1 - betC + ∑ j ∈ range 8, g r j)
  exact (((hY j hj).2 _ (card_pos.2 ⟨r, hit⟩)).part hk).le (add_le_add le_rfl ((if_pos hit).ge.trans (single_le_sum (pos r) (mem_range.2 hj))))

structure Given : Prop where
  facts : Facts
  crude : Spec.Crude (fun k s X => half k s X (hOwn k s X)) crude
  start : Spec.Start betC fun d k L R B q => start d k L R B q (hOwn k 0 L) (hOwn k 1 R)

theorem pays (h : Given) (hk : k < 2) {w L B l : ℕ} (hv : w ≠ 0 → Codes t L R ∧ l = hOwn k 0 L ∧ r = hOwn k 1 R ∧ 0 ≤ sign k * (2 ^ 44 * t - B)) :
    Pays (w * (sign k * (2 ^ 44 * t - B))) fun d n => if w ≤ n / 35184372088832 then 2199023255552 else start d k L R B ((n - 1) / w + 1) l r := by
  obtain ⟨c0, c1, -⟩ := h.facts.eParameters
  --> c0 : 0 ≤ betC;  c1 : rexp (-256 * betC) ≤ 1 - betC
  have pos : 0 ≤ w * (sign k * (2 ^ 44 * t - B)) := if z : w = 0 then by simp [z] else mul_nonneg w.cast_nonneg (hv z).2.2.2
  refine ⟨pos, fun n hn => ?_⟩
  --> n : ℕ;  hn : 0 < n
  --> ⊢ Est Set.univ (fun d => rexp (betC * (2 ^ 40 - ↑((fun d n => …) d n)) / 2 ^ 32)) (1 - betC + betC * (↑w * (sign k * (2 ^ 44 * t - ↑B))) / ↑n)
  dsimp only
  --> ⊢ Est Set.univ (fun d => rexp (betC * (2 ^ 40 - ↑(if w ≤ n / 35184372088832 then 2199023255552 else …)) / 2 ^ 32)) …
  split_ifs with lt
  --> lt : w ≤ n / 35184372088832
  --> ⊢ Est Set.univ (fun d => rexp (betC * (2 ^ 40 - ↑2199023255552) / 2 ^ 32)) …
  · exact (Est.const ((exp_nonneg _).trans c1) fun _ => (congrArg exp (by push_cast; ring)).trans_le c1).le (le_add_of_nonneg_right (by positivity))
  --> lt : ¬w ≤ n / 35184372088832
  --> ⊢ Est Set.univ (fun d => rexp (betC * (2 ^ 40 - ↑(start d k L R B ((n - 1) / w + 1) l r)) / 2 ^ 32)) …
  have w0 : 0 < w := by omega
  obtain ⟨⟨T, halves, some, rfl⟩, rfl, rfl, le⟩ := hv w0.ne'
  --> T : Finset Problem.Site;  halves : Spec.Halves T L R;  some : T.Nonempty
  --> pos : 0 ≤ ↑w * (sign k * (2 ^ 44 * ext T - ↑B));  le : 0 ≤ sign k * (2 ^ 44 * ext T - ↑B)
  --> hv : w ≠ 0 → Codes (ext T) L R ∧ hOwn k 0 L = hOwn k 0 L ∧ hOwn k 1 R = hOwn k 1 R ∧ 0 ≤ sign k * (2 ^ 44 * ext T - ↑B)
  --> ⊢ Est Set.univ (fun d => rexp (betC * (2 ^ 40 - ↑(start d k L R B ((n - 1) / w + 1) (hOwn k 0 L) (hOwn k 1 R))) / 2 ^ 32)) (1 - betC + betC * (↑w * (sign k * (2 ^ 44 * ext T - ↑B))) / ↑n)
  refine (h.start k hk halves some _ _ le (Nat.succ_pos _)).le (add_le_add le_rfl ?_)
  --> ⊢ betC * Path.excess k (2 ^ 44) T B / ↑((n - 1) / w).succ ≤ betC * (↑w * (sign k * (2 ^ 44 * ext T - ↑B))) / ↑n
  rw [← mul_div_mul_left _ _ (Nat.cast_ne_zero.2 w0.ne'), mul_left_comm, ← Nat.cast_mul]
  --> ⊢ betC * (↑w * Path.excess k (2 ^ 44) T B) / ↑(w * ((n - 1) / w).succ) ≤ …
  exact div_le_div_of_nonneg_left (mul_nonneg c0 pos) (by positivity) (Nat.cast_le.2 (Nat.le_of_pred_lt (Nat.lt_mul_div_succ _ w0)))

/-- The weight of a path in this pass. -/
class Weight where
  omega : ℕ
  pos : 0 < omega

variable [Weight]

noncomputable def kappa : ℝ := betC / (2 ^ 32 * Weight.omega)

theorem kappa_nonneg (h : Facts) : 0 ≤ kappa := div_nonneg h.eParameters.1 (by positivity)

def Above (S : Set ℕ) (X : Draw → ℝ) (t : ℝ) : Prop := Score S (fun d => -kappa * X d) (-kappa * t)

theorem Above.of_le (a : Above S X t) (h : Facts) (le : ∀ d, X d - t ≤ X' d - t') : Above S X' t' :=
  Score.of_le a fun d => by linarith [mul_le_mul_of_nonneg_left (le d) (kappa_nonneg h)]

theorem Above.const (e : ∀ d, X d = t) : Above S X t := Score.const fun d => by rw [e]

theorem Above.parts {X : ℕ → Draw → ℝ} (t : ℕ → ℝ) (a : ∀ i < n, Above .univ (X i) (t i)) :
    Above .univ (fun d => ∑ i ∈ range n, X i (part d i)) (∑ i ∈ range n, t i) := by
  simpa only [Above, mul_sum] using (Score.sum n fun i hi => Score.part (a i hi) (Set.mem_singleton i)).univ

theorem Above.sum (key : ℕ → ℕ) {X : ℕ → Draw → ℝ} (t : ℕ → ℝ) (a : ∀ i < n, Above {j ∈ S | key j = i} (X i) (t i)) :
    Above S (fun d => ∑ i ∈ range n, X i d) (∑ i ∈ range n, t i) := by
  simp only [Above, mul_sum]
  --> ⊢ Score S (fun d => ∑ i ∈ range n, -kappa * X i d) (∑ i ∈ range n, -kappa * t i)
  rw [Score, exp_sum]
  --> ⊢ Est S (fun d => rexp (∑ i ∈ range n, -kappa * X i d)) (∏ x ∈ range n, rexp (-kappa * t x))
  exact est_sum key a

/-- The random numbers of groups `Q` to `Q + n - 1`. -/
def slots (Q n : ℕ) : Set ℕ := {j | 2 ^ 26 ≤ j ∧ Q ≤ j % 2 ^ 26 ∧ j % 2 ^ 26 < Q + n}

omit [Weight] in
theorem mem_slots (h : Q < 2 ^ 26) (i : ℕ) : let S := {j ∈ slots Q 1 | j / 2 ^ 27 - 1 = i}
    Q + 67108864 * (2 * i + 2) ∈ S ∧ Q + 67108864 * (2 * i + 3) ∈ S \ {Q + 67108864 * (2 * i + 2)} := by
  simp only [slots, Set.mem_ofPred_eq, Set.mem_sdiff, Set.mem_singleton_iff]
  --> ⊢ ((2 ^ 26 ≤ Q + 67108864 * (2 * i + 2) ∧ Q ≤ (Q + 67108864 * (2 * i + 2)) % 2 ^ 26 ∧ (Q + 67108864 * (2 * i + 2)) % 2 ^ 26 < Q + 1) ∧ (Q + 67108864 * (2 * i + 2)) / 2 ^ 27 - 1 = i) ∧ ((2 ^ 26 ≤ Q + 67108864 * (2 * i + 3) ∧ Q ≤ (Q + 67108864 * (2 * i + 3)) % 2 ^ 26 ∧ (Q + 67108864 * (2 * i + 3)) % 2 ^ 26 < Q + 1) ∧ (Q + 67108864 * (2 * i + 3)) / 2 ^ 27 - 1 = i) ∧ ¬Q + 67108864 * (2 * i + 3) = Q + 67108864 * (2 * i + 2)
  omega

def Pool (Q n : ℕ) (X : ℕ → Draw → ℕ) (t : ℝ) : Prop := Avg (slots Q n) (128 ^ n) (fun u d => exp (-kappa * X u d)) (exp (-kappa * t))

theorem Pool.const (e : k = t) : Pool Q n (fun _ _ => k) t := Avg.const (exp_nonneg _) (by simp [e])

theorem Pool.sum {X : ℕ → ℕ → Draw → ℕ} {t : ℕ → ℝ} (h : ∀ i < n, Pool (Q + i) 1 (X i) (t i)) :
    Pool Q n (fun u d => ∑ i ∈ range n, X i (u / 128 ^ i % 128) d) (∑ i ∈ range n, t i) := by
  induction n with
  --> h : ∀ i < 0, Pool (Q + i) 1 (X i) (t i)
  --> ⊢ Pool Q 0 (fun u d => ∑ i ∈ range 0, X i (u / 128 ^ i % 128) d) (∑ i ∈ range 0, t i)
  | zero => simpa using Pool.const Nat.cast_zero
  | succ n ih =>
    --> ih : (∀ i < n, Pool (Q + i) 1 (X i) (t i)) → Pool Q n (fun u d => ∑ i ∈ range n, X i (u / 128 ^ i % 128) d) (∑ i ∈ range n, t i)
    --> h : ∀ i < n + 1, Pool (Q + i) 1 (X i) (t i)
    --> ⊢ Pool Q (n + 1) (fun u d => ∑ i ∈ range (n + 1), X i (u / 128 ^ i % 128) d) (∑ i ∈ range (n + 1), t i)
    obtain ⟨e, le, est⟩ := ih fun i _ => h i (by omega)
    --> e : ℕ → ℝ;  le : ∑ q ∈ range (128 ^ n), e q ≤ ↑(128 ^ n) * rexp (-kappa * ∑ i ∈ range n, t i)
    --> est : ∀ q < 128 ^ n, Est (slots Q n) ((fun u d => rexp (-kappa * ↑((fun u d => ∑ i ∈ range n, X i (u / 128 ^ i % 128) d) u d))) q) (e q)
    obtain ⟨e', le', est'⟩ := h n (by omega)
    --> e' : ℕ → ℝ;  le' : ∑ q ∈ range (128 ^ 1), e' q ≤ ↑(128 ^ 1) * rexp (-kappa * t n)
    --> est' : ∀ q < 128 ^ 1, Est (slots (Q + n) 1) ((fun u d => rexp (-kappa * ↑(X n u d))) q) (e' q)
    rw [pow_one] at le' est'
    --> le' : ∑ q ∈ range 128, e' q ≤ ↑128 * rexp (-kappa * t n)
    --> est' : ∀ q < 128, Est (slots (Q + n) 1) ((fun u d => rexp (-kappa * ↑(X n u d))) q) (e' q)
    refine ⟨fun u => e (u % 128 ^ n) * e' (u / 128 ^ n), ?_, fun u hu => ?_⟩
    --> ⊢ ∑ q ∈ range (128 ^ (n + 1)), (fun u => e (u % 128 ^ n) * e' (u / 128 ^ n)) q ≤ ↑(128 ^ (n + 1)) * rexp (-kappa * ∑ i ∈ range (n + 1), t i)
    · have := sum_nonneg fun u hu => (est' u (mem_range.1 hu)).nonneg
      --> this : 0 ≤ ∑ i ∈ range 128, e' i
      rw [pow_succ', sum_div_mod _ _ fun q r => e r * e' q, sum_comm, ← sum_mul_sum, sum_range_succ t, mul_add, exp_add, Nat.cast_mul]
      --> ⊢ (∑ i ∈ range (128 ^ n), e i) * ∑ j ∈ range 128, e' j ≤ ↑128 * ↑(128 ^ n) * (rexp (-kappa * ∑ x ∈ range n, t x) * rexp (-kappa * t n))
      exact (mul_le_mul le le' this (by positivity)).trans_eq (by ring)
    --> u : ℕ;  hu : u < 128 ^ (n + 1)
    --> ⊢ Est (slots Q (n + 1)) ((fun u d => rexp (-kappa * ↑(… u d))) u) ((fun u => e (u % 128 ^ n) * e' (u / 128 ^ n)) u)
    have lt := Nat.div_lt_of_lt_mul (pow_succ 128 n ▸ hu)
    --> lt : u / 128 ^ n < 128
    refine (est_add (est _ (u.mod_lt (by positivity))) ((est' _ lt).mono (by grind [slots]) le_rfl) (by grind [slots])).of_le fun d => ?_
    --> d : Draw
    --> ⊢ … u d ≤ rexp (-kappa * ↑((fun u d => ∑ i ∈ range n, X i (u / 128 ^ i % 128) d) (u % 128 ^ n) d) + -kappa * ↑(X n (u / 128 ^ n) d))
    simp only [sum_range_succ, Nat.cast_add, mul_add, Nat.mod_eq_of_lt lt]
    --> ⊢ rexp (-kappa * ↑(∑ i ∈ range n, X i (u / 128 ^ i % 128) d) + -kappa * ↑(X n (u / 128 ^ n) d)) ≤ rexp (-kappa * ↑(∑ i ∈ range n, X i (u % 128 ^ n / 128 ^ i % 128) d) + -kappa * ↑(X n (u / 128 ^ n) d))
    rw [sum_congr rfl fun i hi => ?_]
    --> i : ℕ;  hi : i ∈ range n  ⊢ X i (u / 128 ^ i % 128) d = X i (u % 128 ^ n / 128 ^ i % 128) d
    rw [← Nat.mod_mul_right_div_self, ← Nat.mod_mul_right_div_self, ← pow_succ, Nat.mod_mod_of_dvd _ (pow_dvd_pow _ (mem_range.1 hi))]

theorem above_octets (X : ℕ → ℕ → ℕ → Draw → ℕ) (t : ℕ → ℕ → ℝ) (hk : k < 64) (hn : n ≤ 65536) (h : ∀ o < n, ∀ i < 8, Pool (1048576 * k + 8 * o + i) 1 (X o i) (t o i)) :
    Above {i ∈ Set.univ | i % 2 ^ 26 / 2 ^ 20 = k} (fun d => ∑ o ∈ range n, (∑ i ∈ range 8, X o i (randint d (1048576 * k + 8 * o) (128 ^ 8) / 128 ^ i % 128) d : ℕ))
      (∑ o ∈ range n, ∑ i ∈ range 8, t o i) := by
  refine Above.sum (· % 2 ^ 20 / 8) _ fun o ho => Avg.fill (Avg.mono (Pool.sum (h o ho)) (fun i => ?_) le_rfl) ?_ (by norm_num) <;>
    simp only [slots, Set.mem_ofPred_eq, Set.mem_sdiff, Set.mem_singleton_iff, Set.mem_univ, true_and] <;> omega

theorem pool_trials (h : Facts) {rest x : ℕ} (Y : ℕ → Draw → ℕ) (ht : 0 ≤ t) (le : t' ≤ claim + rest - t)
    (hx : (rest - 1) / (33554432 * Weight.omega) + 1 = x) (hn : (x + 127) / 128 = n)
    (hN : min x 128 * n * (33554432 * Weight.omega) = N) (hY : 0 < N → rest ≤ N → ∀ i,
      Est {j ∈ slots Q 1 | j / 2 ^ 27 - 1 = i} (fun d => exp (betC * (2 ^ 40 - Y i d) / 2 ^ 32)) (1 + betC * (t - rest) / N)) :
    Pool Q 1 (fun u d => if 33554432 * Weight.omega * u < rest then
      claim + Weight.omega * (if n = 1 then Y 0 d else 1099511627776 + ∑ i ∈ range n, Y i d - 1099511627776 * n) - Weight.omega * 1099511627776 else claim) t' := by
  have k0 := kappa_nonneg h
  --> k0 : 0 ≤ kappa
  obtain ⟨o, eo, o0, c⟩ : ∃ o, Weight.omega = o ∧ 0 < o ∧ betC = kappa * (2 ^ 32 * o) :=
    have := Weight.pos
    ⟨_, rfl, this, (div_mul_cancel₀ _ (by positivity)).symm⟩
  rw [eo] at hx hN ⊢
  --> hN : min x 128 * n * (33554432 * o) = N;  hx : (rest - 1) / (33554432 * o) + 1 = x
  --> ⊢ Pool Q 1 (fun u d => if 33554432 * o * u < rest then (claim + o * …) - o * 1099511627776 else claim) t'
  subst hN
  --> hY : 0 < min x 128 * n * (33554432 * o) → rest ≤ min x 128 * n * (33554432 * o) → ∀ (i : ℕ), Est … … (1 + betC * (t - ↑rest) / ↑(min x 128 * n * (33554432 * o)))
  rcases rest with _ | r
  --> le : t' ≤ ↑claim + ↑0 - t;  hx : (0 - 1) / (33554432 * o) + 1 = x
  --> hY : 0 < min x 128 * n * (33554432 * o) → 0 ≤ min x 128 * n * (33554432 * o) → ∀ (i : ℕ), Est … … (1 + betC * (t - ↑0) / ↑(min x 128 * n * (33554432 * o)))
  --> ⊢ Pool Q 1 (fun u d => if 33554432 * o * u < 0 then … else claim) t'
  · exact Avg.const (exp_nonneg _) fun _ _ => by simp at le ⊢; gcongr; /-> x✝ : Draw;  le : t' ≤ ↑claim - t  ⊢ t' ≤ ↑claim -/ linarith
  --> r : ℕ;  le : t' ≤ ↑claim + ↑(r + 1) - t;  hx : (r + 1 - 1) / (33554432 * o) + 1 = x
  --> hY : 0 < min x 128 * n * (33554432 * o) → r + 1 ≤ min x 128 * n * (33554432 * o) → ∀ (i : ℕ), Est … … (1 + betC * (t - ↑(r + 1)) / ↑(min x 128 * n * (33554432 * o)))
  --> ⊢ Pool Q 1 (fun u d => if 33554432 * o * u < r + 1 then … else claim) t'
  have test (u : ℕ) : 33554432 * o * u < r + 1 ↔ u < x := by
    rw [← hx, Nat.lt_succ_iff, Nat.lt_succ_iff, Nat.le_div_iff_mul_le (by omega_on o0), mul_comm, Nat.add_sub_cancel]
  generalize r + 1 = rest at *
  --> le : t' ≤ ↑claim + ↑rest - t;  hx : (rest - 1) / (33554432 * o) + 1 = x
  --> hY : 0 < min x 128 * n * (33554432 * o) → rest ≤ min x 128 * n * (33554432 * o) → ∀ (i : ℕ), Est … … (1 + betC * (t - ↑rest) / ↑(min x 128 * n * (33554432 * o)))
  --> test : ∀ (u : ℕ), 33554432 * o * u < rest ↔ u < x
  --> ⊢ Pool Q 1 (fun u d => if 33554432 * o * u < rest then … else claim) t'
  have cover : rest ≤ x * (33554432 * o) := by rw [mul_comm, ← not_lt, test]; /-> ⊢ ¬x < x -/ exact x.lt_irrefl
  have x0 : 0 < x := hx ▸ Nat.succ_pos _
  have one (d) := ite_eq_right_iff.2 fun e : n = 1 => (by simp [e] : Y 0 d = 1099511627776 + ∑ i ∈ range n, Y i d - 1099511627776 * n)
  --> one : ∀ (d : Draw), (if n = 1 then Y 0 d else 1099511627776 + ∑ i ∈ range n, Y i d - 1099511627776 * n) = 1099511627776 + ∑ i ∈ range n, Y i d - 1099511627776 * n
  simp only [test, one]
  --> ⊢ Pool Q 1 (fun u d => if u < x then claim + o * (… - 1099511627776 * n) - o * 1099511627776 else claim) t'
  clear hx test one
  have n0 : 0 < n := by omega
  replace hY := hY (by positivity) (cover.trans (Nat.mul_le_mul_right _ (by
    --> ⊢ x ≤ min x 128 * n
    rcases le_total x 128 with e | e <;> simp only [e, min_eq_left, min_eq_right]
    --> e : x ≤ 128  ⊢ x ≤ x * n
    exacts [Nat.le_mul_of_pos_right _ n0, by omega])))
  --> hY : ∀ (i : ℕ), Est {j | j ∈ slots Q 1 ∧ j / 2 ^ 27 - 1 = i} (fun d => rexp (betC * (2 ^ 40 - ↑(Y i d)) / 2 ^ 32)) (1 + betC * (t - ↑rest) / ↑(min x 128 * n * (33554432 * o)))
  generalize e : 1 + betC * (t - rest) / _ = m at hY
  --> m : ℝ;  e : 1 + betC * (t - ↑rest) / ↑(min x 128 * n * (33554432 * o)) = m;  hY : ∀ (i : ℕ), Est … … m
  have m0 := (hY 0).nonneg
  --> m0 : 0 ≤ m
  refine ⟨fun u => exp (-kappa * claim) * (1 + if u < min x 128 then m ^ n - 1 else 0), ?_, fun u hu => ?_⟩
  --> ⊢ ∑ q ∈ range (128 ^ 1), (fun u => rexp (-kappa * ↑claim) * (1 + if u < min x 128 then m ^ n - 1 else 0)) q ≤ ↑(128 ^ 1) * rexp (-kappa * t')
  · rw [← mul_sum, sum_add_distrib, sum_guard (by omega)]
    --> ⊢ rexp (-kappa * ↑claim) * (∑ x ∈ range (128 ^ 1), 1 + ∑ i ∈ range (min x 128), (m ^ n - 1)) ≤ ↑(128 ^ 1) * rexp (-kappa * t')
    simp only [sum_const, card_range, nsmul_eq_mul, pow_one, Nat.cast_ofNat]
    --> ⊢ rexp (-kappa * ↑claim) * (128 * 1 + ↑(min x 128) * (m ^ n - 1)) ≤ 128 * rexp (-kappa * t')
    grw [← exp_le_exp.2 (show -kappa * claim + kappa * (t - rest) ≤ -kappa * t' by nlinarith only [le, k0]), exp_add, mul_left_comm]
    --> ⊢ … ≤ rexp (-kappa * ↑claim) * (128 * rexp (kappa * (t - ↑rest)))
    gcongr _ * ?_
    --> ⊢ 128 * 1 + ↑(min x 128) * (m ^ n - 1) ≤ 128 * rexp (kappa * (t - ↑rest))
    rcases le_total x 128 with lt | lt <;> simp only [lt, min_eq_left, min_eq_right, c, Nat.cast_mul, Nat.cast_ofNat] at e ⊢
    --> lt : x ≤ 128;  e : 1 + kappa * (2 ^ 32 * ↑o) * (t - ↑rest) / (↑x * ↑n * (33554432 * ↑o)) = m
    --> ⊢ 128 * 1 + ↑x * (m ^ n - 1) ≤ 128 * rexp (kappa * (t - ↑rest))
    · obtain rfl : n = 1 := by omega
      --> ⊢ 128 * 1 + ↑x * (m ^ 1 - 1) ≤ 128 * rexp (kappa * (t - ↑rest))
      grw [← add_one_le_exp, ← e]
      --> ⊢ 128 * 1 + ↑x * ((1 + kappa * (2 ^ 32 * ↑o) * (t - ↑rest) / (↑x * ↑1 * (33554432 * ↑o))) ^ 1 - 1) ≤ 128 * (kappa * (t - ↑rest) + 1)
      exact le_of_eq (by field_simp; /-> ⊢ 128 * ↑1 * 33554432 + (↑x * ↑1 * 33554432 + kappa * 2 ^ 32 * (t - ↑rest) - ↑x * ↑1 * 33554432) = 128 * ↑1 * 33554432 * (kappa * (t - ↑rest) + 1) -/ ring)
    --> lt : 128 ≤ x;  e : 1 + kappa * (2 ^ 32 * ↑o) * (t - ↑rest) / (128 * ↑n * (33554432 * ↑o)) = m
    --> ⊢ 128 * 1 + 128 * (m ^ n - 1) ≤ 128 * rexp (kappa * (t - ↑rest))
    · linarith [(pow_le_pow_left₀ m0 (le_of_eq_of_le (by rw [← e]; field_simp; ring) (add_one_le_exp (kappa * (t - rest) / n))) n).trans_eq
        ((exp_nat_mul ..).symm.trans (congrArg exp (mul_div_cancel₀ _ (by positivity))))]
  --> u : ℕ;  hu : u < 128 ^ 1
  --> ⊢ Est (slots Q 1) ((fun u d => rexp (-kappa * ↑(… u d))) u) ((fun u => rexp (-kappa * ↑claim) * (1 + if u < min x 128 then m ^ n - 1 else 0)) u)
  simp only [lt_min_iff, show u < 128 by omega, and_true]
  --> ⊢ Est (slots Q 1) (fun d => rexp (-kappa * ↑(if u < x then … else claim))) (rexp (-kappa * ↑claim) * (1 + if u < x then m ^ n - 1 else 0))
  split_ifs
  swap
  --> h✝ : ¬u < x  ⊢ Est (slots Q 1) (fun d => rexp (-kappa * ↑claim)) (rexp (-kappa * ↑claim) * (1 + 0))
  · exact .const (by positivity) (by simp)
  --> h✝ : u < x
  --> ⊢ Est (slots Q 1) (fun d => rexp (-kappa * ↑(… - o * 1099511627776))) (rexp (-kappa * ↑claim) * (1 + (m ^ n - 1)))
  refine (((est_sum (n := n) _ fun i _ => hY i).smul (exp_nonneg (-kappa * claim))).le (by simp)).of_le fun d => ?_
  --> d : Draw  ⊢ … ≤ rexp (-kappa * ↑claim) * rexp (∑ i ∈ range n, betC * (2 ^ 40 - ↑(Y i d)) / 2 ^ 32)
  have sub (a b : ℕ) : (a - b : ℝ) ≤ (a - b : ℕ) := sub_le_iff_le_add.2 (mod_cast le_tsub_add)
  rw [← exp_add, exp_le_exp, neg_mul, ← sum_div, ← mul_sum, sum_sub_distrib, sum_const, card_range, nsmul_eq_mul, c]
  --> ⊢ -(kappa * …) ≤ -kappa * ↑claim + kappa * (2 ^ 32 * ↑o) * (↑n * 2 ^ 40 - ∑ x ∈ range n, ↑(Y x d)) / 2 ^ 32
  grw [← sub, Nat.cast_add, Nat.cast_mul, ← sub]
  --> ⊢ -(kappa * (↑claim + ↑o * (↑(1099511627776 + ∑ i ∈ range n, Y i d) - ↑(1099511627776 * n)) - ↑(o * 1099511627776))) ≤ …
  exact le_of_eq (by push_cast; /-> ⊢ -(kappa * (↑claim + ↑o * (1099511627776 + ∑ x ∈ range n, ↑(Y x d) - 1099511627776 * ↑n) - ↑o * 1099511627776)) = … -/ ring)

omit [Weight]

theorem eAdd_ge (k a b : ℕ) : a - sign k * b ≤ eAdd k a b := by
  simp only [eAdd_def, Path.sign]
  --> ⊢ ↑a - (if k = 0 then 1 else -1) * ↑b ≤ ↑(if k = 0 then a - b else a + b)
  split_ifs <;> simp only [one_mul, neg_mul, sub_neg_eq_add, sub_le_iff_le_add] <;> norm_cast
  --> h✝ : k = 0  ⊢ a ≤ a - b + b
  omega

theorem eAbs_eq (hs : side < 2) (y : ℕ) : sign (eSide (1 - y / 9223372036854775808)) * eAbs y = sign side * (y - 9223372036854775808) := by
  simp only [eAbs_def, eSide_def, Path.sign]
  --> ⊢ (if (side + (1 - y / 9223372036854775808)) % 2 = 0 then 1 else -1) * ↑(y - 9223372036854775808 + (9223372036854775808 - y)) = (if side = 0 then 1 else -1) * (↑y - 9223372036854775808)
  split_ifs <;> simp only [one_mul, neg_mul, neg_sub, eq_sub_iff_add_eq, neg_add_eq_iff_eq_add] <;> norm_cast <;> omega

theorem ePortion_sum (y n : ℕ) : ∑ i ∈ range (n + 1), (ePortion y i (n + 1) - 9223372036854775808 : ℝ) = y - 9223372036854775808 := by
  rw [sum_congr rfl (g := fun i => -sign (y / 9223372036854775808) * ((eAbs y + i) / (n + 1) : ℕ)) fun i hi => ?_, ← mul_sum, ← Nat.cast_sum, hermite]
  on_goal 2 =>
    --> i : ℕ;  hi : i ∈ range (n + 1)
    --> ⊢ ↑(ePortion y i (n + 1)) - 9223372036854775808 = -sign (y / 9223372036854775808) * ↑((eAbs y + i) / (n + 1))
    have := (single_le_sum (fun _ _ => Nat.zero_le _) hi).trans_eq (hermite n (eAbs y))
    --> this : (eAbs y + i) / (n + 1) ≤ eAbs y
    simp only [ePortion_def, eAdd_def]
    --> ⊢ ↑(if y / 9223372036854775808 = 0 then 9223372036854775808 - (eAbs y + i) / (n + 1) else 9223372036854775808 + (eAbs y + i) / (n + 1)) - 9223372036854775808 = …
    generalize (eAbs y + i) / (n + 1) = x at this
  --> ⊢ -sign (y / 9223372036854775808) * ↑(eAbs y) = ↑y - 9223372036854775808
  all_goals
    have := eAbs_def y
    rw [Path.sign]
    split_ifs <;> simp only [one_mul, neg_mul, neg_neg, eq_sub_iff_add_eq, sub_eq_iff_eq_add, neg_add_eq_sub] <;> norm_cast <;> omega

theorem eDoubled_eq (t : ℕ → ℕ) : eDoubled (t 0) (t 1) (t 2) (t 3) (t 4) (t 5) (t 6) (t 7) = ∑ i ∈ range 8, (2 : ℝ) ^ #(bits i) * t i := by
  simp only [eDoubled_def, sum_range_succ, sum_range_zero, card_bits_low, Nat.reduceLT]
  push_cast
  --> ⊢ ↑(t 0) + (↑(t 1) + (↑(t 2) + (↑(t 4) + (↑(t 3) + (↑(t 5) + (↑(t 6) + ↑(t 7) + ↑(t 7)))) + (↑(t 3) + (↑(t 5) + (↑(t 6) + ↑(t 7) + ↑(t 7))))))) + (↑(t 1) + (↑(t 2) + (↑(t 4) + (↑(t 3) + (↑(t 5) + (↑(t 6) + ↑(t 7) + ↑(t 7)))) + (↑(t 3) + (↑(t 5) + (↑(t 6) + ↑(t 7) + ↑(t 7))))))) = 0 + 2 ^ 0 * ↑(t 0) + 2 ^ 1 * ↑(t 1) + 2 ^ 1 * ↑(t 2) + 2 ^ 2 * ↑(t 3) + 2 ^ 1 * ↑(t 4) + 2 ^ 2 * ↑(t 5) + 2 ^ 2 * ↑(t 6) + 2 ^ 3 * ↑(t 7)
  ring

/-- The cost of a group in which lane `i` has the value `x i`, before doubling. -/
noncomputable def due (x : ℕ → ℝ) : ℝ := 2 ^ 60 - ∑ i ∈ range 8, 2 ^ #(bits i) * (sign side * x i)

theorem due_le {x : ℕ → ℝ} (t : ℕ → ℕ) (e : ∀ i < 8, x i = f * t i) :
    due x ≤ eAdd side 1152921504606846976 (f * eDoubled (t 0) (t 1) (t 2) (t 3) (t 4) (t 5) (t 6) (t 7)) := by
  refine le_of_eq_of_le ?_ (eAdd_ge ..)
  --> ⊢ due x = ↑1152921504606846976 - sign side * ↑(f * eDoubled (t 0) (t 1) (t 2) (t 3) (t 4) (t 5) (t 6) (t 7))
  simp only [Nat.cast_mul, eDoubled_eq, mul_sum, due]
  --> ⊢ 2 ^ 60 - ∑ i ∈ range 8, 2 ^ #(bits i) * (sign side * x i) = ↑1152921504606846976 - ∑ i ∈ range 8, sign side * (↑f * (2 ^ #(bits i) * ↑(t i)))
  exact congrArg₂ _ (by norm_num) (sum_congr rfl fun i hi => by rw [e i (mem_range.1 hi)]; /-> i : ℕ;  hi : i ∈ range 8  ⊢ 2 ^ #(bits i) * (sign side * (↑f * ↑(t i))) = sign side * (↑f * (2 ^ #(bits i) * ↑(t i))) -/ ring)

theorem due_le_signed {x : ℕ → ℝ} (t : ℕ → ℕ) (le : ∀ i < 8, f * (2 ^ 59 - t i) ≤ sign side * x i) :
    due x ≤ eSigned f (eDoubled (t 0) (t 1) (t 2) (t 3) (t 4) (t 5) (t 6) (t 7)) := by
  have (y : ℕ) : (2 ^ 60 - f * (27 * 2 ^ 59 - y) : ℝ) ≤ eSigned f y := by
    have e := eSigned_def f y
    --> e : eSigned f y = have y_1 := wsub 15564440312192434176 (min y 15564440312192434176); 1152921504606846976 + f * (y + y_1 - 15564440312192434176) - f * y_1
    rw [wsub_of_le (min_le_right ..) (by decide)] at e
    --> e : eSigned f y = have y_1 := 15564440312192434176 - min y 15564440312192434176; …
    have le : 15564440312192434176 ≤ y + (15564440312192434176 - min y 15564440312192434176) := by omega
    generalize _ - min y _ = z at e le
    --> z : ℕ
    --> e : eSigned f y = have y_1 := z; 1152921504606846976 + f * (y + y_1 - 15564440312192434176) - f * y_1
    --> le : 15564440312192434176 ≤ y + z
    have := tsub_le_iff_right.1 e.ge
    --> this : 1152921504606846976 + f * (y + z - 15564440312192434176) ≤ eSigned f y + f * z
    rify [le] at this
    --> this : 1152921504606846976 + ↑f * (↑y + ↑z - 15564440312192434176) ≤ ↑(eSigned f y) + ↑f * ↑z
    linarith
  grw [← this, eDoubled_eq, due, ← sum_le_sum fun i hi => mul_le_mul_of_nonneg_left (le i (mem_range.1 hi)) (pow_nonneg zero_le_two #(bits i))]
  --> ⊢ 2 ^ 60 - ∑ i ∈ range 8, 2 ^ #(bits i) * (↑f * (2 ^ 59 - ↑(t i))) ≤ 2 ^ 60 - ↑f * (27 * 2 ^ 59 - ∑ i ∈ range 8, 2 ^ #(bits i) * ↑(t i))
  simp only [sum_range_succ, sum_range_zero, card_bits_low, Nat.reduceLT]
  exact le_of_eq (by ring)

theorem signed_lane {B : ℕ} (hn : n < 65536) (hB : B ≤ 17592186044416) :
    (2 ^ 59 - wadd (eSign (wmul (wsub n 32768) B)) 576460752303423488 : ℝ) = sign side * ((n - 32768) * B) := by
  have := Nat.mul_le_mul_right B hn.le
  --> this : n * B ≤ 65536 * B
  have e : wmul (wsub n 32768) B = wrap ((n * B : ℕ) - 32768 * B) := by
    rw [Nat.cast_mul, ← sub_mul, ← wmul_cast _ (by omega), ← wsub_wrap, wrap_cast (by omega), wrap_eq (x := 32768) (n := 32768) rfl (by omega)]
  rw [e, eSign_def, (congrArg (wsub · _) wrap_zero).symm.trans (wsub_wrap ..), Path.sign, sub_mul]
  --> ⊢ 2 ^ 59 - ↑(wadd (if side = 0 then wrap (0 - (↑(n * B) - 32768 * ↑B)) else wrap (↑(n * B) - 32768 * ↑B)) 576460752303423488) = (if side = 0 then 1 else -1) * (↑n * ↑B - 32768 * ↑B)
  split_ifs <;> rw [wadd_cast _ (by omega), ← Int.cast_natCast, cast_wrap, Int.emod_eq_of_lt (by omega) (by omega)] <;> push_cast <;> ring

end CP.Hull

end

section -- Gen.Lower.Engine_Tasks



/-! How the value of a class is divided among tasks, jobs and groups. -/

namespace CP.Hull
open Finset Numerics Chance
open CP.Path (sign)

variable {Q R b c f i j k n nP nQ nm q r r' w y : ℕ}

theorem Pool.ite [Weight] {P : Prop} [Decidable P] {X Y : ℕ → Draw → ℕ} {t : ℝ} (a : P → Pool Q n X t) (b : ¬P → Pool Q n Y t) :
    Pool Q n (fun u d => if P then X u d else Y u d) t := by
  split_ifs with h
  --> h : P  ⊢ Pool Q n (fun u d => X u d) t
  exacts [a h, b h]

theorem above_job [Weight] (h : Facts) (X : ℕ → ℕ → ℕ → Draw → ℕ) {T : ℕ → ℝ} {job : Draw → ℕ} (hj : j < 64) (hn : n = (nQ + 7) / 8) (le : nQ ≤ 2 ^ 19)
    (e : ∀ d, job d = 288230376151711744 + ∑ o ∈ range n,
      (∑ i ∈ range 8, X o i (randint d (1048576 * j + 8 * (o % 65536)) (128 ^ 8) / 128 ^ i % 128) d + 1023) / 1024 - 9007199254740992 * n)
    (a : ∀ o < n, ∀ i < 8, Pool (1048576 * j + 8 * o + i) 1 (X o i) (2 ^ 60 + if 8 * o + i < nQ then T (8 * o + i) else 0)) :
    Above {i ∈ Set.univ | i % 2 ^ 26 / 2 ^ 20 = j} (fun d => 1024 * job d) (2 ^ 68 + ∑ Q ∈ range nQ, T Q) := by
  refine (above_octets X _ hj (by omega) a).of_le h fun d => ?_
  --> d : Draw
  --> ⊢ ∑ o ∈ range n, ↑(∑ i ∈ range 8, X o i (randint d (1048576 * j + 8 * o) (128 ^ 8) / 128 ^ i % 128) d) - ∑ o ∈ range n, ∑ i ∈ range 8, (2 ^ 60 + if 8 * o + i < nQ then T (8 * o + i) else 0) ≤ 1024 * ↑(job d) - (2 ^ 68 + ∑ Q ∈ range nQ, T Q)
  have := tsub_le_iff_right.1 (e d).ge
  --> this : 288230376151711744 + ∑ o ∈ range n, (∑ i ∈ range 8, X o i (randint d (1048576 * j + 8 * (o % 65536)) (128 ^ 8) / 128 ^ i % 128) d + 1023) / 1024 ≤ job d + 9007199254740992 * n
  rw [← Nat.cast_le (α := ℝ), Nat.cast_add, Nat.cast_add, Nat.cast_mul] at this
  --> this : ↑288230376151711744 + ↑(∑ o ∈ range n, …) ≤ ↑(job d) + ↑9007199254740992 * ↑n
  generalize e : Finset.sum (M := ℕ) (range n) _ = s at this
  --> s : ℕ
  --> e : ∑ o ∈ range n, (∑ i ∈ range 8, X o i (randint d (1048576 * j + 8 * (o % 65536)) (128 ^ 8) / 128 ^ i % 128) d + 1023) / 1024 = s
  --> this : ↑288230376151711744 + ↑s ≤ ↑(job d) + ↑9007199254740992 * ↑n
  rw [← Nat.cast_sum, sub_le_iff_le_add]
  --> ⊢ ↑(∑ x ∈ range n, ∑ i ∈ range 8, X x i (randint d (1048576 * j + 8 * x) (128 ^ 8) / 128 ^ i % 128) d) ≤ … + ∑ o ∈ range n, ∑ i ∈ range 8, (2 ^ 60 + if 8 * o + i < nQ then T (8 * o + i) else 0)
  refine (Nat.cast_le.2 (show _ ≤ 1024 * s from ?_)).trans ?_
  swap
  --> ⊢ ↑(1024 * s) ≤ …
  · simp only [sum_add_distrib, hn ▸ sum_octets nQ T, sum_const, card_range, nsmul_eq_mul, Nat.cast_mul, Nat.cast_ofNat] at this ⊢
    --> this : 288230376151711744 + ↑s ≤ ↑(job d) + 9007199254740992 * ↑n
    --> ⊢ 1024 * ↑s ≤ 1024 * ↑(job d) - (2 ^ 68 + ∑ Q ∈ range nQ, T Q) + (↑n * (8 * 2 ^ 60) + ∑ Q ∈ range nQ, T Q)
    linarith
  --> ⊢ ∑ x ∈ range n, ∑ i ∈ range 8, X x i (randint d (1048576 * j + 8 * x) (128 ^ 8) / 128 ^ i % 128) d ≤ 1024 * s
  rw [← e, mul_sum]
  --> ⊢ … ≤ ∑ i ∈ range n, 1024 * ((∑ i_1 ∈ range 8, X i i_1 (randint d (1048576 * j + 8 * (i % 65536)) (128 ^ 8) / 128 ^ i_1 % 128) d + 1023) / 1024)
  refine sum_le_sum fun o ho => ?_
  --> o : ℕ;  ho : o ∈ range n
  --> ⊢ ∑ i ∈ range 8, X o i (randint d (1048576 * j + 8 * o) (128 ^ 8) / 128 ^ i % 128) d ≤ 1024 * ((∑ i ∈ range 8, X o i (randint d (1048576 * j + 8 * (o % 65536)) (128 ^ 8) / 128 ^ i % 128) d + 1023) / 1024)
  rw [Nat.mod_eq_of_lt (a := o) (by have := mem_range.1 ho; /-> this : o < n  ⊢ o < 65536 -/ omega)]
  --> ⊢ … ≤ 1024 * ((∑ i ∈ range 8, X o i (randint d (1048576 * j + 8 * o) (128 ^ 8) / 128 ^ i % 128) d + 1023) / 1024)
  omega

theorem Above.digits [Weight] {X : ℕ → ℕ → ℕ → Draw → ℝ} (T : ℕ → ℕ → ℕ → ℝ) (a : ∀ m < n, ∀ p < r, ∀ s < q, Above .univ (X m p s) (T m p s)) :
    Above .univ (fun d => ∑ i ∈ range (n * r * q), X (i / q / r) (i / q % r) (i % q) (part d i)) (∑ m ∈ range n, ∑ p ∈ range r, ∑ s ∈ range q, T m p s) := by
  rw [← sum_div_mod r, ← sum_div_mod q]
  --> ⊢ Above Set.univ … (∑ i ∈ range (n * r * q), T (i / q / r) (i / q % r) (i % q))
  refine Above.parts (X := fun i => X (i / q / r) (i / q % r) (i % q)) _ fun i hi => ?_
  --> i : ℕ;  hi : i < n * r * q
  --> ⊢ Above Set.univ (X (i / q / r) (i / q % r) (i % q)) (T (i / q / r) (i / q % r) (i % q))
  have f {i a b : ℕ} (h : i < a * b) := And.intro (Nat.div_lt_of_lt_mul (mul_comm a b ▸ h)) (i.mod_lt (Nat.pos_of_lt_mul_left h))
  --> f : ∀ {i a b : ℕ}, i < a * b → i / b < a ∧ i % b < b
  exact a _ (f (f hi).1).1 _ (f (f hi).1).2 _ (f hi).2

noncomputable def slice (c j s b : ℕ) : ℝ := -sign side * 2 ^ 44 * price c j b * (ePortion (biased (amount c j b)) s (eSplit c + 1) - 9223372036854775808)

theorem ePortion_zero (lt : i < n) : ePortion (biased (0 : ℕ)) i n = 9223372036854775808 := by
  simp [biased, ePortion_def, eAdd_def, eAbs_def, Nat.div_eq_of_lt lt]

theorem ePortion_one (y : ℕ) : ePortion y 0 1 = y := by simpa using ePortion_sum y 0

theorem le_ePortion (ne : j ≠ 0) (i n : ℕ) : 9223372036854775808 ≤ ePortion (biased (amount c j b)) i n := by
  simp only [ePortion_def, eAdd_def]
  --> ⊢ 9223372036854775808 ≤ if biased (amount c j b) / 9223372036854775808 = 0 then 9223372036854775808 - (eAbs (biased (amount c j b)) + i) / n else 9223372036854775808 + (eAbs (biased (amount c j b)) + i) / n
  rw [if_neg (by rw [biased, amount]; /-> ⊢ ¬(9223372036854775808 + if j = 0 then net c b else if j = 1 then 0 else ↑(2 * eScale c * nb (state c b) (eJob c j) * stored c b)).toNat / 9223372036854775808 = 0 -/ split_ifs <;> omega)]
  --> ⊢ 9223372036854775808 ≤ 9223372036854775808 + (eAbs (biased (amount c j b)) + i) / n
  exact Nat.le_add_right ..

theorem Valid.sum_slice (v : Valid f c) (h : Ok c) {b : ℕ → ℕ → ℕ → ℕ}
    (e : ∀ g : ℕ → ℝ, ∑ m ∈ range nm, ∑ Q ∈ range nQ, ∑ P ∈ range nP, g (b m Q P) = ∑ b ∈ range (2 ^ eFree c), g b) :
    ∑ m ∈ range nm, ∑ p ∈ range ((nP + 7) / 8), ∑ s ∈ range (eSplit c + 1), ∑ t ∈ range (eJobs c), ∑ j ∈ range (eJobs c),
      (if eLeader c j = t then 2 ^ 68 + ∑ Q ∈ range nQ, ∑ i ∈ range 8, if 8 * p + i < nP then slice c j s (b m Q (8 * p + i)) else 0 else 0) =
        2 ^ 68 * (nm * ((nP + 7) / 8) * (eSplit c + 1) * eJobs c : ℕ) + -sign side * 2 ^ 44 * total c := by
  have fiber (g : ℕ → ℝ) := sum_fiberwise_of_maps_to (fun j hj => mem_range.2 (v.job (mem_range.1 hj)).2.1) g
  --> fiber : ∀ (g : ℕ → ℝ), ∑ j ∈ range (eJobs c), ∑ i ∈ range (eJobs c) with eLeader c i = j, g i = ∑ i ∈ range (eJobs c), g i
  have : -sign side * 2 ^ 44 * total c = ∑ b ∈ range (2 ^ eFree c), ∑ s ∈ range (eSplit c + 1), ∑ j ∈ range (eJobs c), slice c j s b := by
    simp only [total, mul_sum, sum_comm (s := range (eSplit c + 1))]
    --> ⊢ ∑ x ∈ range (2 ^ eFree c), ∑ i ∈ range (eJobs c), -sign side * 2 ^ 44 * (↑(amount c i x) * price c i x) = ∑ x ∈ range (2 ^ eFree c), ∑ y ∈ range (eJobs c), ∑ x_1 ∈ range (eSplit c + 1), slice c y x_1 x
    refine sum_congr rfl fun b _ => sum_congr rfl fun j _ => ?_
    --> e : ∀ (g : ℕ → ℝ), ∑ m ∈ range nm, ∑ Q ∈ range nQ, ∑ P ∈ range nP, g (b✝ m Q P) = ∑ b ∈ range (2 ^ eFree c), g b
    --> b : ℕ;  x✝¹ : b ∈ range (2 ^ eFree c);  j : ℕ;  x✝ : j ∈ range (eJobs c)
    --> ⊢ -sign side * 2 ^ 44 * (↑(amount c j b) * price c j b) = ∑ x ∈ range (eSplit c + 1), slice c j x b
    simp only [slice, ← mul_sum, ePortion_sum, h.biased]
    --> ⊢ -sign side * 2 ^ 44 * (↑(amount c j b) * price c j b) = -sign side * 2 ^ 44 * price c j b * ↑(amount c j b)
    ring
  simp only [sum_filter] at fiber
  --> fiber : ∀ (g : ℕ → ℝ), (∑ x ∈ range (eJobs c), ∑ a ∈ range (eJobs c), if eLeader c a = x then g a else 0) = ∑ i ∈ range (eJobs c), g i
  simp only [this, ← e, ← sum_octets nP, fiber]
  --> ⊢ ∑ x ∈ range nm, ∑ x_1 ∈ range ((nP + 7) / 8), ∑ x_2 ∈ range (eSplit c + 1), ∑ i ∈ range (eJobs c), (2 ^ 68 + ∑ Q ∈ range nQ, ∑ i_1 ∈ range 8, if 8 * x_1 + i_1 < nP then slice c i x_2 (b x Q (8 * x_1 + i_1)) else 0) = … + ∑ x ∈ range nm, ∑ x_1 ∈ range nQ, ∑ o ∈ range ((nP + 7) / 8), ∑ i ∈ range 8, if 8 * o + i < nP then ∑ s ∈ range (eSplit c + 1), ∑ j ∈ range (eJobs c), slice c j s (b x x_1 (8 * o + i)) else 0
  simp only [sum_add_distrib, sum_comm (t := range nQ), sum_comm (s := range (eJobs c)) (t := range 8), sum_comm (s := range (eSplit c + 1)) (t := range 8),
    sum_ite_irrel, sum_const, card_range, nsmul_eq_mul, mul_zero, Nat.cast_mul]
  ring

theorem wsub_max (h : y ≤ n ∧ n < 2 ^ 64 ∧ n = k + i) : wsub (max n y) i = k := by rw [max_eq_left h.1, wsub_of_le] <;> omega

theorem two_words {s y : ℕ → ℕ} (lt : ∀ i, y i < 65536) (e : ∀ k < 2, s (n + k) = y (4 * k) + 65536 * y (4 * k + 1) + 4294967296 * (y (4 * k + 2) + 65536 * y (4 * k + 3)))
    (i : ℕ) (li : i < 8) : eQuarter (s (n + i / 4)) (i % 4) = y i ∧ (if i < 4 then s n else s (n + 1)) / 65536 ^ (i % 4) % 65536 = y i := by
  specialize e (i / 4) (by omega)
  --> e : s (n + i / 4) = y (4 * (i / 4)) + 65536 * y (4 * (i / 4) + 1) + 4294967296 * (y (4 * (i / 4) + 2) + 65536 * y (4 * (i / 4) + 3))
  have := lane_pack (fun j => y (4 * (i / 4) + j)) (fun _ => lt _) e (i.mod_lt four_pos)
  --> this : lane (s (n + i / 4)) (i % 4) = y (4 * (i / 4) + i % 4)
  simp only [Nat.div_add_mod] at this
  --> this : lane (s (n + i / 4)) (i % 4) = y i
  rw [eQuarter_eq (by grind only), Nat.mod_mod, ← this]
  --> ⊢ lane (s (n + i / 4)) (i % 4) = lane (s (n + i / 4)) (i % 4) ∧ … = lane (s (n + i / 4)) (i % 4)
  interval_cases i <;> simp [lane]

theorem record_index (lt : Q < R) (h : j < k) (hn : n = 0 ∨ n = 1 ∧ j = 0) (e : i = R * j + Q + R - R * n) :
    (if i < R then 1 else 0) = n ∧ min i (R * k + R - 1) / R - 1 = j ∧ i % R = Q := by
  have := mul_comm k R ▸ mul_add_lt h lt
  --> this : R * j + Q < R * k
  refine ⟨by grind only, ?_⟩
  --> ⊢ min i (R * k + R - 1) / R - 1 = j ∧ i % R = Q
  rw [min_eq_left (by omega), show i = R * (j + 1 - n) + Q by obtain rfl | ⟨rfl, rfl⟩ := hn <;> grind only, (mul_add_div lt _).1, (mul_add_div lt _).2]
  --> ⊢ j + 1 - n - 1 = j ∧ Q = Q
  omega

theorem sign_bit (lt : y < 65536) : wsub y 32768 / 9223372036854775808 = if y < 32768 then 1 else 0 := by
  rw [wsub_eq (by omega) (by omega)]
  --> ⊢ (y + 2 ^ 64 - 32768) % 2 ^ 64 / 9223372036854775808 = if y < 32768 then 1 else 0
  split_ifs <;> omega

theorem negative_eq (pos : 0 < k) (e : (w - 9223372036854775808 : ℝ) = k * (y - 32768)) : 1 - w / 9223372036854775808 = if y < 32768 then 1 else 0 := by
  have := e ▸ mul_nonneg_iff_of_pos_left (b := (y - 32768 : ℝ)) (Nat.cast_pos.2 pos)
  --> this : 0 ≤ ↑w - 9223372036854775808 ↔ 0 ≤ ↑y - 32768
  simp only [sub_nonneg, Nat.ofNat_le_cast] at this
  --> this : 9223372036854775808 ≤ w ↔ 32768 ≤ y
  split_ifs <;> omega

theorem select_eq (g : ℕ → ℕ) (hn : n < 2) (lt : ∀ n < 2, g n < 2 ^ 64) : wadd (wmul n (wsub (g 1) (g 0))) (g 0) = g n := by
  have a := lt 0 two_pos
  --> a : g 0 < 2 ^ 64
  have b := lt 1 one_lt_two
  --> b : g 1 < 2 ^ 64
  rw [wadd_eq (wmul_lt ..) a, wmul_eq (by omega) (wsub_lt ..), wsub_eq b a]
  --> ⊢ (n * ((g 1 + 2 ^ 64 - g 0) % 2 ^ 64) % 2 ^ 64 + g 0) % 2 ^ 64 = g n
  interval_cases n <;> omega

end CP.Hull

end

section -- Gen.Lower.Engine_Family


/-! The last pass.  The proof follows the nested functions of `eFamily` inwards. -/

namespace CP.Hull
open Finset Numerics Chance
open CP.Path (sign)

set_option maxHeartbeats 2000000 in
theorem eFamily_above [Weight] (g : Given) (f : ℕ) (hf : f < eFamilies) :
    Above .univ (fun d => -1024 * eFamily d Weight.omega f) (∑ i ∈ range (eStart (f + 1) - eStart f), -sign side * 2 ^ 44 * total (eStart f + i)) := by
  have facts := g.facts
  --> facts : Facts
  have hs := facts.eParameters.2.2
  --> hs : side < 2
  have plus : eSide 0 = side := (eSide_def 0).trans (Nat.mod_eq_of_lt hs)
  have e := (eFamily_def · Weight.omega f)
  lets e
  --> unit : ℕ;  unit_eq : unit = 33554432 * Weight.omega;  c0 : ℕ;  c0_eq : c0 = eStart f;  dQ : ℕ
  --> dQ_eq : dQ = eBits c0 1;  nQ : ℕ;  nQ_eq : nQ = eTwo dQ;  nm : ℕ;  nm_eq : nm = eTwo (eBits c0 2)
  --> nJ : ℕ;  nJ_eq : nJ = nQ * nm;  skip : ℕ;  skip_eq : skip = eBits c0 0;  fixed : ℕ
  --> fixed_eq : fixed = eRest c0 2;  octets : ℕ;  octets_eq : octets = (nQ + 7) / 8;  codeJ : ℕ → ℕ
  --> codeJ_eq : ∀ (J : ℕ), codeJ J = ePart c0 2 J skip fixed;  records : ℕ
  --> records_eq : records = nJ * eVariants f + nJ;  codeR : ℕ → ℕ
  --> codeR_eq : ∀ (i : ℕ), codeR i = have z := eVariant f (min i (records - 1) / nJ - 1); eUp z * codeJ (i % nJ) + eExtra 2 z
  --> ownR : ℕ → ℕ;  ownR_eq : ∀ (i : ℕ), ownR i = hOwn (if i < nJ then eSide 1 else side) 1 (codeR i)
  --> hintHeight : ℕ;  hintRight hintWarm hintR : ℕ → ℕ;  pick : ℕ → ℕ → ℕ → ℕ → ℕ
  --> pick_eq : ∀ (t r code own : ℕ), pick t r code own = if t = 13 then half (if r < nJ then eSide 1 else side) 1 code own else if t = 14 then own else code
  --> rights : ℕ → ℕ
  --> rights_eq : ∀ (i : ℕ), rights i = have r := i / 16; if i % 16 < 13 then hintR i else pick (i % 16) r (codeR r) (ownR r)
  --> visit : Draw → ℕ → ℝ
  --> e : ∀ (x : Draw), eFamily x Weight.omega f = ∑ i ∈ range (eStart (f + 1) - c0), visit (part x i) (c0 + i)
  simp only [e, mul_sum, c0_eq]
  --> ⊢ Above Set.univ (fun d => ∑ i ∈ range (eStart (f + 1) - eStart f), -1024 * visit (part d i) (eStart f + i)) …
  refine Above.parts (X := fun i d => -1024 * visit d (eStart f + i)) _ fun i hi => ?_
  --> i : ℕ;  hi : i < eStart (f + 1) - eStart f
  --> ⊢ Above Set.univ (fun d => -1024 * visit d (eStart f + i)) (-sign side * 2 ^ 44 * total (eStart f + i))
  obtain ⟨ok, v, ne⟩ := member facts hf hi
  --> ok : Ok (eStart f + i);  v : Valid f (eStart f + i);  ne : eStart f + i ≠ 0
  generalize eStart f + i = c at ok v ne
  --> c : ℕ;  ok : Ok c;  v : Valid f c;  ne : c ≠ 0
  --> ⊢ Above Set.univ (fun d => -1024 * visit d c) (-sign side * 2 ^ 44 * total c)
  replace e := (visit_eq · c)
  lets e
  --> base : ℕ;  base_eq : base = eBase c;  own : ℕ → ℕ
  --> own_eq : ∀ (i : ℕ), own i = have old := eWord (i % 2) (base + i / 4); if base < eNarrow then 0 else if i / 2 % 2 = 0 then old else eBalance c (i % 2) (i / 4) 4 old
  --> small : ℕ → ℕ → ℕ
  --> small_eq : ∀ (kind x : ℕ), small kind x = eQuarter (own (x % 4294967296 / 8 * 4 + kind * 2 + x / 4294967296 % 2)) (x / 2 % 4)
  --> dP : ℕ;  dP_eq : dP = eBits c 0;  nP : ℕ;  nP_eq : nP = eTwo dP;  rows : ℕ
  --> rows_eq : rows = (nP + 7) / 8;  jobs : ℕ;  jobs_eq : jobs = eJobs c;  split : ℕ
  --> split_eq : split = eSplit c + 1;  N : ℕ;  N_eq : N = nP + nQ + nm;  share : ℕ → ℕ
  --> share_eq : ∀ (i : ℕ), share i = have z := eJob c (i / N); have v := i % N; if v < nP then ePart c z v 0 0 else if v < nP + nQ then ePart c z (v - nP) dP 0 else ePart c z (v - (nP + nQ)) (dP + dQ) (eRest c z)
  --> size : ℕ;  size_eq : size = if eNarrow ≤ base ∧ split = 1 ∧ 3 ≤ dP ∧ 3 ≤ dQ then 2 * nQ else 0
  --> strip : Draw → ℕ → ℕ → ℕ → ℕ;  tasks : ℕ;  tasks_eq : tasks = nm * rows * split
  --> e : ∀ (x : Draw), visit x c = ↑(tasks * jobs) * 288230376151711744 - ∑ i ∈ range tasks, ↑(strip (part x i) (i % split) (i / split % rows) (i / split / rows))
  obtain ⟨b, sum_b, blind, mono, sits⟩ := v.states ok ne c0_eq dP_eq dQ_eq nP_eq nQ_eq nm_eq N_eq (skip_eq ▸ fixed_eq ▸ codeJ_eq) share_eq
  --> b : ℕ → ℕ → ℕ → ℕ
  --> sum_b : ∀ (g : ℕ → ℝ), ∑ m ∈ range nm, ∑ Q ∈ range nQ, ∑ P ∈ range nP, g (b m Q P) = ∑ b ∈ range (2 ^ eFree c), g b
  --> blind : ∀ (j : ℕ), j = 0 ∨ j < eJobs c ∧ 2 ≤ j ∧ eJob c j < 6144 → ∀ Q < nQ, share (N * j + nP + Q) = 0
  --> mono : ∀ (j p : ℕ), 8 * p + 7 < nP → ∀ i < 8, share (N * j + (8 * p + i)) ≤ share (N * j + (8 * p + 7))
  --> sits : ∀ m < nm, ∀ Q < nQ, ∀ P < nP, At c (b m Q P) (fun j => share (N * j + P) + share (N * j + nP + nQ + m) + share (N * j + nP + Q)) (codeJ (nQ * m + Q)) (eDoubling P * eDoubling m * eDoubling Q)
  rw [eTwo_eq] at nP_eq nQ_eq nm_eq
  --> nQ_eq : nQ = 2 ^ dQ;  nm_eq : nm = 2 ^ eBits c0 2;  nP_eq : nP = 2 ^ dP
  have sizes : nP ≤ 2 ^ 19 ∧ nQ ≤ 2 ^ 19 ∧ nm ≤ 2 ^ 19 ∧ nJ ≤ 2 ^ 19 := by
    have : dP + dQ + eBits c0 2 < 20 := by simp only [dP_eq, dQ_eq, c0_eq, v.cut, v.size]
    simp only [nJ_eq, nP_eq, nQ_eq, nm_eq, ← pow_add, Nat.pow_le_pow_iff_right one_lt_two]
    --> ⊢ dP ≤ 19 ∧ dQ ≤ 19 ∧ eBits c0 2 ≤ 19 ∧ dQ + eBits c0 2 ≤ 19
    omega_on this
  have all := v.sum_slice ok sum_b
  --> all : (∑ m ∈ range nm, ∑ p ∈ range ((nP + 7) / 8), ∑ s ∈ range (eSplit c + 1), ∑ t ∈ range (eJobs c), ∑ j ∈ range (eJobs c), if eLeader c j = t then 2 ^ 68 + ∑ Q ∈ range nQ, ∑ i ∈ range 8, if 8 * p + i < nP then slice c j s (b m Q (8 * p + i)) else 0 else 0) = 2 ^ 68 * ↑(nm * ((nP + 7) / 8) * (eSplit c + 1) * eJobs c) + -sign side * 2 ^ 44 * total c
  rw [← rows_eq, ← jobs_eq, ← split_eq, ← tasks_eq] at all
  --> all : (∑ m ∈ range nm, ∑ p ∈ range rows, ∑ s ∈ range split, ∑ t ∈ range jobs, ∑ j ∈ range jobs, …) = 2 ^ 68 * ↑(tasks * jobs) + -sign side * 2 ^ 44 * total c
  refine (all ▸ Above.digits (X := fun m p s d => 1024 * strip d s p m) _ fun m lm p lp s ls => ?_ :
    Above _ _ (2 ^ 68 * (tasks * jobs : ℕ) + -sign side * 2 ^ 44 * total c)).of_le facts fun d => ?_
  --> d : Draw
  --> ⊢ ∑ i ∈ range (nm * rows * split), 1024 * ↑(strip (part d i) (i % split) (i / split % rows) (i / split / rows)) - (2 ^ 68 * ↑(tasks * jobs) + -sign side * 2 ^ 44 * total c) ≤ -1024 * visit d c - -sign side * 2 ^ 44 * total c
  · simp only [e, ← mul_sum, ← tasks_eq]
    --> ⊢ 1024 * ∑ i ∈ range tasks, … - … ≤ -1024 * (↑(tasks * jobs) * 288230376151711744 - ∑ i ∈ range tasks, ↑(strip (part d i) (i % split) (i / split % rows) (i / split / rows))) - -sign side * 2 ^ 44 * total c
    exact le_of_eq (by ring)
  --> m : ℕ;  lm : m < nm;  p : ℕ;  lp : p < rows;  s : ℕ;  ls : s < split
  --> ⊢ Above Set.univ (fun d => 1024 * ↑(strip d s p m)) (∑ t ∈ range jobs, ∑ j ∈ range jobs, if eLeader c j = t then 2 ^ 68 + ∑ Q ∈ range nQ, ∑ i ∈ range 8, if 8 * p + i < nP then slice c j s (b m Q (8 * p + i)) else 0 else 0)
  replace e := (strip_eq · s p m)
  lets e !
  --> left : ℕ → ℕ → ℕ
  --> left_eq : ∀ (j i : ℕ), left j i = share (N * j + min (8 * p + i) (nP - 1)) + share (N * j + nP + nQ + m)
  --> states : ℕ;  states_eq : states = N + nP;  doubling : ℕ
  --> doubling_eq : doubling = eDoubling p * eDoubling m;  slab : ℕ → ℕ;  row : Draw → ℕ → ℕ
  --> e : ∀ (x : Draw), strip x s p m = ∑ t ∈ range jobs, if eLeader c t ≠ t then 0 else if size ≠ 0 ∧ eAlone t (eJob c t) = 1 ∧ left t 7 = 0 then 288230376151711744 else row (part x t) t
  have full (pos : size ≠ 0) : 8 * p + 7 < nP ∧ 8 * octets = nQ ∧ eNarrow ≤ eBase c ∧ s = 0 ∧ split = 1 := by
    obtain ⟨test, -⟩ := ite_ne_right_iff.1 (size_eq ▸ pos)
    --> test : eNarrow ≤ base ∧ split = 1 ∧ 3 ≤ dP ∧ 3 ≤ dQ
    have eP := nP_eq ▸ pow_mul_pow_sub 2 test.2.2.1
    --> eP : 2 ^ 3 * 2 ^ (dP - 3) = nP
    have eQ := nQ_eq ▸ pow_mul_pow_sub 2 test.2.2.2
    --> eQ : 2 ^ 3 * 2 ^ (dQ - 3) = nQ
    omega_on eP eQ lp ls test rows_eq octets_eq base_eq
  replace left_eq j i (real : 8 * p + i < nP) := min_eq_left (Nat.le_sub_one_of_lt real) ▸ left_eq j i
  --> left_eq : ∀ (j i : ℕ), 8 * p + i < nP → left j i = share (N * j + (8 * p + i)) + share (N * j + nP + nQ + m)
  simp only [e, Nat.cast_sum, mul_sum, jobs_eq]
  --> ⊢ Above Set.univ (fun d => ∑ i ∈ range (eJobs c), 1024 * ↑(if eLeader c i ≠ i then 0 else if size ≠ 0 ∧ eAlone i (eJob c i) = 1 ∧ left i 7 = 0 then 288230376151711744 else row (part d i) i)) (∑ x ∈ range (eJobs c), ∑ x_1 ∈ range (eJobs c), if eLeader c x_1 = x then 2 ^ 68 + ∑ Q ∈ range nQ, ∑ i ∈ range 8, if 8 * p + i < nP then slice c x_1 s (b m Q (8 * p + i)) else 0 else 0)
  refine Above.parts (X := fun t d => 1024 * (if eLeader c t ≠ t then 0 else
    if size ≠ 0 ∧ eAlone t (eJob c t) = 1 ∧ left t 7 = 0 then 288230376151711744 else row d t : ℕ)) _ fun t ht => ?_
  --> t : ℕ;  ht : t < eJobs c
  --> ⊢ Above Set.univ (fun d => 1024 * ↑(if eLeader c t ≠ t then 0 else if size ≠ 0 ∧ eAlone t (eJob c t) = 1 ∧ left t 7 = 0 then 288230376151711744 else row d t)) (∑ x ∈ range (eJobs c), if eLeader c x = t then 2 ^ 68 + ∑ Q ∈ range nQ, ∑ i ∈ range 8, if 8 * p + i < nP then slice c x s (b m Q (8 * p + i)) else 0 else 0)
  by_cases leads : eLeader c t = t <;> simp only [ite_not, leads, ↓reduceIte]
  swap
  --> leads : ¬eLeader c t = t  ⊢ Above Set.univ (fun d => 1024 * ↑0) …
  · exact .const fun _ => by rw [sum_eq_zero fun j hj => if_neg fun e : eLeader c j = t => leads (e ▸ (v.job (mem_range.1 hj)).2.2.1), Nat.cast_zero, mul_zero]
  --> leads : eLeader c t = t
  --> ⊢ Above Set.univ (fun d => 1024 * ↑(if … then 288230376151711744 else row d t)) …
  split_ifs with idle
  --> idle : size ≠ 0 ∧ eAlone t (eJob c t) = 1 ∧ left t 7 = 0
  --> ⊢ Above Set.univ (fun d => 1024 * ↑288230376151711744) …
  · have far := flag_one.1 ((eAlone_def ..).symm.trans idle.2.1)
    --> far : 2 ≤ t ∧ eJob c t < 6144
    rw [v.alone ht leads idle.2.1, sum_eq_zero fun Q hQ => sum_eq_zero fun i hi => ite_eq_right_iff.2 fun lP => ?_]
    --> ⊢ Above Set.univ (fun d => 1024 * ↑288230376151711744) (2 ^ 68 + 0)
    · exact .const (by norm_num)
    --> hi✝ : i✝ < eStart (f + 1) - eStart f;  Q : ℕ;  hQ : Q ∈ range nQ;  hi : i ∈ range 8
    --> lP : 8 * p + i < nP  ⊢ slice c t s (b m Q (8 * p + i)) = 0
    rw [mem_range] at hQ hi
    --> hQ : Q < nQ;  hi : i < 8
    have := And.intro (blind t (.inr ⟨ht, far⟩) Q hQ) (And.intro (mono t p (full idle.1).1 i hi) (left_eq t 7 (full idle.1).1))
    --> this : share (N * t + nP + Q) = 0 ∧ share (N * t + (8 * p + i)) ≤ share (N * t + (8 * p + 7)) ∧ left t 7 = share (N * t + (8 * p + 7)) + share (N * t + nP + nQ + m)
    rw [slice, ((sits m lm Q hQ _ lP).exit ok ht far.1).2, show _ + share (N * t + nP + Q) = 0 from ?_, mul_zero, zero_mul, ← split_eq, ePortion_zero ls]
    --> ⊢ -sign side * 2 ^ 44 * price c t (b m Q (8 * p + i)) * (↑9223372036854775808 - 9223372036854775808) = 0
    · norm_num
    --> ⊢ share (N * t + (8 * p + i)) + share (N * t + nP + nQ + m) + share (N * t + nP + Q) = 0
    omega_on this idle
  --> idle : ¬(size ≠ 0 ∧ eAlone t (eJob c t) = 1 ∧ left t 7 = 0)
  --> ⊢ Above Set.univ (fun d => 1024 * ↑(row d t)) …
  replace e := (row_eq · t)
  lets e !
  --> z : ℕ;  z_eq : z = eJob c t;  up : ℕ;  up_eq : up = eUp z;  L : ℕ;  L_eq : L = eExtra 0 z
  --> hintH hintAt0 hintAt1 hintAt2 hintAt3 hintAt4 hintAt5 hintAt6 hintAt7 hintWord60 hintWord61 hintWord62 hintWord63 hintWord64 hintWord65 hintWord66 hintWord67 hintWord50 hintWord51 hintWord52 hintWord53 hintWord54 hintWord55 hintWord56 hintWord57 hintWord40 hintWord41 hintWord42 hintWord43 hintWord44 hintWord45 hintWord46 hintWord47 hintWord30 hintWord31 hintWord32 hintWord33 hintWord34 hintWord35 hintWord36 hintWord37 hintWord20 hintWord21 hintWord22 hintWord23 hintWord24 hintWord25 hintWord26 hintWord27 hintWord10 hintWord11 hintWord12 hintWord13 hintWord14 hintWord15 hintWord16 hintWord17 hintWord00 hintWord01 hintWord02 hintWord03 hintWord04 hintWord05 hintWord06 hintWord07 hint0 hint1 hint2 hint3 hint4 hint5 hint6 hint7 hint8 hint9 hint10 hint11 hint12 hint13 hint14 hint15 hint16 hint17 hint18 hint19 hint20 hint21 hint22 hint23 hint24 hint25 hint26 hint27 hint28 hint29 hint30 hint31 hint32 hint33 hint34 hint35 hint36 hint37 hint38 hint39 hint40 hint41 hint42 hint43 hint44 hint45 hint46 hint47 hint48 hint49 hint50 hint51 hint52 hint53 hint54 hint55 hint56 hint57 hint58 hint59 hint60 hint61 hint62 hint63 hint64 hint65 hint66 hint67 hint68 hint69 hint70 hint71 hint72 hint73 hint74 hint75 hint76 hint77 hint78 hint79 hint80 hint81 hint82 hint83 hint84 hint85 hint86 hint87 hint88 hint89 hint90 hint91 hint92 hint93 hint94 hint95 hint96 hint97 hint98 hint99 hint100 hint101 hint102 hint103 : ℕ
  --> hintL codeL : ℕ → ℕ
  --> codeL_eq : ∀ (i : ℕ), codeL i = if i = 0 then up * left 0 0 + L else if i = 1 then up * left 0 1 + L else if i = 2 then up * left 0 2 + L else if i = 3 then up * left 0 3 + L else if i = 4 then up * left 0 4 + L else if i = 5 then up * left 0 5 + L else if i = 6 then up * left 0 6 + L else up * left 0 7 + L
  --> ownL halfL lefts : ℕ → ℕ
  --> lefts_eq : ∀ (i : ℕ), lefts i = if i < 104 then hintL i else halfL (i - 104);  job : Draw → ℕ → ℕ
  --> first : ℕ;  first_eq : first = if eAlone t z = 1 then t else 0
  --> e : ∀ (x : Draw), row x t = ∑ j ∈ range (if eAlone t z = 1 then 1 else jobs), if eLeader c (first + j) ≠ t then 0 else if first + j = 1 then 288230376151711744 else job x (first + j)
  replace e d : row d t = ∑ j ∈ range (eJobs c), if eLeader c j = t then if j = 1 then 288230376151711744 else job d j else 0 := by
    by_cases a : eAlone t (eJob c t) = 1 <;> simp only [e, first_eq, z_eq, jobs_eq, a, ite_not, ↓reduceIte, zero_add]
    --> a : eAlone t (eJob c t) = 1
    --> ⊢ (∑ x ∈ range 1, if eLeader c (t + x) = t then if t + x = 1 then 288230376151711744 else job d (t + x) else 0) = …
    simp only [v.alone ht leads a, sum_range_one, add_zero, leads, ↓reduceIte]
  have chains n (hn : n = 0 ∨ n = 1 ∧ t = 0) : ∀ i < 8, codeL i = up * left 0 i + L ∧ ownL (n * 8 + i) = hOwn (eSide n) 0 (codeL i) ∧
      lefts (n * 8 + (i + 104)) = half (eSide n) 0 (codeL i) (hOwn (eSide n) 0 (codeL i)) := by
    obtain e | e := hn <;> simp only [↓Nat.forall_lt_succ_right, ↓Nat.not_lt_zero, false_imp_iff, implies_true] <;>
      simp only [e, lefts_eq, halfL_eq, ownL_eq, codeL_eq, eOwn_def, Nat.reduceAdd, Nat.reduceMul, Nat.reduceLT, Nat.reduceSub, Nat.reduceEqDiff, ↓reduceIte, and_self]
  simp only [e, Nat.cast_sum, mul_sum]
  --> ⊢ Above Set.univ (fun d => ∑ i ∈ range (eJobs c), 1024 * ↑(if eLeader c i = t then if i = 1 then 288230376151711744 else job d i else 0)) …
  refine Above.sum (· % 2 ^ 26 / 2 ^ 20) _ fun j hj => ?_
  --> j : ℕ;  hj : j < eJobs c
  --> ⊢ Above {j_1 | j_1 ∈ Set.univ ∧ j_1 % 2 ^ 26 / 2 ^ 20 = j} (fun d => 1024 * ↑(if eLeader c j = t then if j = 1 then 288230376151711744 else job d j else 0)) (if eLeader c j = t then 2 ^ 68 + ∑ Q ∈ range nQ, ∑ i ∈ range 8, if 8 * p + i < nP then slice c j s (b m Q (8 * p + i)) else 0 else 0)
  by_cases led : eLeader c j = t <;> simp only [led, ↓reduceIte]
  swap
  --> led : ¬eLeader c j = t
  --> ⊢ Above {j_1 | j_1 ∈ Set.univ ∧ j_1 % 2 ^ 26 / 2 ^ 20 = j} (fun d => 1024 * ↑0) 0
  · exact .const (by simp)
  --> led : eLeader c j = t
  --> ⊢ Above … (fun d => 1024 * ↑(if j = 1 then 288230376151711744 else job d j)) (2 ^ 68 + …)
  by_cases active : j = 1 <;> simp only [active, ↓reduceIte]
  --> active : j = 1
  --> ⊢ Above {j | j ∈ Set.univ ∧ j % 2 ^ 26 / 2 ^ 20 = 1} (fun d => 1024 * ↑288230376151711744) (2 ^ 68 + ∑ x ∈ range nQ, ∑ x_1 ∈ range 8, if 8 * p + x_1 < nP then slice c 1 s (b m x (8 * p + x_1)) else 0)
  · exact .const fun _ => by simp only [slice, show ∀ b, amount c 1 b = (0 : ℕ) from fun _ => rfl, ← split_eq, ePortion_zero ls]; /-> x✝ : Draw  ⊢ 1024 * ↑288230376151711744 = 2 ^ 68 + ∑ x ∈ range nQ, ∑ x_1 ∈ range 8, if 8 * p + x_1 < nP then -sign side * 2 ^ 44 * price c 1 (b m x (8 * p + x_1)) * (↑9223372036854775808 - 9223372036854775808) else 0 -/ norm_num
  --> active : ¬j = 1  ⊢ Above … (fun d => 1024 * ↑(job d j)) …
  obtain ⟨seated, -, -, likeL, likeR, -⟩ := v.job hj
  --> seated : eSeat c j < min (eVariants f) 64;  likeL : eAlike 0 (eJob c (eLeader c j)) (eJob c j) = 1
  --> likeR : eAlike 2 (eVariant f (eSeat c j)) (eJob c j) = 1
  replace likeL := Hull.alike likeL
  --> likeL : eUp (eJob c (eLeader c j)) = eUp (eJob c j) ∧ eExtra 0 (eJob c (eLeader c j)) = eExtra 0 (eJob c j)
  replace likeR := Hull.alike likeR
  --> likeR : eUp (eVariant f (eSeat c j)) = eUp (eJob c j) ∧ eExtra 2 (eVariant f (eSeat c j)) = eExtra 2 (eJob c j)
  rw [led, ← z_eq, ← up_eq] at likeL
  --> likeL : up = eUp (eJob c j) ∧ eExtra 0 z = eExtra 0 (eJob c j)
  have lj : j < 64 := hj.trans_le (by simp only [v.size])
  replace e := (job_eq · j)
  lets e !
  --> slot : ℕ;  slot_eq : slot = 1048576 * j;  R : ℕ;  R_eq : R = nJ * eSeat c j + nQ * m + nJ;  right : ℕ
  --> right_eq : right = N * j + nP;  rate : ℕ;  rate_eq : rate = share (right + nQ + m);  top : ℕ
  --> top_eq : top = max (N * j + (8 * p + 7)) 7;  busy : ℕ
  --> busy_eq : busy = share (wsub top 7) + rate + (share (wsub top 6) + rate) + (share (wsub top 5) + rate) + (share (wsub top 4) + rate) + (share (wsub top 3) + rate) + (share (wsub top 2) + rate) + (share (wsub top 1) + rate) + (share (wsub top 0) + rate)
  --> form factor : ℕ;  factor_eq : factor = doubling * eField c (if j = 0 then 10 else 8)
  --> mass : ℕ → ℕ → ℕ
  --> mass_eq : ∀ (i Q : ℕ), mass i Q = have r := share (N * j + (8 * p + i)) + rate + share (right + Q); have x := if 2 ≤ form then 0 else left 1 i + share (states + Q); if 2 ≤ form then 9223372036854775808 + eField c 8 * r * eQuarter (slab (2 * Q + i / 4)) (i % 4) else if 8 * p + i < nP ∧ Q < nQ then ePortion (eAmount c j x r (small 1 x)) s split else 9223372036854775808
  --> bound : ℕ → ℕ → ℕ → ℕ
  --> bound_eq : ∀ (i Q n : ℕ), bound i Q n = crude (wadd (lefts (n * 8 + (i + 104))) (rights (16 * (R + Q - nJ * n) + 13)))
  --> bet : Draw → ℕ → ℕ → ℕ → ℕ
  --> bet_eq : ∀ (d4 : Draw) (Q i length : ℕ), bet d4 Q i length = have y := mass i Q; have w := eDoubling i * (doubling * eDoubling Q) * eAbs y; have n := 1 - y / 9223372036854775808; have r := 16 * (R + Q - nJ * n); if w ≤ length / 35184372088832 then 2199023255552 else start d4 (eSide n) (codeL i) (rights (r + 15)) (bound i Q n) ((length - 1) / w + 1) (ownL (n * 8 + i)) (rights (r + 14))
  --> settle : Draw → ℕ → ℕ → ℕ → ℕ → ℕ → ℕ → ℕ → ℕ → ℕ → ℕ → ℕ
  --> close : Draw → ℕ → ℕ → ℕ → ℕ → ℕ → ℕ → ℕ → ℕ → ℕ → ℕ → ℕ → ℕ → ℕ → ℕ → ℕ → ℕ → ℕ → ℕ → ℕ → ℕ → ℕ
  --> cost : ℕ → ℕ → ℕ → ℕ
  --> cost_eq : ∀ (i Q y : ℕ), cost i Q y = have n := 1 - y / 9223372036854775808; eAdd (eSide n) 576460752303423488 (eAbs y * bound i Q n)
  --> slow : Draw → ℕ → ℕ → ℕ;  leftovers : Draw → ℕ → ℕ → ℕ → ℕ → ℕ
  --> ownRates : Draw → ℕ → ℕ → ℕ → ℕ → ℕ → ℕ;  others : Draw → ℕ → ℕ → ℕ
  --> others_eq : ∀ (x : Draw) (Q u : ℕ), others x Q u = have r := share (right + Q); have w := factor * eDoubling Q; if form = 0 then leftovers x Q (R + Q) (unit * u) w else if j ≠ 0 ∧ busy + r = 0 then 1152921504606846976 else if form = 3 then ownRates x Q (R + Q) (unit * u) w r else slow x Q (unit * u)
  --> sameRates : Draw → ℕ → ℕ → ℕ → ℕ → ℕ → ℕ;  alike : Draw → ℕ → ℕ → ℕ → ℕ → ℕ;  octet : Draw → ℕ → ℕ
  --> e : ∀ (x : Draw), job x j = 288230376151711744 + ∑ o ∈ range octets, octet x o - 9007199254740992 * octets
  have : N * j ≤ N * 64 ∧ R ≤ nJ * 64 + nJ + nJ := by
    rw [R_eq, nJ_eq]
    --> ⊢ N * j ≤ N * 64 ∧ nQ * nm * eSeat c j + nQ * m + nQ * nm ≤ nQ * nm * 64 + nQ * nm + nQ * nm
    constructor <;> gcongr
    --> ⊢ eSeat c j ≤ 64
    omega_on seated
  replace sizes : nQ ≤ 2 ^ 19 ∧ right < 2 ^ 30 ∧ R < 2 ^ 30 := by omega_on this right_eq N_eq sizes
  obtain ⟨r, r_eq⟩ : ∃ r : ℕ → ℕ, ∀ i, share (N * j + (8 * p + i)) + rate = r i := ⟨_, fun _ => rfl⟩
  replace (i : ℕ) (li : i < 8) : share (wsub top i) + rate = r (7 - i) := by rw [← r_eq, top_eq, wsub_max]; /-> ⊢ 7 ≤ N * j + (8 * p + 7) ∧ N * j + (8 * p + 7) < 2 ^ 64 ∧ N * j + (8 * p + 7) = N * j + (8 * p + (7 - i)) + i -/ omega_on li sizes right_eq lp rows_eq
  simp only [this, Nat.reduceLT, Nat.reduceSub] at busy_eq form_eq octet_eq
  --> busy_eq : busy = r 0 + r 1 + r 2 + r 3 + r 4 + r 5 + r 6 + r 7
  --> form_eq : form = if size = 0 then 1 else if j = 0 then 0 else if r 1 = r 0 ∧ r 2 = r 0 ∧ r 3 = r 0 ∧ r 4 = r 0 ∧ r 5 = r 0 ∧ r 6 = r 0 ∧ r 7 = r 0 then 2 else 3
  simp (disch := decide) only [this, Nat.reduceSub] at ownRates_eq
  refine above_job facts (fun o t u d => let Q := 8 * (o % 65536) + t; let q := r 0 + share (right + Q)
    if form = 2 then if q = 0 then 1152921504606846976 else sameRates d (R + Q) (unit * u) (factor * eDoubling o * 2 ^ #(bits t) * q) (slab (2 * Q)) (slab (2 * Q + 1))
    else others d Q u) lj octets_eq sizes.1 (fun d => ?_) fun o lo t lt => ?_
  --> d : Draw  ⊢ (long)
  · have a (o i : ℕ) (li : i < 8) : wsub (max (right + (8 * (o % 65536) + 7)) 7) i = right + (8 * (o % 65536) + (7 - i)) := wsub_max (by omega_on li sizes)
    have b (o i : ℕ) (li : i < 16) : wsub (max (2 * (8 * (o % 65536)) + 15) 15) i = 2 * (8 * (o % 65536) + (15 - i) / 2) + (15 - i) % 2 := wsub_max (by omega_on li)
    simp only [e, octet_eq, alike_eq, slot_eq, a, b, ↓sum_ite_irrel, sum_range_succ, sum_range_zero, zero_add, add_zero, add_assoc R, card_bits_low,
      Nat.reduceLT, Nat.reducePow, Nat.reduceSub, Nat.reduceAdd, Nat.reduceDiv, Nat.reduceMod]
  --> ht : t✝ < eJobs c;  leads : eLeader c t✝ = t✝
  --> idle : ¬(size ≠ 0 ∧ eAlone t✝ (eJob c t✝) = 1 ∧ left t✝ 7 = 0);  z_eq : z = eJob c t✝
  --> first_eq : first = if eAlone t✝ z = 1 then t✝ else 0;  chains : ∀ (n : ℕ), n = 0 ∨ n = 1 ∧ t✝ = 0 → …
  --> led : eLeader c j = t✝;  o : ℕ;  lo : o < octets;  lt : t < 8
  --> ⊢ Pool (1048576 * j + 8 * o + t) 1 (fun u d => let Q := 8 * (o % 65536) + t; let q := r 0 + share (right + Q); if form = 2 then if q = 0 then 1152921504606846976 else sameRates d (R + Q) (unit * u) (factor * eDoubling o * 2 ^ #(bits t) * q) (slab (2 * Q)) (slab (2 * Q + 1)) else others d Q u) (2 ^ 60 + if 8 * o + t < nQ then ∑ i ∈ range 8, if 8 * p + i < nP then slice c j s (b m (8 * o + t) (8 * p + i)) else 0 else 0)
  clear visit_eq strip_eq row_eq job_eq octet_eq alike_eq halfL_eq ownL_eq all e this idle
  have double (o i : ℕ) (lt : i < 8) : eDoubling o * 2 ^ #(bits i) = eDoubling (8 * o + i) := by
    rw [eDoubling_eq, eDoubling_eq, mul_comm, ← pow_add]
    --> ⊢ 2 ^ (#(bits i) + #(bits o)) = 2 ^ #(bits (8 * o + i))
    exact congrArg _ (card_bits_append (d := 3) lt o).symm
  simp only [Nat.mod_eq_of_lt (show o < 65536 by omega_on lo sizes octets_eq), mul_assoc factor (eDoubling o), double o t lt, ← slot_eq]
  --> ⊢ Pool (slot + 8 * o + t) 1 (fun u d => if form = 2 then if r 0 + share (right + (8 * o + t)) = 0 then 1152921504606846976 else sameRates d (R + (8 * o + t)) (unit * u) (factor * eDoubling (8 * o + t) * (r 0 + share (right + (8 * o + t)))) (slab (2 * (8 * o + t))) (slab (2 * (8 * o + t) + 1)) else others d (8 * o + t) u) …
  have lQ : 8 * o + t < 8 * octets := by omega_on lo lt
  rw [add_assoc slot]
  --> ⊢ Pool (slot + (8 * o + t)) 1 … …
  generalize 8 * o + t = Q at lQ
  --> Q : ℕ;  lQ : Q < 8 * octets
  --> ⊢ Pool (slot + Q) 1 (fun u d => if form = 2 then if r 0 + share (right + Q) = 0 then 1152921504606846976 else sameRates d (R + Q) (unit * u) (factor * eDoubling Q * (r 0 + share (right + Q))) (slab (2 * Q)) (slab (2 * Q + 1)) else others d Q u) (2 ^ 60 + if Q < nQ then ∑ i ∈ range 8, if 8 * p + i < nP then slice c j s (b m Q (8 * p + i)) else 0 else 0)
  have hQ : slot + Q < 2 ^ 26 := by omega_on lQ sizes octets_eq slot_eq lj
  replace sits i (real : 8 * p + i < nP ∧ Q < nQ) := sits m lm Q real.2 _ real.1
  --> sits : ∀ (i : ℕ), 8 * p + i < nP ∧ Q < nQ → At c (b m Q (8 * p + i)) (fun j => share (N * j + (8 * p + i)) + share (N * j + nP + nQ + m) + share (N * j + nP + Q)) (codeJ (nQ * m + Q)) (eDoubling (8 * p + i) * eDoubling m * eDoubling Q)
  obtain ⟨Y, Y_eq⟩ : ∃ Y : ℕ → ℕ → ℕ, ∀ k i, small k (left 1 i + share (states + Q)) = Y k i := ⟨_, fun _ _ => rfl⟩
  have lY k i : Y k i < 65536 := Y_eq k i ▸ (small_eq ..).trans_lt (eQuarter_lt ..)
  have words := two_words (s := slab) (n := 2 * Q) (lY 0) fun k lt => by
    --> k : ℕ;  lt : k < 2
    --> ⊢ slab (2 * Q + k) = Y 0 (4 * k) + 65536 * Y 0 (4 * k + 1) + 4294967296 * (Y 0 (4 * k + 2) + 65536 * Y 0 (4 * k + 3))
    simp only [slab_eq, mul_add_div lt, ← Y_eq]
    clear * - lt
    interval_cases k <;> simp
  --> words : ∀ i < 8, eQuarter (slab (2 * Q + i / 4)) (i % 4) = Y 0 i ∧ (if i < 4 then slab (2 * Q) else slab (2 * Q + 1)) / 65536 ^ (i % 4) % 65536 = Y 0 i
  have reads i (real : 8 * p + i < nP ∧ Q < nQ) : Short c (b m Q (8 * p + i)) (Y 1 i) ∧ (eNarrow ≤ eBase c → Y 0 i = stored c (b m Q (8 * p + i))) := by
    simpa only [← Y_eq, left_eq _ i real.1, states_eq, mul_one] using (sits i real).small ok (base_eq ▸ own_eq) small_eq
  generalize q_eq : share (right + Q) = q
  --> q : ℕ;  q_eq : share (right + Q) = q
  --> ⊢ Pool (slot + Q) 1 (fun u d => if form = 2 then if r 0 + q = 0 then 1152921504606846976 else sameRates d (R + Q) (unit * u) (factor * eDoubling Q * (r 0 + q)) (slab (2 * Q)) (slab (2 * Q + 1)) else others d Q u) …
  have rates i (real : 8 * p + i < nP ∧ Q < nQ) (ne : j ≠ 0) : r i + q ≤ 4 ∧ amount c j (b m Q (8 * p + i)) = (eField c 8 * (r i + q) * stored c (b m Q (8 * p + i)) : ℕ) := by
    simpa only [← r_eq, ← q_eq, rate_eq, right_eq] using (sits i real).exit ok hj (by omega_on ne active)
  have kinds : form = 1 ∨ size ≠ 0 ∧ (j = 0 ∧ form = 0 ∨ j ≠ 0 ∧ (form = 2 ∨ form = 3)) := by clear * - form_eq; split_ifs at form_eq <;> omega
  replace full (ne : form ≠ 1) i (li : i < 8) : (8 * p + i < nP ∧ Q < nQ) ∧ eNarrow ≤ eBase c ∧ s = 0 ∧ split = 1 := by omega_on ne li kinds full lQ
  have exits (le : 2 ≤ form) i (li : i < 8) : mass i Q = 9223372036854775808 + eField c 8 * (r i + q) * Y 0 i := by
    simp only [mass_eq, le, ↓reduceIte, words i li, r_eq, q_eq]
  have masses i (li : i < 8) : mass i Q = if 8 * p + i < nP ∧ Q < nQ then ePortion (biased (amount c j (b m Q (8 * p + i)))) s split else 9223372036854775808 := by
    by_cases le : 2 ≤ form
    --> le : 2 ≤ form
    · obtain ⟨real, narrow, one⟩ := full (by omega_on le) i li
      --> real : 8 * p + i < nP ∧ Q < nQ;  narrow : eNarrow ≤ eBase c;  one : s = 0 ∧ split = 1
      rw [if_pos real, one.1, one.2, ePortion_one, (rates i real (by omega_on le kinds)).2, exits le i li, (reads i real).2 narrow, biased]
      --> ⊢ 9223372036854775808 + eField c 8 * (r i + q) * stored c (b m Q (8 * p + i)) = (9223372036854775808 + ↑(eField c 8 * (r i + q) * stored c (b m Q (8 * p + i)))).toNat
      omega_on
    --> le : ¬2 ≤ form
    simp only [mass_eq, le, ↓reduceIte]
    --> ⊢ (if 8 * p + i < nP ∧ Q < nQ then ePortion (eAmount c j (left 1 i + share (states + Q)) (share (N * j + (8 * p + i)) + rate + share (right + Q)) (small 1 (left 1 i + share (states + Q)))) s split else 9223372036854775808) = …
    refine ite_congr rfl (fun real => ?_) fun _ => rfl
    --> real : 8 * p + i < nP ∧ Q < nQ
    --> ⊢ ePortion (eAmount c j (left 1 i + share (states + Q)) (share (N * j + (8 * p + i)) + rate + share (right + Q)) (small 1 (left 1 i + share (states + Q)))) s split = ePortion (biased (amount c j (b m Q (8 * p + i)))) s split
    rw [← (sits i real).amount ok hj active (reads i real).1]
    --> ⊢ … = ePortion (eAmount c j (share (N * 1 + (8 * p + i)) + share (N * 1 + nP + nQ + m) + share (N * 1 + nP + Q)) (share (N * j + (8 * p + i)) + share (N * j + nP + nQ + m) + share (N * j + nP + Q)) (Y 1 i)) s split
    simp only [← Y_eq, left_eq _ i real.1, rate_eq, right_eq, states_eq, mul_one]
  let x i := worth (target (state c (b m Q (8 * p + i))) (eJob c j))
  have sets i (li : i < 8) (real : 8 * p + i < nP ∧ Q < nQ) n (hn : n = 0 ∨ n = 1 ∧ j = 0) : letI k := 16 * (R + Q - nJ * n)
      (Codes (x i) (codeL i) (rights (k + 15)) ∧ ownL (n * 8 + i) = hOwn (eSide n) 0 (codeL i) ∧ rights (k + 14) = hOwn (eSide n) 1 (rights (k + 15)) ∧
        0 ≤ sign (eSide n) * (2 ^ 44 * x i - bound i Q n)) ∧ bound i Q n ≤ 17592186044416 ∧ rights (k + 13) < 2 ^ 64 := by
    obtain ⟨code, eL⟩ := chains n (hn.imp_right (.imp_right fun e => by rw [← led, e, v.seat.1])) i li
    --> code : codeL i = up * left 0 i + L
    --> eL : ownL (n * 8 + i) = hOwn (eSide n) 0 (codeL i) ∧ lefts (n * 8 + (i + 104)) = half (eSide n) 0 (codeL i) (hOwn (eSide n) 0 (codeL i))
    rw [bound_eq]
    --> ⊢ (… ∧ … ∧ … ∧ 0 ≤ sign (eSide n) * (2 ^ 44 * x i - ↑(crude (wadd (lefts (n * 8 + (i + 104))) (rights (16 * (R + Q - nJ * n) + 13)))))) ∧ crude (wadd (lefts (n * 8 + (i + 104))) (rights (16 * (R + Q - nJ * n) + 13))) ≤ 17592186044416 ∧ …
    have index := record_index (i := R + Q - nJ * n) ((mul_add_lt lm real.2).trans_eq ((mul_comm ..).trans nJ_eq.symm)) (lt_min_iff.1 seated).1
      (hn.imp_right (.imp_right fun e : j = 0 => by rw [e, v.seat.2])) (by omega_on R_eq)
    --> index : (if R + Q - nJ * n < nJ then 1 else 0) = n ∧ min (R + Q - nJ * n) (nJ * eVariants f + nJ - 1) / nJ - 1 = eSeat c j ∧ (R + Q - nJ * n) % nJ = nQ * m + Q
    generalize R + Q - nJ * n = k at index
    --> k : ℕ
    --> index : (if k < nJ then 1 else 0) = n ∧ min k (nJ * eVariants f + nJ - 1) / nJ - 1 = eSeat c j ∧ k % nJ = nQ * m + Q
    --> ⊢ (Codes (x i) (codeL i) (rights (16 * k + 15)) ∧ … ∧ rights (16 * k + 14) = hOwn (eSide n) 1 (rights (16 * k + 15)) ∧ 0 ≤ sign (eSide n) * (2 ^ 44 * x i - ↑(crude (wadd (lefts (n * 8 + (i + 104))) (rights (16 * k + 13)))))) ∧ crude (wadd (lefts (n * 8 + (i + 104))) (rights (16 * k + 13))) ≤ 17592186044416 ∧ rights (16 * k + 13) < 2 ^ 64
    have codes : Codes (x i) (codeL i) (codeR k) := by
      simpa only [code, left_eq _ i real.1, codeR_eq, L_eq, records_eq, index, likeL, likeR, blind 0 (.inl rfl) Q real.2, add_zero] using (sits i real).codes ok ne hj
    obtain ⟨_, halves, -, e⟩ := id codes
    --> w✝ : Finset Problem.Site;  halves : Spec.Halves w✝ (codeL i) (codeR k);  e : ext w✝ = x i
    obtain ⟨lt, le, pos⟩ := g.crude (eSide n) (by rw [eSide_def]; omega_on) halves
    --> lt : (fun k s X => half k s X (hOwn k s X)) (eSide n) 0 (codeL i) + (fun k s X => half k s X (hOwn k s X)) (eSide n) 1 (codeR k) < 2 ^ 64
    --> le : crude ((fun k s X => half k s X (hOwn k s X)) (eSide n) 0 (codeL i) + (fun k s X => half k s X (hOwn k s X)) (eSide n) 1 (codeR k)) ≤ 17592186044416
    --> pos : 0 ≤ Path.excess (eSide n) (2 ^ 44) w✝ (crude ((fun k s X => half k s X (hOwn k s X)) (eSide n) 0 (codeL i) + (fun k s X => half k s X (hOwn k s X)) (eSide n) 1 (codeR k)))
    dsimp only at lt
    --> lt : half (eSide n) 0 (codeL i) (hOwn (eSide n) 0 (codeL i)) + half (eSide n) 1 (codeR k) (hOwn (eSide n) 1 (codeR k)) < 2 ^ 64
    simp only [rights_eq, pick_eq, ownR_eq, mul_add_div, Nat.reduceLT, Nat.reduceEqDiff, ↓reduceIte, ← plus, ← apply_ite eSide, index, eL, codes, true_and]
    --> ⊢ 0 ≤ sign (eSide n) * (2 ^ 44 * x i - ↑(crude (wadd (half (eSide n) 0 (codeL i) (hOwn (eSide n) 0 (codeL i))) (half (eSide n) 1 (codeR k) (hOwn (eSide n) 1 (codeR k)))))) ∧ crude (wadd (half (eSide n) 0 (codeL i) (hOwn (eSide n) 0 (codeL i))) (half (eSide n) 1 (codeR k) (hOwn (eSide n) 1 (codeR k)))) ≤ 17592186044416 ∧ half (eSide n) 1 (codeR k) (hOwn (eSide n) 1 (codeR k)) < 2 ^ 64
    rw [wadd_of_lt lt]
    --> ⊢ 0 ≤ sign (eSide n) * (2 ^ 44 * x i - ↑(crude (half (eSide n) 0 (codeL i) (hOwn (eSide n) 0 (codeL i)) + …))) ∧ crude (half (eSide n) 0 (codeL i) (hOwn (eSide n) 0 (codeL i)) + half (eSide n) 1 (codeR k) (hOwn (eSide n) 1 (codeR k))) ≤ 17592186044416 ∧ half (eSide n) 1 (codeR k) (hOwn (eSide n) 1 (codeR k)) < 2 ^ 64
    exact ⟨e ▸ pos, le, by omega_on lt⟩
  let F := doubling * eDoubling Q
  let n i := 1 - mass i Q / 9223372036854775808
  let a i : ℝ := F * (mass i Q - 9223372036854775808)
  rw [show (2 ^ 60 + _ : ℝ) = due fun i => a i * (2 ^ 44 * x i) from ?_]
  swap
  --> ⊢ … = due fun i => a i * (2 ^ 44 * x i)
  · rw [due, sub_eq_add_neg, ← sum_neg_distrib, ite_sum_zero]
    --> ⊢ (2 ^ 60 + ∑ x ∈ range 8, if Q < nQ then if 8 * p + x < nP then slice c j s (b m Q (8 * p + x)) else 0 else 0) = 2 ^ 60 + ∑ x_1 ∈ range 8, -(2 ^ #(bits x_1) * (sign side * (a x_1 * (2 ^ 44 * x x_1))))
    refine congrArg _ (sum_congr rfl fun i hi => ?_)
    --> hi✝ : i✝ < eStart (f + 1) - eStart f;  hi : i ∈ range 8
    --> ⊢ (if Q < nQ then if 8 * p + i < nP then slice c j s (b m Q (8 * p + i)) else 0 else 0) = -(2 ^ #(bits i) * (sign side * (a i * (2 ^ 44 * x i))))
    simp only [a, masses i (mem_range.1 hi), ← ite_and, and_comm (a := Q < nQ)]
    --> ⊢ (if 8 * p + i < nP ∧ Q < nQ then slice c j s (b m Q (8 * p + i)) else 0) = -(2 ^ #(bits i) * (sign side * (↑F * (↑(if 8 * p + i < nP ∧ Q < nQ then ePortion (biased (amount c j (b m Q (8 * p + i)))) s split else 9223372036854775808) - 9223372036854775808) * (2 ^ 44 * x i))))
    split_ifs with real
    swap
    --> real : ¬(8 * p + i < nP ∧ Q < nQ)
    --> ⊢ 0 = -(2 ^ #(bits i) * (sign side * (↑F * (↑9223372036854775808 - 9223372036854775808) * (2 ^ 44 * x i))))
    · simp
    --> real : 8 * p + i < nP ∧ Q < nQ
    --> ⊢ slice c j s (b m Q (8 * p + i)) = -(2 ^ #(bits i) * (sign side * (↑F * (↑(ePortion … s split) - 9223372036854775808) * (2 ^ 44 * x i))))
    have := congrArg (Nat.cast (R := ℝ)) (double p i (mem_range.1 hi) ▸ (sits i real).doubling)
    --> this : ↑(eDoubling p * 2 ^ #(bits i) * eDoubling m * eDoubling Q) = ↑(2 ^ #(bits (b m Q (8 * p + i))))
    push_cast [F, doubling_eq] at this ⊢
    --> this : ↑(eDoubling p) * 2 ^ #(bits i) * ↑(eDoubling m) * ↑(eDoubling Q) = 2 ^ #(bits (b m Q (8 * p + i)))
    --> ⊢ slice c j s (b m Q (8 * p + i)) = -(2 ^ #(bits i) * (sign side * (↑(eDoubling p) * ↑(eDoubling m) * ↑(eDoubling Q) * … * (2 ^ 44 * x i))))
    rw [slice, price, ← this, split_eq]
    --> ⊢ -sign side * 2 ^ 44 * (↑(eDoubling p) * 2 ^ #(bits i) * ↑(eDoubling m) * ↑(eDoubling Q) * worth (target (state c (b m Q (8 * p + i))) (eJob c j))) * (↑(ePortion … s (eSplit c + 1)) - 9223372036854775808) = -(2 ^ #(bits i) * (sign side * (↑(eDoubling p) * ↑(eDoubling m) * ↑(eDoubling Q) * (↑(ePortion (biased (amount c j (b m Q (8 * p + i)))) s (eSplit c + 1)) - 9223372036854775808) * (2 ^ 44 * x i))))
    ring
  --> ⊢ Pool (slot + Q) 1 … (due fun i => a i * (2 ^ 44 * x i))
  have bets i (li : i < 8) : Pays (2 ^ #(bits i) * (sign side * (a i * (2 ^ 44 * x i - bound i Q (n i))))) (bet · Q i) := by
    refine Eq.mp (congrArg₂ Pays ?_ (funext₂ fun _ _ => (bet_eq ..).symm)) (pays g (t := x i) (by rw [eSide_def]; omega_on) fun ne => ?_)
    --> ⊢ ↑(eDoubling i * (doubling * eDoubling Q) * eAbs (mass i Q)) * (sign (eSide (1 - mass i Q / 9223372036854775808)) * (2 ^ 44 * x i - ↑(bound i Q (1 - mass i Q / 9223372036854775808)))) = 2 ^ #(bits i) * …
    · push_cast [eDoubling_eq i, a, F, n]
      --> ⊢ 2 ^ #(bits i) * (↑doubling * ↑(eDoubling Q)) * ↑(eAbs (mass i Q)) * … = 2 ^ #(bits i) * (sign side * (↑doubling * ↑(eDoubling Q) * (↑(mass i Q) - 9223372036854775808) * (2 ^ 44 * x i - ↑(bound i Q (1 - mass i Q / 9223372036854775808)))))
      linear_combination 2 ^ #(bits i) * doubling * eDoubling Q * (2 ^ 44 * x i - bound i Q (n i)) * eAbs_eq hs (mass i Q)
    --> ne : eDoubling i * (doubling * eDoubling Q) * eAbs (mass i Q) ≠ 0  ⊢ (long)
    have e := masses i li
    --> e : mass i Q = if 8 * p + i < nP ∧ Q < nQ then ePortion (biased (amount c j (b m Q (8 * p + i)))) s split else 9223372036854775808
    --> ⊢ (long)
    split_ifs at e with real
    --> real : 8 * p + i < nP ∧ Q < nQ
    --> e : mass i Q = ePortion (biased (amount c j (b m Q (8 * p + i)))) s split  ⊢ (long)
    · refine (sets i li real _ ?_).1
      --> ⊢ 1 - mass i Q / 9223372036854775808 = 0 ∨ 1 - mass i Q / 9223372036854775808 = 1 ∧ j = 0
      have := fun ne : j ≠ 0 => e ▸ le_ePortion ne s split
      --> this : j ≠ 0 → 9223372036854775808 ≤ mass i Q
      omega_on this
    --> real : ¬(8 * p + i < nP ∧ Q < nQ);  e : mass i Q = 9223372036854775808  ⊢ (long)
    simp [e, eAbs_def] at ne
  let Done (X : ℕ → Draw → ℕ) := Pool (slot + Q) 1 X (due fun i => a i * (2 ^ 44 * x i))
  have idle (ne : j ≠ 0) (zero : ∀ i < 8, r i + q = 0) : Done fun _ _ => 1152921504606846976 := by
    refine Pool.const ?_
    --> ⊢ ↑1152921504606846976 = due fun i => a i * (2 ^ 44 * x i)
    rw [due, sum_eq_zero fun i hi => ?_]
    --> ⊢ ↑1152921504606846976 = 2 ^ 60 - 0
    · norm_num
    --> hi✝ : i✝ < eStart (f + 1) - eStart f;  hi : i ∈ range 8
    --> ⊢ 2 ^ #(bits i) * (sign side * (a i * (2 ^ 44 * x i))) = 0
    rw [mem_range] at hi
    --> hi : i < 8
    have : mass i Q = _ := (masses i hi).trans (ite_eq_right_iff.2 fun real => by rw [(rates i real ne).2, zero i hi, mul_zero, zero_mul, ePortion_zero ls])
    --> this : mass i Q = 9223372036854775808
    simp [a, this]
  --> idle : j ≠ 0 → (∀ i < 8, r i + q = 0) → Done fun x x_1 => 1152921504606846976
  have settles {claim sure w e0 e1 e2 e3 e4 e5 e6 : ℕ} (le : (due fun i => a i * bound i Q (n i)) ≤ sure) : Done fun u d => if claim + unit * u < sure then
      claim + Weight.omega * settle d (R + Q) (sure - claim) w e0 e1 e2 e3 e4 e5 e6 - Weight.omega * 1099511627776 else claim := by
    grw [le_add_tsub (a := sure) (b := claim), Nat.cast_add] at le
    --> le : (due fun i => a i * ↑(bound i Q (n i))) ≤ ↑claim + ↑(sure - claim)
    simp only [settle_eq, unit_eq, Nat.add_sub_cancel_left, ← Nat.lt_sub_iff_add_lt' (c := sure)]
    exact (pool_trials (claim := claim) (Q := slot + Q) (t' := due fun i => a i * (2 ^ 44 * x i)) facts _ (sum_nonneg fun i hi => (bets i (mem_range.1 hi)).1)
      (by simp only [due, mul_sub, sum_sub_distrib] at le ⊢; linarith only [le]) rfl rfl rfl fun N0 le t =>
        est_trial (i := slot + Q + 67108864 * (2 * t + 2)) (k := slot + Q + 67108864 * (2 * t + 3)) facts (ePick_spec (sure - claim) w e0 e1 e2 e3 e4 e5 e6) (bet · Q) _
          (mem_slots hQ t).1 (mem_slots hQ t).2 N0 le bets :)
  have closes {sure w x0 b0 x1 b1 x2 b2 x3 b3 x4 b4 x5 b5 x6 b6 x7 b7 : ℕ} (le : (due fun i => a i * bound i Q (n i)) ≤ sure) :
      Done fun u d => close d (R + Q) (unit * u) sure w x0 b0 x1 b1 x2 b2 x3 b3 x4 b4 x5 b5 x6 b6 x7 b7 := by
    have e := fun u d => close_eq d (R + Q) (unit * u) sure w x0 b0 x1 b1 x2 b2 x3 b3 x4 b4 x5 b5 x6 b6 x7 b7
    lets e
    --> end : ℕ;  end_eq : «end» = 16 * ((R + Q) % 4294967296) + 13;  h : ℕ;  h_eq : h = rights «end»
    --> last : ℕ;  last_eq : last = lefts 111
    --> hintR0 hintR1 hintR2 hintR3 hintR4 hintR5 hintR6 hintR7 hintR8 hintR9 hintR10 hintR11 hintR12 g0 g1 g2 g3 g4 g5 g6 g7 claim : ℕ
    --> claim_eq : claim = eClaim (eSign w) g0 g1 g2 g3 g4 g5 g6 g7
    --> e : ∀ (u : ℕ) (d : Draw), close d (R + Q) (unit * u) sure w x0 b0 x1 b1 x2 b2 x3 b3 x4 b4 x5 b5 x6 b6 x7 b7 = if claim + unit * u < sure then claim + Weight.omega * settle d (R + Q) (sure - claim) (eSign w) (wsub b0 g0) (wsub b1 g1) (wsub b2 g2) (wsub b3 g3) (wsub b4 g4) (wsub b5 g5) (wsub b6 g6) - Weight.omega * 1099511627776 else claim
    rw [funext₂ e]
    --> ⊢ Done fun a b => if claim + unit * a < sure then claim + Weight.omega * settle b (R + Q) (sure - claim) (eSign w) (wsub b0 g0) (wsub b1 g1) (wsub b2 g2) (wsub b3 g3) (wsub b4 g4) (wsub b5 g5) (wsub b6 g6) - Weight.omega * 1099511627776 else claim
    exact settles le
  have slows : Done fun u d => slow d Q (unit * u) := by
    simp only [slow_eq]
    refine closes (due_le_signed (fun i => cost i Q (mass i Q)) fun i _ => ?_)
    --> hi : i✝ < eStart (f + 1) - eStart f;  x✝ : i < 8
    --> ⊢ ↑(doubling * eDoubling Q) * (2 ^ 59 - ↑(cost i Q (mass i Q))) ≤ sign side * (a i * ↑(bound i Q (n i)))
    simp only [cost_eq]
    --> ⊢ ↑(doubling * eDoubling Q) * (2 ^ 59 - ↑(eAdd (eSide (1 - mass i Q / 9223372036854775808)) 576460752303423488 (eAbs (mass i Q) * bound i Q (1 - mass i Q / 9223372036854775808)))) ≤ …
    grw [← eAdd_ge, Nat.cast_mul (eAbs _), ← mul_assoc (sign _), eAbs_eq hs]
    --> ⊢ ↑(doubling * eDoubling Q) * (2 ^ 59 - (↑576460752303423488 - sign side * (↑(mass i Q) - 9223372036854775808) * ↑(bound i Q …))) ≤ …
    exact le_of_eq (by simp only [a, F, n, Nat.cast_ofNat]; /-> ⊢ ↑(doubling * eDoubling Q) * (2 ^ 59 - (576460752303423488 - …)) = sign side * (↑(doubling * eDoubling Q) * (↑(mass i Q) - 9223372036854775808) * ↑(bound i Q (1 - mass i Q / 9223372036854775808))) -/ ring)
  have mul (le : 2 ≤ form) i (li : i < 8) (w k : ℕ) (e : r i + q ≤ 4 → k ≤ 4 ∧ w * k = factor * eDoubling Q * (r i + q)) :
      a i * bound i Q (n i) = w * wmul (Y 0 i * k) (crude (wadd (lefts (i + 104)) (rights (16 * (R + Q) + 13)))) := by
    have real := (full (by omega_on le) i li).1
    --> real : 8 * p + i < nP ∧ Q < nQ
    have ne : j ≠ 0 := by omega_on le kinds
    have lB := (sets i li real 0 (.inl rfl)).2.1
    --> lB : bound i Q 0 ≤ 17592186044416
    obtain ⟨lk, e⟩ := e (rates i real ne).1
    --> lk : k ≤ 4;  e : w * k = factor * eDoubling Q * (r i + q)
    simp only [show n i = 0 by simp only [n, exits le i li]; omega_on, bound_eq, mul_zero, zero_mul, zero_add, Nat.sub_zero] at lB ⊢
    --> lB : crude (wadd (lefts (i + 104)) (rights (16 * (R + Q) + 13))) ≤ 17592186044416
    --> ⊢ a i * ↑… = ↑w * ↑(wmul (Y 0 i * k) (crude (wadd (lefts (i + 104)) (rights (16 * (R + Q) + 13)))))
    replace lk := Nat.mul_le_mul (lY 0 i).le lk
    --> lk : Y 0 i * k ≤ 65536 * 4
    have := Nat.mul_le_mul lk lB
    --> this : Y 0 i * k * crude (wadd (lefts (i + 104)) (rights (16 * (R + Q) + 13))) ≤ 65536 * 4 * 17592186044416
    rw [wmul_eq (by omega_on lk) (by omega_on lB), Nat.mod_eq_of_lt (by omega_on this), ← Nat.cast_mul, ← mul_assoc w, mul_left_comm w, e]
    --> ⊢ … = ↑(Y 0 i * (factor * eDoubling Q * (r i + q)) * crude …)
    push_cast [a, F, exits le i li, factor_eq, if_neg ne]
    --> ⊢ ↑doubling * ↑(eDoubling Q) * (9223372036854775808 + ↑(eField c 8) * (↑(r i) + ↑q) * ↑(Y 0 i) - 9223372036854775808) * … = ↑(Y 0 i) * (↑doubling * ↑(eField c 8) * ↑(eDoubling Q) * (↑(r i) + ↑q)) * ↑(crude …)
    ring
  have same (e : form = 2) i (li : i < 8) : r i = r 0 := by clear * - form_eq e li; split_ifs at form_eq <;> interval_cases i <;> omega
  have J : (R + Q) % 4294967296 = R + Q := by omega_on sizes hQ
  simp (disch := decide) only [others_eq, ownRates_eq, leftovers_eq, J, words, Y_eq, q_eq]
  refine .ite (fun two => .ite (fun zero => idle (by omega_on two kinds) fun i li => same two i li ▸ zero) fun _ => ?_) fun _ =>
    .ite (fun e => .ite (fun _ => slows) fun fit => closes ?_) fun _ => .ite (fun zero => idle zero.1 fun i li => ?_) fun _ => .ite (fun e => closes ?_) fun _ => slows
  rotate_left 2
  --> hi : i✝ < eStart (f + 1) - eStart f;  x✝¹ : ¬form = 2;  x✝ : ¬form = 0;  zero : j ≠ 0 ∧ busy + q = 0
  --> li : i < 8  ⊢ r i + q = 0
  · clear * - zero li busy_eq
    interval_cases i <;> omega
  --> x✝² : ¬form = 2;  x✝¹ : ¬form = 0;  x✝ : ¬(j ≠ 0 ∧ busy + q = 0);  e : form = 3  ⊢ (long)
  · refine due_le (fun i => wmul (Y 0 i * (r i % 256 + q % 256)) (crude (wadd (lefts (i + 104)) (rights (16 * (R + Q) + 13))))) fun i li => mul (by omega_on e) i li _ _ fun le => ?_
    --> hi : i✝ < eStart (f + 1) - eStart f;  li : i < 8;  le : r i + q ≤ 4
    --> ⊢ r i % 256 + q % 256 ≤ 4 ∧ factor * eDoubling Q * (r i % 256 + q % 256) = factor * eDoubling Q * (r i + q)
    simp only [show r i % 256 + q % 256 = r i + q by omega_on le, le, true_and]
  --> two : form = 2;  x✝ : ¬r 0 + q = 0
  --> ⊢ Pool (slot + Q) 1 (fun u d => …) (due fun i => a i * (2 ^ 44 * x i))
  · have e := fun u d => sameRates_eq d (R + Q) (unit * u) (factor * eDoubling Q * (r 0 + q)) (slab (2 * Q)) (slab (2 * Q + 1))
    lets e !
    --> end : ℕ;  end_eq : «end» = 16 * ((R + Q) % 4294967296) + 13;  h : ℕ;  h_eq : h = rights «end»
    --> last : ℕ;  last_eq : last = lefts 111
    --> hintR0 hintR1 hintR2 hintR3 hintR4 hintR5 hintR6 hintR7 hintR8 hintR9 hintR10 hintR11 hintR12 sure claim : ℕ
    rw [funext₂ e]
    refine settles ((due_le _ fun i li => mul two.ge i li (factor * eDoubling Q * (r 0 + q)) 1 fun _ => by simp [same two i li]).trans_eq ?_)
    simp (disch := decide) only [sure_eq, h_eq, end_eq, J, words, eDoubled_def, mul_one]
  --> x✝ : ¬form = 2;  e : form = 0
  --> fit : ¬(Y 1 0 * Y 1 1 * (Y 1 2 * Y 1 3) = 0 ∨ Y 1 4 * Y 1 5 * (Y 1 6 * Y 1 7) = 0)  ⊢ (long)
  let k i := wsub (Y 1 i) 32768 / 9223372036854775808
  refine due_le_signed (fun i => letI h := rights (16 * (R + Q) + 13); wadd (eSign (wmul (wsub (Y 1 i) 32768) (crude (wadd (lefts (k i * 8 + (i + 104)))
    (wadd (wmul (k i) (wsub (rights (16 * (R + Q) + 13 - 16 * nJ)) h)) h))))) 576460752303423488) fun i li => le_of_eq ?_
  --> hi : i✝ < eStart (f + 1) - eStart f;  li : i < 8
  --> ⊢ ↑(factor * eDoubling Q) * (2 ^ 59 - ↑(wadd (eSign (wmul (wsub (Y 1 i) 32768) (crude (wadd (lefts (k i * 8 + (i + 104))) (wadd (wmul (k i) (wsub (rights (16 * (R + Q) + 13 - 16 * nJ)) (rights (16 * (R + Q) + 13)))) (rights (16 * (R + Q) + 13))))))) 576460752303423488)) = sign side * (a i * ↑(bound i Q (n i)))
  have zero : j = 0 := by omega_on kinds e
  obtain ⟨real, -, one⟩ := full (by omega_on e) i li
  --> real : 8 * p + i < nP ∧ Q < nQ;  one : s = 0 ∧ split = 1
  replace e := (reads i real).1 (by clear * - fit li; /-> ⊢ Y 1 i ≠ 0 -/ interval_cases i <;> simp_all)
  --> e : net c (b m Q (8 * p + i)) = ↑(eUnit c) * (↑(Y 1 i) - 32768)
  replace sets n (ln : n < 2) := (sets i li real n (by omega_on ln zero)).2
  --> sets : ∀ n < 2, bound i Q n ≤ 17592186044416 ∧ rights (16 * (R + Q - nJ * n) + 13) < 2 ^ 64
  have ek : k i = _ := sign_bit (lY 1 i)
  --> ek : k i = if Y 1 i < 32768 then 1 else 0
  have lk : k i < 2 := by rw [ek]; /-> ⊢ (if Y 1 i < 32768 then 1 else 0) < 2 -/ split_ifs <;> decide
  have := select_eq _ lk fun n ln => (sets n ln).2
  --> this : wadd (wmul (k i) (wsub (rights (16 * (R + Q - nJ * 1) + 13)) (rights (16 * (R + Q - nJ * 0) + 13)))) (rights (16 * (R + Q - nJ * 0) + 13)) = rights (16 * (R + Q - nJ * k i) + 13)
  rw [mul_zero, Nat.sub_zero, show 16 * (R + Q - nJ * 1) + 13 = 16 * (R + Q) + 13 - 16 * nJ by omega_on R_eq] at this
  --> this : wadd (wmul (k i) (wsub (rights (16 * (R + Q) + 13 - 16 * nJ)) (rights (16 * (R + Q) + 13)))) (rights (16 * (R + Q) + 13)) = …
  rw [this, ← bound_eq, signed_lane (lY 1 i) (sets _ lk).1]
  --> ⊢ ↑(factor * eDoubling Q) * (sign side * ((↑(Y 1 i) - 32768) * ↑(bound i Q (k i)))) = …
  have : (mass i Q - 9223372036854775808 : ℝ) = eUnit c * (Y 1 i - 32768) := by
    rw [masses i li, if_pos real, one.1, one.2, ePortion_one, ok.biased, amount, if_pos zero, e]
    --> ⊢ ↑(↑(eUnit c) * (↑(Y 1 i) - 32768)) = ↑(eUnit c) * (↑(Y 1 i) - 32768)
    norm_num
  push_cast [a, F, this, factor_eq, if_pos zero, ok.field]
  --> ⊢ ↑doubling * ↑(eUnit c) * ↑(eDoubling Q) * … = sign side * (↑doubling * ↑(eDoubling Q) * (↑(eUnit c) * (↑(Y 1 i) - 32768)) * ↑(bound i Q (n i)))
  obtain e | pos := (eUnit c).eq_zero_or_pos
  --> e : eUnit c = 0
  · simp [e]
  --> pos : eUnit c > 0
  rw [ek, show n i = _ from negative_eq pos this]
  --> ⊢ … * (sign side * ((↑(Y 1 i) - 32768) * ↑(bound i Q (if Y 1 i < 32768 then 1 else 0)))) = sign side * (… * ↑(bound i Q (if Y 1 i < 32768 then 1 else 0)))
  ring

end CP.Hull

end

section -- Gen.Lower.Engine_Main


namespace CP.Hull
open Finset Numerics

theorem sum_total (h : Facts) : ∑ c ∈ range eCount, total c = eOne * ext {(0, 0)} := by
  rw [sum_congr rfl fun c hc => Ok.total_eq ⟨h, mem_range.1 hc⟩, sum_sub_distrib, sum_add_distrib, links h, add_sub_cancel_right, sum_ite_eq',
    if_pos (mem_range.2 h.eRoots.1)]

theorem total_zero (h : Facts) : total 0 = eBalance 0 0 0 0 (eStored 0 0 0) - 9223372036854775808 := by
  have ok : Ok 0 := ⟨h, Nat.zero_lt_of_lt h.eRoots.1⟩
  have size : eSize 0 = 0 ∧ eFree 0 = 0 ∧ 2 ≤ eJobs 0 := by have := h.eRoots; have := ok.valid.choose_spec.size; /-> this✝ : 1 < eCount ∧ eCount ≤ 131072 ∧ eWords ≤ 268435456 ∧ eLimit ≤ 4294967296 ∧ eNarrow = 2 * eWide ∧ eNarrow ≤ eWords ∧ eSize 0 = 0 ∧ eSize 1 = 1 ∧ 0 < eOne ∧ eOne ≤ 1152921504606846976 ∧ eStart 0 = 1 ∧ eStart eFamilies = eCount ∧ eValid 0 0 = 1;  this : eFree 0 + min 0 1 ≤ eSize 0 ∧ eSize 0 < 30 ∧ eFree 0 < 20 ∧ eScale 0 < 4194304 ∧ eUnit 0 < 4194304 ∧ 2 ≤ eJobs 0 ∧ eJobs 0 ≤ 64 -/ omega
  have empty : state 0 0 = ∅ := by simp [state, present, size]
  have e := congrArg (Int.cast (R := ℝ)) (ok.net_eq (Nat.two_pow_pos _)).1
  --> e : ↑↑(eBalance 0 (#(state 0 0) % 2) (0 / 8) (0 / 2 % 4) (stored 0 0)) = ↑(2 ^ 63 + net 0 0)
  simp only [Int.cast_add, stored, empty, card_empty, Nat.zero_div, Nat.zero_mod, Int.cast_natCast] at e
  --> e : ↑(eBalance 0 0 0 0 (eStored 0 0 0)) = ↑(2 ^ 63) + ↑(net 0 0)
  rw [e, total, ← Nat.add_sub_cancel' size.2.2]
  --> ⊢ ∑ b ∈ range (2 ^ eFree 0), ∑ j ∈ range (2 + (eJobs 0 - 2)), ↑(amount 0 j b) * price 0 j b = ↑(2 ^ 63) + ↑(net 0 0) - 9223372036854775808
  simp only [sum_range_add]
  --> ⊢ ∑ x ∈ range (2 ^ eFree 0), (∑ j ∈ range 2, ↑(amount 0 j x) * price 0 j x + ∑ x_1 ∈ range (eJobs 0 - 2), ↑(amount 0 (2 + x_1) x) * price 0 (2 + x_1) x) = …
  norm_num [size, sum_range_succ, amount, price, target, ok.job, empty, nb, worth, ext_empty, sub_eq_add_neg]

theorem engine_sealed [Weight] (g : Given) : Spec.Engine side (eLam Weight.omega) (engine · Weight.omega) := by
  have h := g.facts
  --> h : Facts
  refine Score.of_le (Above.parts _ (eFamily_above g)) fun d => le_of_eq ?_
  --> d : Chance.Draw
  --> ⊢ (eLam Weight.omega * (fun x => engine x Weight.omega) d - eLam Weight.omega * if side = 0 then ext {(0, 0)} else 1 - ext {(0, 0)}) = -kappa * (fun d => ∑ i ∈ range eFamilies, -1024 * eFamily (Chance.part d i) Weight.omega i) d - -kappa * ∑ i ∈ range eFamilies, ∑ i_1 ∈ range (eStart (i + 1) - eStart i), -Path.sign side * 2 ^ 44 * total (eStart i + i_1)
  have e := (sum_families h total).symm.trans (sum_total h)
  --> e : total 0 + ∑ f ∈ range eFamilies, ∑ i ∈ range (eStart (f + 1) - eStart f), total (eStart f + i) = ↑eOne * ext {(0, 0)}
  have : eOne ≠ 0 := by have := h.eRoots; omega
  simp only [engine_def, ← mul_sum, eq_sub_of_add_eq' e, total_zero h, eLam_def, kappa, Path.sign]
  split_ifs <;> field_simp <;> ring

theorem engine_spec (h : _root_.Facts) (cr : Spec.Crude (fun k s X => Numerics.half k s X (Numerics.hOwn k s X)) Numerics.crude)
    (st : Spec.Start Numerics.betC fun d k L R B q => Numerics.start d k L R B q (Numerics.hOwn k 0 L) (Numerics.hOwn k 1 R))
    (omega : ℕ) (pos : 0 < omega) : Spec.Engine Numerics.side (Numerics.eLam omega) (Numerics.engine · omega) := by
  rw [half.same, crude.same, hOwn.same] at cr
  --> cr : Spec.Crude (fun k s X => half k s X (hOwn k s X)) crude
  rw [betC.same, start.same, hOwn.same] at st
  --> st : Spec.Start betC fun d k L R B q => start d k L R B q (hOwn k 0 L) (hOwn k 1 R)
  rw [side.same, eLam.same, engine.same]
  --> ⊢ Spec.Engine side (eLam omega) fun x => engine x omega
  exact @engine_sealed ⟨omega, pos⟩ ⟨⟨h⟩, cr, st⟩

end CP.Hull

end

section -- CP.Final


/-! The last step (src/ship/final.py). -/

namespace CP
open Chance Finset

/-- Stake an estimate on a fair game. -/
theorem Est.stake {S T : Set ℕ} {X Z : Draw → ℝ} {Y : ℝ → Draw → ℝ} {m : ℝ} (h : Est S X m) (hS : S ⊆ T)
    (hY : ∀ y ≥ 0, Est (T \ S) (Y y) y) (hZ : ∀ d y, X d ≤ y → Z d ≤ Y y d) : Est T Z m := by
  obtain ⟨g, le, h⟩ := h
  --> g : Draw → ℝ;  le : ∀ (d : Draw), max 0 (X d) ≤ g d;  h : Bet S m g fun y c => 0 ≤ y ∧ y ≤ c
  choose! G above hG using hY
  --> G : ℝ → Draw → ℝ;  above : ∀ y ≥ 0, ∀ (d : Draw), max 0 (Y y d) ≤ G y d
  --> hG : ∀ y ≥ 0, Bet (T \ S) y (G y) fun y c => 0 ≤ y ∧ y ≤ c
  simp only [max_le_iff] at le
  --> le : ∀ (d : Draw), 0 ≤ g d ∧ X d ≤ g d
  exact ⟨fun d => G (g d) d, fun d => (max_le_max_left 0 (hZ d _ (le d).2)).trans (above _ (le d).1 d),
    (h.bind G zero_le_one 0 hS fun y c q => (hG y q.1).le (by linarith)).le (by simp)⟩

abbrev Lucky (d : Draw) (odds : ℝ) : Prop := (randint d 1 1000000 + 1 : ℕ) * (8 - odds) ≤ 7000000 * odds

theorem Est.gamble {X : Draw → ℝ} {y : ℝ} (h : Est .univ X (y / 8)) (le : ∀ d, X d ≤ 1) (y0 : 0 ≤ y) :
    Est (.univ \ {0}) (fun d => if Lucky d y then 1 else X (Chance.part d 2)) y := by
  obtain y1 | y1 := le_total 1 y
  --> y1 : 1 ≤ y
  · exact .const y0 fun d => by split_ifs <;> linarith [le (Chance.part d 2)]
  --> y1 : y ≤ 1
  have pos : 0 < 8 - y := by linarith
  have fair := (le_div_iff₀ pos).1 (Nat.floor_le (a := 7000000 * y / (8 - y)) (by positivity))
  --> fair : ↑⌊7000000 * y / (8 - y)⌋₊ * (8 - y) ≤ 7000000 * y
  have lucky (d) : Lucky d y ↔ Chance.randint d 1 1000000 < ⌊7000000 * y / (8 - y)⌋₊ := by
    rw [← Nat.add_one_le_iff, Nat.le_floor_iff (by positivity), le_div_iff₀ pos]
  simp only [lucky]
  --> ⊢ Est (Set.univ \ {0}) (fun d => if Chance.randint d 1 1000000 < ⌊7000000 * y / (8 - y)⌋₊ then 1 else X (Chance.part d 2)) y
  refine (Est.coin 1 (by simp) (by simp) (Nat.floor_le_of_le ((div_le_iff₀ pos).2 ?_))
    (.const zero_le_one fun _ => le_rfl) (h.part (by simp))).le ?_ <;> push_cast <;> linarith

open Classical in
theorem verdict_rare {odds : Draw → ℕ → ℝ} {verdict : ℕ → Draw → ℕ → ℝ → ℕ} {ω fuel : ℕ} (pos : 0 < ω)
    (h : ∀ ω > 0, Est .univ (odds · ω) 1) (nonneg : ∀ d ω, 0 ≤ odds d ω)
    (e : ∀ n d ω' s, verdict n d ω' s = let x := s * odds (part d 0) ω'
      if Lucky d x then 1 else if n = 0 then 0 else verdict (n - 1) (part d 2) (n * ω) (x / 8)) :
    law.real {d | verdict fuel d ω 1e-9 ≠ 0 ∧ True} ≤ 1 / 10 ^ 9 := by
  let wins (n ω y d) : ℝ := if ∃ s ≤ y, verdict n d ω s ≠ 0 then 1 else 0
  suffices ∀ ω' > 0, ∀ y ≥ 0, Est .univ (wins fuel ω' y) y from
    (this ω pos _ (by norm_num)).markov fun d p => (if_pos ⟨_, by norm_num, p.1⟩).ge
  --> ⊢ ∀ ω' > 0, ∀ y ≥ 0, Est Set.univ (wins fuel ω' y) y
  have one (n ω y d) : wins n ω y d ≤ 1 := ite_le_one le_rfl zero_le_one
  induction fuel using Nat.strong_induction_on with | _ n ih
  --> n : ℕ;  ih : ∀ m < n, ∀ ω' > 0, ∀ y ≥ 0, Est Set.univ (wins m ω' y) y
  --> ⊢ ∀ ω' > 0, ∀ y ≥ 0, Est Set.univ (wins n ω' y) y
  have next (y) (y0 : 0 ≤ y) : Est .univ (fun d => if n = 0 then 0 else wins (n - 1) (n * ω) y d) y := by
    split_ifs
    --> h✝ : n = 0  ⊢ Est Set.univ (fun d => 0) y
    exacts [.const y0 fun _ => y0, ih _ (by omega) _ (by positivity) y y0]
  refine fun ω' pos x x0 => ((((h ω' pos).part (Set.mem_singleton 0)).smul x0).le (mul_one x).le).stake (Set.subset_univ _)
    (fun y y0 => (next _ (by positivity)).gamble (fun _ => ite_le_one zero_le_one (one ..)) y0) fun d y le => ?_
  --> ω' : ℕ;  pos : ω' > 0;  x : ℝ;  x0 : x ≥ 0;  d : Draw;  y : ℝ;  le : x * odds (part d 0) ω' ≤ y
  --> ⊢ wins n ω' x d ≤ if Lucky d y then 1 else if n = 0 then 0 else wins (n - 1) (n * ω) (y / 8) (part d 2)
  by_cases w : ∃ s ≤ x, verdict n d ω' s ≠ 0
  swap
  --> w : ¬∃ s ≤ x, verdict n d ω' s ≠ 0
  · exact (if_neg w).trans_le (by positivity)
  --> w : ∃ s ≤ x, verdict n d ω' s ≠ 0
  obtain ⟨s, sx, w⟩ := w
  --> s : ℝ;  sx : s ≤ x;  w : verdict n d ω' s ≠ 0
  replace le := (mul_le_mul_of_nonneg_right sx (nonneg ..)).trans le
  --> le : s * odds (part d 0) ω' ≤ y
  rw [e] at w
  --> w : (let x := s * odds (part d 0) ω'; if Lucky d x then 1 else if n = 0 then 0 else verdict (n - 1) (part d 2) (n * ω) (x / 8)) ≠ 0
  dsimp only at w
  --> w : (if Lucky d (s * odds (part d 0) ω') then 1 else if n = 0 then 0 else verdict (n - 1) (part d 2) (n * ω) (s * odds (part d 0) ω' / 8)) ≠ 0
  by_cases l : Lucky d y
  --> l : Lucky d y
  · rw [if_pos l]
    --> ⊢ wins n ω' x d ≤ 1
    apply one
  --> l : ¬Lucky d y
  rw [if_neg (mt (fun l => le_trans (by gcongr) (LE.le.trans l (by gcongr))) l), ite_ne_left_iff] at w
  --> w : ¬n = 0 ∧ 0 ≠ verdict (n - 1) (part d 2) (n * ω) (s * odds (part d 0) ω' / 8)
  rw [if_neg l, if_neg w.1]
  --> ⊢ wins n ω' x d ≤ wins (n - 1) (n * ω) (y / 8) (part d 2)
  exact (one ..).trans (if_pos ⟨_, by gcongr, w.2.symm⟩).ge

theorem Spec.Engine.odds {side : ℕ} {lam bound : ℝ} {engine : Draw → ℝ} (h : Spec.Engine side lam engine) (pos : 0 ≤ lam)
    (wrong : ¬if side = 0 then Upper bound else Lower bound) :
    Est .univ (fun d => Real.exp (lam * (engine d - if side = 0 then 1 - bound else bound))) 1 := by
  refine Est.le (Score.of_le h fun _ => ?_) Real.exp_zero.le
  --> x✝ : Draw
  --> ⊢ lam * (engine x✝ - …) - 0 ≤ lam * engine x✝ - lam * if side = 0 then ext {(0, 0)} else 1 - ext {(0, 0)}
  rw [Upper, Lower, value_eq_ext] at wrong
  --> wrong : ¬if side = 0 then 1 - ext {(0, 0)} ≤ bound else bound ≤ 1 - ext {(0, 0)}
  split_ifs at wrong ⊢ <;> nlinarith

end CP

end

section -- Gen.Lower.Ship_All






/-! The parts fit together (notes/interface.md). -/

namespace CP.Ship
open Numerics Spec

theorem energy (h : Facts) (k : ℕ) (hk : k < 2) : Fast.Energy k (Cert.energy k) :=
  ⟨h, hk, by unfold Walk.lev; simpa only [wLevel_def] using Cert.cert h hk, Cert.energy_empty k, Cert.energy_insert h hk,
    Cert.energy_shift h hk, Cert.energy_rotate h hk⟩

theorem cert (h : Facts) (k : ℕ) (hk : k < 2) : Cert k (Walk.lev k (Cert.energy k)) (if k = 0 then 0 else cTail) := by
  unfold Walk.lev
  --> ⊢ Cert k (fun A => wLevel k A.card (Cert.energy k A)) (if k = 0 then 0 else cTail)
  simp only [wLevel_def]
  --> ⊢ Cert k (fun A => level k A.card (Cert.energy k A)) (if k = 0 then 0 else cTail)
  interval_cases k
  --> hk : 0 < 2  ⊢ Cert 0 (fun A => level 0 A.card (Cert.energy 0 A)) (if 0 = 0 then 0 else cTail)
  exacts [Cert.cert_lower h _, Cert.cert_upper h]

theorem engine (h : Facts) : ∀ ω > 0, Engine side (eLam ω) (Numerics.engine · ω) := by
  refine Hull.engine_spec h (Half.crude_spec (energy h) (cert h)) ?_
  --> ⊢ Start betC fun d k L R B q => start d k L R B q (hOwn k 0 L) (hOwn k 1 R)
  simpa only [Start, start_def, hExact_def] using Walk.start_spec h Cert.energy (cert h)
    (fun k hk => Fast.path (energy h k hk)) fun k hk _ _ _ H => Half.hExact_narrow (energy h k hk) ⟨H.box, H.left, H.right⟩ H.card

theorem bound (h : Facts) : if side = 0 then Upper zBound else Lower zBound := by
  obtain ⟨pos, c⟩ := h.zPositive
  --> pos : 0 < zOmega;  c : 0 < betC
  refine by_contra fun wrong => h.passes.not_ge (verdict_rare pos (fun ω pos => ?_) (fun d ω => ?_) zVerdict_def) <;> simp only [zOdds_def]
  --> wrong : ¬if side = 0 then Upper zBound else Lower zBound;  ω : ℕ;  pos : ω > 0
  --> ⊢ Est Set.univ (fun x => Real.exp (eLam ω * (Numerics.engine x ω - if side = 0 then 1 - zBound else zBound))) 1
  · exact (engine h ω pos).odds ((eLam_def ω).ge.trans' (div_nonneg (mul_nonneg (mul_nonneg c.le (by norm_num)) (Nat.cast_nonneg _)) ω.cast_nonneg)) wrong
  --> wrong : ¬if side = 0 then Upper zBound else Lower zBound;  d : Chance.Draw;  ω : ℕ
  --> ⊢ 0 ≤ Real.exp (eLam ω * (Numerics.engine d ω - if side = 0 then 1 - zBound else zBound))
  · exact Real.exp_nonneg _

end CP.Ship

end

section -- Gen.Lower.Main


theorem main : Facts → Lower (0.725005898868554287) := fun h => by
  --> ⊢ Lower 0.725005898868554287
  simpa only [Numerics.side_def, Numerics.zBound_def, one_ne_zero, reduceIte] using CP.Ship.bound h

end
```

## Numerical facts for the upper bound

The proof assumes some finite numerical facts, as the proposition `Facts`, with their definitions in the namespace `Numerics`. They were checked in ball arithmetic by a generated program, which isn't shown.

Some assertions are random. `Passes d` says that those hold for a draw `d` of independent uniform numbers, whose law is `Chance.law`. Of them, `Facts` says only that they hold with probability above 10⁻⁹.

## Proof for the upper bound

What is the same as in the lower bound's proof, or nearly so, is left out.

```lean
-- Left out here: 369 repetitive declarations («_aux_Proof___elabRules_termBy_kernel%__1», zzClaim, zzAmong, …, wmul_def).
section

theorem Numerics.zBound_def : Numerics.«zBound» = (0.72500589886855547 : ℝ) :=
  by_kernel% Eq.refl (Numerics.«zBound»)

theorem Numerics.side_def : Numerics.«side» = (0 : ℕ) :=
  by_kernel% Eq.refl (Numerics.«side»)

-- Left out here: 1903 repetitive declarations (crF_def, crLit_def, crPack_def, …, bound).


theorem main : Facts → Upper (0.72500589886855547) := fun h => by
  --> ⊢ Upper 0.72500589886855547
  simpa only [Numerics.side_def, Numerics.zBound_def, one_ne_zero, reduceIte] using CP.Ship.bound h

end
```
